# Free energy of a quantum antiferromagnet on the breathing kagome lattice: bounds proved in Lean

## Problem

Each cell x of an L by L torus has three spins 1/2 (S = Pauli matrices / 2), called A(x), B(x) and C(x). With T(a, b, c) = a·b + b·c + c·a, the Hamiltonian is

H = Σ over x of [ T(A(x), B(x), C(x)) + (7/10) T(A(x), B(x−(1,0)), C(x−(0,1))) ].

The partition function at inverse temperature 3/2 is Z(L) = trace of exp(−(3/2) H). The number is the limit of log Z(L) / L², with the natural logarithm.

## Result

The exact value is between 2.8363423932933756307752 and 2.8363423933108402691874. The gap is 6.2e-12 of its size.

## The claim in Lean 4

```lean
import Mathlib

namespace Problem

noncomputable section

abbrev Cell (L : ℕ) := ZMod L × ZMod L

abbrev Site (L : ℕ) := Cell L × Fin 3

abbrev Config (L : ℕ) := Site L → Bool

variable (L : ℕ) [NeZero L]

/-- The operator `S(p)·S(q)`, which for `p ≠ q` is half the swap of the two spins, minus 1/4. -/
def exchange (p q : Site L) : Matrix (Config L) (Config L) ℝ :=
  Matrix.of fun s t => (if t = s ∘ Equiv.swap p q then 1 / 2 else 0) - (if t = s then 1 / 4 else 0)

def triangle (a b c : Site L) : Matrix (Config L) (Config L) ℝ :=
  exchange L a b + exchange L b c + exchange L c a

def hamiltonian : Matrix (Config L) (Config L) ℝ :=
  ∑ x : Cell L, (triangle L (x, 0) (x, 1) (x, 2)
    + (7 / 10 : ℝ) • triangle L (x, 0) (x - (1, 0), 1) (x - (0, 1), 2))

def partition : ℝ := (NormedSpace.exp ((-3 / 2 : ℝ) • hamiltonian L)).trace

end

end Problem

noncomputable def value : ℝ :=
  Filter.limsup (fun n : ℕ => Real.log (Problem.partition (n + 1)) / ((n : ℝ) + 1) ^ 2) Filter.atTop

def Lower (b : ℝ) : Prop := b ≤ value

def Upper (b : ℝ) : Prop := value ≤ b
```

## Numerical facts for the lower bound

The proof assumes some finite numerical facts, as the proposition `Facts`, with their definitions in the namespace `Numerics`. They were checked in ball arithmetic by a generated program, which isn't shown.

## Proof for the lower bound

Comments that start with `-->` or `/->` are Lean's own output: what is new in the first goal and its hypotheses before the next tactic, apart from very long entries. In them, … is a subterm that hasn't changed since that goal or hypothesis was last shown.

```lean
-- Only for speed: `simp` and instance search need not try those lemmas and generic instances of Mathlib that no proof below uses.
run_cmd Lean.modifyEnv <| open Lean Meta in fun e =>
  let used := Std.HashSet.ofList (("… (34288 characters of data)".splitOn " ").map String.toName)
  let lib := e.header.moduleNames.map (·.getRoot == `Mathlib)
  let keep n := used.contains n || !(e.getModuleIdxFor? n).any (lib[·.toNat]!)
  let e := instanceExtension.modifyState e fun s => {s with discrTree := s.discrTree.mapArrays (·.filter fun i => i.keys[1]? != some .star || i.globalName?.all keep)}
  simpExtension.modifyState e fun s => {s with post := s.post.mapArrays (·.filter fun t => t.rfl || keep t.origin.key)}
section -- Num.Base


set_option allowUnsafeReducibility true in
attribute [irreducible] Numerics.«spin» Numerics.«parity» Numerics.«span» Numerics.«spanLo» Numerics.«spanHi» Numerics.«meet» Numerics.«permLeg» Numerics.«permOK» Numerics.«cstGamma» Numerics.«cst»
structure Facts.Base : Prop where
  nLev_ge : ((20 : ℕ) ≤ (Numerics.«nLev»))
  cst_pos : ((0 : ℝ) < (Numerics.«cst» (0 : ℕ)))

end

section -- Num.Pad

set_option allowUnsafeReducibility true in
attribute [irreducible] Numerics.«hpO» Numerics.«hpJunk» Numerics.«hpSkip» Numerics.«hpZero» Numerics.«hpPad»
structure Facts.Pad : Prop where

end

section -- Num.Leaf

set_option allowUnsafeReducibility true in
attribute [irreducible] Numerics.«lfLen» Numerics.«lfIn» Numerics.«lfFirst» Numerics.«lfSheet» Numerics.«lfHullTo» Numerics.«lfHull» Numerics.«lfSlot0» Numerics.«lfSlot» Numerics.«lfLeg» Numerics.«lfKey» Numerics.«lfScan» Numerics.«lfLike» Numerics.«lfPow» … (the rest restates the numerics in Lean)
structure Facts.Leaf : Prop where

end

section -- Num.Dag

set_option allowUnsafeReducibility true in
attribute [irreducible] Numerics.«nodeOp» Numerics.«dagAt» Numerics.«nodeArg» Numerics.«dagHash» Numerics.«dagKey» Numerics.«twoTo» Numerics.«dagTrie» Numerics.«dagFind» Numerics.«dagPair» Numerics.«mkNode» Numerics.«leafSupp» Numerics.«supp» Numerics.«leaf» Numerics.«add» Numerics.«mulT» Numerics.«perm» Numerics.«cut» Numerics.«keep» Numerics.«neg» Numerics.«scale» Numerics.«claimNode» Numerics.«claimP» Numerics.«unpack» Numerics.«claimVal» Numerics.«claimFind» Numerics.«dagCrude» Numerics.«nrm»
structure Facts.Dag : Prop where

end

section -- Num.Prog

set_option allowUnsafeReducibility true in
attribute [irreducible] Numerics.«pgItem» Numerics.«pgA» Numerics.«pgB» Numerics.«pgLow» Numerics.«pgLast» Numerics.«pgFirst» Numerics.«pgKey» Numerics.«pgRow» Numerics.«pgSpan» Numerics.«pgBox» Numerics.«pgKind» Numerics.«pgOpen» Numerics.«pgUp» … (the rest restates the numerics in Lean)
structure Facts.Prog : Prop where

end

section -- Num.Su2

set_option allowUnsafeReducibility true in
attribute [irreducible] Numerics.«altSign» Numerics.«su2Coeff» Numerics.«su2Raw» Numerics.«su2Norm» Numerics.«threeJ» Numerics.«sixJ» Numerics.«pick4» Numerics.«permMate» Numerics.«permSign» Numerics.«recoup»
structure Facts.Su2 : Prop where

end

section -- Num.Lay



set_option allowUnsafeReducibility true in
attribute [irreducible] Numerics.«hpS» Numerics.«hpL» Numerics.«hpUnit» Numerics.«hpLogStep» Numerics.«hpLog» Numerics.«hpEnd» Numerics.«hpSpan» Numerics.«hpClasses» Numerics.«hpTop» Numerics.«hpSpins» Numerics.«hpLab» Numerics.«hpRank» … (the rest restates the numerics in Lean)
structure Facts.Lay : Prop where
  ids : (∀ «s» : ℕ, «s» < (Numerics.«hpSpaces») → (∀ «k» : ℕ, «k» < (2 : ℕ) → (∀ «i» : ℕ, «i» < ((Numerics.«spanHi» (Numerics.«hpSpan» «s» «k»)) - (Numerics.«spanLo» (Numerics.«hpSpan» «s» «k»))) → ((((Numerics.«spin» ((Numerics.«spanLo» (Numerics.«hpSpan» «s» «k»)) … (the rest restates the numerics in Lean)

end

section -- Num.Heap

set_option allowUnsafeReducibility true in
attribute [irreducible] Numerics.«hpHigh» Numerics.«hpHighX» Numerics.«hpLimb» Numerics.«hpLimbX» Numerics.«hpAcc» Numerics.«hpAccX» Numerics.«hpMinus» Numerics.«hpMinusX» Numerics.«hpJoin» Numerics.«hpJoinX» Numerics.«hpPairs» Numerics.«hpPairsX» Numerics.«hpTimes» Numerics.«hpTimesX» Numerics.«hpSource» Numerics.«hpSourceX» Numerics.«hpLoad» Numerics.«hpFind» Numerics.«hpThree» Numerics.«hpThreeX» Numerics.«hpSq» Numerics.«hpSqX» Numerics.«hpMost» Numerics.«hpJob»
structure Facts.Heap : Prop where
  run : (∀ «f» : ℕ, «f» < (7 : ℕ) → (∀ «g» : ℕ, «g» < (7 : ℕ) → (∀ «l» : ℕ, «l» < (8 : ℕ) → (∀ «j» : ℕ, «j» < (Numerics.«hpJobs») → (((4 : ℕ) ≤ «l») ∨ (((Numerics.«hpLane» «j») ≠ ((((28 : ℕ) * «f») + ((4 : ℕ) * «g»)) + «l»)) ∨ ((Numerics.«hpJob» «j» (Numerics.«hpPanelPtr» (Numerics.«hpJobPan» «j»)) (Numerics.«hpAt» «j» (Numerics.«hpJobPan» («j» + (1 : ℕ))))) = (1 : ℕ))))))))

end

section -- Num.Ops

set_option allowUnsafeReducibility true in
attribute [irreducible] Numerics.«sub» Numerics.«tp» Numerics.«mul» Numerics.«mm» Numerics.«join» Numerics.«swap01» Numerics.«swap12» Numerics.«swap02» Numerics.«cut4» Numerics.«cut3» Numerics.«cut2» Numerics.«ident» Numerics.«trc» Numerics.«kron» Numerics.«fuse» Numerics.«fuseCount» Numerics.«fuseMiss» Numerics.«fuseOK» Numerics.«nrm3» Numerics.«nrm2» Numerics.«nrm0»
structure Facts.Ops : Prop where

end

section -- Num.Vertex

set_option allowUnsafeReducibility true in
attribute [irreducible] Numerics.«clsSpan» Numerics.«clsAll» Numerics.«vxHat» Numerics.«vxErr» Numerics.«vxLeg»
structure Facts.Vertex : Prop where
  cls_ok : (((2 : ℕ) ≤ (Numerics.«nCls»)) ∧ (((Numerics.«clsStart» (Numerics.«nCls»)) ≤ (65535 : ℕ)) ∧ (∀ «c» : ℕ, «c» < (Numerics.«nCls») → ((Numerics.«clsStart» «c») < (Numerics.«clsStart» («c» + (1 : ℕ)))))))
  vac_ok : (((Numerics.«clsStart» (1 : ℕ)) = ((Numerics.«clsStart» (0 : ℕ)) + (1 : ℕ))) ∧ ((Numerics.«spin» (Numerics.«clsStart» (0 : ℕ))) = (0 : ℕ)))

end

section -- Num.Ring

set_option allowUnsafeReducibility true in
attribute [irreducible] Numerics.«thW» Numerics.«thMu» Numerics.«thUp» Numerics.«thWt» Numerics.«thTop»
structure Facts.Ring : Prop where
  mu_pos : ((0 : ℝ) < Numerics.«thMu»)

end

section -- Num.Gate


set_option allowUnsafeReducibility true in
attribute [irreducible] Numerics.«gtFirst» Numerics.«gtSpan» Numerics.«gtTri» Numerics.«gtBase» Numerics.«gtLeg» Numerics.«gtParts» Numerics.«gtCell» Numerics.«gtWt» Numerics.«gtBig» Numerics.«gtOp» Numerics.«gtHS» Numerics.«gtVacNode» Numerics.«gtVac»
structure Facts.Gate : Prop where
  grp : (∀ «c» : ℕ, «c» < ((Numerics.«nCls») + (1 : ℕ)) → (((Numerics.«gtOf» «c») < (Numerics.«gtN»)) ∧ (((min (Numerics.«gtOf» «c») (1 : ℕ)) = (min «c» (1 : ℕ))) ∧ ((Numerics.«gtFirst» (Numerics.«gtOf» «c»)) ≤ «c»))))
  span : (∀ «c» : ℕ, «c» < (Numerics.«nCls») → («c» < (Numerics.«gtFirst» ((Numerics.«gtOf» «c») + (1 : ℕ)))))
  high : ((Numerics.«clsStart» (1 : ℕ)) ≤ (min (Numerics.«rsCut» (2 : ℕ)) (Numerics.«rsCut» ((Numerics.«rsB») - (1 : ℕ)))))

end

section -- Num.Thermo

set_option allowUnsafeReducibility true in
attribute [irreducible] Numerics.«thOpen» Numerics.«thSchur» Numerics.«thRoot» Numerics.«thCell» Numerics.«thBit» Numerics.«thBoth» Numerics.«thWorst» Numerics.«thQ» Numerics.«thSet» Numerics.«thOut» Numerics.«thFree» Numerics.«thFlip» Numerics.«thNext» Numerics.«thAt» Numerics.«thRun» Numerics.«thY» Numerics.«thTrace» Numerics.«thMax» Numerics.«thRow» Numerics.«thBlk» Numerics.«thRoom» Numerics.«thKappa» Numerics.«thGap» Numerics.«thLoss» Numerics.«thMid» Numerics.«thFar» Numerics.«thNum» Numerics.«thErr»
structure Facts.Thermo : Prop where
  root : (∀ «k» : ℕ, «k» < (2 : ℕ) → (∀ «l» : ℕ, «l» < (2 : ℕ) → (∀ «t» : ℕ, «t» < (2 : ℕ) → (∀ «r» : ℕ, «r» < (2 : ℕ) → (∀ «b» : ℕ, «b» < (2 : ℕ) → (((0 : ℝ) ≤ (Numerics.«thRoot» «k» «l» «t» «r» «b»)) ∧ (((((Numerics.«gtHS» «k» «l» «t» «r» «b») / ((1 : ℝ) - … (the rest restates the numerics in Lean)

end

section -- Num.TopDag

set_option allowUnsafeReducibility true in
attribute [irreducible] Numerics.«tpPhys» Numerics.«tpV» Numerics.«tpProper» Numerics.«tpExpl» Numerics.«tpDot» Numerics.«tpPair» Numerics.«tpTri» Numerics.«tpOp» Numerics.«tpMk» Numerics.«tpPiece» Numerics.«tpLog» Numerics.«tpInv» Numerics.«tpMask»
structure Facts.TopDag : Prop where

end

section -- Num.Top


set_option allowUnsafeReducibility true in
attribute [irreducible] Numerics.«tpNext» Numerics.«tpTurn» Numerics.«tpHalf» Numerics.«tpPart» Numerics.«tpAt» Numerics.«tpMeet» Numerics.«tpCut» Numerics.«tpFlip» Numerics.«tpMax» Numerics.«tpExp» Numerics.«tpTop» Numerics.«tpGain» Numerics.«tpHuge» … (the rest restates the numerics in Lean)
structure Facts.Top : Prop where
  cls : (∀ «n» : ℕ, «n» < (65535 : ℕ) → (((Numerics.«tdEnd» (Numerics.«tdCls» «n»)) ≤ «n») ∧ ((«n» < (Numerics.«tdEnd» ((Numerics.«tdCls» «n») + (1 : ℕ)))) ∧ ((Numerics.«tdCls» «n») < (20 : ℕ)))))
  link : (∀ «j» : ℕ, «j» < (Numerics.«tdRows») → (((Numerics.«tdRow» … (the rest restates the numerics in Lean)

end

section -- Num.Box

set_option allowUnsafeReducibility true in
attribute [irreducible] Numerics.«treeSub» Numerics.«treeNode» Numerics.«treeWith» Numerics.«bxHash» Numerics.«bxSeek» Numerics.«bxHint» Numerics.«bxPlan» Numerics.«bxFused» Numerics.«bxAt» Numerics.«bxMir» Numerics.«bxSym» Numerics.«bxZ» Numerics.«bxS» … (the rest restates the numerics in Lean)
structure Facts.Box : Prop where
  fuse_ok : ((Numerics.«fuseOK» Numerics.«bxPair» (2 : ℕ) (2 : ℕ)) = (1 : ℕ))
  fuse_par : (∀ «n» : ℕ, «n» < (Numerics.«spanHi» Numerics.«bxPair») → ((«n» < (Numerics.«spanLo» Numerics.«bxPair»)) ∨ ((Numerics.«parity» «n») = (((Numerics.«parity» (Numerics.«fuseL» «n»)) + (Numerics.«parity» (Numerics.«fuseR» «n»))) % (2 : ℕ)))))
  lev_ne : ((Numerics.«nLev») ≠ (0 : ℕ))

end

section -- Num.TruncFn


set_option allowUnsafeReducibility true in
attribute [irreducible] Numerics.«trMk» Numerics.«trHi» Numerics.«trLo» Numerics.«trWt» Numerics.«trSpan» Numerics.«trReg» Numerics.«trCls» Numerics.«trTail» Numerics.«trWeight» Numerics.«trWtNode» Numerics.«trW» Numerics.«trCover» Numerics.«trSplit» … (the rest restates the numerics in Lean)
structure Facts.TruncFn : Prop where
  phi_ok : (∀ «s» : ℕ, «s» < (2 : ℕ) → (((Numerics.«trPhiData» «s») ≠ (0 : ℕ)) ∧ ((Numerics.«trRel» (Numerics.«trPhiData» «s») (0 : ℕ) (Numerics.«trPhiData» «s») (Numerics.«ident» (Numerics.«clsAll»))) = (1 : ℕ))))

end

section -- Num.Trunc

set_option allowUnsafeReducibility true in
attribute [irreducible] Numerics.«trIsI» Numerics.«trIsE» Numerics.«trIsG» Numerics.«trIsA» Numerics.«trIsB» Numerics.«trIsC» Numerics.«trIsN» Numerics.«trIsS» Numerics.«trIsQ» Numerics.«trIsP» Numerics.«trIsT» Numerics.«trIsV» Numerics.«trIsO» Numerics.«trIsW» Numerics.«trIsR» Numerics.«trIsZ» Numerics.«trIsY» Numerics.«trIsU» Numerics.«trIsM» Numerics.«trIsL» Numerics.«trIsD» Numerics.«trIsH»
structure Facts.Trunc : Prop where
  iZero : (∀ «i» : ℕ, «i» < (Numerics.«trSteps») → (((Numerics.«trRuleData» «i») ≠ (0 : ℕ)) ∨ ((Numerics.«trIsI» «i» («i» + (1 : ℕ)) (Numerics.«trFld» «i» (0 : ℕ)) (Numerics.«trFld» «i» (1 : ℕ)) (Numerics.«trFld» «i» (2 : ℕ)) (0 : ℕ) (0 : ℕ)) = (1 : ℕ))))
  iTp : … (the rest restates the numerics in Lean)

end

section -- Num.TopIn


set_option allowUnsafeReducibility true in
attribute [irreducible] Numerics.«tpFromT»
structure Facts.TopIn : Prop where
  dict : (∀ «c» : ℕ, «c» < ((Numerics.«tpDicts») + (1 : ℕ)) → (((Numerics.«tpDict» (1 : ℕ) «c») = (0 : ℕ)) ∨ (∀ «n» : ℕ, «n» < ((Numerics.«spanHi» ((Numerics.«tpDict» (0 : ℕ) «c») / (1024 : ℕ))) + (1 : ℕ)) → (((min «n» (65534 : ℕ)) < (Numerics.«spanLo» … (the rest restates the numerics in Lean)

end

section -- Num.Mps


set_option allowUnsafeReducibility true in
attribute [irreducible] Numerics.«mpBond» Numerics.«mpA» Numerics.«mpF» Numerics.«mpY» Numerics.«mpZ» Numerics.«mpFlip» Numerics.«mpStep»
structure Facts.Mps : Prop where

end

section -- Num.Res

set_option allowUnsafeReducibility true in
attribute [irreducible] Numerics.«rsY» Numerics.«rsTurn» Numerics.«rsArm» Numerics.«rsE» Numerics.«rsHalf» Numerics.«rsCls» Numerics.«rsSite» Numerics.«rsK» Numerics.«rsEnd» Numerics.«rsSpan» Numerics.«rsFar» Numerics.«rsNear» Numerics.«rsOut» Numerics.«rsOne» Numerics.«rsTwo» Numerics.«rsVia» Numerics.«rsOp» Numerics.«rsBond» Numerics.«rsFlow» Numerics.«rsMean» Numerics.«rsFirst» Numerics.«rsCap» Numerics.«rsCat» Numerics.«rsMain» Numerics.«rsEdge» Numerics.«rsWin» Numerics.«rsMul» Numerics.«rsLeft» Numerics.«rsRight» Numerics.«rsRest» Numerics.«rsDom» Numerics.«rsT» Numerics.«rsZ» Numerics.«rsRes»
structure Facts.Res : Prop where
  wide : ((3 : ℕ) ≤ Numerics.«thW»)
  pos : (∀ «s» : ℕ, «s» < (2 : ℕ) → (∀ «k» : ℕ, «k» < ((8 : ℕ) + ((2 : ℕ) * (Numerics.«rsB»))) → (∀ «i» : ℕ, «i» < (max (Numerics.«rsN») Numerics.«rsK») → (∀ «j» : ℕ, «j» < (max (Numerics.«rsN») Numerics.«rsK») → (((0 : ℝ) ≤ … (the rest restates the numerics in Lean)

end

section -- Num.Line

set_option allowUnsafeReducibility true in
attribute [irreducible] Numerics.«lnLab» Numerics.«lnUnit» Numerics.«lnTurn» Numerics.«lnSrc» Numerics.«lnKey» Numerics.«lnMask» Numerics.«lnNrm» Numerics.«lnPair» Numerics.«lnOp» Numerics.«lnM» Numerics.«lnRes» Numerics.«lnVec» Numerics.«lnMul» Numerics.«lnFull» Numerics.«lnNext» Numerics.«lnOverlap» Numerics.«lnShift» Numerics.«lnEnv» Numerics.«lnFirst» Numerics.«lnSecond» Numerics.«lnThird» Numerics.«lnStep» Numerics.«lnHS» Numerics.«lnErr» Numerics.«lnOne» Numerics.«lnTwo» Numerics.«lnNorm»
structure Facts.Line : Prop where
  lab : (∀ «i» : ℕ, «i» < (65535 : ℕ) → (((Numerics.«spanLo» (Numerics.«lnSpan» (Numerics.«lnLab» «i»))) ≤ «i») ∧ ((«i» < (Numerics.«spanHi» (Numerics.«lnSpan» (Numerics.«lnLab» «i»)))) ∧ ((min (Numerics.«lnLab» «i») (1 : ℕ)) = (if («i» = (Numerics.«clsStart» (0 : … (the rest restates the numerics in Lean)

end

section -- Num.Final




set_option allowUnsafeReducibility true in
attribute [irreducible] Numerics.«finNum» Numerics.«finDen» Numerics.«finErr»
structure Facts.Final : Prop where
  den : (Numerics.«finNum» < Numerics.«finDen»)

end

section -- Num.Ball

set_option allowUnsafeReducibility true in
attribute [irreducible] Numerics.«blRoot» Numerics.«blBox» Numerics.«blFull» Numerics.«blBlockOK» Numerics.«blHolds» Numerics.«blCovers» Numerics.«blCopy» Numerics.«blSource» Numerics.«blInner» Numerics.«blFactor» Numerics.«blOperand» Numerics.«blChild» Numerics.«blDown» Numerics.«blPart» Numerics.«blBit» Numerics.«blKeep» Numerics.«blLeafOK» Numerics.«blUnaryOK» Numerics.«blIsSum» Numerics.«blSubstOK» Numerics.«blItemOK» Numerics.«blLink» Numerics.«blPow» Numerics.«blOp» Numerics.«blMulErr» Numerics.«blWithin» Numerics.«blApart» Numerics.«blOrtho» Numerics.«blAdd» Numerics.«blErr» Numerics.«blRad» Numerics.«blClaimOK»
structure Facts.Ball : Prop where
  blocks : (∀ «b» : ℕ, «b» < (Numerics.«nBlk») → ((Numerics.«blBlockOK» «b») = (1 : ℕ)))
  items : (∀ «t» : ℕ, «t» < (Numerics.«blkFirst» (Numerics.«nBlk»)) → ((Numerics.«blItemOK» «t» (Numerics.«itKind» «t») (Numerics.«itNode» «t») ((Numerics.«itLow» («t» - (1 : ℕ))) - (1 : ℕ))) = (1 : ℕ)))
  zeros : (∀ «t» : ℕ, «t» < (Numerics.«blkFirst» (Numerics.«nBlk»)) → ((((Numerics.«itKind» «t») / (2 : ℕ)) ≠ (3 : ℕ)) ∨ (((Numerics.«blkMag» (Numerics.«itA» «t»)) + (Numerics.«blRad» (Numerics.«itA» «t»))) ≤ (0 : ℝ))))
  claims : (∀ «c» : ℕ, «c» < (Numerics.«nClaim») → ((Numerics.«blClaimOK» (Numerics.«claimBlk» «c») (Numerics.«claimNode» «c») (Numerics.«claimP» «c») ((Numerics.«claimVal» «c») - (Numerics.«blRad» (Numerics.«claimBlk» «c»)))) = (1 : ℕ)))

end

section -- Num.All





structure Facts.All : Prop where
  lower : ((2.8363423932933756307752 : ℝ) ≤ (Numerics.«thMid» - Numerics.«finErr»))
  upper : ((Numerics.«thMid» + Numerics.«finErr») ≤ (2.8363423933108402691874 : ℝ))
theorem Facts.of_ite {p : Prop} {d : Decidable p} (h : @ite ℕ p d 1 0 = 1) : p := by_contra fun n => Nat.zero_ne_one ((if_neg n).symm.trans h)
theorem Facts.toBase (h : Facts) : Facts.Base := ⟨h.1, h.2.1⟩
theorem Facts.toPad (h : Facts) : Facts.Pad := ⟨⟩
theorem Facts.toLeaf (h : Facts) : Facts.Leaf := ⟨⟩
theorem Facts.toDag (h : Facts) : Facts.Dag := ⟨⟩
theorem Facts.toProg (h : Facts) : Facts.Prog := ⟨⟩
theorem Facts.toSu2 (h : Facts) : Facts.Su2 := ⟨⟩
theorem Facts.toLay (h : Facts) : Facts.Lay := …  -- left out, as it's much like another proof
theorem Facts.toHeap (h : Facts) : Facts.Heap := ⟨h.2.2.2.2.2.2.2.2.2.2.2.2.2.2.2.2.2.2.2.2.2.1⟩
theorem Facts.toOps (h : Facts) : Facts.Ops := ⟨⟩
theorem Facts.toVertex (h : Facts) : Facts.Vertex := ⟨h.2.2.2.2.2.2.2.2.2.2.2.2.2.2.2.2.2.2.2.2.2.2.1, h.2.2.2.2.2.2.2.2.2.2.2.2.2.2.2.2.2.2.2.2.2.2.2.1⟩
theorem Facts.toRing (h : Facts) : Facts.Ring := ⟨h.2.2.2.2.2.2.2.2.2.2.2.2.2.2.2.2.2.2.2.2.2.2.2.2.1⟩
theorem Facts.toGate (h : Facts) : Facts.Gate := ⟨h.2.2.2.2.2.2.2.2.2.2.2.2.2.2.2.2.2.2.2.2.2.2.2.2.2.1, h.2.2.2.2.2.2.2.2.2.2.2.2.2.2.2.2.2.2.2.2.2.2.2.2.2.2.1, h.2.2.2.2.2.2.2.2.2.2.2.2.2.2.2.2.2.2.2.2.2.2.2.2.2.2.2.1⟩
theorem Facts.toThermo (h : Facts) : Facts.Thermo := ⟨h.2.2.2.2.2.2.2.2.2.2.2.2.2.2.2.2.2.2.2.2.2.2.2.2.2.2.2.2.1, h.2.2.2.2.2.2.2.2.2.2.2.2.2.2.2.2.2.2.2.2.2.2.2.2.2.2.2.2.2.1, h.2.2.2.2.2.2.2.2.2.2.2.2.2.2.2.2.2.2.2.2.2.2.2.2.2.2.2.2.2.2.1, h.2.2.2.2.2.2.2.2.2.2.2.2.2.2.2.2.2.2.2.2.2.2.2.2.2.2.2.2.2.2.2.1, h.2.2.2.2.2.2.2.2.2.2.2.2.2.2.2.2.2.2.2.2.2.2.2.2.2.2.2.2.2.2.2.2.1, h.2.2.2.2.2.2.2.2.2.2.2.2.2.2.2.2.2.2.2.2.2.2.2.2.2.2.2.2.2.2.2.2.2.1, h.2.2.2.2.2.2.2.2.2.2.2.2.2.2.2.2.2.2.2.2.2.2.2.2.2.2.2.2.2.2.2.2.2.2.1, h.2.2.2.2.2.2.2.2.2.2.2.2.2.2.2.2.2.2.2.2.2.2.2.2.2.2.2.2.2.2.2.2.2.2.2.1, h.2.2.2.2.2.2.2.2.2.2.2.2.2.2.2.2.2.2.2.2.2.2.2.2.2.2.2.2.2.2.2.2.2.2.2.2.1⟩
theorem Facts.toTopDag (h : Facts) : Facts.TopDag := ⟨⟩
theorem Facts.toTop (h : Facts) : Facts.Top := …  -- left out, as it's much like another proof
theorem Facts.toBox (h : Facts) : Facts.Box := …  -- left out, as it's much like another proof
theorem Facts.toTruncFn (h : Facts) : Facts.TruncFn := ⟨h.2.2.2.2.2.2.2.2.2.2.2.2.2.2.2.2.2.2.2.2.2.2.2.2.2.2.2.2.2.2.2.2.2.2.2.2.2.2.2.2.2.2.2.2.1⟩
theorem Facts.toTrunc (h : Facts) : Facts.Trunc := have r := h.2.2.2.2.2.2.2.2.2.2.2.2.2.2.2.2.2.2.2.2.2.2.2.2.2.2.2.2.2.2.2.2.2.2.2.2.2.2.2.2.2.2.2.2.2.2.2.2.2.2.2.2.2.2.2.2.2.2.2.2.2.2.2.2.2.2.2.2.1; ⟨fun i hi => (r i hi).1.imp_right Facts.of_ite, fun i hi => (r i hi).2.1.imp_right Facts.of_ite, fun i hi => (r i hi).2.2.1.imp_right Facts.of_ite, fun i hi => (r i hi).2.2.2.1.imp_right Facts.of_ite, fun i hi => (r i hi).2.2.2.2.1.imp_right Facts.of_ite, fun i hi => (r i … (the rest is mostly numbers)
theorem Facts.toTopIn (h : Facts) : Facts.TopIn := ⟨h.2.2.2.2.2.2.2.2.2.2.2.2.2.2.2.2.2.2.2.2.2.2.2.2.2.2.2.2.2.2.2.2.2.2.2.2.2.2.2.2.2.2.2.2.2.2.2.2.1, h.2.2.2.2.2.2.2.2.2.2.2.2.2.2.2.2.2.2.2.2.2.2.2.2.2.2.2.2.2.2.2.2.2.2.2.2.2.2.2.2.2.2.2.2.2.2.2.2.2.1⟩
theorem Facts.toMps (h : Facts) : Facts.Mps := ⟨⟩
theorem Facts.toRes (h : Facts) : Facts.Res := ⟨h.2.2.2.2.2.2.2.2.2.2.2.2.2.2.2.2.2.2.2.2.2.2.2.2.2.2.2.2.2.2.2.2.2.2.2.2.2.2.2.2.2.2.2.2.2.2.2.2.2.2.1, h.2.2.2.2.2.2.2.2.2.2.2.2.2.2.2.2.2.2.2.2.2.2.2.2.2.2.2.2.2.2.2.2.2.2.2.2.2.2.2.2.2.2.2.2.2.2.2.2.2.2.2.1, h.2.2.2.2.2.2.2.2.2.2.2.2.2.2.2.2.2.2.2.2.2.2.2.2.2.2.2.2.2.2.2.2.2.2.2.2.2.2.2.2.2.2.2.2.2.2.2.2.2.2.2.2.1, h.2.2.2.2.2.2.2.2.2.2.2.2.2.2.2.2.2.2.2.2.2.2.2.2.2.2.2.2.2.2.2.2.2.2.2.2.2.2.2.2.2.2.2.2.2.2.2.2.2.2.2.2.2.1, h.2.2.2.2.2.2.2.2.2.2.2.2.2.2.2.2.2.2.2.2.2.2.2.2.2.2.2.2.2.2.2.2.2.2.2.2.2.2.2.2.2.2.2.2.2.2.2.2.2.2.2.2.2.2.1, h.2.2.2.2.2.2.2.2.2.2.2.2.2.2.2.2.2.2.2.2.2.2.2.2.2.2.2.2.2.2.2.2.2.2.2.2.2.2.2.2.2.2.2.2.2.2.2.2.2.2.2.2.2.2.2.1⟩
theorem Facts.toLine (h : Facts) : Facts.Line := ⟨h.2.2.2.2.2.2.2.2.2.2.2.2.2.2.2.2.2.2.2.2.2.2.2.2.2.2.2.2.2.2.2.2.2.2.2.2.2.2.2.2.2.2.2.2.2.2.2.2.2.2.2.2.2.2.2.2.1, h.2.2.2.2.2.2.2.2.2.2.2.2.2.2.2.2.2.2.2.2.2.2.2.2.2.2.2.2.2.2.2.2.2.2.2.2.2.2.2.2.2.2.2.2.2.2.2.2.2.2.2.2.2.2.2.2.2.1, h.2.2.2.2.2.2.2.2.2.2.2.2.2.2.2.2.2.2.2.2.2.2.2.2.2.2.2.2.2.2.2.2.2.2.2.2.2.2.2.2.2.2.2.2.2.2.2.2.2.2.2.2.2.2.2.2.2.2.1, h.2.2.2.2.2.2.2.2.2.2.2.2.2.2.2.2.2.2.2.2.2.2.2.2.2.2.2.2.2.2.2.2.2.2.2.2.2.2.2.2.2.2.2.2.2.2.2.2.2.2.2.2.2.2.2.2.2.2.2.1, h.2.2.2.2.2.2.2.2.2.2.2.2.2.2.2.2.2.2.2.2.2.2.2.2.2.2.2.2.2.2.2.2.2.2.2.2.2.2.2.2.2.2.2.2.2.2.2.2.2.2.2.2.2.2.2.2.2.2.2.2.1⟩
theorem Facts.toFinal (h : Facts) : Facts.Final := ⟨h.2.2.2.2.2.2.2.2.2.2.2.2.2.2.2.2.2.2.2.2.2.2.2.2.2.2.2.2.2.2.2.2.2.2.2.2.2.2.2.2.2.2.2.2.2.2.2.2.2.2.2.2.2.2.2.2.2.2.2.2.2.1⟩
theorem Facts.toBall (h : Facts) : Facts.Ball := …  -- left out, as it's much like another proof
theorem Facts.toAll (h : Facts) : Facts.All := ⟨h.2.2.2.2.2.2.2.2.2.2.2.2.2.2.2.2.2.2.2.2.2.2.2.2.2.2.2.2.2.2.2.2.2.2.2.2.2.2.2.2.2.2.2.2.2.2.2.2.2.2.2.2.2.2.2.2.2.2.2.2.2.2.2.2.2.2.1, h.2.2.2.2.2.2.2.2.2.2.2.2.2.2.2.2.2.2.2.2.2.2.2.2.2.2.2.2.2.2.2.2.2.2.2.2.2.2.2.2.2.2.2.2.2.2.2.2.2.2.2.2.2.2.2.2.2.2.2.2.2.2.2.2.2.2.2.1⟩

end

section -- Base.Defs

/-! Shared definitions. Owner: lead. Changing this file recompiles everything. -/
namespace Kag
open Matrix
noncomputable section

section norms
variable {m n : Type} [Fintype m] [Fintype n]

open Classical in
/-- Singular values in decreasing order, padded with zeros. -/
def sval (X : Matrix m n ℝ) : ℕ →₀ ℝ := (Matrix.toEuclideanLin X).singularValues

/-- Schatten `p`-norm. `sch 2` is Hilbert–Schmidt, and `sch 0` is the OPERATOR norm. API: `Lib.Api`. -/
@[irreducible] def sch (p : ℕ) (X : Matrix m n ℝ) : ℝ :=
  if p = 0 then sval X 0 else ((sval X).sum fun _ s => s ^ p) ^ (p : ℝ)⁻¹

open Classical in
/-- Keep the rows in `P` and the columns in `Q`, and set the rest to zero. -/
def blk {m n : Type} (P : m → Prop) (Q : n → Prop) (X : Matrix m n ℝ) : Matrix m n ℝ :=
  of fun i j => if P i ∧ Q j then X i j else 0
end norms

section network
variable {ι β Ω : Type} [Fintype ι] [DecidableEq ι] [Fintype β] [Fintype Ω]

/-- A three-leg tensor, flattened as (first leg | other two). -/
abbrev T3 (ι : Type) := Matrix ι (ι × ι) ℝ

def Sym3 {ι : Type} (A : T3 ι) : Prop := ∀ a b c, A a (b, c) = A b (a, c) ∧ A a (b, c) = A a (c, b)

def slice {ι α β : Type} (A : Matrix ι (α × β) ℝ) (a : ι) : Matrix α β ℝ := of fun b c => A a (b, c)

/-- Trace of the cyclic product `X 0 * X 1 * ⋯`. -/
def cyc {W : ℕ} [NeZero W] (X : ZMod W → Matrix β β ℝ) : ℝ :=
  ∑ h : ZMod W → β, ∏ i, X i (h i) (h (i + 1))

/-- Row transfer matrix of the honeycomb network: a zigzag ring `B A B A ⋯`, with top legs on `A`. -/
def rowT (A B : T3 ι) (W : ℕ) [NeZero W] : Matrix (ZMod W → ι) (ZMod W → ι) ℝ :=
  of fun t b => cyc fun i => slice B (b i) * slice A (t i)

def Ztor (A B : T3 ι) (W H : ℕ) [NeZero W] : ℝ := (rowT A B W ^ H).trace

/-- Along some sequence of square tori, `log |Z|` per cell is eventually in `[lo, hi]`. -/
def Growth (A B : T3 ι) (lo hi : ℝ) : Prop :=
  ∀ ε > 0, ∀ L0 : ℕ, ∃ L ≥ L0,
    Real.log (Ztor A B (L + 1) (L + 1)) / ((L : ℝ) + 1) ^ 2 ∈ Set.Icc (lo - ε) (hi + ε)

/-! A family of functions on the uniform probability space `Ω` is stored as the matrix
`f a ξ / √|Ω|`, so that `Xᵀ * Y` is `E[f g]` and `sch` is the norm into `L²`. -/

/-- The family of pointwise products. -/
def pmul {ι κ : Type} (X : Matrix Ω ι ℝ) (Y : Matrix Ω κ ℝ) : Matrix Ω (ι × κ) ℝ :=
  of fun ξ ab => √(Fintype.card Ω) * (X ξ ab.1 * Y ξ ab.2)

/-- `E[f g h]` -/
def vertex {ι : Type} (Φ : Matrix Ω ι ℝ) : T3 ι := Φᵀ * pmul Φ Φ

/-- `∑ a, f a ξ ^ 2 ≤ c ^ 2` at every point. -/
def SupLe {ι : Type} [Fintype ι] (X : Matrix Ω ι ℝ) (c : ℝ) : Prop :=
  0 ≤ c ∧ ∀ ξ, Fintype.card Ω * ∑ a, X ξ a ^ 2 ≤ c ^ 2
end network

section model

/-- Noise paths with `2 ^ l` steps. One step is a vertex of the icosahedron. -/
def Om : ℕ → Type
  | 0 => Fin 3 × Bool × Bool
  | l + 1 => Om l × Om l

instance Om.fintype : ∀ l, Fintype (Om l)
  | 0 => inferInstanceAs (Fintype (Fin 3 × Bool × Bool))
  | l + 1 => letI := Om.fintype l; inferInstanceAs (Fintype (Om l × Om l))

instance (l : ℕ) : DecidableEq (Om l) := Classical.decEq _

/-- The icosahedron with `|ξ|² = 3`: `E ξa ξb = δ`, `E ξa ξb ξc ξd = 3/5 (δδ + δδ + δδ)`, odd moments 0. -/
def ico (ξ : Om 0) (a : Fin 3) : ℝ :=
  ![0, (if ξ.2.1 then 1 else -1) * √((3 + 3 / √5) / 2), (if ξ.2.2 then 1 else -1) * √((3 - 3 / √5) / 2)] (a + ξ.1)

/-- Side 0 is the up triangles (A, noise ξ), side 1 the down triangles (B, noise η). -/
def coupling (s : ℕ) : ℝ := if s = 0 then 9 / 8 else 63 / 80

def gamma (n s : ℕ) : ℝ := √(Real.tanh (coupling s / 2 ^ n) / 3)

def kick (γ : ℝ) (ξ : Om 0) : Quaternion ℝ := ⟨1, γ * ico ξ 0, γ * ico ξ 1, γ * ico ξ 2⟩

def hol (γ γ' : ℝ) : ∀ l, Om l → Om l → Quaternion ℝ
  | 0, ξ, η => kick γ' η * kick γ ξ
  | l + 1, ξ, η => hol γ γ' l ξ.1 η.1 * star (hol γ γ' l ξ.2 η.2)

/-- The edge operator `L²(η) → L²(ξ)` with `2 ^ n` Trotter steps. -/
def Kmat (n : ℕ) : Matrix (Om n) (Om n) ℝ :=
  of fun ξ η => (hol (gamma n 0) (gamma n 1) n ξ η).re / Fintype.card (Om n)

/-- The edge operator into side `s`. -/
def Kside (n s : ℕ) : Matrix (Om n) (Om n) ℝ := if s = 0 then Kmat n else (Kmat n)ᵀ
end model

end
end Kag

end

section -- Thermo.KS

/-! Kirkwood–Salsburg: a vertex model with small excited weights has a nonzero partition function. -/
namespace Kag.Thermo
open Finset
noncomputable section

variable {V E J : Type} [Fintype V] [Fintype E] [Fintype J] [DecidableEq V] [DecidableEq E] [DecidableEq J]

/-- `w` is the weight of an open leg, and `s` the set of incoming legs. -/
structure KSCond (m : Finset J → ℝ) (w : ℝ) : Prop where
  pos : 0 < w
  nonneg : ∀ s, 0 ≤ m s
  empty : m ∅ = 1
  start : ∑ c, m c * w ^ #c < 2
  step : ∀ s, s ≠ ∅ → ∑ c ∈ sᶜ.powerset, m (s ∪ c) * w ^ #c ≤ w ^ #s * (2 - ∑ c ∈ sᶜ.powerset, m c * w ^ #c)

variable (leg : V → J → E)

def loc (σ : Finset E) (v : V) : Finset J := {j | leg v j ∈ σ}

def inside (U : Finset V) : Finset E := {e | ∀ v j, leg v j = e → v ∈ U}

def ksSum (wt : Finset E → ℂ) (U : Finset V) (σ : Finset E) : ℂ := ∑ τ ∈ (inside leg U).powerset, wt (σ ∪ τ)

def ksBound (m : Finset J → ℝ) (w : ℝ) (U : Finset V) (σ : Finset E) : ℝ :=
  ∏ v, if v ∈ U then w ^ #(loc leg σ v) else m (loc leg σ v)

structure IsGraph : Prop where
  inj : ∀ v, (leg v).Injective
  two : ∀ σ, ∑ v, #(loc leg σ v) = 2 * #σ

variable {leg} {U : Finset V} {σ τ : Finset E} {v : V} {c : Finset J} {m : Finset J → ℝ} {w : ℝ}

@[simp] theorem mem_loc {j : J} : j ∈ loc leg σ v ↔ leg v j ∈ σ := by simp [loc]
theorem mem_inside {e : E} : e ∈ inside leg U ↔ ∀ v j, leg v j = e → v ∈ U := by simp [inside]
theorem loc_union : loc leg (σ ∪ τ) v = loc leg σ v ∪ loc leg τ v := by ext; /-> a✝ : J  ⊢ a✝ ∈ loc leg (σ ∪ τ) v ↔ a✝ ∈ loc leg σ v ∪ loc leg τ v -/ simp
@[simp] theorem loc_empty : loc leg ∅ v = ∅ := by ext; /-> a✝ : J  ⊢ a✝ ∈ loc leg ∅ v ↔ a✝ ∈ ∅ -/ simp
theorem loc_disjoint (h : Disjoint σ τ) : Disjoint (loc leg σ v) (loc leg τ v) := by
  simp only [disjoint_left, mem_loc] at h ⊢; /-> h : ∀ ⦃a : E⦄, a ∈ σ → a ∉ τ  ⊢ ∀ ⦃a : J⦄, leg v a ∈ σ → leg v a ∉ τ -/ exact fun _ hj => h hj
theorem loc_inside (h : τ ⊆ inside leg U) (hv : v ∉ U) : loc leg τ v = ∅ :=
  eq_empty_of_forall_notMem fun j hj => hv (mem_inside.1 (h (mem_loc.1 hj)) v j rfl)

theorem ksSum_erase (hg : IsGraph leg) (wt : Finset E → ℂ) (v : V) :
    ksSum leg wt U σ = ∑ c ∈ (loc leg (inside leg U) v).powerset, ksSum leg wt (U.erase v) (σ ∪ c.image (leg v)) := by
  have hi := fun a b => (hg.inj v).eq_iff (a := a) (b := b)
  --> hi : ∀ (a b : J), leg v a = leg v b ↔ a = b
  have he (e : E) : e ∈ inside leg (U.erase v) ↔ e ∈ inside leg U ∧ ∀ j, leg v j ≠ e := by
    simp only [mem_inside]; /-> ⊢ (∀ (v_1 : V) (j : J), leg v_1 j = e → v_1 ∈ U.erase v) ↔ (∀ (v : V) (j : J), leg v j = e → v ∈ U) ∧ ∀ (j : J), leg v j ≠ e -/ grind
  simp only [ksSum, ← sum_product', union_assoc]
  --> ⊢ ∑ τ ∈ (inside leg U).powerset, wt (σ ∪ τ) = ∑ x ∈ (loc leg (inside leg U) v).powerset ×ˢ (inside leg (U.erase v)).powerset, wt (σ ∪ (image (leg v) x.1 ∪ x.2))
  symm
  --> ⊢ … = ∑ τ ∈ (inside leg U).powerset, wt (σ ∪ τ)
  refine sum_nbij' (fun p => p.1.image (leg v) ∪ p.2) (fun τ => (loc leg τ v, τ ∩ inside leg (U.erase v))) ?_ ?_ ?_ ?_ fun _ _ => rfl
  --> ⊢ ∀ a ∈ …, image (leg v) a.1 ∪ a.2 ∈ (inside leg U).powerset
  all_goals simp only [mem_product, mem_powerset, subset_iff, Prod.ext_iff, Finset.ext_iff, mem_loc, mem_union, mem_inter, mem_image, he]; grind

theorem ksBound_erase (hg : IsGraph leg) (hv : v ∈ U) (hσ : Disjoint σ (inside leg U)) (hc : c ⊆ loc leg (inside leg U) v) :
    ksBound leg m w (U.erase v) (σ ∪ c.image (leg v)) * w ^ #(loc leg σ v) = ksBound leg m w U σ * (m (loc leg σ v ∪ c) * w ^ #c) := by
  have h1 : c.image (leg v) ⊆ inside leg U := image_subset_iff.2 fun j hj => mem_loc.1 (hc hj)
  have h2 : loc leg (c.image (leg v)) v = c := by ext; /-> a✝ : J  ⊢ a✝ ∈ loc leg (image (leg v) c) v ↔ a✝ ∈ c -/ simp [(hg.inj v).eq_iff]
  have h3 : #c = ∑ u ∈ univ.erase v, #(loc leg (c.image (leg v)) u) := by
    have := hg.two (c.image (leg v))
    --> this : ∑ v_1, #(loc leg (image (leg v) c) v_1) = 2 * #(image (leg v) c)
    rw [← add_sum_erase _ _ (mem_univ v), h2, card_image_of_injective _ (hg.inj v)] at this
    --> this : #c + ∑ x ∈ univ.erase v, #(loc leg (image (leg v) c) x) = 2 * #c
    omega
  rw [ksBound, ksBound, ← mul_prod_erase _ _ (mem_univ v), ← mul_prod_erase univ _ (mem_univ v),
    prod_congr rfl (g := fun u => (if u ∈ U then w ^ #(loc leg σ u) else m (loc leg σ u)) * w ^ #(loc leg (c.image (leg v)) u)),
    prod_mul_distrib, prod_pow_eq_pow_sum, ← h3, if_neg (by simp), if_pos hv, loc_union, h2]
  --> ⊢ m (loc leg σ v ∪ c) * ((∏ x ∈ univ.erase v, if x ∈ U then w ^ #(loc leg σ x) else m (loc leg σ x)) * w ^ #c) * w ^ #(loc leg σ v) = (w ^ #(loc leg σ v) * ∏ x ∈ univ.erase v, if x ∈ U then w ^ #(loc leg σ x) else m (loc leg σ x)) * (m (loc leg σ v ∪ c) * w ^ #c)
  · ring
  --> ⊢ ∀ x ∈ univ.erase v, (if x ∈ U.erase v then w ^ #(loc leg (σ ∪ image (leg v) c) x) else m (loc leg (σ ∪ image (leg v) c) x)) = (if x ∈ U then w ^ #(loc leg σ x) else m (loc leg σ x)) * w ^ #(loc leg (image (leg v) c) x)
  intro u hu
  --> u : V;  hu : u ∈ univ.erase v
  --> ⊢ (if u ∈ U.erase v then w ^ #(loc leg (σ ∪ image (leg v) c) u) else m (loc leg (σ ∪ image (leg v) c) u)) = (if u ∈ U then w ^ #(loc leg σ u) else m (loc leg σ u)) * w ^ #(loc leg (image (leg v) c) u)
  by_cases h : u ∈ U
  --> h : u ∈ U
  · rw [if_pos (by grind), if_pos h, loc_union, card_union_of_disjoint (loc_disjoint (hσ.mono_right h1)), pow_add]
  --> h : u ∉ U
  · simp [h, loc_union, loc_inside h1 h]

theorem ks_induction (hg : IsGraph leg) (hm : KSCond m w) {wt : Finset E → ℂ} (h0 : wt ∅ = 1)
    (hmul : ∀ σ τ, Disjoint σ τ → (∀ v, loc leg σ v = ∅ ∨ loc leg τ v = ∅) → wt (σ ∪ τ) = wt σ * wt τ)
    (hle : ∀ σ, ‖wt σ‖ ≤ ∏ v, m (loc leg σ v)) (U : Finset V) :
    ksSum leg wt U ∅ ≠ 0 ∧ ∀ σ, Disjoint σ (inside leg U) → ‖ksSum leg wt U σ‖ ≤ ksBound leg m w U σ * ‖ksSum leg wt U ∅‖ := by
  induction U using Finset.strongInduction with | _ U ih => ?_
  --> ih : ∀ t ⊂ U, ksSum leg wt t ∅ ≠ 0 ∧ ∀ (σ : Finset E), Disjoint σ (inside leg t) → ‖ksSum leg wt t σ‖ ≤ ksBound leg m w t σ * ‖ksSum leg wt t ∅‖
  have hw := hm.pos
  --> hw : 0 < w
  have hn (s c : Finset J) : 0 ≤ m s * w ^ #c := mul_nonneg (hm.nonneg _) (by positivity)
  have term {v σ c} (hv : v ∈ U) (hσ : Disjoint σ (inside leg U)) (hc : c ∈ (loc leg (inside leg U) v).powerset) :
      ‖ksSum leg wt (U.erase v) (σ ∪ c.image (leg v))‖ * w ^ #(loc leg σ v) ≤
        ksBound leg m w U σ * (m (loc leg σ v ∪ c) * w ^ #c) * ‖ksSum leg wt (U.erase v) ∅‖ := by
    rw [← ksBound_erase hg hv hσ (mem_powerset.1 hc), mul_right_comm]
    --> ⊢ … ≤ ksBound leg m w (U.erase v) (σ ∪ image (leg v) c) * ‖ksSum leg wt (U.erase v) ∅‖ * w ^ #(loc leg σ v)
    gcongr
    --> ⊢ ‖ksSum leg wt (U.erase v) (σ ∪ image (leg v) c)‖ ≤ ksBound leg m w (U.erase v) (σ ∪ image (leg v) c) * ‖ksSum leg wt (U.erase v) ∅‖
    refine (ih _ (erase_ssubset hv)).2 _ ?_
    --> ⊢ Disjoint (σ ∪ image (leg v) c) (inside leg (U.erase v))
    simp only [disjoint_left, mem_inside] at hσ ⊢
    --> hσ : ∀ ⦃a : E⦄, a ∈ σ → ¬∀ (v : V) (j : J), leg v j = a → v ∈ U
    --> ⊢ ∀ ⦃a : E⦄, a ∈ σ ∪ image (leg v) c → ¬∀ (v_1 : V) (j : J), leg v_1 j = a → v_1 ∈ U.erase v
    grind
  have ratio {v} (hv : v ∈ U) {F} (hF : loc leg (inside leg U) v ⊆ F) :
      (2 - ∑ c ∈ F.powerset, m c * w ^ #c) * ‖ksSum leg wt (U.erase v) ∅‖ ≤ ‖ksSum leg wt U ∅‖ := by
    grw [← sum_le_sum_of_subset_of_nonneg (powerset_mono.2 hF) fun c _ _ => hn c c]
    --> ⊢ (2 - ∑ i ∈ (loc leg (inside leg U) v).powerset, m i * w ^ #i) * ‖ksSum leg wt (U.erase v) ∅‖ ≤ ‖ksSum leg wt U ∅‖
    rw [ksSum_erase (U := U) hg wt v, ← add_sum_erase _ _ (empty_mem_powerset _), ← add_sum_erase _ _ (empty_mem_powerset _)]
    --> ⊢ (2 - (m ∅ * w ^ #∅ + ∑ x ∈ (loc leg (inside leg U) v).powerset.erase ∅, m x * w ^ #x)) * ‖ksSum leg wt (U.erase v) ∅‖ ≤ ‖ksSum leg wt (U.erase v) (∅ ∪ image (leg v) ∅) + ∑ x ∈ (loc leg (inside leg U) v).powerset.erase ∅, ksSum leg wt (U.erase v) (∅ ∪ image (leg v) x)‖
    refine le_trans ?_ (norm_sub_le_norm_add _ _)
    --> ⊢ … ≤ ‖…‖ - ‖…‖
    grw [norm_sum_le_of_le _ (n := fun c => m c * w ^ #c * ‖ksSum leg wt (U.erase v) ∅‖), ← sum_mul]
    --> ⊢ … ≤ … - (∑ i ∈ …, m i * w ^ #i) * ‖ksSum leg wt (U.erase v) ∅‖
    · simp only [image_empty, union_empty, hm.empty, card_empty]; /-> ⊢ (2 - (1 * w ^ 0 + …)) * ‖ksSum leg wt (U.erase v) ∅‖ ≤ ‖ksSum leg wt (U.erase v) ∅‖ - (∑ x ∈ …, m x * w ^ #x) * ‖ksSum leg wt (U.erase v) ∅‖ -/ linarith
    --> ⊢ ∀ b ∈ …, ‖ksSum leg wt (U.erase v) (∅ ∪ image (leg v) b)‖ ≤ m b * w ^ #b * ‖ksSum leg wt (U.erase v) ∅‖
    · exact fun c hc => by simpa [ksBound, hm.empty] using term hv (disjoint_empty_left _) (mem_of_mem_erase hc)
  constructor
  --> ⊢ ksSum leg wt U ∅ ≠ 0
  · rcases U.eq_empty_or_nonempty with rfl | ⟨v, hv⟩
    --> ih : ∀ t ⊂ ∅, ksSum leg wt t ∅ ≠ 0 ∧ ∀ (σ : Finset E), Disjoint σ (inside leg t) → ‖ksSum leg wt t σ‖ ≤ ksBound leg m w t σ * ‖ksSum leg wt t ∅‖
    --> term : ∀ {v : V} {σ : Finset E} {c : Finset J}, v ∈ ∅ → Disjoint σ (inside leg ∅) → c ∈ (loc leg (inside leg ∅) v).powerset → ‖ksSum leg wt (∅.erase v) (σ ∪ image (leg v) c)‖ * w ^ #(loc leg σ v) ≤ ksBound leg m w ∅ σ * (m (loc leg σ v ∪ c) * w ^ #c) * ‖ksSum leg wt (∅.erase v) ∅‖
    --> ratio : ∀ {v : V}, v ∈ ∅ → ∀ {F : Finset J}, loc leg (inside leg ∅) v ⊆ F → … * ‖ksSum leg wt (∅.erase v) ∅‖ ≤ ‖ksSum leg wt ∅ ∅‖
    --> ⊢ ksSum leg wt ∅ ∅ ≠ 0
    · have := hg.two (inside leg ∅)
      --> this : ∑ v, #(loc leg (inside leg ∅) v) = 2 * #(inside leg ∅)
      simp [loc_inside subset_rfl] at this
      --> this : inside leg ∅ = ∅
      simp [ksSum, this, h0]
    --> v : V;  hv : v ∈ U
    · exact norm_pos_iff.1 ((mul_pos (by simpa using hm.start) (norm_pos_iff.2 (ih _ (erase_ssubset hv)).1)).trans_le (ratio hv (subset_univ _)))
  --> ⊢ ∀ (σ : Finset E), Disjoint σ (inside leg U) → ‖ksSum leg wt U σ‖ ≤ ksBound leg m w U σ * ‖ksSum leg wt U ∅‖
  intro σ hσ
  --> σ : Finset E;  hσ : Disjoint σ (inside leg U)
  by_cases! h : ∀ v ∈ U, loc leg σ v = ∅
  --> h : ∀ v ∈ U, loc leg σ v = ∅
  · have : ksSum leg wt U σ = wt σ * ksSum leg wt U ∅ := by
      simp only [ksSum, mul_sum, empty_union]
      --> ⊢ ∑ τ ∈ (inside leg U).powerset, wt (σ ∪ τ) = ∑ i ∈ (inside leg U).powerset, wt σ * wt i
      exact sum_congr rfl fun τ hτ => hmul _ _ (hσ.mono_right (mem_powerset.1 hτ)) fun v => (em _).imp (h v) (loc_inside (mem_powerset.1 hτ))
    rw [this, norm_mul]
    --> ⊢ ‖wt σ‖ * ‖ksSum leg wt U ∅‖ ≤ ksBound leg m w U σ * ‖ksSum leg wt U ∅‖
    gcongr
    --> ⊢ ‖wt σ‖ ≤ ksBound leg m w U σ
    refine (hle σ).trans_eq (prod_congr rfl fun v _ => ?_)
    --> v : V;  x✝ : v ∈ univ  ⊢ m (loc leg σ v) = if v ∈ U then w ^ #(loc leg σ v) else m (loc leg σ v)
    split_ifs with hv <;> simp [h v, hv, hm.empty]
  --> h : ∃ v ∈ U, (loc leg σ v).Nonempty
  obtain ⟨v, hv, hs⟩ := h
  --> v : V;  hv : v ∈ U;  hs : (loc leg σ v).Nonempty
  have hF : loc leg (inside leg U) v ⊆ (loc leg σ v)ᶜ := (loc_disjoint hσ).le_compl_left
  have hB : 0 ≤ ksBound leg m w U σ := prod_nonneg fun v _ => by have := hm.nonneg (loc leg σ v); /-> hv : v✝ ∈ U;  hs : (loc leg σ v✝).Nonempty;  hF : loc leg (inside leg U) v✝ ⊆ (loc leg σ v✝)ᶜ;  x✝ : v ∈ univ;  this : 0 ≤ m (loc leg σ v)  ⊢ 0 ≤ if v ∈ U then w ^ #(loc leg σ v) else m (loc leg σ v) -/ positivity
  refine le_of_mul_le_mul_right ?_ (pow_pos hw #(loc leg σ v))
  --> ⊢ ‖ksSum leg wt U σ‖ * w ^ #(loc leg σ v) ≤ ksBound leg m w U σ * ‖ksSum leg wt U ∅‖ * w ^ #(loc leg σ v)
  grw [← ratio hv hF, ksSum_erase (U := U) hg wt v, norm_sum_le, sum_mul, sum_le_sum fun c hc => term hv hσ hc, ← sum_mul, ← mul_sum,
    sum_le_sum_of_subset_of_nonneg (powerset_mono.2 hF) fun c _ _ => hn _ c, hm.step _ hs.ne_empty]
  --> ⊢ ksBound leg m w U σ * (w ^ #(loc leg σ v) * (2 - ∑ c ∈ (loc leg σ v)ᶜ.powerset, m c * w ^ #c)) * ‖ksSum leg wt (U.erase v) ∅‖ ≤ ksBound leg m w U σ * ((2 - ∑ c ∈ (loc leg σ v)ᶜ.powerset, m c * w ^ #c) * ‖ksSum leg wt (U.erase v) ∅‖) * w ^ #(loc leg σ v)
  exact le_of_eq (by ring)

variable {ι : Type} [Fintype ι] [DecidableEq ι]

/-- The excited entries. -/
def exc (o : ι) (x : E → ι) : Finset E := {e | x e ≠ o}

@[simp] theorem mem_exc {o : ι} {x : E → ι} {e : E} : e ∈ exc o x ↔ x e ≠ o := by simp [exc]
theorem loc_exc (o : ι) (x : E → ι) : loc leg (exc o x) v = exc o (x ∘ leg v) := by ext; /-> a✝ : J  ⊢ a✝ ∈ loc leg (exc o x) v ↔ a✝ ∈ exc o (x ∘ leg v) -/ simp

theorem ks_ne_zero (hg : IsGraph leg) (hm : KSCond m w) (G : (J → ι) → ℂ) {o : ι} (h0 : G (fun _ => o) = 1)
    (hle : ∀ σ, ‖∑ x : E → ι with exc o x = σ, ∏ v, G (x ∘ leg v)‖ ≤ ∏ v, m (loc leg σ v)) :
    ∑ x : E → ι, ∏ v, G (x ∘ leg v) ≠ 0 := by
  have hu : inside leg univ = univ := by ext; /-> a✝ : E  ⊢ a✝ ∈ inside leg univ ↔ a✝ ∈ univ -/ simp [mem_inside]
  refine ne_of_eq_of_ne ?_ (ks_induction hg hm ?_ (fun σ τ hd h => ?_) hle univ).1
  --> ⊢ ∑ x, ∏ v, G (x ∘ leg v) = ksSum leg (fun σ => ∑ x with exc o x = σ, ∏ v, G (x ∘ leg v)) univ ∅
  · simp only [ksSum, hu, empty_union, powerset_univ, sum_fiberwise]
  --> ⊢ ∑ x with exc o x = ∅, ∏ v, G (x ∘ leg v) = 1
  · have (x : E → ι) : exc o x = ∅ ↔ x = fun _ => o := by simp [Finset.ext_iff, funext_iff]
    --> this : ∀ (x : E → ι), exc o x = ∅ ↔ x = fun x => o
    simp [this, sum_filter, Function.comp_def, h0]
  --> σ τ : Finset E;  hd : Disjoint σ τ;  h : ∀ (v : V), loc leg σ v = ∅ ∨ loc leg τ v = ∅
  --> ⊢ ∑ x with exc o x = σ ∪ τ, ∏ v, G (x ∘ leg v) = (∑ x with exc o x = σ, ∏ v, G (x ∘ leg v)) * ∑ x with exc o x = τ, ∏ v, G (x ∘ leg v)
  rw [sum_mul_sum, ← sum_product', eq_comm]
  --> ⊢ ∑ x ∈ {x | exc o x = σ} ×ˢ {x | exc o x = τ}, (∏ v, G (x.1 ∘ leg v)) * ∏ v, G (x.2 ∘ leg v) = …
  rw [disjoint_left] at hd
  --> hd : ∀ ⦃a : E⦄, a ∈ σ → a ∉ τ
  refine sum_nbij' (fun p e => if e ∈ σ then p.1 e else p.2 e) (fun x => (fun e => if e ∈ σ then x e else o, fun e => if e ∈ σ then o else x e)) ?_ ?_ ?_ ?_ ?_
  --> ⊢ ∀ a ∈ …, (fun e => if e ∈ σ then a.1 e else a.2 e) ∈ {x | exc o x = σ ∪ τ}
  all_goals simp only [mem_product, mem_filter, mem_univ, true_and, Prod.ext_iff, Finset.ext_iff, mem_union, mem_exc, funext_iff]
  --> ⊢ ∀ (a : (E → ι) × (E → ι)), ((∀ (a_1 : E), a.1 a_1 ≠ o ↔ a_1 ∈ σ) ∧ ∀ (a_1 : E), a.2 a_1 ≠ o ↔ a_1 ∈ τ) → ∀ (a_2 : E), (if a_2 ∈ σ then a.1 a_2 else a.2 a_2) ≠ o ↔ a_2 ∈ σ ∨ a_2 ∈ τ
  iterate 4 clear * - hd; grind
  --> ⊢ ∀ (a : (E → ι) × (E → ι)), ((∀ (a_1 : E), a.1 a_1 ≠ o ↔ a_1 ∈ σ) ∧ ∀ (a_1 : E), a.2 a_1 ≠ o ↔ a_1 ∈ τ) → (∏ v, G (a.1 ∘ leg v)) * ∏ v, G (a.2 ∘ leg v) = ∏ v, G (… ∘ leg v)
  rintro ⟨x, y⟩ ⟨hx, hy⟩
  --> x y : E → ι;  hx : ∀ (a : E), (x, y).1 a ≠ o ↔ a ∈ σ;  hy : ∀ (a : E), (x, y).2 a ≠ o ↔ a ∈ τ
  --> ⊢ (∏ v, G ((x, y).1 ∘ leg v)) * ∏ v, G ((x, y).2 ∘ leg v) = ∏ v, G ((fun e => if e ∈ σ then (x, y).1 e else (x, y).2 e) ∘ leg v)
  rw [← prod_mul_distrib]
  --> ⊢ ∏ x_1, G ((x, y).1 ∘ leg x_1) * G ((x, y).2 ∘ leg x_1) = …
  refine prod_congr rfl fun v _ => ?_
  --> v : V;  x✝ : v ∈ univ
  --> ⊢ G ((x, y).1 ∘ leg v) * G ((x, y).2 ∘ leg v) = G ((fun e => if e ∈ σ then (x, y).1 e else (x, y).2 e) ∘ leg v)
  specialize h v
  --> h : loc leg σ v = ∅ ∨ loc leg τ v = ∅
  simp only [eq_empty_iff_forall_notMem, mem_loc] at h hx hy ⊢
  --> hx : ∀ (a : E), x a ≠ o ↔ a ∈ σ;  hy : ∀ (a : E), y a ≠ o ↔ a ∈ τ
  --> h : (∀ (x : J), leg v x ∉ σ) ∨ ∀ (x : J), leg v x ∉ τ
  --> ⊢ G (x ∘ leg v) * G (y ∘ leg v) = G ((fun e => if e ∈ σ then x e else y e) ∘ leg v)
  clear * - h hx hy h0
  rcases h with h | h
  --> h : ∀ (x : J), leg v x ∉ σ
  · rw [show x ∘ leg v = fun _ => o by ext j; grind, h0, one_mul]; congr 1; ext j; /-> j : J  ⊢ (y ∘ leg v) j = ((fun e => if e ∈ σ then x e else y e) ∘ leg v) j -/ grind
  --> h : ∀ (x : J), leg v x ∉ τ
  · rw [show y ∘ leg v = fun _ => o by ext j; grind, h0, mul_one]; congr 1; ext j; /-> j : J  ⊢ (x ∘ leg v) j = ((fun e => if e ∈ σ then x e else y e) ∘ leg v) j -/ grind

end
end Kag.Thermo

end

section -- Thermo.Poly

/-! Zero-free polynomials that agree to high order, and matrices of rank one modulo an element. -/
namespace Kag.Thermo
open Finset Polynomial
noncomputable section

section minors
variable {R n : Type} [CommRing R] [Fintype n] [DecidableEq n] {a b : R} {A B : Matrix n n R}

def RankOne (a : R) (A : Matrix n n R) : Prop := ∀ i j k l, a ∣ A i k * A j l - A i l * A j k

theorem RankOne.mul (h2 : IsUnit (2 : R)) (hA : RankOne a A) (hB : RankOne b B) : RankOne (a * b) (A * B) := by
  intro i j k l
  --> i j k l : n  ⊢ a * b ∣ (A * B) i k * (A * B) j l - (A * B) i l * (A * B) j k
  rw [← h2.dvd_mul_left, two_mul]
  --> ⊢ a * b ∣ … + ((A * B) i k * (A * B) j l - (A * B) i l * (A * B) j k)
  convert dvd_sum (s := univ) fun x _ => dvd_sum (s := univ) fun y _ => mul_dvd_mul (hA i j x y) (hB x y k l) using 1
  --> ⊢ … = ∑ i_1, ∑ i_2, (A i i_1 * A j i_2 - A i i_2 * A j i_1) * (B i_1 k * B i_2 l - B i_1 l * B i_2 k)
  simp only [Matrix.mul_apply, sum_mul_sum, ← sum_sub_distrib]
  --> ⊢ ∑ x, ∑ x_1, (A i x * B x k * (A j x_1 * B x_1 l) - A i x * B x l * (A j x_1 * B x_1 k)) + ∑ x, ∑ x_1, (A i x * B x k * (A j x_1 * B x_1 l) - A i x * B x l * (A j x_1 * B x_1 k)) = …
  nth_rw 1 [sum_comm]
  --> ⊢ ∑ y, ∑ x, (A i x * B x k * (A j y * B y l) - A i x * B x l * (A j y * B y k)) + … = …
  simp only [← sum_add_distrib]
  --> ⊢ ∑ x, ∑ x_1, (A i x_1 * B x_1 k * (A j x * B x l) - A i x_1 * B x_1 l * (A j x * B x k) + …) = …
  exact sum_congr rfl fun x _ => sum_congr rfl fun y _ => by ring

theorem RankOne.pow (h2 : IsUnit (2 : R)) (hA : RankOne a A) : ∀ k : ℕ, RankOne (a ^ k) (A ^ k)
  | 0 => by simp [RankOne]
  | k + 1 => by rw [pow_succ, pow_succ]; /-> ⊢ RankOne (a ^ k * a) (A ^ k * A) -/ exact (hA.pow h2 k).mul h2 hA

theorem RankOne.trace_pow (hA : RankOne a A) (k : ℕ) : a ∣ (A ^ (k + 1)).trace - A.trace ^ (k + 1) := by
  induction k with
  --> ⊢ a ∣ (A ^ (0 + 1)).trace - A.trace ^ (0 + 1)
  | zero => simp
  | succ k ih =>
    --> ih : a ∣ (A ^ (k + 1)).trace - A.trace ^ (k + 1)
    --> ⊢ a ∣ (A ^ (k + 1 + 1)).trace - A.trace ^ (k + 1 + 1)
    have h (i j) : a ∣ (A * A - A.trace • A) i j := by
      simp only [Matrix.sub_apply, Matrix.mul_apply, Matrix.smul_apply, Matrix.trace, smul_eq_mul, sum_mul, ← sum_sub_distrib]
      --> ⊢ a ∣ ∑ x, (A i x * A x j - A.diag x * A i j)
      exact dvd_sum fun x _ => by rw [mul_comm _ (A i j)]; /-> x : n;  x✝ : x ∈ univ  ⊢ a ∣ A i x * A x j - A i j * A.diag x -/ exact hA i x x j
    have : a ∣ (A ^ k * (A * A - A.trace • A)).trace := dvd_sum fun i _ => dvd_sum fun j _ => (h j i).mul_left _
    convert this.add (ih.mul_left A.trace) using 1
    --> ⊢ … = (A ^ k * (A * A - A.trace • A)).trace + A.trace * ((A ^ (k + 1)).trace - A.trace ^ (k + 1))
    simp only [pow_succ, mul_sub, Matrix.trace_sub, Matrix.mul_smul, Matrix.trace_smul, mul_assoc, smul_eq_mul]
    --> ⊢ (A ^ k * (A * A)).trace - A.trace ^ k * (A.trace * A.trace) = (A ^ k * (A * A)).trace - A.trace * (A ^ k * A).trace + (A.trace * (A ^ k * A).trace - A.trace * (A.trace ^ k * A.trace))
    ring
end minors

/-- A bound on `∑ k ≥ n, q ^ k / k`. -/
def logTail (q : ℝ) (n : ℕ) : ℝ := q ^ n * (1 - q)⁻¹ / n

/-! Mathlib proves the next two results by integration, which would add a sixth to the time that the kernels need. -/
open Filter Topology in
theorem exists_root {P : ℂ[X]} (hP : P.natDegree ≠ 0) : ∃ z, P.IsRoot z := …  -- left out, as it's proved elsewhere

open Complex in
theorem log_taylor (n : ℕ) {z : ℂ} (hz : ‖z‖ < 1) : ‖log (1 + z) - logTaylor (n + 1) z‖ ≤ ‖z‖ ^ (n + 1) * (1 - ‖z‖)⁻¹ / (n + 1) := …  -- left out, as it's proved elsewhere

theorem exists_logDeriv {q : ℝ} (hq : q ∈ Set.Ioo 0 1) (n N : ℕ) {P : ℂ[X]} (hN : P.natDegree ≤ N)
    (hP : ∀ t, ‖t‖ ≤ q⁻¹ → P.eval t ≠ 0) : ∃ L : ℂ[X], X ^ n ∣ derivative P - P * L ∧
      |Real.log ‖P.eval 1‖ - Real.log ‖P.eval 0‖ - (∑ k ∈ range n, L.coeff k / (k + 1)).re| ≤ N * logTail q (n + 1) := by
  obtain ⟨q0, q1⟩ := hq
  --> q0 : 0 < q;  q1 : q < 1
  have q2 := sub_pos.2 q1
  --> q2 : 0 < 1 - q
  induction N using Nat.strong_induction_on generalizing P with | _ N ih => ?_
  --> ih : ∀ m < N, ∀ {P : ℂ[X]}, P.natDegree ≤ m → (∀ (t : ℂ), ‖t‖ ≤ q⁻¹ → eval t P ≠ 0) → ∃ L, X ^ n ∣ derivative P - P * L ∧ |Real.log ‖eval 1 P‖ - Real.log ‖eval 0 P‖ - (∑ k ∈ range n, L.coeff k / (↑k + 1)).re| ≤ ↑m * logTail q (n + 1)
  by_cases hd : P.natDegree = 0
  --> hd : P.natDegree = 0
  · rw [eq_C_of_natDegree_eq_zero hd]
    --> ⊢ ∃ L, X ^ n ∣ derivative (C (P.coeff 0)) - C (P.coeff 0) * L ∧ |Real.log ‖eval 1 (C (P.coeff 0))‖ - Real.log ‖eval 0 (C (P.coeff 0))‖ - …| ≤ ↑N * logTail q (n + 1)
    exact ⟨0, by simp, by simp [logTail]; /-> ⊢ 0 ≤ ↑N * (q ^ (n + 1) * (1 - q)⁻¹ / (↑n + 1)) -/ positivity⟩
  --> hd : ¬P.natDegree = 0
  obtain ⟨N, rfl⟩ : ∃ M, N = M + 1 := ⟨N - 1, by omega⟩
  --> ⊢ ∃ L, X ^ n ∣ derivative P - P * L ∧ … ≤ ↑(N + 1) * logTail q (n + 1)
  obtain ⟨z, hz⟩ := exists_root hd
  --> z : ℂ;  hz : P.IsRoot z
  have z1 : q⁻¹ < ‖z‖ := not_le.1 fun h => hP z h hz
  have z0 : z ≠ 0 := norm_pos_iff.1 ((inv_pos.2 q0).trans z1)
  have z2 : ‖-z⁻¹‖ ≤ q := by simpa using inv_le_of_inv_le₀ q0 z1.le
  obtain ⟨Q, rfl⟩ := dvd_iff_isRoot.2 hz
  --> Q : ℂ[X];  hP : ∀ (t : ℂ), ‖t‖ ≤ q⁻¹ → eval t ((X - C z) * Q) ≠ 0
  --> hd : ¬((X - C z) * Q).natDegree = 0;  hN : ((X - C z) * Q).natDegree ≤ N + 1
  --> hz : ((X - C z) * Q).IsRoot z
  --> ⊢ ∃ L, X ^ n ∣ derivative ((X - C z) * Q) - (X - C z) * Q * L ∧ |Real.log ‖eval 1 ((X - C z) * Q)‖ - Real.log ‖eval 0 ((X - C z) * Q)‖ - …| ≤ ↑(N + 1) * logTail q (n + 1)
  have hQ (t) (ht : ‖t‖ ≤ q⁻¹) : Q.eval t ≠ 0 := fun h => hP t ht (by simp [h])
  rw [natDegree_mul (X_sub_C_ne_zero z) (by rintro rfl; simp at hd), natDegree_X_sub_C] at hN
  --> hN : 1 + Q.natDegree ≤ N + 1
  obtain ⟨L, h1, h2⟩ := ih N (by omega) (P := Q) (by omega) hQ
  --> L : ℂ[X];  h1 : X ^ n ∣ derivative Q - Q * L
  --> h2 : |Real.log ‖eval 1 Q‖ - Real.log ‖eval 0 Q‖ - (∑ k ∈ range n, L.coeff k / (↑k + 1)).re| ≤ ↑N * logTail q (n + 1)
  refine ⟨L - ∑ k ∈ range n, C (z⁻¹ ^ (k + 1)) * X ^ k, ?_, ?_⟩
  --> ⊢ X ^ n ∣ derivative ((X - C z) * Q) - (X - C z) * Q * (L - ∑ k ∈ range n, C (z⁻¹ ^ (k + 1)) * X ^ k)
  · have (n : ℕ) : (X - C z) * ∑ k ∈ range n, C (z⁻¹ ^ (k + 1)) * X ^ k = C z⁻¹ ^ n * X ^ n - 1 := by
      have : C z * C z⁻¹ = 1 := by rw [← C_mul, mul_inv_cancel₀ z0, C_1]
      induction n with
      --> ih : ∀ m < N + 1, ∀ {P : ℂ[X]}, P.natDegree ≤ m → … → ∃ L, X ^ n ∣ derivative P - P * L ∧ |… - (∑ k ∈ range n, L.coeff k / (↑k + 1)).re| ≤ ↑m * logTail q (n + 1)
      --> h1 : X ^ n ∣ derivative Q - Q * L
      --> h2 : |… - (∑ k ∈ range n, L.coeff k / (↑k + 1)).re| ≤ ↑N * logTail q (n + 1)
      --> ⊢ (X - C z) * ∑ k ∈ range 0, C (z⁻¹ ^ (k + 1)) * X ^ k = C z⁻¹ ^ 0 * X ^ 0 - 1
      | zero => simp
      --> ih : (X - C z) * ∑ k ∈ range n, C (z⁻¹ ^ (k + 1)) * X ^ k = C z⁻¹ ^ n * X ^ n - 1
      --> ⊢ (X - C z) * ∑ k ∈ range (n + 1), C (z⁻¹ ^ (k + 1)) * X ^ k = C z⁻¹ ^ (n + 1) * X ^ (n + 1) - 1
      | succ n ih => rw [sum_range_succ, mul_add, ih, C_pow]; /-> ⊢ C z⁻¹ ^ n * X ^ n - 1 + (X - C z) * (C z⁻¹ ^ (n + 1) * X ^ n) = C z⁻¹ ^ (n + 1) * X ^ (n + 1) - 1 -/ linear_combination -(C z⁻¹ ^ n * X ^ n) * this
    convert (h1.mul_left (X - C z)).add (dvd_mul_left _ (Q * C z⁻¹ ^ n)) using 1
    --> ⊢ … = (X - C z) * (derivative Q - Q * L) + Q * C z⁻¹ ^ n * X ^ n
    rw [derivative_mul, derivative_X_sub_C]
    --> ⊢ 1 * Q + (X - C z) * derivative Q - … = …
    linear_combination Q * this n
  --> ⊢ |… - (∑ k ∈ range n, (L - ∑ k ∈ range n, C (z⁻¹ ^ (k + 1)) * X ^ k).coeff k / (↑k + 1)).re| ≤ ↑(N + 1) * logTail q (n + 1)
  have h3 := (Complex.abs_re_le_norm _).trans (log_taylor n (z2.trans_lt q1))
  --> h3 : |(Complex.log (1 + -z⁻¹) - Complex.logTaylor (n + 1) (-z⁻¹)).re| ≤ ‖-z⁻¹‖ ^ (n + 1) * (1 - ‖-z⁻¹‖)⁻¹ / (↑n + 1)
  have q3 : 0 < 1 - ‖-z⁻¹‖ := by linarith
  rw [Nat.cast_succ, add_one_mul]
  --> ⊢ … ≤ ↑N * logTail q (n + 1) + logTail q (n + 1)
  refine le_trans (le_of_eq (congrArg abs ?_)) ((abs_add_le _ _).trans (add_le_add h2 (h3.trans (by unfold logTail; push_cast; /-> ⊢ ‖-z⁻¹‖ ^ (n + 1) * (1 - ‖-z⁻¹‖)⁻¹ / (↑n + 1) ≤ q ^ (n + 1) * (1 - q)⁻¹ / (↑n + 1) -/ gcongr))))
  --> ⊢ … = Real.log ‖eval 1 Q‖ - Real.log ‖eval 0 Q‖ - (∑ k ∈ range n, L.coeff k / (↑k + 1)).re + (Complex.log (1 + -z⁻¹) - Complex.logTaylor (n + 1) (-z⁻¹)).re
  have e1 : ∑ k ∈ range n, (∑ k ∈ range n, C (z⁻¹ ^ (k + 1)) * X ^ k).coeff k / (k + 1 : ℂ) = -Complex.logTaylor (n + 1) (-z⁻¹) := by
    simp only [Complex.logTaylor, sum_range_succ', Nat.cast_zero, div_zero, add_zero, ← sum_neg_distrib, finsetSum_coeff, coeff_C_mul_X_pow, sum_ite_eq]
    --> ⊢ ∑ x ∈ range n, (if x ∈ range n then z⁻¹ ^ (x + 1) else 0) / (↑x + 1) = ∑ x ∈ range n, -((-1) ^ (x + 1 + 1) * (-z⁻¹) ^ (x + 1) / ↑(x + 1))
    refine sum_congr rfl fun k hk => ?_
    --> k : ℕ;  hk : k ∈ range n
    --> ⊢ (if k ∈ range n then z⁻¹ ^ (k + 1) else 0) / (↑k + 1) = -((-1) ^ (k + 1 + 1) * (-z⁻¹) ^ (k + 1) / ↑(k + 1))
    rw [if_pos hk, pow_succ' (-1), mul_assoc, ← mul_pow]
    --> ⊢ z⁻¹ ^ (k + 1) / (↑k + 1) = -(-1 * (-1 * -z⁻¹) ^ (k + 1) / ↑(k + 1))
    simp [neg_div]
  have q4 : 1 ≤ q⁻¹ := (one_le_inv₀ q0).2 q1.le
  have z3 : 1 - z ≠ 0 := fun h => by simp [← sub_eq_zero.1 h] at z1; /-> h : 1 - z = 0;  z1 : q⁻¹ < 1  ⊢ False -/ linarith
  simp only [coeff_sub, sub_div, sum_sub_distrib, e1, eval_mul, eval_sub, eval_X, eval_C, norm_mul, Complex.sub_re, Complex.log_re, Complex.neg_re]
  --> ⊢ Real.log (‖1 - z‖ * ‖eval 1 Q‖) - Real.log (‖0 - z‖ * ‖eval 0 Q‖) - ((∑ x ∈ range n, L.coeff x / (↑x + 1)).re - -(Complex.logTaylor (n + 1) (-z⁻¹)).re) = … + (Real.log ‖1 + -z⁻¹‖ - (Complex.logTaylor (n + 1) (-z⁻¹)).re)
  rw [show 1 + -z⁻¹ = (1 - z) / (0 - z) by field_simp; ring, norm_div, Real.log_div, Real.log_mul, Real.log_mul]
  --> ⊢ Real.log ‖1 - z‖ + Real.log ‖eval 1 Q‖ - (Real.log ‖0 - z‖ + Real.log ‖eval 0 Q‖) - … = … + (Real.log ‖1 - z‖ - Real.log ‖0 - z‖ - …)
  · ring
  --> ⊢ ‖0 - z‖ ≠ 0
  all_goals simp [z0, z3, hQ 0, hQ 1, q4, q0.le]

theorem abs_log_sub_log_le {q : ℝ} (hq : q ∈ Set.Ioo 0 1) {W N : ℕ} (hW : W ≠ 0) {P Q : ℂ[X]} (h : X ^ W ∣ P - Q)
    (dP : P.natDegree ≤ N) (dQ : Q.natDegree ≤ N) (hP : ∀ t, ‖t‖ ≤ q⁻¹ → P.eval t ≠ 0) (hQ : ∀ t, ‖t‖ ≤ q⁻¹ → Q.eval t ≠ 0) :
    |Real.log ‖P.eval 1‖ - Real.log ‖Q.eval 1‖| ≤ N * (2 * logTail q W) := by
  obtain ⟨n, rfl⟩ := Nat.exists_eq_add_one_of_ne_zero hW
  --> n : ℕ;  hW : n + 1 ≠ 0;  h : X ^ (n + 1) ∣ P - Q
  --> ⊢ |Real.log ‖eval 1 P‖ - Real.log ‖eval 1 Q‖| ≤ ↑N * (2 * logTail q (n + 1))
  obtain ⟨L, l1, l2⟩ := exists_logDeriv hq n N dP hP
  --> L : ℂ[X];  l1 : X ^ n ∣ derivative P - P * L
  --> l2 : |Real.log ‖eval 1 P‖ - Real.log ‖eval 0 P‖ - (∑ k ∈ range n, L.coeff k / (↑k + 1)).re| ≤ ↑N * logTail q (n + 1)
  obtain ⟨M, m1, m2⟩ := exists_logDeriv hq n N dQ hQ
  --> M : ℂ[X];  m1 : X ^ n ∣ derivative Q - Q * M
  --> m2 : |Real.log ‖eval 1 Q‖ - Real.log ‖eval 0 Q‖ - (∑ k ∈ range n, M.coeff k / (↑k + 1)).re| ≤ ↑N * logTail q (n + 1)
  have h0 : P.eval 0 = Q.eval 0 := by
    simpa [coeff_zero_eq_eval_zero, sub_eq_zero] using X_pow_dvd_iff.1 h 0 (by omega)
  have h1 : X ^ n ∣ P * (L - M) := by
    refine ((((pow_sub_one_dvd_derivative_of_pow_dvd h).sub l1).add m1).sub (((pow_dvd_pow X n.le_succ).trans h).mul_left M)).trans (dvd_of_eq ?_)
    --> ⊢ derivative (P - Q) - (derivative P - P * L) + (derivative Q - Q * M) - M * (P - Q) = P * (L - M)
    rw [derivative_sub]; /-> ⊢ derivative P - derivative Q - (derivative P - P * L) + (derivative Q - Q * M) - M * (P - Q) = P * (L - M) -/ ring
  have h2 := X_pow_dvd_iff.1 (prime_X.pow_dvd_of_dvd_mul_left n (by
    --> ⊢ ¬X ∣ P
    rw [X_dvd_iff, coeff_zero_eq_eval_zero]; exact hP 0 (by simp [hq.1.le])) h1)
  --> h2 : ∀ d < n, (L - M).coeff d = 0
  simp only [coeff_sub, sub_eq_zero] at h2
  --> h2 : ∀ d < n, L.coeff d = M.coeff d
  rw [h0, sum_congr rfl fun k hk => by rw [h2 k (mem_range.1 hk)]] at l2
  --> l2 : |Real.log ‖eval 1 P‖ - Real.log ‖eval 0 Q‖ - (∑ k ∈ range n, M.coeff k / (↑k + 1)).re| ≤ ↑N * logTail q (n + 1)
  rw [abs_le] at *
  --> l2 : -(↑N * logTail q (n + 1)) ≤ … ∧ Real.log ‖eval 1 P‖ - Real.log ‖eval 0 Q‖ - (∑ k ∈ range n, M.coeff k / (↑k + 1)).re ≤ ↑N * logTail q (n + 1)
  --> m2 : -(↑N * logTail q (n + 1)) ≤ … ∧ Real.log ‖eval 1 Q‖ - Real.log ‖eval 0 Q‖ - (∑ k ∈ range n, M.coeff k / (↑k + 1)).re ≤ ↑N * logTail q (n + 1)
  --> ⊢ -(↑N * (2 * logTail q (n + 1))) ≤ … ∧ Real.log ‖eval 1 P‖ - Real.log ‖eval 1 Q‖ ≤ ↑N * (2 * logTail q (n + 1))
  constructor <;> linarith [l2.1, l2.2, m2.1, m2.2]

end
end Kag.Thermo

end

section -- Lib.Defs

/-! Definitions used by `Lib.Api`. `positivity` (so also `gcongr`) knows `sch` and `l2`. Owner: helper3. -/
namespace Kag
open Matrix
noncomputable section
variable {m n α β : Type} [Fintype m] [Fintype n]

/-- The Euclidean norm. -/
def l2 (v : n → ℝ) : ℝ := √(∑ i, v i ^ 2)

/-- `M a b` bounds the `p`-norm of the block with row label `a` and column label `b`. -/
def BlkLe (p : ℕ) (f : m → α) (g : n → β) (X : Matrix m n ℝ) (M : Matrix α β ℝ) : Prop :=
  ∀ a b, sch p (blk (f · = a) (g · = b) X) ≤ M a b

/-- The flattening (second leg | first, third). -/
def flat2 {m α β : Type} (A : Matrix m (α × β) ℝ) : Matrix α (m × β) ℝ := of fun b r => A r.1 (b, r.2)

/-- The flattening (third leg | first, second). -/
def flat3 {m α β : Type} (A : Matrix m (α × β) ℝ) : Matrix β (m × α) ℝ := of fun c r => A r.1 (r.2, c)

@[simp] theorem l2_nonneg (v : n → ℝ) : 0 ≤ l2 v := Real.sqrt_nonneg _

theorem sval_nonneg (X : Matrix m n ℝ) (i : ℕ) : 0 ≤ sval X i := LinearMap.singularValues_nonneg _ _

@[simp] theorem sch_nonneg (p : ℕ) (X : Matrix m n ℝ) : 0 ≤ sch p X := by
  unfold sch; split
  --> h✝ : p = 0  ⊢ 0 ≤ (sval X) 0
  · exact sval_nonneg _ _
  --> h✝ : ¬p = 0  ⊢ 0 ≤ ((sval X).sum fun x s => s ^ p) ^ (↑p)⁻¹
  · exact Real.rpow_nonneg (Finset.sum_nonneg fun _ _ => pow_nonneg (sval_nonneg _ _) _) _

end

open Lean Meta Mathlib.Meta.Positivity in
@[positivity sch _ _, l2 _] def evalSch : PositivityExt where
  eval {_ _} _ pα? e := match pα? with
    | none => pure .none
    | some _ => do
      let e ← whnfR e
      unless e.isAppOf ``sch || e.isAppOf ``l2 do throwError "not sch"
      pure (.nonnegative (mkAppN (mkConst (if e.isAppOf ``sch then ``sch_nonneg else ``l2_nonneg)) e.getAppArgs))

end Kag

end

section -- Lib.Blk

/-! Algebra of `blk`, `l2` and `pmul`. -/
namespace Kag
open Matrix Finset Kronecker Function
noncomputable section

section blk
variable {m n k l ι : Type} (P P' : m → Prop) (Q Q' : n → Prop) (X Y : Matrix m n ℝ)

theorem blk_apply (i : m) (j : n) [Decidable (P i ∧ Q j)] : blk P Q X i j = if P i ∧ Q j then X i j else 0 := by
  simp only [blk, of_apply]; /-> ⊢ (if P i ∧ Q j then X i j else 0) = if P i ∧ Q j then X i j else 0 -/ congr
@[simp] theorem blk_zero : blk P Q 0 = 0 := by ext; /-> i✝ : m;  j✝ : n  ⊢ blk P Q 0 i✝ j✝ = 0 i✝ j✝ -/ simp [blk]
@[simp] theorem blk_true : blk (fun _ => True) (fun _ => True) X = X := by ext; /-> i✝ : m;  j✝ : n  ⊢ blk (fun x => True) (fun x => True) X i✝ j✝ = X i✝ j✝ -/ simp [blk]
theorem blk_add : blk P Q (X + Y) = blk P Q X + blk P Q Y := by ext i j; /-> i : m;  j : n  ⊢ blk P Q (X + Y) i j = (blk P Q X + blk P Q Y) i j -/ by_cases h : P i ∧ Q j <;> simp [blk, h]
theorem blk_neg : blk P Q (-X) = -blk P Q X := by ext i j; /-> i : m;  j : n  ⊢ blk P Q (-X) i j = (-blk P Q X) i j -/ by_cases h : P i ∧ Q j <;> simp [blk, h]
theorem blk_sub : blk P Q (X - Y) = blk P Q X - blk P Q Y := by ext i j; /-> i : m;  j : n  ⊢ blk P Q (X - Y) i j = (blk P Q X - blk P Q Y) i j -/ by_cases h : P i ∧ Q j <;> simp [blk, h]
theorem blk_smul (t : ℝ) : blk P Q (t • X) = t • blk P Q X := by ext; /-> i✝ : m;  j✝ : n  ⊢ blk P Q (t • X) i✝ j✝ = (t • blk P Q X) i✝ j✝ -/ simp [blk]
theorem blk_sum (s : Finset ι) (X : ι → Matrix m n ℝ) : blk P Q (∑ a ∈ s, X a) = ∑ a ∈ s, blk P Q (X a) := by
  ext; /-> i✝ : m;  j✝ : n  ⊢ blk P Q (∑ a ∈ s, X a) i✝ j✝ = (∑ a ∈ s, blk P Q (X a)) i✝ j✝ -/ simp [blk, Matrix.sum_apply]
theorem blk_transpose : (blk P Q X)ᵀ = blk Q P Xᵀ := by ext; simp [blk]; /-> i✝ : n;  j✝ : m  ⊢ (if P j✝ ∧ Q i✝ then X j✝ i✝ else 0) = if Q i✝ ∧ P j✝ then X j✝ i✝ else 0 -/ grind
theorem blk_blk : blk P Q (blk P' Q' X) = blk (fun i => P i ∧ P' i) (fun j => Q j ∧ Q' j) X := by
  ext; simp only [blk, of_apply]; /-> i✝ : m;  j✝ : n  ⊢ (if P i✝ ∧ Q j✝ then if P' i✝ ∧ Q' j✝ then X i✝ j✝ else 0 else 0) = if (P i✝ ∧ P' i✝) ∧ Q j✝ ∧ Q' j✝ then X i✝ j✝ else 0 -/ grind
theorem blk_congr {P P' : m → Prop} {Q Q' : n → Prop} {X : Matrix m n ℝ} (h : ∀ i j, X i j ≠ 0 → (P i ∧ Q j ↔ P' i ∧ Q' j)) :
    blk P Q X = blk P' Q' X := by
  ext i j; have := h i j; simp only [blk, of_apply]; /-> i : m;  j : n;  this : X i j ≠ 0 → (P i ∧ Q j ↔ P' i ∧ Q' j)  ⊢ (if P i ∧ Q j then X i j else 0) = if P' i ∧ Q' j then X i j else 0 -/ grind
theorem blk_eq_self {P : m → Prop} {Q : n → Prop} {X : Matrix m n ℝ} (h : ∀ i j, X i j ≠ 0 → P i ∧ Q j) : blk P Q X = X := by
  ext i j; have := h i j; simp only [blk, of_apply]; /-> i : m;  j : n;  this : X i j ≠ 0 → P i ∧ Q j  ⊢ (if P i ∧ Q j then X i j else 0) = X i j -/ grind
theorem blk_eq_zero {P : m → Prop} {Q : n → Prop} {X : Matrix m n ℝ} (h : ∀ i j, P i → Q j → X i j = 0) : blk P Q X = 0 := by
  ext i j; /-> i : m;  j : n  ⊢ blk P Q X i j = 0 i j -/ simpa [blk] using h i j
theorem blk_eq_mul [Fintype m] [Fintype n] [DecidableEq m] [DecidableEq n] [DecidablePred P] [DecidablePred Q] :
    blk P Q X = diagonal (fun i => if P i then (1 : ℝ) else 0) * X * diagonal fun j => if Q j then (1 : ℝ) else 0 := by
  ext; simp only [blk, of_apply, mul_diagonal, diagonal_mul]; /-> i✝ : m;  j✝ : n  ⊢ (if P i✝ ∧ Q j✝ then X i✝ j✝ else 0) = (if P i✝ then 1 else 0) * X i✝ j✝ * if Q j✝ then 1 else 0 -/ grind
theorem blk_mul [Fintype k] (X : Matrix m k ℝ) (Y : Matrix k n ℝ) :
    blk P Q (X * Y) = blk P (fun _ => True) X * blk (fun _ => True) Q Y := by
  ext i j; /-> i : m;  j : n  ⊢ blk P Q (X * Y) i j = (blk P (fun x => True) X * blk (fun x => True) Q Y) i j -/ by_cases h : P i <;> by_cases h' : Q j <;> simp [blk, Matrix.mul_apply, h, h']
theorem blk_mul_eq_sum [Fintype k] (X : Matrix m k ℝ) (Y : Matrix k n ℝ) (f : k → ι) (s : Finset ι) (h : ∀ i, f i ∈ s) :
    blk P Q (X * Y) = ∑ a ∈ s, blk P (f · = a) X * blk (f · = a) Q Y := by
  classical
  ext i j; simp only [Matrix.sum_apply, blk_apply, Matrix.mul_apply]; rw [sum_comm]
  --> i : m;  j : n
  --> ⊢ (if P i ∧ Q j then ∑ j_1, X i j_1 * Y j_1 j else 0) = ∑ y, ∑ x ∈ s, (if P i ∧ f y = x then X i y else 0) * if f y = x ∧ Q j then Y y j else 0
  by_cases h1 : P i <;> by_cases h2 : Q j <;> simp [h, h1, h2]
theorem blk_kron (R : k → Prop) (S : l → Prop) (Y : Matrix k l ℝ) :
    blk P Q X ⊗ₖ blk R S Y = blk (fun r => P r.1 ∧ R r.2) (fun c => Q c.1 ∧ S c.2) (X ⊗ₖ Y) := by
  ext; simp only [blk, of_apply, kroneckerMap_apply]; /-> i✝ : m × k;  j✝ : n × l  ⊢ ((if P i✝.1 ∧ Q j✝.1 then X i✝.1 j✝.1 else 0) * if R i✝.2 ∧ S j✝.2 then Y i✝.2 j✝.2 else 0) = if (P i✝.1 ∧ R i✝.2) ∧ Q j✝.1 ∧ S j✝.2 then X i✝.1 j✝.1 * Y i✝.2 j✝.2 else 0 -/ grind
theorem sum_blk (f : m → k) (g : n → l) (s : Finset k) (t : Finset l) (h : ∀ i j, X i j ≠ 0 → f i ∈ s ∧ g j ∈ t) :
    ∑ a ∈ s, ∑ b ∈ t, blk (f · = a) (g · = b) X = X := by
  ext i j; simp only [Matrix.sum_apply, blk, of_apply]
  --> i : m;  j : n  ⊢ (∑ c ∈ s, ∑ c_1 ∈ t, if f i = c ∧ g j = c_1 then X i j else 0) = X i j
  by_cases h0 : X i j = 0
  --> h0 : X i j = 0
  · simp [h0]
  --> h0 : ¬X i j = 0
  · classical simp [ite_and, h i j h0]
end blk

section vectors
variable {m n ι : Type} [Fintype m] [Fintype n] {c : ℝ}

theorem l2_sq (v : n → ℝ) : l2 v ^ 2 = ∑ i, v i ^ 2 := Real.sq_sqrt (by positivity)
theorem l2_sq_dot (v : n → ℝ) : l2 v ^ 2 = v ⬝ᵥ v := by rw [l2_sq]; /-> ⊢ ∑ i, v i ^ 2 = v ⬝ᵥ v -/ simp [dotProduct, sq]
theorem l2_eq_norm (v : n → ℝ) : l2 v = ‖(WithLp.toLp 2 v : EuclideanSpace ℝ n)‖ := by simp [l2, EuclideanSpace.norm_eq]
theorem l2_le_iff {v : n → ℝ} (hc : 0 ≤ c) : l2 v ≤ c ↔ ∑ i, v i ^ 2 ≤ c ^ 2 := Real.sqrt_le_left hc
@[simp] theorem l2_zero : l2 (0 : n → ℝ) = 0 := by simp [l2]
@[simp] theorem l2_eq_zero {v : n → ℝ} : l2 v = 0 ↔ v = 0 := by simp [l2_eq_norm]
@[simp] theorem l2_neg (v : n → ℝ) : l2 (-v) = l2 v := by simp [l2]
@[simp] theorem l2_smul (t : ℝ) (v : n → ℝ) : l2 (t • v) = |t| * l2 v := by simp [l2_eq_norm, norm_smul]
@[simp] theorem l2_single [DecidableEq n] (i : n) (t : ℝ) : l2 (Pi.single i t) = |t| := by simp [l2_eq_norm]
theorem l2_add_le (u v : n → ℝ) : l2 (u + v) ≤ l2 u + l2 v := by simp [l2_eq_norm, norm_add_le]
theorem l2_sub_le (u v : n → ℝ) : l2 (u - v) ≤ l2 u + l2 v := by simp [l2_eq_norm, norm_sub_le]
theorem l2_sum_le (s : Finset ι) (v : ι → n → ℝ) : l2 (∑ a ∈ s, v a) ≤ ∑ a ∈ s, l2 (v a) := by
  simp [l2_eq_norm, norm_sum_le]
theorem l2_mono {u v : n → ℝ} (h : ∀ i, |u i| ≤ |v i|) : l2 u ≤ l2 v :=
  Real.sqrt_le_sqrt (sum_le_sum fun i _ => sq_le_sq.2 (h i))
theorem abs_le_l2 (v : n → ℝ) (i : n) : |v i| ≤ l2 v :=
  Real.abs_le_sqrt (single_le_sum (fun i _ => sq_nonneg (v i)) (mem_univ i))
theorem abs_dot_le (u v : n → ℝ) : |u ⬝ᵥ v| ≤ l2 u * l2 v :=
  abs_le_of_sq_le_sq (by rw [mul_pow, l2_sq, l2_sq]; exact sum_mul_sq_le_sq_mul_sq ..) (by positivity)
theorem dot_le_l2 (u v : n → ℝ) : u ⬝ᵥ v ≤ l2 u * l2 v := (le_abs_self _).trans (abs_dot_le u v)
theorem l2_le_of_sq {v : n → ℝ} (hc : 0 ≤ c) (h : l2 v ^ 2 ≤ c * l2 v) : l2 v ≤ c := by
  by_contra! h'; /-> h' : c < l2 v  ⊢ False -/ nlinarith
theorem l2_mulVec_sq (X : Matrix m n ℝ) (v : n → ℝ) : l2 (X *ᵥ v) ^ 2 = v ⬝ᵥ (Xᵀ * X) *ᵥ v := by
  rw [l2_sq_dot, ← mulVec_mulVec, dotProduct_mulVec v, vecMul_transpose]
end vectors

section algebra
variable {Ω m n k l ι : Type} [Fintype Ω] (X X' : Matrix Ω m ℝ) (Y Y' : Matrix Ω n ℝ) (Z : Matrix Ω k ℝ)

@[simp] theorem zero_pmul : pmul (0 : Matrix Ω m ℝ) Y = 0 := by ext; /-> i✝ : Ω;  j✝ : m × n  ⊢ pmul 0 Y i✝ j✝ = 0 i✝ j✝ -/ simp [pmul]
@[simp] theorem pmul_zero : pmul X (0 : Matrix Ω n ℝ) = 0 := by ext; /-> i✝ : Ω;  j✝ : m × n  ⊢ pmul X 0 i✝ j✝ = 0 i✝ j✝ -/ simp [pmul]
theorem add_pmul : pmul (X + X') Y = pmul X Y + pmul X' Y := by ext; simp [pmul]; /-> i✝ : Ω;  j✝ : m × n  ⊢ √↑(Fintype.card Ω) * ((X i✝ j✝.1 + X' i✝ j✝.1) * Y i✝ j✝.2) = √↑(Fintype.card Ω) * (X i✝ j✝.1 * Y i✝ j✝.2) + √↑(Fintype.card Ω) * (X' i✝ j✝.1 * Y i✝ j✝.2) -/ ring
theorem pmul_add : pmul X (Y + Y') = pmul X Y + pmul X Y' := by ext; simp [pmul]; /-> i✝ : Ω;  j✝ : m × n  ⊢ √↑(Fintype.card Ω) * (X i✝ j✝.1 * (Y i✝ j✝.2 + Y' i✝ j✝.2)) = √↑(Fintype.card Ω) * (X i✝ j✝.1 * Y i✝ j✝.2) + √↑(Fintype.card Ω) * (X i✝ j✝.1 * Y' i✝ j✝.2) -/ ring
theorem sub_pmul : pmul (X - X') Y = pmul X Y - pmul X' Y := by ext; simp [pmul]; /-> i✝ : Ω;  j✝ : m × n  ⊢ √↑(Fintype.card Ω) * ((X i✝ j✝.1 - X' i✝ j✝.1) * Y i✝ j✝.2) = √↑(Fintype.card Ω) * (X i✝ j✝.1 * Y i✝ j✝.2) - √↑(Fintype.card Ω) * (X' i✝ j✝.1 * Y i✝ j✝.2) -/ ring
theorem pmul_sub : pmul X (Y - Y') = pmul X Y - pmul X Y' := by ext; simp [pmul]; /-> i✝ : Ω;  j✝ : m × n  ⊢ √↑(Fintype.card Ω) * (X i✝ j✝.1 * (Y i✝ j✝.2 - Y' i✝ j✝.2)) = √↑(Fintype.card Ω) * (X i✝ j✝.1 * Y i✝ j✝.2) - √↑(Fintype.card Ω) * (X i✝ j✝.1 * Y' i✝ j✝.2) -/ ring
theorem smul_pmul (t : ℝ) : pmul (t • X) Y = t • pmul X Y := by ext; simp [pmul]; /-> i✝ : Ω;  j✝ : m × n  ⊢ √↑(Fintype.card Ω) * (t * X i✝ j✝.1 * Y i✝ j✝.2) = t * (√↑(Fintype.card Ω) * (X i✝ j✝.1 * Y i✝ j✝.2)) -/ ring
theorem pmul_smul (t : ℝ) : pmul X (t • Y) = t • pmul X Y := by ext; simp [pmul]; /-> i✝ : Ω;  j✝ : m × n  ⊢ √↑(Fintype.card Ω) * (X i✝ j✝.1 * (t * Y i✝ j✝.2)) = t * (√↑(Fintype.card Ω) * (X i✝ j✝.1 * Y i✝ j✝.2)) -/ ring
theorem pmul_mul [Fintype m] [Fintype n] (A : Matrix m k ℝ) (B : Matrix n l ℝ) : pmul (X * A) (Y * B) = pmul X Y * (A ⊗ₖ B) := by
  ext; simp only [pmul, of_apply, Matrix.mul_apply, Fintype.sum_prod_type, kroneckerMap_apply, sum_mul_sum]
  --> i✝ : Ω;  j✝ : k × l
  --> ⊢ √↑(Fintype.card Ω) * ∑ i, ∑ j, X i✝ i * A i j✝.1 * (Y i✝ j * B j j✝.2) = ∑ x, ∑ x_1, √↑(Fintype.card Ω) * (X i✝ x * Y i✝ x_1) * (A x j✝.1 * B x_1 j✝.2)
  simp only [Finset.mul_sum]; /-> ⊢ ∑ x, ∑ i, √↑(Fintype.card Ω) * (X i✝ x * A x j✝.1 * (Y i✝ i * B i j✝.2)) = … -/ exact sum_congr rfl fun _ _ => sum_congr rfl fun _ _ => by ring
theorem pmul_blk (P : m → Prop) (Q : n → Prop) :
    pmul (blk (fun _ => True) P X) (blk (fun _ => True) Q Y) = blk (fun _ => True) (fun r => P r.1 ∧ Q r.2) (pmul X Y) := by
  ext; simp only [pmul, blk, of_apply]; /-> i✝ : Ω;  j✝ : m × n  ⊢ √↑(Fintype.card Ω) * ((if True ∧ P j✝.1 then X i✝ j✝.1 else 0) * if True ∧ Q j✝.2 then Y i✝ j✝.2 else 0) = if True ∧ P j✝.1 ∧ Q j✝.2 then √↑(Fintype.card Ω) * (X i✝ j✝.1 * Y i✝ j✝.2) else 0 -/ grind
theorem tri_apply (a : m) (r : n × k) : (Xᵀ * pmul Y Z) a r = √(Fintype.card Ω) * ∑ ξ, X ξ a * Y ξ r.1 * Z ξ r.2 := by
  simp only [Matrix.mul_apply, pmul, Finset.mul_sum, of_apply, transpose_apply]; /-> ⊢ ∑ j, X j a * (√↑(Fintype.card Ω) * (Y j r.1 * Z j r.2)) = ∑ i, √↑(Fintype.card Ω) * (X i a * Y i r.1 * Z i r.2) -/ exact sum_congr rfl fun _ _ => by ring
theorem flat2_tri : flat2 (Xᵀ * pmul Y Z) = Yᵀ * pmul X Z := by ext; /-> i✝ : n;  j✝ : m × k  ⊢ flat2 (Xᵀ * pmul Y Z) i✝ j✝ = (Yᵀ * pmul X Z) i✝ j✝ -/ simp [flat2, tri_apply, mul_comm]
theorem flat3_tri : flat3 (Xᵀ * pmul Y Z) = Zᵀ * pmul X Y := by ext; /-> i✝ : k;  j✝ : m × n  ⊢ flat3 (Xᵀ * pmul Y Z) i✝ j✝ = (Zᵀ * pmul X Y) i✝ j✝ -/ simp only [flat3, tri_apply, of_apply, mul_rotate (Z _ _)]
theorem sym3_vertex : Sym3 (vertex X) := fun a b c => by
  --> ⊢ vertex X a (b, c) = vertex X b (a, c) ∧ vertex X a (b, c) = vertex X a (c, b)
  simp only [vertex, tri_apply]; /-> ⊢ √↑(Fintype.card Ω) * ∑ x, X x a * X x b * X x c = √↑(Fintype.card Ω) * ∑ x, X x b * X x a * X x c ∧ √↑(Fintype.card Ω) * ∑ x, X x a * X x b * X x c = √↑(Fintype.card Ω) * ∑ x, X x a * X x c * X x b -/ constructor <;> congr 2 <;> ext <;> ring
end algebra

end
end Kag

end

section -- Lib.Seq

/-! Bounds on `ℓ^(1/t)` norms of sequences, uniformly in `t ≥ 0`. -/
namespace Kag.Lib
open Finset
variable {ι : Type} {s t a b c : ℝ} {x y : ι → ℝ}

def SeqLe (t : ℝ) (x : ι → ℝ) (c : ℝ) : Prop :=
  0 ≤ t ∧ 0 ≤ c ∧ ∃ w : ι → ℝ, (∀ i, 0 ≤ w i) ∧ (∀ S, ∑ i ∈ S, w i ≤ 1) ∧ ∀ i, 0 ≤ x i ∧ x i ≤ c * w i ^ t

theorem SeqLe.nonneg (h : SeqLe t x c) (i : ι) : 0 ≤ x i := let ⟨_, _, _, _, _, h⟩ := h; (h i).1

theorem SeqLe.mono (h : SeqLe t x a) (hs : 0 ≤ s) (hst : s ≤ t) (hab : a ≤ b) : SeqLe s x b := by
  obtain ⟨-, ha, w, h0, h1, h⟩ := h
  --> ha : 0 ≤ a;  w : ι → ℝ;  h0 : ∀ (i : ι), 0 ≤ w i;  h1 : ∀ (S : Finset ι), ∑ i ∈ S, w i ≤ 1
  --> h : ∀ (i : ι), 0 ≤ x i ∧ x i ≤ a * w i ^ t
  refine ⟨hs, ha.trans hab, w, h0, h1, fun i => ⟨(h i).1, (h i).2.trans ?_⟩⟩
  --> i : ι  ⊢ a * w i ^ t ≤ b * w i ^ s
  exact mul_le_mul hab (Real.rpow_le_rpow_of_exponent_ge' (h0 i) (by simpa using h1 {i}) hs hst)
    (Real.rpow_nonneg (h0 i) _) (ha.trans hab)

theorem seqLe_mix {u v : ι → ℝ} (ht : 0 ≤ t) (hc : 0 ≤ c) (ha : 0 ≤ a) (hb : 0 ≤ b) (hab : a + b = 1) (u0 : ∀ i, 0 ≤ u i)
    (v0 : ∀ i, 0 ≤ v i) (u1 : ∀ S, ∑ i ∈ S, u i ≤ 1) (v1 : ∀ S, ∑ i ∈ S, v i ≤ 1)
    (h : ∀ i, 0 ≤ x i ∧ x i ≤ c * (a * u i + b * v i) ^ t) : SeqLe t x c := by
  refine ⟨ht, hc, _, fun i => by positivity [u0 i, v0 i], fun S => ?_, h⟩
  --> S : Finset ι  ⊢ ∑ i ∈ S, (a * u i + b * v i) ≤ 1
  grw [sum_add_distrib, ← mul_sum, ← mul_sum, u1, v1]; /-> ⊢ a * 1 + b * 1 ≤ 1 -/ simp [hab]

theorem exists_split (ha : 0 ≤ a) (hb : 0 ≤ b) : ∃ c p q : ℝ, 0 ≤ c ∧ 0 ≤ p ∧ 0 ≤ q ∧ p + q = 1 ∧ a + b = c ∧ a = p * c ∧ b = q * c := by
  by_cases h : a + b = 0
  --> h : a + b = 0
  · exact ⟨0, 0, 1, by simp [h]; /-> ⊢ a = 0 ∧ b = 0 -/ constructor <;> linarith⟩
  --> h : ¬a + b = 0
  · exact ⟨a + b, a / (a + b), b / (a + b), by positivity, by positivity, by positivity, by field_simp, by simp [h]⟩

theorem SeqLe.mul (hx : SeqLe s x a) (hy : SeqLe t y b) : SeqLe (s + t) (fun i => x i * y i) (a * b) := by
  obtain ⟨hs, ha, u, u0, u1, hu⟩ := hx
  --> hs : 0 ≤ s;  ha : 0 ≤ a;  u : ι → ℝ;  u0 : ∀ (i : ι), 0 ≤ u i
  --> u1 : ∀ (S : Finset ι), ∑ i ∈ S, u i ≤ 1;  hu : ∀ (i : ι), 0 ≤ x i ∧ x i ≤ a * u i ^ s
  obtain ⟨ht, hb, v, v0, v1, hv⟩ := hy
  --> ht : 0 ≤ t;  hb : 0 ≤ b;  v : ι → ℝ;  v0 : ∀ (i : ι), 0 ≤ v i
  --> v1 : ∀ (S : Finset ι), ∑ i ∈ S, v i ≤ 1;  hv : ∀ (i : ι), 0 ≤ y i ∧ y i ≤ b * v i ^ t
  obtain ⟨r, p, q, hr, hp, hq, h1, e, rfl, rfl⟩ := exists_split hs ht
  --> r p q : ℝ;  hr : 0 ≤ r;  hp : 0 ≤ p;  hq : 0 ≤ q;  h1 : p + q = 1;  hs : 0 ≤ p * r
  --> hu : ∀ (i : ι), 0 ≤ x i ∧ x i ≤ a * u i ^ (p * r);  ht : 0 ≤ q * r
  --> hv : ∀ (i : ι), 0 ≤ y i ∧ y i ≤ b * v i ^ (q * r);  e : p * r + q * r = r
  --> ⊢ SeqLe (p * r + q * r) (fun i => x i * y i) (a * b)
  rw [e]
  --> ⊢ SeqLe r (fun i => x i * y i) (a * b)
  refine seqLe_mix hr (by positivity) hp hq h1 u0 v0 u1 v1 fun i => ⟨mul_nonneg (hu i).1 (hv i).1, ?_⟩
  --> i : ι  ⊢ x i * y i ≤ a * b * (p * u i + q * v i) ^ r
  have := u0 i; have := v0 i; have := (hv i).1
  --> this✝¹ : 0 ≤ u i;  this✝ : 0 ≤ v i;  this : 0 ≤ y i
  grw [(hu i).2, (hv i).2, ← Real.geom_mean_le_arith_mean2_weighted hp hq (u0 i) (v0 i) h1]
  --> ⊢ a * u i ^ (p * r) * (b * v i ^ (q * r)) ≤ a * b * (u i ^ p * v i ^ q) ^ r
  rw [Real.mul_rpow (by positivity) (by positivity), Real.rpow_mul (u0 i), Real.rpow_mul (v0 i)]
  --> ⊢ a * (u i ^ p) ^ r * (b * (v i ^ q) ^ r) ≤ a * b * ((u i ^ p) ^ r * (v i ^ q) ^ r)
  exact le_of_eq (by ring)

theorem SeqLe.add (hx : SeqLe t x a) (hy : SeqLe t y b) (t1 : t ≤ 1) : SeqLe t (fun i => x i + y i) (a + b) := by
  obtain ⟨-, ha, u, u0, u1, hu⟩ := hx
  --> ha : 0 ≤ a;  u : ι → ℝ;  u0 : ∀ (i : ι), 0 ≤ u i;  u1 : ∀ (S : Finset ι), ∑ i ∈ S, u i ≤ 1
  --> hu : ∀ (i : ι), 0 ≤ x i ∧ x i ≤ a * u i ^ t
  obtain ⟨ht, hb, v, v0, v1, hv⟩ := hy
  --> ht : 0 ≤ t;  hb : 0 ≤ b;  v : ι → ℝ;  v0 : ∀ (i : ι), 0 ≤ v i
  --> v1 : ∀ (S : Finset ι), ∑ i ∈ S, v i ≤ 1;  hv : ∀ (i : ι), 0 ≤ y i ∧ y i ≤ b * v i ^ t
  obtain ⟨r, p, q, hr, hp, hq, h1, e, rfl, rfl⟩ := exists_split ha hb
  --> r p q : ℝ;  hr : 0 ≤ r;  hp : 0 ≤ p;  hq : 0 ≤ q;  h1 : p + q = 1;  ha : 0 ≤ p * r
  --> hu : ∀ (i : ι), 0 ≤ x i ∧ x i ≤ p * r * u i ^ t;  hb : 0 ≤ q * r
  --> hv : ∀ (i : ι), 0 ≤ y i ∧ y i ≤ q * r * v i ^ t;  e : p * r + q * r = r
  --> ⊢ SeqLe t (fun i => x i + y i) (p * r + q * r)
  rw [e]
  --> ⊢ SeqLe t (fun i => x i + y i) r
  refine seqLe_mix ht hr hp hq h1 u0 v0 u1 v1 fun i => ⟨add_nonneg (hu i).1 (hv i).1, ?_⟩
  --> i : ι  ⊢ x i + y i ≤ r * (p * u i + q * v i) ^ t
  have := (Real.concaveOn_rpow ht t1).2 (u0 i) (v0 i) hp hq h1
  --> this : p • (fun x => x ^ t) (u i) + q • (fun x => x ^ t) (v i) ≤ (fun x => x ^ t) (p • u i + q • v i)
  simp only [smul_eq_mul] at this
  --> this : p * u i ^ t + q * v i ^ t ≤ (p * u i + q * v i) ^ t
  grw [(hu i).2, (hv i).2, ← this]; /-> ⊢ p * r * u i ^ t + q * r * v i ^ t ≤ r * (p * u i ^ t + q * v i ^ t) -/ exact le_of_eq (by ring)

theorem SeqLe.rpow (h : SeqLe t x c) (hs : 0 ≤ s) : SeqLe (s * t) (fun i => x i ^ s) (c ^ s) := by
  obtain ⟨ht, hc, w, h0, h1, h⟩ := h
  --> ht : 0 ≤ t;  hc : 0 ≤ c;  w : ι → ℝ;  h0 : ∀ (i : ι), 0 ≤ w i
  --> h1 : ∀ (S : Finset ι), ∑ i ∈ S, w i ≤ 1;  h : ∀ (i : ι), 0 ≤ x i ∧ x i ≤ c * w i ^ t
  refine ⟨by positivity, by positivity, w, h0, h1, fun i => ⟨Real.rpow_nonneg (h i).1 _, ?_⟩⟩
  --> i : ι  ⊢ (fun i => x i ^ s) i ≤ c ^ s * w i ^ (s * t)
  rw [mul_comm s, Real.rpow_mul (h0 i), ← Real.mul_rpow hc (Real.rpow_nonneg (h0 i) _)]
  --> ⊢ (fun i => x i ^ s) i ≤ (c * w i ^ t) ^ s
  exact Real.rpow_le_rpow (h i).1 (h i).2 hs

theorem seqLe_pow {j : ℕ} (hj : j ≠ 0) (hx : ∀ i, 0 ≤ x i) (hc : 0 ≤ c) : SeqLe (j * t) (fun i => x i ^ j) (c ^ j) ↔ SeqLe t x c :=
  ⟨fun h => by simpa [hj, Real.pow_rpow_inv_natCast, hx, hc] using h.rpow (s := (j : ℝ)⁻¹) (by positivity),
    fun h => by simpa using h.rpow j.cast_nonneg⟩

theorem seqLe_zero (hx : ∀ i, 0 ≤ x i) (hc : 0 ≤ c) : SeqLe 0 x c ↔ ∀ i, x i ≤ c :=
  ⟨fun ⟨_, _, _, _, _, h⟩ i => by simpa using (h i).2, fun h => ⟨le_rfl, hc, 0, by simp [hx, h]⟩⟩

theorem seqLe_pos (ht : 0 < t) (hx : ∀ i, 0 ≤ x i) (hc : 0 ≤ c) : SeqLe t x c ↔ ∀ S, ∑ i ∈ S, x i ^ t⁻¹ ≤ c ^ t⁻¹ := by
  constructor
  --> ⊢ SeqLe t x c → ∀ (S : Finset ι), ∑ i ∈ S, x i ^ t⁻¹ ≤ c ^ t⁻¹
  · intro h S
    --> h : SeqLe t x c;  S : Finset ι
    obtain ⟨-, -, w, -, h1, h⟩ := h.rpow (inv_pos.2 ht).le
    --> w : ι → ℝ;  h1 : ∀ (S : Finset ι), ∑ i ∈ S, w i ≤ 1
    --> h : ∀ (i : ι), 0 ≤ (fun i => x i ^ t⁻¹) i ∧ (fun i => x i ^ t⁻¹) i ≤ c ^ t⁻¹ * w i ^ (t⁻¹ * t)
    simp only [inv_mul_cancel₀ ht.ne', Real.rpow_one] at h
    --> h : ∀ (i : ι), 0 ≤ x i ^ t⁻¹ ∧ x i ^ t⁻¹ ≤ c ^ t⁻¹ * w i
    grw [sum_le_sum fun i _ => (h i).2, ← mul_sum, h1, mul_one]
  --> ⊢ (∀ (S : Finset ι), ∑ i ∈ S, x i ^ t⁻¹ ≤ c ^ t⁻¹) → SeqLe t x c
  · intro h
    --> h : ∀ (S : Finset ι), ∑ i ∈ S, x i ^ t⁻¹ ≤ c ^ t⁻¹
    have : SeqLe 1 (fun i => x i ^ t⁻¹) (c ^ t⁻¹) := by
      refine ⟨zero_le_one, by positivity, fun i => x i ^ t⁻¹ / c ^ t⁻¹, fun i => by positivity [hx i], fun S => ?_,
        fun i => ⟨by positivity [hx i], ?_⟩⟩
      --> S : Finset ι  ⊢ ∑ i ∈ S, (fun i => x i ^ t⁻¹ / c ^ t⁻¹) i ≤ 1
      · rw [← sum_div]; /-> ⊢ (∑ i ∈ S, x i ^ t⁻¹) / c ^ t⁻¹ ≤ 1 -/ exact div_le_one_of_le₀ (h S) (by positivity)
      --> i : ι  ⊢ (fun i => x i ^ t⁻¹) i ≤ c ^ t⁻¹ * (fun i => x i ^ t⁻¹ / c ^ t⁻¹) i ^ 1
      · by_cases h0 : c ^ t⁻¹ = 0
        --> h0 : c ^ t⁻¹ = 0
        · simpa [h0] using h {i}
        --> h0 : ¬c ^ t⁻¹ = 0
        · simp [mul_div_cancel₀ _ h0]
    simpa [Real.rpow_inv_rpow, hx, hc, ht.ne'] using this.rpow ht.le

/-- Weak majorisation. -/
def Maj (x y : ℕ → ℝ) : Prop := ∀ K, ∑ i ∈ range K, x i ≤ ∑ i ∈ range K, y i

theorem Maj.abel {x y f : ℕ → ℝ} (h : Maj x y) (hf : Antitone f) (f0 : ∀ i, 0 ≤ f i) (K : ℕ) :
    0 ≤ ∑ i ∈ range K, f i * (y i - x i) := by
  have h' (K) : 0 ≤ ∑ i ∈ range K, (y i - x i) := by simpa using h K
  refine (mul_nonneg (f0 K) (h' K)).trans ?_
  --> ⊢ f K * ∑ i ∈ range K, (y i - x i) ≤ ∑ i ∈ range K, f i * (y i - x i)
  induction K with
  --> ⊢ f 0 * ∑ i ∈ range 0, (y i - x i) ≤ ∑ i ∈ range 0, f i * (y i - x i)
  | zero => simp
  | succ K ih =>
    --> ih : f K * ∑ i ∈ range K, (y i - x i) ≤ ∑ i ∈ range K, f i * (y i - x i)
    --> ⊢ f (K + 1) * ∑ i ∈ range (K + 1), (y i - x i) ≤ ∑ i ∈ range (K + 1), f i * (y i - x i)
    refine (mul_le_mul_of_nonneg_right (hf K.le_succ) (h' _)).trans ?_
    --> ⊢ f K * ∑ i ∈ range (K + 1), (y i - x i) ≤ ∑ i ∈ range (K + 1), f i * (y i - x i)
    rw [sum_range_succ, sum_range_succ]; /-> ⊢ f K * (∑ x_1 ∈ range K, (y x_1 - x x_1) + (y K - x K)) ≤ ∑ x_1 ∈ range K, f x_1 * (y x_1 - x x_1) + f K * (y K - x K) -/ linarith

theorem rpow_tangent (ha : 0 ≤ a) (hb : 0 ≤ b) (hs : 1 ≤ s) : a ^ s + s * (a ^ (s - 1) * (b - a)) ≤ b ^ s := by
  obtain rfl | hs := hs.eq_or_lt
  --> hs : 1 ≤ 1  ⊢ a ^ 1 + 1 * (a ^ (1 - 1) * (b - a)) ≤ b ^ 1
  · simp
  --> hs : 1 < s
  obtain rfl | ha := ha.eq_or_lt
  --> ha : 0 ≤ 0  ⊢ 0 ^ s + s * (0 ^ (s - 1) * (b - 0)) ≤ b ^ s
  · rw [Real.zero_rpow (by linarith), Real.zero_rpow (by linarith)]; /-> ⊢ 0 + s * (0 * (b - 0)) ≤ b ^ s -/ simpa using Real.rpow_nonneg hb s
  --> ha : 0 < a
  have := one_add_mul_self_le_rpow_one_add (s := b / a - 1) (by simp; positivity) hs.le
  --> this : 1 + s * (b / a - 1) ≤ (1 + (b / a - 1)) ^ s
  rw [add_sub_cancel, Real.div_rpow hb ha.le, le_div_iff₀ (by positivity)] at this
  --> this : (1 + s * (b / a - 1)) * a ^ s ≤ b ^ s
  refine le_trans (le_of_eq ?_) this
  --> ⊢ a ^ s + s * (a ^ (s - 1) * (b - a)) = (1 + s * (b / a - 1)) * a ^ s
  rw [Real.rpow_sub_one ha.ne']; /-> ⊢ a ^ s + s * (a ^ s / a * (b - a)) = (1 + s * (b / a - 1)) * a ^ s -/ field_simp

theorem SeqLe.maj {x y : ℕ → ℝ} (h : SeqLe t y c) (t1 : t ≤ 1) (hx : Antitone x) (x0 : ∀ i, 0 ≤ x i) (hm : Maj x y) : SeqLe t x c := by
  obtain rfl | ht := h.1.eq_or_lt
  --> h : SeqLe 0 y c;  t1 : 0 ≤ 1  ⊢ SeqLe 0 x c
  · exact (seqLe_zero x0 h.2.1).2 fun i => (hx i.zero_le).trans (le_trans (by simpa using hm 1) ((seqLe_zero h.nonneg h.2.1).1 h 0))
  --> ht : 0 < t
  refine (seqLe_pos ht x0 h.2.1).2 fun S => ?_
  --> S : Finset ℕ  ⊢ ∑ i ∈ S, x i ^ t⁻¹ ≤ c ^ t⁻¹
  obtain ⟨K, hK⟩ := S.exists_nat_subset_range
  --> K : ℕ;  hK : S ⊆ range K
  have h1 : 1 ≤ t⁻¹ := (one_le_inv₀ ht).2 t1
  refine (sum_le_sum_of_subset_of_nonneg hK fun i _ _ => Real.rpow_nonneg (x0 i) _).trans ?_
  --> ⊢ ∑ i ∈ range K, x i ^ t⁻¹ ≤ c ^ t⁻¹
  grw [← (seqLe_pos ht h.nonneg h.2.1).1 h (range K), ← sum_le_sum fun i _ => rpow_tangent (x0 i) (h.nonneg i) h1,
    sum_add_distrib, ← mul_sum, ← hm.abel (fun i j h => Real.rpow_le_rpow (x0 _) (hx h) (sub_nonneg.2 h1)) fun i => Real.rpow_nonneg (x0 i) _]
  --> ⊢ ∑ i ∈ range K, x i ^ t⁻¹ ≤ ∑ x_1 ∈ range K, x x_1 ^ t⁻¹ + t⁻¹ * 0
  simp

/-- Only the multiset of nonzero entries matters. -/
theorem SeqLe.transfer {κ : Type} {y : κ → ℝ} (h : SeqLe t x c) (y0 : ∀ i, 0 ≤ y i) (T : Finset ι)
    (e : ∀ f : ℝ → ℝ, f 0 = 0 → (∀ a, 0 ≤ a → 0 ≤ f a) → ∀ S, ∑ i ∈ S, f (y i) ≤ ∑ i ∈ T, f (x i)) : SeqLe t y c := by
  obtain rfl | ht := h.1.eq_or_lt
  --> h : SeqLe 0 x c  ⊢ SeqLe 0 y c
  · refine (seqLe_zero y0 h.2.1).2 fun i => ?_
    --> i : κ  ⊢ y i ≤ c
    simpa [(seqLe_zero h.nonneg h.2.1).1 h] using e (fun a => max (a - c) 0) (by simp [h.2.1]) (by simp) {i}
  --> ht : 0 < t
  · exact (seqLe_pos ht y0 h.2.1).2 fun S =>
      (e (· ^ t⁻¹) (by simp [ht.ne']) (fun a ha => by positivity) S).trans ((seqLe_pos ht h.nonneg h.2.1).1 h T)

end Kag.Lib

end

section -- Lib.Svd


/-! SVD, Ky Fan, and Schatten bounds `SLe t` with real exponent `1/t`. -/
namespace Kag.Lib
open Matrix Finset
variable {m n k l ι : Type} [Fintype m] [Fintype n] [Fintype k] [Fintype l] {r t a b c : ℝ} {J K : ℕ}

/-- A contraction. -/
def Con (U : Matrix m n ℝ) : Prop := ∀ v, l2 (U *ᵥ v) ≤ l2 v

theorem Con.mul {U : Matrix m n ℝ} {V : Matrix n k ℝ} (h : Con U) (h' : Con V) : Con (U * V) :=
  fun v => by grw [← mulVec_mulVec, h _, h' _]

theorem Con.tp {U : Matrix m n ℝ} (h : Con U) : Con Uᵀ := fun v => l2_le_of_sq (by simp) <| by
  --> ⊢ l2 (Uᵀ *ᵥ v) ^ 2 ≤ l2 v * l2 (Uᵀ *ᵥ v)
  grw [l2_mulVec_sq, dot_le_l2, ← mulVec_mulVec, transpose_transpose, h _]

theorem Con.diag_le {U : Matrix n n ℝ} (h : Con U) (i : n) : U i i ≤ 1 := by
  classical
  exact (le_abs_self _).trans (by simpa using (abs_le_l2 _ i).trans (h (Pi.single i 1)))

theorem con_diagonal [DecidableEq n] {d : n → ℝ} (h : ∀ i, |d i| ≤ 1) : Con (diagonal d) :=
  fun v => l2_mono fun i => by grw [mulVec_diagonal, abs_mul, h, one_mul]

theorem Con.of_gram {U : Matrix m n ℝ} (h : Con (Uᵀ * U)) : Con U :=
  fun v => le_of_sq_le_sq (by grw [l2_mulVec_sq, dot_le_l2, h _, sq]) (by simp)

theorem con_iso [DecidableEq n] {U : Matrix m n ℝ} (h : Uᵀ * U = 1) : Con U := .of_gram (by simp [h, Con])

theorem con_piso {U : Matrix m n ℝ} (h : U * Uᵀ * U = U) : Con U := .of_gram fun v => l2_le_of_sq (by simp) <| by
  --> ⊢ l2 ((Uᵀ * U) *ᵥ v) ^ 2 ≤ l2 v * l2 ((Uᵀ * U) *ᵥ v)
  rw [Matrix.mul_assoc] at h
  --> h : U * (Uᵀ * U) = U
  simp [l2_mulVec_sq, Matrix.mul_assoc, h, dot_le_l2]

/-- `s` lists the singular values of `X`, and `V` its right singular vectors. -/
structure SV [DecidableEq k] [DecidableEq n] (X : Matrix m n ℝ) (s : k → ℝ) (V : Matrix n k ℝ) : Prop where
  nonneg : ∀ i, 0 ≤ s i
  vtv : Vᵀ * V = 1
  vvt : V * Vᵀ = 1
  gram : Xᵀ * X = V * diagonal (fun i => s i ^ 2) * Vᵀ

theorem sval_anti (X : Matrix m n ℝ) : Antitone (sval X) := LinearMap.singularValues_antitone _
theorem sval_of_le (X : Matrix m n ℝ) (h : Fintype.card n ≤ K) : sval X K = 0 :=
  LinearMap.singularValues_of_finrank_le _ (by simpa)

theorem exists_sv [inst : DecidableEq n] (X : Matrix m n ℝ) : ∃ V, SV X (fun i : Fin (Fintype.card n) => sval X i) V := by
  obtain rfl : inst = fun a b => Classical.propDecidable _ := Subsingleton.elim ..
  classical
  have hT := (toEuclideanLin X).isSymmetric_adjoint_comp_self
  --> hT : (LinearMap.adjoint (toEuclideanLin X) ∘ₗ toEuclideanLin X).IsSymmetric
  have hn := finrank_euclideanSpace (𝕜 := ℝ) (ι := n)
  --> hn : Module.finrank ℝ (EuclideanSpace ℝ n) = Fintype.card n
  have hB := hT.apply_eigenvectorBasis hn
  --> hB : ∀ (i : Fin (Fintype.card n)), (LinearMap.adjoint (toEuclideanLin X) ∘ₗ toEuclideanLin X) ((hT.eigenvectorBasis hn) i) = ↑(hT.eigenvalues hn i) • (hT.eigenvectorBasis hn) i
  generalize hT.eigenvectorBasis hn = B at hB
  --> B : OrthonormalBasis (Fin (Fintype.card n)) ℝ (EuclideanSpace ℝ n)
  --> hB : ∀ (i : Fin (Fintype.card n)), … (B i) = ↑(hT.eigenvalues hn i) • B i
  let V : Matrix n (Fin (Fintype.card n)) ℝ := of fun j i => B i j
  have h1 : Vᵀ * V = 1 := by
    ext i j; rw [Matrix.one_apply, ← orthonormal_iff_ite.1 B.orthonormal, real_inner_comm]; /-> i j : Fin (Fintype.card n)  ⊢ (Vᵀ * V) i j = inner ℝ (B j) (B i) -/ rfl
  have h2 := (Matrix.mul_eq_one_comm_of_equiv (Fintype.equivFin n).symm).1 h1
  --> h2 : V * Vᵀ = 1
  have h3 : Xᵀ * X * V = V * diagonal fun i : Fin (Fintype.card n) => sval X i ^ 2 := by
    ext j i
    --> j : n;  i : Fin (Fintype.card n)  ⊢ (Xᵀ * X * V) j i = (V * diagonal fun i => (sval X) ↑i ^ 2) j i
    have := congr($(hB i) j)
    --> this : ((LinearMap.adjoint (toEuclideanLin X) ∘ₗ toEuclideanLin X) (B i)).ofLp j = (↑(hT.eigenvalues hn i) • B i).ofLp j
    rw [mul_diagonal, mul_comm, sval, (toEuclideanLin X).sq_singularValues_fin hn i]
    --> ⊢ (Xᵀ * X * V) j i = ⋯.eigenvalues hn i * V j i
    refine .trans ?_ this
    --> ⊢ (Xᵀ * X * V) j i = ((LinearMap.adjoint (toEuclideanLin X) ∘ₗ toEuclideanLin X) (B i)).ofLp j
    change _ = ((toEuclideanLin X).adjoint (toEuclideanLin X (B i))) j
    --> ⊢ (Xᵀ * X * V) j i = ((LinearMap.adjoint (toEuclideanLin X)) ((toEuclideanLin X) (B i))).ofLp j
    rw [← toEuclideanLin_conjTranspose_eq_adjoint, Matrix.mul_assoc]; /-> ⊢ (Xᵀ * (X * V)) j i = ((toEuclideanLin Xᴴ) ((toEuclideanLin X) (B i))).ofLp j -/ rfl
  exact ⟨V, fun _ => sval_nonneg .., h1, h2, by rw [← h3, Matrix.mul_assoc _ V, h2, mul_one]⟩

theorem mul_cancel' [DecidableEq m] {A : Matrix m n ℝ} {B : Matrix n m ℝ} (h : A * B = 1) {ι : Type} (X : Matrix m ι ℝ) :
    A * (B * X) = X := by rw [← Matrix.mul_assoc, h, Matrix.one_mul]

theorem diag_mul_diag [DecidableEq m] (d e : m → ℝ) (X : Matrix m ι ℝ) :
    diagonal d * (diagonal e * X) = diagonal (fun i => d i * e i) * X := by simp [← Matrix.mul_assoc]

def SLe (t : ℝ) (X : Matrix m n ℝ) (c : ℝ) : Prop := SeqLe t (sval X) c

theorem sum_sval_le (X : Matrix m n ℝ) (f : ℝ → ℝ) (f0 : f 0 = 0) (hf : ∀ a, 0 ≤ a → 0 ≤ f a) (S : Finset ℕ) :
    ∑ i ∈ S, f (sval X i) ≤ ∑ i : Fin (Fintype.card n), f (sval X i) := by
  rw [← Finset.sum_range fun i => f (sval X i)]
  --> ⊢ ∑ i ∈ S, f ((sval X) i) ≤ ∑ i ∈ range (Fintype.card n), f ((sval X) i)
  exact sum_le_hasSum S (fun _ _ => hf _ (sval_nonneg ..))
    (hasSum_sum_of_ne_finset_zero (L := .unconditional _) fun i hi => by rw [sval_of_le X (by simpa using hi), f0])

theorem sch_pow_eq {p : ℕ} (hp : p ≠ 0) (X : Matrix m n ℝ) : sch p X ^ p = ∑ i : Fin (Fintype.card n), sval X i ^ p := by
  rw [sch, if_neg hp, Finsupp.sum_of_support_subset (s := range (Fintype.card n)), Finset.sum_range, Real.rpow_inv_natCast_pow _ hp]
  --> ⊢ 0 ≤ ∑ i, (sval X) ↑i ^ p
  · exact sum_nonneg fun _ _ => pow_nonneg (sval_nonneg ..) _
  --> ⊢ (sval X).support ⊆ range (Fintype.card n)
  · intro i; contrapose; /-> i : ℕ  ⊢ i ∉ range (Fintype.card n) → i ∉ (sval X).support -/ simpa using sval_of_le X
  --> ⊢ ∀ i ∈ range (Fintype.card n), 0 ^ p = 0
  · simp [hp]

theorem sch_le_iff {p : ℕ} {X : Matrix m n ℝ} : sch p X ≤ c ↔ SLe (p : ℝ)⁻¹ X c := by
  by_cases hc : 0 ≤ c
  swap; /-> hc : ¬0 ≤ c -/ exact iff_of_false (fun h => hc ((sch_nonneg ..).trans h)) fun h => hc h.2.1
  --> hc : 0 ≤ c
  obtain rfl | hp := eq_or_ne p 0
  --> ⊢ sch 0 X ≤ c ↔ SLe (↑0)⁻¹ X c
  · simpa [sch, SLe, seqLe_zero (sval_nonneg X) hc] using ⟨fun h i => (sval_anti X i.zero_le).trans h, fun h => h 0⟩
  --> hp : p ≠ 0
  rw [SLe, seqLe_pos (by positivity) (sval_nonneg X) hc, ← pow_le_pow_iff_left₀ (by simp) hc hp, sch_pow_eq hp]
  --> ⊢ ∑ i, (sval X) ↑i ^ p ≤ c ^ p ↔ ∀ (S : Finset ℕ), ∑ i ∈ S, (sval X) i ^ (↑p)⁻¹⁻¹ ≤ c ^ (↑p)⁻¹⁻¹
  simp only [inv_inv, Real.rpow_natCast]
  --> ⊢ ∑ i, (sval X) ↑i ^ p ≤ c ^ p ↔ ∀ (S : Finset ℕ), ∑ x ∈ S, (sval X) x ^ p ≤ c ^ p
  exact ⟨fun h S => (sum_sval_le X (· ^ p) (by simpa) (fun _ _ => by positivity) S).trans h,
    fun h => by simpa [Finset.sum_range] using h (range (Fintype.card n))⟩

theorem sle_sch (p : ℕ) (X : Matrix m n ℝ) : SLe (p : ℝ)⁻¹ X (sch p X) := sch_le_iff.1 le_rfl
theorem SLe.sch_le {p : ℕ} {X : Matrix m n ℝ} (h : SLe t X c) (hp : (p : ℝ)⁻¹ ≤ t) : sch p X ≤ c :=
  sch_le_iff.2 (SeqLe.mono h (by positivity) hp le_rfl)

namespace SV
variable [DecidableEq k] [DecidableEq n] {X : Matrix m n ℝ} {s : k → ℝ} {V : Matrix n k ℝ} (h : SV X s V)
include h

theorem sum_eq (f : ℝ → ℝ) : ∑ i, f (s i) = ∑ j : Fin (Fintype.card n), f (sval X j) := by
  obtain ⟨W, w⟩ := exists_sv X
  --> W : Matrix n (Fin (Fintype.card n)) ℝ;  w : SV X (fun i => (sval X) ↑i) W
  obtain ⟨O, e, e1, e2⟩ : ∃ O : Matrix k (Fin (Fintype.card n)) ℝ,
      diagonal (s · ^ 2) * O = O * diagonal (fun j : Fin (Fintype.card n) => sval X j ^ 2) ∧ O * Oᵀ = 1 ∧ Oᵀ * O = 1 :=
    ⟨Vᵀ * W, by simpa [Matrix.mul_assoc, mul_cancel', h.vtv, w.vtv, h.vvt, w.vvt] using congr(Vᵀ * $(h.gram.symm.trans w.gram) * W)⟩
  have : diagonal (f ∘ s) * O = O * diagonal (fun j : Fin (Fintype.card n) => f (sval X j)) := by
    ext i j
    --> i : k;  j : Fin (Fintype.card n)
    --> ⊢ (diagonal (f ∘ s) * O) i j = (O * diagonal fun j => f ((sval X) ↑j)) i j
    have := congr($e i j)
    --> this : ((diagonal fun x => s x ^ 2) * O) i j = (O * diagonal fun j => (sval X) ↑j ^ 2) i j
    simp [mul_comm (O i j), sq_eq_sq₀ (h.1 i) (w.1 j)] at this ⊢
    --> this : s i = (sval X) ↑j ∨ O i j = 0  ⊢ f (s i) = f ((sval X) ↑j) ∨ O i j = 0
    exact this.imp_left (congrArg f)
  have := congr(trace (Oᵀ * $this))
  --> this : (Oᵀ * (diagonal (f ∘ s) * O)).trace = (Oᵀ * (O * diagonal fun j => f ((sval X) ↑j))).trace
  rw [mul_cancel' e2, trace_mul_comm, Matrix.mul_assoc, e1] at this
  --> this : (diagonal (f ∘ s) * 1).trace = (diagonal fun j => f ((sval X) ↑j)).trace
  simpa using this

theorem sle_iff : SLe t X c ↔ SeqLe t s c :=
  ⟨fun H => H.transfer h.1 (range (Fintype.card n)) fun f _ hf S => by
    --> ⊢ ∑ i ∈ S, f (s i) ≤ ∑ i ∈ range (Fintype.card n), f ((sval X) i)
    rw [Finset.sum_range, ← h.sum_eq]; /-> ⊢ ∑ i ∈ S, f (s i) ≤ ∑ i, f (s i) -/ exact sum_le_univ_sum_of_nonneg fun i => hf _ (h.1 i),
  fun H => H.transfer (sval_nonneg X) univ fun f f0 hf S => h.sum_eq f ▸ sum_sval_le X f f0 hf S⟩

theorem pow_eq {p : ℕ} (hp : p ≠ 0) : sch p X ^ p = ∑ i, s i ^ p := by rw [sch_pow_eq hp, h.sum_eq (· ^ p)]

theorem op_le_iff (hc : 0 ≤ c) : sch 0 X ≤ c ↔ ∀ i, s i ≤ c := by simp [sch_le_iff, h.sle_iff, seqLe_zero h.1 hc]

theorem gram_mul (Y : Matrix k ι ℝ) : Xᵀ * (X * (V * Y)) = V * (diagonal (fun i => s i ^ 2) * Y) := by
  rw [← Matrix.mul_assoc, h.gram]; /-> ⊢ (V * diagonal fun i => s i ^ 2) * Vᵀ * (V * Y) = V * ((diagonal fun i => s i ^ 2) * Y) -/ simp only [Matrix.mul_assoc, mul_cancel' h.vtv]

theorem col_sq (j : k) : ∑ i, (X * V) i j ^ 2 = s j ^ 2 := by
  have : (X * V)ᵀ * (X * V) = diagonal fun i => s i ^ 2 := by
    simpa [Matrix.mul_assoc, mul_cancel' h.vtv] using congr(Vᵀ * $(h.gram_mul (1 : Matrix k k ℝ)))
  generalize X * V = Y at this
  --> Y : Matrix m k ℝ;  this : Yᵀ * Y = diagonal fun i => s i ^ 2  ⊢ ∑ i, Y i j ^ 2 = s j ^ 2
  simpa [Matrix.mul_apply, sq] using congr($this j j)

/-- The left singular vectors. -/
theorem exists_left : ∃ U : Matrix m k ℝ, Con U ∧ X = U * diagonal s * Vᵀ ∧ Uᵀ * X * V = diagonal s ∧
    U = X * V * diagonal (fun i => (s i)⁻¹) ∧ Uᵀ * U = diagonal fun i => s i * (s i)⁻¹ := by
  have e : (X * V * diagonal (fun i => (s i)⁻¹))ᵀ * X * V = diagonal s := by
    simpa [Matrix.mul_assoc, mul_cancel' h.vtv, sq, ← mul_assoc (s _)⁻¹] using congr(diagonal (fun i => (s i)⁻¹) * Vᵀ * $(h.gram_mul (1 : Matrix k k ℝ)))
  have e2 := congr($e * diagonal (fun i => (s i)⁻¹))
  --> e2 : ((X * V * diagonal fun i => (s i)⁻¹)ᵀ * X * V * diagonal fun i => (s i)⁻¹) = diagonal s * diagonal fun i => (s i)⁻¹
  rw [Matrix.mul_assoc _ X, Matrix.mul_assoc _ (X * V), diagonal_mul_diagonal] at e2
  --> e2 : (X * V * diagonal fun i => (s i)⁻¹)ᵀ * (X * V * diagonal fun i => (s i)⁻¹) = diagonal fun i => s i * (s i)⁻¹
  refine ⟨_, .of_gram (e2 ▸ con_diagonal fun i => by simp [mul_inv_le_one]), ?_, e, rfl, e2⟩
  --> ⊢ X = (X * V * diagonal fun i => (s i)⁻¹) * diagonal s * Vᵀ
  suffices X * V * diagonal (fun i => (s i)⁻¹) * diagonal s = X * V by rw [this, Matrix.mul_assoc, h.vvt, Matrix.mul_one]
  ext i j
  --> i : m;  j : k  ⊢ ((X * V * diagonal fun i => (s i)⁻¹) * diagonal s) i j = (X * V) i j
  by_cases h0 : s j = 0
  --> h0 : s j = 0
  · have := h.col_sq j
    --> this : ∑ i, (X * V) i j ^ 2 = s j ^ 2
    simp [h0, sum_eq_zero_iff_of_nonneg, sq_nonneg] at this
    --> this : ∀ (i : m), (X * V) i j = 0
    simp [this]
  --> h0 : ¬s j = 0
  · simp [h0]

theorem sle_pow {Y : Matrix l n ℝ} {j : ℕ} (hj : j ≠ 0) (h' : SV Y (s · ^ j) V) (hc : 0 ≤ c) : SLe (j * t) Y (c ^ j) ↔ SLe t X c := by
  rw [h.sle_iff, h'.sle_iff, seqLe_pow hj h.1 hc]

theorem gram_pow (j : ℕ) : (Xᵀ * X) ^ j = V * diagonal (fun i => (s i ^ j) ^ 2) * Vᵀ := by
  induction j with
  --> ⊢ (Xᵀ * X) ^ 0 = (V * diagonal fun i => (s i ^ 0) ^ 2) * Vᵀ
  | zero => simp [h.vvt]
  --> ih : (Xᵀ * X) ^ j = (V * diagonal fun i => (s i ^ j) ^ 2) * Vᵀ
  --> ⊢ (Xᵀ * X) ^ (j + 1) = (V * diagonal fun i => (s i ^ (j + 1)) ^ 2) * Vᵀ
  | succ j ih => rw [pow_succ, ih, h.gram]; /-> ⊢ (V * diagonal fun i => (s i ^ j) ^ 2) * Vᵀ * ((V * diagonal fun i => s i ^ 2) * Vᵀ) = … -/ simp only [Matrix.mul_assoc, mul_cancel' h.vtv, diag_mul_diag, pow_succ _ j, mul_pow]
end SV

theorem sch_of_gram_pow [DecidableEq n] {X : Matrix m n ℝ} {Y : Matrix l n ℝ} {j : ℕ} (hj : j ≠ 0) (e : Yᵀ * Y = (Xᵀ * X) ^ j) (p : ℕ) :
    sch p Y = sch (j * p) X ^ j := by
  obtain ⟨V, h⟩ := exists_sv X
  --> V : Matrix n (Fin (Fintype.card n)) ℝ;  h : SV X (fun i => (sval X) ↑i) V
  have H {c : ℝ} (hc : 0 ≤ c) : sch p Y ≤ c ^ j ↔ sch (j * p) X ≤ c := by
    rw [sch_le_iff, sch_le_iff, ← h.sle_pow hj ⟨fun i => pow_nonneg (h.1 i) _, h.2, h.3, e.trans (h.gram_pow j)⟩ hc]
    --> ⊢ SLe (↑p)⁻¹ Y (c ^ j) ↔ SLe (↑j * (↑(j * p))⁻¹) Y (c ^ j)
    simp [mul_comm _ (j : ℝ)⁻¹, hj]
  have e := Real.rpow_inv_natCast_pow (sch_nonneg p Y) hj
  --> e : (sch p Y ^ (↑j)⁻¹) ^ j = sch p Y
  exact le_antisymm ((H (by simp)).2 le_rfl) (by grw [(H (by positivity)).1 e.ge, e])

theorem SLe.of_gram {X : Matrix m n ℝ} (hc : 0 ≤ c) : SLe (2 * t) (Xᵀ * X) (c ^ 2) ↔ SLe t X c := by
  classical
  obtain ⟨V, h⟩ := exists_sv X
  --> V : Matrix n (Fin (Fintype.card n)) ℝ;  h : SV X (fun i => (sval X) ↑i) V
  exact h.sle_pow two_ne_zero ⟨fun i => sq_nonneg _, h.2, h.3, by rw [← h.gram_pow]; simp [sq]⟩ hc

/-- The unit ball dual to the Ky Fan `K`-norm. -/
def Rk (K : ℕ) (W : Matrix m n ℝ) : Prop := Con W ∧ ∀ C : Matrix n m ℝ, Con C → trace (W * C) ≤ K

theorem Rk.tp {W : Matrix m n ℝ} (h : Rk K W) : Rk K Wᵀ :=
  ⟨h.1.tp, fun C hC => by simpa [← trace_transpose_mul W] using h.2 _ hC.tp⟩
theorem Rk.mul_con {W : Matrix m n ℝ} {U : Matrix n k ℝ} (h : Rk K W) (hU : Con U) : Rk K (W * U) :=
  ⟨h.1.mul hU, fun C hC => by simpa [Matrix.mul_assoc] using h.2 _ (hU.mul hC)⟩
theorem Rk.con_mul {W : Matrix m n ℝ} {U : Matrix k m ℝ} (h : Rk K W) (hU : Con U) : Rk K (U * W) := by
  simpa using (h.tp.mul_con hU.tp).tp
theorem Rk.mul {W : Matrix m n ℝ} {U : Matrix n k ℝ} (h : Rk J W) (hU : Rk K U) : Rk (min J K) (W * U) := by
  rcases min_choice J K with e | e <;> rw [e]
  --> e : min J K = J  ⊢ Rk J (W * U)
  exacts [h.mul_con hU.1, hU.con_mul h.1]
theorem Rk.trace_le {W : Matrix n n ℝ} (h : Rk K W) : trace W ≤ K := by
  classical simpa using h.2 1 (by simp [Con])

def topD (N K : ℕ) : Matrix (Fin N) (Fin N) ℝ := diagonal fun i => if i < K then 1 else 0

theorem sum_range_ite (J K : ℕ) (f : ℕ → ℝ) : ∑ i ∈ range J, (if i < K then f i else 0) = ∑ i ∈ range (min J K), f i := by
  rw [← sum_filter]; congr 1; ext; simp

theorem rk_topD (N K : ℕ) : Rk K (topD N K) := by
  refine ⟨con_diagonal fun i => by split <;> simp, fun C hC => le_trans (b := ∑ i ∈ range N, if i < K then 1 else 0) ?_ ?_⟩
  --> C : Matrix (Fin N) (Fin N) ℝ;  hC : Con C
  --> ⊢ (topD N K * C).trace ≤ ∑ i ∈ range N, if i < K then 1 else 0
  · rw [Finset.sum_range]; /-> ⊢ (topD N K * C).trace ≤ ∑ i, if ↑i < K then 1 else 0 -/ exact sum_le_sum fun i _ => by split <;> simp [topD, hC.diag_le, *]
  --> C : Matrix (Fin N) (Fin N) ℝ;  hC : Con C  ⊢ (∑ i ∈ range N, if i < K then 1 else 0) ≤ ↑K
  · rw [sum_range_ite]; /-> ⊢ ∑ i ∈ range (min N K), 1 ≤ ↑K -/ simp

theorem trace_topD (N K : ℕ) (f : ℕ → ℝ) (h : ∀ i, N ≤ i → f i = 0) :
    trace (diagonal (fun i : Fin N => f i) * topD N K) = ∑ i ∈ range K, f i := by
  rw [← sum_subset (range_mono (min_le_right N K)) fun i _ _ => h i (by grind), ← sum_range_ite, Finset.sum_range]
  --> ⊢ ((diagonal fun i => f ↑i) * topD N K).trace = ∑ i, if ↑i < K then f ↑i else 0
  simp [topD]

theorem exists_rk (X : Matrix m n ℝ) (K : ℕ) : ∃ W : Matrix n m ℝ, Rk K W ∧ ∑ i ∈ range K, sval X i = trace (X * W) := by
  classical
  obtain ⟨V, h⟩ := exists_sv X
  --> V : Matrix n (Fin (Fintype.card n)) ℝ;  h : SV X (fun i => (sval X) ↑i) V
  obtain ⟨U, hU, -, e, -⟩ := h.exists_left
  --> U : Matrix m (Fin (Fintype.card n)) ℝ;  hU : Con U;  e : Uᵀ * X * V = diagonal fun i => (sval X) ↑i
  refine ⟨_, ((rk_topD _ K).con_mul (con_iso h.vtv)).mul_con hU.tp, ?_⟩
  --> ⊢ ∑ i ∈ range K, (sval X) i = (X * (V * topD (Fintype.card n) K * Uᵀ)).trace
  rw [← trace_topD _ K _ fun i => sval_of_le X, ← e, ← Matrix.mul_assoc X, trace_mul_comm _ Uᵀ]
  --> ⊢ (Uᵀ * X * V * topD (Fintype.card n) K).trace = (Uᵀ * (X * (V * topD (Fintype.card n) K))).trace
  simp only [Matrix.mul_assoc]

/-- Layer cake. -/
theorem trace_le_of_rk (X : Matrix m n ℝ) {C : Matrix n m ℝ} {y : ℕ → ℝ}
    (H : ∀ J (W : Matrix m n ℝ), Rk J W → trace (W * C) ≤ ∑ i ∈ range (min K J), y i) :
    trace (X * C) ≤ ∑ i ∈ range K, sval X i * y i := by
  classical
  obtain ⟨V, h⟩ := exists_sv X
  --> V : Matrix n (Fin (Fintype.card n)) ℝ;  h : SV X (fun i => (sval X) ↑i) V
  obtain ⟨U, hU, e, -⟩ := h.exists_left
  --> U : Matrix m (Fin (Fintype.card n)) ℝ;  hU : Con U;  e : X = (U * diagonal fun i => (sval X) ↑i) * Vᵀ
  let N := Fintype.card n
  let x (i : ℕ) : ℝ := if h : i < N then (Vᵀ * C * U) ⟨i, h⟩ ⟨i, h⟩ else 0
  have hx (i) (h : N ≤ i) : x i = 0 := dif_neg h.not_gt
  have tr (d : Fin N → ℝ) : trace (U * diagonal d * Vᵀ * C) = ∑ i : Fin N, d i * x i := by
    rw [Matrix.mul_assoc, trace_mul_cycle]; /-> ⊢ (Vᵀ * C * U * diagonal d).trace = ∑ i, d i * x ↑i -/ simp [trace, x, mul_comm]
  have hm : Maj x fun i => if i < K then y i else 0 := fun J => by
    --> J : ℕ  ⊢ ∑ i ∈ range J, x i ≤ ∑ i ∈ range J, (fun i => if i < K then y i else 0) i
    grw [sum_range_ite, min_comm, ← H J _ (((rk_topD _ J).con_mul hU).mul_con (con_iso h.vtv).tp), ← trace_topD N J x hx, topD, tr]
    --> ⊢ ((diagonal fun i => x ↑i) * diagonal fun i => if ↑i < J then 1 else 0).trace ≤ ∑ i, (if ↑i < J then 1 else 0) * x ↑i
    simp
  have := hm.abel (sval_anti X) (sval_nonneg X) (N + K)
  --> this : 0 ≤ ∑ i ∈ range (N + K), (sval X) i * ((if i < K then y i else 0) - x i)
  simp only [mul_sub, sum_sub_distrib, mul_ite, mul_zero, sum_range_ite, sub_nonneg] at this
  --> this : ∑ x_1 ∈ range (N + K), (sval X) x_1 * x x_1 ≤ ∑ i ∈ range (min (N + K) K), (sval X) i * y i
  conv_lhs => rw [e, tr, ← Finset.sum_range fun i => sval X i * x i]
  --> ⊢ ∑ i ∈ range N, (sval X) i * x i ≤ ∑ i ∈ range K, (sval X) i * y i
  simpa [sum_range_add, hx] using this

theorem Rk.kyFan {W : Matrix n m ℝ} (h : Rk K W) (X : Matrix m n ℝ) : trace (X * W) ≤ ∑ i ∈ range K, sval X i := by
  simpa using trace_le_of_rk X (y := fun _ => 1) (C := W) (K := K) fun J U hU => by grw [trace_mul_comm, (h.mul hU).trace_le]; /-> J : ℕ;  U : Matrix m n ℝ;  hU : Rk J U  ⊢ ↑(min K J) ≤ ∑ i ∈ range (min K J), 1 -/ simp

theorem sle_of_rk {X : Matrix m n ℝ} {y : ℕ → ℝ} (h : SeqLe t y c) (t1 : t ≤ 1)
    (H : ∀ K (W : Matrix n m ℝ), Rk K W → trace (X * W) ≤ ∑ i ∈ range K, y i) : SLe t X c :=
  h.maj t1 (sval_anti X) (sval_nonneg X) fun K => let ⟨W, hW, e⟩ := exists_rk X K; e.trans_le (H K W hW)

namespace SLe
variable {X X' : Matrix m n ℝ} {Y : Matrix n k ℝ} {s : ℝ}

theorem add (h : SLe t X a) (h' : SLe t X' b) (t1 : t ≤ 1) : SLe t (X + X') (a + b) :=
  sle_of_rk (SeqLe.add h h' t1) t1 fun K W hW => by grw [Matrix.add_mul, trace_add, hW.kyFan, hW.kyFan, sum_add_distrib]

theorem tp (h : SLe t X a) (t1 : t ≤ 1) : SLe t Xᵀ a :=
  sle_of_rk h t1 fun K W hW => by simpa [← trace_transpose_mul X] using hW.tp.kyFan X

theorem mul (h : SLe s X a) (h' : SLe t Y b) (r0 : 0 ≤ r) (r1 : r ≤ 1) (hr : r ≤ s + t) : SLe r (X * Y) (a * b) :=
  sle_of_rk ((SeqLe.mul h h').mono r0 hr le_rfl) r1 fun K W hW => by
    --> ⊢ (X * Y * W).trace ≤ ∑ i ∈ range K, (sval X) i * (sval Y) i
    rw [Matrix.mul_assoc]
    --> ⊢ (X * (Y * W)).trace ≤ ∑ i ∈ range K, (sval X) i * (sval Y) i
    exact trace_le_of_rk X fun J U hU => by grw [trace_mul_comm, Matrix.mul_assoc, (hW.mul hU).kyFan]

theorem zero (t0 : 0 ≤ t) : SLe t (0 : Matrix m n ℝ) 0 := ⟨t0, le_rfl, 0, by simp [sval]⟩

theorem sum {S : Finset ι} {X : ι → Matrix m n ℝ} {e : ι → ℝ} (h : ∀ i ∈ S, SLe t (X i) (e i)) (t0 : 0 ≤ t) (t1 : t ≤ 1) :
    SLe t (∑ i ∈ S, X i) (∑ i ∈ S, e i) := by
  induction S using Finset.cons_induction with
  --> h : ∀ i ∈ ∅, SLe t (X i) (e i)  ⊢ SLe t (∑ i ∈ ∅, X i) (∑ i ∈ ∅, e i)
  | empty => exact zero t0
  --> i : ι;  h✝ : i ∉ S;  ih : (∀ i ∈ S, SLe t (X i) (e i)) → SLe t (∑ i ∈ S, X i) (∑ i ∈ S, e i)
  --> h : ∀ i_1 ∈ cons i S h✝, SLe t (X i_1) (e i_1)
  --> ⊢ SLe t (∑ i ∈ cons i S h✝, X i) (∑ i ∈ cons i S h✝, e i)
  | cons i S _ ih => rw [forall_mem_cons] at h; /-> h : SLe t (X i) (e i) ∧ ∀ x ∈ S, SLe t (X x) (e x) -/ simpa using h.1.add (ih h.2) t1

theorem of_quad {G : Matrix n n ℝ} (hG : SLe (2 * t) G (c ^ 2)) (t1 : 2 * t ≤ 1) (hc : 0 ≤ c)
    (H : ∀ v, l2 (X *ᵥ v) ^ 2 ≤ v ⬝ᵥ G *ᵥ v) : SLe t X c := by
  classical
  obtain ⟨V, h⟩ := exists_sv X
  --> V : Matrix n (Fin (Fintype.card n)) ℝ;  h : SV X (fun i => (sval X) ↑i) V
  refine (seqLe_pow two_ne_zero (sval_nonneg X) hc).1 (hG.maj t1
    (fun i j h => pow_le_pow_left₀ (sval_nonneg ..) (sval_anti X h) 2) (fun _ => sq_nonneg _) fun K => ?_)
  --> K : ℕ  ⊢ ∑ i ∈ range K, (sval X) i ^ 2 ≤ ∑ i ∈ range K, (sval G) i
  grw [← (((rk_topD _ K).con_mul (con_iso h.vtv)).mul_con (con_iso h.vtv).tp).kyFan G,
    ← trace_topD (Fintype.card n) K _ fun i hi => by simp [sval_of_le X hi]]
  --> ⊢ ((diagonal fun i => (sval X) ↑i ^ 2) * topD (Fintype.card n) K).trace ≤ (G * (V * topD (Fintype.card n) K * Vᵀ)).trace
  rw [← Matrix.mul_assoc G, trace_mul_comm _ Vᵀ, ← Matrix.mul_assoc G, ← Matrix.mul_assoc]
  --> ⊢ … ≤ (Vᵀ * (G * V) * topD (Fintype.card n) K).trace
  refine sum_le_sum fun i _ => ?_
  --> i : Fin (Fintype.card n);  x✝ : i ∈ univ  ⊢ ….diag i ≤ ….diag i
  simp only [topD, diag_apply, mul_diagonal, diagonal_apply_eq]
  --> ⊢ ((sval X) ↑i ^ 2 * if ↑i < K then 1 else 0) ≤ (Vᵀ * (G * V)) i i * if ↑i < K then 1 else 0
  gcongr
  --> ⊢ (sval X) ↑i ^ 2 ≤ (Vᵀ * (G * V)) i i
  rw [← h.col_sq, ← l2_sq]; /-> ⊢ (l2 fun i_1 => (X * V) i_1 i) ^ 2 ≤ (Vᵀ * (G * V)) i i -/ exact H (V · i)
end SLe

end Kag.Lib

end

section -- Lib.Norm

/-! The basic API of `sch`. -/
namespace Kag
open Matrix Finset Kronecker Function Lib
variable {m n k l ι κ : Type} [Fintype m] [Fintype n] [Fintype k] [Fintype l] {p q r : ℕ} {a b c : ℝ}

@[simp] theorem sch_transpose (p : ℕ) (X : Matrix m n ℝ) : sch p Xᵀ = sch p X :=
  le_antisymm (((sle_sch p X).tp p.cast_inv_le_one).sch_le le_rfl) (((sle_sch p Xᵀ).tp p.cast_inv_le_one).sch_le le_rfl)
@[simp] theorem sch_zero (p : ℕ) : sch p (0 : Matrix m n ℝ) = 0 := le_antisymm ((SLe.zero zero_le_one).sch_le p.cast_inv_le_one) (by simp)
theorem sch_add_le (p : ℕ) (X Y : Matrix m n ℝ) : sch p (X + Y) ≤ sch p X + sch p Y :=
  ((sle_sch p X).add (sle_sch p Y) p.cast_inv_le_one).sch_le le_rfl
theorem sch_mul_le (r p q : ℕ) (X : Matrix m k ℝ) (Y : Matrix k n ℝ) (h : (r : ℝ)⁻¹ ≤ (p : ℝ)⁻¹ + (q : ℝ)⁻¹ := by norm_num) :
    sch r (X * Y) ≤ sch p X * sch q Y :=
  ((sle_sch p X).mul (sle_sch q Y) (by positivity) r.cast_inv_le_one h).sch_le le_rfl
theorem sch_mul_le' {X : Matrix m k ℝ} {Y : Matrix k n ℝ} (hX : sch p X ≤ a) (hY : sch q Y ≤ b)
    (h : (r : ℝ)⁻¹ ≤ (p : ℝ)⁻¹ + (q : ℝ)⁻¹ := by norm_num) : sch r (X * Y) ≤ a * b := by
  have := (sch_nonneg ..).trans hX
  --> this : 0 ≤ a
  grw [sch_mul_le r p q X Y h, hX, hY]
theorem sch_op_mul (p : ℕ) (X : Matrix m k ℝ) (Y : Matrix k n ℝ) : sch p (X * Y) ≤ sch 0 X * sch p Y := sch_mul_le p 0 p X Y
theorem sch_mul_op (p : ℕ) (X : Matrix m k ℝ) (Y : Matrix k n ℝ) : sch p (X * Y) ≤ sch p X * sch 0 Y := sch_mul_le p p 0 X Y
theorem sch_mul3_le (s p q r : ℕ) (X : Matrix m k ℝ) (Y : Matrix k l ℝ) (Z : Matrix l n ℝ)
    (h : (s : ℝ)⁻¹ ≤ (p : ℝ)⁻¹ + (q : ℝ)⁻¹ + (r : ℝ)⁻¹ := by norm_num) : sch s (X * Y * Z) ≤ sch p X * sch q Y * sch r Z := by
  refine (((sle_sch p X).mul (sle_sch q Y) (by positivity) (min_le_left ..) (min_le_right ..)).mul (sle_sch r Z)
    (by positivity) s.cast_inv_le_one ?_).sch_le le_rfl
  --> ⊢ (↑s)⁻¹ ≤ min 1 ((↑p)⁻¹ + (↑q)⁻¹) + (↑r)⁻¹
  rw [← min_add_add_right]; /-> ⊢ (↑s)⁻¹ ≤ min (1 + (↑r)⁻¹) ((↑p)⁻¹ + (↑q)⁻¹ + (↑r)⁻¹) -/ exact le_min (le_add_of_le_of_nonneg s.cast_inv_le_one (by positivity)) h
theorem sch_mul3_le' {s : ℕ} {X : Matrix m k ℝ} {Y : Matrix k l ℝ} {Z : Matrix l n ℝ} (hX : sch p X ≤ a) (hY : sch q Y ≤ b)
    (hZ : sch r Z ≤ c) (h : (s : ℝ)⁻¹ ≤ (p : ℝ)⁻¹ + (q : ℝ)⁻¹ + (r : ℝ)⁻¹ := by norm_num) : sch s (X * Y * Z) ≤ a * b * c := by
  have := (sch_nonneg ..).trans hX; have := (sch_nonneg ..).trans hY
  --> this✝ : 0 ≤ a;  this : 0 ≤ b
  grw [sch_mul3_le s p q r X Y Z h, hX, hY, hZ]
theorem sch_anti (q p : ℕ) (X : Matrix m n ℝ) (h : (q : ℝ)⁻¹ ≤ (p : ℝ)⁻¹ := by norm_num) : sch q X ≤ sch p X := (sle_sch p X).sch_le h
theorem op_le_sch (p : ℕ) (X : Matrix m n ℝ) : sch 0 X ≤ sch p X := sch_anti 0 p X
theorem inv_le_half (hp : p ≠ 1) : (p : ℝ)⁻¹ ≤ 2⁻¹ := by
  obtain rfl | h : p = 0 ∨ 2 ≤ p := by omega
  --> ⊢ (↑0)⁻¹ ≤ 2⁻¹
  · simp
  · gcongr; /-> ⊢ 2 ≤ ↑p -/ exact mod_cast h
theorem sch_le_hs (p : ℕ) (X : Matrix m n ℝ) (hp : p ≠ 1 := by omega) : sch p X ≤ sch 2 X := sch_anti p 2 X (inv_le_half hp)
theorem sch_interp (r p q i j : ℕ) (X : Matrix m n ℝ) (h : ((i : ℝ) + j) / r ≤ i / p + j / q := by norm_num) :
    sch r X ^ (i + j) ≤ sch p X ^ i * sch q X ^ j := by
  by_cases h0 : i + j = 0
  --> h0 : i + j = 0
  · simp_all
  --> h0 : ¬i + j = 0
  have H := (SeqLe.mul (SeqLe.rpow (sle_sch p X) i.cast_nonneg) (SeqLe.rpow (sle_sch q X) j.cast_nonneg)).rpow
    (s := ((i + j : ℕ) : ℝ)⁻¹) (by positivity)
  --> H : SeqLe ((↑(i + j))⁻¹ * (↑i * (↑p)⁻¹ + ↑j * (↑q)⁻¹)) (fun i_1 => ((sval X) i_1 ^ ↑i * (sval X) i_1 ^ ↑j) ^ (↑(i + j))⁻¹) ((sch p X ^ ↑i * sch q X ^ ↑j) ^ (↑(i + j))⁻¹)
  simp only [Real.rpow_natCast, ← pow_add, Real.pow_rpow_inv_natCast (sval_nonneg X _) h0] at H
  --> H : SeqLe … (fun i => (sval X) i) ((sch p X ^ i * sch q X ^ j) ^ (↑(i + j))⁻¹)
  grw [SLe.sch_le (p := r) H (by rw [le_inv_mul_iff₀ (by positivity), Nat.cast_add]; exact h), Real.rpow_inv_natCast_pow (by positivity) h0]

theorem sch_gram (p q : ℕ) (X : Matrix m n ℝ) (h : q = 2 * p := by omega) : sch p (Xᵀ * X) = sch q X ^ 2 := by
  classical exact h ▸ sch_of_gram_pow two_ne_zero (by simp [sq]) p
theorem sch_gramT (p q : ℕ) (X : Matrix m n ℝ) (h : q = 2 * p := by omega) : sch p (X * Xᵀ) = sch q X ^ 2 := by
  simpa using sch_gram p q Xᵀ
theorem sch_cube (p q : ℕ) (X : Matrix m n ℝ) (h : q = 3 * p := by omega) : sch p (X * Xᵀ * X) = sch q X ^ 3 := by
  classical exact h ▸ sch_of_gram_pow three_ne_zero (by simp [pow_succ, Matrix.mul_assoc]) p
theorem sch_eq_of_gram (p : ℕ) {X : Matrix m n ℝ} {Y : Matrix k n ℝ} (h : Xᵀ * X = Yᵀ * Y) : sch p X = sch p Y := by
  classical simpa using sch_of_gram_pow (X := Y) (Y := X) one_ne_zero (by simpa) p
theorem sch_pow_eq_trace [DecidableEq n] (q j : ℕ) (X : Matrix m n ℝ) (h : q = 2 * j ∧ j ≠ 0 := by omega) :
    sch q X ^ q = ((Xᵀ * X) ^ j).trace := by
  obtain ⟨V, H⟩ := exists_sv X
  --> V : Matrix n (Fin (Fintype.card n)) ℝ;  H : SV X (fun i => (sval X) ↑i) V
  rw [H.pow_eq (by omega), H.gram_pow, trace_mul_cycle, H.vtv]; /-> ⊢ ∑ i, (sval X) ↑i ^ q = (1 * diagonal fun i => ((sval X) ↑i ^ j) ^ 2).trace -/ simp [h.1, pow_mul']

theorem hs_sq_trace (X : Matrix m n ℝ) : sch 2 X ^ 2 = (Xᵀ * X).trace := by classical rw [sch_pow_eq_trace 2 1, pow_one]
theorem hs_sq (X : Matrix m n ℝ) : sch 2 X ^ 2 = ∑ i, ∑ j, X i j ^ 2 := by rw [hs_sq_trace, sum_comm]; simp only [sq]; /-> ⊢ (Xᵀ * X).trace = ∑ x, ∑ x_1, X x_1 x * X x_1 x -/ rfl
theorem hs_eq (X : Matrix m n ℝ) : sch 2 X = √(∑ i, ∑ j, X i j ^ 2) := by simp [← hs_sq]
theorem hs_eq_l2 (X : Matrix m n ℝ) : sch 2 X = l2 fun e : m × n => X e.1 e.2 := by rw [hs_eq, l2, Fintype.sum_prod_type]
theorem hs_mono {X Y : Matrix m n ℝ} (h : ∀ i j, |X i j| ≤ |Y i j|) : sch 2 X ≤ sch 2 Y := by
  rw [hs_eq_l2, hs_eq_l2]; /-> ⊢ (l2 fun e => X e.1 e.2) ≤ l2 fun e => Y e.1 e.2 -/ exact l2_mono fun _ => h _ _
theorem hs_le_of_map {X : Matrix m n ℝ} {Y : Matrix k l ℝ} (f : m → n → k × l) (g : k → l → m × n)
    (h : ∀ i j, X i j ≠ 0 → g (f i j).1 (f i j).2 = (i, j) ∧ |X i j| ≤ |Y (f i j).1 (f i j).2|) : sch 2 X ≤ sch 2 Y := by
  classical
  rw [hs_eq_l2, hs_eq_l2]; apply Real.sqrt_le_sqrt
  --> ⊢ ∑ i, (fun e => X e.1 e.2) i ^ 2 ≤ ∑ i, (fun e => Y e.1 e.2) i ^ 2
  rw [← sum_filter_ne_zero]
  --> ⊢ ∑ x with (fun e => X e.1 e.2) x ^ 2 ≠ 0, (fun e => X e.1 e.2) x ^ 2 ≤ ∑ i, (fun e => Y e.1 e.2) i ^ 2
  refine le_trans ?_ (sum_le_univ_sum_of_nonneg (s := image (fun e : m × n => f e.1 e.2) {e | X e.1 e.2 ^ 2 ≠ 0}) fun _ => sq_nonneg _)
  --> ⊢ … ≤ ∑ x ∈ image (fun e => f e.1 e.2) {e | X e.1 e.2 ^ 2 ≠ 0}, (fun e => Y e.1 e.2) x ^ 2
  rw [sum_image (Set.LeftInvOn.injOn (f₁' := fun e : k × l => g e.1 e.2) fun e he => (h _ _ (by simpa using he)).1)]
  --> ⊢ … ≤ ∑ x with X x.1 x.2 ^ 2 ≠ 0, (fun e => Y e.1 e.2) (f x.1 x.2) ^ 2
  exact sum_le_sum fun e he => sq_le_sq.2 (h _ _ (by simpa using he)).2
theorem hs_congr {X : Matrix m n ℝ} {Y : Matrix k l ℝ} (e : m × n ≃ k × l) (h : ∀ i j, X i j = Y (e (i, j)).1 (e (i, j)).2) :
    sch 2 X = sch 2 Y := by
  simp only [hs_eq_l2, l2, h, ← e.sum_comp]
@[simp] theorem hs_flat2 (A : Matrix m (k × l) ℝ) : sch 2 (flat2 A) = sch 2 A :=
  hs_congr ⟨fun e => (e.2.1, e.1, e.2.2), fun e => (e.2.1, e.1, e.2.2), fun _ => rfl, fun _ => rfl⟩ fun _ _ => rfl
@[simp] theorem hs_flat3 (A : Matrix m (k × l) ℝ) : sch 2 (flat3 A) = sch 2 A :=
  hs_congr ⟨fun e => (e.2.1, e.2.2, e.1), fun e => (e.2.2, e.1, e.2.1), fun _ => rfl, fun _ => rfl⟩ fun _ _ => rfl
theorem abs_sum_mul_le_hs (X Y : Matrix m n ℝ) : |∑ i, ∑ j, X i j * Y i j| ≤ sch 2 X * sch 2 Y := by
  rw [hs_eq_l2, hs_eq_l2, ← Fintype.sum_prod_type']; /-> ⊢ |∑ x, X x.1 x.2 * Y x.1 x.2| ≤ (l2 fun e => X e.1 e.2) * l2 fun e => Y e.1 e.2 -/ exact abs_dot_le ..

theorem l2_diagonal_le [DecidableEq n] {d : n → ℝ} (hc : 0 ≤ c) (h : ∀ i, |d i| ≤ c) (v : n → ℝ) : l2 (diagonal d *ᵥ v) ≤ c * l2 v := by
  rw [← abs_of_nonneg hc] at h ⊢; rw [← l2_smul]
  --> h : ∀ (i : n), |d i| ≤ |c|  ⊢ l2 (diagonal d *ᵥ v) ≤ l2 (c • v)
  exact l2_mono fun i => by grw [mulVec_diagonal, abs_mul, h]; /-> i : n  ⊢ |c| * |v i| ≤ |(c • v) i| -/ simp
theorem l2_mulVec_le (X : Matrix m n ℝ) (v : n → ℝ) : l2 (X *ᵥ v) ≤ sch 0 X * l2 v := by
  classical
  obtain ⟨V, h⟩ := exists_sv X
  --> V : Matrix n (Fin (Fintype.card n)) ℝ;  h : SV X (fun i => (sval X) ↑i) V
  obtain ⟨U, hU, e, -⟩ := h.exists_left
  --> U : Matrix m (Fin (Fintype.card n)) ℝ;  hU : Lib.Con U
  --> e : X = (U * diagonal fun i => (sval X) ↑i) * Vᵀ
  conv_lhs => rw [e, ← mulVec_mulVec, ← mulVec_mulVec]
  --> ⊢ l2 (U *ᵥ (diagonal fun i => (sval X) ↑i) *ᵥ Vᵀ *ᵥ v) ≤ sch 0 X * l2 v
  grw [hU _, l2_diagonal_le (sch_nonneg 0 X) fun i => (abs_of_nonneg (h.1 i)).trans_le ((h.op_le_iff (by simp)).1 le_rfl i),
    (con_iso h.vtv).tp _]
theorem op_le_of_l2 {X : Matrix m n ℝ} (hc : 0 ≤ c) (h : ∀ v, l2 (X *ᵥ v) ≤ c * l2 v) : sch 0 X ≤ c := by
  classical
  obtain ⟨V, H⟩ := exists_sv X
  --> V : Matrix n (Fin (Fintype.card n)) ℝ;  H : SV X (fun i => (sval X) ↑i) V
  refine (H.op_le_iff hc).2 fun i => le_trans (le_of_sq_le_sq ?_ (by simp)) ((h (V · i)).trans (mul_le_of_le_one_right hc ?_))
  --> i : Fin (Fintype.card n)  ⊢ (sval X) ↑i ^ 2 ≤ l2 (X *ᵥ fun x => V x i) ^ 2
  · rw [← H.col_sq, l2_sq]; /-> ⊢ ∑ i_1, (X * V) i_1 i ^ 2 ≤ ∑ i_1, (X *ᵥ fun x => V x i) i_1 ^ 2 -/ rfl
  --> i : Fin (Fintype.card n)  ⊢ (l2 fun x => V x i) ≤ 1
  · show l2 (V.col i) ≤ 1; simpa using con_iso H.vtv (Pi.single i 1)
theorem Lib.con_iff {X : Matrix m n ℝ} : Con X ↔ sch 0 X ≤ 1 :=
  ⟨fun h => op_le_of_l2 zero_le_one (by simpa), fun h v => by grw [l2_mulVec_le, h, one_mul]⟩
theorem l2_vecMul_le (X : Matrix m n ℝ) (u : m → ℝ) : l2 (u ᵥ* X) ≤ sch 0 X * l2 u := by
  simpa [mulVec_transpose] using l2_mulVec_le Xᵀ u
theorem abs_bilin_le (X : Matrix m n ℝ) (u : m → ℝ) (v : n → ℝ) : |u ⬝ᵥ X *ᵥ v| ≤ sch 0 X * l2 u * l2 v := by
  grw [abs_dot_le, l2_mulVec_le]; /-> ⊢ l2 u * (sch 0 X * l2 v) ≤ sch 0 X * l2 u * l2 v -/ linarith
theorem op_le_of_bilin {X : Matrix m n ℝ} (hc : 0 ≤ c) (h : ∀ u v, u ⬝ᵥ X *ᵥ v ≤ c * l2 u * l2 v) : sch 0 X ≤ c :=
  op_le_of_l2 hc fun v => l2_le_of_sq (by positivity) (by grw [l2_sq_dot, h]; /-> ⊢ c * l2 (X *ᵥ v) * l2 v ≤ c * l2 v * l2 (X *ᵥ v) -/ linarith)
theorem op_le_iff {X : Matrix m n ℝ} (hc : 0 ≤ c) :
    sch 0 X ≤ c ↔ ∀ v : n → ℝ, ∑ i, (∑ j, X i j * v j) ^ 2 ≤ c ^ 2 * ∑ j, v j ^ 2 := by
  simp only [← l2_sq, ← mul_pow]
  --> ⊢ sch 0 X ≤ c ↔ ∀ (v : n → ℝ), (l2 fun i => ∑ j, X i j * v j) ^ 2 ≤ (c * l2 v) ^ 2
  exact ⟨fun h v => by gcongr; exact (l2_mulVec_le X v).trans (by gcongr), fun h => op_le_of_l2 hc fun v => le_of_sq_le_sq (h v) (by positivity)⟩
theorem op_eq_norm [DecidableEq n] (X : Matrix m n ℝ) : sch 0 X = ‖(toEuclideanLin X).toContinuousLinearMap‖ := by
  refine le_antisymm (op_le_of_l2 (norm_nonneg _) fun v => ?_) (ContinuousLinearMap.opNorm_le_bound _ (by simp) fun v => ?_)
  --> v : n → ℝ  ⊢ l2 (X *ᵥ v) ≤ ‖LinearMap.toContinuousLinearMap (toEuclideanLin X)‖ * l2 v
  · rw [l2_eq_norm, l2_eq_norm]; /-> ⊢ ‖WithLp.toLp 2 (X *ᵥ v)‖ ≤ ‖LinearMap.toContinuousLinearMap (toEuclideanLin X)‖ * ‖WithLp.toLp 2 v‖ -/ exact (toEuclideanLin X).toContinuousLinearMap.le_opNorm (WithLp.toLp 2 v)
  --> v : EuclideanSpace ℝ n  ⊢ ‖(LinearMap.toContinuousLinearMap (toEuclideanLin X)) v‖ ≤ sch 0 X * ‖v‖
  · have := l2_mulVec_le X v.ofLp; /-> this : l2 (X *ᵥ v.ofLp) ≤ sch 0 X * l2 v.ofLp -/ rwa [l2_eq_norm, l2_eq_norm] at this
theorem abs_le_sch (p : ℕ) (X : Matrix m n ℝ) (i : m) (j : n) : |X i j| ≤ sch p X := by
  classical
  grw [← op_le_sch]; /-> ⊢ |X i j| ≤ sch 0 X -/ simpa using abs_bilin_le X (Pi.single i 1) (Pi.single j 1)
theorem op_le_schur {X : Matrix m n ℝ} {u : m → ℝ} {v : n → ℝ} (hc : 0 ≤ c) (hv : ∀ j, 0 < v j)
    (h1 : ∀ i, ∑ j, |X i j| * v j ≤ u i) (h2 : ∀ j, ∑ i, |X i j| * u i ≤ c ^ 2 * v j) : sch 0 X ≤ c := by
  refine (op_le_iff hc).2 fun x => le_trans (b := ∑ i, ∑ j, |X i j| * u i * (x j ^ 2 / v j)) (sum_le_sum fun i _ => ?_) ?_
  --> x : n → ℝ;  i : m;  x✝ : i ∈ univ  ⊢ (∑ j, X i j * x j) ^ 2 ≤ ∑ j, |X i j| * u i * (x j ^ 2 / v j)
  · have p (j) : 0 ≤ |X i j| * (x j ^ 2 / v j) := by positivity [hv j]
    refine (sum_sq_le_sum_mul_sum_of_sq_le_mul _ (fun j _ => by positivity [hv j]) (fun j _ => p j) fun j _ => ?_).trans
      ((mul_le_mul_of_nonneg_right (h1 i) (sum_nonneg fun j _ => p j)).trans_eq ?_)
    --> j : n;  x✝ : j ∈ univ  ⊢ (X i j * x j) ^ 2 ≤ |X i j| * v j * (|X i j| * (x j ^ 2 / v j))
    · have := hv j; field_simp; /-> this : 0 < v j  ⊢ X i j ^ 2 * x j ^ 2 ≤ x j ^ 2 * |X i j| ^ 2 -/ simp [mul_comm]
    --> ⊢ u i * ∑ i_1, |X i i_1| * (x i_1 ^ 2 / v i_1) = ∑ j, |X i j| * u i * (x j ^ 2 / v j)
    · rw [Finset.mul_sum]; /-> ⊢ ∑ i_1, u i * (|X i i_1| * (x i_1 ^ 2 / v i_1)) = ∑ j, |X i j| * u i * (x j ^ 2 / v j) -/ exact sum_congr rfl fun _ _ => by ring
  --> x : n → ℝ  ⊢ ∑ i, ∑ j, |X i j| * u i * (x j ^ 2 / v j) ≤ c ^ 2 * ∑ j, x j ^ 2
  · rw [sum_comm, Finset.mul_sum]; refine sum_le_sum fun j _ => ?_
    --> j : n;  x✝ : j ∈ univ  ⊢ ∑ x_1, |X x_1 j| * u x_1 * (x j ^ 2 / v j) ≤ c ^ 2 * x j ^ 2
    have := hv j; grw [← Finset.sum_mul, h2]; field_simp; /-> this : 0 < v j  ⊢ c ^ 2 * x j ^ 2 ≤ c ^ 2 * x j ^ 2 -/ rfl
theorem op_diagonal_le [DecidableEq n] {d : n → ℝ} (hc : 0 ≤ c) (h : ∀ i, |d i| ≤ c) : sch 0 (diagonal d) ≤ c :=
  op_le_of_l2 hc (l2_diagonal_le hc h)
theorem op_one_le [DecidableEq n] : sch 0 (1 : Matrix n n ℝ) ≤ 1 := op_diagonal_le zero_le_one (by simp)
theorem op_le_one {X : Matrix m n ℝ} (h : X * Xᵀ * X = X) : sch 0 X ≤ 1 := con_iff.1 (con_piso h)
theorem op_list_prod_le [DecidableEq n] (L : List (Matrix n n ℝ)) : sch 0 L.prod ≤ (L.map (sch 0)).prod := by
  induction L with
  --> ⊢ sch 0 [].prod ≤ (List.map (sch 0) []).prod
  | nil => exact op_one_le
  --> X : Matrix n n ℝ;  ih : sch 0 L.prod ≤ (List.map (sch 0) L).prod
  --> ⊢ sch 0 (X :: L).prod ≤ (List.map (sch 0) (X :: L)).prod
  | cons X L ih => exact sch_mul_le' (p := 0) le_rfl ih
theorem op_pow_le [DecidableEq n] (X : Matrix n n ℝ) (j : ℕ) : sch 0 (X ^ j) ≤ sch 0 X ^ j := by
  simpa using op_list_prod_le (.replicate j X)

@[simp] theorem sch_eq_zero {X : Matrix m n ℝ} : sch p X = 0 ↔ X = 0 :=
  ⟨fun h => by ext i j; simpa [h] using abs_le_sch p X i j, fun h => by simp [h]⟩
@[simp] theorem sch_smul (p : ℕ) (t : ℝ) (X : Matrix m n ℝ) : sch p (t • X) = |t| * sch p X := by
  classical
  have H (t : ℝ) (X : Matrix m n ℝ) : sch p (t • X) ≤ |t| * sch p X :=
    smul_eq_diagonal_mul X t ▸ sch_mul_le' (op_diagonal_le (abs_nonneg t) fun _ => le_rfl) le_rfl
  obtain rfl | h := eq_or_ne t 0
  --> ⊢ sch p (0 • X) = |0| * sch p X
  · simp
  --> h : t ≠ 0
  refine (H t X).antisymm ?_
  --> ⊢ |t| * sch p X ≤ sch p (t • X)
  simpa [h, le_inv_mul_iff₀] using H t⁻¹ (t • X)
@[simp] theorem sch_neg (p : ℕ) (X : Matrix m n ℝ) : sch p (-X) = sch p X := by simpa using sch_smul p (-1) X
theorem sch_sub_le (p : ℕ) (X Y : Matrix m n ℝ) : sch p (X - Y) ≤ sch p X + sch p Y := by simpa [sub_eq_add_neg] using sch_add_le p X (-Y)
theorem sch_sub_comm (p : ℕ) (X Y : Matrix m n ℝ) : sch p (X - Y) = sch p (Y - X) := by rw [← sch_neg, neg_sub]
theorem sch_le_add_sub (p : ℕ) (X Y : Matrix m n ℝ) : sch p X ≤ sch p Y + sch p (X - Y) := by simpa using sch_add_le p Y (X - Y)
theorem sch_sub_le_add (p : ℕ) (X Y Z : Matrix m n ℝ) : sch p (X - Z) ≤ sch p (X - Y) + sch p (Y - Z) := by
  simpa using sch_add_le p (X - Y) (Y - Z)
theorem sch_sum_le (p : ℕ) (s : Finset ι) (X : ι → Matrix m n ℝ) : sch p (∑ a ∈ s, X a) ≤ ∑ a ∈ s, sch p (X a) :=
  le_sum_of_subadditive _ (sch_zero p).le (sch_add_le p) ..
theorem sch_add_le' {X Y : Matrix m n ℝ} (hX : sch p X ≤ a) (hY : sch p Y ≤ b) : sch p (X + Y) ≤ a + b := by grw [sch_add_le, hX, hY]
theorem sch_sub_le' {X Y : Matrix m n ℝ} (hX : sch p X ≤ a) (hY : sch p Y ≤ b) : sch p (X - Y) ≤ a + b := by grw [sch_sub_le, hX, hY]
theorem sch_sum_le' {s : Finset ι} {X : ι → Matrix m n ℝ} {e : ι → ℝ} (h : ∀ a ∈ s, sch p (X a) ≤ e a) :
    sch p (∑ a ∈ s, X a) ≤ ∑ a ∈ s, e a := (sch_sum_le ..).trans (sum_le_sum h)
theorem abs_trace_le (X : Matrix n n ℝ) : |X.trace| ≤ sch 1 X := by
  classical
  have H (X : Matrix n n ℝ) : X.trace ≤ sch 1 X := by
    have : Rk (Fintype.card n) (1 : Matrix n n ℝ) := ⟨con_iff.2 op_one_le, fun C hC => by
      --> C : Matrix n n ℝ;  hC : Lib.Con C  ⊢ (1 * C).trace ≤ ↑(Fintype.card n)
      simpa [trace] using sum_le_sum (s := univ) fun i _ => hC.diag_le i⟩
    rw [← pow_one (sch 1 X), sch_pow_eq one_ne_zero]; /-> ⊢ X.trace ≤ ∑ i, (sval X) ↑i ^ 1 -/ simpa [Finset.sum_range] using this.kyFan X
  exact abs_le'.2 ⟨H X, by simpa using H (-X)⟩
theorem abs_trace_mul_le (p q : ℕ) (X : Matrix m n ℝ) (Y : Matrix n m ℝ) (h : 1 ≤ (p : ℝ)⁻¹ + (q : ℝ)⁻¹ := by norm_num) :
    |(X * Y).trace| ≤ sch p X * sch q Y := (abs_trace_le _).trans (sch_mul_le 1 p q X Y (by simpa))

theorem Lib.Con.sch_le {U : Matrix k m ℝ} (h : Con U) (p : ℕ) (X : Matrix m n ℝ) : sch p (U * X) ≤ sch p X := by
  grw [sch_op_mul, con_iff.1 h, one_mul]

/-- A pseudo-inverse. -/
theorem exists_pinv (Y : Matrix m n ℝ) : ∃ Z : Matrix n m ℝ, Y * Z * Y = Y ∧ (Y * Z)ᵀ = Y * Z := by
  classical
  obtain ⟨V, h⟩ := exists_sv Y
  --> V : Matrix n (Fin (Fintype.card n)) ℝ;  h : SV Y (fun i => (sval Y) ↑i) V
  obtain ⟨U, -, e, e1, e2, -⟩ := h.exists_left
  --> U : Matrix m (Fin (Fintype.card n)) ℝ;  e : Y = (U * diagonal fun i => (sval Y) ↑i) * Vᵀ
  --> e1 : Uᵀ * Y * V = diagonal fun i => (sval Y) ↑i;  e2 : U = Y * V * diagonal fun i => ((sval Y) ↑i)⁻¹
  refine ⟨V * diagonal (fun i : Fin (Fintype.card n) => (sval Y i)⁻¹) * Uᵀ, ?_⟩
  --> ⊢ Y * ((V * diagonal fun i => ((sval Y) ↑i)⁻¹) * Uᵀ) * Y = Y ∧ (Y * ((V * diagonal fun i => ((sval Y) ↑i)⁻¹) * Uᵀ))ᵀ = Y * ((V * diagonal fun i => ((sval Y) ↑i)⁻¹) * Uᵀ)
  simp only [← Matrix.mul_assoc, ← e2]
  --> ⊢ U * Uᵀ * Y = Y ∧ (U * Uᵀ)ᵀ = U * Uᵀ
  rw [← e1] at e
  --> e : Y = U * (Uᵀ * Y * V) * Vᵀ
  exact ⟨by simpa [Matrix.mul_assoc, h.vvt] using e.symm, by simp⟩

theorem douglas {X : Matrix m n ℝ} {Y : Matrix k n ℝ} (h : ∀ v, l2 (X *ᵥ v) ≤ l2 (Y *ᵥ v)) : ∃ C : Matrix m k ℝ, Con C ∧ X = C * Y := by
  obtain ⟨Z, e, e1⟩ := exists_pinv Y
  --> Z : Matrix n k ℝ;  e : Y * Z * Y = Y;  e1 : (Y * Z)ᵀ = Y * Z
  refine ⟨X * Z, fun v => ?_, ext_iff_mulVec.2 fun v => ?_⟩
  --> v : k → ℝ  ⊢ l2 ((X * Z) *ᵥ v) ≤ l2 v
  · grw [← mulVec_mulVec, h, mulVec_mulVec]; /-> ⊢ l2 ((Y * Z) *ᵥ v) ≤ l2 v -/ exact con_piso (by simp only [e1, ← Matrix.mul_assoc, e]) v
  --> v : n → ℝ  ⊢ X *ᵥ v = (X * Z * Y) *ᵥ v
  · have := h (v - (Z * Y) *ᵥ v)
    --> this : l2 (X *ᵥ (v - (Z * Y) *ᵥ v)) ≤ l2 (Y *ᵥ (v - (Z * Y) *ᵥ v))
    simp only [mulVec_sub, mulVec_mulVec, ← Matrix.mul_assoc, e, sub_self, l2_zero] at this
    --> this : l2 (X *ᵥ v - (X * Z * Y) *ᵥ v) ≤ 0
    exact sub_eq_zero.1 (l2_eq_zero.1 (this.antisymm (by simp)))
theorem sch_le_of_l2 (p : ℕ) {X : Matrix m n ℝ} {Y : Matrix k n ℝ} (h : ∀ v, l2 (X *ᵥ v) ≤ l2 (Y *ᵥ v)) : sch p X ≤ sch p Y := by
  obtain ⟨C, hC, rfl⟩ := douglas h; /-> C : Matrix m k ℝ;  hC : Lib.Con C;  h : ∀ (v : n → ℝ), l2 ((C * Y) *ᵥ v) ≤ l2 (Y *ᵥ v)  ⊢ sch p (C * Y) ≤ sch p Y -/ exact hC.sch_le ..

theorem sch_le_of_rows {X : Matrix m n ℝ} {Y : Matrix k n ℝ} (P : m → Prop) (f : m → k)
    (hf : ∀ i i', P i → P i' → f i = f i' → i = i') (h : ∀ i j, P i → X i j = Y (f i) j) (h0 : ∀ i j, ¬P i → X i j = 0) :
    sch p X ≤ sch p Y := by
  classical
  refine sch_le_of_l2 p fun v => Real.sqrt_le_sqrt (le_trans ?_ (sum_le_univ_sum_of_nonneg (s := image f {i | P i}) fun _ => sq_nonneg _))
  --> v : n → ℝ  ⊢ ∑ i, (X *ᵥ v) i ^ 2 ≤ ∑ x ∈ image f {i | P i}, (Y *ᵥ v) x ^ 2
  rw [sum_image fun i hi j hj => hf i j (by simpa using hi) (by simpa using hj), sum_filter]
  --> ⊢ ∑ i, (X *ᵥ v) i ^ 2 ≤ ∑ a, if P a then (Y *ᵥ v) (f a) ^ 2 else 0
  exact sum_le_sum fun i _ => by split <;> simp [mulVec, dotProduct, *]
theorem sch_le_of_injOn {X : Matrix m n ℝ} {Y : Matrix k l ℝ} (P : m → Prop) (Q : n → Prop) (f : m → k) (g : n → l)
    (hf : ∀ i i', P i → P i' → f i = f i' → i = i') (hg : ∀ j j', Q j → Q j' → g j = g j' → j = j')
    (h : ∀ i j, P i → Q j → X i j = Y (f i) (g j)) (h0 : ∀ i j, X i j ≠ 0 → P i ∧ Q j) : sch p X ≤ sch p Y := by
  refine le_trans ?_ (sch_le_of_rows (X := blk P (fun _ => True) (Y.submatrix f id)) P f hf (by simp +contextual [blk]) (by simp +contextual [blk]))
  --> ⊢ sch p X ≤ sch p (blk P (fun x => True) (Y.submatrix f id))
  rw [← sch_transpose p X, ← sch_transpose p (blk P _ _)]
  --> ⊢ sch p Xᵀ ≤ sch p (blk P (fun x => True) (Y.submatrix f id))ᵀ
  refine sch_le_of_rows Q g hg (fun j i hj => ?_) fun j i hj => not_not.1 fun e => hj (h0 i j e).2
  --> j : n;  i : m;  hj : Q j  ⊢ Xᵀ j i = (blk P (fun x => True) (Y.submatrix f id))ᵀ (g j) i
  by_cases hi : P i
  --> hi : P i
  · simp [blk, hi, h i j hi hj]
  --> hi : ¬P i
  · simpa [blk, hi] using h0 i j
theorem sch_submatrix_le (p : ℕ) (X : Matrix m n ℝ) {f : k → m} {g : l → n} (hf : Injective f) (hg : Injective g) :
    sch p (X.submatrix f g) ≤ sch p X :=
  sch_le_of_injOn (fun _ => True) (fun _ => True) f g (fun _ _ _ _ e => hf e) (fun _ _ _ _ e => hg e) (by simp) (by simp)
theorem sch_submatrix_eq (p : ℕ) (X : Matrix m n ℝ) {f : k → m} {g : l → n} (hf : Injective f) (hg : Injective g)
    (h : ∀ i j, X i j ≠ 0 → (∃ a, f a = i) ∧ ∃ b, g b = j) : sch p (X.submatrix f g) = sch p X := by
  refine (sch_submatrix_le p X hf hg).antisymm ?_
  --> ⊢ sch p X ≤ sch p (X.submatrix f g)
  by_cases! h0 : ∀ i j, X i j = 0
  --> h0 : ∀ (i : m) (j : n), X i j = 0
  · simp [show X = 0 from Matrix.ext h0]
  --> h0 : ∃ i j, X i j ≠ 0
  obtain ⟨i, j, h0⟩ := h0
  --> i : m;  j : n;  h0 : X i j ≠ 0
  have := (h i j h0).1.nonempty; have := (h i j h0).2.nonempty
  --> this✝ : Nonempty k;  this : Nonempty l
  refine sch_le_of_injOn _ _ (invFun f) (invFun g) ?_ ?_ ?_ h <;> rintro _ _ ⟨a, rfl⟩ ⟨b, rfl⟩ <;>
    simp +contextual [leftInverse_invFun hf _, leftInverse_invFun hg _]
@[simp] theorem sch_submatrix_equiv (p : ℕ) (X : Matrix m n ℝ) (f : k ≃ m) (g : l ≃ n) : sch p (X.submatrix f g) = sch p X :=
  sch_submatrix_eq p X f.injective g.injective fun i j _ => ⟨f.surjective i, g.surjective j⟩
theorem sch_congr {X : Matrix m n ℝ} {Y : Matrix k l ℝ} (f : m ≃ k) (g : n ≃ l) (h : ∀ i j, X i j = Y (f i) (g j)) :
    sch p X = sch p Y := by rw [← sch_submatrix_equiv p Y f g]; /-> ⊢ sch p X = sch p (Y.submatrix ⇑f ⇑g) -/ exact congrArg _ (Matrix.ext h)
theorem sch_blk_le (p : ℕ) (P : m → Prop) (Q : n → Prop) (X : Matrix m n ℝ) : sch p (blk P Q X) ≤ sch p X :=
  sch_le_of_injOn P Q id id (by simp) (by simp) (by simp +contextual [blk]) (by simp +contextual [blk])
theorem sch_blk_mono (p : ℕ) {P P' : m → Prop} {Q Q' : n → Prop} (X : Matrix m n ℝ) (hP : ∀ i, P i → P' i) (hQ : ∀ j, Q j → Q' j) :
    sch p (blk P Q X) ≤ sch p (blk P' Q' X) := by
  grw [← sch_blk_le p P Q (blk P' Q' X), blk_blk]; /-> ⊢ sch p (blk P Q X) ≤ sch p (blk (fun i => P i ∧ P' i) (fun j => Q j ∧ Q' j) X) -/ exact (congrArg _ (blk_congr (by grind))).le

theorem sch_diagonal_pow [DecidableEq n] (p : ℕ) (d : n → ℝ) (hp : p ≠ 0 := by omega) : sch p (diagonal d) ^ p = ∑ i, |d i| ^ p :=
  SV.pow_eq (V := 1) ⟨by simp, by simp, by simp, by simp [sq]⟩ hp
theorem sch_kron (p : ℕ) (X : Matrix m n ℝ) (Y : Matrix k l ℝ) : sch p (X ⊗ₖ Y) = sch p X * sch p Y := by
  classical
  obtain ⟨V, h⟩ := exists_sv X
  --> V : Matrix n (Fin (Fintype.card n)) ℝ;  h : SV X (fun i => (sval X) ↑i) V
  obtain ⟨W, w⟩ := exists_sv Y
  --> W : Matrix l (Fin (Fintype.card l)) ℝ;  w : SV Y (fun i => (sval Y) ↑i) W
  have H : SV (X ⊗ₖ Y) (fun e => sval X e.1 * sval Y e.2) (V ⊗ₖ W) := by
    refine ⟨fun e => mul_nonneg (h.1 _) (w.1 _), ?_, ?_, ?_⟩ <;> simp only [← kroneckerMap_transpose, ← mul_kronecker_mul, h.2, h.3, w.2, w.3, one_kronecker_one]
    --> ⊢ kroneckerMap (fun x1 x2 => x1 * x2) (Xᵀ * X) (Yᵀ * Y) = (kroneckerMap (fun x1 x2 => x1 * x2) V W * diagonal fun i => ((sval X) ↑i.1 * (sval Y) ↑i.2) ^ 2) * kroneckerMap (fun x1 x2 => x1 * x2) Vᵀ Wᵀ
    simp only [h.gram, w.gram, mul_kronecker_mul, diagonal_kronecker_diagonal, mul_pow]
  obtain rfl | hp := eq_or_ne p 0
  --> ⊢ sch 0 (kroneckerMap (fun x1 x2 => x1 * x2) X Y) = sch 0 X * sch 0 Y
  · refine le_antisymm ((H.op_le_iff (by positivity)).2 fun e =>
      mul_le_mul ((h.op_le_iff (by simp)).1 le_rfl _) ((w.op_le_iff (by simp)).1 le_rfl _) (w.1 _) (by simp)) ?_
    --> ⊢ sch 0 X * sch 0 Y ≤ sch 0 (kroneckerMap (fun x1 x2 => x1 * x2) X Y)
    rw [sch, sch, if_pos rfl, if_pos rfl]
    --> ⊢ (sval X) 0 * (sval Y) 0 ≤ sch 0 (kroneckerMap (fun x1 x2 => x1 * x2) X Y)
    obtain h1 | h1 := le_or_gt (Fintype.card n) 0; /-> h1 : Fintype.card n ≤ 0 -/ simp [sval_of_le X h1]
    --> h1 : 0 < Fintype.card n
    obtain h2 | h2 := le_or_gt (Fintype.card l) 0; /-> h2 : Fintype.card l ≤ 0 -/ simp [sval_of_le Y h2]
    --> h2 : 0 < Fintype.card l
    exact (H.op_le_iff (by simp)).1 le_rfl (⟨0, h1⟩, ⟨0, h2⟩)
  --> hp : p ≠ 0
  · rw [← pow_left_inj₀ (by simp) (by positivity) hp, mul_pow, H.pow_eq hp, h.pow_eq hp, w.pow_eq hp]
    --> ⊢ ∑ i, ((sval X) ↑i.1 * (sval Y) ↑i.2) ^ p = (∑ i, (sval X) ↑i ^ p) * ∑ i, (sval Y) ↑i ^ p
    simp only [Fintype.sum_prod_type, sum_mul_sum, mul_pow]
theorem op_one_kron_le [DecidableEq k] (X : Matrix m n ℝ) : sch 0 ((1 : Matrix k k ℝ) ⊗ₖ X) ≤ sch 0 X := by
  grw [sch_kron, op_one_le, one_mul]
theorem op_kron_one_le [DecidableEq k] (X : Matrix m n ℝ) : sch 0 (X ⊗ₖ (1 : Matrix k k ℝ)) ≤ sch 0 X := by
  grw [sch_kron, op_one_le, mul_one]

theorem sch_of_col (p : ℕ) {X : Matrix m n ℝ} (o : n) (h : ∀ i j, X i j ≠ 0 → j = o) : sch p X = l2 (X · o) := by
  classical
  have H : SV X (Pi.single o (l2 (X · o))) 1 := by
    refine ⟨fun i => by rw [Pi.single_apply]; positivity, by simp, by simp, ?_⟩
    --> ⊢ Xᵀ * X = (1 * diagonal fun i => Pi.single o (l2 fun x => X x o) i ^ 2) * 1ᵀ
    have h0 (i j) := not_imp_comm.1 (h i j)
    --> h0 : ∀ (i : m) (j : n), ¬j = o → X i j = 0
    rw [transpose_one, one_mul, mul_one]; ext i j
    --> i j : n  ⊢ (Xᵀ * X) i j = diagonal (fun i => Pi.single o (l2 fun x => X x o) i ^ 2) i j
    by_cases hi : i = o <;> by_cases hj : j = o <;> simp [Matrix.mul_apply, diagonal_apply, l2_sq, ← sq, hi, hj, h0, eq_comm (a := o)]
  obtain rfl | hp := eq_or_ne p 0
  --> ⊢ sch 0 X = l2 fun x => X x o
  · exact le_antisymm ((H.op_le_iff (by simp)).2 fun i => by rw [Pi.single_apply]; /-> i : n  ⊢ (if i = o then l2 fun x => X x o else 0) ≤ l2 fun x => X x o -/ split <;> simp)
      (by simpa using (H.op_le_iff (by simp)).1 le_rfl o)
  --> hp : p ≠ 0
  · rw [← pow_left_inj₀ (by simp) (by simp) hp, H.pow_eq hp]; /-> ⊢ ∑ i, Pi.single o (l2 fun x => X x o) i ^ p = (l2 fun x => X x o) ^ p -/ simp [Pi.single_apply, hp]
theorem sch_of_row (p : ℕ) {X : Matrix m n ℝ} (o : m) (h : ∀ i j, X i j ≠ 0 → i = o) : sch p X = l2 (X o) :=
  sch_transpose p X ▸ sch_of_col p o fun j i => h i j
theorem sch_vecMulVec (p : ℕ) (u : m → ℝ) (v : n → ℝ) : sch p (vecMulVec u v) = l2 u * l2 v := by
  rw [sch_congr (X := vecMulVec u v) (Y := replicateCol Unit u ⊗ₖ replicateRow Unit v) (Equiv.prodPUnit m).symm (Equiv.punitProd n).symm fun _ _ => rfl,
    sch_kron, sch_of_col p () (by simp), sch_of_row p () (by simp)]; /-> ⊢ (l2 fun x => replicateCol Unit u x ()) * l2 (replicateRow Unit v ()) = l2 u * l2 v -/ rfl

theorem exists_balanced (X : Matrix m n ℝ) : ∃ (A : Matrix m n ℝ) (B : Matrix n n ℝ),
    A * Bᵀ = X ∧ Aᵀ * A = Bᵀ * B ∧ ∀ p, sch (2 * p) A ^ 2 = sch p X := by
  classical
  obtain ⟨V, h⟩ := exists_sv X
  --> V : Matrix n (Fin (Fintype.card n)) ℝ;  h : SV X (fun i => (sval X) ↑i) V
  generalize (fun i : Fin (Fintype.card n) => sval X i) = s at h
  --> s : Fin (Fintype.card n) → ℝ;  h : SV X s V
  obtain ⟨U, -, e, -, -, e2⟩ := h.exists_left
  --> U : Matrix m (Fin (Fintype.card n)) ℝ;  e : X = U * diagonal s * Vᵀ
  --> e2 : Uᵀ * U = diagonal fun i => s i * (s i)⁻¹
  have hU (Z : Matrix _ n ℝ) := (Matrix.mul_assoc Uᵀ U Z).symm
  --> hU : ∀ (Z : Matrix (Fin (Fintype.card n)) n ℝ), Uᵀ * (U * Z) = Uᵀ * U * Z
  have h1 (i) := Real.mul_self_sqrt (h.1 i)
  --> h1 : ∀ (i : Fin (Fintype.card n)), √(s i) * √(s i) = s i
  have h2 (i) : √(s i) * (s i * (s i)⁻¹ * √(s i)) = s i := by rw [mul_left_comm, h1]; /-> ⊢ s i * (s i)⁻¹ * s i = s i -/ simp
  simp only [Matrix.mul_assoc, e2] at hU e
  --> hU : ∀ (Z : Matrix (Fin (Fintype.card n)) n ℝ), Uᵀ * (U * Z) = (diagonal fun i => s i * (s i)⁻¹) * Z
  --> e : X = U * (diagonal s * Vᵀ)
  refine ⟨U * diagonal (fun i => √(s i)) * Vᵀ, V * diagonal (fun i => √(s i)) * Vᵀ, ?_, ?_, fun p => (sch_of_gram_pow two_ne_zero ?_ p).symm⟩ <;>
    simp only [transpose_mul, transpose_transpose, diagonal_transpose, sq, h.gram, Matrix.mul_assoc, mul_cancel' h.vtv, hU, diag_mul_diag, h1, h2, ← e]

end Kag

end

section -- Lib.Quad

/-! Quadratic forms and families. -/
namespace Kag
open Matrix Finset Kronecker Function Lib
section
variable {m n k l ι κ : Type} [Fintype m] [Fintype n] [Fintype k] [Fintype l] {p q r : ℕ} {a b c : ℝ}

theorem sch_le_of_eq {X Y : Matrix m n ℝ} (h : sch p Y ≤ c) (e : X = Y) : sch p X ≤ c := e ▸ h
theorem Lib.sle_gram (p : ℕ) (X : Matrix m n ℝ) : SLe (2 * (p : ℝ)⁻¹) (Xᵀ * X) (sch p X ^ 2) :=
  (SLe.of_gram (by simp)).2 (sle_sch p X)
theorem Lib.SLe.sq_le {X : Matrix m n ℝ} {G : Matrix n n ℝ} (hG : SLe (2 * (p : ℝ)⁻¹) G c) (hp : p ≠ 1)
    (h : ∀ v, l2 (X *ᵥ v) ^ 2 ≤ v ⬝ᵥ G *ᵥ v) : sch p X ^ 2 ≤ c := by
  have hc := hG.2.1
  --> hc : 0 ≤ c
  rw [← Real.sq_sqrt hc] at hG ⊢
  --> hG : SLe (2 * (↑p)⁻¹) G (√c ^ 2)  ⊢ sch p X ^ 2 ≤ √c ^ 2
  grw [(hG.of_quad (by linarith [inv_le_half hp]) (by simp) h).sch_le le_rfl]

theorem sch_sq_le_of_quad (q p : ℕ) {X : Matrix m n ℝ} {G : Matrix n n ℝ} (h : ∀ v, l2 (X *ᵥ v) ^ 2 ≤ v ⬝ᵥ G *ᵥ v)
    (hq : q = 2 * p := by omega) : sch q X ^ 2 ≤ sch p G :=
  SLe.sq_le (by convert sle_sch p G using 1; rw [hq]; push_cast; ring) (by omega) h
theorem sch_sq_le_sum (p : ℕ) {X : Matrix m n ℝ} {s : Finset ι} {Y : ι → Matrix k n ℝ}
    (h : ∀ v, l2 (X *ᵥ v) ^ 2 ≤ ∑ a ∈ s, l2 (Y a *ᵥ v) ^ 2) (hp : p ≠ 1 := by omega) : sch p X ^ 2 ≤ ∑ a ∈ s, sch p (Y a) ^ 2 :=
  (SLe.sum (fun a _ => sle_gram p (Y a)) (by positivity) (by linarith [inv_le_half hp])).sq_le hp fun v =>
    (h v).trans_eq (by simp only [l2_mulVec_sq, sum_mulVec, dotProduct_sum])

theorem Lib.Con.col_le {U : Matrix m n ℝ} (h : Con U) (j : n) : ∑ i, U i j ^ 2 ≤ 1 := by
  classical simpa using (l2_le_iff (by simp)).1 (h (Pi.single j 1))

theorem sch_mul_diag_pow_le [DecidableEq n] {C : Matrix m n ℝ} (hC : Con C) {s : n → ℝ} (hs : ∀ j, 0 ≤ s j) (hp : 2 ≤ p) :
    sch p (C * diagonal s) ^ p ≤ ∑ j, (∑ i, C i j ^ 2) * s j ^ p := by
  classical
  obtain ⟨W, w⟩ := exists_sv (C * diagonal s)ᵀ
  --> W : Matrix m (Fin (Fintype.card m)) ℝ
  --> w : SV (C * diagonal s)ᵀ (fun i => (sval (C * diagonal s)ᵀ) ↑i) W
  rw [← sch_transpose, w.pow_eq (by omega)]
  --> ⊢ ∑ i, (sval (C * diagonal s)ᵀ) ↑i ^ p ≤ ∑ j, (∑ i, C i j ^ 2) * s j ^ p
  refine le_trans (b := ∑ i, ∑ j, (Cᵀ * W) j i ^ 2 * s j ^ p) (sum_le_sum fun i _ => ?_) ?_
  --> i : Fin (Fintype.card m);  x✝ : i ∈ univ
  --> ⊢ (sval (C * diagonal s)ᵀ) ↑i ^ p ≤ ∑ j, (Cᵀ * W) j i ^ 2 * s j ^ p
  · have q1 : (1 : ℝ) ≤ p / 2 := by rify at hp; /-> hp : 2 ≤ ↑p -/ linarith
    have e {x : ℝ} (hx : 0 ≤ x) : (x ^ 2) ^ (p / 2 : ℝ) = x ^ p := by rw [← Real.rpow_natCast_mul hx]; /-> ⊢ x ^ (↑2 * (↑p / 2)) = x ^ p -/ simp [mul_div_cancel₀]
    have H := Real.inner_le_weight_mul_Lp_of_nonneg univ q1 ((Cᵀ * W) · i ^ 2) (s · ^ 2) (fun _ => sq_nonneg _) fun _ => sq_nonneg _
    --> H : ∑ i_1, (Cᵀ * W) i_1 i ^ 2 * s i_1 ^ 2 ≤ (∑ i_1, (Cᵀ * W) i_1 i ^ 2) ^ (1 - (↑p / 2)⁻¹) * (∑ i_1, (Cᵀ * W) i_1 i ^ 2 * (s i_1 ^ 2) ^ (↑p / 2)) ^ (↑p / 2)⁻¹
    have h0 : 0 ≤ ∑ j, (Cᵀ * W) j i ^ 2 * s j ^ p := sum_nonneg fun j _ => by positivity [hs j]
    simp only [e (hs _)] at H
    --> H : … ≤ … * (∑ x, (Cᵀ * W) x i ^ 2 * s x ^ p) ^ (↑p / 2)⁻¹
    grw [Real.rpow_le_one (by positivity) ((hC.tp.mul (con_iso w.vtv)).col_le i) (sub_nonneg.2 (inv_le_one_of_one_le₀ q1)),
      one_mul, Real.le_rpow_inv_iff_of_pos (by positivity) h0 (by linarith)] at H
    --> H : (∑ i_1, (Cᵀ * W) i_1 i ^ 2 * s i_1 ^ 2) ^ (↑p / 2) ≤ ∑ j, (Cᵀ * W) j i ^ 2 * s j ^ p
    rw [← e (w.1 i), ← w.col_sq]
    --> ⊢ (∑ i_1, ((C * diagonal s)ᵀ * W) i_1 i ^ 2) ^ (↑p / 2) ≤ ∑ j, (Cᵀ * W) j i ^ 2 * s j ^ p
    simpa [Matrix.mul_assoc, mul_pow, mul_comm] using H
  --> ⊢ ∑ i, ∑ j, (Cᵀ * W) j i ^ 2 * s j ^ p ≤ ∑ j, (∑ i, C i j ^ 2) * s j ^ p
  · rw [sum_comm]; refine sum_le_sum fun j _ => ?_
    --> j : n;  x✝ : j ∈ univ  ⊢ ∑ x, (Cᵀ * W) j x ^ 2 * s j ^ p ≤ (∑ i, C i j ^ 2) * s j ^ p
    have := hs j
    --> this : 0 ≤ s j
    grw [← Finset.sum_mul, ← l2_sq, ← l2_sq, ← (con_iso w.vtv).tp (C · j), mulVec_transpose]; /-> ⊢ l2 ((Cᵀ * W) j) ^ 2 * s j ^ p ≤ l2 ((fun x => C x j) ᵥ* W) ^ 2 * s j ^ p -/ rfl

/-- `tr |Y|^(p+2) ≤ tr |X|^p |Y|²` -/
theorem Lib.SV.pow_le [DecidableEq n] [DecidableEq l] {X : Matrix m n ℝ} {s : l → ℝ} {V : Matrix n l ℝ} (H : SV X s V)
    {Y : Matrix k n ℝ} (h : ∀ v, l2 (Y *ᵥ v) ≤ l2 (X *ᵥ v)) (p : ℕ) :
    sch (p + 2) Y ^ (p + 2) ≤ ∑ j, s j ^ p * l2 (Y *ᵥ (V · j)) ^ 2 := by
  obtain ⟨D, hD, e⟩ := douglas h
  --> D : Matrix k m ℝ;  hD : Con D;  e : Y = D * X
  obtain ⟨U, hU, e', -⟩ := H.exists_left
  --> U : Matrix m l ℝ;  hU : Con U;  e' : X = U * diagonal s * Vᵀ
  rw [e', ← Matrix.mul_assoc, ← Matrix.mul_assoc] at e
  --> e : Y = D * U * diagonal s * Vᵀ
  change _ ≤ ∑ j, s j ^ p * l2 ((Y * V) · j) ^ 2
  --> ⊢ sch (p + 2) Y ^ (p + 2) ≤ ∑ j, s j ^ p * (l2 fun x => (Y * V) x j) ^ 2
  grw [e, sch_mul_op, con_iff.1 (con_iso H.vtv).tp, mul_one, sch_mul_diag_pow_le (hD.mul hU) H.1 (by omega)]
  --> ⊢ ∑ j, (∑ i, (D * U) i j ^ 2) * s j ^ (p + 2) ≤ ∑ j, s j ^ p * (l2 fun x => (D * U * diagonal s * Vᵀ * V) x j) ^ 2
  simp only [Matrix.mul_assoc _ Vᵀ, H.vtv, Matrix.mul_one, l2_sq, mul_diagonal, mul_pow, ← Finset.sum_mul]
  --> ⊢ ∑ j, (∑ i, (D * U) i j ^ 2) * s j ^ (p + 2) ≤ ∑ x, s x ^ p * ((∑ i, (D * U) i x ^ 2) * s x ^ 2)
  exact sum_le_sum fun _ _ => le_of_eq (by ring)

theorem sum_sch_pow_le (p : ℕ) {X : Matrix m n ℝ} {s : Finset ι} {Y : ι → Matrix k n ℝ}
    (h : ∀ v, ∑ a ∈ s, l2 (Y a *ᵥ v) ^ 2 ≤ l2 (X *ᵥ v) ^ 2) (hp : 2 ≤ p := by omega) : ∑ a ∈ s, sch p (Y a) ^ p ≤ sch p X ^ p := by
  classical
  obtain ⟨V, H⟩ := exists_sv X
  --> V : Matrix n (Fin (Fintype.card n)) ℝ;  H : SV X (fun i => (sval X) ↑i) V
  obtain ⟨p, rfl⟩ := Nat.exists_eq_add_of_le' hp
  --> hp : 2 ≤ p + 2  ⊢ ∑ a ∈ s, sch (p + 2) (Y a) ^ (p + 2) ≤ sch (p + 2) X ^ (p + 2)
  grw [sum_le_sum fun a ha => H.pow_le (fun v => le_of_sq_le_sq ((single_le_sum (fun a _ => sq_nonneg (l2 (Y a *ᵥ v))) ha).trans (h v)) (by simp)) p,
    sum_comm, H.pow_eq (by omega)]
  --> ⊢ ∑ y, ∑ x ∈ s, (sval X) ↑y ^ p * l2 (Y x *ᵥ fun x => V x y) ^ 2 ≤ ∑ i, (sval X) ↑i ^ (p + 2)
  refine sum_le_sum fun j _ => ?_
  --> j : Fin (Fintype.card n);  x✝ : j ∈ univ
  --> ⊢ ∑ x ∈ s, (sval X) ↑j ^ p * l2 (Y x *ᵥ fun x => V x j) ^ 2 ≤ (sval X) ↑j ^ (p + 2)
  have := H.1 j
  --> this : 0 ≤ (sval X) ↑j
  grw [← Finset.mul_sum, h, pow_add _ p, ← H.col_sq, l2_sq]; /-> ⊢ (sval X) ↑j ^ p * ∑ i, (X *ᵥ fun x => V x j) i ^ 2 ≤ (sval X) ↑j ^ p * ∑ i, (X * V) i j ^ 2 -/ rfl

theorem sch_sum_sq_le (p : ℕ) {s : Finset ι} {X : ι → Matrix m n ℝ} (h : ∀ a ∈ s, ∀ b ∈ s, a ≠ b → (X a)ᵀ * X b = 0)
    (hp : p ≠ 1 := by omega) : sch p (∑ a ∈ s, X a) ^ 2 ≤ ∑ a ∈ s, sch p (X a) ^ 2 := by
  refine sch_sq_le_sum p fun v => le_of_eq ?_
  --> v : n → ℝ  ⊢ l2 ((∑ a ∈ s, X a) *ᵥ v) ^ 2 = ∑ a ∈ s, l2 (X a *ᵥ v) ^ 2
  simp only [l2_mulVec_sq, ← dotProduct_sum, ← sum_mulVec, transpose_sum, Matrix.sum_mul]
  --> ⊢ v ⬝ᵥ (∑ a ∈ s, (X a)ᵀ * ∑ a ∈ s, X a) *ᵥ v = v ⬝ᵥ (∑ i ∈ s, (X i)ᵀ * X i) *ᵥ v
  congr 2; /-> ⊢ ∑ a ∈ s, (X a)ᵀ * ∑ a ∈ s, X a = ∑ i ∈ s, (X i)ᵀ * X i -/ exact sum_congr rfl fun a ha => by rw [Matrix.mul_sum, sum_eq_single_of_mem a ha fun b hb e => h a ha b hb e.symm]

theorem sch_sq_le_add (p : ℕ) {X : Matrix m n ℝ} {Y : Matrix k n ℝ} {Z : Matrix l n ℝ}
    (h : ∀ v, l2 (X *ᵥ v) ^ 2 ≤ l2 (Y *ᵥ v) ^ 2 + l2 (Z *ᵥ v) ^ 2) (hp : p ≠ 1 := by omega) : sch p X ^ 2 ≤ sch p Y ^ 2 + sch p Z ^ 2 :=
  ((sle_gram p Y).add (sle_gram p Z) (by linarith [inv_le_half hp])).sq_le hp fun v =>
    (h v).trans_eq (by simp only [l2_mulVec_sq, add_mulVec, dotProduct_add])
theorem l2_sq_of_gram {X : Matrix m n ℝ} {Y : Matrix k n ℝ} {Z : Matrix l n ℝ} (h : Xᵀ * X = Yᵀ * Y + Zᵀ * Z) (v : n → ℝ) :
    l2 (X *ᵥ v) ^ 2 = l2 (Y *ᵥ v) ^ 2 + l2 (Z *ᵥ v) ^ 2 := by simp only [l2_mulVec_sq, h, add_mulVec, dotProduct_add]
theorem add_sch_pow_le (p : ℕ) {X : Matrix m n ℝ} {Y : Matrix k n ℝ} {Z : Matrix l n ℝ}
    (h : ∀ v, l2 (Y *ᵥ v) ^ 2 + l2 (Z *ᵥ v) ^ 2 ≤ l2 (X *ᵥ v) ^ 2) (hp : 2 ≤ p := by omega) : sch p Y ^ p + sch p Z ^ p ≤ sch p X ^ p := by
  have e1 : (fromRows Y (0 : Matrix l n ℝ))ᵀ * fromRows Y (0 : Matrix l n ℝ) = Yᵀ * Y := by simp [transpose_fromRows, fromCols_mul_fromRows]
  have e2 : (fromRows (0 : Matrix k n ℝ) Z)ᵀ * fromRows (0 : Matrix k n ℝ) Z = Zᵀ * Z := by simp [transpose_fromRows, fromCols_mul_fromRows]
  simpa [sch_eq_of_gram p e1, sch_eq_of_gram p e2] using
    sum_sch_pow_le p (X := X) (s := univ) (Y := ![fromRows Y 0, fromRows 0 Z]) fun v => by simpa [l2_mulVec_sq, e1, e2] using h v
theorem sch_add_sq_le (p : ℕ) {X Y : Matrix m n ℝ} (h : Xᵀ * Y = 0 ∨ X * Yᵀ = 0) (hp : p ≠ 1 := by omega) :
    sch p (X + Y) ^ 2 ≤ sch p X ^ 2 + sch p Y ^ 2 := by
  have H {m n : Type} [Fintype m] [Fintype n] {X Y : Matrix m n ℝ} (h : Xᵀ * Y = 0) : sch p (X + Y) ^ 2 ≤ sch p X ^ 2 + sch p Y ^ 2 :=
    sch_sq_le_add p fun v => (l2_sq_of_gram (by simp [Matrix.add_mul, Matrix.mul_add, h]; simpa using congr($hᵀ)) v).le
  exact h.elim H fun h => by simpa [← transpose_add] using H (X := Xᵀ) (Y := Yᵀ) h
theorem sch_fromRows_sq_le (p : ℕ) (X : Matrix m n ℝ) (Y : Matrix k n ℝ) (hp : p ≠ 1 := by omega) :
    sch p (fromRows X Y) ^ 2 ≤ sch p X ^ 2 + sch p Y ^ 2 :=
  sch_sq_le_add p fun v => (l2_sq_of_gram (by rw [transpose_fromRows, fromCols_mul_fromRows]) v).le
theorem sch_fromCols_sq_le (p : ℕ) (X : Matrix m n ℝ) (Y : Matrix m k ℝ) (hp : p ≠ 1 := by omega) :
    sch p (fromCols X Y) ^ 2 ≤ sch p X ^ 2 + sch p Y ^ 2 := by
  simpa [← transpose_fromCols] using sch_fromRows_sq_le p Xᵀ Yᵀ

theorem kraus_eq [DecidableEq k] (A : Matrix m (k × l) ℝ) (G : Matrix l l ℝ) :
    A * ((1 : Matrix k k ℝ) ⊗ₖ G) * Aᵀ = ∑ a, slice (flat2 A) a * G * (slice (flat2 A) a)ᵀ := by
  ext; /-> i✝ j✝ : m  ⊢ (… * Aᵀ) i✝ j✝ = (∑ a, …) i✝ j✝ -/ simp [Matrix.mul_apply, Matrix.sum_apply, Fintype.sum_prod_type, Matrix.one_apply, slice, flat2]
theorem kraus_eq' [DecidableEq k] (A : Matrix m (k × l) ℝ) (W : Matrix m m ℝ) :
    flat3 A * (W ⊗ₖ (1 : Matrix k k ℝ)) * (flat3 A)ᵀ = ∑ a, (slice (flat2 A) a)ᵀ * W * slice (flat2 A) a := by
  ext; /-> i✝ j✝ : l  ⊢ (… * (flat3 A)ᵀ) i✝ j✝ = (∑ a, …) i✝ j✝ -/ simp [Matrix.mul_apply, Matrix.sum_apply, Fintype.sum_prod_type_right, Matrix.one_apply, slice, flat2, flat3]

theorem Lib.SLe.kraus [DecidableEq k] {A : Matrix m (k × l) ℝ} {G : Matrix l l ℝ} {t : ℝ} (h : SLe t G c) (t1 : t ≤ 1)
    (h1 : Con A) (h2 : Con (flat3 A)) : SLe t (A * ((1 : Matrix k k ℝ) ⊗ₖ G) * Aᵀ) c := by
  have e (G : Matrix l l ℝ) (W : Matrix m m ℝ) :
      trace (A * ((1 : Matrix k k ℝ) ⊗ₖ G) * Aᵀ * W) = trace (G * (flat3 A * (W ⊗ₖ (1 : Matrix k k ℝ)) * (flat3 A)ᵀ)) := by
    simp only [kraus_eq, kraus_eq', Matrix.sum_mul, Matrix.mul_sum, trace_sum]
    --> ⊢ ∑ i, (slice (flat2 A) i * G * (slice (flat2 A) i)ᵀ * W).trace = ∑ i, (G * ((slice (flat2 A) i)ᵀ * W * slice (flat2 A) i)).trace
    simp only [Matrix.mul_assoc, trace_mul_comm (slice (flat2 A) _)]
  refine sle_of_rk h t1 fun K W hW => e G W ▸ Rk.kyFan ⟨?_, fun C hC => ?_⟩ G
  --> K : ℕ;  W : Matrix m m ℝ;  hW : Rk K W
  --> ⊢ Con (flat3 A * kroneckerMap (fun x1 x2 => x1 * x2) W 1 * (flat3 A)ᵀ)
  · exact (h2.mul (con_iff.2 ((op_kron_one_le W).trans (con_iff.1 hW.1)))).mul h2.tp
  --> K : ℕ;  W : Matrix m m ℝ;  hW : Rk K W;  C : Matrix l l ℝ;  hC : Con C
  --> ⊢ (flat3 A * kroneckerMap (fun x1 x2 => x1 * x2) W 1 * (flat3 A)ᵀ * C).trace ≤ ↑K
  · rw [trace_mul_comm, ← e, trace_mul_comm]
    --> ⊢ (W * (A * kroneckerMap (fun x1 x2 => x1 * x2) 1 C * Aᵀ)).trace ≤ ↑K
    exact hW.2 _ ((h1.mul (con_iff.2 ((op_one_kron_le C).trans (con_iff.1 hC)))).mul h1.tp)

theorem sch_mul_one_kron_le [DecidableEq k] (p : ℕ) {A : Matrix m (k × l) ℝ} (Y : Matrix l n ℝ) (h1 : sch 0 A ≤ c)
    (h2 : sch 0 (flat3 A) ≤ c) (hp : p ≠ 1 := by omega) : sch p (A * ((1 : Matrix k k ℝ) ⊗ₖ Y)) ≤ c * sch p Y := by
  obtain rfl | hc := ((sch_nonneg ..).trans h1).eq_or_lt
  --> h1 : sch 0 A ≤ 0;  h2 : sch 0 (flat3 A) ≤ 0
  --> ⊢ sch p (A * kroneckerMap (fun x1 x2 => x1 * x2) 1 Y) ≤ 0 * sch p Y
  · grw [sch_op_mul, h1]; /-> ⊢ 0 * sch p (kroneckerMap (fun x1 x2 => x1 * x2) 1 Y) ≤ 0 * sch p Y -/ simp
  --> hc : 0 < c
  have H {m n : Type} [Fintype m] [Fintype n] {X : Matrix m n ℝ} (h : sch 0 X ≤ c) : Con (c⁻¹ • X) := by
    simpa [con_iff, abs_of_pos hc, inv_mul_le_one₀ hc]
  have := ((sle_gram p Yᵀ).kraus (by linarith [inv_le_half hp]) (H h1) (H h2)).sq_le (X := (c⁻¹ • A * ((1 : Matrix k k ℝ) ⊗ₖ Y))ᵀ) hp fun v => by
    --> v : m → ℝ
    --> ⊢ l2 ((c⁻¹ • A * …)ᵀ *ᵥ v) ^ 2 ≤ v ⬝ᵥ (c⁻¹ • A * kroneckerMap (fun x1 x2 => x1 * x2) 1 (Yᵀᵀ * Yᵀ) * (c⁻¹ • A)ᵀ) *ᵥ v
    rw [l2_mulVec_sq, transpose_transpose, transpose_mul, ← Matrix.mul_assoc, Matrix.mul_assoc (c⁻¹ • A), ← kroneckerMap_transpose, ← mul_kronecker_mul]
    --> ⊢ v ⬝ᵥ (c⁻¹ • A * kroneckerMap (fun x1 x2 => x1 * x2) (1 * 1ᵀ) (Y * Yᵀ) * (c⁻¹ • A)ᵀ) *ᵥ v ≤ …
    simp
  --> this : sch p (c⁻¹ • A * kroneckerMap (fun x1 x2 => x1 * x2) 1 Y)ᵀ ^ 2 ≤ sch p Yᵀ ^ 2
  simpa [abs_of_pos hc, inv_mul_le_iff₀ hc, -transpose_mul] using le_of_sq_le_sq this (by simp)
theorem sch_mul_kron_one_le [DecidableEq l] (p : ℕ) {A : Matrix m (k × l) ℝ} (Y : Matrix k n ℝ) (h1 : sch 0 A ≤ c)
    (h2 : sch 0 (flat2 A) ≤ c) (hp : p ≠ 1 := by omega) : sch p (A * (Y ⊗ₖ (1 : Matrix l l ℝ))) ≤ c * sch p Y := by
  refine le_trans (sch_congr (.refl _) (.prodComm ..) fun i j => ?_).le (sch_mul_one_kron_le p (A := A.submatrix id Prod.swap) Y
    ((sch_submatrix_equiv 0 A (.refl _) (.prodComm ..)).trans_le h1) h2)
  --> i : m;  j : n × l
  --> ⊢ … i j = (A.submatrix id Prod.swap * kroneckerMap (fun x1 x2 => x1 * x2) 1 Y) ((Equiv.refl m) i) ((Equiv.prodComm n l) j)
  exact Fintype.sum_equiv (.prodComm ..) _ _ fun _ => congrArg _ (mul_comm ..)
end

section families
variable {Ω m n k : Type} [Fintype Ω] [Fintype m] [Fintype n] [Fintype k] {X X' : Matrix Ω m ℝ} {Y : Matrix Ω n ℝ} {a b : ℝ}

theorem supLe_iff : SupLe X a ↔ 0 ≤ a ∧ ∀ ξ, √(Fintype.card Ω) * l2 (X ξ) ≤ a :=
  and_congr_right fun ha => forall_congr' fun ξ => by rw [← sq_le_sq₀ (by positivity) ha]; /-> ⊢ ↑(Fintype.card Ω) * ∑ a, X ξ a ^ 2 ≤ a ^ 2 ↔ (√↑(Fintype.card Ω) * l2 (X ξ)) ^ 2 ≤ a ^ 2 -/ simp [mul_pow, l2_sq]
theorem SupLe.mono (h : SupLe X a) (hab : a ≤ b) : SupLe X b := ⟨h.1.trans hab, fun ξ => (h.2 ξ).trans (pow_le_pow_left₀ h.1 hab 2)⟩
protected theorem SupLe.zero : SupLe (0 : Matrix Ω m ℝ) 0 := by simp [SupLe]
protected theorem SupLe.add (h : SupLe X a) (h' : SupLe X' b) : SupLe (X + X') (a + b) := by
  rw [supLe_iff] at *
  --> h : 0 ≤ a ∧ ∀ (ξ : Ω), √↑(Fintype.card Ω) * l2 (X ξ) ≤ a
  --> h' : 0 ≤ b ∧ ∀ (ξ : Ω), √↑(Fintype.card Ω) * l2 (X' ξ) ≤ b
  --> ⊢ 0 ≤ a + b ∧ ∀ (ξ : Ω), √↑(Fintype.card Ω) * l2 ((X + X') ξ) ≤ a + b
  exact ⟨add_nonneg h.1 h'.1, fun ξ => by grw [← h.2 ξ, ← h'.2 ξ, ← mul_add, ← l2_add_le]; /-> ξ : Ω  ⊢ √↑(Fintype.card Ω) * l2 ((X + X') ξ) ≤ √↑(Fintype.card Ω) * l2 (X ξ + X' ξ) -/ rfl⟩
protected theorem SupLe.smul (h : SupLe X a) (t : ℝ) : SupLe (t • X) (|t| * a) :=
  ⟨by positivity [h.1], fun ξ => by grw [mul_pow, ← h.2 ξ]; /-> ⊢ ↑(Fintype.card Ω) * ∑ a, (t • X) ξ a ^ 2 ≤ |t| ^ 2 * (↑(Fintype.card Ω) * ∑ a, X ξ a ^ 2) -/ simp [mul_pow, ← Finset.mul_sum, mul_left_comm]⟩
protected theorem SupLe.neg (h : SupLe X a) : SupLe (-X) a := by simpa using h.smul (-1)
protected theorem SupLe.sub (h : SupLe X a) (h' : SupLe X' b) : SupLe (X - X') (a + b) := sub_eq_add_neg X X' ▸ h.add h'.neg
protected theorem SupLe.mul (h : SupLe X a) {A : Matrix m n ℝ} (hA : sch 0 A ≤ b) : SupLe (X * A) (a * b) := by
  rw [supLe_iff] at *
  --> h : 0 ≤ a ∧ ∀ (ξ : Ω), √↑(Fintype.card Ω) * l2 (X ξ) ≤ a
  --> ⊢ 0 ≤ a * b ∧ ∀ (ξ : Ω), √↑(Fintype.card Ω) * l2 ((X * A) ξ) ≤ a * b
  have := (sch_nonneg ..).trans hA
  --> this : 0 ≤ b
  exact ⟨mul_nonneg h.1 this, fun ξ => by grw [← h.2 ξ, mul_apply_eq_vecMul, l2_vecMul_le, hA]; /-> ξ : Ω  ⊢ √↑(Fintype.card Ω) * (b * l2 (X ξ)) ≤ √↑(Fintype.card Ω) * l2 (X ξ) * b -/ linarith⟩
protected theorem SupLe.blk (h : SupLe X a) (P : Ω → Prop) (Q : m → Prop) : SupLe (blk P Q X) a :=
  ⟨h.1, fun ξ => by grw [← h.2 ξ]; gcongr 2; simp only [Kag.blk, of_apply]; /-> h : SupLe X a✝¹;  a : m;  a✝ : a ∈ univ  ⊢ (if P ξ ∧ Q a then X ξ a else 0) ^ 2 ≤ X ξ a ^ 2 -/ split <;> simp [sq_nonneg]⟩
theorem sum_pmul_sq (X : Matrix Ω m ℝ) (Y : Matrix Ω n ℝ) (ξ : Ω) :
    ∑ r, pmul X Y ξ r ^ 2 = Fintype.card Ω * ((∑ a, X ξ a ^ 2) * ∑ b, Y ξ b ^ 2) := by
  simp [pmul, mul_pow, ← Finset.mul_sum, ← Finset.sum_mul, Fintype.sum_prod_type]
protected theorem SupLe.pmul (h : SupLe X a) (h' : SupLe Y b) : SupLe (pmul X Y) (a * b) :=
  ⟨mul_nonneg h.1 h'.1, fun ξ => by grw [mul_pow, ← h.2 ξ, ← h'.2 ξ, sum_pmul_sq]; /-> ⊢ ↑(Fintype.card Ω) * (↑(Fintype.card Ω) * ((∑ a, X ξ a ^ 2) * ∑ b, Y ξ b ^ 2)) ≤ (↑(Fintype.card Ω) * ∑ a, X ξ a ^ 2) * (↑(Fintype.card Ω) * ∑ a, Y ξ a ^ 2) -/ linarith⟩
theorem SupLe.hs_le (h : SupLe X a) : sch 2 X ≤ a := by
  rw [hs_eq, Real.sqrt_le_left h.1]
  --> ⊢ ∑ i, ∑ j, X i j ^ 2 ≤ a ^ 2
  cases isEmpty_or_nonempty Ω
  --> h✝ : IsEmpty Ω
  · simp [sq_nonneg]
  --> h✝ : Nonempty Ω
  · simpa [← Finset.mul_sum, Fintype.card_pos] using sum_le_sum (s := univ) fun ξ _ => h.2 ξ
theorem sch_mul_pmul_comm (p : ℕ) (A : Matrix k Ω ℝ) (X : Matrix Ω m ℝ) (Y : Matrix Ω n ℝ) :
    sch p (A * pmul X Y) = sch p (A * pmul Y X) :=
  sch_congr (.refl _) (.prodComm ..) fun i j => by simp [Matrix.mul_apply, pmul, mul_comm]
theorem sch_pmul_comm (p : ℕ) (X : Matrix Ω m ℝ) (Y : Matrix Ω n ℝ) : sch p (pmul X Y) = sch p (pmul Y X) := by
  classical simpa using sch_mul_pmul_comm p (1 : Matrix Ω Ω ℝ) X Y
theorem SupLe.pmul_le (h : SupLe X a) (p : ℕ) (Y : Matrix Ω n ℝ) (hp : p ≠ 1 := by omega) : sch p (pmul X Y) ≤ a * sch p Y := by
  classical
  have H : sch 0 (pmul X (1 : Matrix Ω Ω ℝ)) ≤ a := by
    refine le_of_sq_le_sq ?_ h.1
    --> ⊢ sch 0 (pmul X 1) ^ 2 ≤ a ^ 2
    rw [← sch_gramT 0 0]
    --> ⊢ sch 0 (pmul X 1 * (pmul X 1)ᵀ) ≤ a ^ 2
    refine sch_le_of_eq (op_diagonal_le (sq_nonneg a) fun ξ => (abs_of_nonneg (by positivity)).trans_le (h.2 ξ)) ?_
    --> ⊢ pmul X 1 * (pmul X 1)ᵀ = diagonal fun ξ => ↑(Fintype.card Ω) * ∑ a, X ξ a ^ 2
    ext i j; obtain rfl | e := eq_or_ne i j
    --> i : Ω  ⊢ (pmul X 1 * (pmul X 1)ᵀ) i i = diagonal (fun ξ => ↑(Fintype.card Ω) * ∑ a, X ξ a ^ 2) i i
    · simp [Matrix.mul_apply, ← sq, sum_pmul_sq, Matrix.one_apply]
    --> i j : Ω;  e : i ≠ j
    --> ⊢ (pmul X 1 * (pmul X 1)ᵀ) i j = diagonal (fun ξ => ↑(Fintype.card Ω) * ∑ a, X ξ a ^ 2) i j
    · simp [Matrix.mul_apply, pmul, Matrix.one_apply, Fintype.sum_prod_type, e]
  simpa [← pmul_mul] using sch_mul_one_kron_le p Y H (by
    --> ⊢ sch 0 (flat3 (pmul X 1)) ≤ a
    rwa [← Matrix.one_mul (pmul X 1), ← transpose_one, flat3_tri, transpose_transpose, Matrix.one_mul, sch_pmul_comm])
theorem SupLe.pmul_le_right (h : SupLe X a) (p : ℕ) (Y : Matrix Ω n ℝ) (hp : p ≠ 1 := by omega) : sch p (pmul Y X) ≤ a * sch p Y :=
  sch_pmul_comm p X Y ▸ h.pmul_le p Y
theorem sch_weighted_le (r p q : ℕ) (X : Matrix Ω m ℝ) (Y : Matrix Ω n ℝ) {w : Ω → ℝ} (ha : 0 ≤ a) (hw : ∀ ξ, |w ξ| ≤ a)
    (h : (r : ℝ)⁻¹ ≤ (p : ℝ)⁻¹ + (q : ℝ)⁻¹ := by norm_num) :
    sch r (of fun i j => ∑ ξ, X ξ i * w ξ * Y ξ j) ≤ a * sch p X * sch q Y := by
  classical
  rw [mul_comm a]
  --> ⊢ sch r (of fun i j => ∑ ξ, X ξ i * w ξ * Y ξ j) ≤ sch p X * a * sch q Y
  refine sch_le_of_eq (sch_mul3_le' (sch_transpose p X).le (op_diagonal_le ha hw) (le_refl (sch q Y)) (by simpa)) ?_
  --> ⊢ (of fun i j => ∑ ξ, X ξ i * w ξ * Y ξ j) = Xᵀ * diagonal w * Y
  ext; /-> i✝ : m;  j✝ : n  ⊢ of (fun i j => ∑ ξ, X ξ i * w ξ * Y ξ j) i✝ j✝ = (Xᵀ * diagonal w * Y) i✝ j✝ -/ simp [Matrix.mul_apply (N := Y)]
end families

end Kag

end

section -- Lib.Block

/-! Block majorants. -/
namespace Kag
open Matrix Finset Kronecker Function Lib
variable {m n k l ι κ : Type} [Fintype m] [Fintype n] [Fintype k] [Fintype l] {p q r : ℕ} {a b c : ℝ}

theorem sum_l2_blk (X : Matrix m n ℝ) (f : m → ι) (s : Finset ι) (v : n → ℝ) :
    ∑ a ∈ s, l2 (blk (f · = a) (fun _ => True) X *ᵥ v) ^ 2 = l2 (blk (f · ∈ s) (fun _ => True) X *ᵥ v) ^ 2 := by
  classical
  simp only [l2_sq]; rw [sum_comm]; /-> ⊢ ∑ y, ∑ x ∈ s, (blk (fun x_1 => f x_1 = x) (fun x => True) X *ᵥ v) y ^ 2 = ∑ i, … i ^ 2 -/ simp [mulVec, dotProduct, blk_apply]
theorem sch_sq_le_sum_rows (p : ℕ) (X : Matrix m n ℝ) (f : m → ι) (s : Finset ι) (h : ∀ i j, X i j ≠ 0 → f i ∈ s) (hp : p ≠ 1 := by omega) :
    sch p X ^ 2 ≤ ∑ a ∈ s, sch p (blk (f · = a) (fun _ => True) X) ^ 2 :=
  sch_sq_le_sum p fun v => by rw [sum_l2_blk, blk_eq_self (by simpa)]
theorem sch_sq_le_sum_cols (p : ℕ) (X : Matrix m n ℝ) (g : n → ι) (s : Finset ι) (h : ∀ i j, X i j ≠ 0 → g j ∈ s) (hp : p ≠ 1 := by omega) :
    sch p X ^ 2 ≤ ∑ a ∈ s, sch p (blk (fun _ => True) (g · = a) X) ^ 2 := by
  simpa [← blk_transpose] using sch_sq_le_sum_rows p Xᵀ g s fun j i => h i j
theorem sum_sch_blk_pow_le (p : ℕ) (X : Matrix m n ℝ) (f : m → ι) (g : n → ι) (s : Finset ι) (hp : 2 ≤ p := by omega) :
    ∑ a ∈ s, sch p (blk (f · = a) (g · = a) X) ^ p ≤ sch p X ^ p := by
  grw [← sum_sch_pow_le p (X := X) fun v => (sum_l2_blk X f s v).trans_le ?_]
  --> ⊢ … ≤ ∑ a ∈ s, sch p (blk (fun x => f x = a) (fun x => True) X) ^ p
  · gcongr; /-> a : ι;  a✝ : a ∈ s  ⊢ sch p (blk (fun x => f x = a) (fun x => g x = a) X) ≤ sch p (blk (fun x => f x = a) (fun x => True) X) -/ apply sch_blk_mono <;> simp
  --> v : n → ℝ  ⊢ l2 (blk (fun x => f x ∈ s) (fun x => True) X *ᵥ v) ^ 2 ≤ l2 (X *ᵥ v) ^ 2
  · gcongr; /-> ⊢ l2 (blk (fun x => f x ∈ s) (fun x => True) X *ᵥ v) ≤ l2 (X *ᵥ v) -/ exact l2_mono fun i => by by_cases h : f i ∈ s <;> simp [mulVec, dotProduct, blk, h]

section
variable (X : Matrix m n ℝ) (f : m → ι) (g : n → κ) (s : Finset ι) (t : Finset κ)
theorem hs_sq_eq_sum_blk (h : ∀ i j, X i j ≠ 0 → f i ∈ s ∧ g j ∈ t) :
    sch 2 X ^ 2 = ∑ a ∈ s, ∑ b ∈ t, sch 2 (blk (f · = a) (g · = b) X) ^ 2 := by
  have := congr(∑ i, ∑ j, $(sum_blk (of fun i j => X i j ^ 2) f g s t (by simpa)) i j)
  --> this : ∑ i, ∑ j, (∑ a ∈ s, ∑ b ∈ t, blk (fun x => f x = a) (fun x => g x = b) (of fun i j => X i j ^ 2)) i j = ∑ i, ∑ j, of (fun i j => X i j ^ 2) i j
  simpa [hs_sq, Matrix.sum_apply, blk, sum_comm (s := s) (t := univ), sum_comm (s := t) (t := univ)] using this.symm
theorem sch_sq_le_sum_blk (p : ℕ) (h : ∀ i j, X i j ≠ 0 → f i ∈ s ∧ g j ∈ t) (hp : p ≠ 1 := by omega) :
    sch p X ^ 2 ≤ ∑ a ∈ s, ∑ b ∈ t, sch p (blk (f · = a) (g · = b) X) ^ 2 :=
  (sch_sq_le_sum_rows p X f s fun i j e => (h i j e).1).trans (sum_le_sum fun a _ => by
    --> ⊢ sch p (blk (fun x => f x = a) (fun x => True) X) ^ 2 ≤ ∑ b ∈ t, sch p (blk (fun x => f x = a) (fun x => g x = b) X) ^ 2
    simpa [blk_blk] using sch_sq_le_sum_cols p (blk (f · = a) (fun _ => True) X) g t fun i j e => (h i j fun h => e (by simp [blk, h])).2)
end

section
variable {α β γ δ : Type} {f : m → α} {g : n → β} {e : k → γ} {d : l → δ} {X Y : Matrix m n ℝ} {M N : Matrix α β ℝ}

def Lib.BlkSLe (t : ℝ) (f : m → α) (g : n → β) (X : Matrix m n ℝ) (M : Matrix α β ℝ) : Prop :=
  ∀ a b, SLe t (blk (f · = a) (g · = b) X) (M a b)
theorem Lib.blkLe_iff : BlkLe p f g X M ↔ BlkSLe (p : ℝ)⁻¹ f g X M := forall₂_congr fun _ _ => sch_le_iff
theorem Lib.BlkSLe.mul [Fintype β] {Y : Matrix n k ℝ} {N : Matrix β γ ℝ} {r s t : ℝ} (hX : BlkSLe s f g X M) (hY : BlkSLe t g e Y N)
    (r0 : 0 ≤ r) (r1 : r ≤ 1) (h : r ≤ s + t) : BlkSLe r f e (X * Y) (M * N) := fun a c => by
  --> ⊢ SLe r (blk (fun x => f x = a) (fun x => e x = c) (X * Y)) ((M * N) a c)
  rw [blk_mul_eq_sum _ _ X Y g univ (by simp)]
  --> ⊢ SLe r (∑ a_1, blk (fun x => f x = a) (fun x => g x = a_1) X * blk (fun x => g x = a_1) (fun x => e x = c) Y) ((M * N) a c)
  exact SLe.sum (fun b _ => (hX a b).mul (hY b c) r0 r1 h) r0 r1

namespace BlkLe
theorem nonneg (h : BlkLe p f g X M) (a : α) (b : β) : 0 ≤ M a b := (sch_nonneg ..).trans (h a b)
theorem mono (h : BlkLe p f g X M) (hM : ∀ a b, M a b ≤ N a b) : BlkLe p f g X N := fun a b => (h a b).trans (hM a b)
theorem anti (h : BlkLe p f g X M) (q : ℕ) (hq : (q : ℝ)⁻¹ ≤ (p : ℝ)⁻¹ := by norm_num) : BlkLe q f g X M :=
  fun a b => (sch_anti q p _ hq).trans (h a b)
protected theorem zero : BlkLe p f g 0 0 := by simp [BlkLe]
protected theorem one [DecidableEq m] [DecidableEq α] : BlkLe 0 f f 1 1 := fun a b => by
  --> ⊢ sch 0 (blk (fun x => f x = a) (fun x => f x = b) 1) ≤ 1 a b
  rw [Matrix.one_apply]; split
  --> h✝ : a = b  ⊢ sch 0 (blk (fun x => f x = a) (fun x => f x = b) 1) ≤ 1
  · grw [sch_blk_le, op_one_le]
  --> h✝ : ¬a = b  ⊢ sch 0 (blk (fun x => f x = a) (fun x => f x = b) 1) ≤ 0
  · rw [blk_eq_zero fun i j _ _ => one_apply_ne (by grind), sch_zero]
protected theorem add (hX : BlkLe p f g X M) (hY : BlkLe p f g Y N) : BlkLe p f g (X + Y) (M + N) :=
  fun a b => by rw [blk_add]; /-> ⊢ sch p (blk (fun x => f x = a) (fun x => g x = b) X + blk (fun x => f x = a) (fun x => g x = b) Y) ≤ (M + N) a b -/ exact sch_add_le' (hX a b) (hY a b)
protected theorem neg (h : BlkLe p f g X M) : BlkLe p f g (-X) M := by simpa [BlkLe, blk_neg]
protected theorem sub (hX : BlkLe p f g X M) (hY : BlkLe p f g Y N) : BlkLe p f g (X - Y) (M + N) := sub_eq_add_neg X Y ▸ hX.add hY.neg
protected theorem smul (h : BlkLe p f g X M) (t : ℝ) : BlkLe p f g (t • X) (|t| • M) := fun a b => by grw [blk_smul, sch_smul, h a b]; /-> ⊢ |t| * M a b ≤ (|t| • M) a b -/ rfl
protected theorem sum {s : Finset ι} {X : ι → Matrix m n ℝ} {M : ι → Matrix α β ℝ} (h : ∀ a ∈ s, BlkLe p f g (X a) (M a)) :
    BlkLe p f g (∑ a ∈ s, X a) (∑ a ∈ s, M a) :=
  fun a b => by rw [blk_sum, Matrix.sum_apply]; /-> ⊢ sch p (∑ a_1 ∈ s, blk (fun x => f x = a) (fun x => g x = b) (X a_1)) ≤ ∑ c ∈ s, M c a b -/ exact sch_sum_le' fun i hi => h i hi a b
theorem weight (h : BlkLe p f g X M) (w : α → β → ℝ) :
    BlkLe p f g (of fun i j => w (f i) (g j) * X i j) (of fun a b => |w a b| * M a b) := fun a b => by
  --> ⊢ sch p (blk (fun x => f x = a) (fun x => g x = b) (of fun i j => w (f i) (g j) * X i j)) ≤ of (fun a b => |w a b| * M a b) a b
  refine le_trans (le_of_eq (congrArg _ ?_)) (h.smul (w a b) a b)
  --> ⊢ blk (fun x => f x = a) (fun x => g x = b) … = blk (fun x => f x = a) (fun x => g x = b) (w a b • X)
  ext; simp only [blk, of_apply]; /-> i✝ : m;  j✝ : n  ⊢ (if f i✝ = a ∧ g j✝ = b then w (f i✝) (g j✝) * X i✝ j✝ else 0) = if f i✝ = a ∧ g j✝ = b then (w a b • X) i✝ j✝ else 0 -/ split <;> simp [*]
protected theorem transpose (h : BlkLe p f g X M) : BlkLe p g f Xᵀ Mᵀ := fun a b => by simpa [← blk_transpose] using h b a
protected theorem mul [Fintype β] {Y : Matrix n k ℝ} {N : Matrix β γ ℝ} (hX : BlkLe p f g X M) (hY : BlkLe q g e Y N)
    (h : (r : ℝ)⁻¹ ≤ (p : ℝ)⁻¹ + (q : ℝ)⁻¹ := by norm_num) : BlkLe r f e (X * Y) (M * N) :=
  blkLe_iff.2 ((blkLe_iff.1 hX).mul (blkLe_iff.1 hY) (by positivity) r.cast_inv_le_one h)
theorem kron {Y : Matrix k l ℝ} {N : Matrix γ δ ℝ} (hX : BlkLe p f g X M) (hY : BlkLe p e d Y N) :
    BlkLe p (Prod.map f e) (Prod.map g d) (X ⊗ₖ Y) (M ⊗ₖ N) := fun a b => by
  --> ⊢ sch p (blk (fun x => Prod.map f e x = a) (fun x => Prod.map g d x = b) (kroneckerMap (fun x1 x2 => x1 * x2) X Y)) ≤ kroneckerMap (fun x1 x2 => x1 * x2) M N a b
  simpa [← sch_kron, blk_kron, Prod.ext_iff] using mul_le_mul (hX a.1 b.1) (hY a.2 b.2) (by simp) (hX.nonneg ..)

theorem abs_trace_le [Fintype α] {X : Matrix m m ℝ} {M : Matrix α α ℝ} (h : BlkLe 1 f f X M) : |X.trace| ≤ M.trace := by
  classical
  refine le_trans ?_ (sum_le_sum fun a _ => (Kag.abs_trace_le _).trans (h a a))
  --> ⊢ |X.trace| ≤ ∑ i, |(blk (fun x => f x = i) (fun x => f x = i) X).trace|
  grw [← abs_sum_le_sum_abs]; simp only [trace]; rw [sum_comm]; /-> ⊢ |∑ i, X.diag i| ≤ |∑ y, ∑ x, (blk (fun x_1 => f x_1 = x) (fun x_1 => f x_1 = x) X).diag y| -/ simp [blk_apply]

theorem sch_le_pos [Fintype α] [Fintype β] (h : BlkLe (2 * p) f g X M) (hp : p ≠ 0) : sch (2 * p) X ≤ sch (2 * p) M := by
  classical
  have G : BlkLe p g g (Xᵀ * X) (Mᵀ * M) := h.transpose.mul h (le_of_eq (by push_cast; /-> ⊢ (↑p)⁻¹ = (2 * ↑p)⁻¹ + (2 * ↑p)⁻¹ -/ ring))
  have H (j : ℕ) (hj : j ≤ p) : BlkSLe (j / p) g g ((Xᵀ * X) ^ j) ((Mᵀ * M) ^ j) := by
    induction j with
    --> hj : 0 ≤ p  ⊢ BlkSLe (↑0 / ↑p) g g ((Xᵀ * X) ^ 0) ((Mᵀ * M) ^ 0)
    | zero => simpa using blkLe_iff.1 (BlkLe.one (f := g))
    | succ j ih =>
      --> ih : j ≤ p → BlkSLe (↑j / ↑p) g g ((Xᵀ * X) ^ j) ((Mᵀ * M) ^ j);  hj : j + 1 ≤ p
      --> ⊢ BlkSLe (↑(j + 1) / ↑p) g g ((Xᵀ * X) ^ (j + 1)) ((Mᵀ * M) ^ (j + 1))
      exact (ih (by omega)).mul (blkLe_iff.1 G) (by positivity) (div_le_one_of_le₀ (mod_cast hj) (by simp)) (le_of_eq (by push_cast; /-> ⊢ (↑j + 1) / ↑p = ↑j / ↑p + (↑p)⁻¹ -/ ring))
  refine le_of_pow_le_pow_left₀ (n := 2 * p) (by omega) (by simp) ?_
  --> ⊢ sch (2 * p) X ^ (2 * p) ≤ sch (2 * p) M ^ (2 * p)
  rw [sch_pow_eq_trace (2 * p) p, sch_pow_eq_trace (2 * p) p]
  --> ⊢ ((Xᵀ * X) ^ p).trace ≤ ((Mᵀ * M) ^ p).trace
  exact (le_abs_self _).trans (abs_trace_le (f := g) (by simpa [blkLe_iff, hp] using H p le_rfl))

theorem sch_le [Fintype α] [Fintype β] (h : BlkLe p f g X M) (hp : p % 2 = 0 := by omega) : sch p X ≤ sch p M := by
  obtain ⟨p, rfl⟩ := Nat.dvd_of_mod_eq_zero hp
  --> h : BlkLe (2 * p) f g X M;  hp : 2 * p % 2 = 0  ⊢ sch (2 * p) X ≤ sch (2 * p) M
  obtain hp | rfl := ne_or_eq p 0
  --> hp : p ≠ 0
  · exact h.sch_le_pos hp
  --> h : BlkLe (2 * 0) f g X M;  hp : 2 * 0 % 2 = 0  ⊢ sch (2 * 0) X ≤ sch (2 * 0) M
  refine op_le_of_l2 (by simp) fun v => ?_
  --> v : n → ℝ  ⊢ l2 (X *ᵥ v) ≤ sch (2 * 0) M * l2 v
  let N : Matrix β Unit ℝ := of fun b u => sch 2 (blk (g · = b) (id · = u) (replicateCol Unit v))
  have e : sch 2 N = l2 v := by
    refine Eq.trans ?_ (sch_of_col 2 (X := replicateCol Unit v) () (by simp))
    --> ⊢ sch 2 N = sch 2 (replicateCol Unit v)
    rw [← sq_eq_sq₀ (by simp) (by simp), hs_sq, hs_sq_eq_sum_blk _ g id univ univ (by simp)]; /-> ⊢ ∑ i, ∑ j, N i j ^ 2 = ∑ a, ∑ b, sch 2 (blk (fun x => g x = a) (fun x => id x = b) (replicateCol Unit v)) ^ 2 -/ rfl
  have := sch_le_pos (p := 1) (h.mul (N := N) fun _ _ => le_rfl) one_ne_zero
  --> this : sch (2 * 1) (X * replicateCol Unit v) ≤ sch (2 * 1) (M * N)
  grw [sch_op_mul _ M, sch_of_col _ () (by simp), ← replicateCol_mulVec] at this
  --> this : (l2 fun x => replicateCol Unit (X *ᵥ v) x ()) ≤ sch 0 M * sch (2 * 1) N
  rwa [← e]
end BlkLe
end

section
variable (X : Matrix m n ℝ) (f : m → ι) (g : n → κ) (s : Finset ι) (t : Finset κ)
theorem sch_le_compress (p : ℕ) (M : ι → κ → ℝ) (h : ∀ i j, X i j ≠ 0 → f i ∈ s ∧ g j ∈ t)
    (hM : ∀ a ∈ s, ∀ b ∈ t, sch p (blk (f · = a) (g · = b) X) ≤ M a b) (hp : p % 2 = 0 := by omega) :
    sch p X ≤ sch p (of fun (a : s) (b : t) => M a b) := by
  classical
  rw [← sch_submatrix_eq (k := {i // f i ∈ s}) (l := {j // g j ∈ t}) p X Subtype.val_injective Subtype.val_injective (by simpa)]
  --> ⊢ sch p (X.submatrix Subtype.val Subtype.val) ≤ sch p (of fun a b => M ↑a ↑b)
  refine BlkLe.sch_le (f := fun i => ⟨f i, i.2⟩) (g := fun j => ⟨g j, j.2⟩) fun a b => le_trans ?_ (hM a a.2 b b.2)
  --> a : ↥s;  b : ↥t
  --> ⊢ sch p (blk (fun x => (fun i => ⟨f ↑i, ⋯⟩) x = a) (fun x => (fun j => ⟨g ↑j, ⋯⟩) x = b) …) ≤ sch p (blk (fun x => f x = ↑a) (fun x => g x = ↑b) X)
  refine le_trans (le_of_eq (congrArg _ ?_)) (sch_submatrix_le p _ Subtype.val_injective Subtype.val_injective)
  --> ⊢ blk … … … = ….submatrix Subtype.val Subtype.val
  ext; /-> i✝ : { i // f i ∈ s };  j✝ : { j // g j ∈ t }  ⊢ blk … … … i✝ j✝ = … Subtype.val Subtype.val i✝ j✝ -/ simp [blk_apply, Subtype.ext_iff]
theorem op_le_schur_blk (M : ι → κ → ℝ) (u : ι → ℝ) (v : κ → ℝ) (h : ∀ i j, X i j ≠ 0 → f i ∈ s ∧ g j ∈ t)
    (hM : ∀ a ∈ s, ∀ b ∈ t, sch 0 (blk (f · = a) (g · = b) X) ≤ M a b) (hc : 0 ≤ c) (hv : ∀ b ∈ t, 0 < v b)
    (h1 : ∀ a ∈ s, ∑ b ∈ t, M a b * v b ≤ u a) (h2 : ∀ b ∈ t, ∑ a ∈ s, M a b * u a ≤ c ^ 2 * v b) : sch 0 X ≤ c := by
  have e (a : s) (b : t) := abs_of_nonneg ((sch_nonneg ..).trans (hM a a.2 b b.2))
  --> e : ∀ (a : ↥s) (b : ↥t), |M ↑a ↑b| = M ↑a ↑b
  refine (sch_le_compress X f g s t 0 M h hM).trans (op_le_schur (u := (u ·)) hc (fun b => hv b b.2) (fun a => ?_) fun b => ?_)
  --> a : ↥s  ⊢ ∑ j, |of (fun a b => M ↑a ↑b) a j| * v ↑j ≤ u ↑a
  · simpa only [of_apply, e, ← sum_coe_sort t] using h1 a a.2
  --> b : ↥t  ⊢ ∑ i, |of (fun a b => M ↑a ↑b) i b| * u ↑i ≤ c ^ 2 * v ↑b
  · simpa only [of_apply, e, ← sum_coe_sort s] using h2 b b.2
end

theorem sch_le_of_abs_le (p : ℕ) {X M : Matrix m n ℝ} (h : ∀ i j, |X i j| ≤ M i j) (hp : p % 2 = 0 := by omega) : sch p X ≤ sch p M := by
  classical
  refine BlkLe.sch_le (f := id) (g := id) fun a b => ?_
  --> a : m;  b : n  ⊢ sch p (blk (fun x => id x = a) (fun x => id x = b) X) ≤ M a b
  rw [sch_of_row p a (by simp +contextual [blk])]
  --> ⊢ l2 (blk (fun x => id x = a) (fun x => id x = b) X a) ≤ M a b
  simp [l2, blk_apply, Real.sqrt_sq_eq_abs, h]
theorem op_le_of_blockDiag {X : Matrix m n ℝ} (f : m → ι) (g : n → ι) (hc : 0 ≤ c) (h0 : ∀ i j, X i j ≠ 0 → f i = g j)
    (h : ∀ a, sch 0 (blk (f · = a) (g · = a) X) ≤ c) : sch 0 X ≤ c := by
  classical
  refine op_le_schur_blk X f g (image f univ) (image f univ) (fun a b => if a = b then c else 0) (fun _ => c) 1
    (fun i j e => by simp [← h0 i j e]) (fun a _ b _ => ?_) hc (by simp) (by simp) (by simp [sq])
  --> a : ι;  x✝¹ : a ∈ image f univ;  b : ι;  x✝ : b ∈ image f univ
  --> ⊢ sch 0 (blk (fun x => f x = a) (fun x => g x = b) X) ≤ if a = b then c else 0
  split_ifs with e
  --> e : a = b  ⊢ sch 0 (blk (fun x => f x = a) (fun x => g x = b) X) ≤ c
  · exact e ▸ h a
  --> e : ¬a = b  ⊢ sch 0 (blk (fun x => f x = a) (fun x => g x = b) X) ≤ 0
  · rw [blk_eq_zero (by grind), sch_zero]

end Kag

end

section -- Lib.Api

-- INDEX. Everything is proved in Lib/{Blk,Norm,Quad,Block}.lean, which also have a few extras.
-- Schatten norms. Owner: helper3 (ask me for anything missing). Exponent 0 means ∞, so `(p : ℝ)⁻¹` is always right.
-- Conditions on exponents are last arguments, filled in automatically. Primed lemmas compose bounds. `grw [..]` works well.
-- namespace Kag
-- open Matrix Finset Kronecker Function
-- noncomputable section

-- section blk
-- variable {m n k l ι : Type} (P P' : m → Prop) (Q Q' : n → Prop) (X Y : Matrix m n ℝ)

-- blk_apply (i : m) (j : n) [Decidable (P i ∧ Q j)] : blk P Q X i j = if P i ∧ Q j then X i j else 0
-- @[simp] blk_zero : blk P Q 0 = 0
-- @[simp] blk_true : blk (fun _ => True) (fun _ => True) X = X
-- blk_add : blk P Q (X + Y) = blk P Q X + blk P Q Y
-- blk_neg : blk P Q (-X) = -blk P Q X
-- blk_sub : blk P Q (X - Y) = blk P Q X - blk P Q Y
-- blk_smul (t : ℝ) : blk P Q (t • X) = t • blk P Q X
-- blk_sum (s : Finset ι) (X : ι → Matrix m n ℝ) : blk P Q (∑ a ∈ s, X a) = ∑ a ∈ s, blk P Q (X a)
-- blk_transpose : (blk P Q X)ᵀ = blk Q P Xᵀ
-- blk_blk : blk P Q (blk P' Q' X) = blk (fun i => P i ∧ P' i) (fun j => Q j ∧ Q' j) X
-- blk_congr {P P' : m → Prop} {Q Q' : n → Prop} {X : Matrix m n ℝ} (h : ∀ i j, X i j ≠ 0 → (P i ∧ Q j ↔ P' i ∧ Q' j)) :
--     blk P Q X = blk P' Q' X
-- blk_eq_self {P : m → Prop} {Q : n → Prop} {X : Matrix m n ℝ} (h : ∀ i j, X i j ≠ 0 → P i ∧ Q j) : blk P Q X = X
-- blk_eq_zero {P : m → Prop} {Q : n → Prop} {X : Matrix m n ℝ} (h : ∀ i j, P i → Q j → X i j = 0) : blk P Q X = 0
-- blk_eq_mul [Fintype m] [Fintype n] [DecidableEq m] [DecidableEq n] [DecidablePred P] [DecidablePred Q] :
--     blk P Q X = diagonal (fun i => if P i then (1 : ℝ) else 0) * X * diagonal fun j => if Q j then (1 : ℝ) else 0
-- blk_mul [Fintype k] (X : Matrix m k ℝ) (Y : Matrix k n ℝ) :
--     blk P Q (X * Y) = blk P (fun _ => True) X * blk (fun _ => True) Q Y
-- blk_mul_eq_sum [Fintype k] (X : Matrix m k ℝ) (Y : Matrix k n ℝ) (f : k → ι) (s : Finset ι) (h : ∀ i, f i ∈ s) :
--     blk P Q (X * Y) = ∑ a ∈ s, blk P (f · = a) X * blk (f · = a) Q Y
-- blk_kron (R : k → Prop) (S : l → Prop) (Y : Matrix k l ℝ) :
--     blk P Q X ⊗ₖ blk R S Y = blk (fun r => P r.1 ∧ R r.2) (fun c => Q c.1 ∧ S c.2) (X ⊗ₖ Y)
-- sum_blk (f : m → k) (g : n → l) (s : Finset k) (t : Finset l) (h : ∀ i j, X i j ≠ 0 → f i ∈ s ∧ g j ∈ t) :
--     ∑ a ∈ s, ∑ b ∈ t, blk (f · = a) (g · = b) X = X
-- end blk

-- section norms
-- variable {m n k l ι κ : Type} [Fintype m] [Fintype n] [Fintype k] [Fintype l] {p q r : ℕ} {a b c : ℝ}

-- ### Vectors
-- l2_sq (v : n → ℝ) : l2 v ^ 2 = ∑ i, v i ^ 2
-- l2_sq_dot (v : n → ℝ) : l2 v ^ 2 = v ⬝ᵥ v
-- l2_eq_norm (v : n → ℝ) : l2 v = ‖(WithLp.toLp 2 v : EuclideanSpace ℝ n)‖
-- l2_le_iff {v : n → ℝ} (hc : 0 ≤ c) : l2 v ≤ c ↔ ∑ i, v i ^ 2 ≤ c ^ 2
-- @[simp] l2_zero : l2 (0 : n → ℝ) = 0
-- @[simp] l2_eq_zero {v : n → ℝ} : l2 v = 0 ↔ v = 0
-- @[simp] l2_neg (v : n → ℝ) : l2 (-v) = l2 v
-- @[simp] l2_smul (t : ℝ) (v : n → ℝ) : l2 (t • v) = |t| * l2 v
-- @[simp] l2_single [DecidableEq n] (i : n) (t : ℝ) : l2 (Pi.single i t) = |t|
-- l2_add_le (u v : n → ℝ) : l2 (u + v) ≤ l2 u + l2 v
-- l2_sub_le (u v : n → ℝ) : l2 (u - v) ≤ l2 u + l2 v
-- l2_sum_le (s : Finset ι) (v : ι → n → ℝ) : l2 (∑ a ∈ s, v a) ≤ ∑ a ∈ s, l2 (v a)
-- l2_mono {u v : n → ℝ} (h : ∀ i, |u i| ≤ |v i|) : l2 u ≤ l2 v
-- abs_le_l2 (v : n → ℝ) (i : n) : |v i| ≤ l2 v
-- abs_dot_le (u v : n → ℝ) : |u ⬝ᵥ v| ≤ l2 u * l2 v

-- ### Norm axioms
-- @[simp] sch_zero (p : ℕ) : sch p (0 : Matrix m n ℝ) = 0
-- @[simp] sch_eq_zero {X : Matrix m n ℝ} : sch p X = 0 ↔ X = 0
-- @[simp] sch_smul (p : ℕ) (t : ℝ) (X : Matrix m n ℝ) : sch p (t • X) = |t| * sch p X
-- @[simp] sch_neg (p : ℕ) (X : Matrix m n ℝ) : sch p (-X) = sch p X
-- @[simp] sch_transpose (p : ℕ) (X : Matrix m n ℝ) : sch p Xᵀ = sch p X
-- sch_add_le (p : ℕ) (X Y : Matrix m n ℝ) : sch p (X + Y) ≤ sch p X + sch p Y
-- sch_sub_le (p : ℕ) (X Y : Matrix m n ℝ) : sch p (X - Y) ≤ sch p X + sch p Y
-- sch_sub_comm (p : ℕ) (X Y : Matrix m n ℝ) : sch p (X - Y) = sch p (Y - X)
-- sch_le_add_sub (p : ℕ) (X Y : Matrix m n ℝ) : sch p X ≤ sch p Y + sch p (X - Y)
-- sch_sub_le_add (p : ℕ) (X Y Z : Matrix m n ℝ) : sch p (X - Z) ≤ sch p (X - Y) + sch p (Y - Z)
-- sch_sum_le (p : ℕ) (s : Finset ι) (X : ι → Matrix m n ℝ) : sch p (∑ a ∈ s, X a) ≤ ∑ a ∈ s, sch p (X a)
-- sch_add_le' {X Y : Matrix m n ℝ} (hX : sch p X ≤ a) (hY : sch p Y ≤ b) : sch p (X + Y) ≤ a + b
-- sch_sub_le' {X Y : Matrix m n ℝ} (hX : sch p X ≤ a) (hY : sch p Y ≤ b) : sch p (X - Y) ≤ a + b
-- sch_sum_le' {s : Finset ι} {X : ι → Matrix m n ℝ} {e : ι → ℝ} (h : ∀ a ∈ s, sch p (X a) ≤ e a) :
--     sch p (∑ a ∈ s, X a) ≤ ∑ a ∈ s, e a

-- ### Hölder
-- sch_mul_le (r p q : ℕ) (X : Matrix m k ℝ) (Y : Matrix k n ℝ) (h : (r : ℝ)⁻¹ ≤ (p : ℝ)⁻¹ + (q : ℝ)⁻¹ := by norm_num) :
--     sch r (X * Y) ≤ sch p X * sch q Y
-- sch_mul_le' {X : Matrix m k ℝ} {Y : Matrix k n ℝ} (hX : sch p X ≤ a) (hY : sch q Y ≤ b)
--     (h : (r : ℝ)⁻¹ ≤ (p : ℝ)⁻¹ + (q : ℝ)⁻¹ := by norm_num) : sch r (X * Y) ≤ a * b
-- sch_op_mul (p : ℕ) (X : Matrix m k ℝ) (Y : Matrix k n ℝ) : sch p (X * Y) ≤ sch 0 X * sch p Y
-- sch_mul_op (p : ℕ) (X : Matrix m k ℝ) (Y : Matrix k n ℝ) : sch p (X * Y) ≤ sch p X * sch 0 Y
-- sch_mul3_le (s p q r : ℕ) (X : Matrix m k ℝ) (Y : Matrix k l ℝ) (Z : Matrix l n ℝ)
--     (h : (s : ℝ)⁻¹ ≤ (p : ℝ)⁻¹ + (q : ℝ)⁻¹ + (r : ℝ)⁻¹ := by norm_num) : sch s (X * Y * Z) ≤ sch p X * sch q Y * sch r Z
-- sch_mul3_le' {s : ℕ} {X : Matrix m k ℝ} {Y : Matrix k l ℝ} {Z : Matrix l n ℝ} (hX : sch p X ≤ a) (hY : sch q Y ≤ b)
--     (hZ : sch r Z ≤ c) (h : (s : ℝ)⁻¹ ≤ (p : ℝ)⁻¹ + (q : ℝ)⁻¹ + (r : ℝ)⁻¹ := by norm_num) : sch s (X * Y * Z) ≤ a * b * c
-- sch_anti (q p : ℕ) (X : Matrix m n ℝ) (h : (q : ℝ)⁻¹ ≤ (p : ℝ)⁻¹ := by norm_num) : sch q X ≤ sch p X
-- op_le_sch (p : ℕ) (X : Matrix m n ℝ) : sch 0 X ≤ sch p X
-- sch_le_hs (p : ℕ) (X : Matrix m n ℝ) (hp : p ≠ 1 := by omega) : sch p X ≤ sch 2 X
-- Log-convexity. For instance `sch_interp 6 2 0 1 2` is `S6³ ≤ HS * op²`.
-- sch_interp (r p q i j : ℕ) (X : Matrix m n ℝ) (h : ((i : ℝ) + j) / r ≤ i / p + j / q := by norm_num) :
--     sch r X ^ (i + j) ≤ sch p X ^ i * sch q X ^ j
-- abs_trace_le (X : Matrix n n ℝ) : |X.trace| ≤ sch 1 X
-- abs_trace_mul_le (p q : ℕ) (X : Matrix m n ℝ) (Y : Matrix n m ℝ) (h : 1 ≤ (p : ℝ)⁻¹ + (q : ℝ)⁻¹ := by norm_num) :
--     |(X * Y).trace| ≤ sch p X * sch q Y

-- ### Operator norm
-- l2_mulVec_le (X : Matrix m n ℝ) (v : n → ℝ) : l2 (X *ᵥ v) ≤ sch 0 X * l2 v
-- l2_vecMul_le (X : Matrix m n ℝ) (u : m → ℝ) : l2 (u ᵥ* X) ≤ sch 0 X * l2 u
-- abs_bilin_le (X : Matrix m n ℝ) (u : m → ℝ) (v : n → ℝ) : |u ⬝ᵥ X *ᵥ v| ≤ sch 0 X * l2 u * l2 v
-- op_le_of_l2 {X : Matrix m n ℝ} (hc : 0 ≤ c) (h : ∀ v, l2 (X *ᵥ v) ≤ c * l2 v) : sch 0 X ≤ c
-- op_le_of_bilin {X : Matrix m n ℝ} (hc : 0 ≤ c) (h : ∀ u v, u ⬝ᵥ X *ᵥ v ≤ c * l2 u * l2 v) : sch 0 X ≤ c
-- op_le_iff {X : Matrix m n ℝ} (hc : 0 ≤ c) :
--     sch 0 X ≤ c ↔ ∀ v : n → ℝ, ∑ i, (∑ j, X i j * v j) ^ 2 ≤ c ^ 2 * ∑ j, v j ^ 2
-- op_eq_norm [DecidableEq n] (X : Matrix m n ℝ) : sch 0 X = ‖(toEuclideanLin X).toContinuousLinearMap‖
-- abs_le_sch (p : ℕ) (X : Matrix m n ℝ) (i : m) (j : n) : |X i j| ≤ sch p X
-- op_le_schur {X : Matrix m n ℝ} {u : m → ℝ} {v : n → ℝ} (hc : 0 ≤ c) (hv : ∀ j, 0 < v j)
--     (h1 : ∀ i, ∑ j, |X i j| * v j ≤ u i) (h2 : ∀ j, ∑ i, |X i j| * u i ≤ c ^ 2 * v j) : sch 0 X ≤ c
-- op_diagonal_le [DecidableEq n] {d : n → ℝ} (hc : 0 ≤ c) (h : ∀ i, |d i| ≤ c) : sch 0 (diagonal d) ≤ c
-- op_one_le [DecidableEq n] : sch 0 (1 : Matrix n n ℝ) ≤ 1
-- Partial isometries, in particular isometries and orthogonal projections.
-- op_le_one {X : Matrix m n ℝ} (h : X * Xᵀ * X = X) : sch 0 X ≤ 1
-- op_pow_le [DecidableEq n] (X : Matrix n n ℝ) (j : ℕ) : sch 0 (X ^ j) ≤ sch 0 X ^ j
-- op_list_prod_le [DecidableEq n] (L : List (Matrix n n ℝ)) : sch 0 L.prod ≤ (L.map (sch 0)).prod

-- ### Hilbert–Schmidt norm
-- hs_sq (X : Matrix m n ℝ) : sch 2 X ^ 2 = ∑ i, ∑ j, X i j ^ 2
-- hs_eq (X : Matrix m n ℝ) : sch 2 X = √(∑ i, ∑ j, X i j ^ 2)
-- hs_eq_l2 (X : Matrix m n ℝ) : sch 2 X = l2 fun e : m × n => X e.1 e.2
-- hs_sq_trace (X : Matrix m n ℝ) : sch 2 X ^ 2 = (Xᵀ * X).trace
-- hs_mono {X Y : Matrix m n ℝ} (h : ∀ i j, |X i j| ≤ |Y i j|) : sch 2 X ≤ sch 2 Y
-- Any rearrangement of the nonzero entries; `g` undoes `f`.
-- hs_le_of_map {X : Matrix m n ℝ} {Y : Matrix k l ℝ} (f : m → n → k × l) (g : k → l → m × n)
--     (h : ∀ i j, X i j ≠ 0 → g (f i j).1 (f i j).2 = (i, j) ∧ |X i j| ≤ |Y (f i j).1 (f i j).2|) : sch 2 X ≤ sch 2 Y
-- hs_congr {X : Matrix m n ℝ} {Y : Matrix k l ℝ} (e : m × n ≃ k × l) (h : ∀ i j, X i j = Y (e (i, j)).1 (e (i, j)).2) :
--     sch 2 X = sch 2 Y
-- @[simp] hs_flat2 (A : Matrix m (k × l) ℝ) : sch 2 (flat2 A) = sch 2 A
-- @[simp] hs_flat3 (A : Matrix m (k × l) ℝ) : sch 2 (flat3 A) = sch 2 A
-- abs_sum_mul_le_hs (X Y : Matrix m n ℝ) : |∑ i, ∑ j, X i j * Y i j| ≤ sch 2 X * sch 2 Y

-- ### Reindexing
-- sch_le_of_injOn {X : Matrix m n ℝ} {Y : Matrix k l ℝ} (P : m → Prop) (Q : n → Prop) (f : m → k) (g : n → l)
--     (hf : ∀ i i', P i → P i' → f i = f i' → i = i') (hg : ∀ j j', Q j → Q j' → g j = g j' → j = j')
--     (h : ∀ i j, P i → Q j → X i j = Y (f i) (g j)) (h0 : ∀ i j, X i j ≠ 0 → P i ∧ Q j) : sch p X ≤ sch p Y
-- sch_submatrix_le (p : ℕ) (X : Matrix m n ℝ) {f : k → m} {g : l → n} (hf : Injective f) (hg : Injective g) :
--     sch p (X.submatrix f g) ≤ sch p X
-- sch_submatrix_eq (p : ℕ) (X : Matrix m n ℝ) {f : k → m} {g : l → n} (hf : Injective f) (hg : Injective g)
--     (h : ∀ i j, X i j ≠ 0 → (∃ a, f a = i) ∧ ∃ b, g b = j) : sch p (X.submatrix f g) = sch p X
-- @[simp] sch_submatrix_equiv (p : ℕ) (X : Matrix m n ℝ) (f : k ≃ m) (g : l ≃ n) : sch p (X.submatrix f g) = sch p X
-- sch_congr {X : Matrix m n ℝ} {Y : Matrix k l ℝ} (f : m ≃ k) (g : n ≃ l) (h : ∀ i j, X i j = Y (f i) (g j)) :
--     sch p X = sch p Y
-- sch_blk_le (p : ℕ) (P : m → Prop) (Q : n → Prop) (X : Matrix m n ℝ) : sch p (blk P Q X) ≤ sch p X
-- sch_blk_mono (p : ℕ) {P P' : m → Prop} {Q Q' : n → Prop} (X : Matrix m n ℝ) (hP : ∀ i, P i → P' i) (hQ : ∀ j, Q j → Q' j) :
--     sch p (blk P Q X) ≤ sch p (blk P' Q' X)

-- ### Exact values
-- sch_gram (p q : ℕ) (X : Matrix m n ℝ) (h : q = 2 * p := by omega) : sch p (Xᵀ * X) = sch q X ^ 2
-- sch_gramT (p q : ℕ) (X : Matrix m n ℝ) (h : q = 2 * p := by omega) : sch p (X * Xᵀ) = sch q X ^ 2
-- sch_cube (p q : ℕ) (X : Matrix m n ℝ) (h : q = 3 * p := by omega) : sch p (X * Xᵀ * X) = sch q X ^ 3
-- sch_pow_eq_trace [DecidableEq n] (q j : ℕ) (X : Matrix m n ℝ) (h : q = 2 * j ∧ j ≠ 0 := by omega) :
--     sch q X ^ q = ((Xᵀ * X) ^ j).trace
-- sch_diagonal_pow [DecidableEq n] (p : ℕ) (d : n → ℝ) (hp : p ≠ 0 := by omega) : sch p (diagonal d) ^ p = ∑ i, |d i| ^ p
-- sch_kron (p : ℕ) (X : Matrix m n ℝ) (Y : Matrix k l ℝ) : sch p (X ⊗ₖ Y) = sch p X * sch p Y
-- op_one_kron_le [DecidableEq k] (X : Matrix m n ℝ) : sch 0 ((1 : Matrix k k ℝ) ⊗ₖ X) ≤ sch 0 X
-- op_kron_one_le [DecidableEq k] (X : Matrix m n ℝ) : sch 0 (X ⊗ₖ (1 : Matrix k k ℝ)) ≤ sch 0 X
-- sch_vecMulVec (p : ℕ) (u : m → ℝ) (v : n → ℝ) : sch p (vecMulVec u v) = l2 u * l2 v
-- sch_of_row (p : ℕ) {X : Matrix m n ℝ} (o : m) (h : ∀ i j, X i j ≠ 0 → i = o) : sch p X = l2 (X o)
-- sch_of_col (p : ℕ) {X : Matrix m n ℝ} (o : n) (h : ∀ i j, X i j ≠ 0 → j = o) : sch p X = l2 (X · o)

-- ### Quadratic forms
-- sch_sq_le_of_quad (q p : ℕ) {X : Matrix m n ℝ} {G : Matrix n n ℝ} (h : ∀ v, l2 (X *ᵥ v) ^ 2 ≤ v ⬝ᵥ G *ᵥ v)
--     (hq : q = 2 * p := by omega) : sch q X ^ 2 ≤ sch p G
-- sch_le_of_l2 (p : ℕ) {X : Matrix m n ℝ} {Y : Matrix k n ℝ} (h : ∀ v, l2 (X *ᵥ v) ≤ l2 (Y *ᵥ v)) : sch p X ≤ sch p Y
-- sch_eq_of_gram (p : ℕ) {X : Matrix m n ℝ} {Y : Matrix k n ℝ} (h : Xᵀ * X = Yᵀ * Y) : sch p X = sch p Y
-- For instance if the `Y a` are the groups of rows of `X`.
-- sch_sq_le_sum (p : ℕ) {X : Matrix m n ℝ} {s : Finset ι} {Y : ι → Matrix k n ℝ}
--     (h : ∀ v, l2 (X *ᵥ v) ^ 2 ≤ ∑ a ∈ s, l2 (Y a *ᵥ v) ^ 2) (hp : p ≠ 1 := by omega) : sch p X ^ 2 ≤ ∑ a ∈ s, sch p (Y a) ^ 2
-- sum_sch_pow_le (p : ℕ) {X : Matrix m n ℝ} {s : Finset ι} {Y : ι → Matrix k n ℝ}
--     (h : ∀ v, ∑ a ∈ s, l2 (Y a *ᵥ v) ^ 2 ≤ l2 (X *ᵥ v) ^ 2) (hp : 2 ≤ p := by omega) : ∑ a ∈ s, sch p (Y a) ^ p ≤ sch p X ^ p
-- sch_sum_sq_le (p : ℕ) {s : Finset ι} {X : ι → Matrix m n ℝ} (h : ∀ a ∈ s, ∀ b ∈ s, a ≠ b → (X a)ᵀ * X b = 0)
--     (hp : p ≠ 1 := by omega) : sch p (∑ a ∈ s, X a) ^ 2 ≤ ∑ a ∈ s, sch p (X a) ^ 2
-- sch_add_sq_le (p : ℕ) {X Y : Matrix m n ℝ} (h : Xᵀ * Y = 0 ∨ X * Yᵀ = 0) (hp : p ≠ 1 := by omega) :
--     sch p (X + Y) ^ 2 ≤ sch p X ^ 2 + sch p Y ^ 2
-- sch_fromRows_sq_le (p : ℕ) (X : Matrix m n ℝ) (Y : Matrix k n ℝ) (hp : p ≠ 1 := by omega) :
--     sch p (fromRows X Y) ^ 2 ≤ sch p X ^ 2 + sch p Y ^ 2
-- sch_fromCols_sq_le (p : ℕ) (X : Matrix m n ℝ) (Y : Matrix m k ℝ) (hp : p ≠ 1 := by omega) :
--     sch p (fromCols X Y) ^ 2 ≤ sch p X ^ 2 + sch p Y ^ 2
-- A matrix applied to the third (second) leg of a three-leg tensor.
-- sch_mul_one_kron_le [DecidableEq k] (p : ℕ) {A : Matrix m (k × l) ℝ} (Y : Matrix l n ℝ) (h1 : sch 0 A ≤ c)
--     (h2 : sch 0 (flat3 A) ≤ c) (hp : p ≠ 1 := by omega) : sch p (A * ((1 : Matrix k k ℝ) ⊗ₖ Y)) ≤ c * sch p Y
-- sch_mul_kron_one_le [DecidableEq l] (p : ℕ) {A : Matrix m (k × l) ℝ} (Y : Matrix k n ℝ) (h1 : sch 0 A ≤ c)
--     (h2 : sch 0 (flat2 A) ≤ c) (hp : p ≠ 1 := by omega) : sch p (A * (Y ⊗ₖ (1 : Matrix l l ℝ))) ≤ c * sch p Y
-- exists_balanced (X : Matrix m n ℝ) : ∃ (A : Matrix m n ℝ) (B : Matrix n n ℝ),
--     A * Bᵀ = X ∧ Aᵀ * A = Bᵀ * B ∧ ∀ p, sch (2 * p) A ^ 2 = sch p X

-- ### Block majorants. The labels `f`, `g` take values in any finsets, such as `range (nCls + 1)` or its square.
-- section finsets
-- variable (X : Matrix m n ℝ) (f : m → ι) (g : n → κ) (s : Finset ι) (t : Finset κ)

-- hs_sq_eq_sum_blk (h : ∀ i j, X i j ≠ 0 → f i ∈ s ∧ g j ∈ t) :
--     sch 2 X ^ 2 = ∑ a ∈ s, ∑ b ∈ t, sch 2 (blk (f · = a) (g · = b) X) ^ 2
-- sch_sq_le_sum_blk (p : ℕ) (h : ∀ i j, X i j ≠ 0 → f i ∈ s ∧ g j ∈ t) (hp : p ≠ 1 := by omega) :
--     sch p X ^ 2 ≤ ∑ a ∈ s, ∑ b ∈ t, sch p (blk (f · = a) (g · = b) X) ^ 2
-- Norm compression.
-- sch_le_compress (p : ℕ) (M : ι → κ → ℝ) (h : ∀ i j, X i j ≠ 0 → f i ∈ s ∧ g j ∈ t)
--     (hM : ∀ a ∈ s, ∀ b ∈ t, sch p (blk (f · = a) (g · = b) X) ≤ M a b) (hp : p % 2 = 0 := by omega) :
--     sch p X ≤ sch p (of fun (a : s) (b : t) => M a b)
-- op_le_schur_blk (M : ι → κ → ℝ) (u : ι → ℝ) (v : κ → ℝ) (h : ∀ i j, X i j ≠ 0 → f i ∈ s ∧ g j ∈ t)
--     (hM : ∀ a ∈ s, ∀ b ∈ t, sch 0 (blk (f · = a) (g · = b) X) ≤ M a b) (hc : 0 ≤ c) (hv : ∀ b ∈ t, 0 < v b)
--     (h1 : ∀ a ∈ s, ∑ b ∈ t, M a b * v b ≤ u a) (h2 : ∀ b ∈ t, ∑ a ∈ s, M a b * u a ≤ c ^ 2 * v b) : sch 0 X ≤ c
-- end finsets

-- sch_le_of_abs_le (p : ℕ) {X M : Matrix m n ℝ} (h : ∀ i j, |X i j| ≤ M i j) (hp : p % 2 = 0 := by omega) : sch p X ≤ sch p M
-- op_le_of_blockDiag {X : Matrix m n ℝ} (f : m → ι) (g : n → ι) (hc : 0 ≤ c) (h0 : ∀ i j, X i j ≠ 0 → f i = g j)
--     (h : ∀ a, sch 0 (blk (f · = a) (g · = a) X) ≤ c) : sch 0 X ≤ c
-- Pinching.
-- sum_sch_blk_pow_le (p : ℕ) (X : Matrix m n ℝ) (f : m → ι) (g : n → ι) (s : Finset ι) (hp : 2 ≤ p := by omega) :
--     ∑ a ∈ s, sch p (blk (f · = a) (g · = a) X) ^ p ≤ sch p X ^ p

-- The same as a calculus, for labels in finite types.
-- namespace BlkLe
-- variable {α β γ δ : Type} {f : m → α} {g : n → β} {e : k → γ} {d : l → δ} {X Y : Matrix m n ℝ} {M N : Matrix α β ℝ}

-- nonneg (h : BlkLe p f g X M) (a : α) (b : β) : 0 ≤ M a b
-- mono (h : BlkLe p f g X M) (hM : ∀ a b, M a b ≤ N a b) : BlkLe p f g X N
-- anti (h : BlkLe p f g X M) (q : ℕ) (hq : (q : ℝ)⁻¹ ≤ (p : ℝ)⁻¹ := by norm_num) : BlkLe q f g X M
-- zero : BlkLe p f g 0 0
-- one [DecidableEq m] [DecidableEq α] : BlkLe 0 f f 1 1
-- add (hX : BlkLe p f g X M) (hY : BlkLe p f g Y N) : BlkLe p f g (X + Y) (M + N)
-- neg (h : BlkLe p f g X M) : BlkLe p f g (-X) M
-- sub (hX : BlkLe p f g X M) (hY : BlkLe p f g Y N) : BlkLe p f g (X - Y) (M + N)
-- smul (h : BlkLe p f g X M) (t : ℝ) : BlkLe p f g (t • X) (|t| • M)
-- sum {s : Finset ι} {X : ι → Matrix m n ℝ} {M : ι → Matrix α β ℝ} (h : ∀ a ∈ s, BlkLe p f g (X a) (M a)) :
--     BlkLe p f g (∑ a ∈ s, X a) (∑ a ∈ s, M a)
-- weight (h : BlkLe p f g X M) (w : α → β → ℝ) :
--     BlkLe p f g (of fun i j => w (f i) (g j) * X i j) (of fun a b => |w a b| * M a b)
-- transpose (h : BlkLe p f g X M) : BlkLe p g f Xᵀ Mᵀ
-- mul [Fintype β] {Y : Matrix n k ℝ} {N : Matrix β γ ℝ} (hX : BlkLe p f g X M) (hY : BlkLe q g e Y N)
--     (h : (r : ℝ)⁻¹ ≤ (p : ℝ)⁻¹ + (q : ℝ)⁻¹ := by norm_num) : BlkLe r f e (X * Y) (M * N)
-- kron {Y : Matrix k l ℝ} {N : Matrix γ δ ℝ} (hX : BlkLe p f g X M) (hY : BlkLe p e d Y N) :
--     BlkLe p (Prod.map f e) (Prod.map g d) (X ⊗ₖ Y) (M ⊗ₖ N)
-- sch_le [Fintype α] [Fintype β] (h : BlkLe p f g X M) (hp : p % 2 = 0 := by omega) : sch p X ≤ sch p M
-- end BlkLe
-- end norms

-- ### Families
-- section algebra
-- variable {Ω m n k l ι : Type} [Fintype Ω] (X X' : Matrix Ω m ℝ) (Y Y' : Matrix Ω n ℝ) (Z : Matrix Ω k ℝ)

-- @[simp] zero_pmul : pmul (0 : Matrix Ω m ℝ) Y = 0
-- @[simp] pmul_zero : pmul X (0 : Matrix Ω n ℝ) = 0
-- add_pmul : pmul (X + X') Y = pmul X Y + pmul X' Y
-- pmul_add : pmul X (Y + Y') = pmul X Y + pmul X Y'
-- sub_pmul : pmul (X - X') Y = pmul X Y - pmul X' Y
-- pmul_sub : pmul X (Y - Y') = pmul X Y - pmul X Y'
-- smul_pmul (t : ℝ) : pmul (t • X) Y = t • pmul X Y
-- pmul_smul (t : ℝ) : pmul X (t • Y) = t • pmul X Y
-- pmul_mul [Fintype m] [Fintype n] (A : Matrix m k ℝ) (B : Matrix n l ℝ) : pmul (X * A) (Y * B) = pmul X Y * (A ⊗ₖ B)
-- pmul_blk (P : m → Prop) (Q : n → Prop) :
--     pmul (blk (fun _ => True) P X) (blk (fun _ => True) Q Y) = blk (fun _ => True) (fun r => P r.1 ∧ Q r.2) (pmul X Y)
-- tri_apply (a : m) (r : n × k) : (Xᵀ * pmul Y Z) a r = √(Fintype.card Ω) * ∑ ξ, X ξ a * Y ξ r.1 * Z ξ r.2
-- flat2_tri : flat2 (Xᵀ * pmul Y Z) = Yᵀ * pmul X Z
-- flat3_tri : flat3 (Xᵀ * pmul Y Z) = Zᵀ * pmul X Y
-- sym3_vertex : Sym3 (vertex X)
-- end algebra

-- section families
-- variable {Ω m n k : Type} [Fintype Ω] [Fintype m] [Fintype n] [Fintype k] {X X' : Matrix Ω m ℝ} {Y : Matrix Ω n ℝ} {a b : ℝ}

-- supLe_iff : SupLe X a ↔ 0 ≤ a ∧ ∀ ξ, √(Fintype.card Ω) * l2 (X ξ) ≤ a
-- SupLe.mono (h : SupLe X a) (hab : a ≤ b) : SupLe X b
-- SupLe.zero : SupLe (0 : Matrix Ω m ℝ) 0
-- SupLe.add (h : SupLe X a) (h' : SupLe X' b) : SupLe (X + X') (a + b)
-- SupLe.smul (h : SupLe X a) (t : ℝ) : SupLe (t • X) (|t| * a)
-- SupLe.neg (h : SupLe X a) : SupLe (-X) a
-- SupLe.sub (h : SupLe X a) (h' : SupLe X' b) : SupLe (X - X') (a + b)
-- SupLe.mul (h : SupLe X a) {A : Matrix m n ℝ} (hA : sch 0 A ≤ b) : SupLe (X * A) (a * b)
-- SupLe.blk (h : SupLe X a) (P : Ω → Prop) (Q : m → Prop) : SupLe (blk P Q X) a
-- SupLe.pmul (h : SupLe X a) (h' : SupLe Y b) : SupLe (pmul X Y) (a * b)
-- SupLe.hs_le (h : SupLe X a) : sch 2 X ≤ a
-- sch_pmul_comm (p : ℕ) (X : Matrix Ω m ℝ) (Y : Matrix Ω n ℝ) : sch p (pmul X Y) = sch p (pmul Y X)
-- sch_mul_pmul_comm (p : ℕ) (A : Matrix k Ω ℝ) (X : Matrix Ω m ℝ) (Y : Matrix Ω n ℝ) :
--     sch p (A * pmul X Y) = sch p (A * pmul Y X)
-- SupLe.pmul_le (h : SupLe X a) (p : ℕ) (Y : Matrix Ω n ℝ) (hp : p ≠ 1 := by omega) : sch p (pmul X Y) ≤ a * sch p Y
-- SupLe.pmul_le_right (h : SupLe X a) (p : ℕ) (Y : Matrix Ω n ℝ) (hp : p ≠ 1 := by omega) : sch p (pmul Y X) ≤ a * sch p Y
-- Matrix elements of the multiplication by a bounded function.
-- sch_weighted_le (r p q : ℕ) (X : Matrix Ω m ℝ) (Y : Matrix Ω n ℝ) {w : Ω → ℝ} (ha : 0 ≤ a) (hw : ∀ ξ, |w ξ| ≤ a)
--     (h : (r : ℝ)⁻¹ ≤ (p : ℝ)⁻¹ + (q : ℝ)⁻¹ := by norm_num) :
--     sch r (of fun i j => ∑ ξ, X ξ i * w ξ * Y ξ j) ≤ a * sch p X * sch q Y
-- end families

-- end
-- end Kag


end

section -- Thermo.Cyc

/-! Cyclic traces. Owner: helper2. -/
namespace Kag.Thermo
open Matrix Finset

variable {β α : Type} [Fintype β] {W : ℕ} [NeZero W]

theorem trace_ofFn_mul {R : Type} [CommRing R] [DecidableEq β] (n : ℕ) (X : Fin n → Matrix β β R) (Y : Matrix β β R) :
    ((List.ofFn X).prod * Y).trace =
      ∑ h : Fin (n + 1) → β, (∏ i, X i (h i.castSucc) (h i.succ)) * Y (h (Fin.last n)) (h 0) := by
  induction n generalizing Y with
  --> X : Fin 0 → Matrix β β R
  --> ⊢ ((List.ofFn X).prod * Y).trace = ∑ h, (∏ i, X i (h i.castSucc) (h i.succ)) * Y (h (Fin.last 0)) (h 0)
  | zero => simp [trace, ← (Fin.consEquiv fun _ : Fin 1 => β).sum_comp, Fintype.sum_prod_type]
  | succ n ih =>
    --> ih : ∀ (X : Fin n → Matrix β β R) (Y : Matrix β β R), ((List.ofFn X).prod * Y).trace = ∑ h, (∏ i, X i (h i.castSucc) (h i.succ)) * Y (h (Fin.last n)) (h 0)
    --> X : Fin (n + 1) → Matrix β β R
    --> ⊢ ((List.ofFn X).prod * Y).trace = ∑ h, (∏ i, X i (h i.castSucc) (h i.succ)) * Y (h (Fin.last (n + 1))) (h 0)
    rw [List.ofFn_succ, List.prod_cons, mul_assoc, trace_mul_comm, mul_assoc, ih,
      ← (Fin.consEquiv fun _ : Fin (n + 2) => β).sum_comp, Fintype.sum_prod_type_right]
    --> ⊢ ∑ h, (∏ i, X i.succ (h i.castSucc) (h i.succ)) * (Y * X 0) (h (Fin.last n)) (h 0) = ∑ y, ∑ x, (∏ i, X i ((Fin.consEquiv fun x => β) (x, y) i.castSucc) ((Fin.consEquiv fun x => β) (x, y) i.succ)) * Y ((Fin.consEquiv fun x => β) (x, y) (Fin.last (n + 1))) ((Fin.consEquiv fun x => β) (x, y) 0)
    refine sum_congr rfl fun h _ => ?_
    --> h : Fin (n + 1) → β;  x✝ : h ∈ univ
    --> ⊢ … = ∑ x, (∏ i, X i ((Fin.consEquiv fun x => β) (x, h) i.castSucc) ((Fin.consEquiv fun x => β) (x, h) i.succ)) * Y ((Fin.consEquiv fun x => β) (x, h) (Fin.last (n + 1))) ((Fin.consEquiv fun x => β) (x, h) 0)
    rw [mul_apply, Finset.mul_sum]
    --> ⊢ ∑ i, … * (Y (h (Fin.last n)) i * X 0 i (h 0)) = …
    refine sum_congr rfl fun a _ => ?_
    --> a : β;  x✝ : a ∈ univ
    --> ⊢ … * (Y (h (Fin.last n)) a * X 0 a (h 0)) = (∏ i, X i ((Fin.consEquiv fun x => β) (a, h) i.castSucc) ((Fin.consEquiv fun x => β) (a, h) i.succ)) * Y ((Fin.consEquiv fun x => β) (a, h) (Fin.last (n + 1))) ((Fin.consEquiv fun x => β) (a, h) 0)
    simp only [Fin.consEquiv_apply, Fin.prod_univ_succ, Fin.castSucc_zero, Fin.cons_zero, Fin.cons_succ,
      ← Fin.succ_castSucc, ← Fin.succ_last]
    --> ⊢ … = (X 0 a (h 0) * ∏ i, X i.succ (h i.castSucc) (h i.succ)) * Y (h (Fin.last n)) a
    ring

theorem trace_ofFn {R : Type} [CommRing R] [DecidableEq β] {n : ℕ} (X : Fin (n + 1) → Matrix β β R) :
    (List.ofFn X).prod.trace = ∑ h : Fin (n + 1) → β, ∏ i, X i (h i) (h (i + 1)) := by
  rw [List.ofFn_succ', List.prod_concat, trace_ofFn_mul]
  --> ⊢ ∑ h, (∏ i, X i.castSucc (h i.castSucc) (h i.succ)) * X (Fin.last n) (h (Fin.last n)) (h 0) = ∑ h, ∏ i, X i (h i) (h (i + 1))
  simp [Fin.prod_univ_castSucc]

theorem cyc_eq_ofFn [DecidableEq β] {n : ℕ} (X : Fin (n + 1) → Matrix β β ℝ) :
    cyc (W := n + 1) X = (List.ofFn X).prod.trace := (trace_ofFn X).symm

theorem cyc_eq_range [DecidableEq β] (X : ZMod W → Matrix β β ℝ) :
    cyc X = ((List.range W).map fun i : ℕ => X i).prod.trace := by
  obtain ⟨n, rfl⟩ := Nat.exists_eq_succ_of_ne_zero (NeZero.ne W)
  have : (List.range (n + 1)).map (fun i : ℕ => X i) = List.ofFn fun i : Fin (n + 1) => X i.1 :=
    List.ext_getElem (by simp) fun i _ _ => by rw [List.getElem_ofFn, List.getElem_map, List.getElem_range]
  rw [this, ← cyc_eq_ofFn]
  exact congrArg cyc (funext fun i => congrArg X (ZMod.natCast_zmod_val i).symm)

theorem trace_pow_eq {R : Type} [CommRing R] [DecidableEq β] (X : Matrix β β R) :
    (X ^ W).trace = ∑ h : ZMod W → β, ∏ i, X (h i) (h (i + 1)) := by
  obtain ⟨n, rfl⟩ := Nat.exists_eq_succ_of_ne_zero (NeZero.ne W)
  --> n : ℕ  ⊢ (X ^ n.succ).trace = ∑ h, ∏ i, X (h i) (h (i + 1))
  rw [← List.prod_replicate, ← List.ofFn_const]
  --> ⊢ (List.ofFn fun x => X).prod.trace = ∑ h, ∏ i, X (h i) (h (i + 1))
  exact trace_ofFn _

theorem cyc_const [DecidableEq β] (X : Matrix β β ℝ) : cyc (fun _ : ZMod W => X) = (X ^ W).trace := (trace_pow_eq X).symm

theorem cyc_rot (X : ZMod W → Matrix β β ℝ) (k : ZMod W) : cyc (fun i => X (i + k)) = cyc X := by
  refine Fintype.sum_equiv ((Equiv.addRight k).arrowCongr (.refl β)) _ _ fun h => Fintype.prod_equiv (Equiv.addRight k) _ _ fun i => ?_
  --> h : ZMod W → β;  i : ZMod W
  --> ⊢ (fun i => X (i + k)) i (h i) (h (i + 1)) = X ((Equiv.addRight k) i) ((Equiv.arrowCongr (Equiv.addRight k) (Equiv.refl β)) h ((Equiv.addRight k) i)) ((Equiv.arrowCongr (Equiv.addRight k) (Equiv.refl β)) h ((Equiv.addRight k) i + 1))
  simp [add_right_comm i k 1]

theorem cyc_rev (X : ZMod W → Matrix β β ℝ) : cyc (fun i => (X (-i))ᵀ) = cyc X := by
  refine Fintype.sum_equiv ((Equiv.subLeft 1).arrowCongr (.refl β)) _ _ fun h => Fintype.prod_equiv (Equiv.neg _) _ _ fun i => ?_
  --> h : ZMod W → β;  i : ZMod W
  --> ⊢ (fun i => (X (-i))ᵀ) i (h i) (h (i + 1)) = X ((Equiv.neg (ZMod W)) i) (((Equiv.subLeft 1).arrowCongr (Equiv.refl β)) h ((Equiv.neg (ZMod W)) i)) (((Equiv.subLeft 1).arrowCongr (Equiv.refl β)) h ((Equiv.neg (ZMod W)) i + 1))
  simp

theorem cyc_sum [Fintype α] (X : ZMod W → α → Matrix β β ℝ) :
    cyc (fun i => ∑ a, X i a) = ∑ a : ZMod W → α, cyc fun i => X i (a i) := by
  simp only [cyc, Matrix.sum_apply, Fintype.prod_sum]
  --> ⊢ ∑ x, ∑ x_1, ∏ i, X i (x_1 i) (x i) (x (i + 1)) = ∑ a, ∑ x, ∏ x_1, X x_1 (a x_1) (x x_1) (x (x_1 + 1))
  exact sum_comm

theorem cyc_smul (c : ZMod W → ℝ) (X : ZMod W → Matrix β β ℝ) : cyc (fun i => c i • X i) = (∏ i, c i) * cyc X := by
  simp [cyc, prod_mul_distrib, Finset.mul_sum]

open Kronecker in
theorem cyc_kron [Fintype α] (X : ZMod W → Matrix α α ℝ) (Y : ZMod W → Matrix β β ℝ) :
    cyc (fun i => X i ⊗ₖ Y i) = cyc X * cyc Y := by
  simp only [cyc, sum_mul_sum, ← Fintype.sum_prod_type', ← prod_mul_distrib]
  --> ⊢ ∑ x, ∏ x_1, kroneckerMap (fun x1 x2 => x1 * x2) (X x_1) (Y x_1) (x x_1) (x (x_1 + 1)) = ∑ x, ∏ x_1, X x_1 (x.1 x_1) (x.1 (x_1 + 1)) * Y x_1 (x.2 x_1) (x.2 (x_1 + 1))
  exact Fintype.sum_equiv (Equiv.arrowProdEquivProdArrow _ _ _) _ _ fun _ => rfl

theorem cyc_mul_eq [Fintype α] (X : ZMod W → Matrix β α ℝ) (Y : ZMod W → Matrix α β ℝ) :
    cyc (fun i => X i * Y i) = ∑ h : ZMod W → β, ∑ e : ZMod W → α, (∏ i, X i (h i) (e i)) * ∏ i, Y i (e i) (h (i + 1)) := by
  simp only [cyc, mul_apply, Fintype.prod_sum, prod_mul_distrib]

theorem cyc_mul_comm [Fintype α] (X : ZMod W → Matrix β α ℝ) (Y : ZMod W → Matrix α β ℝ) :
    cyc (fun i => X i * Y i) = cyc fun i => Y i * X (i + 1) := by
  rw [cyc_mul_eq, cyc_mul_eq, sum_comm]
  --> ⊢ ∑ y, ∑ x, (∏ i, X i (x i) (y i)) * ∏ i, Y i (y i) (x (i + 1)) = ∑ h, ∑ e, (∏ i, Y i (h i) (e i)) * ∏ i, X (i + 1) (e i) (h (i + 1))
  refine sum_congr rfl fun e _ => Fintype.sum_equiv ((Equiv.addRight 1).symm.arrowCongr (.refl β)) _ _ fun h => ?_
  --> e : ZMod W → α;  x✝ : e ∈ univ;  h : ZMod W → β
  --> ⊢ (∏ i, X i (h i) (e i)) * ∏ i, Y i (e i) (h (i + 1)) = (∏ i, Y i (e i) (((Equiv.symm (Equiv.addRight 1)).arrowCongr (Equiv.refl β)) h i)) * ∏ i, X (i + 1) (((Equiv.symm (Equiv.addRight 1)).arrowCongr (Equiv.refl β)) h i) (e (i + 1))
  rw [mul_comm, ← Equiv.prod_comp (Equiv.addRight 1) fun i => X i (h i) (e i)]
  --> ⊢ (∏ i, Y i (e i) (h (i + 1))) * ∏ i, X ((Equiv.addRight 1) i) (h ((Equiv.addRight 1) i)) (e ((Equiv.addRight 1) i)) = …
  rfl

end Kag.Thermo

end

section -- Thermo.Ring


/-! The operator norm of a ring of cells. A cell has rows (left, top) and columns (right, bottom). -/
namespace Kag.Thermo
open Matrix Finset Kronecker
noncomputable section

variable {α α' β γ δ : Type} [Fintype α] [Fintype α'] [Fintype β] [Fintype γ] [Fintype δ] {W : ℕ} [NeZero W]

def sl (G : Matrix (β × α) (γ × α) ℝ) (t b : α) : Matrix β γ ℝ := of fun l r => G (l, t) (r, b)

def ringT (G : ZMod W → Matrix (β × α) (β × α) ℝ) : Matrix (ZMod W → α) (ZMod W → α) ℝ :=
  of fun t b => cyc fun i => sl (G i) (t i) (b i)

def link (X : Matrix (β × α) (γ × α) ℝ) (Y : Matrix (γ × α') (δ × α') ℝ) : Matrix (β × α × α') (δ × α × α') ℝ :=
  of fun r c => (sl X r.2.1 c.2.1 * sl Y r.2.2 c.2.2) r.1 c.1

theorem op_link_le {X : Matrix (β × α) (γ × α) ℝ} {Y : Matrix (γ × α') (δ × α') ℝ} {a b : ℝ} (hX : sch 0 X ≤ a)
    (hY : sch 0 Y ≤ b) : sch 0 (link X Y) ≤ a * b := by
  classical
  let e (β : Type) : β × α × α' ≃ (β × α) × α' := ⟨fun r => ((r.1, r.2.1), r.2.2), fun r => (r.1.1, r.1.2, r.2), fun _ => rfl, fun _ => rfl⟩
  let f (β : Type) : β × α × α' ≃ (β × α') × α := ⟨fun r => ((r.1, r.2.2), r.2.1), fun r => (r.1.1, r.2, r.1.2), fun _ => rfl, fun _ => rfl⟩
  have : link X Y = (X ⊗ₖ 1).submatrix (e _) (e _) * (Y ⊗ₖ 1).submatrix (f _) (f _) := by
    ext; /-> i✝ : β × α × α';  j✝ : δ × α × α'  ⊢ link X Y i✝ j✝ = (… * …) i✝ j✝ -/ simp [link, mul_apply, Fintype.sum_prod_type, e, f, one_apply, sl]
  --> this : link X Y = (kroneckerMap (fun x1 x2 => x1 * x2) X 1).submatrix ⇑(e β) ⇑(e γ) * (kroneckerMap (fun x1 x2 => x1 * x2) Y 1).submatrix ⇑(f γ) ⇑(f δ)
  rw [this]
  --> ⊢ sch 0 ((kroneckerMap (fun x1 x2 => x1 * x2) X 1).submatrix ⇑(e β) ⇑(e γ) * (kroneckerMap (fun x1 x2 => x1 * x2) Y 1).submatrix ⇑(f γ) ⇑(f δ)) ≤ a * b
  refine sch_mul_le' (p := 0) (q := 0) ?_ ?_ <;> grw [sch_submatrix_equiv, op_kron_one_le] <;> assumption

def chain [DecidableEq β] {n : ℕ} (G : Fin n → Matrix (β × α) (β × α) ℝ) : Matrix (β × (Fin n → α)) (β × (Fin n → α)) ℝ :=
  of fun r c => (List.ofFn fun i => sl (G i) (r.2 i) (c.2 i)).prod r.1 c.1

theorem op_chain_le [DecidableEq β] {n : ℕ} (G : Fin n → Matrix (β × α) (β × α) ℝ) : sch 0 (chain G) ≤ ∏ i, sch 0 (G i) := by
  classical
  induction n with
  --> G : Fin 0 → Matrix (β × α) (β × α) ℝ
  | zero => exact le_of_eq_of_le (congrArg _ (by ext; simp [chain, one_apply, Prod.ext_iff, eq_iff_true_of_subsingleton])) op_one_le
  | succ n ih =>
    --> ih : ∀ (G : Fin n → Matrix (β × α) (β × α) ℝ), sch 0 (chain G) ≤ ∏ i, sch 0 (G i)
    --> G : Fin (n + 1) → Matrix (β × α) (β × α) ℝ
    let e := (Equiv.refl β).prodCongr (Fin.consEquiv fun _ : Fin (n + 1) => α).symm
    rw [Fin.prod_univ_succ]
    --> ⊢ sch 0 (chain G) ≤ sch 0 (G 0) * ∏ i, sch 0 (G i.succ)
    refine (sch_congr e e fun r c => ?_).trans_le (op_link_le le_rfl (ih _))
    --> r c : β × (Fin (n + 1) → α)  ⊢ chain G r c = link (G 0) (chain fun i => G i.succ) (e r) (e c)
    rw [chain, of_apply, List.ofFn_succ]; /-> ⊢ (sl (G 0) (r.2 0) (c.2 0) :: List.ofFn fun i => sl (G i.succ) (r.2 i.succ) (c.2 i.succ)).prod r.1 c.1 = … -/ rfl

theorem op_trace3_le (X Y : Matrix (β × α) (β × α) ℝ) (Z : Matrix (β × α') (β × α') ℝ) :
    sch 0 (of fun t b : α × α × α' => (sl X t.1 b.1 * (sl Y t.2.1 b.2.1 * sl Z t.2.2 b.2.2)).trace) ≤ sch 2 Y * sch 0 Z * sch 2 X := by
  classical
  let f : (β × β) × α' ≃ (β × α') × β := ⟨fun r => ((r.1.1, r.2), r.1.2), fun r => ((r.1.1, r.2), r.1.2), fun _ => rfl, fun _ => rfl⟩
  let e : α × α × α' ≃ Unit × (α × α') × α := ⟨fun r => ((), r.2, r.1), fun r => r.2.swap, fun _ => rfl, fun _ => rfl⟩
  have hY : sch 0 (of fun (r : Unit × α) (c : (β × β) × α) => Y (c.1.2, r.2) (c.1.1, c.2)) ≤ sch 2 Y := (op_le_sch 2 _).trans <|
    hs_le_of_map (fun r c => ((c.1.2, r.2), c.1.1, c.2)) (fun r c => (((), r.2), (c.1, r.1), c.2)) fun _ _ _ => ⟨rfl, le_rfl⟩
  have hX : sch 0 (of fun (r : (β × β) × α) (c : Unit × α) => X (r.1.1, r.2) (r.1.2, c.2)) ≤ sch 2 X := (op_le_sch 2 _).trans <|
    hs_le_of_map (fun r c => ((r.1.1, r.2), r.1.2, c.2)) (fun r c => (((r.1, c.1), r.2), (), c.2)) fun _ _ _ => ⟨rfl, le_rfl⟩
  refine (sch_congr e e fun t b => ?_).trans_le (op_link_le (op_link_le hY ((sch_submatrix_equiv 0 _ f f).trans_le (op_kron_one_le Z))) hX)
  --> t b : α × α × α'
  --> ⊢ of (fun t b => …) t b = link (link (of fun r c => Y (c.1.2, r.2) (c.1.1, c.2)) ((kroneckerMap (fun x1 x2 => x1 * x2) Z 1).submatrix ⇑f ⇑f)) (of fun r c => X (r.1.1, r.2) (r.1.2, c.2)) (e t) (e b)
  simp [link, trace, mul_apply, Fintype.sum_prod_type, e, f, one_apply, sl, mul_comm (X _ _)]

/-- The `W`-th power of a bound on the Schatten `W`-norm. -/
def wnorm (W : ℕ) (X : Matrix α β ℝ) : ℝ := sch 2 X ^ 2 * sch 0 X ^ (W - 2)

theorem op_ringT_pow_le (hW : 2 ≤ W) (G : ZMod W → Matrix (β × α) (β × α) ℝ) : sch 0 (ringT G) ^ W ≤ ∏ i, wnorm W (G i) := by
  classical
  obtain ⟨e, he⟩ : ∃ e : Fin (W - 2) → ZMod W, ∀ G : ZMod W → Matrix (β × α) (β × α) ℝ,
      sch 0 (ringT G) ≤ sch 2 (G 1) * (∏ i, sch 0 (G (e i))) * sch 2 (G 0) := by
    obtain ⟨n, rfl⟩ := Nat.exists_eq_add_of_le' hW
    --> n : ℕ;  hW : 2 ≤ n + 2;  G : ZMod (n + 2) → Matrix (β × α) (β × α) ℝ
    --> ⊢ ∃ e, ∀ (G : ZMod (n + 2) → Matrix (β × α) (β × α) ℝ), …
    refine ⟨fun i : Fin n => i.succ.succ, fun G => ?_⟩
    --> ⊢ sch 0 (ringT G) ≤ (sch 2 (G 1) * ∏ i, sch 0 (G ((fun i => i.succ.succ) i))) * sch 2 (G 0)
    let e := (Fin.consEquiv fun _ : Fin (n + 2) => α).symm.trans ((Equiv.refl α).prodCongr (Fin.consEquiv fun _ => α).symm)
    grw [← op_chain_le]
    --> ⊢ sch 0 (ringT G) ≤ sch 2 (G 1) * sch 0 (chain fun i => G ((fun i => i.succ.succ) i)) * sch 2 (G 0)
    refine (sch_congr (X := ringT G) e e fun t b => (cyc_eq_ofFn _).trans ?_).trans_le (op_trace3_le _ _ _)
    --> t b : ZMod (n + 2) → α
    --> ⊢ (List.ofFn fun i => sl (G i) (t i) (b i)).prod.trace = of (fun t b => (sl (G 0) t.1 b.1 * (sl (G 1) t.2.1 b.2.1 * sl … t.2.2 b.2.2)).trace) (e t) (e b)
    exact congrArg (fun L : List _ => trace L.prod) (List.ofFn_succ.trans (congrArg _ List.ofFn_succ))
  have rot (k : ZMod W) : sch 0 (ringT G) = sch 0 (ringT fun i => G (i + k)) :=
    let e := (Equiv.addRight k).symm.arrowCongr (.refl α)
    sch_congr e e fun _ _ => (cyc_rot _ k).symm
  have sh (p i) : ∏ k, sch p (G (i + k)) = ∏ k, sch p (G k) := Equiv.prod_comp (Equiv.addLeft i) fun k => sch p (G k)
  have := prod_le_prod (s := univ) (fun _ _ => sch_nonneg _ _) fun k _ => (rot k).trans_le (he _)
  --> this : ∏ i, sch 0 (ringT G) ≤ ∏ i, (sch 2 (G (1 + i)) * ∏ i_1, sch 0 (G (e i_1 + i))) * sch 2 (G (0 + i))
  simp only [prod_mul_distrib, prod_comm (s := (univ : Finset (ZMod W))), sh, prod_const, card_univ, ZMod.card, Fintype.card_fin] at this
  --> this : sch 0 (ringT G) ^ W ≤ (∏ k, sch 2 (G k)) * (∏ k, sch 0 (G k)) ^ (W - 2) * ∏ k, sch 2 (G k)
  simp only [wnorm, prod_mul_distrib, prod_pow]
  --> ⊢ sch 0 (ringT G) ^ W ≤ (∏ x, sch 2 (G x)) ^ 2 * (∏ x, sch 0 (G x)) ^ (W - 2)
  linarith

theorem op_ringT_le (hW : 2 ≤ W) {G : ZMod W → Matrix (β × α) (β × α) ℝ} {m : ZMod W → ℝ} (h0 : ∀ i, 0 ≤ m i)
    (h : ∀ i, wnorm W (G i) ≤ m i ^ W) : sch 0 (ringT G) ≤ ∏ i, m i := by
  refine le_of_pow_le_pow_left₀ (NeZero.ne W) (prod_nonneg fun i _ => h0 i) ((op_ringT_pow_le hW G).trans ?_)
  --> ⊢ ∏ i, wnorm W (G i) ≤ (∏ i, m i) ^ W
  rw [← prod_pow]
  --> ⊢ ∏ i, wnorm W (G i) ≤ ∏ x, m x ^ W
  exact prod_le_prod (fun _ _ => by unfold wnorm; positivity) fun i _ => h i

theorem abs_cyc_le (hW : 2 ≤ W) {X : ZMod W → Matrix β β ℝ} {m : ZMod W → ℝ} (h0 : ∀ i, 0 ≤ m i)
    (h : ∀ i, wnorm W (X i) ≤ m i ^ W) : |cyc X| ≤ ∏ i, m i :=
  let e : β × Unit ≃ β := Equiv.prodPUnit β
  (abs_le_sch 0 (ringT fun i => (X i).submatrix e e) default default).trans
    (op_ringT_le hW h0 fun i => by simpa only [wnorm, sch_submatrix_equiv] using h i)

theorem blk_ringT (G : Matrix (β × α) (β × α) ℝ) (f : β → γ) (g : α → δ) (t b : ZMod W → δ) :
    blk (g ∘ · = t) (g ∘ · = b) (ringT fun _ => G) =
      ∑ s : ZMod W → γ, ringT fun i => blk (Prod.map f g · = (s i, t i)) (Prod.map f g · = (s (i + 1), b i)) G := by
  classical
  ext x y
  --> x y : ZMod W → α
  --> ⊢ blk (fun x => g ∘ x = t) (fun x => g ∘ x = b) (ringT fun x => G) x y = (∑ s, …) x y
  simp only [Matrix.sum_apply, ringT, cyc, of_apply, sl, blk_apply, Fintype.prod_ite_zero, Prod.map, Prod.mk.injEq]
  --> ⊢ (if g ∘ x = t ∧ g ∘ y = b then ∑ h, ∏ i, G (h i, x i) (h (i + 1), y i) else 0) = ∑ c, ∑ x_1, if ∀ (i : ZMod W), (f (x_1 i) = c i ∧ g (x i) = t i) ∧ f (x_1 (i + 1)) = c (i + 1) ∧ g (y i) = b i then ∏ i, G (x_1 i, x i) (x_1 (i + 1), y i) else 0
  rw [sum_comm, ite_sum_zero]
  --> ⊢ (∑ x_1, if g ∘ x = t ∧ g ∘ y = b then … else 0) = ∑ y_1, ∑ x_1, if ∀ (i : ZMod W), (f (y_1 i) = x_1 i ∧ g (x i) = t i) ∧ f (y_1 (i + 1)) = x_1 (i + 1) ∧ g (y i) = b i then ∏ i, G (y_1 i, x i) (y_1 (i + 1), y i) else 0
  refine sum_congr rfl fun z _ => ?_
  --> z : ZMod W → β;  x✝ : z ∈ univ
  --> ⊢ (if g ∘ x = t ∧ g ∘ y = b then ∏ i, G (z i, x i) (z (i + 1), y i) else 0) = ∑ x_1, if ∀ (i : ZMod W), (f (z i) = x_1 i ∧ g (x i) = t i) ∧ f (z (i + 1)) = x_1 (i + 1) ∧ g (y i) = b i then ∏ i, G (z i, x i) (z (i + 1), y i) else 0
  rw [Fintype.sum_eq_single (f ∘ z) fun s hs => if_neg fun h => hs (funext fun i => (h i).1.1.symm)]
  --> ⊢ … = if ∀ (i : ZMod W), (f (z i) = (f ∘ z) i ∧ g (x i) = t i) ∧ f (z (i + 1)) = (f ∘ z) (i + 1) ∧ g (y i) = b i then ∏ i, G (z i, x i) (z (i + 1), y i) else 0
  simp [funext_iff, forall_and]

theorem blkLe_ringT (hW : 2 ≤ W) {G : Matrix (β × α) (β × α) ℝ} {m : Matrix (γ × δ) (γ × δ) ℝ} {f : β → γ} {g : α → δ}
    (h : ∀ r c, 0 ≤ m r c ∧ wnorm W (blk (Prod.map f g · = r) (Prod.map f g · = c) G) ≤ m r c ^ W) :
    BlkLe 0 (g ∘ ·) (g ∘ ·) (ringT fun _ : ZMod W => G) (ringT fun _ => m) := fun t b => by
  --> ⊢ sch 0 (blk (fun x => (fun x => g ∘ x) x = t) (fun x => (fun x => g ∘ x) x = b) (ringT fun x => G)) ≤ ringT (fun x => m) t b
  rw [blk_ringT G f]
  --> ⊢ sch 0 (∑ s, ringT fun i => blk (fun x => Prod.map f g x = (s i, t i)) (fun x => Prod.map f g x = (s (i + 1), b i)) G) ≤ ringT (fun x => m) t b
  exact sch_sum_le' fun s _ => op_ringT_le hW (fun _ => (h _ _).1) fun _ => (h _ _).2

theorem sch_pi [DecidableEq γ] (p : ℕ) (X : γ → Matrix α β ℝ) :
    sch p (of fun (r : γ → α) (c : γ → β) => ∏ i, X i (r i) (c i)) = ∏ i, sch p (X i) := by
  have (n) (X : Fin n → Matrix α β ℝ) : sch p (of fun (r : Fin n → α) (c : Fin n → β) => ∏ i, X i (r i) (c i)) = ∏ i, sch p (X i) := by
    induction n with
    --> X : Fin 0 → Matrix α β ℝ
    | zero => rw [sch_of_row p default fun _ _ _ => Subsingleton.elim _ _]; /-> ⊢ l2 (of (fun r c => ∏ i, X i (r i) (c i)) default) = ∏ i, sch p (X i) -/ simp [l2]
    | succ n ih =>
      --> ih : ∀ (X : Fin n → Matrix α β ℝ), sch p (of fun r c => ∏ i, X i (r i) (c i)) = ∏ i, sch p (X i)
      --> X : Fin (n + 1) → Matrix α β ℝ
      rw [Fin.prod_univ_succ, ← ih, ← sch_kron]
      --> ⊢ … = sch p (kroneckerMap (fun x1 x2 => x1 * x2) (X 0) (of fun r c => ∏ i, X i.succ (r i) (c i)))
      exact sch_congr (Fin.consEquiv _).symm (Fin.consEquiv _).symm fun _ _ => Fin.prod_univ_succ _
  let e := Fintype.equivFin γ
  rw [← e.symm.prod_comp, ← this]
  --> ⊢ sch p (of fun r c => ∏ i, X i (r i) (c i)) = sch p (of fun r c => ∏ i, X (e.symm i) (r i) (c i))
  exact sch_congr (e.arrowCongr (.refl _)) (e.arrowCongr (.refl _)) fun _ _ => (e.symm.prod_comp _).symm

end
end Kag.Thermo

end

section -- Thermo.Net



/-! The torus as a brick wall with `2 W` layers, and the finite-size correction. -/
namespace Kag.Thermo
open Matrix Finset
noncomputable section

variable {ι V U R : Type} [Fintype ι] [DecidableEq ι] [Fintype V] [DecidableEq V] [Fintype U] [DecidableEq U] [CommRing R]
  {W H : ℕ} [NeZero W] [NeZero H] {d : ℤ}

abbrev T4 (ι : Type) (R : Type := ℝ) := Matrix (ι × ι) (ι × ι) R

def lay (a b : V → V) (G : V → T4 ι R) : Matrix (V → ι × ι) (V → ι × ι) R :=
  of fun z z' => ∏ p, G p (z p) ((z' (a p)).1, (z' (b p)).2)

def net (a b : V → V) (G : V → T4 ι R) : R := ∑ z : V → ι × ι, ∏ p, G p (z p) ((z (a p)).1, (z (b p)).2)

theorem wnorm_lay (n : ℕ) (a b : V ≃ V) (G : V → T4 ι) : wnorm n (lay a b G) = ∏ p, wnorm n (G p) := by
  have (p : ℕ) : sch p (lay a b G) = ∏ v, sch p (G v) := .trans (sch_congr (.refl _)
    ⟨fun z p => ((z (a p)).1, (z (b p)).2), fun z p => ((z (a.symm p)).1, (z (b.symm p)).2), fun _ => by simp, fun _ => by simp⟩
    fun _ _ => by rfl) (sch_pi p G)
  simp only [wnorm, this, prod_mul_distrib, prod_pow]

theorem net_congr {a b : V → V} {a' b' : U → U} (e : V ≃ U) (h : ∀ p, a' (e p) = e (a p) ∧ b' (e p) = e (b p)) (G : T4 ι R) :
    net a b (fun _ => G) = net a' b' fun _ => G :=
  Fintype.sum_equiv (e.arrowCongr (.refl _)) _ _ fun z => Fintype.prod_equiv e _ _ fun p => by simp [h]

def wire (W : ℕ) (c d : ZMod H) : Equiv.Perm (ZMod W × Bool × ZMod H) where
  toFun p := if p.2.1 then (p.1 + 1, false, p.2.2 + d) else (p.1, true, p.2.2 + c)
  invFun p := if p.2.1 then (p.1, false, p.2.2 - c) else (p.1 - 1, true, p.2.2 - d)
  left_inv := by rintro ⟨_, _ | _, _⟩ <;> simp
  right_inv := by rintro ⟨_, _ | _, _⟩ <;> simp

theorem wire_ne (c d : ZMod H) : ∀ p, wire W c d p ≠ p := by rintro ⟨_, _ | _, _⟩ <;> simp [wire]

def wall (d : ℤ) (W H : ℕ) [NeZero W] [NeZero H] (G : ZMod W × Bool × ZMod H → T4 ι R) : R := net (wire (H := H) W 0 d) (wire (H := H) W (-1) (d - 1)) G

theorem wall_eq (G : ZMod W × Bool × ZMod H → T4 ι R) : wall d W H G = ∑ h : ZMod W → ZMod H → ι × ι, ∏ k,
    (lay (Equiv.addRight 0) (Equiv.addRight (-1)) (fun j => G (k, false, j)) *
      lay (Equiv.addRight (d : ZMod H)) (Equiv.addRight (d - 1 : ZMod H)) fun j => G (k, true, j)) (h k) (h (k + 1)) := by
  simp only [mul_apply, Fintype.prod_sum, ← Fintype.sum_prod_type']
  --> ⊢ wall d W H G = ∑ x, ∏ i, lay (⇑(Equiv.addRight 0)) (⇑(Equiv.addRight (-1))) (fun j => G (i, false, j)) (x.1 i) (x.2 i) * lay (⇑(Equiv.addRight ↑d)) (⇑(Equiv.addRight (↑d - 1))) (fun j => G (i, true, j)) (x.2 i) (x.1 (i + 1))
  refine Fintype.sum_equiv ⟨fun z => (fun k j => z (k, false, j), fun k j => z (k, true, j)),
    fun h p => if p.2.1 then h.2 p.1 p.2.2 else h.1 p.1 p.2.2, fun _ => funext (by rintro ⟨_, _ | _, _⟩ <;> rfl), fun _ => rfl⟩ _ _ fun z => ?_
  --> z : ZMod W × Bool × ZMod H → ι × ι  ⊢ (long)
  simp only [Fintype.prod_prod_type, Fintype.prod_bool]
  exact prod_congr rfl fun _ _ => mul_comm _ _

theorem wnorm_mul_le (hW : 2 ≤ W) {X Y : Matrix V V ℝ} {a b : ℝ} (h0 : 0 ≤ b * a) (hX : wnorm (2 * W) X ≤ a ^ (2 * W))
    (hY : wnorm (2 * W) Y ≤ b ^ (2 * W)) : wnorm W (X * Y) ≤ (b * a) ^ W := by
  unfold wnorm at *
  --> hX : sch 2 X ^ 2 * sch 0 X ^ (2 * W - 2) ≤ a ^ (2 * W)
  --> hY : sch 2 Y ^ 2 * sch 0 Y ^ (2 * W - 2) ≤ b ^ (2 * W)
  --> ⊢ sch 2 (X * Y) ^ 2 * sch 0 (X * Y) ^ (W - 2) ≤ (b * a) ^ W
  have h := mul_le_mul hX hY (by positivity) (le_trans (by positivity) hX)
  --> h : sch 2 X ^ 2 * sch 0 X ^ (2 * W - 2) * (sch 2 Y ^ 2 * sch 0 Y ^ (2 * W - 2)) ≤ a ^ (2 * W) * b ^ (2 * W)
  obtain ⟨n, rfl⟩ := Nat.exists_eq_add_of_le' hW
  --> n : ℕ;  hW : 2 ≤ n + 2;  hX : sch 2 X ^ 2 * sch 0 X ^ (2 * (n + 2) - 2) ≤ a ^ (2 * (n + 2))
  --> hY : sch 2 Y ^ 2 * sch 0 Y ^ (2 * (n + 2) - 2) ≤ b ^ (2 * (n + 2))
  --> h : sch 2 X ^ 2 * sch 0 X ^ (2 * (n + 2) - 2) * (sch 2 Y ^ 2 * sch 0 Y ^ (2 * (n + 2) - 2)) ≤ a ^ (2 * (n + 2)) * b ^ (2 * (n + 2))
  --> ⊢ sch 2 (X * Y) ^ 2 * sch 0 (X * Y) ^ (n + 2 - 2) ≤ (b * a) ^ (n + 2)
  grw [sq, mul_le_mul (sch_op_mul 2 X Y) (sch_mul_op 2 X Y) (by positivity) (by positivity), sch_op_mul 0]
  --> ⊢ sch 0 X * sch 2 Y * (sch 2 X * sch 0 Y) * (sch 0 X * sch 0 Y) ^ (n + 2 - 2) ≤ (b * a) ^ (n + 2)
  refine le_of_sq_le_sq (le_trans (le_of_eq ?_) (h.trans_eq (by ring))) (by positivity)
  --> ⊢ (… * (sch 0 X * sch 0 Y) ^ (n + 2 - 2)) ^ 2 = sch 2 X ^ 2 * sch 0 X ^ (2 * (n + 2) - 2) * (sch 2 Y ^ 2 * sch 0 Y ^ (2 * (n + 2) - 2))
  rw [show 2 * (n + 2) - 2 = 2 * n + 2 by omega, Nat.add_sub_cancel]; /-> ⊢ (… * (sch 0 X * sch 0 Y) ^ n) ^ 2 = sch 2 X ^ 2 * sch 0 X ^ (2 * n + 2) * (sch 2 Y ^ 2 * sch 0 Y ^ (2 * n + 2)) -/ ring

theorem abs_wall_le (hW : 2 ≤ W) (G : ZMod W × Bool × ZMod H → T4 ι) (m : ZMod W × Bool × ZMod H → ℝ)
    (h : ∀ p, 0 ≤ m p ∧ wnorm (2 * W) (G p) ≤ m p ^ (2 * W)) : |wall d W H G| ≤ ∏ p, m p := by
  simp only [wall_eq, Fintype.prod_prod_type, Fintype.prod_bool]
  --> ⊢ |∑ h, ∏ k, ((lay ⇑(Equiv.addRight 0) ⇑(Equiv.addRight (-1)) fun j => G (k, false, j)) * lay ⇑(Equiv.addRight ↑d) ⇑(Equiv.addRight (↑d - 1)) fun j => G (k, true, j)) (h k) (h (k + 1))| ≤ ∏ x, (∏ y, m (x, true, y)) * ∏ y, m (x, false, y)
  have h0 (k) : 0 ≤ (∏ j, m (k, true, j)) * ∏ j, m (k, false, j) := by apply mul_nonneg <;> exact prod_nonneg fun _ _ => (h _).1
  refine abs_cyc_le hW h0 fun k => wnorm_mul_le hW (h0 k) ?_ ?_
  --> k : ZMod W  ⊢ wnorm (2 * W) … ≤ (∏ y, m (k, false, y)) ^ (2 * W)
  all_goals rw [wnorm_lay, ← prod_pow]; exact prod_le_prod (fun _ _ => by unfold wnorm; positivity) fun i _ => (h _).2

def netLeg (a b : V → V) (p : V) : Fin 4 → V × Bool := ![(p, false), (p, true), (a p, false), (b p, true)]

theorem isGraph_netLeg {a b : V ≃ V} (ha : ∀ p, a p ≠ p) (hb : ∀ p, b p ≠ p) : IsGraph (netLeg a b) where
  inj p := by simp [Function.Injective, Fin.forall_fin_succ, netLeg, ha, hb, (ha p).symm, (hb p).symm]
  two σ := by
    --> ⊢ ∑ v, #(loc (netLeg ⇑a ⇑b) σ v) = 2 * #σ
    obtain ⟨f, hf⟩ : ∃ f : _ → ℕ, ∀ e, f e = if e ∈ σ then 1 else 0 := ⟨_, fun _ => rfl⟩
    --> f : V × Bool → ℕ;  hf : ∀ (e : V × Bool), f e = if e ∈ σ then 1 else 0
    have h (a : V ≃ V) (c) := a.sum_comp fun p => f (p, c)
    --> h : ∀ (a : V ≃ V) (c : Bool), ∑ i, f (a i, c) = ∑ i, f (i, c)
    conv_rhs => rw [← filter_univ_mem σ]
    --> ⊢ ∑ v, #(loc (netLeg ⇑a ⇑b) σ v) = 2 * #{x | x ∈ σ}
    have k (v : V) : #(loc (netLeg a b) σ v) = f (v, false) + f (v, true) + f (a v, false) + f (b v, true) :=
      (card_filter ..).trans ((Fin.sum_univ_four _).trans (by simp only [← hf]; /-> v : V  ⊢ f (netLeg (⇑a) (⇑b) v 0) + f (netLeg (⇑a) (⇑b) v 1) + f (netLeg (⇑a) (⇑b) v 2) + f (netLeg (⇑a) (⇑b) v 3) = f (v, false) + f (v, true) + f (a v, false) + f (b v, true) -/ rfl))
    simp only [k, card_filter, ← hf, sum_add_distrib, Fintype.sum_prod_type, Fintype.sum_bool, h]
    --> ⊢ ∑ x, f (x, false) + ∑ x, f (x, true) + ∑ x, f (x, false) + ∑ x, f (x, true) = 2 * (∑ x, f (x, true) + ∑ x, f (x, false))
    omega

def ex (o i : ι) : Fin 2 := if i = o then 0 else 1

abbrev cblk (o : ι) (G : T4 ι) (r c : Fin 2 × Fin 2) : T4 ι := blk (Prod.map (ex o) (ex o) · = r) (Prod.map (ex o) (ex o) · = c) G

theorem cblk_apply (o : ι) (G : T4 ι) (r c i j) :
    cblk o G r c i j = if (ex o i.1 = r.1 ∧ ex o i.2 = r.2) ∧ ex o j.1 = c.1 ∧ ex o j.2 = c.2 then G i j else 0 :=
  (blk_apply ..).trans (if_congr (and_congr Prod.ext_iff Prod.ext_iff) rfl rfl)

def CellLe (n : ℕ) (o : ι) (G : T4 ι) (m : T4 (Fin 2)) : Prop := ∀ r c, 0 ≤ m r c ∧ wnorm n (cblk o G r c) ≤ m r c ^ n

def bit (s : Finset (Fin 4)) (j : Fin 4) : Fin 2 := if j ∈ s then 1 else 0

theorem ex_eq_bit {o i : ι} {s j} : ex o i = bit s j ↔ (i ≠ o ↔ j ∈ s) := by unfold ex bit; /-> ⊢ ((if i = o then 0 else 1) = if j ∈ s then 1 else 0) ↔ (i ≠ o ↔ j ∈ s) -/ grind

def mset (m : T4 (Fin 2)) (t : ℝ) (s : Finset (Fin 4)) : ℝ := (if s = ∅ then 1 else t) * m (bit s 0, bit s 1) (bit s 2, bit s 3)

open Polynomial in
def deform (o : ι) (G : T4 ι) : T4 ι ℂ[X] := of fun r c => (if r = (o, o) ∧ c = (o, o) then 1 else X) * C (G r c : ℂ)

variable {o : ι} {G : T4 ι} {m : T4 (Fin 2)} {q w : ℝ}

set_option synthInstance.maxSize 1000 in
theorem wall_ne_zero (hW : 2 ≤ W) (h0 : G (o, o) (o, o) = 1) (hG : CellLe (2 * W) o G m) (hm : KSCond (mset m q) w) (t : ℂ)
    (ht : ‖t‖ ≤ q) : (wall d W H fun _ => deform o G).eval t ≠ 0 := by
  let leg := netLeg (wire (H := H) W 0 d) (wire (H := H) W (-1) (d - 1))
  have key {R : Type} [CommRing R] (G : _ → T4 ι R) : wall d W H G = ∑ x : _ → ι, ∏ p, G p (x (leg p 0), x (leg p 1)) (x (leg p 2), x (leg p 3)) :=
    Fintype.sum_equiv ⟨fun z e => if e.2 then (z e.1).2 else (z e.1).1, fun x p => (x (p, false), x (p, true)), fun _ => rfl,
      fun _ => funext (by rintro ⟨_, _ | _⟩ <;> rfl)⟩ _ _ fun _ => rfl
  --> key : ∀ {R : Type} [inst : CommRing R] (G : ZMod W × Bool × ZMod H → T4 ι R), wall d W H G = ∑ x, ∏ p, G p (x (leg p 0), x (leg p 1)) (x (leg p 2), x (leg p 3))
  refine ne_of_eq_of_ne ?_ (ks_ne_zero (leg := leg) (o := o) (isGraph_netLeg (wire_ne _ _) (wire_ne _ _)) hm
    (fun y => (if exc o y = ∅ then 1 else t) * G (y 0, y 1) (y 2, y 3)) (by simp [exc, h0]) fun σ => ?_)
  --> ⊢ … = ∑ x, ∏ v, (if exc o (x ∘ leg v) = ∅ then 1 else t) * ↑(G ((x ∘ leg v) 0, (x ∘ leg v) 1) ((x ∘ leg v) 2, (x ∘ leg v) 3))
  · simp only [key, Polynomial.eval_finsetSum, Polynomial.eval_prod]
    --> ⊢ ∑ x, ∏ j, Polynomial.eval t (deform o G (x (leg j 0), x (leg j 1)) (x (leg j 2), x (leg j 3))) = …
    refine sum_congr rfl fun x _ => prod_congr rfl fun p _ => ?_
    --> x : (ZMod W × Bool × ZMod H) × Bool → ι;  x✝¹ : x ∈ univ;  p : ZMod W × Bool × ZMod H;  x✝ : p ∈ univ
    --> ⊢ Polynomial.eval t (deform o G (x (leg p 0), x (leg p 1)) (x (leg p 2), x (leg p 3))) = (if exc o (x ∘ leg p) = ∅ then 1 else t) * ↑(G ((x ∘ leg p) 0, (x ∘ leg p) 1) ((x ∘ leg p) 2, (x ∘ leg p) 3))
    simp [deform, exc, Fin.forall_fin_succ, and_assoc, apply_ite (Polynomial.eval t), mul_comm t]
  --> σ : Finset ((ZMod W × Bool × ZMod H) × Bool)
  --> ⊢ ‖∑ x with exc o x = σ, ∏ v, (if exc o (x ∘ leg v) = ∅ then 1 else t) * ↑(G ((x ∘ leg v) 0, (x ∘ leg v) 1) ((x ∘ leg v) 2, (x ∘ leg v) 3))‖ ≤ ∏ v, mset m q (loc leg σ v)
  have h1 := abs_wall_le (d := d) hW _ _ fun p => hG (bit (loc leg σ p) 0, bit (loc leg σ p) 1) (bit (loc leg σ p) 2, bit (loc leg σ p) 3)
  --> h1 : |wall d W H fun p => cblk o G (bit (loc leg σ p) 0, bit (loc leg σ p) 1) (bit (loc leg σ p) 2, bit (loc leg σ p) 3)| ≤ ∏ p, m (bit (loc leg σ p) 0, bit (loc leg σ p) 1) (bit (loc leg σ p) 2, bit (loc leg σ p) 3)
  have h2 : ‖∏ p, if loc leg σ p = ∅ then 1 else t‖ ≤ ∏ p, if loc leg σ p = ∅ then 1 else q := by
    rw [norm_prod]; gcongr; /-> b : ZMod W × Bool × ZMod H;  a✝ : b ∈ univ  ⊢ ‖if loc leg σ b = ∅ then 1 else t‖ ≤ if loc leg σ b = ∅ then 1 else q -/ split <;> simp [ht]
  simp only [mset, prod_mul_distrib]
  --> ⊢ ‖∑ x with exc o x = σ, (∏ x_1, if exc o (x ∘ leg x_1) = ∅ then 1 else t) * ∏ x_1, ↑(G ((x ∘ leg x_1) 0, (x ∘ leg x_1) 1) ((x ∘ leg x_1) 2, (x ∘ leg x_1) 3))‖ ≤ (∏ x, if loc leg σ x = ∅ then 1 else q) * ∏ x, m (bit (loc leg σ x) 0, bit (loc leg σ x) 1) (bit (loc leg σ x) 2, bit (loc leg σ x) 3)
  refine le_trans (le_of_eq ?_) (mul_le_mul h2 h1 (abs_nonneg _) ((norm_nonneg _).trans h2))
  --> ⊢ … = ‖∏ p, if loc leg σ p = ∅ then 1 else t‖ * |wall d W H fun p => cblk o G (bit (loc leg σ p) 0, bit (loc leg σ p) 1) (bit (loc leg σ p) 2, bit (loc leg σ p) 3)|
  rw [← Real.norm_eq_abs, ← Complex.norm_real, ← norm_mul, key, Complex.ofReal_sum, Finset.mul_sum, sum_filter]
  --> ⊢ ‖∑ a, if exc o a = σ then (∏ x, if exc o (a ∘ leg x) = ∅ then 1 else t) * ∏ x, ↑(G ((a ∘ leg x) 0, (a ∘ leg x) 1) ((a ∘ leg x) 2, (a ∘ leg x) 3)) else 0‖ = ‖∑ i, (∏ p, if loc leg σ p = ∅ then 1 else t) * ↑(∏ p, cblk o G … … (i (leg p 0), i (leg p 1)) (i (leg p 2), i (leg p 3)))‖
  refine congrArg _ (sum_congr rfl fun x _ => ?_)
  --> x : (ZMod W × Bool × ZMod H) × Bool → ι;  x✝ : x ∈ univ
  --> ⊢ (if exc o x = σ then (∏ x_1, if exc o (x ∘ leg x_1) = ∅ then 1 else t) * ∏ x_1, ↑(G ((x ∘ leg x_1) 0, (x ∘ leg x_1) 1) ((x ∘ leg x_1) 2, (x ∘ leg x_1) 3)) else 0) = … * ↑(∏ p, cblk o G … … (x (leg p 0), x (leg p 1)) (x (leg p 2), x (leg p 3)))
  simp only [cblk_apply, ex_eq_bit, mem_loc, Fintype.prod_ite_zero]
  --> ⊢ … = … * ↑(if ∀ (i : ZMod W × Bool × ZMod H), ((x (leg i 0) ≠ o ↔ leg i 0 ∈ σ) ∧ (x (leg i 1) ≠ o ↔ leg i 1 ∈ σ)) ∧ (x (leg i 2) ≠ o ↔ leg i 2 ∈ σ) ∧ (x (leg i 3) ≠ o ↔ leg i 3 ∈ σ) then ∏ i, G (x (leg i 0), x (leg i 1)) (x (leg i 2), x (leg i 3)) else 0)
  by_cases h : exc o x = σ
  --> h : exc o x = σ
  · rw [if_pos h, if_pos (by simp [← h])]; simp only [← h, loc_exc, Complex.ofReal_prod]; /-> ⊢ … = (∏ x_1, if exc o (x ∘ leg x_1) = ∅ then 1 else t) * ∏ i, ↑(G (x (leg i 0), x (leg i 1)) (x (leg i 2), x (leg i 3))) -/ rfl
  --> h : ¬exc o x = σ
  · rw [if_neg h, if_neg fun k => h (Finset.ext fun | (p, false) => mem_exc.trans (k p).1.1 | (p, true) => mem_exc.trans (k p).1.2)]; /-> ⊢ 0 = (∏ p, if loc leg σ p = ∅ then 1 else t) * ↑0 -/ simp

theorem CellLe.mono {n k : ℕ} (h : CellLe n o G m) (hn : 2 ≤ n) (hk : n ≤ k) : CellLe k o G m := fun r c => by
  --> ⊢ 0 ≤ m r c ∧ wnorm k (cblk o G r c) ≤ m r c ^ k
  obtain ⟨h0, h1⟩ := h r c
  --> h0 : 0 ≤ m r c;  h1 : wnorm n (cblk o G r c) ≤ m r c ^ n
  obtain ⟨k, rfl⟩ := Nat.exists_eq_add_of_le hk
  --> hk : n ≤ n + k  ⊢ 0 ≤ m r c ∧ wnorm (n + k) (cblk o G r c) ≤ m r c ^ (n + k)
  have : sch 0 (cblk o G r c) ≤ m r c := le_of_pow_le_pow_left₀ (n := n) (by omega) h0 (by
    --> ⊢ sch 0 (cblk o G r c) ^ n ≤ m r c ^ n
    grw [← h1, wnorm, ← op_le_sch 2, pow_mul_pow_sub _ hn])
  exact ⟨h0, by grw [wnorm, Nat.sub_add_comm hn, pow_add, ← mul_assoc, ← wnorm, h1, this, pow_add]⟩

open Polynomial in
theorem wall_compare (hW : 2 ≤ W) (h0 : G (o, o) (o, o) = 1) (hG : CellLe (2 * W) o G m) (hm : KSCond (mset m q⁻¹) w)
    (hq : q ∈ Set.Ioo 0 1) (L : ℕ) [NeZero L] (hL : W ∣ L) : wall d W H (fun _ => G) ≠ 0 ∧
    |Real.log (wall d L H fun _ => G) / (L * (2 * H)) - Real.log (wall d W H fun _ => G) / (W * (2 * H))| ≤ 2 * logTail q (2 * W) := by
  obtain ⟨_ | k, rfl⟩ := hL
  --> ⊢ (wall d W H fun x => G) ≠ 0 ∧ |Real.log (wall d (W * 0) H fun x => G) / (↑(W * 0) * (2 * ↑H)) - …| ≤ 2 * logTail q (2 * W)
  · exact (NeZero.ne (W * 0) rfl).elim
  --> k : ℕ
  --> ⊢ (wall d W H fun x => G) ≠ 0 ∧ |Real.log (wall d (W * (k + 1)) H fun x => G) / (↑(W * (k + 1)) * (2 * ↑H)) - …| ≤ 2 * logTail q (2 * W)
  have H0 := NeZero.pos H
  --> H0 : 0 < H
  have ev (W) [NeZero W] : (wall d W H fun _ => deform o G).eval 1 = (wall d W H fun _ => G : ℝ) := by
    simp only [wall, net, deform, of_apply, eval_finsetSum, eval_prod, eval_mul, apply_ite (eval _)]; /-> ⊢ ∑ x, ∏ x_1, (if x x_1 = (o, o) ∧ ((x ((wire W 0 ↑d) x_1)).1, (x ((wire W (-1) (↑d - 1)) x_1)).2) = (o, o) then eval 1 1 else eval 1 X) * eval 1 (C ↑(G (x x_1) ((x ((wire W 0 ↑d) x_1)).1, (x ((wire W (-1) (↑d - 1)) x_1)).2))) = ↑(∑ x, ∏ x_1, G (x x_1) ((x ((wire W 0 ↑d) x_1)).1, (x ((wire W (-1) (↑d - 1)) x_1)).2)) -/ simp
  --> ev : ∀ (W : ℕ) [inst : NeZero W], eval 1 (wall d W H fun x => deform o G) = ↑(wall d W H fun x => G)
  have deg (W) [NeZero W] : (wall d W H fun _ => deform o G).natDegree ≤ W * (2 * H) := by
    refine natDegree_sum_le_of_forall_le _ _ fun z _ => (natDegree_prod_le _ _).trans ((sum_le_card_nsmul _ _ 1 fun _ _ => ?_).trans (by simp))
    --> z : ZMod W × Bool × ZMod H → ι × ι;  x✝² : z ∈ univ;  x✝¹ : ZMod W × Bool × ZMod H;  x✝ : x✝¹ ∈ univ
    --> ⊢ ((fun x => deform o G) x✝¹ (z x✝¹) ((z ((wire W 0 ↑d) x✝¹)).1, (z ((wire W (-1) (↑d - 1)) x✝¹)).2)).natDegree ≤ 1
    dsimp only [deform, of_apply]
    --> ⊢ ((if z x✝¹ = (o, o) ∧ … = (o, o) then 1 else X) * C ↑(G (z x✝¹) ((z ((wire W 0 ↑d) x✝¹)).1, (z ((wire W (-1) (↑d - 1)) x✝¹)).2))).natDegree ≤ 1
    grw [natDegree_mul_C_le]
    --> ⊢ ….natDegree ≤ 1
    split <;> simp
  --> deg : ∀ (W : ℕ) [inst : NeZero W], (wall d W H fun x => deform o G).natDegree ≤ W * (2 * H)
  have rk (a b : ZMod H → ZMod H) : RankOne X (lay a b fun _ => deform o G) := fun i j k l => by
    --> a b : ZMod H → ZMod H;  i j k l : ZMod H → ι × ι
    --> ⊢ X ∣ lay a b (fun x => deform o G) i k * lay a b (fun x => deform o G) j l - lay a b (fun x => deform o G) i l * lay a b (fun x => deform o G) j k
    have (r c : ι × ι) : (deform o G r c).eval 0 = (if r = (o, o) then 1 else 0) * if c = (o, o) then 1 else 0 := by
      by_cases hr : r = (o, o) <;> by_cases hc : c = (o, o) <;> simp [deform, hr, hc, h0]
    simp only [X_dvd_iff, coeff_zero_eq_eval_zero, eval_sub, eval_mul, lay, of_apply, eval_prod, this, prod_mul_distrib]
    --> ⊢ ((∏ x, if i x = (o, o) then 1 else 0) * ∏ x, if ((k (a x)).1, (k (b x)).2) = (o, o) then 1 else 0) * ((∏ x, if j x = (o, o) then 1 else 0) * ∏ x, if ((l (a x)).1, (l (b x)).2) = (o, o) then 1 else 0) - ((∏ x, if i x = (o, o) then 1 else 0) * ∏ x, if ((l (a x)).1, (l (b x)).2) = (o, o) then 1 else 0) * ((∏ x, if j x = (o, o) then 1 else 0) * ∏ x, if ((k (a x)).1, (k (b x)).2) = (o, o) then 1 else 0) = 0
    ring
  --> rk : ∀ (a b : ZMod H → ZMod H), RankOne X (lay a b fun x => deform o G)
  have two : IsUnit (2 : ℂ[X]) := isUnit_C (x := (2 : ℂ)).2 (by simp)
  have hk : W ≤ W * (k + 1) := Nat.le_mul_of_pos_right _ k.succ_pos
  have nz := wall_ne_zero (d := d) (H := H) (hW.trans hk) h0 (hG.mono (by omega) (by omega)) hm
  --> nz : ∀ (t : ℂ), ‖t‖ ≤ q⁻¹ → eval t (wall d (W * (k + 1)) H fun x => deform o G) ≠ 0
  refine ⟨by simpa [ev] using wall_ne_zero (d := d) (H := H) hW h0 hG hm 1 (by simpa [one_le_inv₀ hq.1] using hq.2.le), ?_⟩
  --> ⊢ |Real.log (wall d (W * (k + 1)) H fun x => G) / (↑(W * (k + 1)) * (2 * ↑H)) - Real.log (wall d W H fun x => G) / (↑W * (2 * ↑H))| ≤ 2 * logTail q (2 * W)
  have := abs_log_sub_log_le hq (W := 2 * W) (by omega) (Q := (wall d W H fun _ => deform o G) ^ (k + 1)) ?_ (deg _)
    (by grw [natDegree_pow_le, deg]; linarith) nz fun t ht => by simpa using wall_ne_zero hW h0 hG hm t ht
  --> this : |Real.log ‖eval 1 (wall d (W * (k + 1)) H fun x => deform o G)‖ - Real.log ‖eval 1 ((wall d W H fun x => deform o G) ^ (k + 1))‖| ≤ ↑(W * (k + 1) * (2 * H)) * (2 * logTail q (2 * W))
  · simp [ev] at this
    --> this : |Real.log (wall d (W * (k + 1)) H fun x => G) - (↑k + 1) * Real.log (wall d W H fun x => G)| ≤ ↑W * (↑k + 1) * (2 * ↑H) * (2 * logTail q (2 * W))
    refine le_of_eq_of_le ?_ ((div_le_iff₀' (by positivity)).2 this)
    --> ⊢ … = |Real.log (wall d (W * (k + 1)) H fun x => G) - (↑k + 1) * Real.log (wall d W H fun x => G)| / (↑W * (↑k + 1) * (2 * ↑H))
    rw [← abs_of_pos (a := (W * (k + 1) * (2 * H) : ℝ)) (by positivity), ← abs_div]
    --> ⊢ … = |(… - …) / (↑W * (↑k + 1) * (2 * ↑H))|
    congr 1; push_cast; /-> ⊢ … / (↑W * (↑k + 1) * (2 * ↑H)) - … = … -/ field_simp
  --> ⊢ X ^ (2 * W) ∣ (wall d (W * (k + 1)) H fun x => deform o G) - (wall d W H fun x => deform o G) ^ (k + 1)
  rw [wall_eq, wall_eq, ← trace_pow_eq, ← trace_pow_eq, pow_mul, pow_mul, sq]
  --> ⊢ (X * X) ^ W ∣ ((((lay ⇑(Equiv.addRight 0) ⇑(Equiv.addRight (-1)) fun j => deform o G) * lay ⇑(Equiv.addRight ↑d) ⇑(Equiv.addRight (↑d - 1)) fun j => deform o G) ^ W) ^ (k + 1)).trace - (((lay ⇑(Equiv.addRight 0) ⇑(Equiv.addRight (-1)) fun j => deform o G) * lay ⇑(Equiv.addRight ↑d) ⇑(Equiv.addRight (↑d - 1)) fun j => deform o G) ^ W).trace ^ (k + 1)
  exact (((rk _ _).mul two (rk _ _)).pow two W).trace_pow k

def cell (A B : T3 ι) : T4 ι := of fun r c => (slice B c.2 * slice A r.2) r.1 c.1

variable {A B : T3 ι}

theorem cell_apply (hA : Sym3 A) (hB : Sym3 B) (r c : ι × ι) : cell A B r c = ∑ e, B e (r.1, c.2) * A e (r.2, c.1) :=
  sum_congr rfl fun e _ => congrArg₂ _ ((hB ..).2.trans ((hB ..).1.trans (hB ..).2)) (hA ..).1

theorem Ztor_eq_net (hA : Sym3 A) (hB : Sym3 B) :
    Ztor A B W H = net (V := ZMod H × ZMod W) (· + (1, 1)) (· + (-1, 0)) fun _ => cell A B := by
  simp only [Ztor, trace_pow_eq, rowT, of_apply, cyc, mul_apply, net, cell_apply hA hB, Fintype.prod_sum]
  --> ⊢ ∑ h, ∑ x, ∑ x_1, ∏ i, ∏ i_1, slice B (h (i + 1) i_1) (x i i_1) (x_1 i i_1) * slice A (h i i_1) (x_1 i i_1) (x i (i_1 + 1)) = ∑ x, ∑ x_1, ∏ i, B (x_1 i) ((x i).1, (x (i + (-1, 0))).2) * A (x_1 i) ((x i).2, (x (i + (1, 1))).1)
  rw [← Fintype.sum_prod_type', ← Fintype.sum_prod_type', ← Fintype.sum_prod_type']
  --> ⊢ ∑ x, ∏ i, ∏ i_1, slice B (x.1.1 (i + 1) i_1) (x.1.2 i i_1) (x.2 i i_1) * slice A (x.1.1 i i_1) (x.2 i i_1) (x.1.2 i (i_1 + 1)) = ∑ x, ∏ i, B (x.2 i) ((x.1 i).1, (x.1 (i + (-1, 0))).2) * A (x.2 i) ((x.1 i).2, (x.1 (i + (1, 1))).1)
  let F := ZMod H → ZMod W → ι
  refine Fintype.sum_equiv (ι := (F × F) × F) (κ := (ZMod H × ZMod W → ι × ι) × (ZMod H × ZMod W → ι))
    ⟨fun s => (fun p => (s.1.2 p.1 p.2, s.2 (p.1 + 1) p.2), fun p => s.1.1 (p.1 + 1) p.2),
    fun s => ((fun y x => s.2 (y - 1, x), fun y x => (s.1 (y, x)).1), fun y x => (s.1 (y - 1, x)).2), fun _ => by simp; rfl, fun _ => by simp⟩ _ _ fun s => ?_
  --> s : (F × F) × F  ⊢ (long)
  simp only [Fintype.prod_prod_type, prod_mul_distrib, slice, of_apply, Equiv.coe_fn_mk, Prod.mk_add_mk, add_zero, neg_add_cancel_right]
  --> ⊢ (∏ x, ∏ x_1, B (s.1.1 (x + 1) x_1) (s.1.2 x x_1, s.2 x x_1)) * ∏ x, ∏ x_1, A (s.1.1 x x_1) (s.2 x x_1, s.1.2 x (x_1 + 1)) = (∏ x, ∏ x_1, B (s.1.1 (x + 1) x_1) (s.1.2 x x_1, s.2 x x_1)) * ∏ x, ∏ x_1, A (s.1.1 (x + 1) x_1) (s.2 (x + 1) x_1, s.1.2 (x + 1) (x_1 + 1))
  exact congrArg _ (Equiv.prod_comp (Equiv.addRight (1 : ZMod H)) _).symm

theorem wall_eq_Ztor (hA : Sym3 A) (hB : Sym3 B) (X Y : ℕ) [NeZero X] [NeZero Y] (h : W * (2 * H) = Y * X)
    (h1 : (Y : ℤ) ∣ W * (2 - 2 * d) ∧ (X : ℤ) ∣ W * (2 - d)) (h2 : (Y : ℤ) ∣ H * 2 ∧ (X : ℤ) ∣ H * 1) :
    wall d W H (fun _ => cell A B) = Ztor A B X Y := by
  have lift {N : ℕ} {y x : ℤ} (h : (Y : ℤ) ∣ N * y ∧ (X : ℤ) ∣ N * x) : ∃ f : ZMod N →+ ZMod Y × ZMod X, ∀ n : ℤ, f n = (↑(n * y), ↑(n * x)) :=
    ⟨ZMod.lift N ⟨zmultiplesHom _ (y, x), by simpa [← ZMod.intCast_zmod_eq_zero_iff_dvd] using h⟩, by simp⟩
  obtain ⟨α, hα⟩ := lift h1
  --> α : ZMod W →+ ZMod Y × ZMod X;  hα : ∀ (n : ℤ), α ↑n = (↑(n * (2 - 2 * d)), ↑(n * (2 - d)))
  obtain ⟨β, hβ⟩ := lift h2
  --> β : ZMod H →+ ZMod Y × ZMod X;  hβ : ∀ (n : ℤ), β ↑n = (↑(n * 2), ↑(n * 1))
  have α1 := hα 1
  --> α1 : α ↑1 = (↑(1 * (2 - 2 * d)), ↑(1 * (2 - d)))
  have β1 := hβ 1
  --> β1 : β ↑1 = (↑(1 * 2), ↑(1 * 1))
  push_cast at α1 β1
  --> α1 : α 1 = (1 * (2 - 2 * ↑d), 1 * (2 - ↑d));  β1 : β 1 = (2, 1)
  rw [Ztor_eq_net hA hB]
  --> ⊢ (wall d W H fun x => cell A B) = net (fun x => x + (1, 1)) (fun x => x + (-1, 0)) fun x => cell A B
  refine net_congr (.ofBijective (fun p => α p.1 + β p.2.2 + p.2.1.toNat)
    ((Fintype.bijective_iff_surjective_and_card _).2 ⟨fun ⟨y, x⟩ => ?_, by simpa⟩)) ?_ _
  --> x✝ : ZMod Y × ZMod X;  y : ZMod Y;  x : ZMod X
  --> ⊢ ∃ a, (fun p => α p.1 + β p.2.2 + ↑p.2.1.toNat) a = (y, x)
  · obtain ⟨y, rfl⟩ := ZMod.intCast_surjective y
    --> y : ℤ  ⊢ ∃ a, (fun p => α p.1 + β p.2.2 + ↑p.2.1.toNat) a = (↑y, x)
    obtain ⟨x, rfl⟩ := ZMod.intCast_surjective x
    --> x : ℤ  ⊢ ∃ a, (fun p => α p.1 + β p.2.2 + ↑p.2.1.toNat) a = (↑y, ↑x)
    obtain ⟨j, e, rfl⟩ : ∃ (j : ℤ) (e : Bool), y = 2 * j + e.toNat := by simpa using y.even_or_odd'
    --> ⊢ ∃ a, (fun p => α p.1 + β p.2.2 + ↑p.2.1.toNat) a = (↑(2 * j + ↑e.toNat), ↑x)
    exact ⟨((x - e.toNat - j : ℤ), e, (j - (x - e.toNat - j) * (1 - d) : ℤ)), by simp only [hα, hβ]; /-> ⊢ (↑((x - ↑e.toNat - j) * (2 - 2 * d)), ↑((x - ↑e.toNat - j) * (2 - d))) + (↑((j - (x - ↑e.toNat - j) * (1 - d)) * 2), ↑((j - (x - ↑e.toNat - j) * (1 - d)) * 1)) + ↑e.toNat = (↑(2 * j + ↑e.toNat), ↑x) -/ ext <;> simp <;> ring⟩
  --> ⊢ ∀ (p : ZMod W × Bool × ZMod H), (Equiv.ofBijective (fun p => α p.1 + β p.2.2 + ↑p.2.1.toNat) ⋯) p + (1, 1) = (Equiv.ofBijective (fun p => α p.1 + β p.2.2 + ↑p.2.1.toNat) ⋯) ((wire W 0 ↑d) p) ∧ (Equiv.ofBijective (fun p => α p.1 + β p.2.2 + ↑p.2.1.toNat) ⋯) p + (-1, 0) = (Equiv.ofBijective (fun p => α p.1 + β p.2.2 + ↑p.2.1.toNat) ⋯) ((wire W (-1) (↑d - 1)) p)
  · rintro ⟨k, _ | _, j⟩ <;> constructor <;> ext <;> simp [wire, α1, β1, hβ] <;> ring

end
end Kag.Thermo

end

section -- Thermo.Spec

/-! A matrix with one dominant entry has a dominant eigenvalue. -/
namespace Kag.Thermo
open Matrix Finset
noncomputable section

variable {n : Type} [Fintype n] [DecidableEq n] {T : Matrix n n ℝ} {o : n} {a β γ δ κ Λ : ℝ} {ψ : n → ℝ}

theorem exists_fixed {f : (n → ℝ) → n → ℝ} {q : ℝ} (hκ : 0 ≤ κ) (hq : q < 1) (h1 : ∀ x, l2 x ≤ κ → l2 (f x) ≤ κ)
    (h2 : ∀ x y, l2 x ≤ κ → l2 y ≤ κ → l2 (f x - f y) ≤ q * l2 (x - y)) : ∃ x, l2 x ≤ κ ∧ f x = x := by
  simp only [l2_eq_norm] at h1 h2 ⊢
  --> h1 : ∀ (x : n → ℝ), ‖WithLp.toLp 2 x‖ ≤ κ → ‖WithLp.toLp 2 (f x)‖ ≤ κ
  --> h2 : ∀ (x y : n → ℝ), ‖WithLp.toLp 2 x‖ ≤ κ → ‖WithLp.toLp 2 y‖ ≤ κ → ‖WithLp.toLp 2 (f x - f y)‖ ≤ q * ‖WithLp.toLp 2 (x - y)‖
  --> ⊢ ∃ x, ‖WithLp.toLp 2 x‖ ≤ κ ∧ f x = x
  obtain ⟨x, hx, h, -⟩ := ContractingWith.exists_fixedPoint' (f := fun x : EuclideanSpace ℝ n => WithLp.toLp 2 (f x))
    (s := {x | ‖x‖ ≤ κ}) (K := q.toNNReal) (isClosed_le continuous_norm continuous_const).isComplete (fun x => h1 x)
    ⟨by simpa, .of_dist_le' fun x y => by simp only [Subtype.dist_eq, dist_eq_norm]; exact h2 x.1 y.1 x.2 y.2⟩ (x := 0) (by simpa) (edist_ne_top _ _)
  --> x : EuclideanSpace ℝ n;  hx : x ∈ {x | ‖x‖ ≤ κ}
  --> h : Function.IsFixedPt (fun x => WithLp.toLp 2 (f x.ofLp)) x
  exact ⟨x, hx, congrArg WithLp.ofLp h⟩

def off (o : n) (v : n → ℝ) : n → ℝ := fun i => if i = o then 0 else v i

abbrev offBlk (o : n) (T : Matrix n n ℝ) : Matrix n n ℝ := blk (· ≠ o) (· ≠ o) T

theorem dot_eq_off (o : n) (u v : n → ℝ) : u ⬝ᵥ v = u o * v o + off o u ⬝ᵥ v := by
  rw [← single_dotProduct, ← add_dotProduct]
  --> ⊢ u ⬝ᵥ v = (Pi.single o (u o) + off o u) ⬝ᵥ v
  congr; ext i; /-> i : n  ⊢ u i = (Pi.single o (u o) + off o u) i -/ by_cases h : i = o <;> simp [off, h]

theorem offBlk_mulVec (v : n → ℝ) (i : n) : (offBlk o T *ᵥ v) i = if i = o then 0 else off o (T i) ⬝ᵥ v := by
  split <;> simp [mulVec, dotProduct, blk_apply, off, *]

structure Dominant (T : Matrix n n ℝ) (o : n) (a β γ δ κ : ℝ) : Prop where
  diag : a ≤ T o o
  row : l2 (off o (T o)) ≤ β
  col : l2 (off o (T · o)) ≤ γ
  rest : sch 0 (offBlk o T) ≤ δ
  nonneg : 0 ≤ κ
  ball : γ + δ * κ + β * κ * κ ≤ a * κ
  gap : δ + 2 * β * κ < a

structure Eig (T : Matrix n n ℝ) (o : n) (Λ : ℝ) (ψ : n → ℝ) : Prop where
  one : ψ o = 1
  eq : T *ᵥ ψ = Λ • ψ

theorem Dominant.exists_eig (h : Dominant T o a β γ δ κ) : ∃ Λ ψ, Eig T o Λ ψ ∧ l2 (off o ψ) ≤ κ ∧ a - β * κ ≤ Λ := by
  obtain ⟨ha, hβ, hγ, hδ, hκ, h1, h2⟩ := h
  --> ha : a ≤ T o o;  hβ : l2 (off o (T o)) ≤ β;  hγ : l2 (off o fun x => T x o) ≤ γ
  --> hδ : sch 0 (offBlk o T) ≤ δ;  hκ : 0 ≤ κ;  h1 : γ + δ * κ + β * κ * κ ≤ a * κ;  h2 : δ + 2 * β * κ < a
  have β0 := (l2_nonneg _).trans hβ
  --> β0 : 0 ≤ β
  have δ0 := (sch_nonneg _ _).trans hδ
  --> δ0 : 0 ≤ δ
  have a0 : 0 < T o o := by nlinarith
  obtain ⟨x, hx, he⟩ := exists_fixed (f := fun x => (T o o)⁻¹ • (off o (T · o) + offBlk o T *ᵥ x - (off o (T o) ⬝ᵥ x) • x))
    (q := (T o o)⁻¹ * (δ + 2 * β * κ)) hκ (by rw [inv_mul_lt_iff₀ a0]; /-> ⊢ δ + 2 * β * κ < T o o * 1 -/ linarith)
    (fun x hx => by grw [l2_smul, abs_inv, abs_of_pos a0, inv_mul_le_iff₀ a0, l2_sub_le, l2_add_le, l2_smul, l2_mulVec_le, abs_dot_le, hβ, hx, hx, hγ, hδ, h1, ha])
    (fun x y hx hy => by
      --> x y : n → ℝ;  hx : l2 x ≤ κ;  hy : l2 y ≤ κ
      --> ⊢ l2 ((T o o)⁻¹ • ((off o fun x => T x o) + offBlk o T *ᵥ x - (off o (T o) ⬝ᵥ x) • x) - (T o o)⁻¹ • ((off o fun x => T x o) + offBlk o T *ᵥ y - (off o (T o) ⬝ᵥ y) • y)) ≤ (T o o)⁻¹ * (δ + 2 * β * κ) * l2 (x - y)
      rw [← smul_sub, l2_smul, abs_inv, abs_of_pos a0, mul_assoc]
      --> ⊢ (T o o)⁻¹ * l2 (… - (off o (T o) ⬝ᵥ x) • x - …) ≤ (T o o)⁻¹ * ((δ + 2 * β * κ) * l2 (x - y))
      gcongr
      --> ⊢ … ≤ (δ + 2 * β * κ) * l2 (x - y)
      trans l2 (offBlk o T *ᵥ (x - y) - (off o (T o) ⬝ᵥ x) • (x - y) - (off o (T o) ⬝ᵥ (x - y)) • y)
      --> ⊢ … ≤ l2 (offBlk o T *ᵥ (x - y) - (off o (T o) ⬝ᵥ x) • (x - y) - (off o (T o) ⬝ᵥ (x - y)) • y)
      · rw [mulVec_sub, dotProduct_sub]; /-> ⊢ … ≤ l2 (offBlk o T *ᵥ x - offBlk o T *ᵥ y - (off o (T o) ⬝ᵥ x) • (x - y) - (off o (T o) ⬝ᵥ x - off o (T o) ⬝ᵥ y) • y) -/ exact (congrArg _ (by module)).le
      --> ⊢ l2 (offBlk o T *ᵥ (x - y) - (off o (T o) ⬝ᵥ x) • (x - y) - (off o (T o) ⬝ᵥ (x - y)) • y) ≤ (δ + 2 * β * κ) * l2 (x - y)
      grw [l2_sub_le, l2_sub_le, l2_smul, l2_smul, l2_mulVec_le, abs_dot_le, abs_dot_le, hβ, hx, hy, hδ]
      --> ⊢ δ * l2 (x - y) + β * κ * l2 (x - y) + β * l2 (x - y) * κ ≤ (δ + 2 * β * κ) * l2 (x - y)
      linarith)
  --> x : n → ℝ;  hx : l2 x ≤ κ
  --> he : (T o o)⁻¹ • ((off o fun x => T x o) + offBlk o T *ᵥ x - (off o (T o) ⬝ᵥ x) • x) = x
  rw [inv_smul_eq_iff₀ a0.ne'] at he
  --> he : (off o fun x => T x o) + offBlk o T *ᵥ x - (off o (T o) ⬝ᵥ x) • x = T o o • x
  have hb : -(β * κ) ≤ off o (T o) ⬝ᵥ x := neg_le_of_abs_le (by grw [abs_dot_le, hx, hβ])
  have key (i) : (T o o + off o (T o) ⬝ᵥ x) * x i = if i = o then 0 else T i o + off o (T i) ⬝ᵥ x := by
    have := congrFun he i
    --> this : ((off o fun x => T x o) + offBlk o T *ᵥ x - (off o (T o) ⬝ᵥ x) • x) i = (T o o • x) i
    simp only [Pi.sub_apply, Pi.add_apply, Pi.smul_apply, smul_eq_mul, offBlk_mulVec, off] at this
    --> this : ((if i = o then 0 else T i o) + if i = o then 0 else off o (T i) ⬝ᵥ x) - off o (T o) ⬝ᵥ x * x i = T o o * x i
    split_ifs at this ⊢ <;> linarith
  have x0 : x o = 0 := (mul_eq_zero.1 ((key o).trans (if_pos rfl))).resolve_left (by nlinarith)
  refine ⟨T o o + off o (T o) ⬝ᵥ x, Pi.single o 1 + x, ⟨by simpa, ?_⟩, le_of_eq_of_le (congrArg _ ?_) hx, by linarith⟩
  --> ⊢ T *ᵥ (Pi.single o 1 + x) = (T o o + off o (T o) ⬝ᵥ x) • (Pi.single o 1 + x)
  all_goals ext i; by_cases h : i = o <;> simp [mulVec, h, x0, key, dot_eq_off o (T _) x, off]

/-- The action on the quotient by the eigenvector. -/
def deflate (T : Matrix n n ℝ) (o : n) (ψ : n → ℝ) : Matrix n n ℝ := offBlk o T - vecMulVec (off o ψ) (off o (T o))

def quot (o : n) (ψ : n → ℝ) : Matrix n n ℝ := 1 - vecMulVec ψ (Pi.single o 1)

theorem quot_mulVec (v : n → ℝ) : quot o ψ *ᵥ v = v - v o • ψ := by
  ext; /-> ⊢ (quot o ψ *ᵥ v) x✝ = (v - v o • ψ) x✝ -/ simp [quot, sub_mulVec, vecMulVec_mulVec, mul_comm]

theorem Eig.semiconj (h : Eig T o Λ ψ) : SemiconjBy (quot o ψ) T (deflate T o ψ) := by
  refine ext_iff_mulVec.2 fun v => ?_
  --> v : n → ℝ  ⊢ (quot o ψ * T) *ᵥ v = (deflate T o ψ * quot o ψ) *ᵥ v
  have : quot o ψ *ᵥ T *ᵥ v = quot o ψ *ᵥ T *ᵥ quot o ψ *ᵥ v := by
    simp [quot_mulVec v, quot_mulVec ψ, h.one, mulVec_sub, mulVec_smul, h.eq]
  have d0 : (quot o ψ *ᵥ v) o = 0 := by simp [quot_mulVec, h.one]
  rw [← mulVec_mulVec, ← mulVec_mulVec, this]
  --> ⊢ quot o ψ *ᵥ T *ᵥ quot o ψ *ᵥ v = deflate T o ψ *ᵥ quot o ψ *ᵥ v
  generalize quot o ψ *ᵥ v = d at d0
  --> d : n → ℝ;  d0 : d o = 0  ⊢ quot o ψ *ᵥ T *ᵥ d = deflate T o ψ *ᵥ d
  ext i
  --> i : n  ⊢ (quot o ψ *ᵥ T *ᵥ d) i = (deflate T o ψ *ᵥ d) i
  simp only [quot_mulVec, deflate, sub_mulVec, vecMulVec_mulVec, Pi.sub_apply, offBlk_mulVec]
  --> ⊢ (T *ᵥ d) i - ((T *ᵥ d) o • ψ) i = (if i = o then 0 else off o (T i) ⬝ᵥ d) - (MulOpposite.op (off o (T o) ⬝ᵥ d) • off o ψ) i
  by_cases hi : i = o <;> simp [mulVec, hi, h.one, d0, dot_eq_off o (T _) d, off, mul_comm]

theorem Eig.trace_pow (h : Eig T o Λ ψ) (H : ℕ) : (T ^ (H + 1)).trace = Λ ^ (H + 1) + (deflate T o ψ ^ (H + 1)).trace := by
  have h1 (H : ℕ) : T ^ H *ᵥ ψ = Λ ^ H • ψ := by
    induction H with
    --> ⊢ T ^ 0 *ᵥ ψ = Λ ^ 0 • ψ
    | zero => simp
    --> ih : T ^ H *ᵥ ψ = Λ ^ H • ψ  ⊢ T ^ (H + 1) *ᵥ ψ = Λ ^ (H + 1) • ψ
    | succ H ih => rw [pow_succ', ← mulVec_mulVec, ih, mulVec_smul, h.eq, smul_smul, pow_succ]
  have h2 : quot o ψ * deflate T o ψ = deflate T o ψ := by
    rw [quot, sub_mul, vecMulVec_mul]; ext; /-> ⊢ (1 * deflate T o ψ - vecMulVec ψ (Pi.single o 1 ᵥ* deflate T o ψ)) i✝ j✝ = deflate T o ψ i✝ j✝ -/ simp [deflate, vecMulVec_apply, blk_apply, off]
  have := congrArg trace (h.semiconj.pow_right (H + 1))
  --> this : (quot o ψ * T ^ (H + 1)).trace = (deflate T o ψ ^ (H + 1) * quot o ψ).trace
  rw [trace_mul_comm, trace_mul_comm (deflate T o ψ ^ _), pow_succ' (deflate T o ψ), ← mul_assoc, h2, ← pow_succ'] at this
  --> this : (T ^ (H + 1) * quot o ψ).trace = (deflate T o ψ ^ (H + 1)).trace
  simp [← this, quot, mul_sub, mul_vecMulVec, h1, h.one]

theorem Eig.abs_trace_sub (h : Eig T o Λ ψ) (H : ℕ) :
    |(T ^ (H + 2)).trace - Λ ^ (H + 2)| ≤ sch 2 (deflate T o ψ) ^ 2 * sch 0 (deflate T o ψ) ^ H := by
  grw [h.trace_pow, add_sub_cancel_left, pow_succ, abs_trace_mul_le 2 2, pow_succ, sch_op_mul, op_pow_le]
  --> ⊢ sch 0 (deflate T o ψ) ^ H * sch 2 (deflate T o ψ) * sch 2 (deflate T o ψ) ≤ …
  linarith

theorem Dominant.op_deflate (h : Dominant T o a β γ δ κ) (hψ : l2 (off o ψ) ≤ κ) : sch 0 (deflate T o ψ) ≤ δ + β * κ := by
  have := h.nonneg
  --> this : 0 ≤ κ
  grw [deflate, sch_sub_le, sch_vecMulVec, hψ, h.rest, h.row, mul_comm]

theorem l2_quot (h : ψ o = 1) (hψ : l2 (off o ψ) ≤ κ) (v : n → ℝ) : l2 (quot o ψ *ᵥ v) ≤ √(1 + κ ^ 2) * l2 v := by
  have h1 : quot o ψ *ᵥ v = off o v - v o • off o ψ := by
    ext i; /-> i : n  ⊢ (quot o ψ *ᵥ v) i = (off o v - v o • off o ψ) i -/ by_cases hi : i = o <;> simp [quot_mulVec, off, hi, h]
  have h2 : l2 v ^ 2 = |v o| ^ 2 + l2 (off o v) ^ 2 := by
    rw [l2_sq_dot, l2_sq_dot, dot_eq_off o v, dotProduct_comm, dot_eq_off o v]; /-> ⊢ v o * v o + (v o * off o v o + off o v ⬝ᵥ off o v) = |v o| ^ 2 + off o v ⬝ᵥ off o v -/ simp [off, sq]
  grw [h1, l2_sub_le, l2_smul, hψ]
  --> ⊢ l2 (off o v) + |v o| * κ ≤ √(1 + κ ^ 2) * l2 v
  refine le_of_sq_le_sq ?_ (by positivity)
  --> ⊢ (l2 (off o v) + |v o| * κ) ^ 2 ≤ (√(1 + κ ^ 2) * l2 v) ^ 2
  rw [mul_pow, Real.sq_sqrt (by positivity), h2]
  --> ⊢ (l2 (off o v) + |v o| * κ) ^ 2 ≤ (1 + κ ^ 2) * (|v o| ^ 2 + l2 (off o v) ^ 2)
  linarith [sq_nonneg (|v o| - κ * l2 (off o v))]

theorem Eig.rayleigh (h : Eig T o Λ ψ) (μ t : ℝ) (u v : n → ℝ) :
    (μ * Λ - 1) * (u ⬝ᵥ v - u ⬝ᵥ (v - t • ψ)) = u ⬝ᵥ (μ • T) *ᵥ v - u ⬝ᵥ v - ((μ • T)ᵀ *ᵥ u - u) ⬝ᵥ (v - t • ψ) := by
  simp only [sub_dotProduct, mulVec_transpose, ← dotProduct_mulVec, mulVec_sub, mulVec_smul, smul_mulVec, h.eq,
    dotProduct_sub, dotProduct_smul, smul_eq_mul]
  --> ⊢ (μ * Λ - 1) * (u ⬝ᵥ v - (u ⬝ᵥ v - t * u ⬝ᵥ ψ)) = μ * u ⬝ᵥ T *ᵥ v - u ⬝ᵥ v - (μ * u ⬝ᵥ T *ᵥ v - u ⬝ᵥ v - t * (μ * (Λ * u ⬝ᵥ ψ) - u ⬝ᵥ ψ))
  ring

theorem Eig.quot_eq (h : Eig T o Λ ψ) (μ : ℝ) (v : n → ℝ) :
    quot o ψ *ᵥ v = μ • deflate T o ψ *ᵥ quot o ψ *ᵥ v - quot o ψ *ᵥ ((μ • T) *ᵥ v - v) := by
  simp [← h.semiconj.eq, mulVec_sub, smul_mulVec, mulVec_smul]

def wtd {n : Type} (w : n → ℝ) (T : Matrix n n ℝ) : Matrix n n ℝ := of fun i j => w i * T i j * w j

variable {w : n → ℝ}

theorem blk_wtd {P Q : n → Prop} : blk P Q (wtd w T) = wtd w (blk P Q T) := by ext; /-> i✝ j✝ : n  ⊢ blk P Q (wtd w T) i✝ j✝ = wtd w (blk P Q T) i✝ j✝ -/ simp [wtd, blk]

theorem sch_wtd_le {P Q : n → Prop} {p : ℕ} {b c : ℝ} (h : sch p (blk P Q T) ≤ c) (w0 : ∀ i, 0 ≤ w i) (a0 : 0 ≤ a) (b0 : 0 ≤ b)
    (ha : ∀ i, P i → w i ≤ a) (hb : ∀ i, Q i → w i ≤ b) : sch p (blk P Q (wtd w T)) ≤ a * b * c := by
  have k {a} (h : 0 ≤ a) : sch 0 (diagonal fun i => min (w i) a) ≤ a := op_diagonal_le h fun i => (abs_of_nonneg (le_min (w0 i) h)).trans_le inf_le_right
  refine le_of_eq_of_le (congrArg _ ?_) ((sch_mul_le' (r := p) (sch_mul_le' (r := p) (k a0) h) (k b0)).trans_eq (mul_right_comm ..))
  --> ⊢ blk P Q (wtd w T) = (diagonal fun i => min (w i) a) * blk P Q T * diagonal fun i => min (w i) b
  ext i j; simp only [mul_diagonal, diagonal_mul, blk, of_apply]
  --> i j : n
  --> ⊢ (if P i ∧ Q j then wtd w T i j else 0) = (min (w i) a * if P i ∧ Q j then T i j else 0) * min (w j) b
  split_ifs with e
  --> e : P i ∧ Q j  ⊢ wtd w T i j = min (w i) a * T i j * min (w j) b
  exacts [by rw [min_eq_left (ha i e.1), min_eq_left (hb j e.2)]; rfl, by simp]

section weights
variable (hw : ∀ i, 1 ≤ w i)
include hw

theorem wt_pos (i) : 0 < w i := one_pos.trans_le (hw i)
theorem l2_div_le (v : n → ℝ) : l2 (v / w) ≤ l2 v := l2_mono fun i => (abs_div ..).trans_le (div_le_self (abs_nonneg _) ((hw i).trans (le_abs_self _)))
theorem l2_le_wt (v : n → ℝ) : l2 v ≤ l2 (w * v) := le_of_eq_of_le (congrArg _ (funext fun i => (mul_div_cancel_left₀ _ (wt_pos hw i).ne').symm)) (l2_div_le hw _)
theorem wt_dot (u v : n → ℝ) : u ⬝ᵥ v = (u / w) ⬝ᵥ (w * v) := sum_congr rfl fun i _ => by have := wt_pos hw i; dsimp; /-> this : 0 < w i  ⊢ u i * v i = u i / w i * (w i * v i) -/ field_simp
theorem wt_mulVec (v : n → ℝ) : w * T *ᵥ v = wtd w T *ᵥ (v / w) :=
  funext fun i => (Finset.mul_sum ..).trans <| sum_congr rfl fun j _ => by have := wt_pos hw j; dsimp [wtd]; /-> this : 0 < w j  ⊢ w i * (T i j * v j) = w i * T i j * w j * (v j / w j) -/ field_simp

variable (w1 : w o = 1)
include w1

theorem Dominant.of_wtd (h : Dominant (wtd w T) o a β γ δ κ) : Dominant T o a β γ δ κ := by
  have k : sch 0 (diagonal w⁻¹) ≤ 1 := op_diagonal_le zero_le_one fun i => (abs_inv _).trans_le (inv_le_one_of_one_le₀ ((hw i).trans (le_abs_self _)))
  refine ⟨by simpa [wtd, w1] using h.diag, ((l2_le_wt hw _).trans_eq (congrArg _ ?_)).trans h.row, ((l2_le_wt hw _).trans_eq (congrArg _ ?_)).trans h.col,
    le_of_eq_of_le (congrArg _ ?_) ((sch_mul_le' (r := 0) (sch_mul_le' (r := 0) k h.rest) k).trans_eq (by ring)), h.nonneg, h.ball, h.gap⟩
  --> ⊢ w * off o (T o) = off o (wtd w T o)
  iterate 2 ext; simp [off, wtd, w1, mul_comm]
  --> ⊢ offBlk o T = diagonal w⁻¹ * offBlk o (wtd w T) * diagonal w⁻¹
  ext; /-> ⊢ offBlk o T i✝ j✝ = (diagonal w⁻¹ * offBlk o (wtd w T) * diagonal w⁻¹) i✝ j✝ -/ simp [← blk_wtd.symm, blk_apply, wtd, mul_assoc, (wt_pos hw _).ne']

theorem Dominant.op_wtd (h : Dominant (wtd w T) o a β γ δ κ) (he : Eig T o Λ ψ) (hψ : l2 (off o ψ) ≤ κ) (hΛ : a - β * κ ≤ Λ) (Λ0 : 0 < Λ) :
    sch 0 (wtd w (deflate T o ψ)) ≤ δ + β * κ := by
  refine le_of_eq_of_le (congrArg _ ?_) (h.op_deflate (ψ := w * ψ) (le_of_mul_le_mul_left ?_ Λ0))
  --> ⊢ wtd w (deflate T o ψ) = deflate (wtd w T) o (w * ψ)
  · ext; /-> ⊢ wtd w (deflate T o ψ) i✝ j✝ = deflate (wtd w T) o (w * ψ) i✝ j✝ -/ simp [deflate, wtd, blk_apply, vecMulVec_apply, off, mul_sub, sub_mul, mul_assoc, w1]
  --> ⊢ Λ * l2 (off o (w * ψ)) ≤ Λ * κ
  have : Λ • off o (w * ψ) = off o (wtd w T · o) + w * offBlk o T *ᵥ off o ψ := by
    ext i
    --> i : n  ⊢ (Λ • off o (w * ψ)) i = ((off o fun x => wtd w T x o) + w * offBlk o T *ᵥ off o ψ) i
    have e : T i ⬝ᵥ ψ = Λ * ψ i := congrFun he.eq i
    rw [dot_eq_off o, dotProduct_comm, dot_eq_off o, dotProduct_comm] at e
    --> e : T i o * ψ o + (ψ o * off o (T i) o + off o (T i) ⬝ᵥ off o ψ) = Λ * ψ i
    by_cases hi : i = o <;> simp [offBlk_mulVec, off, hi, mul_left_comm Λ, ← e, wtd, w1, he.one, mul_add]
  have δ0 := (sch_nonneg ..).trans h.rest; have κ0 := h.nonneg
  --> δ0 : 0 ≤ δ;  κ0 : 0 ≤ κ
  rw [← abs_of_pos Λ0, ← l2_smul, this, wt_mulVec hw, ← blk_wtd, abs_of_pos Λ0]
  --> ⊢ l2 ((off o fun x => wtd w T x o) + blk (fun x => x ≠ o) (fun x => x ≠ o) (wtd w T) *ᵥ (off o ψ / w)) ≤ Λ * κ
  grw [l2_add_le, l2_mulVec_le, l2_div_le hw, hψ, h.col, h.rest]
  --> ⊢ γ + δ * κ ≤ Λ * κ
  linear_combination h.ball + mul_le_mul_of_nonneg_right hΛ h.nonneg

theorem Eig.abs_sub_one (h : Eig T o Λ ψ) {μ g r s p q M c e d : ℝ} {u v : n → ℝ} (hμ : 0 ≤ μ) (hψ : l2 (off o ψ) ≤ κ)
    (hg : μ * sch 0 (wtd w (deflate T o ψ)) ≤ g) (g1 : g < 1) (hr : l2 ((μ • T) *ᵥ v - v) ≤ r) (hs : l2 ((μ • T)ᵀ *ᵥ u - u) ≤ s)
    (hp : l2 (((μ • T) *ᵥ v - v) / w) ≤ p) (hq : l2 (((μ • T)ᵀ *ᵥ u - u) / w) ≤ q)
    (hM : l2 u ≤ M) (hc : c ≤ u ⬝ᵥ v) (he : |u ⬝ᵥ (μ • T) *ᵥ v - u ⬝ᵥ v| ≤ e) (hd : d = g * (√(1 + κ ^ 2) / (1 - g)) * p) :
    0 ≤ e + s * r + q * d ∧ |μ * Λ - 1| * (c - M * (r + d)) ≤ e + s * r + q * d := by
  have E := h.quot_eq μ v
  --> E : quot o ψ *ᵥ v = μ • deflate T o ψ *ᵥ quot o ψ *ᵥ v - quot o ψ *ᵥ ((μ • T) *ᵥ v - v)
  have g0 := (mul_nonneg hμ (sch_nonneg ..)).trans hg
  --> g0 : 0 ≤ g
  have h1 : l2 (w * μ • deflate T o ψ *ᵥ quot o ψ *ᵥ v) ≤ g * l2 (quot o ψ *ᵥ v / w) := by
    grw [mul_smul_comm, l2_smul, abs_of_nonneg hμ, wt_mulVec hw, l2_mulVec_le, ← mul_assoc, hg]
  generalize (μ • T) *ᵥ v - v = R at hr hp E
  --> R : n → ℝ;  hr : l2 R ≤ r;  hp : l2 (R / w) ≤ p
  --> E : quot o ψ *ᵥ v = μ • deflate T o ψ *ᵥ quot o ψ *ᵥ v - quot o ψ *ᵥ R
  generalize μ • deflate T o ψ *ᵥ quot o ψ *ᵥ v = y at E h1
  --> y : n → ℝ;  E : quot o ψ *ᵥ v = y - quot o ψ *ᵥ R;  h1 : l2 (w * y) ≤ g * l2 (quot o ψ *ᵥ v / w)
  have h2 : quot o ψ *ᵥ v / w = y / w - quot o (ψ / w) *ᵥ (R / w) := by rw [E]; ext; simp [quot_mulVec, w1]; /-> ⊢ (y x✝ - (R x✝ - R o * ψ x✝)) / w x✝ = y x✝ / w x✝ - (R x✝ / w x✝ - R o * (ψ x✝ / w x✝)) -/ ring
  have h3 : l2 (off o (ψ / w)) ≤ κ := le_of_eq_of_le (congrArg _ (by ext; simp [off, ite_div])) ((l2_div_le hw _).trans hψ)
  grw [h2, l2_sub_le, l2_quot (by simp [h.one, w1]) h3, hp, l2_div_le hw, l2_le_wt hw y] at h1
  --> h1 : l2 (w * y) ≤ g * (l2 (w * y) + √(1 + κ ^ 2) * p)
  replace h1 : l2 (w * y) ≤ d := by rw [hd, mul_div, div_mul_eq_mul_div, le_div_iff₀ (sub_pos.2 g1)]; /-> ⊢ l2 (w * y) * (1 - g) ≤ g * √(1 + κ ^ 2) * p -/ linarith
  have h4 := h.rayleigh μ (v o + R o) u v
  --> h4 : (μ * Λ - 1) * (u ⬝ᵥ v - u ⬝ᵥ (v - (v o + R o) • ψ)) = u ⬝ᵥ (μ • T) *ᵥ v - u ⬝ᵥ v - ((μ • T)ᵀ *ᵥ u - u) ⬝ᵥ (v - (v o + R o) • ψ)
  rw [quot_mulVec, quot_mulVec] at E
  --> E : v - v o • ψ = y - (R - R o • ψ)
  rw [show v - (v o + R o) • ψ = y - R by linear_combination (norm := module) E] at h4
  --> h4 : (μ * Λ - 1) * (u ⬝ᵥ v - u ⬝ᵥ (y - R)) = u ⬝ᵥ (μ • T) *ᵥ v - u ⬝ᵥ v - ((μ • T)ᵀ *ᵥ u - u) ⬝ᵥ (y - R)
  have h5 : |(μ * Λ - 1) * (u ⬝ᵥ v - u ⬝ᵥ (y - R))| ≤ e + s * r + q * d := by
    have := (l2_nonneg _).trans hs; have := (l2_nonneg _).trans hq
    --> this✝ : 0 ≤ s;  this : 0 ≤ q
    grw [h4, abs_sub, he, dotProduct_sub, abs_sub, wt_dot hw _ y, abs_dot_le, abs_dot_le, hs, hq, hr, h1]; /-> ⊢ e + (q * d + s * r) ≤ e + s * r + q * d -/ linarith
  refine ⟨(abs_nonneg _).trans h5, ?_⟩
  --> ⊢ |μ * Λ - 1| * (c - M * (r + d)) ≤ e + s * r + q * d
  have := (l2_nonneg _).trans hM
  --> this : 0 ≤ M
  grw [← h5, abs_mul, ← le_abs_self (u ⬝ᵥ v - _), hc, le_abs_self (u ⬝ᵥ (y - R)), abs_dot_le, hM, l2_sub_le, hr, l2_le_wt hw, h1, add_comm]
end weights

open Filter Topology in
theorem Eig.tendsto (h : Eig T o Λ ψ) (hg : sch 0 (deflate T o ψ) < Λ) :
    Tendsto (fun H : ℕ => Real.log (T ^ H).trace / H) atTop (𝓝 (Real.log Λ)) := by
  have Λ0 := (sch_nonneg _ _).trans_lt hg
  --> Λ0 : 0 < Λ
  have h1 : Tendsto (fun H : ℕ => (T ^ H).trace / Λ ^ H) atTop (𝓝 1) := by
    rw [← tendsto_add_atTop_iff_nat 2, tendsto_iff_norm_sub_tendsto_zero]
    --> ⊢ Tendsto (fun e => ‖(T ^ (e + 2)).trace / Λ ^ (e + 2) - 1‖) atTop (𝓝 0)
    have := (tendsto_pow_atTop_nhds_zero_of_lt_one (by positivity) ((div_lt_one Λ0).2 hg)).const_mul (sch 2 (deflate T o ψ) ^ 2 / Λ ^ 2)
    --> this : Tendsto (fun x => sch 2 (deflate T o ψ) ^ 2 / Λ ^ 2 * (sch 0 (deflate T o ψ) / Λ) ^ x) atTop (𝓝 (sch 2 (deflate T o ψ) ^ 2 / Λ ^ 2 * 0))
    rw [mul_zero] at this
    --> this : Tendsto (fun x => sch 2 (deflate T o ψ) ^ 2 / Λ ^ 2 * (sch 0 (deflate T o ψ) / Λ) ^ x) atTop (𝓝 0)
    refine squeeze_zero (fun _ => norm_nonneg _) (fun H => ?_) this
    --> H : ℕ
    --> ⊢ ‖(T ^ (H + 2)).trace / Λ ^ (H + 2) - 1‖ ≤ sch 2 (deflate T o ψ) ^ 2 / Λ ^ 2 * (sch 0 (deflate T o ψ) / Λ) ^ H
    grw [div_sub_one (by positivity), Real.norm_eq_abs, abs_div, h.abs_trace_sub, abs_of_pos (by positivity)]
    --> ⊢ sch 2 (deflate T o ψ) ^ 2 * sch 0 (deflate T o ψ) ^ H / Λ ^ (H + 2) ≤ …
    exact le_of_eq (by ring)
  have := ((h1.log one_ne_zero).div_atTop tendsto_natCast_atTop_atTop).add_const (Real.log Λ)
  --> this : Tendsto (fun x => Real.log ((T ^ x).trace / Λ ^ x) / ↑x + Real.log Λ) atTop (𝓝 (0 + Real.log Λ))
  rw [zero_add] at this
  --> this : Tendsto (fun x => Real.log ((T ^ x).trace / Λ ^ x) / ↑x + Real.log Λ) atTop (𝓝 (Real.log Λ))
  refine this.congr' ?_
  --> ⊢ (fun x => Real.log ((T ^ x).trace / Λ ^ x) / ↑x + Real.log Λ) =ᶠ[atTop] fun H => Real.log (T ^ H).trace / ↑H
  filter_upwards [h1.eventually_ne one_ne_zero, eventually_ne_atTop 0] with H h2 h3
  --> H : ℕ;  h2 : (T ^ H).trace / Λ ^ H ≠ 0;  h3 : H ≠ 0
  --> ⊢ Real.log ((T ^ H).trace / Λ ^ H) / ↑H + Real.log Λ = Real.log (T ^ H).trace / ↑H
  rw [Real.log_div (left_ne_zero_of_mul h2) (by positivity), Real.log_pow]
  --> ⊢ (Real.log (T ^ H).trace - ↑H * Real.log Λ) / ↑H + Real.log Λ = Real.log (T ^ H).trace / ↑H
  field_simp; /-> ⊢ Real.log (T ^ H).trace - ↑H * Real.log Λ + ↑H * Real.log Λ = Real.log (T ^ H).trace -/ ring

end
end Kag.Thermo

end

section -- Thermo.Gap


/-! A Schur test over patterns gives the row transfer matrix a dominant eigenvalue, which determines the growth. -/
namespace Kag.Thermo
open Matrix Finset
noncomputable section

theorem blkLe_comp {m n α β γ δ : Type} [Fintype m] [Fintype n] [Fintype α] [Fintype β] {p : ℕ} {f : m → α} {g : n → β}
    {f' : α → γ} {g' : β → δ} {X : Matrix m n ℝ} {M : Matrix α β ℝ} {N : Matrix γ δ ℝ} (h : BlkLe p f g X M)
    (h' : BlkLe p f' g' M N) (hp : p % 2 = 0) : BlkLe p (f' ∘ f) (g' ∘ g) X N := fun c d => by
  --> ⊢ sch p (blk (fun x => (f' ∘ f) x = c) (fun x => (g' ∘ g) x = d) X) ≤ N c d
  classical
  refine (BlkLe.sch_le (f := f) (g := g) (fun a b => ?_) hp).trans (h' c d)
  --> a : α;  b : β
  --> ⊢ sch p (blk (fun x => f x = a) (fun x => g x = b) …) ≤ blk (fun x => f' x = c) (fun x => g' x = d) M a b
  rw [blk_blk, blk_apply]
  --> ⊢ sch p (blk (fun i => f i = a ∧ (f' ∘ f) i = c) (fun j => g j = b ∧ (g' ∘ g) j = d) X) ≤ if f' a = c ∧ g' b = d then M a b else 0
  split
  --> h✝ : f' a = c ∧ g' b = d
  --> ⊢ sch p (blk (fun i => f i = a ∧ (f' ∘ f) i = c) (fun j => g j = b ∧ (g' ∘ g) j = d) X) ≤ M a b
  · exact (sch_blk_mono _ _ (fun _ => And.left) fun _ => And.left).trans (h a b)
  --> h✝ : ¬(f' a = c ∧ g' b = d)
  --> ⊢ sch p (blk (fun i => f i = a ∧ (f' ∘ f) i = c) (fun j => g j = b ∧ (g' ∘ g) j = d) X) ≤ 0
  · rw [blk_eq_zero (by grind), sch_zero]

def ofFun (m : ℕ → ℕ → ℕ → ℕ → ℝ) : T4 (Fin 2) := of fun r c => m r.1 r.2 c.1 c.2

/-- An automaton reads the top pattern, and stays in state 0 until it sees a 1. `Y n s f` bounds the weighted sum over
the zero (`f = 0`) or nonzero (`f = 1`) bottom patterns. -/
structure RowCert (m : ℕ → ℕ → ℕ → ℕ → ℝ) (p : ℝ) (W N : ℕ) (nx : ℕ → ℕ → ℕ → ℕ) (Y : ℕ → ℕ → ℕ → ℕ → ℕ → ℝ) (R : ℕ → ℕ → ℝ) : Prop where
  pos : 0 < N
  next : ∀ n < W, ∀ s < N, ∀ t < 2, nx n s t < N ∧ min (nx n s t) 1 = max t (min s 1)
  init : ∀ f < 2, ∀ l < 2, ∀ r < 2, (if f = 0 ∧ l = r then 1 else 0 : ℕ) ≤ Y 0 0 f l r
  step : ∀ n < W, ∀ s < N, ∀ t < 2, ∀ f < 2, ∀ l < 2, ∀ r < 2, (∑ b ∈ range 2, ∑ g ∈ range 2,
    if max b g = f then ∑ k ∈ range 2, m l t k b * p ^ b * Y n s g k r else 0) / p ^ t ≤ Y (n + 1) (nx n s t) f l r
  last : ∀ s < N, ∀ f < 2, Y W s f 0 0 + Y W s f 1 1 ≤ R (min s 1) f

def pwt {α : Type} [Fintype α] (p : ℝ) (t : α → Fin 2) : ℝ := ∏ i, p ^ (t i).1

theorem pwt_pos {α : Type} [Fintype α] {p : ℝ} (hp : 0 < p) (t : α → Fin 2) : 0 < pwt p t := prod_pos fun _ _ => pow_pos hp _

def RowLe (m : T4 (Fin 2)) (p : ℝ) (W : ℕ) [NeZero W] (R : ℕ → ℕ → ℝ) : Prop :=
  ∀ (t : ZMod W → Fin 2) (f : Fin 2), ∑ b, (if ex 0 b = f then pwt p b else 0) * ringT (fun _ => m) t b ≤ R (ex 0 t) f * pwt p t

variable {ι : Type} [Fintype ι] [DecidableEq ι] {W N : ℕ} [NeZero W] {p : ℝ} {R C : ℕ → ℕ → ℝ}

theorem ex_cons {n : ℕ} (a : Fin 2) (t : Fin n → Fin 2) : (ex (0 : Fin (n + 1) → Fin 2) (Fin.cons a t)).1 = max a.1 (ex 0 t).1 := by
  have : Fin.cons a t = (0 : Fin (n + 1) → Fin 2) ↔ a = 0 ∧ t = 0 := cons_eq_zero_iff
  simp only [ex, this]; /-> ⊢ ↑(if a = 0 ∧ t = 0 then 0 else 1) = max ↑a ↑(if t = 0 then 0 else 1) -/ grind

theorem RowCert.rowLe {m nx Y} (h : RowCert m p W N nx Y R) (hp : 0 < p) (h0 : ∀ r c, 0 ≤ ofFun m r c) : RowLe (ofFun m) p W R := by
  have key (n : ℕ) (hn : n ≤ W) (t : Fin n → Fin 2) : ∃ s < N, min s 1 = (ex 0 t).1 ∧ ∀ f l r : Fin 2,
      ∑ b : Fin n → Fin 2, (if ex 0 b = f then pwt p b else 0) * (List.ofFn fun i => sl (ofFun m) (t i) (b i)).prod l r ≤ Y n s f l r * pwt p t := by
    induction t using Fin.consInduction with
    | elim0 =>
      --> hn : 0 ≤ W
      --> ⊢ ∃ s < N, min s 1 = ↑(ex 0 Fin.elim0) ∧ ∀ (f l r : Fin 2), ∑ b, (if ex 0 b = f then pwt p b else 0) * (List.ofFn fun i => sl (ofFun m) i.elim0 (b i)).prod l r ≤ Y 0 s ↑f ↑l ↑r * pwt p Fin.elim0
      refine ⟨0, h.pos, by simp [ex, eq_iff_true_of_subsingleton], fun f l r => ?_⟩
      --> f l r : Fin 2  ⊢ … ≤ Y 0 0 ↑f ↑l ↑r * pwt p Fin.elim0
      have := h.init f f.2 l l.2 r r.2
      --> this : ↑(if ↑f = 0 ∧ ↑l = ↑r then 1 else 0) ≤ Y 0 0 ↑f ↑l ↑r
      simp [ex, eq_iff_true_of_subsingleton, pwt, one_apply] at this ⊢; clear * - this; /-> this : (if f = 0 ∧ ↑l = ↑r then 1 else 0) ≤ Y 0 0 ↑f ↑l ↑r  ⊢ (if l = r then if 0 = f then 1 else 0 else 0) ≤ Y 0 0 ↑f ↑l ↑r -/ grind
    | @cons n a t ih =>
      --> a : Fin 2
      --> ih : n ≤ W → ∃ s < N, min s 1 = ↑(ex 0 t) ∧ ∀ (f l r : Fin 2), ∑ b, (if ex 0 b = f then pwt p b else 0) * (List.ofFn fun i => sl (ofFun m) (t i) (b i)).prod l r ≤ Y n s ↑f ↑l ↑r * pwt p t
      --> hn : n + 1 ≤ W
      --> ⊢ ∃ s < N, min s 1 = ↑(ex 0 (Fin.cons a t)) ∧ ∀ (f l r : Fin 2), ∑ b, (if ex 0 b = f then pwt p b else 0) * (List.ofFn fun i => sl (ofFun m) (Fin.cons a t i) (b i)).prod l r ≤ Y (n + 1) s ↑f ↑l ↑r * pwt p (Fin.cons a t)
      obtain ⟨s, hs, h1, h2⟩ := ih (by omega)
      --> s : ℕ;  hs : s < N;  h1 : min s 1 = ↑(ex 0 t)
      --> h2 : ∀ (f l r : Fin 2), ∑ b, (if ex 0 b = f then pwt p b else 0) * (List.ofFn fun i => sl (ofFun m) (t i) (b i)).prod l r ≤ Y n s ↑f ↑l ↑r * pwt p t
      have h3 := h.next n hn s hs a a.2
      --> h3 : nx n s ↑a < N ∧ min (nx n s ↑a) 1 = max (↑a) (min s 1)
      refine ⟨_, h3.1, by rw [h3.2, h1, ex_cons], fun f l r => ?_⟩
      --> f l r : Fin 2  ⊢ … ≤ Y (n + 1) (nx n s ↑a) ↑f ↑l ↑r * pwt p (Fin.cons a t)
      have pc (a : Fin 2) (t : Fin n → Fin 2) : pwt p (Fin.cons a t) = p ^ a.1 * pwt p t := Fin.prod_univ_succ _
      refine le_trans ?_ (mul_le_mul_of_nonneg_right (h.step n hn s hs a a.2 f f.2 l l.2 r r.2) (pwt_pos hp _).le)
      --> ⊢ … ≤ (∑ b ∈ range 2, ∑ g ∈ range 2, if max b g = ↑f then ∑ k ∈ range 2, m (↑l) (↑a) k b * p ^ b * Y n s g k ↑r else 0) / p ^ ↑a * pwt p (Fin.cons a t)
      rw [pc, ← mul_assoc, div_mul_cancel₀ _ (by positivity), ← (Fin.consEquiv fun _ => Fin 2).sum_comp, Fintype.sum_prod_type, sum_range, sum_mul]
      --> ⊢ ∑ x, ∑ y, (if ex 0 ((Fin.consEquiv fun x => Fin 2) (x, y)) = f then pwt p ((Fin.consEquiv fun x => Fin 2) (x, y)) else 0) * (List.ofFn fun i => sl (ofFun m) (Fin.cons a t i) ((Fin.consEquiv fun x => Fin 2) (x, y) i)).prod l r ≤ ∑ i, (∑ g ∈ range 2, if max (↑i) g = ↑f then ∑ k ∈ range 2, m (↑l) (↑a) k ↑i * p ^ ↑i * Y n s g k ↑r else 0) * pwt p t
      refine sum_le_sum fun b _ => ?_
      --> b : Fin 2;  x✝ : b ∈ univ
      --> ⊢ ∑ y, (if ex 0 ((Fin.consEquiv fun x => Fin 2) (b, y)) = f then pwt p ((Fin.consEquiv fun x => Fin 2) (b, y)) else 0) * (List.ofFn fun i => sl (ofFun m) (Fin.cons a t i) ((Fin.consEquiv fun x => Fin 2) (b, y) i)).prod l r ≤ (∑ g ∈ range 2, if max (↑b) g = ↑f then ∑ k ∈ range 2, m (↑l) (↑a) k ↑b * p ^ ↑b * Y n s g k ↑r else 0) * pwt p t
      trans ∑ g : Fin 2, ∑ k : Fin 2, (if max b.1 g = f then ofFun m (l, a) (k, b) * p ^ b.1 else 0) * (Y n s g k r * pwt p t)
      swap; /-> ⊢ ∑ g, ∑ k, (if max ↑b ↑g = ↑f then ofFun m (l, a) (k, b) * p ^ ↑b else 0) * (Y n s ↑g ↑k ↑r * pwt p t) ≤ … -/ simp [sum_range, ofFun, -Fin.sum_univ_two, sum_mul, mul_assoc]
      --> ⊢ … ≤ ∑ g, ∑ k, (if max ↑b ↑g = ↑f then ofFun m (l, a) (k, b) * p ^ ↑b else 0) * (Y n s ↑g ↑k ↑r * pwt p t)
      refine le_of_eq_of_le ?_ (sum_le_sum fun g _ => sum_le_sum fun k _ => mul_le_mul_of_nonneg_left (h2 g k r) (by have := h0 (l, a) (k, b); /-> g : Fin 2;  x✝¹ : g ∈ univ;  k : Fin 2;  x✝ : k ∈ univ;  this : 0 ≤ ofFun m (l, a) (k, b)  ⊢ 0 ≤ if max ↑b ↑g = ↑f then ofFun m (l, a) (k, b) * p ^ ↑b else 0 -/ positivity))
      --> ⊢ … = ∑ i, ∑ i_1, (if max ↑b ↑i = ↑f then ofFun m (l, a) (i_1, b) * p ^ ↑b else 0) * ∑ b, (if ex 0 b = i then pwt p b else 0) * (List.ofFn fun i => sl (ofFun m) (t i) (b i)).prod i_1 r
      simp only [Finset.mul_sum, sum_comm (t := (univ : Finset (Fin n → Fin 2)))]
      --> ⊢ … = ∑ y, ∑ x, ∑ x_1, (if max ↑b ↑x = ↑f then ofFun m (l, a) (x_1, b) * p ^ ↑b else 0) * ((if ex 0 y = x then pwt p y else 0) * (List.ofFn fun i => sl (ofFun m) (t i) (y i)).prod x_1 r)
      refine sum_congr rfl fun c _ => ?_
      --> c : Fin n → Fin 2;  x✝ : c ∈ univ
      --> ⊢ (if ex 0 ((Fin.consEquiv fun x => Fin 2) (b, c)) = f then pwt p ((Fin.consEquiv fun x => Fin 2) (b, c)) else 0) * (List.ofFn fun i => sl (ofFun m) (Fin.cons a t i) ((Fin.consEquiv fun x => Fin 2) (b, c) i)).prod l r = ∑ x, ∑ x_1, … * ((if ex 0 c = x then pwt p c else 0) * (List.ofFn fun i => sl (ofFun m) (t i) (c i)).prod x_1 r)
      rw [Fintype.sum_eq_single (ex 0 c) fun g hg => by simp [hg.symm]]
      --> ⊢ … = ∑ x, (if max ↑b ↑(ex 0 c) = ↑f then ofFun m (l, a) (x, b) * p ^ ↑b else 0) * ((if ex 0 c = ex 0 c then pwt p c else 0) * … x r)
      simp only [Fin.consEquiv, Equiv.coe_fn_mk, pc, Fin.ext_iff, ex_cons, List.ofFn_succ, List.prod_cons, mul_apply]
      --> ⊢ (if max ↑b ↑(ex 0 c) = ↑f then p ^ ↑b * pwt p c else 0) * ∑ j, sl (ofFun m) (Fin.cons a t 0) (Fin.cons b c 0) l j * (List.ofFn fun i => sl (ofFun m) (Fin.cons a t i.succ) (Fin.cons b c i.succ)).prod j r = ∑ x, … * ((if True then pwt p c else 0) * …)
      split <;> simp [sl]; /-> h✝ : max ↑b ↑(ex 0 c) = ↑f  ⊢ (long) -/ ring
  intro t f
  --> t : ZMod W → Fin 2;  f : Fin 2
  --> ⊢ ∑ b, (if ex 0 b = f then pwt p b else 0) * ringT (fun x => ofFun m) t b ≤ R ↑(ex 0 t) ↑f * pwt p t
  obtain ⟨n, rfl⟩ := Nat.exists_eq_add_one_of_ne_zero (NeZero.ne W)
  --> n : ℕ;  h : RowCert m p (n + 1) N nx Y R
  --> key : ∀ n_1 ≤ n + 1, ∀ (t : Fin n_1 → Fin 2), ∃ s < N, min s 1 = ↑(ex 0 t) ∧ ∀ (f l r : Fin 2), … ≤ Y n_1 s ↑f ↑l ↑r * pwt p t
  --> t : ZMod (n + 1) → Fin 2
  obtain ⟨s, hs, h1, h2⟩ := key _ le_rfl t
  --> s : ℕ;  hs : s < N;  h1 : min s 1 = ↑(ex 0 t)
  --> h2 : ∀ (f l r : Fin 2), ∑ b, (if ex 0 b = f then pwt p b else 0) * (List.ofFn fun i => sl (ofFun m) (t i) (b i)).prod l r ≤ Y (n + 1) s ↑f ↑l ↑r * pwt p t
  refine le_trans (le_of_eq ?_) ((add_le_add (h2 f 0 0) (h2 f 1 1)).trans ((add_mul ..).ge.trans (mul_le_mul_of_nonneg_right
    ((h.last s hs f f.2).trans_eq (congrArg (R · f) h1)) (pwt_pos hp _).le)))
  --> ⊢ … = ∑ b, (if ex 0 b = f then pwt p b else 0) * (List.ofFn fun i => sl (ofFun m) (t i) (b i)).prod 0 0 + ∑ b, (if ex 0 b = f then pwt p b else 0) * (List.ofFn fun i => sl (ofFun m) (t i) (b i)).prod 1 1
  rw [← sum_add_distrib]
  --> ⊢ … = ∑ x, ((if ex 0 x = f then pwt p x else 0) * (List.ofFn fun i => sl (ofFun m) (t i) (x i)).prod 0 0 + (if ex 0 x = f then pwt p x else 0) * (List.ofFn fun i => sl (ofFun m) (t i) (x i)).prod 1 1)
  exact sum_congr rfl fun b _ => (congrArg _ ((cyc_eq_ofFn _).trans (trace_fin_two _))).trans (mul_add ..)

def flipV (m : T4 (Fin 2)) : T4 (Fin 2) := of fun r c => m (r.1, c.2) (c.1, r.2)

variable {m : T4 (Fin 2)} {o : ι} {G : T4 ι}

theorem blkLe_of_rowLe (hR : RowLe m p W R) (hC : RowLe (flipV m) p W C) (hp : 0 < p) (h0 : ∀ r c, 0 ≤ m r c) (R0 : ∀ f g, 0 ≤ R f g) :
    BlkLe 0 (ex 0) (ex 0) (ringT fun _ : ZMod W => m) (of fun f g => √(R f g * C g f)) := fun f g => by
  --> ⊢ sch 0 (blk (fun x => ex 0 x = f) (fun x => ex 0 x = g) (ringT fun x => m)) ≤ of (fun f g => √(R ↑f ↑g * C ↑g ↑f)) f g
  have h1 (t b : ZMod W → Fin 2) : 0 ≤ ringT (fun _ => m) t b := sum_nonneg fun _ _ => prod_nonneg fun _ _ => h0 _ _
  --> h1 : ∀ (t b : ZMod W → Fin 2), 0 ≤ ringT (fun x => m) t b
  have w0 (t : ZMod W → Fin 2) := (pwt_pos hp t).le
  --> w0 : ∀ (t : ZMod W → Fin 2), 0 ≤ pwt p t
  refine op_le_schur (u := fun t => R f g * pwt p t) (Real.sqrt_nonneg _) (pwt_pos hp) (fun t => ?_) fun b => ?_
  --> t : ZMod W → Fin 2
  --> ⊢ ∑ j, |blk (fun x => ex 0 x = f) (fun x => ex 0 x = g) (ringT fun x => m) t j| * pwt p j ≤ R ↑f ↑g * pwt p t
  · by_cases h : ex 0 t = f
    --> h : ex 0 t = f
    · simpa [blk_apply, h, apply_ite abs, abs_of_nonneg (h1 _ _), mul_comm] using hR t g
    --> h : ¬ex 0 t = f
    · simp [blk_apply, h, mul_nonneg, R0, w0]
  --> b : ZMod W → Fin 2
  --> ⊢ ∑ i, |blk (fun x => ex 0 x = f) (fun x => ex 0 x = g) (ringT fun x => m) i b| * (R ↑f ↑g * pwt p i) ≤ … ^ 2 * pwt p b
  · by_cases h : ex 0 b = g
    --> h : ex 0 b = g
    · have := R0 f g; have := w0 b
      --> this✝ : 0 ≤ R ↑f ↑g;  this : 0 ≤ pwt p b
      have h2 := hC b f
      --> h2 : ∑ b_1, (if ex 0 b_1 = f then pwt p b_1 else 0) * ringT (fun x => flipV m) b b_1 ≤ C ↑(ex 0 b) ↑f * pwt p b
      rw [h] at h2
      --> h2 : ∑ b_1, (if ex 0 b_1 = f then pwt p b_1 else 0) * ringT (fun x => flipV m) b b_1 ≤ C ↑g ↑f * pwt p b
      grw [of_apply, Real.sq_sqrt', ← le_max_left, mul_assoc, ← h2, Finset.mul_sum]
      --> ⊢ … ≤ ∑ i, R ↑f ↑g * ((if ex 0 i = f then pwt p i else 0) * ringT (fun x => flipV m) b i)
      refine sum_le_sum fun t _ => ?_
      --> t : ZMod W → Fin 2;  x✝ : t ∈ univ
      --> ⊢ |blk (fun x => ex 0 x = f) (fun x => ex 0 x = g) (ringT fun x => m) t b| * (R ↑f ↑g * pwt p t) ≤ R ↑f ↑g * ((if ex 0 t = f then pwt p t else 0) * ringT (fun x => flipV m) b t)
      simp [blk_apply, h, apply_ite abs, abs_of_nonneg (h1 _ _), mul_comm (ringT _ _ _), mul_assoc]; /-> ⊢ (if ex 0 t = f then R ↑f ↑g * (pwt p t * ringT (fun x => m) t b) else 0) ≤ if ex 0 t = f then R ↑f ↑g * (pwt p t * ringT (fun x => flipV m) b t) else 0 -/ rfl
    --> h : ¬ex 0 b = g
    · simp [blk_apply, h, mul_nonneg, w0]

theorem ex_eq_zero {i : ι} : ex o i = 0 ↔ i = o := by simp [ex]
theorem ex_eq_one {i : ι} : ex o i = 1 ↔ i ≠ o := by simp [ex]

theorem dominant_ringT {κ : ℝ} (hW : 2 ≤ W) (hG : CellLe W o G m) (G0 : G (o, o) (o, o) = 1) (m0 : m (0, 0) (0, 0) = 1)
    (hR : RowLe m p W R) (hC : RowLe (flipV m) p W C) (hp : 0 < p) (R0 : ∀ f g, 0 ≤ R f g) {N : ℕ → ℕ → ℝ}
    (hN : ∀ f g, N f g = √(R f g * C g f)) (h : 0 ≤ κ ∧ N 1 0 + N 1 1 * κ + N 0 1 * κ * κ ≤ (2 - N 0 0) * κ ∧ N 1 1 + 2 * N 0 1 * κ < 2 - N 0 0) :
    Dominant (ringT fun _ : ZMod W => G) (fun _ => o) (2 - N 0 0) (N 0 1) (N 1 0) (N 1 1) κ := by
  have h1 := blkLe_of_rowLe hR hC hp (fun r c => (hG r c).1) R0
  --> h1 : BlkLe 0 (ex 0) (ex 0) (ringT fun x => m) (of fun f g => √(R ↑f ↑g * C ↑g ↑f))
  have h2 := blkLe_comp (blkLe_ringT hW hG) h1 rfl
  --> h2 : BlkLe 0 (ex 0 ∘ fun x => ex o ∘ x) (ex 0 ∘ fun x => ex o ∘ x) (ringT fun x => G) (of fun f g => √(R ↑f ↑g * C ↑g ↑f))
  have e (x : ZMod W → ι) : ex o ∘ x = 0 ↔ x = fun _ => o := by simp [funext_iff, ex_eq_zero]
  --> e : ∀ (x : ZMod W → ι), ex o ∘ x = 0 ↔ x = fun x => o
  simp only [BlkLe, Fin.forall_fin_two, Function.comp_apply, ex_eq_zero, ex_eq_one, ne_eq, e, of_apply, ← hN] at h1 h2
  --> h1 : (sch 0 (blk (fun x => x = 0) (fun x => x = 0) (ringT fun x => m)) ≤ N ↑0 ↑0 ∧ sch 0 (blk (fun x => x = 0) (fun x => ¬x = 0) (ringT fun x => m)) ≤ N ↑0 ↑1) ∧ sch 0 (blk (fun x => ¬x = 0) (fun x => x = 0) (ringT fun x => m)) ≤ N ↑1 ↑0 ∧ sch 0 (blk (fun x => ¬x = 0) (fun x => ¬x = 0) (ringT fun x => m)) ≤ N ↑1 ↑1
  --> h2 : (sch 0 (blk (fun x => x = fun x => o) (fun x => x = fun x => o) (ringT fun x => G)) ≤ N ↑0 ↑0 ∧ sch 0 (blk (fun x => x = fun x => o) (fun x => ¬x = fun x => o) (ringT fun x => G)) ≤ N ↑0 ↑1) ∧ sch 0 (blk (fun x => ¬x = fun x => o) (fun x => x = fun x => o) (ringT fun x => G)) ≤ N ↑1 ↑0 ∧ sch 0 (blk (fun x => ¬x = fun x => o) (fun x => ¬x = fun x => o) (ringT fun x => G)) ≤ N ↑1 ↑1
  refine ⟨?_, le_of_eq_of_le ?_ h2.1.2, le_of_eq_of_le ?_ h2.2.1, h2.2.2, h.1, h.2.1, h.2.2⟩
  --> ⊢ 2 - N 0 0 ≤ ringT (fun x => G) (fun x => o) fun x => o
  · have h3 := congrFun₂ (blk_ringT (W := W) G (ex o) (ex o) 0 0) (fun _ => o) fun _ => o
    --> h3 : (blk (fun x => ex o ∘ x = 0) (fun x => ex o ∘ x = 0) (ringT fun x => G) (fun x => o) fun x => o) = (∑ s, ringT fun i => blk (fun x => Prod.map (ex o) (ex o) x = (s i, 0 i)) (fun x => Prod.map (ex o) (ex o) x = (s (i + 1), 0 i)) G) (fun x => o) fun x => o
    have h4 := le_of_abs_le ((abs_le_sch _ _ 0 0).trans h1.1.1)
    --> h4 : blk (fun x => x = 0) (fun x => x = 0) (ringT fun x => m) 0 0 ≤ N ↑0 ↑0
    simp only [blk_apply, e, and_self, if_true, Matrix.sum_apply, Fin.val_zero] at h3 h4
    --> h3 : (ringT (fun x => G) (fun x => o) fun x => o) = ∑ c, ringT (fun i => blk (fun x => Prod.map (ex o) (ex o) x = (c i, 0 i)) (fun x => Prod.map (ex o) (ex o) x = (c (i + 1), 0 i)) G) (fun x => o) fun x => o
    --> h4 : ringT (fun x => m) 0 0 ≤ N 0 0
    grw [← h4, h3, sub_le_iff_le_add]
    --> ⊢ 2 ≤ (∑ c, ringT (fun i => blk (fun x => Prod.map (ex o) (ex o) x = (c i, 0 i)) (fun x => Prod.map (ex o) (ex o) x = (c (i + 1), 0 i)) G) (fun x => o) fun x => o) + ringT (fun x => m) 0 0
    refine le_of_le_of_eq (le_of_eq_of_le ?_ (single_le_sum (fun s _ => ?_) (mem_univ 0))) sum_add_distrib
    --> ⊢ 2 = (ringT (fun i => blk (fun x => Prod.map (ex o) (ex o) x = (0 i, 0 i)) (fun x => Prod.map (ex o) (ex o) x = (0 (i + 1), 0 i)) G) (fun x => o) fun x => o) + ∏ i, (fun i => sl ((fun x => m) i) (0 i) (0 i)) i (0 i) (0 (i + 1))
    · rw [ringT, of_apply, cyc, Fintype.sum_eq_single fun _ => o]
      --> ⊢ 2 = ∏ i, sl (blk … … G) ((fun x => o) i) ((fun x => o) i) ((fun x => o) i) ((fun x => o) (i + 1)) + …
      · simp [sl, blk_apply, ex, G0, m0, one_add_one_eq_two]
      --> ⊢ ∀ (x : ZMod W → ι), (x ≠ fun x => o) → ∏ i, sl (blk … … G) ((fun x => o) i) ((fun x => o) i) (x i) (x (i + 1)) = 0
      · exact fun x hx => (Function.ne_iff.1 hx).elim fun i hi => prod_eq_zero (mem_univ i) (by simp [sl, blk_apply, ex, hi])
    --> s : ZMod W → Fin 2;  x✝ : s ∈ univ
    --> ⊢ 0 ≤ (ringT (fun i => blk (fun x => Prod.map (ex o) (ex o) x = (s i, 0 i)) (fun x => Prod.map (ex o) (ex o) x = (s (i + 1), 0 i)) G) (fun x => o) fun x => o) + ∏ i, (fun i => sl ((fun x => m) i) (0 i) (0 i)) i (s i) (s (i + 1))
    · exact neg_le_iff_add_nonneg.1 (neg_le_of_abs_le ((abs_le_sch 0 _ _ _).trans (op_ringT_le hW (fun _ => (hG _ _).1) fun _ => (hG _ _).2)))
  --> ⊢ l2 (off (fun x => o) (ringT (fun x => G) fun x => o)) = sch 0 (blk (fun x => x = fun x => o) (fun x => ¬x = fun x => o) (ringT fun x => G))
  · rw [sch_of_row 0 (fun _ => o) (by simp +contextual [blk_apply])]; congr 1; ext; /-> x✝ : ZMod W → ι  ⊢ off (fun x => o) (ringT (fun x => G) fun x => o) x✝ = blk (fun x => x = fun x => o) (fun x => ¬x = fun x => o) (ringT fun x => G) (fun x => o) x✝ -/ simp [off, blk_apply]
  --> ⊢ l2 (off (fun x => o) fun x => ringT (fun x => G) x fun x => o) = sch 0 (blk (fun x => ¬x = fun x => o) (fun x => x = fun x => o) (ringT fun x => G))
  · rw [sch_of_col 0 (fun _ => o) (by simp +contextual [blk_apply])]; congr 1; ext; /-> x✝ : ZMod W → ι  ⊢ off (fun x => o) (fun x => ringT (fun x => G) x fun x => o) x✝ = blk (fun x => ¬x = fun x => o) (fun x => x = fun x => o) (ringT fun x => G) x✝ fun x => o -/ simp [off, blk_apply]

variable {A B : T3 ι} {c q w x lo hi : ℝ}

theorem ringT_wtd (w : ι → ℝ) : ringT (fun _ : ZMod W => wtd (w ·.2) G) = wtd (fun t => ∏ i, w (t i)) (ringT fun _ => G) := by
  ext; /-> i✝ j✝ : ZMod W → ι  ⊢ ringT (fun x => wtd (fun x => w x.2) G) i✝ j✝ = wtd (fun t => ∏ i, w (t i)) (ringT fun x => G) i✝ j✝ -/ simp only [ringT, wtd, cyc, sl, of_apply, prod_mul_distrib, Finset.mul_sum, Finset.sum_mul]

theorem cell_smul : cell (c • A) B = c • cell A B := by
  ext; /-> i✝ j✝ : ι × ι  ⊢ cell (c • A) B i✝ j✝ = (c • cell A B) i✝ j✝ -/ simp [cell, mul_apply, slice, Finset.mul_sum, mul_left_comm]

theorem rowT_smul : rowT (c • A) B W = c ^ W • rowT A B W := by
  show ringT (fun _ => cell (c • A) B) = c ^ W • ringT fun _ => cell A B
  --> ⊢ (ringT fun x => cell (c • A) B) = c ^ W • ringT fun x => cell A B
  ext; /-> i✝ j✝ : ZMod W → ι  ⊢ ringT (fun x => cell (c • A) B) i✝ j✝ = (c ^ W • ringT fun x => cell A B) i✝ j✝ -/ simp [cell_smul, ringT, cyc, sl, prod_mul_distrib, Finset.mul_sum]

open Filter Topology in
theorem growth_of_tendsto (hW : 2 ≤ W) (hA : Sym3 A) (hB : Sym3 B) (G0 : cell A B (o, o) (o, o) = 1) (hG : CellLe (2 * W) o (cell A B) m)
    (hm : KSCond (mset m q⁻¹) w) (hq : q ∈ Set.Ioo 0 1) (hx : Tendsto (fun H : ℕ => Real.log (Ztor A B W H) / H) atTop (𝓝 x))
    (hc : c ≠ 0) {f e : ℝ} (h : |Real.log c + x / W - f| + 2 * logTail q (2 * W) ≤ e) : Growth (c • A) B (f - e) (f + e) := by
  intro ε hε L0
  --> ε : ℝ;  hε : ε > 0;  L0 : ℕ
  --> ⊢ ∃ L ≥ L0, Real.log (Ztor (c • A) B (L + 1) (L + 1)) / (↑L + 1) ^ 2 ∈ Set.Icc (f - e - ε) (f + e + ε)
  have ht : Tendsto (fun n => 2 * logTail q n) atTop (𝓝 (2 * 0)) :=
    (((tendsto_pow_atTop_nhds_zero_of_lt_one hq.1.le hq.2).mul_const _).div_atTop tendsto_natCast_atTop_atTop).const_mul 2
  obtain ⟨k, hk⟩ := eventually_atTop.1 ((Metric.tendsto_nhds.1 (hx.div_const W) _ (half_pos hε)).and (ht.eventually_le_const (u := ε / 2) (by linarith)))
  --> k : ℕ
  --> hk : ∀ (b : ℕ), k ≤ b → dist (Real.log (Ztor A B W b) / ↑b / ↑W) (x / ↑W) < ε / 2 ∧ 2 * logTail q b ≤ ε / 2
  obtain ⟨n, hn, hd⟩ : ∃ n, k + L0 + W ≤ n ∧ W ∣ n := ⟨W * _, Nat.le_mul_of_pos_left _ (by omega), dvd_mul_right ..⟩
  obtain ⟨L, hL⟩ : ∃ L, L + 1 = n * 2 := ⟨n * 2 - 1, by omega⟩
  suffices ∀ (L) [NeZero L], L = n * 2 → Real.log (Ztor (c • A) B L L) / (L : ℝ) ^ 2 ∈ Set.Icc (f - e - ε) (f + e + ε) from
    ⟨L, by omega, by simpa using this _ hL⟩
  rintro L _ rfl
  --> ⊢ Real.log (Ztor (c • A) B (n * 2) (n * 2)) / ↑(n * 2) ^ 2 ∈ Set.Icc (f - e - ε) (f + e + ε)
  have n0 : n ≠ 0 := by omega
  have : NeZero n := ⟨n0⟩
  have h1 := (wall_compare (d := 1) (H := n * 2) hW G0 hG hm hq _ (hd.mul_right 2)).2
  --> h1 : |Real.log (wall 1 (n * 2) (n * 2) fun x => cell A B) / (↑(n * 2) * (2 * ↑(n * 2))) - Real.log (wall 1 W (n * 2) fun x => cell A B) / (↑W * (2 * ↑(n * 2)))| ≤ 2 * logTail q (2 * W)
  have h2 := wall_compare (d := 0) (W := n) (H := n * 2) (by omega) G0 (hG.mono (by omega) (by omega)) hm hq _ (dvd_mul_right n 2)
  --> h2 : (wall 0 n (n * 2) fun x => cell A B) ≠ 0 ∧ |Real.log (wall 0 (n * 2) (n * 2) fun x => cell A B) / (↑(n * 2) * (2 * ↑(n * 2))) - Real.log (wall 0 n (n * 2) fun x => cell A B) / (↑n * (2 * ↑(n * 2)))| ≤ 2 * logTail q (2 * n)
  rw [wall_eq_Ztor hA hB (n * 2) (n * 2 * 2) (W := n * 2) (by ring) (by simp) (by simp)] at h1 h2
  --> h1 : |Real.log (Ztor A B (n * 2) (n * 2 * 2)) / (↑(n * 2) * (2 * ↑(n * 2))) - …| ≤ 2 * logTail q (2 * W)
  --> h2 : … ∧ |Real.log (Ztor A B (n * 2) (n * 2 * 2)) / (↑(n * 2) * (2 * ↑(n * 2))) - …| ≤ 2 * logTail q (2 * n)
  rw [wall_eq_Ztor hA hB W (n * 2 * 2) (by ring) (by simp) ⟨by simp, mod_cast (hd.mul_right 2).mul_right 1⟩] at h1
  --> h1 : |… - Real.log (Ztor A B W (n * 2 * 2)) / (↑W * (2 * ↑(n * 2)))| ≤ 2 * logTail q (2 * W)
  rw [wall_eq_Ztor hA hB (n * 2) (n * 2) (by ring) (by simp) (by simp)] at h2
  --> h2 : Ztor A B (n * 2) (n * 2) ≠ 0 ∧ |… - Real.log (Ztor A B (n * 2) (n * 2)) / (↑n * (2 * ↑(n * 2)))| ≤ 2 * logTail q (2 * n)
  have h3 := (hk (n * 2 * 2) (by omega)).1.le
  --> h3 : dist (Real.log (Ztor A B W (n * 2 * 2)) / ↑(n * 2 * 2) / ↑W) (x / ↑W) ≤ ε / 2
  have h4 := (hk (2 * n) (by omega)).2
  --> h4 : 2 * logTail q (2 * n) ≤ ε / 2
  rw [Ztor, rowT_smul, smul_pow, trace_smul, smul_eq_mul, ← Ztor, Real.log_mul (by positivity) h2.1, Real.log_pow, Real.log_pow,
    ← mul_assoc, ← sq, add_div, mul_div_cancel_left₀ _ (by positivity)]
  --> ⊢ Real.log c + Real.log (Ztor A B (n * 2) (n * 2)) / ↑(n * 2) ^ 2 ∈ Set.Icc (f - e - ε) (f + e + ε)
  replace h := le_sub_right_of_add_le h
  --> h : |Real.log c + x / ↑W - f| ≤ e - 2 * logTail q (2 * W)
  simp only [Real.dist_eq, abs_le, Nat.cast_mul, Nat.cast_ofNat] at h h1 h2 h3 ⊢
  --> h : -(e - 2 * logTail q (2 * W)) ≤ Real.log c + x / ↑W - f ∧ Real.log c + x / ↑W - f ≤ e - 2 * logTail q (2 * W)
  --> h1 : -(2 * logTail q (2 * W)) ≤ … / (↑n * 2 * (2 * (↑n * 2))) - Real.log (Ztor A B W (n * 2 * 2)) / (↑W * (2 * (↑n * 2))) ∧ Real.log (Ztor A B (n * 2) (n * 2 * 2)) / (↑n * 2 * (2 * (↑n * 2))) - Real.log (Ztor A B W (n * 2 * 2)) / (↑W * (2 * (↑n * 2))) ≤ 2 * logTail q (2 * W)
  --> h2 : Ztor A B (n * 2) (n * 2) ≠ 0 ∧ -(2 * logTail q (2 * n)) ≤ … / (↑n * 2 * (2 * (↑n * 2))) - Real.log (Ztor A B (n * 2) (n * 2)) / (↑n * (2 * (↑n * 2))) ∧ Real.log (Ztor A B (n * 2) (n * 2 * 2)) / (↑n * 2 * (2 * (↑n * 2))) - Real.log (Ztor A B (n * 2) (n * 2)) / (↑n * (2 * (↑n * 2))) ≤ 2 * logTail q (2 * n)
  --> h3 : -(ε / 2) ≤ Real.log (Ztor A B W (n * 2 * 2)) / (↑n * 2 * 2) / ↑W - x / ↑W ∧ Real.log (Ztor A B W (n * 2 * 2)) / (↑n * 2 * 2) / ↑W - x / ↑W ≤ ε / 2
  --> ⊢ Real.log c + Real.log (Ztor A B (n * 2) (n * 2)) / (↑n * 2) ^ 2 ∈ Set.Icc (f - e - ε) (f + e + ε)
  exact ⟨by linear_combination h.1 + h1.1 + h2.2.2 + h3.1 + h4, by linear_combination h.2 + h1.2 + h2.2.1 + h3.2 + h4⟩

end
end Kag.Thermo

end

section -- VM.Ten


/-! The index type and the four-leg tensors. Owner: lead. -/
namespace Kag
open Finset Numerics Matrix
noncomputable section

/-- Ids from 65536 on are padding, on which all expressions vanish: room for the tail of `K`. -/
@[irreducible] def nAll : ℕ := 65536 + Fintype.card (Om nLev)

@[ext] structure Ix where
  id : ℕ
  m : ℕ
  id_lt : id < nAll
  m_lt : m < 2 * spin id + 1

instance : DecidableEq Ix := Classical.decEq _

def Ix.equiv : Ix ≃ Σ n : Fin nAll, Fin (2 * spin n + 1) where
  toFun i := ⟨⟨i.id, i.id_lt⟩, ⟨i.m, i.m_lt⟩⟩
  invFun s := ⟨s.1, s.2, s.1.2, s.2.2⟩

instance : Finite Ix := .of_equiv _ Ix.equiv.symm
instance : Fintype Ix := .ofFinite _

theorem Ix.sum (f : ℕ → ℕ → ℝ) : ∑ i : Ix, f i.id i.m = ∑ n ∈ range nAll, ∑ m ∈ range (2 * spin n + 1), f n m := by
  rw [← Ix.equiv.symm.sum_comp, Fintype.sum_sigma]
  --> ⊢ ∑ x, ∑ y, f (equiv.symm ⟨x, y⟩).id (equiv.symm ⟨x, y⟩).m = …
  simp only [Finset.sum_range]; /-> ⊢ ∑ x, ∑ y, f (equiv.symm ⟨x, y⟩).id (equiv.symm ⟨x, y⟩).m = ∑ i, ∑ i_1, f ↑i ↑i_1 -/ rfl

theorem le_nAll : 65536 ≤ nAll := by unfold nAll; /-> ⊢ 65536 ≤ 65536 + Fintype.card (Om nLev) -/ omega
@[simp] theorem spin_zero : spin 0 = 0 := by simp [spin]
@[simp] theorem spin_one : spin 1 = 1 := by simp [spin]
@[simp] theorem parity_zero : parity 0 = 0 := by simp [parity]
@[simp] theorem parity_one : parity 1 = 1 := by simp [parity]
theorem parity_lt (n : ℕ) : parity n < 2 := by unfold parity; /-> ⊢ (if n < 2 then n else labData n % 2) < 2 -/ split <;> omega

/-- The dummy index. -/
def i0 : Ix := ⟨0, 0, by have := le_nAll; omega, by omega⟩
@[simp] theorem i0_id : i0.id = 0 := rfl
@[simp] theorem i0_m : i0.m = 0 := rfl
theorem Ix.id_eq_zero {i : Ix} : i.id = 0 ↔ i = i0 :=
  ⟨fun h => Ix.ext h (by simpa [h] using i.m_lt), fun h => h ▸ rfl⟩

/-- `n` is in the packed interval `u`. -/
def InSpan (u n : ℕ) : Prop := spanLo u ≤ n ∧ n < spanHi u
instance (u n : ℕ) : Decidable (InSpan u n) := by unfold InSpan; /-> ⊢ Decidable (spanLo u ≤ n ∧ n < spanHi u) -/ infer_instance

theorem inSpan_iff {u n : ℕ} : InSpan u n ↔ u / 65536 ≤ n ∧ n < u % 65536 := by unfold InSpan spanLo spanHi; /-> ⊢ u / 65536 ≤ n ∧ n < u % 65536 ↔ u / 65536 ≤ n ∧ n < u % 65536 -/ rfl
theorem InSpan.lt {u n : ℕ} (h : InSpan u n) : n < 65535 := by rw [inSpan_iff] at h; /-> h : u / 65536 ≤ n ∧ n < u % 65536 -/ omega
theorem inSpan_span {a b n : ℕ} : InSpan (span a b) n ↔ a ≤ n ∧ n < b ∧ n < 65535 := by
  rw [inSpan_iff, span]; /-> ⊢ (65536 * a + min b 65535) / 65536 ≤ n ∧ n < (65536 * a + min b 65535) % 65536 ↔ a ≤ n ∧ n < b ∧ n < 65535 -/ omega
@[simp] theorem inSpan_meet {u v n : ℕ} : InSpan (meet u v) n ↔ InSpan u n ∧ InSpan v n := by
  simp only [inSpan_iff, meet]; /-> ⊢ (65536 * max (u / 65536) (v / 65536) + min (u % 65536) (v % 65536)) / 65536 ≤ n ∧ n < (65536 * max (u / 65536) (v / 65536) + min (u % 65536) (v % 65536)) % 65536 ↔ (u / 65536 ≤ n ∧ n < u % 65536) ∧ v / 65536 ≤ n ∧ n < v % 65536 -/ omega
@[simp] theorem inSpan_zero {n : ℕ} : ¬InSpan 0 n := by rw [inSpan_iff]; /-> ⊢ ¬(0 / 65536 ≤ n ∧ n < 0 % 65536) -/ omega
@[simp] theorem inSpan_one {n : ℕ} : InSpan 1 n ↔ n = 0 := by rw [inSpan_iff]; /-> ⊢ 1 / 65536 ≤ n ∧ n < 1 % 65536 ↔ n = 0 -/ omega
theorem inSpan_all {n : ℕ} : InSpan 65535 n ↔ n < 65535 := by rw [inSpan_iff]; /-> ⊢ 65535 / 65536 ≤ n ∧ n < 65535 % 65536 ↔ n < 65535 -/ omega

/-- The projector on an interval. -/
def proj (u : ℕ) : Matrix Ix Ix ℝ := diagonal fun i => if InSpan u i.id then 1 else 0

abbrev Ten := Matrix (Ix × Ix) (Ix × Ix) ℝ

/-- Leg `g` of an entry. -/
@[simp] def legOf {α : Type} (r c : α × α) (g : ℕ) : α := if g = 0 then r.1 else if g = 1 then r.2 else if g = 2 then c.1 else c.2

def permT (p : ℕ) (X : Ten) : Ten :=
  of fun r c => X (legOf r c (permLeg p 0), legOf r c (permLeg p 1)) (legOf r c (permLeg p 2), legOf r c (permLeg p 3))

/-- The parities of the four ids select a set bit of `s`. Even: `0x9669`. Leg 0 even: `0x5555`, odd: `0xAAAA`. -/
def InPar (s a b c d : ℕ) : Prop := s / 2 ^ (parity a + 2 * parity b + 4 * parity c + 8 * parity d) % 2 = 1
instance (s a b c d : ℕ) : Decidable (InPar s a b c d) := by unfold InPar; /-> ⊢ Decidable (s / 2 ^ (parity a + 2 * parity b + 4 * parity c + 8 * parity d) % 2 = 1) -/ infer_instance

open Classical in
def maskT (P : ℕ → ℕ → ℕ → ℕ → Prop) (X : Ten) : Ten := of fun r c => if P r.1.id r.2.id c.1.id c.2.id then X r c else 0

def InBox (u : ℕ → ℕ) (a b c d : ℕ) : Prop := InSpan (u 0) a ∧ InSpan (u 1) b ∧ InSpan (u 2) c ∧ InSpan (u 3) d
instance (u : ℕ → ℕ) (a b c d : ℕ) : Decidable (InBox u a b c d) := by unfold InBox; /-> ⊢ Decidable (InSpan (u 0) a ∧ InSpan (u 1) b ∧ InSpan (u 2) c ∧ InSpan (u 3) d) -/ infer_instance

end
end Kag

end

section -- Wig.Three

/-! Wigner 3j symbols, as the coefficients of a product of brackets. -/
namespace Kag.Wig
open Finset Numerics
noncomputable section
set_option maxHeartbeats 200000

def br (A : ℕ) (f : ℕ → ℕ → ℝ) : ℝ := ∑ p ∈ antidiagonal A, (-1) ^ p.2 * A.choose p.1 * f p.1 p.2

theorem br_congr {A : ℕ} {f g : ℕ → ℕ → ℝ} (h : ∀ p q, p + q = A → f p q = g p q) : br A f = br A g :=
  sum_congr rfl fun p hp => by rw [h _ _ (mem_antidiagonal.1 hp)]
@[simp] theorem br_zero (A : ℕ) : br A (fun _ _ => 0) = 0 := by simp [br]
theorem br_add (A : ℕ) (f g : ℕ → ℕ → ℝ) : br A (fun p q => f p q + g p q) = br A f + br A g := by
  simp [br, mul_add, sum_add_distrib]
theorem br_mul (A : ℕ) (t : ℝ) (f : ℕ → ℕ → ℝ) : br A (fun p q => t * f p q) = t * br A f := by
  simp only [br, mul_sum]; congr! 1; /-> x✝ : ℕ × ℕ;  a✝ : x✝ ∈ HasAntidiagonal.antidiagonal A  ⊢ (-1) ^ x✝.2 * ↑(A.choose x✝.1) * (t * f x✝.1 x✝.2) = t * ((-1) ^ x✝.2 * ↑(A.choose x✝.1) * f x✝.1 x✝.2) -/ ring
theorem br_comm (A B : ℕ) (f : ℕ → ℕ → ℕ → ℕ → ℝ) :
    br A (fun p p' => br B (f p p')) = br B fun q q' => br A fun p p' => f p p' q q' := by
  simp only [br, mul_sum]; rw [sum_comm]; congr! 2; /-> x✝¹ : ℕ × ℕ;  a✝¹ : x✝¹ ∈ HasAntidiagonal.antidiagonal B;  x✝ : ℕ × ℕ;  a✝ : x✝ ∈ HasAntidiagonal.antidiagonal A  ⊢ (-1) ^ x✝.2 * ↑(A.choose x✝.1) * ((-1) ^ x✝¹.2 * ↑(B.choose x✝¹.1) * f x✝.1 x✝.2 x✝¹.1 x✝¹.2) = (-1) ^ x✝¹.2 * ↑(B.choose x✝¹.1) * ((-1) ^ x✝.2 * ↑(A.choose x✝.1) * f x✝.1 x✝.2 x✝¹.1 x✝¹.2) -/ ring
theorem br_swap (A : ℕ) (f : ℕ → ℕ → ℝ) : br A f = (-1) ^ A * br A fun p q => f q p := by
  rw [br, ← Nat.sum_antidiagonal_swap, br, mul_sum]
  --> ⊢ ∑ p ∈ HasAntidiagonal.antidiagonal A, (-1) ^ p.swap.2 * ↑(A.choose p.swap.1) * f p.swap.1 p.swap.2 = ∑ i ∈ HasAntidiagonal.antidiagonal A, (-1) ^ A * ((-1) ^ i.2 * ↑(A.choose i.1) * f i.2 i.1)
  refine sum_congr rfl fun p hp => ?_
  --> p : ℕ × ℕ;  hp : p ∈ HasAntidiagonal.antidiagonal A
  --> ⊢ … = (-1) ^ A * ((-1) ^ p.2 * ↑(A.choose p.1) * f p.2 p.1)
  obtain rfl := mem_antidiagonal.1 hp
  --> hp : p ∈ HasAntidiagonal.antidiagonal (p.1 + p.2)
  --> ⊢ (-1) ^ p.swap.2 * ↑((p.1 + p.2).choose p.swap.1) * f p.swap.1 p.swap.2 = (-1) ^ (p.1 + p.2) * ((-1) ^ p.2 * ↑((p.1 + p.2).choose p.1) * f p.2 p.1)
  simp only [Prod.fst_swap, Prod.snd_swap, pow_add]
  --> ⊢ (-1) ^ p.1 * ↑((p.1 + p.2).choose p.2) * f p.2 p.1 = (-1) ^ p.1 * (-1) ^ p.2 * …
  rw [Nat.choose_symm_add (a := p.1)]
  --> ⊢ … = (-1) ^ p.1 * (-1) ^ p.2 * ((-1) ^ p.2 * ↑((p.1 + p.2).choose p.2) * f p.2 p.1)
  rcases neg_one_pow_eq_or ℝ p.2 with h | h <;> rw [h] <;> ring
theorem br_inv (A : ℕ) (f : ℕ → ℕ → ℝ) : br A (fun p q => p * f (p - 1) q + q * f p (q - 1)) = 0 := by
  cases A with
  --> ⊢ (br 0 fun p q => ↑p * f (p - 1) q + ↑q * f p (q - 1)) = 0
  | zero => simp [br]
  | succ A =>
    --> ⊢ (br (A + 1) fun p q => ↑p * f (p - 1) q + ↑q * f p (q - 1)) = 0
    rw [br_add, br, br, Nat.sum_antidiagonal_succ, Nat.sum_antidiagonal_succ']
    simp only [Nat.cast_zero, zero_mul, mul_zero, zero_add, ← sum_add_distrib, Nat.add_sub_cancel]
    --> ⊢ ∑ x ∈ HasAntidiagonal.antidiagonal A, ((-1) ^ x.2 * ↑((A + 1).choose (x.1 + 1)) * (↑(x.1 + 1) * f x.1 x.2) + (-1) ^ (x.2 + 1) * ↑((A + 1).choose x.1) * (↑(x.2 + 1) * f x.1 x.2)) = 0
    refine sum_eq_zero fun p hp => ?_
    --> p : ℕ × ℕ;  hp : p ∈ HasAntidiagonal.antidiagonal A
    --> ⊢ (-1) ^ p.2 * ↑((A + 1).choose (p.1 + 1)) * (↑(p.1 + 1) * f p.1 p.2) + (-1) ^ (p.2 + 1) * ↑((A + 1).choose p.1) * (↑(p.2 + 1) * f p.1 p.2) = 0
    have h := congrArg (Nat.cast (R := ℝ)) (Nat.choose_succ_right_eq (A + 1) p.1)
    --> h : ↑((A + 1).choose (p.1 + 1) * (p.1 + 1)) = ↑((A + 1).choose p.1 * (A + 1 - p.1))
    rw [show A + 1 - p.1 = p.2 + 1 by have := mem_antidiagonal.1 hp; omega] at h
    --> h : ↑((A + 1).choose (p.1 + 1) * (p.1 + 1)) = ↑((A + 1).choose p.1 * (p.2 + 1))
    push_cast at h ⊢
    --> h : ↑((A + 1).choose (p.1 + 1)) * (↑p.1 + 1) = ↑((A + 1).choose p.1) * (↑p.2 + 1)
    --> ⊢ … * ((↑p.1 + 1) * f p.1 p.2) + … * ((↑p.2 + 1) * f p.1 p.2) = 0
    linear_combination (-1) ^ p.2 * f p.1 p.2 * h
attribute [irreducible] br

def br3 (A B C : ℕ) (f : ℕ → ℕ → ℕ → ℝ) : ℝ :=
  br A fun p p' => br B fun q q' => br C fun r r' => f (p + r') (q + p') (r + q')

theorem br3_inv (A B C : ℕ) (f : ℕ → ℕ → ℕ → ℝ) :
    br3 A B C (fun x y z => x * f (x - 1) y z + y * f x (y - 1) z + z * f x y (z - 1)) = 0 := by
  have e (g : ℕ → ℝ) (p q : ℕ) : (p + q : ℕ) * g (p + q - 1) = p * g (p - 1 + q) + q * g (p + (q - 1)) := by
    cases p <;> cases q <;> simp; /-> ⊢ (↑n✝¹ + 1 + (↑n✝ + 1)) * g (n✝¹ + 1 + n✝) = (↑n✝¹ + 1) * g (n✝¹ + (n✝ + 1)) + (↑n✝ + 1) * g (n✝¹ + 1 + n✝) -/ ring_nf
  have h1 := br_inv A fun p p' => br B fun q q' => br C fun r r' => f (p + r') (q + p') (r + q')
  --> h1 : (br A fun p q => (↑p * br B fun q_1 q' => br C fun r r' => f (p - 1 + r') (q_1 + q) (r + q')) + ↑q * br B fun q_1 q' => br C fun r r' => f (p + r') (q_1 + (q - 1)) (r + q')) = 0
  have h2 := br_congr (A := A) fun p p' _ => br_inv B fun q q' => br C fun r r' => f (p + r') (q + p') (r + q')
  --> h2 : (br A fun p p' => br B fun p_1 q => (↑p_1 * br C fun r r' => f (p + r') (p_1 - 1 + p') (r + q)) + ↑q * br C fun r r' => f (p + r') (p_1 + p') (r + (q - 1))) = br A fun p p' => 0
  have h3 := br_congr (A := A) fun p p' _ => br_congr (A := B) fun q q' _ => br_inv C fun r r' => f (p + r') (q + p') (r + q')
  --> h3 : (br A fun p p' => br B fun q q' => br C fun p_1 q_1 => ↑p_1 * f (p + q_1) (q + p') (p_1 - 1 + q') + ↑q_1 * f (p + (q_1 - 1)) (q + p') (p_1 + q')) = br A fun p p' => br B fun q q' => 0
  simp only [br3, fun y z => e (f · y z), fun x z => e (f x · z), fun x y => e (f x y)]
  --> ⊢ (br A fun p p' => br B fun q q' => br C fun r r' => ↑p * f (p - 1 + r') (q + p') (r + q') + ↑r' * f (p + (r' - 1)) (q + p') (r + q') + (↑q * f (p + r') (q - 1 + p') (r + q') + ↑p' * f (p + r') (q + (p' - 1)) (r + q')) + (↑r * f (p + r') (q + p') (r - 1 + q') + ↑q' * f (p + r') (q + p') (r + (q' - 1)))) = 0
  simp only [br_add, br_mul, br_zero] at h1 h2 h3 ⊢
  --> h1 : ((br A fun p q => ↑p * …) + br A fun p q => …) = 0
  --> h2 : ((br A fun p q => br B fun p_1 q_1 => ↑p_1 * br C fun r r' => f (p + r') (p_1 - 1 + q) (r + q_1)) + br A fun p q => br B fun p_1 q_1 => ↑q_1 * br C fun r r' => f (p + r') (p_1 + q) (r + (q_1 - 1))) = 0
  --> h3 : ((br A fun p q => br B fun p_1 q_1 => br C fun p_2 q_2 => ↑p_2 * f (p + q_2) (p_1 + q) (p_2 - 1 + q_1)) + br A fun p q => br B fun p_1 q_1 => br C fun p_2 q_2 => ↑q_2 * f (p + (q_2 - 1)) (p_1 + q) (p_2 + q_1)) = 0
  --> ⊢ (long)
  linarith

def Tr (a b c : ℕ) : Prop := a ≤ b + c ∧ b ≤ a + c ∧ c ≤ a + b
instance (a b c : ℕ) : Decidable (Tr a b c) := by unfold Tr; /-> ⊢ Decidable (a ≤ b + c ∧ b ≤ a + c ∧ c ≤ a + b) -/ infer_instance

def co (a b c : ℕ) (k l m : ℤ) : ℝ := br3 (a + b - c) (b + c - a) (c + a - b)
  fun x y z => if Tr a b c ∧ x = a + k ∧ y = b + l ∧ z = c + m then 1 else 0

variable (a b c : ℕ) (k l m : ℤ)

def Sup : Prop := Tr a b c ∧ k + l + m = 0 ∧ (-a ≤ k ∧ k ≤ a) ∧ (-b ≤ l ∧ l ≤ b) ∧ -c ≤ m ∧ m ≤ c

theorem co_supp (h : ¬Sup a b c k l m) : co a b c k l m = 0 := by
  have e {A} {f : ℕ → ℕ → ℝ} (h : ∀ p q, p + q = A → f p q = 0) : br A f = 0 := (br_congr h).trans (br_zero A)
  refine e fun p p' _ => e fun q q' _ => e fun r r' _ => if_neg ?_
  --> p p' : ℕ;  x✝² : p + p' = a + b - c;  q q' : ℕ;  x✝¹ : q + q' = b + c - a;  r r' : ℕ
  --> x✝ : r + r' = c + a - b  ⊢ ¬(Tr a b c ∧ ↑(p + r') = ↑a + k ∧ ↑(q + p') = ↑b + l ∧ ↑(r + q') = ↑c + m)
  exact fun ⟨t, _⟩ => h ⟨t, by unfold Tr at t; /-> x✝ : Tr a b c ∧ ↑(p + r') = ↑a + k ∧ ↑(q + p') = ↑b + l ∧ ↑(r + q') = ↑c + m;  t : a ≤ b + c ∧ b ≤ a + c ∧ c ≤ a + b;  right✝ : ↑(p + r') = ↑a + k ∧ ↑(q + p') = ↑b + l ∧ ↑(r + q') = ↑c + m  ⊢ k + l + m = 0 ∧ (-↑a ≤ k ∧ k ≤ ↑a) ∧ (-↑b ≤ l ∧ l ≤ ↑b) ∧ -↑c ≤ m ∧ m ≤ ↑c -/ omega⟩

theorem co_cyc : co a b c k l m = co b c a l m k := by
  rw [co, br3, br_comm, co, br3]
  --> ⊢ (br (b + c - a) fun q q' => br (a + b - c) fun p p' => br (c + a - b) fun r r' => if Tr a b c ∧ ↑(p + r') = ↑a + k ∧ ↑(q + p') = ↑b + l ∧ ↑(r + q') = ↑c + m then 1 else 0) = br (b + c - a) fun p p' => br (c + a - b) fun q q' => br (a + b - c) fun r r' => if Tr b c a ∧ ↑(p + r') = ↑b + l ∧ ↑(q + p') = ↑c + m ∧ ↑(r + q') = ↑a + k then 1 else 0
  refine br_congr fun q q' _ => (br_comm ..).trans <| br_congr fun r r' _ => br_congr fun p p' _ => if_congr ?_ rfl rfl
  --> q q' : ℕ;  x✝² : q + q' = b + c - a;  r r' : ℕ;  x✝¹ : r + r' = c + a - b;  p p' : ℕ
  --> x✝ : p + p' = a + b - c
  --> ⊢ … ↔ Tr b c a ∧ ↑(q + p') = ↑b + l ∧ ↑(r + q') = ↑c + m ∧ ↑(p + r') = ↑a + k
  unfold Tr; /-> ⊢ (a ≤ b + c ∧ b ≤ a + c ∧ c ≤ a + b) ∧ … ↔ (b ≤ c + a ∧ c ≤ b + a ∧ a ≤ b + c) ∧ … -/ omega

theorem co_rev : co a b c k l m = (-1) ^ (a + b + c) * br (a + b - c) fun p p' => br (b + c - a) fun q q' => br (c + a - b)
    fun r r' => if Tr a b c ∧ (p' + r : ℕ) = a + k ∧ (q' + p : ℕ) = b + l ∧ (r' + q : ℕ) = c + m then 1 else 0 := by
  by_cases t : Tr a b c
  --> t : Tr a b c
  · rw [co, br3, br_swap]
    --> ⊢ ((-1) ^ (a + b - c) * br (a + b - c) fun p q => br (b + c - a) fun q_1 q' => br (c + a - b) fun r r' => if Tr a b c ∧ ↑(q + r') = ↑a + k ∧ ↑(q_1 + p) = ↑b + l ∧ ↑(r + q') = ↑c + m then 1 else 0) = …
    conv_lhs => enter [2, 2, p, p']; rw [br_swap]; enter [2, 2, q, q']; rw [br_swap]
    --> ⊢ ((-1) ^ (a + b - c) * br (a + b - c) fun p p' => (-1) ^ (b + c - a) * br (b + c - a) fun q q' => (-1) ^ (c + a - b) * br (c + a - b) fun p_1 q_1 => if Tr a b c ∧ ↑(p' + p_1) = ↑a + k ∧ ↑(q' + p) = ↑b + l ∧ ↑(q_1 + q) = ↑c + m then 1 else 0) = …
    simp only [br_mul, ← mul_assoc, ← pow_add]
    congr 2; unfold Tr at t; /-> t : a ≤ b + c ∧ b ≤ a + c ∧ c ≤ a + b  ⊢ a + b - c + (b + c - a + (c + a - b)) = a + b + c -/ omega
  --> t : ¬Tr a b c
  · simp [co, br3, t]

theorem co_swap : co a b c k l m = (-1) ^ (a + b + c) * co b a c l k m := by
  rw [co_rev, co, br3, add_comm b a, add_comm a c, add_comm c b]
  --> ⊢ ((-1) ^ (a + b + c) * br (a + b - c) fun p p' => br (b + c - a) fun q q' => br (c + a - b) fun r r' => if Tr a b c ∧ ↑(p' + r) = ↑a + k ∧ ↑(q' + p) = ↑b + l ∧ ↑(r' + q) = ↑c + m then 1 else 0) = (-1) ^ (a + b + c) * br (a + b - c) fun p p' => br (c + a - b) fun q q' => br (b + c - a) fun r r' => if Tr b a c ∧ ↑(p + r') = ↑b + l ∧ ↑(q + p') = ↑a + k ∧ ↑(r + q') = ↑c + m then 1 else 0
  refine congrArg _ <| br_congr fun q q' _ => (br_comm ..).trans <| br_congr fun r r' _ => br_congr fun p p' _ => if_congr ?_ rfl rfl
  --> q q' : ℕ;  x✝² : q + q' = a + b - c;  r r' : ℕ;  x✝¹ : r + r' = c + a - b;  p p' : ℕ
  --> x✝ : p + p' = b + c - a
  --> ⊢ Tr a b c ∧ ↑(q' + r) = ↑a + k ∧ ↑(p' + q) = ↑b + l ∧ ↑(r' + p) = ↑c + m ↔ Tr b a c ∧ ↑(q + p') = ↑b + l ∧ ↑(r + q') = ↑a + k ∧ ↑(p + r') = ↑c + m
  unfold Tr; /-> ⊢ (a ≤ b + c ∧ b ≤ a + c ∧ c ≤ a + b) ∧ … ↔ (b ≤ a + c ∧ a ≤ b + c ∧ c ≤ b + a) ∧ … -/ omega

theorem co_neg : co a b c (-k) (-l) (-m) = (-1) ^ (a + b + c) * co a b c k l m := by
  rw [co_rev, co, br3]
  --> ⊢ ((-1) ^ (a + b + c) * br (a + b - c) fun p p' => br (b + c - a) fun q q' => br (c + a - b) fun r r' => if Tr a b c ∧ ↑(p' + r) = ↑a + -k ∧ ↑(q' + p) = ↑b + -l ∧ ↑(r' + q) = ↑c + -m then 1 else 0) = (-1) ^ (a + b + c) * br (a + b - c) fun p p' => br (b + c - a) fun q q' => br (c + a - b) fun r r' => if Tr a b c ∧ ↑(p + r') = ↑a + k ∧ ↑(q + p') = ↑b + l ∧ ↑(r + q') = ↑c + m then 1 else 0
  refine congrArg _ <| br_congr fun q q' _ => br_congr fun r r' _ => br_congr fun p p' _ => if_congr (and_congr_right ?_) rfl rfl
  --> q q' : ℕ;  x✝² : q + q' = a + b - c;  r r' : ℕ;  x✝¹ : r + r' = b + c - a;  p p' : ℕ
  --> x✝ : p + p' = c + a - b
  --> ⊢ Tr a b c → (↑(q' + p) = ↑a + -k ∧ ↑(r' + q) = ↑b + -l ∧ ↑(p' + r) = ↑c + -m ↔ ↑(q + p') = ↑a + k ∧ ↑(r + q') = ↑b + l ∧ ↑(p + r') = ↑c + m)
  unfold Tr; /-> ⊢ a ≤ b + c ∧ b ≤ a + c ∧ c ≤ a + b → … -/ omega

theorem co_inv : (a + k + 1) * co a b c (k + 1) l m + (b + l + 1) * co a b c k (l + 1) m + (c + m + 1) * co a b c k l (m + 1) = 0 := by
  rw [← br3_inv (a + b - c) (b + c - a) (c + a - b) fun x y z => if Tr a b c ∧ x = a + k ∧ y = b + l ∧ z = c + m then 1 else 0]
  --> ⊢ … = br3 (a + b - c) (b + c - a) (c + a - b) fun x y z => ((↑x * if Tr a b c ∧ ↑(x - 1) = ↑a + k ∧ ↑y = ↑b + l ∧ ↑z = ↑c + m then 1 else 0) + ↑y * if Tr a b c ∧ ↑x = ↑a + k ∧ ↑(y - 1) = ↑b + l ∧ ↑z = ↑c + m then 1 else 0) + ↑z * if Tr a b c ∧ ↑x = ↑a + k ∧ ↑y = ↑b + l ∧ ↑(z - 1) = ↑c + m then 1 else 0
  simp only [co, br3, ← br_mul, ← br_add]
  refine br_congr fun p p' _ => br_congr fun q q' _ => br_congr fun r r' _ => ?_
  --> p p' : ℕ;  x✝² : p + p' = a + b - c;  q q' : ℕ;  x✝¹ : q + q' = b + c - a;  r r' : ℕ
  --> x✝ : r + r' = c + a - b  ⊢ (long)
  have e (x a : ℕ) (k : ℤ) {P Q : Prop} [Decidable P] [Decidable Q] (h : P → x = a + k + 1) (h' : x ≠ 0 → (P ↔ Q)) :
      (a + k + 1 : ℝ) * (if P then 1 else 0) = x * if Q then 1 else 0 := by
    have : P → (x : ℝ) = a + k + 1 := fun p => mod_cast h p
    by_cases p : P
    --> x✝² : p✝ + p' = a✝ + b - c;  p : P
    · rw [← this p]; by_cases hx : x = 0
      --> hx : x = 0  ⊢ (↑x * if P then 1 else 0) = ↑x * if Q then 1 else 0
      · simp [hx]
      --> hx : ¬x = 0  ⊢ (↑x * if P then 1 else 0) = ↑x * if Q then 1 else 0
      · simp [p, ← h' hx]
    --> x✝² : p✝ + p' = a✝ + b - c;  p : ¬P
    · by_cases hx : x = 0
      --> hx : x = 0
      · simp [hx, p]
      --> hx : ¬x = 0
      · simp [p, ← h' hx]
  refine congrArg₂ _ (congrArg₂ _ ?_ ?_) ?_ <;> exact e _ _ _ (fun h => by omega) fun _ => and_congr_right fun _ => by omega

theorem co_eq (t : Tr a b c) (x y : ℕ) : co a b c (x - a) (y - b) (a + b - x - y) = su2Coeff a b c x y := by
  have one (A n : ℕ) (P : Prop) [Decidable P] (v : ℝ) :
      br A (fun p _ => if P ∧ p = n then v else 0) = if P then (-1) ^ (A + n) * A.choose n * v else 0 := by
    rw [br, Nat.sum_antidiagonal_eq_sum_range_succ_mk, sum_eq_single n (by simp +contextual)
      fun h => by simp [Nat.choose_eq_zero_of_lt (show A < n by simpa using h)]]
    --> ⊢ ((-1) ^ (n, A - n).2 * ↑(A.choose (n, A - n).1) * if P ∧ (n, A - n).1 = n then v else 0) = …
    rcases lt_or_ge A n with h | h
    --> h : A < n
    · simp [Nat.choose_eq_zero_of_lt h]
    --> h : n ≤ A
    · simp [show A + n = A - n + 2 * n by omega, pow_add]
  --> one : ∀ (A n : ℕ) (P : Prop) [inst : Decidable P] (v : ℝ), (br A fun p x => if P ∧ p = n then v else 0) = if P then (-1) ^ (A + n) * ↑(A.choose n) * v else 0
  have t' := t; unfold Tr at t'
  --> t' : a ≤ b + c ∧ b ≤ a + c ∧ c ≤ a + b
  rw [su2Coeff, co, br3, br, Nat.sum_antidiagonal_eq_sum_range_succ_mk]
  refine sum_congr rfl fun p hp => ?_
  --> p : ℕ;  hp : p ∈ range (a + b - c + 1)  ⊢ (long)
  rw [mem_range] at hp
  --> hp : p < a + b - c + 1  ⊢ (long)
  rw [br_congr (g := fun q _ => (-1 : ℝ) ^ (c + a - b) * if (p ≤ x ∧ a + b - c ≤ y + p) ∧ q = y + p - (a + b - c)
    then (-1 : ℝ) ^ (c + a - b + (x - p)) * (c + a - b).choose (x - p) * 1 else 0), br_mul, one]
  · split_ifs with h
    --> h : p ≤ x ∧ a + b - c ≤ y + p
    --> ⊢ (-1) ^ (p, a + b - c - p).2 * ↑((a + b - c).choose (p, a + b - c - p).1) * ((-1) ^ (c + a - b) * ((-1) ^ (b + c - a + (y + p - (a + b - c))) * ↑((b + c - a).choose (y + p - (a + b - c))) * ((-1) ^ (c + a - b + (x - p)) * ↑((c + a - b).choose (x - p)) * 1))) = altSign (p + x + y + a + b + c) * ↑((a + b - c).choose p) * ↑((c + a - b).choose (x - p)) * ↑((b + c - a).choose (y + p - (a + b - c)))
    · have : altSign (p + x + y + a + b + c) = (-1) ^ (a + b - c - p + (c + a - b) + (b + c - a + (y + p - (a + b - c))) + (c + a - b + (x - p))) := by
        rw [altSign, neg_one_pow_eq_ite]; /-> ⊢ (if (p + x + y + a + b + c) % 2 = 0 then 1 else -1) = if Even … then 1 else -1 -/ exact if_congr (by rw [Nat.even_iff]; omega) rfl rfl
      rw [this]; /-> ⊢ … = (-1) ^ (a + b - c - p + (c + a - b) + (b + c - a + (y + p - (a + b - c))) + (c + a - b + (x - p))) * ↑((a + b - c).choose p) * ↑((c + a - b).choose (x - p)) * … -/ ring
    --> h : ¬(p ≤ x ∧ a + b - c ≤ y + p)
    --> ⊢ (-1) ^ (p, a + b - c - p).2 * ↑((a + b - c).choose (p, a + b - c - p).1) * ((-1) ^ (c + a - b) * 0) = 0
    · simp
  --> ⊢ ∀ (p_1 q : ℕ), p_1 + q = b + c - a → (br (c + a - b) fun r r' => if Tr a b c ∧ ↑((p, a + b - c - p).1 + r') = ↑a + (↑x - ↑a) ∧ ↑(p_1 + (p, a + b - c - p).2) = ↑b + (↑y - ↑b) ∧ ↑(r + q) = ↑c + (↑a + ↑b - ↑x - ↑y) then 1 else 0) = (-1) ^ (c + a - b) * if (p ≤ x ∧ a + b - c ≤ y + p) ∧ p_1 = y + p - (a + b - c) then (-1) ^ (c + a - b + (x - p)) * ↑((c + a - b).choose (x - p)) * 1 else 0
  · intro q q' _
    --> q q' : ℕ;  a✝ : q + q' = b + c - a
    --> ⊢ (br (c + a - b) fun r r' => if Tr a b c ∧ … ∧ ↑(q + (p, a + b - c - p).2) = ↑b + (↑y - ↑b) ∧ ↑(r + q') = ↑c + (↑a + ↑b - ↑x - ↑y) then 1 else 0) = (-1) ^ (c + a - b) * if (p ≤ x ∧ a + b - c ≤ y + p) ∧ q = y + p - (a + b - c) then … else 0
    rw [br_swap, ← one]
    --> ⊢ ((-1) ^ (c + a - b) * br (c + a - b) fun p_1 q_1 => if Tr a b c ∧ ↑((p, a + b - c - p).1 + p_1) = ↑a + (↑x - ↑a) ∧ … ∧ ↑(q_1 + q') = ↑c + (↑a + ↑b - ↑x - ↑y) then 1 else 0) = (-1) ^ (c + a - b) * br (c + a - b) fun p_1 x_1 => if ((p ≤ x ∧ a + b - c ≤ y + p) ∧ q = y + p - (a + b - c)) ∧ p_1 = x - p then 1 else 0
    exact congrArg _ <| br_congr fun r r' _ => if_congr (by simp only [t, true_and]; omega) rfl rfl

def nn : ℝ := (√((2 * a).choose (a + k).toNat))⁻¹
def ss : ℝ := √((a - k) * (a + k + 1))

theorem ss_eq_zero : ss a k = 0 ↔ k < -a ∨ a ≤ k := by
  rw [ss, Real.sqrt_eq_zero']; norm_cast; rw [mul_nonpos_iff]; /-> ⊢ 0 ≤ ↑a - k ∧ ↑a + k + 1 ≤ 0 ∨ ↑a - k ≤ 0 ∧ 0 ≤ ↑a + k + 1 ↔ k < -↑a ∨ ↑a ≤ k -/ omega
theorem ss_neg : ss a (-(k + 1)) = ss a k := by unfold ss; congr 1; push_cast; /-> ⊢ (↑a - -(↑k + 1)) * (↑a + -(↑k + 1) + 1) = (↑a - ↑k) * (↑a + ↑k + 1) -/ ring
theorem nn_neg (h : -a ≤ k ∧ k ≤ a) : nn a (-k) = nn a k := by
  rw [nn, nn, Nat.choose_symm_of_eq_add]; /-> ⊢ 2 * a = (↑a + -k).toNat + (↑a + k).toNat -/ omega
theorem ss_nn (h : -a ≤ k + 1 ∧ k + 1 ≤ a) : ss a k * nn a (k + 1) = (a + k + 1) * nn a k := by
  by_cases e : k = -a - 1
  --> e : k = -↑a - 1
  · rw [(ss_eq_zero a k).2 (by omega), e]; push_cast; /-> ⊢ 0 * nn a (-↑a - 1 + 1) = (↑a + (-↑a - 1) + 1) * nn a (-↑a - 1) -/ ring
  --> e : ¬k = -↑a - 1
  obtain ⟨x, rfl⟩ : ∃ x : ℕ, k = x - a := ⟨(a + k).toNat, by omega⟩
  --> ⊢ ss a (↑x - ↑a) * nn a (↑x - ↑a + 1) = (↑a + ↑(↑x - ↑a) + 1) * nn a (↑x - ↑a)
  have hx : x < 2 * a := by omega
  have h1 : (0 : ℝ) < (2 * a).choose x := mod_cast Nat.choose_pos hx.le
  have h2 : (0 : ℝ) < (2 * a).choose (x + 1) := mod_cast Nat.choose_pos hx
  have h3 := congrArg (Nat.cast (R := ℝ)) (Nat.choose_succ_right_eq (2 * a) x)
  --> h3 : ↑((2 * a).choose (x + 1) * (x + 1)) = ↑((2 * a).choose x * (2 * a - x))
  rw [ss, nn, nn, show (a + (x - a + 1 : ℤ)).toNat = x + 1 by omega]
  --> ⊢ √((↑a - ↑(↑x - ↑a)) * (↑a + ↑(↑x - ↑a) + 1)) * (√↑((2 * a).choose (x + 1)))⁻¹ = (↑a + ↑(↑x - ↑a) + 1) * (√↑((2 * a).choose (↑a + (↑x - ↑a)).toNat))⁻¹
  push_cast [hx.le] at h3 ⊢
  --> h3 : ↑((2 * a).choose (x + 1)) * (↑x + 1) = ↑((2 * a).choose x) * (2 * ↑a - ↑x)
  --> ⊢ √((↑a - (↑x - ↑a)) * (↑a + (↑x - ↑a) + 1)) * (√↑((2 * a).choose (x + 1)))⁻¹ = (↑a + (↑x - ↑a) + 1) * …
  simp only [add_sub_cancel, Int.toNat_natCast]
  --> ⊢ √((↑a - (↑x - ↑a)) * (↑x + 1)) * (√↑((2 * a).choose (x + 1)))⁻¹ = (↑x + 1) * (√↑((2 * a).choose x))⁻¹
  conv_rhs => rw [← Real.sqrt_sq (show (0 : ℝ) ≤ x + 1 by positivity)]
  --> ⊢ √((↑a - (↑x - ↑a)) * (↑x + 1)) * (√↑((2 * a).choose (x + 1)))⁻¹ = √((↑x + 1) ^ 2) * (√↑((2 * a).choose x))⁻¹
  rw [← div_eq_mul_inv, ← div_eq_mul_inv, ← Real.sqrt_div' _ h1.le, ← Real.sqrt_div' _ h2.le]
  --> ⊢ √((↑a - (↑x - ↑a)) * (↑x + 1) / ↑((2 * a).choose (x + 1))) = √((↑x + 1) ^ 2 / ↑((2 * a).choose x))
  congr 1; field_simp; /-> ⊢ (↑a - (↑x - ↑a)) * ↑((2 * a).choose x) = (↑x + 1) * ↑((2 * a).choose (x + 1)) -/ linarith

def raw : ℝ := nn a k * nn b l * nn c m * co a b c k l m
def Iv : Finset ℤ := Icc (-a) a
@[simp] theorem mem_Iv {a : ℕ} {k : ℤ} : k ∈ Iv a ↔ -a ≤ k ∧ k ≤ a := mem_Icc
theorem sum_Iv (f : ℤ → ℝ) : ∑ k ∈ Iv a, f k = ∑ x ∈ range (2 * a + 1), f (x - a) := by
  refine (sum_nbij' (fun x : ℕ => (x - a : ℤ)) (fun k => (a + k).toNat) ?_ ?_ ?_ ?_ ?_).symm <;> simp <;> omega
theorem card_Iv : #(Iv a) = 2 * a + 1 := by simp [Iv]; /-> ⊢ (↑a + 1 + ↑a).toNat = 2 * a + 1 -/ omega

def nsq : ℝ := ∑ k ∈ Iv a, ∑ l ∈ Iv b, ∑ m ∈ Iv c, raw a b c k l m ^ 2
def w : ℝ := raw a b c k l m / √(nsq a b c)

theorem raw_cyc : raw a b c k l m = raw b c a l m k := by rw [raw, co_cyc, raw]; /-> ⊢ nn a k * nn b l * nn c m * co b c a l m k = nn b l * nn c m * nn a k * co b c a l m k -/ ring
theorem raw_swap : raw a b c k l m = (-1) ^ (a + b + c) * raw b a c l k m := by rw [raw, co_swap, raw]; /-> ⊢ nn a k * nn b l * nn c m * ((-1) ^ (a + b + c) * co b a c l k m) = (-1) ^ (a + b + c) * (nn b l * nn a k * nn c m * co b a c l k m) -/ ring

theorem w_supp {a b c : ℕ} {k l m : ℤ} (h : w a b c k l m ≠ 0) : Sup a b c k l m := by
  contrapose! h; /-> h : ¬Sup a b c k l m  ⊢ w a b c k l m = 0 -/ simp [w, raw, co_supp _ _ _ _ _ _ h]
theorem w_cyc : w a b c k l m = w b c a l m k := by
  simp only [w, nsq, raw_cyc a b c]; rw [sum_comm]; congr! 3; /-> a✝ : x✝ ∈ Iv b  ⊢ ∑ x ∈ Iv a, ∑ x_1 ∈ Iv c, raw b c a x✝ x_1 x ^ 2 = ∑ l ∈ Iv c, ∑ m ∈ Iv a, raw b c a x✝ l m ^ 2 -/ exact sum_comm
theorem w_swap : w a b c k l m = (-1) ^ (a + b + c) * w b a c l k m := by
  simp only [w, nsq, raw_swap a b c]; rw [sum_comm]; /-> ⊢ (-1) ^ (a + b + c) * raw b a c l k m / √(∑ y ∈ Iv b, ∑ x ∈ Iv a, ∑ x_1 ∈ Iv c, ((-1) ^ (a + b + c) * raw b a c y x x_1) ^ 2) = (-1) ^ (a + b + c) * (raw b a c l k m / √(∑ k ∈ Iv b, ∑ l ∈ Iv a, ∑ m ∈ Iv c, raw b a c k l m ^ 2)) -/ simp [mul_pow, pow_right_comm _ _ 2, mul_div_assoc]
theorem w_neg : w a b c (-k) (-l) (-m) = (-1) ^ (a + b + c) * w a b c k l m := by
  simp only [w, raw, co_neg]
  --> ⊢ nn a (-k) * nn b (-l) * nn c (-m) * ((-1) ^ (a + b + c) * co a b c k l m) / √(nsq a b c) = (-1) ^ (a + b + c) * (nn a k * nn b l * nn c m * co a b c k l m / √(nsq a b c))
  by_cases h : Sup a b c k l m
  --> h : Sup a b c k l m
  · rw [nn_neg _ _ h.2.2.1, nn_neg _ _ h.2.2.2.1, nn_neg _ _ h.2.2.2.2]; /-> ⊢ nn a k * nn b l * nn c m * … / √(nsq a b c) = … -/ ring
  --> h : ¬Sup a b c k l m
  · simp [co_supp _ _ _ _ _ _ h]
theorem w_inv : ss a k * w a b c (k + 1) l m + ss b l * w a b c k (l + 1) m + ss c m * w a b c k l (m + 1) = 0 := by
  have e a b c k l m : ss a k * raw a b c (k + 1) l m = (a + k + 1) * nn a k * nn b l * nn c m * co a b c (k + 1) l m := by
    by_cases h : Sup a b c (k + 1) l m
    --> h : Sup a b c (k + 1) l m
    · rw [← ss_nn _ _ h.2.2.1, raw]; /-> ⊢ ss a k * (nn a (k + 1) * nn b l * nn c m * co a b c (k + 1) l m) = ss a k * nn a (k + 1) * nn b l * nn c m * co a b c (k + 1) l m -/ ring
    --> h : ¬Sup a b c (k + 1) l m
    · simp [raw, co_supp _ _ _ _ _ _ h]
  have h2 := e b c a l m k
  --> h2 : ss b l * raw b c a (l + 1) m k = (↑b + ↑l + 1) * nn b l * nn c m * nn a k * co b c a (l + 1) m k
  have h3 := e c a b m k l
  --> h3 : ss c m * raw c a b (m + 1) k l = (↑c + ↑m + 1) * nn c m * nn a k * nn b l * co c a b (m + 1) k l
  rw [← raw_cyc, ← co_cyc] at h2
  --> h2 : ss b l * raw a b c k (l + 1) m = (↑b + ↑l + 1) * nn b l * nn c m * nn a k * co a b c k (l + 1) m
  rw [raw_cyc, co_cyc] at h3
  --> h3 : ss c m * raw a b c k l (m + 1) = (↑c + ↑m + 1) * nn c m * nn a k * nn b l * co a b c k l (m + 1)
  unfold w
  --> ⊢ ss a k * (raw a b c (k + 1) l m / √(nsq a b c)) + ss b l * (raw a b c k (l + 1) m / √(nsq a b c)) + ss c m * (raw a b c k l (m + 1) / √(nsq a b c)) = 0
  linear_combination (e a b c k l m + h2 + h3 + nn a k * nn b l * nn c m * co_inv a b c k l m) / √(nsq a b c)

theorem raw_eq (x y : ℕ) : raw a b c (x - a) (y - b) (a + b - x - y) = su2Raw a b c x y := by
  rw [su2Raw, raw]
  --> ⊢ nn a (↑x - ↑a) * nn b (↑y - ↑b) * nn c (↑a + ↑b - ↑x - ↑y) * co a b c (↑x - ↑a) (↑y - ↑b) (↑a + ↑b - ↑x - ↑y) = if a ≤ b + c ∧ b ≤ a + c ∧ c ≤ a + b ∧ x ≤ 2 * a ∧ y ≤ 2 * b ∧ x + y ≤ a + b + c ∧ a + b ≤ x + y + c then su2Coeff a b c x y / √(↑((2 * a).choose x) * ↑((2 * b).choose y) * ↑((2 * c).choose (a + b + c - x - y))) else 0
  split_ifs with h
  --> h : a ≤ b + c ∧ b ≤ a + c ∧ c ≤ a + b ∧ x ≤ 2 * a ∧ y ≤ 2 * b ∧ x + y ≤ a + b + c ∧ a + b ≤ x + y + c
  --> ⊢ nn a (↑x - ↑a) * nn b (↑y - ↑b) * nn c (↑a + ↑b - ↑x - ↑y) * co a b c (↑x - ↑a) (↑y - ↑b) (↑a + ↑b - ↑x - ↑y) = su2Coeff a b c x y / √(↑((2 * a).choose x) * ↑((2 * b).choose y) * ↑((2 * c).choose (a + b + c - x - y)))
  · rw [co_eq _ _ _ ⟨h.1, h.2.1, h.2.2.1⟩]
    --> ⊢ … * su2Coeff a b c x y = …
    simp [nn, show (c + (a + b - x - y : ℤ)).toNat = a + b + c - x - y by omega]; /-> ⊢ (√↑((2 * a).choose x))⁻¹ * (√↑((2 * b).choose y))⁻¹ * (√…)⁻¹ * su2Coeff a b c x y = su2Coeff a b c x y / (√↑((2 * a).choose x) * √↑((2 * b).choose y) * √↑((2 * c).choose (a + b + c - x - y))) -/ ring
  --> h : ¬(a ≤ b + c ∧ b ≤ a + c ∧ c ≤ a + b ∧ x ≤ 2 * a ∧ y ≤ 2 * b ∧ x + y ≤ a + b + c ∧ a + b ≤ x + y + c)
  --> ⊢ nn a (↑x - ↑a) * nn b (↑y - ↑b) * nn c (↑a + ↑b - ↑x - ↑y) * co a b c (↑x - ↑a) (↑y - ↑b) (↑a + ↑b - ↑x - ↑y) = 0
  · rw [co_supp, mul_zero]; unfold Sup Tr; /-> ⊢ ¬((a ≤ b + c ∧ b ≤ a + c ∧ c ≤ a + b) ∧ ↑x - ↑a + (↑y - ↑b) + (↑a + ↑b - ↑x - ↑y) = 0 ∧ (-↑a ≤ ↑x - ↑a ∧ ↑x - ↑a ≤ ↑a) ∧ (-↑b ≤ ↑y - ↑b ∧ ↑y - ↑b ≤ ↑b) ∧ -↑c ≤ ↑a + ↑b - ↑x - ↑y ∧ ↑a + ↑b - ↑x - ↑y ≤ ↑c) -/ omega

theorem nsq_eq : nsq a b c = ∑ x ∈ range (2 * a + 1), ∑ y ∈ range (2 * b + 1), su2Raw a b c x y ^ 2 := by
  rw [nsq, sum_Iv]; congr! 1 with x; rw [sum_Iv]; congr! 1 with y
  --> x : ℕ;  a✝¹ : x ∈ range (2 * a + 1);  y : ℕ;  a✝ : y ∈ range (2 * b + 1)
  --> ⊢ ∑ m ∈ Iv c, raw a b c (↑x - ↑a) (↑y - ↑b) m ^ 2 = su2Raw a b c x y ^ 2
  rw [sum_eq_single (a + b - x - y : ℤ), raw_eq] <;> simp only [mem_Iv] <;> intros <;>
    rw [raw, co_supp _ _ _ _ _ _ (by unfold Sup; omega)] <;> simp

theorem w_eq (x y : ℕ) : w a b c (x - a) (y - b) (a + b - x - y) = threeJ a b c x y := by
  rw [threeJ]; split_ifs with h
  --> h : a ≤ b + c ∧ b ≤ a + c ∧ c ≤ a + b
  --> ⊢ w a b c (↑x - ↑a) (↑y - ↑b) (↑a + ↑b - ↑x - ↑y) = su2Raw a b c x y / su2Norm a b c
  · rw [w, raw_eq, nsq_eq, su2Norm]
  --> h : ¬(a ≤ b + c ∧ b ≤ a + c ∧ c ≤ a + b)  ⊢ w a b c (↑x - ↑a) (↑y - ↑b) (↑a + ↑b - ↑x - ↑y) = 0
  · by_contra e; /-> e : ¬w a b c (↑x - ↑a) (↑y - ↑b) (↑a + ↑b - ↑x - ↑y) = 0  ⊢ False -/ exact h (w_supp e).1

theorem w_norm (t : Tr a b c) : ∑ k ∈ Iv a, ∑ l ∈ Iv b, ∑ m ∈ Iv c, w a b c k l m ^ 2 = 1 := by
  unfold Tr at t
  --> t : a ≤ b + c ∧ b ≤ a + c ∧ c ≤ a + b
  have h : su2Raw a b c (a + b - c) 0 ≠ 0 := by
    rw [su2Raw, if_pos (by omega), su2Coeff, sum_eq_single_of_mem (a + b - c) (by simp) fun _ _ _ => if_neg (by omega)]
    --> ⊢ (if a + b - c ≤ a + b - c ∧ a + b - c ≤ 0 + (a + b - c) then altSign (a + b - c + (a + b - c) + 0 + a + b + c) * ↑((a + b - c).choose (a + b - c)) * ↑((c + a - b).choose (a + b - c - (a + b - c))) * ↑((b + c - a).choose (0 + (a + b - c) - (a + b - c))) else 0) / √(↑((2 * a).choose (a + b - c)) * ↑((2 * b).choose 0) * ↑((2 * c).choose (a + b + c - (a + b - c) - 0))) ≠ 0
    simp [Nat.choose_eq_zero_iff, altSign, ite_eq_iff]; /-> ⊢ a + b ≤ 2 * a + c ∧ a + b + c ≤ 2 * c + (a + b - c) -/ omega
  have : 0 < nsq a b c := by
    rw [nsq_eq]
    --> ⊢ 0 < ∑ x ∈ range (2 * a + 1), ∑ y ∈ range (2 * b + 1), su2Raw a b c x y ^ 2
    exact sum_pos' (fun _ _ => by positivity) ⟨a + b - c, by simp; omega, sum_pos' (fun _ _ => by positivity) ⟨0, by simp, by positivity⟩⟩
  simp only [w, div_pow, ← sum_div, Real.sq_sqrt this.le]
  --> ⊢ (∑ i ∈ Iv a, ∑ i_1 ∈ Iv b, ∑ i_2 ∈ Iv c, raw a b c i i_1 i_2 ^ 2) / nsq a b c = 1
  exact div_self this.ne'

theorem threeJ_dummy (x : ℕ) (h : x ≤ 2 * a) : threeJ a 0 a x 0 = (-1) ^ x * (√(2 * a + 1))⁻¹ := by
  have e x (h : x ≤ 2 * a) : su2Raw a 0 a x 0 = (-1) ^ x := by
    have h1 : ((2 * a).choose x : ℝ) ≠ 0 := mod_cast (Nat.choose_pos h).ne'
    rw [su2Raw, if_pos (by omega), neg_one_pow_eq_ite]
    --> ⊢ su2Coeff a 0 a x 0 / √(↑((2 * a).choose x) * ↑((2 * 0).choose 0) * ↑((2 * a).choose (a + 0 + a - x - 0))) = if Even x then 1 else -1
    simp [su2Coeff, altSign, add_assoc, ← two_mul, Nat.choose_symm h, Nat.even_iff]
    --> ⊢ (if x % 2 = 0 then ↑((2 * a).choose x) else -↑((2 * a).choose x)) / ↑((2 * a).choose x) = if x % 2 = 0 then 1 else -1
    split <;> simp [h1]
  rw [threeJ, if_pos (by omega), su2Norm, e x h, sum_congr rfl (g := fun _ => 1)]
  --> ⊢ (-1) ^ x / √(∑ x ∈ range (2 * a + 1), 1) = (-1) ^ x * (√(2 * ↑a + 1))⁻¹
  · simp [div_eq_mul_inv]
  --> ⊢ ∀ x ∈ range (2 * a + 1), ∑ l ∈ range (2 * 0 + 1), su2Raw a 0 a x l ^ 2 = 1
  · intro y hy; /-> y : ℕ;  hy : y ∈ range (2 * a + 1)  ⊢ ∑ l ∈ range (2 * 0 + 1), su2Raw a 0 a y l ^ 2 = 1 -/ simp [e y (mem_range_succ_iff.1 hy), pow_right_comm _ _ 2]

theorem w_one : w 1 1 1 (-1) 0 1 = (√6)⁻¹ := by
  refine (w_eq 1 1 1 0 1).trans ?_
  --> ⊢ threeJ 1 1 1 0 1 = (√6)⁻¹
  have : √4 = 2 := by rw [show (4 : ℝ) = 2 ^ 2 by norm_num]; /-> ⊢ √(2 ^ 2) = 2 -/ simp
  norm_num [threeJ, su2Norm, su2Raw, su2Coeff, sum_range_succ, altSign, div_pow]
  --> ⊢ (√2)⁻¹ / √3 = (√6)⁻¹
  rw [show (6 : ℝ) = 2 * 3 by norm_num, Real.sqrt_mul (by norm_num)]; /-> ⊢ (√2)⁻¹ / √3 = (√2 * √3)⁻¹ -/ ring

end
end Kag.Wig

end

section -- Wig.Recouple

/-! Orthogonality, completeness and crossing, and the change to a real basis. -/
namespace Kag.Wig
open Finset Numerics
noncomputable section
set_option maxHeartbeats 200000
attribute [local irreducible] w ss

theorem schur {J K : ℕ} (y : ℤ → ℝ) (s : ∀ M, M ∉ Iv J ∨ M ∉ Iv K → y M = 0) (h : ∀ M, ss J M * y M = ss K M * y (M + 1))
    {M : ℤ} (hM : M ∈ Iv J) : y M = if J = K then y J else 0 := by
  simp only [mem_Iv] at s hM
  --> s : ∀ (M : ℤ), ¬(-↑J ≤ M ∧ M ≤ ↑J) ∨ ¬(-↑K ≤ M ∧ M ≤ ↑K) → y M = 0;  hM : -↑J ≤ M ∧ M ≤ ↑J
  obtain ⟨h1, h2⟩ := hM
  --> h1 : -↑J ≤ M;  h2 : M ≤ ↑J
  rcases le_or_gt K J with l | l
  --> l : K ≤ J
  · induction M, h2 using Int.leInductionDown with
    --> h1 : -↑J ≤ ↑J  ⊢ y ↑J = if J = K then y ↑J else 0
    | base => split_ifs; /-> h✝ : J = K  ⊢ y ↑J = y ↑J -/ exacts [rfl, s _ (by omega)]
    | pred M h2 ih =>
      --> ih : -↑J ≤ M → y M = if J = K then y ↑J else 0;  h1 : -↑J ≤ M - 1
      --> ⊢ y (M - 1) = if J = K then y ↑J else 0
      refine mul_left_cancel₀ (a := ss J (M - 1)) (by rw [Ne, ss_eq_zero]; omega) ?_
      --> ⊢ ss J (M - 1) * y (M - 1) = ss J (M - 1) * if J = K then y ↑J else 0
      rw [h, sub_add_cancel, ih (by omega)]; /-> ⊢ (ss K (M - 1) * if J = K then y ↑J else 0) = ss J (M - 1) * if J = K then y ↑J else 0 -/ split_ifs with e <;> simp [e]
  --> l : J < K
  · rw [if_neg l.ne]
    --> ⊢ y M = 0
    replace h1 : -K ≤ M := by omega
    induction M, h1 using Int.leInduction with
    --> h2 : -↑K ≤ ↑J  ⊢ y (-↑K) = 0
    | base => exact s _ (by omega)
    | succ M h1 ih =>
      --> ih : M ≤ ↑J → y M = 0;  h2 : M + 1 ≤ ↑J  ⊢ y (M + 1) = 0
      refine mul_left_cancel₀ (a := ss K M) (by rw [Ne, ss_eq_zero]; omega) ?_
      --> ⊢ ss K M * y (M + 1) = ss K M * 0
      rw [← h, ih (by omega)]; /-> ⊢ ss J M * 0 = ss K M * 0 -/ simp

variable (a b c d J K : ℕ) (k l m n M N : ℤ)

theorem w_zero {a b c : ℕ} {k l m : ℤ} (h : ¬((a ≤ b + c ∧ b ≤ a + c ∧ c ≤ a + b) ∧ k + l + m = 0 ∧
    (-a ≤ k ∧ k ≤ a) ∧ (-b ≤ l ∧ l ≤ b) ∧ -c ≤ m ∧ m ≤ c) := by omega) : w a b c k l m = 0 := by
  by_contra e; /-> e : ¬w a b c k l m = 0  ⊢ False -/ exact h (w_supp e)

theorem sum_shift (f : ℤ → ℝ) : ∑ k ∈ Iv a, ss a k * f k = ∑ k ∈ Iv a, ss a (k - 1) * f (k - 1) := by
  rw [sum_Iv, sum_Iv, sum_range_succ, sum_range_succ', (ss_eq_zero _ _).2 (by omega), (ss_eq_zero a (_ - 1)).2 (by omega)]
  --> ⊢ ∑ x ∈ range (2 * a), ss a (↑x - ↑a) * f (↑x - ↑a) + 0 * f (↑(2 * a) - ↑a) = ∑ k ∈ range (2 * a), ss a (↑(k + 1) - ↑a - 1) * f (↑(k + 1) - ↑a - 1) + 0 * f (↑0 - ↑a - 1)
  simp only [zero_mul]; /-> ⊢ ∑ x ∈ range (2 * a), ss a (↑x - ↑a) * f (↑x - ↑a) + 0 = ∑ k ∈ range (2 * a), ss a (↑(k + 1) - ↑a - 1) * f (↑(k + 1) - ↑a - 1) + 0 -/ congr! 4 <;> omega

theorem w_inv' : ss a (k - 1) * w a b c (k - 1) l m + ss b (l - 1) * w a b c k (l - 1) m + ss c (m - 1) * w a b c k l (m - 1) = 0 := by
  have h := w_inv a b c (-k) (-l) (-m)
  --> h : ss a (-k) * w a b c (-k + 1) (-l) (-m) + ss b (-l) * w a b c (-k) (-l + 1) (-m) + ss c (-m) * w a b c (-k) (-l) (-m + 1) = 0
  have e a (k : ℤ) : ss a (-k) = ss a (k - 1) := by rw [← ss_neg a (k - 1), sub_add_cancel]
  simp only [show ∀ k : ℤ, -k + 1 = -(k - 1) by omega, w_neg, e] at h
  --> h : ss a (k - 1) * ((-1) ^ (a + b + c) * w a b c (k - 1) l m) + ss b (l - 1) * ((-1) ^ (a + b + c) * w a b c k (l - 1) m) + ss c (m - 1) * ((-1) ^ (a + b + c) * w a b c k l (m - 1)) = 0
  rcases neg_one_pow_eq_or ℝ (a + b + c) with e | e <;> rw [e] at h <;> linarith

def pr (F : ℤ → ℤ → ℝ) (M : ℤ) : ℝ := ∑ k ∈ Iv a, ∑ l ∈ Iv b, w a b J k l M * F k l

theorem pr_add (F G : ℤ → ℤ → ℝ) : pr a b J (fun k l => F k l + G k l) M = pr a b J F M + pr a b J G M := by
  simp [pr, mul_add, sum_add_distrib]
theorem pr_mul (t : ℝ) (F : ℤ → ℤ → ℝ) : pr a b J (fun k l => t * F k l) M = t * pr a b J F M := by
  simp [pr, mul_sum, mul_left_comm t]
theorem pr_zero {a b J : ℕ} {M : ℤ} {F : ℤ → ℤ → ℝ} (h : ∀ k l, k + l + M = 0 → -J ≤ M ∧ M ≤ J → F k l = 0) : pr a b J F M = 0 :=
  sum_eq_zero fun _ _ => sum_eq_zero fun _ _ => mul_eq_zero.2 <| or_iff_not_imp_left.2 fun e => h _ _ (w_supp e).2.1 (w_supp e).2.2.2.2

theorem pr_inv (F G : ℤ → ℤ → ℝ) (h : ∀ k l, ss a k * F (k + 1) l + ss b l * F k (l + 1) + G k l = 0) :
    pr a b J G (M + 1) = ss J M * pr a b J F M := by
  have h1 := sum_shift a fun k => ∑ l ∈ Iv b, w a b J k l (M + 1) * F (k + 1) l
  --> h1 : ∑ k ∈ Iv a, ss a k * ∑ l ∈ Iv b, w a b J k l (M + 1) * F (k + 1) l = ∑ k ∈ Iv a, ss a (k - 1) * ∑ l ∈ Iv b, w a b J (k - 1) l (M + 1) * F (k - 1 + 1) l
  have h2 := sum_congr (s₁ := Iv a) rfl fun k _ => sum_shift b fun l => w a b J k l (M + 1) * F k (l + 1)
  --> h2 : ∑ k ∈ Iv a, ∑ k_1 ∈ Iv b, ss b k_1 * (w a b J k k_1 (M + 1) * F k (k_1 + 1)) = ∑ k ∈ Iv a, ∑ k_1 ∈ Iv b, ss b (k_1 - 1) * (w a b J k (k_1 - 1) (M + 1) * F k (k_1 - 1 + 1))
  linear_combination (norm := skip) -h1 - h2
  --> ⊢ pr a b J G (M + 1) + (∑ k ∈ Iv a, ss a k * ∑ l ∈ Iv b, w a b J k l (M + 1) * F (k + 1) l + ∑ k ∈ Iv a, ∑ k_1 ∈ Iv b, ss b k_1 * (w a b J k k_1 (M + 1) * F k (k_1 + 1))) - (ss J M * pr a b J F M + (∑ k ∈ Iv a, ss a (k - 1) * ∑ l ∈ Iv b, w a b J (k - 1) l (M + 1) * F (k - 1 + 1) l + ∑ k ∈ Iv a, ∑ k_1 ∈ Iv b, ss b (k_1 - 1) * (w a b J k (k_1 - 1) (M + 1) * F k (k_1 - 1 + 1)))) = 0
  simp only [pr, mul_sum, ← sum_neg_distrib, ← sum_add_distrib, ← sum_sub_distrib, sub_add_cancel]
  --> ⊢ ∑ x ∈ Iv a, ∑ x_1 ∈ Iv b, (w a b J x x_1 (M + 1) * G x x_1 + (ss a x * (w a b J x x_1 (M + 1) * F (x + 1) x_1) + ss b x_1 * (w a b J x x_1 (M + 1) * F x (x_1 + 1))) - (ss J M * (w a b J x x_1 M * F x x_1) + (ss a (x - 1) * (w a b J (x - 1) x_1 (M + 1) * F x x_1) + ss b (x_1 - 1) * (w a b J x (x_1 - 1) (M + 1) * F x x_1)))) = 0
  refine sum_eq_zero fun k _ => sum_eq_zero fun l _ => ?_
  --> k : ℤ;  x✝¹ : k ∈ Iv a;  l : ℤ;  x✝ : l ∈ Iv b
  --> ⊢ w a b J k l (M + 1) * G k l + (ss a k * (w a b J k l (M + 1) * F (k + 1) l) + ss b l * (w a b J k l (M + 1) * F k (l + 1))) - (ss J M * (w a b J k l M * F k l) + (ss a (k - 1) * (w a b J (k - 1) l (M + 1) * F k l) + ss b (l - 1) * (w a b J k (l - 1) (M + 1) * F k l))) = 0
  have := w_inv' a b J k l (M + 1)
  --> this : ss a (k - 1) * w a b J (k - 1) l (M + 1) + ss b (l - 1) * w a b J k (l - 1) (M + 1) + ss J (M + 1 - 1) * w a b J k l (M + 1 - 1) = 0
  rw [add_sub_cancel_right] at this
  --> this : … + ss J M * w a b J k l M = 0
  linear_combination w a b J k l (M + 1) * h k l - F k l * this

theorem w_orth : pr a b J (w a b K · · N) M = if J = K ∧ M = N ∧ Tr a b J ∧ M ∈ Iv J then (2 * J + 1 : ℝ)⁻¹ else 0 := by
  by_cases h : M = N ∧ Tr a b J ∧ M ∈ Iv J
  --> h : M = N ∧ Tr a b J ∧ M ∈ Iv J
  · obtain ⟨rfl, t, hM⟩ := h
    --> t : Tr a b J;  hM : M ∈ Iv J
    --> ⊢ pr a b J (fun x1 x2 => w a b K x1 x2 M) M = if J = K ∧ M = M ∧ Tr a b J ∧ M ∈ Iv J then (2 * ↑J + 1)⁻¹ else 0
    have e := @schur J K (fun M => pr a b J (w a b K · · M) M)
      (fun M h => pr_zero fun k l _ _ => w_zero (by simp only [mem_Iv] at h; /-> hM : M✝ ∈ Iv J;  k l : ℤ;  x✝¹ : k + l + M = 0;  x✝ : -↑J ≤ M ∧ M ≤ ↑J;  h : ¬(-↑J ≤ M ∧ M ≤ ↑J) ∨ ¬(-↑K ≤ M ∧ M ≤ ↑K)  ⊢ ¬((a ≤ b + K ∧ b ≤ a + K ∧ K ≤ a + b) ∧ k + l + M = 0 ∧ (-↑a ≤ k ∧ k ≤ ↑a) ∧ (-↑b ≤ l ∧ l ≤ ↑b) ∧ -↑K ≤ M ∧ M ≤ ↑K) -/ omega))
      fun M => by rw [← pr_inv a b J M _ _ (w_inv a b K · · M), pr_mul]
    --> e : ∀ {M : ℤ}, M ∈ Iv J → pr a b J (fun x1 x2 => w a b K x1 x2 M) M = if J = K then pr a b J (fun x1 x2 => w a b K x1 x2 ↑J) ↑J else 0
    rw [e hM]
    --> ⊢ (if J = K then pr a b J (fun x1 x2 => w a b K x1 x2 ↑J) ↑J else 0) = …
    obtain rfl | h := eq_or_ne J K
    swap; /-> h : J ≠ K -/ · simp [h]
    --> e : ∀ {M : ℤ}, M ∈ Iv J → pr a b J (fun x1 x2 => w a b J x1 x2 M) M = if J = J then pr a b J (fun x1 x2 => w a b J x1 x2 ↑J) ↑J else 0
    --> ⊢ (if J = J then pr a b J (fun x1 x2 => w a b J x1 x2 ↑J) ↑J else 0) = if J = J ∧ M = M ∧ Tr a b J ∧ M ∈ Iv J then (2 * ↑J + 1)⁻¹ else 0
    have : ∑ M ∈ Iv J, pr a b J (w a b J · · M) M = 1 := by
      rw [← w_norm J a b (by unfold Tr at *; omega)]; /-> ⊢ ∑ M ∈ Iv J, pr a b J (fun x1 x2 => w a b J x1 x2 M) M = ∑ k ∈ Iv J, ∑ l ∈ Iv a, ∑ m ∈ Iv b, w J a b k l m ^ 2 -/ simp only [pr, sq, w_cyc J]
    rw [sum_congr rfl @e] at this
    --> this : (∑ x ∈ Iv J, if J = J then pr a b J (fun x1 x2 => w a b J x1 x2 ↑J) ↑J else 0) = 1
    simp only [t, hM, and_self, if_true]
    --> ⊢ pr a b J (fun x1 x2 => w a b J x1 x2 ↑J) ↑J = (2 * ↑J + 1)⁻¹
    exact eq_inv_of_mul_eq_one_right (by simpa [card_Iv] using this)
  --> h : ¬(M = N ∧ Tr a b J ∧ M ∈ Iv J)
  · rw [if_neg (h ·.2)]
    --> ⊢ pr a b J (fun x1 x2 => w a b K x1 x2 N) M = 0
    refine sum_eq_zero fun k _ => sum_eq_zero fun l _ => by_contra fun e => h ?_
    --> k : ℤ;  x✝¹ : k ∈ Iv a;  l : ℤ;  x✝ : l ∈ Iv b
    --> e : ¬w a b J k l M * (fun x1 x2 => w a b K x1 x2 N) k l = 0  ⊢ M = N ∧ Tr a b J ∧ M ∈ Iv J
    have h1 := w_supp (left_ne_zero_of_mul e)
    --> h1 : Sup a b J k l M
    have h2 := (w_supp (right_ne_zero_of_mul e)).2.1
    --> h2 : k + l + N = 0
    exact ⟨by have := h1.2.1; omega, h1.1, mem_Iv.2 h1.2.2.2.2⟩

theorem complete {α β : Type} [DecidableEq β] (s : Finset α) (t : Finset β) (U V : α → β → ℝ) (h : #t = #s)
    (o : ∀ i ∈ t, ∀ j ∈ t, ∑ x ∈ s, U x i * V x j = if i = j then 1 else 0) (F : α → ℝ) {x : α} (hx : x ∈ s) :
    F x = ∑ i ∈ t, V x i * ∑ y ∈ s, U y i * F y := by
  classical
  have : (Matrix.of fun (i : t) (x : s) => U x i) * (Matrix.of fun (x : s) (i : t) => V x i) = 1 := by
    ext i j; /-> i j : ↥t  ⊢ ((Matrix.of fun i x => U ↑x ↑i) * Matrix.of fun x i => V ↑x ↑i) i j = 1 i j -/ simpa [Matrix.mul_apply, Matrix.one_apply, ← sum_attach s] using o i i.2 j j.2
  rw [Matrix.mul_eq_one_comm_of_equiv (equivOfCardEq h)] at this
  --> this : ((Matrix.of fun x i => V ↑x ↑i) * Matrix.of fun i x => U ↑x ↑i) = 1
  have := congr(($this).mulVec (F ·) ⟨x, hx⟩)
  --> this : ….mulVec (fun x => F ↑x) ⟨x, hx⟩ = Matrix.mulVec 1 (fun x => F ↑x) ⟨x, hx⟩
  rw [← Matrix.mulVec_mulVec, Matrix.one_mulVec] at this
  --> this : (Matrix.of fun x i => V ↑x ↑i).mulVec ((Matrix.of fun i x => U ↑x ↑i).mulVec fun x => F ↑x) ⟨x, hx⟩ = F ↑⟨x, hx⟩
  simpa [Matrix.mulVec, dotProduct, ← sum_attach s, ← sum_attach t] using this.symm

theorem expand (F : ℤ → ℤ → ℝ) (h : k ∈ Iv a ∧ l ∈ Iv b) :
    F k l = ∑ J ∈ range (a + b + 1), ∑ M ∈ Iv J, w a b J k l M * (2 * J + 1) * pr a b J F M := by
  refine (complete (Iv a ×ˢ Iv b) ((Ico (a - b + (b - a)) (a + b + 1)).sigma Iv) (fun x i => w a b i.1 x.1 x.2 i.2)
    (fun x i => w a b i.1 x.1 x.2 i.2 * (2 * i.1 + 1)) ?_ ?_ (fun x => F x.1 x.2) (x := (k, l)) (mem_product.2 h)).trans ?_
  --> ⊢ #((Ico (a - b + (b - a)) (a + b + 1)).sigma Iv) = #(Iv a ×ˢ Iv b)
  · simp only [card_sigma, card_product, card_Iv]
    --> ⊢ ∑ x ∈ Ico (a - b + (b - a)) (a + b + 1), (2 * x + 1) = (2 * a + 1) * (2 * b + 1)
    have e n : ∑ x ∈ range n, (2 * x + 1) = n ^ 2 := by induction n <;> simp only [sum_range_succ, sum_range_zero, *] <;> ring
    have := sum_range_add_sum_Ico (2 * · + 1) (show a - b + (b - a) ≤ a + b + 1 by omega)
    --> this : ∑ k ∈ range (a - b + (b - a)), (2 * k + 1) + ∑ k ∈ Ico (a - b + (b - a)) (a + b + 1), (2 * k + 1) = ∑ k ∈ range (a + b + 1), (2 * k + 1)
    rw [e, e] at this
    --> this : (a - b + (b - a)) ^ 2 + ∑ k ∈ Ico (a - b + (b - a)) (a + b + 1), (2 * k + 1) = (a + b + 1) ^ 2
    rcases le_total a b with h | h <;> obtain ⟨x, rfl⟩ := exists_add_of_le h <;> simp at this ⊢ <;> linarith
  --> ⊢ ∀ i ∈ (Ico (a - b + (b - a)) (a + b + 1)).sigma Iv, ∀ j ∈ (Ico (a - b + (b - a)) (a + b + 1)).sigma Iv, ∑ x ∈ Iv a ×ˢ Iv b, w a b i.fst x.1 x.2 i.snd * (w a b j.fst x.1 x.2 j.snd * (2 * ↑j.fst + 1)) = if i = j then 1 else 0
  · rintro ⟨J, M⟩ h ⟨K, N⟩ -
    --> J : ℕ;  M : ℤ;  h : ⟨J, M⟩ ∈ (Ico (a - b + (b - a)) (a + b + 1)).sigma Iv;  K : ℕ;  N : ℤ
    --> ⊢ ∑ x ∈ Iv a ×ˢ Iv b, w a b ⟨J, M⟩.fst x.1 x.2 ⟨J, M⟩.snd * (w a b ⟨K, N⟩.fst x.1 x.2 ⟨K, N⟩.snd * (2 * ↑⟨K, N⟩.fst + 1)) = if ⟨J, M⟩ = ⟨K, N⟩ then 1 else 0
    simp only [mem_sigma, mem_Ico] at h
    --> h : (a - b + (b - a) ≤ J ∧ J < a + b + 1) ∧ M ∈ Iv J
    simp only [← mul_assoc, ← sum_mul, sum_product]
    --> ⊢ (∑ x ∈ Iv a, ∑ x_1 ∈ Iv b, w a b J x x_1 M * w a b K x x_1 N) * (2 * ↑K + 1) = if ⟨J, M⟩ = ⟨K, N⟩ then 1 else 0
    rw [← pr, w_orth]
    --> ⊢ (if J = K ∧ M = N ∧ Tr a b J ∧ M ∈ Iv J then (2 * ↑J + 1)⁻¹ else 0) * (2 * ↑K + 1) = if ⟨J, M⟩ = ⟨K, N⟩ then 1 else 0
    have : Tr a b J := by unfold Tr; /-> ⊢ a ≤ b + J ∧ b ≤ a + J ∧ J ≤ a + b -/ omega
    have : (2 * J + 1 : ℝ) ≠ 0 := by positivity
    by_cases e : J = K <;> simp_all
  --> ⊢ ∑ i ∈ (Ico (a - b + (b - a)) (a + b + 1)).sigma Iv, w a b i.fst (k, l).1 (k, l).2 i.snd * (2 * ↑i.fst + 1) * ∑ y ∈ Iv a ×ˢ Iv b, w a b i.fst y.1 y.2 i.snd * F y.1 y.2 = …
  · simp only [sum_sigma, sum_product, pr]
    --> ⊢ ∑ x ∈ Ico (a - b + (b - a)) (a + b + 1), ∑ x_1 ∈ Iv x, w a b x k l x_1 * (2 * ↑x + 1) * ∑ x_2 ∈ Iv a, ∑ x_3 ∈ Iv b, w a b x x_2 x_3 x_1 * F x_2 x_3 = ∑ x ∈ range (a + b + 1), ∑ x_1 ∈ Iv x, w a b x k l x_1 * (2 * ↑x + 1) * ∑ x_2 ∈ Iv a, ∑ x_3 ∈ Iv b, w a b x x_2 x_3 x_1 * F x_2 x_3
    refine sum_subset (fun J => by simp) fun J h h' => sum_eq_zero fun M _ => ?_
    --> J : ℕ;  h : J ∈ range (a + b + 1);  h' : J ∉ Ico (a - b + (b - a)) (a + b + 1);  M : ℤ;  x✝ : M ∈ Iv J
    --> ⊢ w a b J k l M * (2 * ↑J + 1) * ∑ x ∈ Iv a, ∑ x_1 ∈ Iv b, w a b J x x_1 M * F x x_1 = 0
    rw [w_zero (by simp only [mem_range, mem_Ico] at h h' ⊢; omega)]; /-> ⊢ 0 * (2 * ↑J + 1) * ∑ x ∈ Iv a, ∑ x_1 ∈ Iv b, w a b J x x_1 M * F x x_1 = 0 -/ simp

def sg : ℝ := if (a + k) % 2 = 0 then 1 else -1
theorem sg_neg : sg a (-k) = sg a k := if_congr (by omega) rfl rfl
theorem sg_succ : sg a (k + 1) = -sg a k := by unfold sg; /-> ⊢ (if (↑a + (k + 1)) % 2 = 0 then 1 else -1) = -if (↑a + k) % 2 = 0 then 1 else -1 -/ split_ifs <;> first | omega | simp
theorem sg_sq : sg a k * sg a k = 1 := by unfold sg; /-> ⊢ ((if (↑a + k) % 2 = 0 then 1 else -1) * if (↑a + k) % 2 = 0 then 1 else -1) = 1 -/ split <;> simp
theorem sg_self : sg a a = 1 := if_pos (by omega)

def chanW : ℝ := (2 * J + 1) * ∑ M ∈ Iv J, sg J M * w a b J k l M * w c d J m n (-M)

theorem expand4 (F : ℤ → ℤ → ℤ → ℤ → ℝ) (s : ∀ k l m n, k + l + m + n ≠ 0 → F k l m n = 0)
    (h : ∀ k l m n, ss a k * F (k + 1) l m n + ss b l * F k (l + 1) m n + (ss c m * F k l (m + 1) n + ss d n * F k l m (n + 1)) = 0)
    (h1 : k ∈ Iv a ∧ l ∈ Iv b) (h2 : m ∈ Iv c ∧ n ∈ Iv d) : F k l m n =
    ∑ J ∈ range (a + b + 1), (2 * J + 1) * pr c d J (fun m n => pr a b J (F · · m n) J) (-J) * chanW a b c d J k l m n := by
  rw [expand a b k l (F · · m n) h1]
  --> ⊢ ∑ J ∈ range (a + b + 1), ∑ M ∈ Iv J, w a b J k l M * (2 * ↑J + 1) * pr a b J (fun x1 x2 => F x1 x2 m n) M = …
  refine sum_congr rfl fun J _ => ?_
  --> J : ℕ;  x✝ : J ∈ range (a + b + 1)
  --> ⊢ ∑ M ∈ Iv J, w a b J k l M * (2 * ↑J + 1) * pr a b J (fun x1 x2 => F x1 x2 m n) M = (2 * ↑J + 1) * pr c d J (fun m n => pr a b J (fun x1 x2 => F x1 x2 m n) ↑J) (-↑J) * chanW a b c d J k l m n
  rw [chanW, mul_sum, mul_sum]
  --> ⊢ … = ∑ i ∈ Iv J, … * ((2 * ↑J + 1) * (sg J i * w a b J k l i * w c d J m n (-i)))
  refine sum_congr rfl fun M hM => ?_
  --> M : ℤ;  hM : M ∈ Iv J  ⊢ … = … * ((2 * ↑J + 1) * (sg J M * w a b J k l M * w c d J m n (-M)))
  let y K M N := pr c d K (fun m n => pr a b J (F · · m n) M) N
  have z K M N (h : ¬(N = -M ∧ M ∈ Iv J ∧ M ∈ Iv K)) : y K M N = 0 :=
    pr_zero fun _ _ _ _ => pr_zero fun _ _ _ _ => s _ _ _ _ (by simp only [mem_Iv] at h; /-> hM : M✝ ∈ Iv J;  K : ℕ;  N : ℤ;  x✝⁵ : x✝⁷ + x✝⁶ + N = 0;  x✝⁴ : -↑K ≤ N ∧ N ≤ ↑K;  x✝¹ : x✝³ + x✝² + M = 0;  x✝ : -↑J ≤ M ∧ M ≤ ↑J;  h : ¬(N = -M ∧ (-↑J ≤ M ∧ M ≤ ↑J) ∧ -↑K ≤ M ∧ M ≤ ↑K)  ⊢ x✝³ + x✝² + x✝⁷ + x✝⁶ ≠ 0 -/ omega)
  have e K N : y K M N = if -M = N then if J = K then sg J M * y J J (-J) else 0 else 0 := by
    obtain rfl | e := eq_or_ne (-M) N
    swap; /-> e : -M ≠ N -/ · rw [if_neg e, z _ _ _ (e ·.1.symm)]
    --> ⊢ y K M (-M) = if -M = -M then if J = K then sg J M * y J (↑J) (-↑J) else 0 else 0
    have := @schur J K (fun M => sg J M * y K M (-M)) (fun M h => by rw [z _ _ _ (by tauto), mul_zero]) (fun M => by
      --> hM : M✝ ∈ Iv J  ⊢ ss J M * (sg J M * y K M (-M)) = ss K M * (sg J (M + 1) * y K (M + 1) (-(M + 1)))
      have := pr_inv c d K (-(M + 1)) (fun m n => pr a b J (F · · m n) (M + 1)) (fun m n => -ss J M * pr a b J (F · · m n) M)
        fun m n => by rw [neg_mul, ← pr_inv a b J M _ _ (h · · m n), pr_add, pr_mul, pr_mul, add_neg_cancel]
      --> this : pr c d K (fun m n => -ss J M * pr a b J (fun x1 x2 => F x1 x2 m n) M) (-(M + 1) + 1) = ss K (-(M + 1)) * pr c d K (fun m n => pr a b J (fun x1 x2 => F x1 x2 m n) (M + 1)) (-(M + 1))
      rw [pr_mul, ss_neg, show -(M + 1) + 1 = -M by omega] at this
      --> this : -ss J M * pr c d K (fun m n => …) (-M) = ss K M * …
      rw [sg_succ]; linear_combination -sg J M * this) M hM
    --> this : sg J M * y K M (-M) = if J = K then sg J ↑J * y K (↑J) (-↑J) else 0
    rw [if_pos rfl, ← one_mul (y K M _), ← sg_sq J M, mul_assoc, this, sg_self]
    --> ⊢ (sg J M * if J = K then 1 * y K (↑J) (-↑J) else 0) = if J = K then sg J M * y J (↑J) (-↑J) else 0
    split_ifs with e <;> simp [e]
  refine (expand c d m n (fun m n => pr a b J (F · · m n) M) h2 ▸ ?_)
  --> ⊢ w a b J k l M * (2 * ↑J + 1) * ∑ J_1 ∈ range (c + d + 1), ∑ M_1 ∈ Iv J_1, w c d J_1 m n M_1 * (2 * ↑J_1 + 1) * pr c d J_1 (fun m n => …) M_1 = …
  simp only [y] at e
  --> e : ∀ (K : ℕ) (N : ℤ), pr c d K (fun m n => pr a b J (fun x1 x2 => F x1 x2 m n) M) N = if -M = N then if J = K then sg J M * pr c d J (fun m n => pr a b J (fun x1 x2 => F x1 x2 m n) ↑J) (-↑J) else 0 else 0
  conv_lhs => enter [2, 2, K, 2, N]; rw [e]
  --> ⊢ (w a b J k l M * (2 * ↑J + 1) * ∑ K ∈ range (c + d + 1), ∑ N ∈ Iv K, w c d K m n N * (2 * ↑K + 1) * if -M = N then if J = K then sg J M * … else 0 else 0) = (2 * ↑J + 1) * pr c d J (fun m n => pr a b J (fun x1 x2 => F x1 x2 m n) ↑J) (-↑J) * …
  have : -M ∈ Iv J := by simp only [mem_Iv] at hM ⊢; /-> hM : -↑J ≤ M ∧ M ≤ ↑J  ⊢ -↑J ≤ -M ∧ -M ≤ ↑J -/ omega
  rw [sum_eq_single J (by simp +contextual [eq_comm]) fun h => sum_eq_zero fun _ _ => by rw [w_zero (by rw [mem_range] at h; omega)]; /-> h : J ∉ range (c + d + 1);  x✝ : x✝¹ ∈ Iv J  ⊢ (0 * (2 * ↑J + 1) * if -M = x✝¹ then if J = J then … else 0 else 0) = 0 -/ simp]
  --> ⊢ (w a b J k l M * (2 * ↑J + 1) * ∑ N ∈ Iv J, w c d J m n N * (2 * ↑J + 1) * if -M = N then if J = J then … else 0 else 0) = …
  simp only [mul_ite, mul_zero, sum_ite_eq, this, if_true]; /-> ⊢ w a b J k l M * (2 * ↑J + 1) * (w c d J m n (-M) * (2 * ↑J + 1) * (sg J M * …)) = … -/ ring

theorem chanW_eq : chanW a b c d J k l m n = (2 * J + 1) * (sg J (k + l) * w a b J k l (-(k + l)) * w c d J m n (k + l)) := by
  rw [chanW, sum_eq_single (-(k + l)), sg_neg, neg_neg] <;> simp only [mem_Iv] <;> intros <;> rw [w_zero (by omega)] <;> simp

theorem chanW_zero (h : ¬(k + l + m + n = 0 ∧ (k ∈ Iv a ∧ l ∈ Iv b) ∧ m ∈ Iv c ∧ n ∈ Iv d)) : chanW a b c d J k l m n = 0 := by
  by_contra e
  --> e : ¬chanW a b c d J k l m n = 0  ⊢ False
  simp only [chanW_eq, mul_eq_zero, not_or] at e
  --> e : ¬2 * ↑J + 1 = 0 ∧ (¬sg J (k + l) = 0 ∧ ¬w a b J k l (-(k + l)) = 0) ∧ ¬w c d J m n (k + l) = 0
  have h1 := (w_supp e.2.1.2).2
  --> h1 : k + l + -(k + l) = 0 ∧ (-↑a ≤ k ∧ k ≤ ↑a) ∧ (-↑b ≤ l ∧ l ≤ ↑b) ∧ -↑J ≤ -(k + l) ∧ -(k + l) ≤ ↑J
  have h2 := (w_supp e.2.2).2
  --> h2 : m + n + (k + l) = 0 ∧ (-↑c ≤ m ∧ m ≤ ↑c) ∧ (-↑d ≤ n ∧ n ≤ ↑d) ∧ -↑J ≤ k + l ∧ k + l ≤ ↑J
  simp only [mem_Iv] at h; /-> h : ¬(k + l + m + n = 0 ∧ ((-↑a ≤ k ∧ k ≤ ↑a) ∧ -↑b ≤ l ∧ l ≤ ↑b) ∧ (-↑c ≤ m ∧ m ≤ ↑c) ∧ -↑d ≤ n ∧ n ≤ ↑d) -/ omega

theorem chanW_inv : ss a k * chanW a b c d J (k + 1) l m n + ss c m * chanW a b c d J k l (m + 1) n
    + (ss b l * chanW a b c d J k (l + 1) m n + ss d n * chanW a b c d J k l m (n + 1)) = 0 := by
  have h1 := w_inv a b J k l (-(k + l + 1))
  --> h1 : ss a k * w a b J (k + 1) l (-(k + l + 1)) + ss b l * w a b J k (l + 1) (-(k + l + 1)) + ss J (-(k + l + 1)) * w a b J k l (-(k + l + 1) + 1) = 0
  rw [ss_neg, show -(k + l + 1) + 1 = -(k + l) by omega] at h1
  --> h1 : … + ss J (k + l) * w a b J k l (-(k + l)) = 0
  simp only [chanW_eq, ← add_assoc, add_right_comm k 1, sg_succ]
  --> ⊢ ss a k * ((2 * ↑J + 1) * (-sg J (k + l) * w a b J (k + 1) l (-(k + l + 1)) * w c d J m n (k + l + 1))) + ss c m * ((2 * ↑J + 1) * (sg J (k + l) * w a b J k l (-(k + l)) * w c d J (m + 1) n (k + l))) + ss b l * ((2 * ↑J + 1) * (-sg J (k + l) * w a b J k (l + 1) (-(k + l + 1)) * w c d J m n (k + l + 1))) + ss d n * ((2 * ↑J + 1) * (sg J (k + l) * w a b J k l (-(k + l)) * w c d J m (n + 1) (k + l))) = 0
  linear_combination (2 * J + 1) * sg J (k + l) * (w a b J k l (-(k + l)) * w_inv c d J m n (k + l) - w c d J m n (k + l + 1) * h1)

theorem pr_eq (F : ℤ → ℤ → ℝ) : pr a b J F M = ∑ x ∈ range (2 * a + 1), w a b J (x - a) (a - x - M) M * F (x - a) (a - x - M) := by
  rw [pr, sum_Iv]; congr! 1 with x
  --> x : ℕ;  a✝ : x ∈ range (2 * a + 1)  ⊢ ∑ l ∈ Iv b, w a b J (↑x - ↑a) l M * F (↑x - ↑a) l = …
  apply sum_eq_single (a - x - M) <;> simp only [mem_Iv] <;> intros <;> rw [w_zero (by omega), zero_mul]

theorem chanW_cross : chanW a c b d K k m l n = ∑ J ∈ range (a + b + 1), (2 * K + 1) * sixJ a b c d J K * chanW a b c d J k l m n := by
  by_cases h : (k ∈ Iv a ∧ l ∈ Iv b) ∧ m ∈ Iv c ∧ n ∈ Iv d
  swap; /-> h : ¬((k ∈ Iv a ∧ l ∈ Iv b) ∧ m ∈ Iv c ∧ n ∈ Iv d) -/ · rw [chanW_zero _ _ _ _ _ _ _ _ _ (by tauto)]; /-> ⊢ 0 = ∑ J ∈ range (a + b + 1), (2 * ↑K + 1) * sixJ a b c d J K * chanW a b c d J k l m n -/ simp [fun J => chanW_zero a b c d J k l m n (h ·.2)]
  --> h : (k ∈ Iv a ∧ l ∈ Iv b) ∧ m ∈ Iv c ∧ n ∈ Iv d
  rw [expand4 a b c d k l m n (fun k l m n => chanW a c b d K k m l n) (fun _ _ _ _ h => chanW_zero _ _ _ _ _ _ _ _ _ (by omega))
    (fun _ _ _ _ => chanW_inv ..) h.1 h.2]
  --> ⊢ ∑ J ∈ range (a + b + 1), (2 * ↑J + 1) * pr c d J (fun m n => pr a b J (fun x1 x2 => chanW a c b d K x1 m x2 n) ↑J) (-↑J) * chanW a b c d J k l m n = …
  congr! 2 with J
  --> J : ℕ;  a✝ : J ∈ range (a + b + 1)  ⊢ … = (2 * ↑K + 1) * sixJ a b c d J K
  simp only [pr_eq, sixJ, mul_sum]
  rw [sum_comm]
  refine sum_congr rfl fun x _ => sum_congr rfl fun z _ => ?_
  --> x : ℕ;  x✝¹ : x ∈ range (2 * a + 1);  z : ℕ;  x✝ : z ∈ range (2 * c + 1)
  --> ⊢ (2 * ↑J + 1) * (w c d J (↑z - ↑c) (↑c - ↑z - -↑J) (-↑J) * (w a b J (↑x - ↑a) (↑a - ↑x - ↑J) ↑J * chanW a c b d K (↑x - ↑a) (↑z - ↑c) (↑a - ↑x - ↑J) (↑c - ↑z - -↑J))) = (2 * ↑K + 1) * (↑(2 * J + 1) * if x + J ≤ a + b ∧ c + J ≤ d + z ∧ z ≤ c + d + J then altSign (a + c + K + x + z) * threeJ a b J x (a + b - J - x) * threeJ c d J z (c + d + J - z) * threeJ a c K x z * threeJ b d K (a + b - J - x) (c + d + J - z) else 0)
  split_ifs with h
  --> h : x + J ≤ a + b ∧ c + J ≤ d + z ∧ z ≤ c + d + J  ⊢ … = (2 * ↑K + 1) * (↑(2 * J + 1) * (… * …))
  · have e (a b c x y : ℕ) (l m : ℤ) (h : l = y - b ∧ m = a + b - x - y) : threeJ a b c x y = w a b c (x - a) l m := by rw [h.1, h.2, w_eq]
    rw [chanW_eq, e a b J _ _ (a - x - J) J (by omega), e c d J _ _ (c - z - -J) (-J) (by omega), e a c K _ _ (z - c) (-(x - a + (z - c))) (by omega),
      e b d K _ _ (c - z - -J) (x - a + (z - c)) (by omega), show ((a + b - J - x : ℕ) - b : ℤ) = a - x - J by omega,
      show altSign (a + c + K + x + z) = sg K (x - a + (z - c)) by rw [altSign]; /-> ⊢ (if (a + c + K + x + z) % 2 = 0 then 1 else -1) = sg K (↑x - ↑a + (↑z - ↑c)) -/ exact if_congr (by omega) rfl rfl]
    push_cast; ring
  --> h : ¬(x + J ≤ a + b ∧ c + J ≤ d + z ∧ z ≤ c + d + J)  ⊢ … = (2 * ↑K + 1) * (↑(2 * J + 1) * 0)
  · by_cases x + J ≤ a + b
    --> h✝ : x + J ≤ a + b
    · rw [w_zero (a := c) (by omega)]; /-> ⊢ (2 * ↑J + 1) * (0 * …) = (2 * ↑K + 1) * (↑(2 * J + 1) * 0) -/ simp
    --> h✝ : ¬x + J ≤ a + b
    · rw [w_zero (a := a) (by omega)]; /-> ⊢ (2 * ↑J + 1) * (… * (0 * …)) = (2 * ↑K + 1) * (↑(2 * J + 1) * 0) -/ simp

/-- `√g ⊗ √g ⊗ √g` applied to `w`, where `g` is the invariant metric. -/
def re3 : ℝ := (-w a b c k l m + sg a k * w a b c (-k) l m + sg b l * w a b c k (-l) m + sg c m * w a b c k l (-m)) / 2

theorem w_flip : w a b c k l (-m) = sg a k * sg b l * sg c m * w a b c (-k) (-l) m := by
  conv_lhs => rw [← neg_neg k, ← neg_neg l, w_neg]
  --> ⊢ (-1) ^ (a + b + c) * w a b c (-k) (-l) m = sg a k * sg b l * sg c m * w a b c (-k) (-l) m
  by_cases h : m = k + l
  --> h : m = k + l
  · simp only [neg_one_pow_eq_ite, Nat.even_iff, sg]; /-> ⊢ (if (a + b + c) % 2 = 0 then 1 else -1) * w a b c (-k) (-l) m = (((if (↑a + k) % 2 = 0 then 1 else -1) * if (↑b + l) % 2 = 0 then 1 else -1) * if (↑c + m) % 2 = 0 then 1 else -1) * w a b c (-k) (-l) m -/ split_ifs <;> first | omega | simp
  --> h : ¬m = k + l
  · rw [w_zero (by omega)]; /-> ⊢ (-1) ^ (a + b + c) * 0 = sg a k * sg b l * sg c m * 0 -/ simp

theorem sum_symm {a : ℕ} {f g : ℤ → ℝ} (h : ∀ k, f k + f (-k) = g k + g (-k)) : ∑ k ∈ Iv a, f k = ∑ k ∈ Iv a, g k := by
  have e (f : ℤ → ℝ) : ∑ k ∈ Iv a, f (-k) = ∑ k ∈ Iv a, f k := sum_equiv (Equiv.neg ℤ) (by simp; omega) (by simp)
  have := sum_congr (s₁ := Iv a) rfl fun k _ => h k
  --> this : ∑ k ∈ Iv a, (f k + f (-k)) = ∑ k ∈ Iv a, (g k + g (-k))
  simp only [sum_add_distrib, e] at this; /-> this : ∑ x ∈ Iv a, f x + ∑ x ∈ Iv a, f x = ∑ x ∈ Iv a, g x + ∑ x ∈ Iv a, g x -/ linarith

theorem sg_pow : sg a k ^ 2 = 1 ∧ sg a k ^ 3 = sg a k ∧ sg a k ^ 4 = 1 := by unfold sg; /-> ⊢ (if (↑a + k) % 2 = 0 then 1 else -1) ^ 2 = 1 ∧ ((if (↑a + k) % 2 = 0 then 1 else -1) ^ 3 = if (↑a + k) % 2 = 0 then 1 else -1) ∧ (if (↑a + k) % 2 = 0 then 1 else -1) ^ 4 = 1 -/ split <;> norm_num
theorem re3_orth : ∑ k ∈ Iv a, ∑ l ∈ Iv b, re3 a b J k l M * re3 a b K k l N = pr a b J (w a b K · · N) M := by
  refine sum_symm fun k => ?_
  --> k : ℤ
  --> ⊢ … + ∑ l ∈ Iv b, re3 a b J (-k) l M * re3 a b K (-k) l N = ∑ l ∈ Iv b, w a b J k l M * (fun x1 x2 => w a b K x1 x2 N) k l + ∑ l ∈ Iv b, w a b J (-k) l M * (fun x1 x2 => w a b K x1 x2 N) (-k) l
  simp only [← sum_add_distrib]
  --> ⊢ ∑ x ∈ Iv b, (re3 a b J k x M * re3 a b K k x N + re3 a b J (-k) x M * re3 a b K (-k) x N) = ∑ x ∈ Iv b, (w a b J k x M * w a b K k x N + w a b J (-k) x M * w a b K (-k) x N)
  refine sum_symm fun l => ?_
  --> l : ℤ
  --> ⊢ re3 a b J k l M * re3 a b K k l N + re3 a b J (-k) l M * re3 a b K (-k) l N + (re3 a b J k (-l) M * re3 a b K k (-l) N + re3 a b J (-k) (-l) M * re3 a b K (-k) (-l) N) = w a b J k l M * w a b K k l N + w a b J (-k) l M * w a b K (-k) l N + (w a b J k (-l) M * w a b K k (-l) N + w a b J (-k) (-l) M * w a b K (-k) (-l) N)
  simp only [re3, w_flip, sg_neg, neg_neg]
  ring_nf; simp only [sg_pow]; ring

def re4 (F : ℤ → ℤ → ℤ → ℤ → ℝ) : ℝ := -2 * F k l m n + sg a k * sg b l * F (-k) (-l) m n + sg a k * sg c m * F (-k) l (-m) n
  + sg a k * sg d n * F (-k) l m (-n) + sg b l * sg c m * F k (-l) (-m) n + sg b l * sg d n * F k (-l) m (-n) + sg c m * sg d n * F k l (-m) (-n)

theorem re3_chan : (2 * J + 1) * ∑ M ∈ Iv J, re3 a b J k l M * re3 c d J m n M = 4⁻¹ * re4 a b c d k l m n (chanW a b c d J) := by
  simp only [re4, chanW, mul_sum, ← sum_add_distrib]
  refine sum_symm fun M => ?_
  --> M : ℤ  ⊢ (long)
  simp only [re3, sg_neg, neg_neg, w_flip]
  ring_nf; simp only [sg_pow]; ring

theorem re4_cross : 4⁻¹ * re4 a c b d k m l n (chanW a c b d K) =
    ∑ J ∈ range (a + b + 1), (2 * K + 1) * sixJ a b c d J K * (4⁻¹ * re4 a b c d k l m n (chanW a b c d J)) := by
  simp only [re4, chanW_cross a b c d, mul_sum, ← sum_add_distrib]
  exact sum_congr rfl fun J _ => by ring

end
end Kag.Wig

end

section -- VM.Su2

/-! Real Clebsch–Gordan tensors. Owner: lead. -/
namespace Kag
open Finset Numerics Wig
noncomputable section
set_option maxHeartbeats 200000
attribute [local irreducible] Wig.w

def Tri (a b c : ℕ) : Prop := a ≤ b + c ∧ b ≤ a + c ∧ c ≤ a + b
instance (a b c : ℕ) : Decidable (Tri a b c) := by unfold Tri; infer_instance

/-- The real invariant tensor of norm 1 with spins `a b c`, at components `k l m`. -/
@[irreducible] def cg (a b c k l m : ℕ) : ℝ := re3 a b c (k - a) (l - b) (m - c)

theorem cg_ne_zero {a b c k l m : ℕ} (h : cg a b c k l m ≠ 0) : Tri a b c ∧ k ≤ 2 * a ∧ l ≤ 2 * b ∧ m ≤ 2 * c := by
  by_contra e; unfold Tri at e
  --> e : ¬((a ≤ b + c ∧ b ≤ a + c ∧ c ≤ a + b) ∧ k ≤ 2 * a ∧ l ≤ 2 * b ∧ m ≤ 2 * c)  ⊢ False
  rw [cg, re3, w_zero (by omega), w_zero (by omega), w_zero (by omega), w_zero (by omega)] at h; /-> h : (-0 + sg a (↑k - ↑a) * 0 + sg b (↑l - ↑b) * 0 + sg c (↑m - ↑c) * 0) / 2 ≠ 0 -/ simp at h
theorem cg_cyc (a b c k l m : ℕ) : cg a b c k l m = cg b c a l m k := by simp only [cg, re3, w_cyc a]; ring
theorem cg_swap (a b c k l m : ℕ) : cg a b c k l m = (-1) ^ (a + b + c) * cg b a c l k m := by simp only [cg, re3, w_swap a]; ring
theorem cg_dummy (a k m : ℕ) : cg a 0 a k 0 m = if k = m ∧ k ≤ 2 * a then (√(2 * a + 1))⁻¹ else 0 := by
  have e k m : w a 0 a k 0 m = if m = -k ∧ -a ≤ k ∧ k ≤ a then sg a k * (√(2 * a + 1))⁻¹ else 0 := by
    split_ifs with h
    swap; /-> h : ¬(m = -k ∧ -↑a ≤ k ∧ k ≤ ↑a)  ⊢ w a 0 a k 0 m = 0 -/ · exact w_zero
    --> h : m = -k ∧ -↑a ≤ k ∧ k ≤ ↑a  ⊢ w a 0 a k 0 m = sg a k * (√(2 * ↑a + 1))⁻¹
    obtain ⟨x, rfl⟩ : ∃ x : ℕ, k = x - a := ⟨(a + k).toNat, by omega⟩
    --> ⊢ w a 0 a (↑x - ↑a) 0 m = sg a (↑x - ↑a) * (√(2 * ↑a + 1))⁻¹
    convert (w_eq a 0 a x 0).trans (threeJ_dummy a x (by omega)) using 2
    --> ⊢ 0 = ↑0 - ↑0
    · omega
    --> ⊢ m = ↑a + ↑0 - ↑x - ↑0
    · omega
    --> ⊢ sg a (↑x - ↑a) = (-1) ^ x
    · rw [neg_one_pow_eq_ite]; /-> ⊢ sg a (↑x - ↑a) = if Even x then 1 else -1 -/ exact if_congr (by rw [Nat.even_iff]; omega) rfl rfl
  simp only [cg, re3, sub_self, neg_zero, show sg 0 0 = 1 from sg_self 0]
  --> ⊢ (-w a 0 a (↑k - ↑a) 0 (↑m - ↑a) + sg a (↑k - ↑a) * w a 0 a (-(↑k - ↑a)) 0 (↑m - ↑a) + 1 * w a 0 a (↑k - ↑a) 0 (↑m - ↑a) + sg a (↑m - ↑a) * w a 0 a (↑k - ↑a) 0 (-(↑m - ↑a))) / 2 = …
  rw [e (-_), e _ (-_), sg_neg]
  --> ⊢ ((-w a 0 a (↑k - ↑a) 0 (↑m - ↑a) + sg a (↑k - ↑a) * if ↑m - ↑a = - -(↑k - ↑a) ∧ -↑a ≤ -(↑k - ↑a) ∧ -(↑k - ↑a) ≤ ↑a then sg a (↑k - ↑a) * (√(2 * ↑a + 1))⁻¹ else 0) + 1 * w a 0 a (↑k - ↑a) 0 (↑m - ↑a) + sg a (↑m - ↑a) * if -(↑m - ↑a) = -(↑k - ↑a) ∧ -↑a ≤ ↑k - ↑a ∧ ↑k - ↑a ≤ ↑a then sg a (↑k - ↑a) * (√(2 * ↑a + 1))⁻¹ else 0) / 2 = …
  split_ifs with _ _ h <;> try omega
  --> _✝ : ↑m - ↑a = - -(↑k - ↑a) ∧ -↑a ≤ -(↑k - ↑a) ∧ -(↑k - ↑a) ≤ ↑a
  --> _ : -(↑m - ↑a) = -(↑k - ↑a) ∧ -↑a ≤ ↑k - ↑a ∧ ↑k - ↑a ≤ ↑a;  h : k = m ∧ k ≤ 2 * a
  --> ⊢ (-w a 0 a (↑k - ↑a) 0 (↑m - ↑a) + sg a (↑k - ↑a) * (sg a (↑k - ↑a) * (√(2 * ↑a + 1))⁻¹) + 1 * w a 0 a (↑k - ↑a) 0 (↑m - ↑a) + sg a (↑m - ↑a) * (sg a (↑k - ↑a) * (√(2 * ↑a + 1))⁻¹)) / 2 = (√(2 * ↑a + 1))⁻¹
  · rw [← h.1]; simp only [← mul_assoc, sg_sq]; /-> ⊢ (-w a 0 a (↑k - ↑a) 0 (↑k - ↑a) + 1 * (√(2 * ↑a + 1))⁻¹ + 1 * w a 0 a (↑k - ↑a) 0 (↑k - ↑a) + 1 * (√(2 * ↑a + 1))⁻¹) / 2 = (√(2 * ↑a + 1))⁻¹ -/ ring
  --> _ : ¬(↑m - ↑a = - -(↑k - ↑a) ∧ -↑a ≤ -(↑k - ↑a) ∧ -(↑k - ↑a) ≤ ↑a)
  --> h✝¹ : ¬(-(↑m - ↑a) = -(↑k - ↑a) ∧ -↑a ≤ ↑k - ↑a ∧ ↑k - ↑a ≤ ↑a);  h✝ : ¬(k = m ∧ k ≤ 2 * a)
  --> ⊢ (-w a 0 a (↑k - ↑a) 0 (↑m - ↑a) + sg a (↑k - ↑a) * 0 + 1 * w a 0 a (↑k - ↑a) 0 (↑m - ↑a) + sg a (↑m - ↑a) * 0) / 2 = 0
  · ring
/-- `- ε / √6` -/
theorem cg_one {k l m : ℕ} (hk : k < 3) (hl : l < 3) (hm : m < 3) :
    cg 1 1 1 k l m = -(((k : ℝ) - l) * ((l : ℝ) - m) * ((m : ℝ) - k) / 2) / √6 := by
  have h : cg 1 1 1 0 1 2 = -(√6)⁻¹ := by
    norm_num [cg, re3, w_one, sg, show w 1 1 1 1 0 1 = 0 from w_zero, show w 1 1 1 (-1) 0 (-1) = 0 from w_zero]
  have c := cg_cyc 1 1 1
  --> c : ∀ (k l m : ℕ), cg 1 1 1 k l m = cg 1 1 1 l m k
  have s k l m : cg 1 1 1 k l m = -cg 1 1 1 l k m := by rw [cg_swap]; /-> ⊢ (-1) ^ (1 + 1 + 1) * cg 1 1 1 l k m = -cg 1 1 1 l k m -/ ring
  have := c k l m; have := c l m k; have := s k l m; have := s l m k; have := s m k l
  --> this✝³ : cg 1 1 1 k l m = cg 1 1 1 l m k;  this✝² : cg 1 1 1 l m k = cg 1 1 1 m k l
  --> this✝¹ : cg 1 1 1 k l m = -cg 1 1 1 l k m;  this✝ : cg 1 1 1 l m k = -cg 1 1 1 m l k
  --> this : cg 1 1 1 m k l = -cg 1 1 1 k m l
  rw [div_eq_mul_inv _ √6]
  --> ⊢ cg 1 1 1 k l m = -((↑k - ↑l) * (↑l - ↑m) * (↑m - ↑k) / 2) * (√6)⁻¹
  interval_cases k <;> interval_cases l <;> interval_cases m <;> push_cast <;> linarith
theorem cg_orth (a b J K M N : ℕ) :
    ∑ k ∈ range (2 * a + 1), ∑ l ∈ range (2 * b + 1), cg a b J k l M * cg a b K k l N
      = if J = K ∧ M = N ∧ Tri a b J ∧ M ≤ 2 * J then (2 * J + 1 : ℝ)⁻¹ else 0 := by
  have := (re3_orth a b J K (M - J) (N - K)).trans (w_orth ..)
  --> this : ∑ k ∈ Iv a, ∑ l ∈ Iv b, re3 a b J k l (↑M - ↑J) * re3 a b K k l (↑N - ↑K) = if J = K ∧ ↑M - ↑J = ↑N - ↑K ∧ Tr a b J ∧ ↑M - ↑J ∈ Iv J then (2 * ↑J + 1)⁻¹ else 0
  simp only [sum_Iv] at this
  --> this : ∑ x ∈ range (2 * a + 1), ∑ x_1 ∈ range (2 * b + 1), re3 a b J (↑x - ↑a) (↑x_1 - ↑b) (↑M - ↑J) * re3 a b K (↑x - ↑a) (↑x_1 - ↑b) (↑N - ↑K) = …
  simp only [cg, this]
  --> ⊢ (if J = K ∧ ↑M - ↑J = ↑N - ↑K ∧ Tr a b J ∧ ↑M - ↑J ∈ Iv J then (2 * ↑J + 1)⁻¹ else 0) = …
  exact if_congr (by rw [mem_Iv, Tr, Tri]; omega) rfl rfl

/-- The invariant four-leg tensor in channel `J` of (a b | c d). -/
def chanT (J a b c d k l m n : ℕ) : ℝ := (2 * J + 1) * ∑ M ∈ range (2 * J + 1), cg a b J k l M * cg c d J m n M

theorem chanT_cross {K a b c d : ℕ} (h : Tri a c K) (h' : Tri b d K) (k l m n : ℕ) :
    chanT K a c b d k m l n = ∑ J ∈ range (a + b + 1), (2 * K + 1) * sixJ a b c d J K * chanT J a b c d k l m n := by
  have := re4_cross a b c d K (k - a) (l - b) (m - c) (n - d)
  --> this : 4⁻¹ * re4 a c b d (↑k - ↑a) (↑m - ↑c) (↑l - ↑b) (↑n - ↑d) (chanW a c b d K) = ∑ J ∈ range (a + b + 1), (2 * ↑K + 1) * sixJ a b c d J K * (4⁻¹ * re4 a b c d (↑k - ↑a) (↑l - ↑b) (↑m - ↑c) (↑n - ↑d) (chanW a b c d J))
  simpa only [← re3_chan, sum_Iv, chanT, cg] using this

end
end Kag

end

section -- VM.Red


/-! Reduced (Wigner–Eckart) tensors. Owner: lead. -/
namespace Kag
open Finset Numerics Matrix
noncomputable section

/-- Four ids and a channel. Only entries with `Adm` matter. -/
abbrev Red := ℕ → ℕ → ℕ → ℕ → ℕ → ℝ

def Adm (a b c d J : ℕ) : Prop := Tri (spin a) (spin b) J ∧ Tri (spin c) (spin d) J
instance (a b c d J : ℕ) : Decidable (Adm a b c d J) := by unfold Adm; /-> ⊢ Decidable (Tri (spin a) (spin b) J ∧ Tri (spin c) (spin d) J) -/ infer_instance

def toTen (x : Red) : Ten := of fun r c => ∑ J ∈ range (spin r.1.id + spin r.2.id + 1),
  x r.1.id r.2.id c.1.id c.2.id J * chanT J (spin r.1.id) (spin r.2.id) (spin c.1.id) (spin c.2.id) r.1.m r.2.m c.1.m c.2.m

section chanT
variable {J K a b c d e f k l m n : ℕ}

theorem cg_of_not_tri (h : ¬Tri a b c) : cg a b c k l m = 0 := not_not.1 fun e => h (cg_ne_zero e).1
theorem chanT_of_not (h : ¬(Tri a b J ∧ Tri c d J)) : chanT J a b c d k l m n = 0 := by
  rcases not_and_or.1 h with h | h <;> simp [chanT, cg_of_not_tri h]
theorem chanT_flip : chanT J a b c d k l m n = chanT J c d a b m n k l := by simp only [chanT, mul_comm]
theorem chanT_swap01 : chanT J a b c d k l m n = (-1) ^ (a + b + J) * chanT J b a c d l k m n := by
  simp only [chanT, cg_swap a b, mul_assoc, ← Finset.mul_sum]; /-> ⊢ (2 * ↑J + 1) * ((-1) ^ (a + b + J) * ∑ i ∈ range (2 * J + 1), cg b a J l k i * cg c d J m n i) = (-1) ^ (a + b + J) * ((2 * ↑J + 1) * ∑ M ∈ range (2 * J + 1), cg b a J l k M * cg c d J m n M) -/ ring
theorem chanT_mul_cg {M : ℕ} (hM : M ≤ 2 * K) : ∑ m ∈ range (2 * c + 1), ∑ n ∈ range (2 * d + 1), chanT J a b c d k l m n * cg c d K m n M
    = if J = K ∧ Tri c d J then cg a b J k l M else 0 := by
  simp only [chanT, mul_assoc, Finset.sum_mul, ← Finset.mul_sum]
  --> ⊢ (2 * ↑J + 1) * ∑ i ∈ range (2 * c + 1), ∑ i_1 ∈ range (2 * d + 1), ∑ x ∈ range (2 * J + 1), cg a b J k l x * (cg c d J i i_1 x * cg c d K i i_1 M) = …
  rw [sum_comm_cycle]; simp only [← Finset.mul_sum, cg_orth]
  --> ⊢ ((2 * ↑J + 1) * ∑ x ∈ range (2 * J + 1), cg a b J k l x * if J = K ∧ x = M ∧ Tri c d J ∧ x ≤ 2 * J then (2 * ↑J + 1)⁻¹ else 0) = …
  split_ifs with h
  --> h : J = K ∧ Tri c d J  ⊢ … = cg a b J k l M
  · obtain ⟨rfl, h⟩ := h; simp [h, ite_and, hM]; /-> h : Tri c d J;  hM : M ≤ 2 * J  ⊢ (2 * ↑J + 1) * (cg a b J k l M * (2 * ↑J + 1)⁻¹) = cg a b J k l M -/ field_simp
  --> h : ¬(J = K ∧ Tri c d J)
  --> ⊢ ((2 * ↑J + 1) * ∑ x ∈ range (2 * J + 1), cg a b J k l x * if J = K ∧ x = M ∧ Tri c d J ∧ x ≤ 2 * J then (2 * ↑J + 1)⁻¹ else 0) = 0
  · rw [sum_eq_zero fun _ _ => by rw [if_neg fun e => h ⟨e.1, e.2.2.1⟩, mul_zero], mul_zero]
theorem chanT_mul_chanT : ∑ p ∈ range (2 * e + 1), ∑ q ∈ range (2 * f + 1), chanT J a b e f k l p q * chanT K c d e f m n p q
    = if J = K ∧ Tri e f J then chanT J a b c d k l m n else 0 := by
  trans (2 * K + 1) * ∑ M ∈ range (2 * K + 1), (if J = K ∧ Tri e f J then cg a b J k l M else 0) * cg c d K m n M
  --> ⊢ … = (2 * ↑K + 1) * ∑ M ∈ range (2 * K + 1), (if J = K ∧ Tri e f J then cg a b J k l M else 0) * cg c d K m n M
  · simp only [chanT.eq_1 K, Finset.mul_sum]; rw [sum_comm_cycle]
    --> ⊢ ∑ z ∈ range (2 * K + 1), ∑ x ∈ range (2 * e + 1), ∑ y ∈ range (2 * f + 1), chanT J a b e f k l x y * ((2 * ↑K + 1) * (cg c d K m n z * cg e f K x y z)) = ∑ i ∈ range (2 * K + 1), (2 * ↑K + 1) * ((if J = K ∧ Tri e f J then cg a b J k l i else 0) * cg c d K m n i)
    refine sum_congr rfl fun M hM => ?_
    --> M : ℕ;  hM : M ∈ range (2 * K + 1)
    --> ⊢ ∑ x ∈ range (2 * e + 1), ∑ y ∈ range (2 * f + 1), chanT J a b e f k l x y * ((2 * ↑K + 1) * (cg c d K m n M * cg e f K x y M)) = (2 * ↑K + 1) * ((if J = K ∧ Tri e f J then cg a b J k l M else 0) * cg c d K m n M)
    simp only [← chanT_mul_cg (mem_range_succ_iff.1 hM), Finset.sum_mul, Finset.mul_sum]
    --> ⊢ … = ∑ x ∈ range (2 * e + 1), ∑ i ∈ range (2 * f + 1), (2 * ↑K + 1) * (chanT J a b e f k l x i * cg e f K x i M * cg c d K m n M)
    exact sum_congr rfl fun _ _ => sum_congr rfl fun _ _ => by ring
  --> ⊢ (2 * ↑K + 1) * ∑ M ∈ range (2 * K + 1), (if J = K ∧ Tri e f J then cg a b J k l M else 0) * cg c d K m n M = …
  · split_ifs with h
    --> h : J = K ∧ Tri e f J
    --> ⊢ (2 * ↑K + 1) * ∑ x ∈ range (2 * K + 1), cg a b J k l x * cg c d K m n x = chanT J a b c d k l m n
    · rw [h.1, chanT]
    --> h : ¬(J = K ∧ Tri e f J)  ⊢ (2 * ↑K + 1) * ∑ x ∈ range (2 * K + 1), 0 * cg c d K m n x = 0
    · simp
theorem chanT_trace : ∑ k ∈ range (2 * a + 1), ∑ l ∈ range (2 * b + 1), chanT J a b a b k l k l = if Tri a b J then 2 * (J : ℝ) + 1 else 0 := by
  simp only [chanT, ← Finset.mul_sum]
  --> ⊢ (2 * ↑J + 1) * ∑ i ∈ range (2 * a + 1), ∑ i_1 ∈ range (2 * b + 1), ∑ M ∈ range (2 * J + 1), cg a b J i i_1 M * cg a b J i i_1 M = if Tri a b J then 2 * ↑J + 1 else 0
  rw [sum_comm_cycle, sum_eq_card_nsmul (b := if Tri a b J then (2 * J + 1 : ℝ)⁻¹ else 0) fun M hM => by simp [cg_orth, mem_range_succ_iff.1 hM]]
  --> ⊢ ((2 * ↑J + 1) * #(range (2 * J + 1)) • if Tri a b J then (2 * ↑J + 1)⁻¹ else 0) = if Tri a b J then 2 * ↑J + 1 else 0
  split <;> simp; /-> h✝ : Tri a b J  ⊢ (2 * ↑J + 1) * ((2 * ↑J + 1) * (2 * ↑J + 1)⁻¹) = 2 * ↑J + 1 -/ field_simp

theorem chanT_complete (hk : k ≤ 2 * a) (hl : l ≤ 2 * b) :
    ∑ J ∈ range (a + b + 1), chanT J a b a b k l m n = if l = n then if k = m then 1 else 0 else 0 := by
  obtain ⟨t, h⟩ : ∃ t : ℕ → ℝ, ∀ m n, ∑ J ∈ range (a + b + 1), t J * chanT J a b a b k l m n = if l = n then if k = m then 1 else 0 else 0 := by
    refine ⟨fun J => √(2 * a + 1) * √(2 * b + 1) * ((2 * (0 : ℕ) + 1) * sixJ a b a b J 0), fun m n => ?_⟩
    --> ⊢ ∑ J ∈ range (a + b + 1), (fun J => √(2 * ↑a + 1) * √(2 * ↑b + 1) * ((2 * ↑0 + 1) * sixJ a b a b J 0)) J * chanT J a b a b k l m n = …
    simp only [mul_assoc (√_ * √_), ← Finset.mul_sum]
    --> ⊢ √(2 * ↑a + 1) * √(2 * ↑b + 1) * ∑ i ∈ range (a + b + 1), (2 * ↑0 + 1) * sixJ a b a b i 0 * chanT i a b a b k l m n = …
    rw [← chanT_cross (by simp [Tri]) (by simp [Tri])]
    --> ⊢ √(2 * ↑a + 1) * √(2 * ↑b + 1) * chanT 0 a a b b k m l n = if l = n then if k = m then 1 else 0 else 0
    simp [chanT, cg_cyc a a, cg_cyc b b, cg_dummy, hk, hl]; field_simp; /-> ⊢ (if n = l ∧ n ≤ 2 * b then if m = k ∧ m ≤ 2 * a then 1 else 0 else 0) = … -/ grind
  rw [← h]; refine sum_congr rfl fun K hK => ?_
  --> K : ℕ;  hK : K ∈ range (a + b + 1)  ⊢ chanT K a b a b k l m n = t K * chanT K a b a b k l m n
  by_cases H : Tri a b K
  swap; /-> H : ¬Tri a b K -/ rw [chanT_of_not (H ·.1), mul_zero]
  --> H : Tri a b K
  rw [chanT, mul_left_comm, Finset.mul_sum _ _ (t K)]; congr 1; refine sum_congr rfl fun M hM => ?_
  --> M : ℕ;  hM : M ∈ range (2 * K + 1)
  --> ⊢ cg a b K k l M * cg a b K m n M = t K * (cg a b K k l M * cg a b K m n M)
  have := congr(∑ m ∈ range (2 * a + 1), ∑ n ∈ range (2 * b + 1), $(h m n) * cg a b K m n M)
  --> this : ∑ m ∈ range (2 * a + 1), ∑ n ∈ range (2 * b + 1), (∑ J ∈ range (a + b + 1), t J * chanT J a b a b k l m n) * cg a b K m n M = ∑ m ∈ range (2 * a + 1), ∑ n ∈ range (2 * b + 1), (if l = n then if k = m then 1 else 0 else 0) * cg a b K m n M
  simp only [Finset.sum_mul] at this; rw [sum_comm_cycle] at this
  --> this : ∑ z ∈ range (a + b + 1), ∑ x ∈ range (2 * a + 1), ∑ y ∈ range (2 * b + 1), t z * chanT z a b a b k l x y * cg a b K x y M = …
  simp [mul_assoc, ← Finset.mul_sum, chanT_mul_cg (mem_range_succ_iff.1 hM), ite_and, hK, H, hk, hl] at this
  --> this : t K * cg a b K k l M = cg a b K k l M
  rw [← mul_assoc, this]

theorem chanT_sort (s m : ℕ → ℕ) (i j : ℕ) : chanT K (s i) (s j) c d (m i) (m j) k l
    = (-1) ^ (if j < i then s i + s j + K else 0) * chanT K c d (s (min i j)) (s (max i j)) k l (m (min i j)) (m (max i j)) := by
  rw [chanT_flip (a := c)]; split_ifs with h
  --> h : j < i
  --> ⊢ … = (-1) ^ (s i + s j + K) * chanT K (s (min i j)) (s (max i j)) c d (m (min i j)) (m (max i j)) k l
  · rw [chanT_swap01]; /-> ⊢ (-1) ^ (s i + s j + K) * chanT K (s j) (s i) c d (m j) (m i) k l = … -/ simp [h.le]
  --> h : ¬j < i  ⊢ … = (-1) ^ 0 * chanT K (s (min i j)) (s (max i j)) c d (m (min i j)) (m (max i j)) k l
  · simp [not_lt.1 h]
theorem Tri.sort {s : ℕ → ℕ} {i j : ℕ} (h : Tri (s i) (s j) K) : Tri (s (min i j)) (s (max i j)) K := by
  unfold Tri at *; /-> h : s i ≤ s j + K ∧ s j ≤ s i + K ∧ K ≤ s i + s j  ⊢ s (min i j) ≤ s (max i j) + K ∧ s (max i j) ≤ s (min i j) + K ∧ K ≤ s (min i j) + s (max i j) -/ rcases le_total i j with e | e <;> simp [e] <;> omega

theorem chanT_recoup {p : ℕ} (hp : permOK p = 1) (s m : ℕ → ℕ) (hs : ∀ g, pick4 g (s 0) (s 1) (s 2) (s 3) = s g)
    (h : Tri (s (permLeg p 0)) (s (permLeg p 1)) K) (h' : Tri (s (permLeg p 2)) (s (permLeg p 3)) K) :
    chanT K (s (permLeg p 0)) (s (permLeg p 1)) (s (permLeg p 2)) (s (permLeg p 3)) (m (permLeg p 0)) (m (permLeg p 1)) (m (permLeg p 2)) (m (permLeg p 3))
      = ∑ J ∈ range (s 0 + s 1 + 1), recoup p (s 0) (s 1) (s 2) (s 3) J K * chanT J (s 0) (s 1) (s 2) (s 3) (m 0) (m 1) (m 2) (m 3) := by
  have alt (n : ℕ) : altSign n = (-1) ^ n := by simp [altSign, neg_one_pow_eq_ite, Nat.even_iff]
  have lt (g : ℕ) : permLeg p g ∈ [0, 1, 2, 3] := by simp only [permLeg]; /-> ⊢ (if g = 0 then p % 4 else if g = 1 then p / 4 % 4 else if g = 2 then p / 16 % 4 else p / 64 % 4) ∈ [0, 1, 2, 3] -/ split_ifs <;> simp <;> omega
  have six : ∀ i ∈ [0, 1, 2, 3], ∀ j ∈ [0, 1, 2, 3], ∀ k ∈ [0, 1, 2, 3], ∀ l ∈ [0, 1, 2, 3], 2 ^ i + 2 ^ j + 2 ^ k + 2 ^ l = 15 →
      [min i j, max i j, min k l, max k l, if i * j = 0 then i + j else k + l]
        ∈ [[0, 1, 2, 3, 1], [2, 3, 0, 1, 1], [0, 2, 1, 3, 2], [1, 3, 0, 2, 2], [0, 3, 1, 2, 3], [1, 2, 0, 3, 3]] := by decide
  replace six := six _ (lt 0) _ (lt 1) _ (lt 2) _ (lt 3) (by unfold permOK at hp; split_ifs at hp with e; /-> e : p < 256 ∧ 2 ^ permLeg p 0 + 2 ^ permLeg p 1 + 2 ^ permLeg p 2 + 2 ^ permLeg p 3 = 15;  hp : 1 = 1  ⊢ 2 ^ permLeg p 0 + 2 ^ permLeg p 1 + 2 ^ permLeg p 2 + 2 ^ permLeg p 3 = 15 -/ exact e.2)
  --> six : [min (permLeg p 0) (permLeg p 1), max (permLeg p 0) (permLeg p 1), min (permLeg p 2) (permLeg p 3), max (permLeg p 2) (permLeg p 3), if permLeg p 0 * permLeg p 1 = 0 then permLeg p 0 + permLeg p 1 else permLeg p 2 + permLeg p 3] ∈ …
  rw [← permMate] at six
  --> six : [min (permLeg p 0) (permLeg p 1), max (permLeg p 0) (permLeg p 1), min (permLeg p 2) (permLeg p 3), max (permLeg p 2) (permLeg p 3), permMate p] ∈ …
  simp only [List.mem_cons, List.cons.injEq, and_true, List.not_mem_nil, or_false] at six
  replace h := h.sort; replace h' := h'.sort
  --> h : Tri (s (min (permLeg p 0) (permLeg p 1))) (s (max (permLeg p 0) (permLeg p 1))) K
  --> h' : Tri (s (min (permLeg p 2) (permLeg p 3))) (s (max (permLeg p 2) (permLeg p 3))) K
  rw [chanT_sort, chanT_sort s m (permLeg p 2)]
  simp only [recoup, alt, permSign, hs, pow_add, mul_assoc, ← Finset.mul_sum]
  congr 2
  have c1 (h : Tri (s 0) (s 1) K) := h.2.2
  --> c1 : Tri (s 0) (s 1) K → K ≤ s 0 + s 1  ⊢ (long)
  have c3 (h h') := chanT_cross (K := K) (a := s 0) (b := s 1) (c := s 3) (d := s 2) h h' (m 0) (m 1) (m 3) (m 2)
  --> c3 : Tri (s 0) (s 3) K → Tri (s 1) (s 2) K → chanT K (s 0) (s 3) (s 1) (s 2) (m 0) (m 3) (m 1) (m 2) = ∑ J ∈ range (s 0 + s 1 + 1), (2 * ↑K + 1) * sixJ (s 0) (s 1) (s 3) (s 2) J K * chanT J (s 0) (s 1) (s 3) (s 2) (m 0) (m 1) (m 3) (m 2)
  --> ⊢ (long)
  simp only [chanT_flip (c := s 3), chanT_swap01 (a := s 3), chanT_flip (a := s 2), add_comm (s 3), mul_assoc, mul_left_comm _ ((-1 : ℝ) ^ _)] at c3
  --> c3 : Tri (s 0) (s 3) K → Tri (s 1) (s 2) K → … = ∑ x ∈ range (s 0 + s 1 + 1), (-1) ^ (s 2 + s 3 + x) * ((2 * ↑K + 1) * (sixJ (s 0) (s 1) (s 3) (s 2) x K * chanT x (s 0) (s 1) (s 2) (s 3) (m 0) (m 1) (m 2) (m 3)))
  --> ⊢ (long)
  rcases six with e | e | e | e | e | e <;> simp only [e] at h h' <;>
    simp [e, chanT_flip (c := s 0), c1, c3, chanT_cross (c := s 2), h, h', mul_assoc]
end chanT

theorem Ix.sum₂ (f : ℕ → ℕ → ℕ → ℕ → ℝ) : ∑ r : Ix × Ix, f r.1.id r.2.id r.1.m r.2.m
    = ∑ a ∈ range nAll, ∑ b ∈ range nAll, ∑ k ∈ range (2 * spin a + 1), ∑ l ∈ range (2 * spin b + 1), f a b k l := by
  rw [Fintype.sum_prod_type, Ix.sum fun a k => ∑ j : Ix, f a j.id k j.m]
  --> ⊢ ∑ n ∈ range nAll, ∑ m ∈ range (2 * spin n + 1), ∑ j, f n j.id m j.m = …
  exact sum_congr rfl fun a _ => by rw [sum_comm (s := range nAll)]; /-> a : ℕ;  x✝ : a ∈ range nAll  ⊢ ∑ m ∈ range (2 * spin a + 1), ∑ j, f a j.id m j.m = ∑ y ∈ range (2 * spin a + 1), ∑ x ∈ range nAll, ∑ l ∈ range (2 * spin x + 1), f a x y l -/ exact sum_congr rfl fun k _ => Ix.sum (f a · k ·)

theorem toTen_apply (x : Red) {r c : Ix × Ix} {N : ℕ} (h : ∀ J, Adm r.1.id r.2.id c.1.id c.2.id J → J < N) : toTen x r c = ∑ J ∈ range N,
    x r.1.id r.2.id c.1.id c.2.id J * chanT J (spin r.1.id) (spin r.2.id) (spin c.1.id) (spin c.2.id) r.1.m r.2.m c.1.m c.2.m := by
  rw [toTen, of_apply]
  --> ⊢ ∑ J ∈ range (spin r.1.id + spin r.2.id + 1), … = ∑ J ∈ range N, x r.1.id r.2.id c.1.id c.2.id J * chanT J (spin r.1.id) (spin r.2.id) (spin c.1.id) (spin c.2.id) r.1.m r.2.m c.1.m c.2.m
  refine sum_congr_of_eq_on_inter (fun J _ e => ?_) (fun J _ e => ?_) (fun _ _ _ => rfl) <;> rw [chanT_of_not, mul_zero]
  --> J : ℕ;  x✝ : J ∈ range (spin r.1.id + spin r.2.id + 1);  e : J ∉ range N
  --> ⊢ ¬(Tri (spin r.1.id) (spin r.2.id) J ∧ Tri (spin c.1.id) (spin c.2.id) J)
  exacts [fun H => e (mem_range.2 (h J H)), fun H => e (mem_range_succ_iff.2 H.1.2.2)]

theorem toTen_congr {x y : Red} (h : ∀ a b c d J, Adm a b c d J → x a b c d J = y a b c d J) : toTen x = toTen y := by
  ext r c; simp only [toTen, of_apply]; refine sum_congr rfl fun J _ => ?_
  --> r c : Ix × Ix;  J : ℕ;  x✝ : J ∈ range (spin r.1.id + spin r.2.id + 1)
  --> ⊢ x r.1.id r.2.id c.1.id c.2.id J * chanT J (spin r.1.id) (spin r.2.id) (spin c.1.id) (spin c.2.id) r.1.m r.2.m c.1.m c.2.m = y r.1.id r.2.id c.1.id c.2.id J * chanT J (spin r.1.id) (spin r.2.id) (spin c.1.id) (spin c.2.id) r.1.m r.2.m c.1.m c.2.m
  by_cases e : Adm r.1.id r.2.id c.1.id c.2.id J
  --> e : Adm r.1.id r.2.id c.1.id c.2.id J
  · rw [h _ _ _ _ _ e]
  --> e : ¬Adm r.1.id r.2.id c.1.id c.2.id J
  · simp [chanT_of_not e]
@[simp] theorem toTen_zero : toTen 0 = 0 := by ext; /-> i✝ j✝ : Ix × Ix  ⊢ toTen 0 i✝ j✝ = 0 i✝ j✝ -/ simp [toTen]
theorem toTen_add (x y : Red) : toTen (x + y) = toTen x + toTen y := by ext; /-> i✝ j✝ : Ix × Ix  ⊢ toTen (x + y) i✝ j✝ = (toTen x + toTen y) i✝ j✝ -/ simp [toTen, add_mul, sum_add_distrib]
theorem toTen_smul (t : ℝ) (x : Red) : toTen (t • x) = t • toTen x := by ext; /-> i✝ j✝ : Ix × Ix  ⊢ toTen (t • x) i✝ j✝ = (t • toTen x) i✝ j✝ -/ simp [toTen, Finset.mul_sum, mul_assoc]
theorem toTen_sub (x y : Red) : toTen (x - y) = toTen x - toTen y := by ext; /-> i✝ j✝ : Ix × Ix  ⊢ toTen (x - y) i✝ j✝ = (toTen x - toTen y) i✝ j✝ -/ simp [toTen, sub_mul]
theorem toTen_sum {α : Type} (s : Finset α) (x : α → Red) : toTen (∑ t ∈ s, x t) = ∑ t ∈ s, toTen (x t) :=
  map_sum (AddMonoidHom.mk' toTen toTen_add) ..

open Classical in
theorem maskT_toTen (P : ℕ → ℕ → ℕ → ℕ → Prop) (x : Red) :
    maskT P (toTen x) = toTen fun a b c d J => if P a b c d then x a b c d J else 0 := by
  ext; /-> i✝ j✝ : Ix × Ix  ⊢ maskT P (toTen x) i✝ j✝ = toTen (fun a b c d J => if P a b c d then x a b c d J else 0) i✝ j✝ -/ simp [toTen, maskT]

theorem toTen_mulT (x y : Red) : toTen x * (toTen y)ᵀ = toTen fun a b c d J =>
    ∑ e ∈ range nAll, ∑ f ∈ range nAll, if Tri (spin e) (spin f) J then x a b e f J * y c d e f J else 0 := by
  ext r c
  --> r c : Ix × Ix  ⊢ (toTen x * (toTen y)ᵀ) r c = toTen (fun a b c d J => …) r c
  let F (x : Red) (r : Ix × Ix) (e f p q : ℕ) := ∑ J ∈ range (spin r.1.id + spin r.2.id + 1),
    x r.1.id r.2.id e f J * chanT J (spin r.1.id) (spin r.2.id) (spin e) (spin f) r.1.m r.2.m p q
  refine (Ix.sum₂ fun e f p q => F x r e f p q * F y c e f p q).trans ?_
  --> ⊢ ∑ a ∈ range nAll, ∑ b ∈ range nAll, ∑ k ∈ range (2 * spin a + 1), ∑ l ∈ range (2 * spin b + 1), F x r a b k l * F y c a b k l = …
  simp only [F, toTen, of_apply, Finset.sum_mul]; symm
  rw [← sum_comm_cycle]; refine sum_congr rfl fun e _ => sum_congr rfl fun f _ => ?_
  --> e : ℕ;  x✝¹ : e ∈ range nAll;  f : ℕ;  x✝ : f ∈ range nAll  ⊢ (long)
  rw [sum_comm_cycle]; refine sum_congr rfl fun J _ => ?_
  --> J : ℕ;  x✝ : J ∈ range (spin r.1.id + spin r.2.id + 1)  ⊢ (long)
  simp only [Finset.mul_sum]; rw [sum_comm_cycle]
  simp only [mul_mul_mul_comm (x ..) (chanT ..), ← Finset.mul_sum, chanT_mul_chanT]
  --> ⊢ (if Tri (spin e) (spin f) J then x r.1.id r.2.id e f J * y c.1.id c.2.id e f J else 0) * chanT J (spin r.1.id) (spin r.2.id) (spin c.1.id) (spin c.2.id) r.1.m r.2.m c.1.m c.2.m = ∑ x_1 ∈ range (spin c.1.id + spin c.2.id + 1), x r.1.id r.2.id e f J * y c.1.id c.2.id e f x_1 * if J = x_1 ∧ Tri (spin e) (spin f) J then chanT J (spin r.1.id) (spin r.2.id) (spin c.1.id) (spin c.2.id) r.1.m r.2.m c.1.m c.2.m else 0
  by_cases h : J ≤ spin c.1.id + spin c.2.id
  --> h : J ≤ spin c.1.id + spin c.2.id
  · simp [ite_and, h]
  --> h : ¬J ≤ spin c.1.id + spin c.2.id
  · rw [chanT_of_not fun H => h H.2.2.2]; /-> ⊢ … * 0 = ∑ x_1 ∈ …, … * if J = x_1 ∧ Tri (spin e) (spin f) J then 0 else 0 -/ simp

/-- `N` is any bound on the channels. -/
theorem permT_toTen {p : ℕ} (hp : permOK p = 1) (x y : Red)
    (h : ∀ a b c d J, Adm a b c d J →
      let n := fun g => pick4 (permLeg p g) a b c d
      ∃ N, (∀ K, Adm (n 0) (n 1) (n 2) (n 3) K → K < N) ∧ y a b c d J = ∑ K ∈ range N,
        if Adm (n 0) (n 1) (n 2) (n 3) K then recoup p (spin a) (spin b) (spin c) (spin d) J K * x (n 0) (n 1) (n 2) (n 3) K else 0) :
    permT p (toTen x) = toTen y := by
  ext r c
  --> r c : Ix × Ix  ⊢ permT p (toTen x) r c = toTen y r c
  have e (f : Ix → ℕ) (g : ℕ) : pick4 g (f r.1) (f r.2) (f c.1) (f c.2) = f (legOf r c g) := by simp [pick4, apply_ite f]
  let n (g : ℕ) := (legOf r c (permLeg p g)).id
  let t (J K : ℕ) := if Adm (n 0) (n 1) (n 2) (n 3) K then
    recoup p (spin r.1.id) (spin r.2.id) (spin c.1.id) (spin c.2.id) J K * x (n 0) (n 1) (n 2) (n 3) K else 0
  trans ∑ K ∈ range (spin (n 0) + spin (n 1) + 1), ∑ J ∈ range (spin r.1.id + spin r.2.id + 1),
    t J K * chanT J (spin r.1.id) (spin r.2.id) (spin c.1.id) (spin c.2.id) r.1.m r.2.m c.1.m c.2.m
  --> ⊢ permT p (toTen x) r c = ∑ K ∈ range (spin (n 0) + spin (n 1) + 1), ∑ J ∈ range (spin r.1.id + spin r.2.id + 1), t J K * chanT J (spin r.1.id) (spin r.2.id) (spin c.1.id) (spin c.2.id) r.1.m r.2.m c.1.m c.2.m
  · simp only [permT, toTen, of_apply]; refine sum_congr rfl fun K _ => ?_
    --> K : ℕ;  x✝ : K ∈ range (spin (n 0) + spin (n 1) + 1)
    --> ⊢ x (legOf r c (permLeg p 0)).id (legOf r c (permLeg p 1)).id (legOf r c (permLeg p 2)).id (legOf r c (permLeg p 3)).id K * chanT K (spin (legOf r c (permLeg p 0)).id) (spin (legOf r c (permLeg p 1)).id) (spin (legOf r c (permLeg p 2)).id) (spin (legOf r c (permLeg p 3)).id) (legOf r c (permLeg p 0)).m (legOf r c (permLeg p 1)).m (legOf r c (permLeg p 2)).m (legOf r c (permLeg p 3)).m = …
    simp only [t]; split_ifs with H
    --> H : Adm (n 0) (n 1) (n 2) (n 3) K
    --> ⊢ … = ∑ x_1 ∈ …, recoup p (spin r.1.id) (spin r.2.id) (spin c.1.id) (spin c.2.id) x_1 K * x (n 0) (n 1) (n 2) (n 3) K * chanT x_1 (spin r.1.id) (spin r.2.id) (spin c.1.id) (spin c.2.id) r.1.m r.2.m c.1.m c.2.m
    · rw [chanT_recoup hp (fun g => spin (legOf r c g).id) (fun g => (legOf r c g).m) (e (spin ·.id)) H.1 H.2, Finset.mul_sum]
      --> ⊢ ∑ i ∈ range (spin (legOf r c 0).id + spin (legOf r c 1).id + 1), … * (recoup p (spin (legOf r c 0).id) (spin (legOf r c 1).id) (spin (legOf r c 2).id) (spin (legOf r c 3).id) i K * chanT i (spin (legOf r c 0).id) (spin (legOf r c 1).id) (spin (legOf r c 2).id) (spin (legOf r c 3).id) (legOf r c 0).m (legOf r c 1).m (legOf r c 2).m (legOf r c 3).m) = …
      exact sum_congr rfl fun J _ => by rw [mul_left_comm, ← mul_assoc]; /-> J : ℕ;  x✝ : J ∈ range (spin r.1.id + spin r.2.id + 1)  ⊢ (long) -/ rfl
    --> H : ¬Adm (n 0) (n 1) (n 2) (n 3) K
    --> ⊢ … = ∑ x ∈ …, 0 * chanT x (spin r.1.id) (spin r.2.id) (spin c.1.id) (spin c.2.id) r.1.m r.2.m c.1.m c.2.m
    · rw [chanT_of_not H]; /-> ⊢ x (legOf r c (permLeg p 0)).id (legOf r c (permLeg p 1)).id (legOf r c (permLeg p 2)).id (legOf r c (permLeg p 3)).id K * 0 = ∑ x ∈ range (spin r.1.id + spin r.2.id + 1), 0 * chanT x (spin r.1.id) (spin r.2.id) (spin c.1.id) (spin c.2.id) r.1.m r.2.m c.1.m c.2.m -/ simp
  --> ⊢ ∑ K ∈ range (spin (n 0) + spin (n 1) + 1), ∑ J ∈ range (spin r.1.id + spin r.2.id + 1), t J K * chanT J (spin r.1.id) (spin r.2.id) (spin c.1.id) (spin c.2.id) r.1.m r.2.m c.1.m c.2.m = toTen y r c
  · rw [sum_comm]; refine sum_congr rfl fun J _ => ?_
    --> J : ℕ;  x✝ : J ∈ range (spin r.1.id + spin r.2.id + 1)
    --> ⊢ ∑ x ∈ range (spin (n 0) + spin (n 1) + 1), t J x * … = y r.1.id r.2.id c.1.id c.2.id J * chanT J (spin r.1.id) (spin r.2.id) (spin c.1.id) (spin c.2.id) r.1.m r.2.m c.1.m c.2.m
    by_cases H : Adm r.1.id r.2.id c.1.id c.2.id J
    swap; /-> H : ¬Adm r.1.id r.2.id c.1.id c.2.id J -/ simp [chanT_of_not H]
    --> H : Adm r.1.id r.2.id c.1.id c.2.id J
    obtain ⟨N, hN, h⟩ := h _ _ _ _ _ H
    --> N : ℕ
    --> hN : ∀ (K : ℕ), Adm ((fun g => pick4 (permLeg p g) r.1.id r.2.id c.1.id c.2.id) 0) ((fun g => pick4 (permLeg p g) r.1.id r.2.id c.1.id c.2.id) 1) ((fun g => pick4 (permLeg p g) r.1.id r.2.id c.1.id c.2.id) 2) ((fun g => pick4 (permLeg p g) r.1.id r.2.id c.1.id c.2.id) 3) K → K < N
    simp only [e Ix.id] at hN h
    --> hN : ∀ (K : ℕ), Adm (legOf r c (permLeg p 0)).id (legOf r c (permLeg p 1)).id (legOf r c (permLeg p 2)).id (legOf r c (permLeg p 3)).id K → K < N
    --> h : y r.1.id r.2.id c.1.id c.2.id J = ∑ x_1 ∈ range N, if Adm (legOf r c (permLeg p 0)).id (legOf r c (permLeg p 1)).id (legOf r c (permLeg p 2)).id (legOf r c (permLeg p 3)).id x_1 then recoup p (spin r.1.id) (spin r.2.id) (spin c.1.id) (spin c.2.id) J x_1 * x (legOf r c (permLeg p 0)).id (legOf r c (permLeg p 1)).id (legOf r c (permLeg p 2)).id (legOf r c (permLeg p 3)).id x_1 else 0
    rw [h, ← Finset.sum_mul]; congr 1
    --> ⊢ ∑ i ∈ range (spin (n 0) + spin (n 1) + 1), t J i = ∑ x_1 ∈ range N, if Adm (legOf r c (permLeg p 0)).id (legOf r c (permLeg p 1)).id (legOf r c (permLeg p 2)).id (legOf r c (permLeg p 3)).id x_1 then recoup p (spin r.1.id) (spin r.2.id) (spin c.1.id) (spin c.2.id) J x_1 * x (legOf r c (permLeg p 0)).id (legOf r c (permLeg p 1)).id (legOf r c (permLeg p 2)).id (legOf r c (permLeg p 3)).id x_1 else 0
    exact sum_congr_of_eq_on_inter (fun K _ e => if_neg fun H => e (mem_range.2 (hN K H)))
      (fun K _ e => if_neg fun H => e (mem_range_succ_iff.2 H.1.2.2)) fun _ _ _ => rfl

theorem sum_sq_toTen (x : Red) : ∑ r, ∑ c, toTen x r c ^ 2 =
    ∑ a ∈ range nAll, ∑ b ∈ range nAll, ∑ c ∈ range nAll, ∑ d ∈ range nAll, ∑ J ∈ range (spin a + spin b + 1),
      if Adm a b c d J then (2 * J + 1) * x a b c d J ^ 2 else 0 := by
  trans ∑ r, (toTen x * (toTen x)ᵀ) r r
  --> ⊢ ∑ r, ∑ c, toTen x r c ^ 2 = ∑ r, (toTen x * (toTen x)ᵀ) r r
  · simp only [sq]; /-> ⊢ ∑ x_1, ∑ x_2, toTen x x_1 x_2 * toTen x x_1 x_2 = ∑ r, (toTen x * (toTen x)ᵀ) r r -/ rfl
  --> ⊢ ∑ r, (toTen x * (toTen x)ᵀ) r r = …
  rw [toTen_mulT]
  --> ⊢ ∑ r, toTen (fun a b c d J => ∑ e ∈ range nAll, ∑ f ∈ range nAll, if Tri (spin e) (spin f) J then x a b e f J * x c d e f J else 0) r r = …
  refine (Ix.sum₂ fun a b k l => ∑ J ∈ range (spin a + spin b + 1), (∑ e ∈ _, ∑ f ∈ _,
    if Tri (spin e) (spin f) J then x a b e f J * x a b e f J else 0) * chanT J (spin a) (spin b) (spin a) (spin b) k l k l).trans ?_
  --> ⊢ ∑ a ∈ range nAll, ∑ b ∈ range nAll, ∑ k ∈ range (2 * spin a + 1), ∑ l ∈ range (2 * spin b + 1), ∑ J ∈ range (spin a + spin b + 1), (∑ e ∈ range nAll, ∑ f ∈ range nAll, if Tri (spin e) (spin f) J then x a b e f J * x a b e f J else 0) * chanT J (spin a) (spin b) (spin a) (spin b) k l k l = …
  refine sum_congr rfl fun a _ => sum_congr rfl fun b _ => ?_
  --> a : ℕ;  x✝¹ : a ∈ range nAll;  b : ℕ;  x✝ : b ∈ range nAll
  --> ⊢ ∑ k ∈ range (2 * spin a + 1), ∑ l ∈ range (2 * spin b + 1), ∑ J ∈ range (spin a + spin b + 1), (∑ e ∈ range nAll, ∑ f ∈ range nAll, if Tri (spin e) (spin f) J then x a b e f J * x a b e f J else 0) * chanT J (spin a) (spin b) (spin a) (spin b) k l k l = ∑ c ∈ range nAll, ∑ d ∈ range nAll, ∑ J ∈ range (spin a + spin b + 1), if Adm a b c d J then (2 * ↑J + 1) * x a b c d J ^ 2 else 0
  rw [sum_comm_cycle, sum_comm_cycle (s := range nAll)]; refine sum_congr rfl fun J _ => ?_
  --> J : ℕ;  x✝ : J ∈ range (spin a + spin b + 1)
  --> ⊢ ∑ x_1 ∈ range (2 * spin a + 1), ∑ y ∈ range (2 * spin b + 1), … * chanT J (spin a) (spin b) (spin a) (spin b) x_1 y x_1 y = ∑ x_1 ∈ range nAll, ∑ y ∈ range nAll, if Adm a b x_1 y J then (2 * ↑J + 1) * x a b x_1 y J ^ 2 else 0
  simp only [← Finset.mul_sum, chanT_trace, Adm]
  --> ⊢ (… * if Tri (spin a) (spin b) J then 2 * ↑J + 1 else 0) = ∑ x_1 ∈ range nAll, ∑ y ∈ range nAll, if Tri (spin a) (spin b) J ∧ Tri (spin x_1) (spin y) J then (2 * ↑J + 1) * x a b x_1 y J ^ 2 else 0
  split <;> simp [*, Finset.sum_mul, sq, mul_comm (2 * (J : ℝ) + 1)]

theorem toTen_dummy (x : Red) (a b c : Ix) : toTen x (a, i0) (b, c)
    = x a.id 0 b.id c.id (spin a.id) * (√(2 * spin a.id + 1) * cg (spin b.id) (spin c.id) (spin a.id) b.m c.m a.m) := by
  rw [toTen, of_apply, sum_eq_single_of_mem (spin a.id) (by simp) fun J _ h => by rw [chanT_of_not, mul_zero]; simp [Tri]; /-> J : ℕ;  x✝ : J ∈ range (spin (a, i0).1.id + spin (a, i0).2.id + 1);  h : J ≠ spin a.id  ⊢ spin a.id ≤ J → J ≤ spin a.id → spin b.id ≤ spin c.id + J → spin c.id ≤ spin b.id + J → spin b.id + spin c.id < J -/ omega]
  --> ⊢ x (a, i0).1.id (a, i0).2.id (b, c).1.id (b, c).2.id (spin a.id) * chanT (spin a.id) (spin (a, i0).1.id) (spin (a, i0).2.id) (spin (b, c).1.id) (spin (b, c).2.id) (a, i0).1.m (a, i0).2.m (b, c).1.m (b, c).2.m = …
  simp [chanT, cg_dummy, Nat.le_of_lt_succ a.m_lt, ← mul_assoc (2 * _ + 1 : ℝ), ← div_eq_mul_inv]

end
end Kag

end

section -- VM.Dag


/-! The meaning of expressions. Owner: lead. The interface is the last part of the file. -/
namespace Kag
open Finset Numerics Matrix
noncomputable section
set_option maxHeartbeats 400000

def leafRed (k : ℕ) : Red := fun a b c d J =>
  if k = 0 then (if a = c then 1 else 0) else if k = 1 then (if fuseL a = c ∧ fuseR a = d then 1 else 0)
  else if k < 4 then 1 else (leafInt k a b c d J - 2 ^ 62) / 2 ^ leafExp k

def leafT (k : ℕ) : Ten := maskT (InBox (leafSupp k)) (toTen (leafRed k))

namespace VM

def ent (X : Ten) (e : ℕ → Ix) : ℝ := X (e 0, e 1) (e 2, e 3)
theorem ent_ext {X Y : Ten} (h : ∀ e, ent X e = ent Y e) : X = Y := Matrix.ext fun r c => h (legOf r c)
@[simp] theorem ent_zero (e : ℕ → Ix) : ent 0 e = 0 := rfl
@[simp] theorem ent_add (X Y : Ten) (e : ℕ → Ix) : ent (X + Y) e = ent X e + ent Y e := rfl
@[simp] theorem ent_sub (X Y : Ten) (e : ℕ → Ix) : ent (X - Y) e = ent X e - ent Y e := rfl
@[simp] theorem ent_neg (X : Ten) (e : ℕ → Ix) : ent (-X) e = -ent X e := rfl
@[simp] theorem ent_smul (t : ℝ) (X : Ten) (e : ℕ → Ix) : ent (t • X) e = t * ent X e := rfl
@[simp] theorem ent_perm (p : ℕ) (X : Ten) (e : ℕ → Ix) : ent (permT p X) e = ent X fun g => e (permLeg p g) := by
  have (g : ℕ) : legOf (e 0, e 1) (e 2, e 3) (permLeg p g) = e (permLeg p g) := by
    have : permLeg p g < 4 := by unfold permLeg; /-> ⊢ (if g = 0 then p % 4 else if g = 1 then p / 4 % 4 else if g = 2 then p / 16 % 4 else p / 64 % 4) < 4 -/ split_ifs <;> omega
    interval_cases permLeg p g <;> rfl
  simp only [ent, permT, of_apply, this]
open Classical in
@[simp] theorem ent_mask (P : ℕ → ℕ → ℕ → ℕ → Prop) (X : Ten) (e : ℕ → Ix) :
    ent (maskT P X) e = if P (e 0).id (e 1).id (e 2).id (e 3).id then ent X e else 0 := rfl

theorem leg_lt (p g : ℕ) : permLeg p g < 4 := by unfold permLeg; split_ifs <;> omega
theorem all4 {P : ℕ → Prop} : (∀ g < 4, P g) ↔ P 0 ∧ P 1 ∧ P 2 ∧ P 3 := by
  simp only [Nat.forall_lt_succ_right, Nat.not_lt_zero, false_imp_iff, implies_true, true_and, and_assoc]
theorem inBox_iff {u : ℕ → ℕ} {e : ℕ → Ix} : InBox u (e 0).id (e 1).id (e 2).id (e 3).id ↔ ∀ g < 4, InSpan (u g) (e g).id := by
  rw [all4]; /-> ⊢ … ↔ InSpan (u 0) (e 0).id ∧ InSpan (u 1) (e 1).id ∧ InSpan (u 2) (e 2).id ∧ InSpan (u 3) (e 3).id -/ rfl

theorem ite1 {P : Prop} [Decidable P] : (if P then 1 else 0) = 1 ↔ P := by simp
def Onto (p : ℕ) : Prop := ∀ g < 4, ∃ h < 4, permLeg p h = g
theorem onto_of_ok {p : ℕ} (h : permOK p = 1) : Onto p := by
  have : ∀ a b c d g : Fin 4, 2 ^ a.1 + 2 ^ b.1 + 2 ^ c.1 + 2 ^ d.1 = 15 → a.1 = g ∨ b.1 = g ∨ c.1 = g ∨ d.1 = g := by decide
  rw [permOK, ite1] at h
  --> h : p < 256 ∧ 2 ^ permLeg p 0 + 2 ^ permLeg p 1 + 2 ^ permLeg p 2 + 2 ^ permLeg p 3 = 15
  intro g hg
  --> g : ℕ;  hg : g < 4  ⊢ ∃ h < 4, permLeg p h = g
  rcases this ⟨_, leg_lt p 0⟩ ⟨_, leg_lt p 1⟩ ⟨_, leg_lt p 2⟩ ⟨_, leg_lt p 3⟩ ⟨g, hg⟩ h.2 with h | h | h | h <;> exact ⟨_, by decide, h⟩

def Supp (u : ℕ → ℕ) (X : Ten) : Prop := ∀ e, ent X e ≠ 0 → ∀ g < 4, InSpan (u g) (e g).id
theorem Supp.box {u : ℕ → ℕ} {X : Ten} (h : Supp u X) {r s : Ix × Ix} (e : X r s ≠ 0) : InBox u r.1.id r.2.id s.1.id s.2.id :=
  inBox_iff.2 (h (legOf r s) e)

def opT (k p : ℕ) (X Y : Ten) : Ten :=
  if k = 0 then leafT p else if k = 1 then X + Y else if k = 2 then X * Yᵀ else if k = 3 then (if permOK p = 1 then permT p X else 0)
  else if k = 4 then maskT (fun a b c d => InSpan (p / 4) (legOf (a, b) (c, d) (p % 4))) X
  else if k = 5 then maskT (InPar p) X else if k = 6 then -X else cst p • X

theorem ent_cut (p : ℕ) (X Y : Ten) (e : ℕ → Ix) : ent (opT 4 p X Y) e = if InSpan (p / 4) (e (p % 4)).id then ent X e else 0 := by
  have : p % 4 < 4 := by omega
  unfold opT; /-> ⊢ ent (if 4 = 0 then leafT p else if 4 = 1 then X + Y else if 4 = 2 then X * Yᵀ else if 4 = 3 then if permOK p = 1 then permT p X else 0 else if 4 = 4 then maskT (fun a b c d => InSpan (p / 4) (legOf (a, b) (c, d) (p % 4))) X else if 4 = 5 then maskT (InPar p) X else if 4 = 6 then -X else cst p • X) e = … -/ interval_cases p % 4 <;> simp

def dec (x : ℕ) : ℕ × ℕ × ℕ :=
  if x < nNode then (nodeOp x, nodeArg 0 x, nodeArg 1 x) else (x - (2 ^ 64 + nNode)).unpair.map id Nat.unpair
end VM
open VM

@[irreducible] def den (x : ℕ) : Ten :=
  if _h : (dec x).2.1 < x ∧ (dec x).2.2 < x then opT ((dec x).1 % 8) ((dec x).1 / 8) (den (dec x).2.1) (den (dec x).2.2) else 0

@[simp] theorem den_zero : den 0 = 0 := by rw [den]; /-> ⊢ (if _h : (dec 0).2.1 < 0 ∧ (dec 0).2.2 < 0 then opT ((dec 0).1 % 8) ((dec 0).1 / 8) (den (dec 0).2.1) (den (dec 0).2.2) else 0) = 0 -/ simp

namespace VM
theorem den_node {x : ℕ} (h : x < nNode) (h0 : nodeArg 0 x < x) (h1 : nodeArg 1 x < x) :
    den x = opT (nodeOp x % 8) (nodeOp x / 8) (den (nodeArg 0 x)) (den (nodeArg 1 x)) := by
  rw [den]; /-> ⊢ (if _h : (dec x).2.1 < x ∧ (dec x).2.2 < x then opT ((dec x).1 % 8) ((dec x).1 / 8) (den (dec x).2.1) (den (dec x).2.2) else 0) = … -/ simp [dec, h, h0, h1]

theorem den_mk (o a b : ℕ) : den (mkNode o a b) = opT (o % 8) (o / 8) (den a) (den b) := by
  rw [mkNode]
  generalize dagFind 100 _ _ _ _ _ _ = y
  --> y : ℕ
  --> ⊢ den (if y < nNode ∧ a < y ∧ b < y ∧ nodeOp y = o ∧ nodeArg 0 y = a ∧ nodeArg 1 y = b then y else 2 ^ 64 + nNode + dagPair o (dagPair a b)) = opT (o % 8) (o / 8) (den a) (den b)
  split_ifs with h
  --> h : y < nNode ∧ a < y ∧ b < y ∧ nodeOp y = o ∧ nodeArg 0 y = a ∧ nodeArg 1 y = b
  --> ⊢ den y = opT (o % 8) (o / 8) (den a) (den b)
  · obtain ⟨h, h0, h1, rfl, rfl, rfl⟩ := h; /-> h : y < nNode;  h0 : nodeArg 0 y < y;  h1 : nodeArg 1 y < y  ⊢ den y = opT (nodeOp y % 8) (nodeOp y / 8) (den (nodeArg 0 y)) (den (nodeArg 1 y)) -/ exact den_node h h0 h1
  --> h : ¬(y < nNode ∧ a < y ∧ b < y ∧ nodeOp y = o ∧ nodeArg 0 y = a ∧ nodeArg 1 y = b)
  --> ⊢ den (2 ^ 64 + nNode + dagPair o (dagPair a b)) = opT (o % 8) (o / 8) (den a) (den b)
  · have e a b : dagPair a b = Nat.pair a b := by rw [dagPair]; /-> ⊢ (if a < b then b * b + a else a * a + a + b) = Nat.pair a b -/ rfl
    have : dec (2 ^ 64 + nNode + Nat.pair o (Nat.pair a b)) = (o, a, b) := by
      rw [dec, if_neg (by omega), Nat.add_sub_cancel_left]; /-> ⊢ Prod.map id Nat.unpair (Nat.unpair (Nat.pair o (Nat.pair a b))) = (o, a, b) -/ simp
    have h1 := Nat.right_le_pair o (Nat.pair a b); have h2 := Nat.left_le_pair a b; have h3 := Nat.right_le_pair a b
    --> h1 : Nat.pair a b ≤ Nat.pair o (Nat.pair a b);  h2 : a ≤ Nat.pair a b;  h3 : b ≤ Nat.pair a b
    rw [e, e, den, this, dif_pos (by dsimp only; /-> ⊢ a < 2 ^ 64 + nNode + Nat.pair o (Nat.pair a b) ∧ b < 2 ^ 64 + nNode + Nat.pair o (Nat.pair a b) -/ omega)]

theorem den_mk' (k p a b : ℕ) (h : k < 8 := by decide) : den (mkNode (k + 8 * p) a b) = opT k p (den a) (den b) := by
  rw [den_mk]; /-> ⊢ opT ((k + 8 * p) % 8) ((k + 8 * p) / 8) (den a) (den b) = opT k p (den a) (den b) -/ congr 1 <;> omega

def suppOp (k p : ℕ) (u v : ℕ → ℕ) (g : ℕ) : ℕ :=
  let u := u (if k ≠ 3 then g else if permLeg p 0 = g then 0 else if permLeg p 1 = g then 1 else if permLeg p 2 = g then 2 else 3)
  let v := v (if k = 2 then g - 2 else g)
  if k = 0 then leafSupp p g else if k = 1 then
    if spanHi u ≤ spanLo u then v else if spanHi v ≤ spanLo v then u else span (min (spanLo u) (spanLo v)) (max (spanHi u) (spanHi v))
  else if k = 2 ∧ 2 ≤ g then v else if k = 4 ∧ p % 4 = g then meet u (p / 4) else u

theorem Supp.op {u v : ℕ → ℕ} {X Y : Ten} (hX : Supp u X) (hY : Supp v Y) {k : ℕ} (hk : k < 8) (p : ℕ) :
    Supp (suppOp k p u v) (opT k p X Y) := by
  intro e h g hg
  --> e : ℕ → Ix;  h : ent (opT k p X Y) e ≠ 0;  g : ℕ;  hg : g < 4  ⊢ InSpan (suppOp k p u v g) (e g).id
  have hx := (hX e · g hg)
  --> hx : ent X e ≠ 0 → InSpan (u g) (e g).id
  obtain rfl | h4 := eq_or_ne k 4
  --> hk : 4 < 8;  h : ent (opT 4 p X Y) e ≠ 0  ⊢ InSpan (suppOp 4 p u v g) (e g).id
  · simp [ent_cut, suppOp] at h ⊢; /-> h : InSpan (p / 4) (e (p % 4)).id ∧ ¬ent X e = 0  ⊢ InSpan (if p % 4 = g then meet (u g) (p / 4) else u g) (e g).id -/ split_ifs with c <;> simp_all
  --> h4 : k ≠ 4
  interval_cases k <;> simp [opT, suppOp] at h h4 ⊢
  --> hk : 0 < 8;  h : ¬ent (leafT p) e = 0;  h4 : True  ⊢ InSpan (leafSupp p g) (e g).id
  · simp [leafT] at h; /-> h : InBox (leafSupp p) (e 0).id (e 1).id (e 2).id (e 3).id ∧ ¬ent (toTen (leafRed p)) e = 0 -/ exact inBox_iff.1 h.1 g hg
  --> hk : 1 < 8;  h : ¬ent X e + ent Y e = 0;  h4 : True
  --> ⊢ InSpan (if spanHi (u g) ≤ spanLo (u g) then v g else if spanHi (v g) ≤ spanLo (v g) then u g else span (min (spanLo (u g)) (spanLo (v g))) (max (spanHi (u g)) (spanHi (v g)))) (e g).id
  · have : InSpan (u g) (e g).id ∨ InSpan (v g) (e g).id := .imp hx (hY e · g hg) (by contrapose! h; /-> h : ent X e = 0 ∧ ent Y e = 0  ⊢ ent X e + ent Y e = 0 -/ simp [h])
    have l := this.elim (·.lt) (·.lt)
    --> l : (e g).id < 65535
    split_ifs <;> (try rw [inSpan_span]) <;> unfold InSpan at * <;> omega
  --> hk : 2 < 8;  h : ¬ent (X * Yᵀ) e = 0;  h4 : True
  --> ⊢ InSpan (if 2 ≤ g then v (g - 2) else u g) (e g).id
  · obtain ⟨s, -, h⟩ := exists_ne_zero_of_sum_ne_zero h
    --> s : Ix × Ix;  h : (fun j => X (e 0, e 1) j) s * (fun j => Yᵀ j (e 2, e 3)) s ≠ 0
    have h1 := hX.box (left_ne_zero_of_mul h); have h2 := hY.box (right_ne_zero_of_mul h)
    --> h1 : InBox u (e 0, e 1).1.id (e 0, e 1).2.id s.1.id s.2.id
    --> h2 : InBox v (e 2, e 3).1.id (e 2, e 3).2.id s.1.id s.2.id
    interval_cases g; /-> hg : 0 < 4;  hx : ent X e ≠ 0 → InSpan (u 0) (e 0).id  ⊢ InSpan (if 2 ≤ 0 then v (0 - 2) else u 0) (e 0).id -/ exacts [h1.1, h1.2.1, h2.1, h2.2.1]
  --> hk : 3 < 8;  h : ¬ent (if permOK p = 1 then permT p X else 0) e = 0;  h4 : True
  --> ⊢ InSpan (u (if permLeg p 0 = g then 0 else if permLeg p 1 = g then 1 else if permLeg p 2 = g then 2 else 3)) (e g).id
  · split_ifs at h with o <;> simp at h
    --> o : permOK p = 1;  h : ¬(ent X fun g => e (permLeg p g)) = 0
    obtain ⟨i, hi, rfl⟩ := onto_of_ok o g hg
    --> i : ℕ;  hi : i < 4;  hg : permLeg p i < 4
    --> hx : ent X e ≠ 0 → InSpan (u (permLeg p i)) (e (permLeg p i)).id
    --> ⊢ InSpan (u (if permLeg p 0 = permLeg p i then 0 else if permLeg p 1 = permLeg p i then 1 else if permLeg p 2 = permLeg p i then 2 else 3)) (e (permLeg p i)).id
    have := all4.1 (hX _ h)
    --> this : InSpan (u 0) (e (permLeg p 0)).id ∧ InSpan (u 1) (e (permLeg p 1)).id ∧ InSpan (u 2) (e (permLeg p 2)).id ∧ InSpan (u 3) (e (permLeg p 3)).id
    split_ifs with c c c
    --> c : permLeg p 0 = permLeg p i  ⊢ InSpan (u 0) (e (permLeg p i)).id
    exacts [c ▸ this.1, c ▸ this.2.1, c ▸ this.2.2.1, by interval_cases i <;> first | contradiction | exact this.2.2.2]
  --> hk : 5 < 8;  h : InPar p (e 0).id (e 1).id (e 2).id (e 3).id ∧ ¬ent X e = 0;  h4 : True
  --> ⊢ InSpan (u g) (e g).id
  exacts [hx h.2, hx h, hx h.2]

theorem supp_den (x : ℕ) : Supp (supp x) (den x) := by
  induction x using Nat.strong_induction_on with | _ x ih
  --> ih : ∀ m < x, Supp (supp m) (den m)
  intro e he g hg
  --> e : ℕ → Ix;  he : ent (den x) e ≠ 0;  g : ℕ;  hg : g < 4  ⊢ InSpan (supp x g) (e g).id
  rw [den] at he
  --> he : ent (if _h : (dec x).2.1 < x ∧ (dec x).2.2 < x then opT ((dec x).1 % 8) ((dec x).1 / 8) (den (dec x).2.1) (den (dec x).2.2) else 0) e ≠ 0
  split_ifs at he with h
  swap; /-> h : ¬((dec x).2.1 < x ∧ (dec x).2.2 < x);  he : ent 0 e ≠ 0 -/ · simp at he
  --> h : (dec x).2.1 < x ∧ (dec x).2.2 < x
  --> he : ent (opT ((dec x).1 % 8) ((dec x).1 / 8) (den (dec x).2.1) (den (dec x).2.2)) e ≠ 0
  have := (ih _ h.1).op (ih _ h.2) (by omega) _ e he g hg
  --> this : InSpan (suppOp ((dec x).1 % 8) ((dec x).1 / 8) (supp (dec x).2.1) (supp (dec x).2.2) g) (e g).id
  rw [supp, if_neg (by omega)]
  by_cases l : x < nNode
  --> l : x < nNode  ⊢ (long)
  · simp only [dec, l, if_true] at h this
    --> h : nodeArg 0 x < x ∧ nodeArg 1 x < x
    --> this : InSpan (suppOp (nodeOp x % 8) (nodeOp x / 8) (supp (nodeArg 0 x)) (supp (nodeArg 1 x)) g) (e g).id
    --> ⊢ (long)
    simp only [h, if_true, not_le.2 l, if_false]; exact this
  --> l : ¬x < nNode  ⊢ (long)
  · rw [if_pos (by omega)]; /-> ⊢ InSpan 65535 (e g).id -/ exact inSpan_all.2 this.lt
end VM

theorem den_leaf (k : ℕ) : den (leaf k) = leafT k := by simp [leaf, den_mk, opT]
@[simp] theorem den_add (x y : ℕ) : den (add x y) = den x + den y := by rw [Numerics.add]; /-> ⊢ den (if x = 0 then y else if y = 0 then x else mkNode 1 x y) = den x + den y -/ split_ifs <;> simp [den_mk, opT, *]
@[simp] theorem den_neg (x : ℕ) : den (neg x) = -den x := by rw [Numerics.neg]; /-> ⊢ den (if x = 0 then 0 else mkNode 6 x 0) = -den x -/ split_ifs <;> simp [den_mk, opT, *]
@[simp] theorem den_scale (k x : ℕ) : den (scale k x) = cst k • den x := by rw [scale]; /-> ⊢ den (if x = 0 then 0 else mkNode (7 + 8 * k) x 0) = cst k • den x -/ split_ifs <;> simp [den_mk' 7, opT, *]
@[simp] theorem den_mulT (x y : ℕ) : den (mulT x y) = den x * (den y)ᵀ := by
  rw [mulT]; split_ifs with h
  --> h : x = 0 ∨ y = 0  ⊢ den 0 = den x * (den y)ᵀ
  · rcases h with h | h <;> simp [h]
  --> h : ¬(x = 0 ∨ y = 0)  ⊢ den (mkNode 2 x y) = den x * (den y)ᵀ
  · simp [den_mk, opT]
/-- For literal arguments, `simp` discharges the side condition. -/
@[simp] theorem den_perm (x : ℕ) {a b c d : ℕ} (h : 2 ^ a + 2 ^ b + 2 ^ c + 2 ^ d = 15) (r s : Ix × Ix) :
    den (perm x a b c d) r s = den x (legOf r s a, legOf r s b) (legOf r s c, legOf r s d) := by
  rw [perm]; split_ifs with e
  --> e : x = 0  ⊢ den 0 r s = den x (legOf r s a, legOf r s b) (legOf r s c, legOf r s d)
  · simp [e]
  --> e : ¬x = 0  ⊢ den (mkNode (3 + 8 * (a + 4 * b + 16 * c + 64 * d)) x 0) r s = …
  have l a (h : 2 ^ a < 2 ^ 4) : a < 4 := (Nat.pow_lt_pow_iff_right one_lt_two).1 h
  have := l a; have := l b; have := l c; have := l d
  --> this✝² : 2 ^ a < 2 ^ 4 → a < 4;  this✝¹ : 2 ^ b < 2 ^ 4 → b < 4;  this✝ : 2 ^ c < 2 ^ 4 → c < 4
  --> this : 2 ^ d < 2 ^ 4 → d < 4
  generalize hp : a + 4 * b + 16 * c + 64 * d = p
  --> p : ℕ;  hp : a + 4 * b + 16 * c + 64 * d = p
  --> ⊢ den (mkNode (3 + 8 * p) x 0) r s = den x (legOf r s a, legOf r s b) (legOf r s c, legOf r s d)
  have : p < 256 ∧ permLeg p 0 = a ∧ permLeg p 1 = b ∧ permLeg p 2 = c ∧ permLeg p 3 = d := by
    simp [permLeg]; generalize 2 ^ a = a', 2 ^ b = b', 2 ^ c = c', 2 ^ d = d' at *; /-> a' b' c' d' : ℕ;  h : a' + b' + c' + d' = 15;  this✝² : a' < 2 ^ 4 → a < 4;  this✝¹ : b' < 2 ^ 4 → b < 4;  this✝ : c' < 2 ^ 4 → c < 4;  this : d' < 2 ^ 4 → d < 4  ⊢ p < 256 ∧ p % 4 = a ∧ p / 4 % 4 = b ∧ p / 16 % 4 = c ∧ p / 64 % 4 = d -/ omega
  simp [den_mk' 3, opT, permOK, permT, this, h]
@[simp] theorem den_cut (x g u : ℕ) (r s : Ix × Ix) :
    den (cut x g u) r s = if InSpan u (legOf r s (g % 4)).id then den x r s else 0 := by
  have : den x r s = 0 ∨ _ := or_iff_not_imp_left.2 (supp_den x (legOf r s) · (g % 4) (by omega))
  --> this : den x r s = 0 ∨ InSpan (supp x (g % 4)) (legOf r s (g % 4)).id
  have m := @inSpan_meet (supp x (g % 4)) u (legOf r s (g % 4)).id
  --> m : InSpan (meet (supp x (g % 4)) u) (legOf r s (g % 4)).id ↔ InSpan (supp x (g % 4)) (legOf r s (g % 4)).id ∧ InSpan u (legOf r s (g % 4)).id
  rw [cut]; split
  --> h✝ : spanHi (meet (supp x (g % 4)) u) ≤ spanLo (meet (supp x (g % 4)) u)
  --> ⊢ den 0 r s = if InSpan u (legOf r s (g % 4)).id then den x r s else 0
  next h => rw [den_zero, eq_comm]; refine ite_eq_right_iff.2 fun i => this.resolve_right fun j => ?_; have := m.2 ⟨j, i⟩; unfold InSpan at this; /-> h : spanHi (meet (supp x (g % 4)) u) ≤ spanLo (meet (supp x (g % 4)) u);  i : InSpan u (legOf r s (g % 4)).id;  j : InSpan (supp x (g % 4)) (legOf r s (g % 4)).id;  this : spanLo (meet (supp x (g % 4)) u) ≤ (legOf r s (g % 4)).id ∧ (legOf r s (g % 4)).id < spanHi (meet (supp x (g % 4)) u)  ⊢ False -/ omega
  --> h✝ : ¬spanHi (meet (supp x (g % 4)) u) ≤ spanLo (meet (supp x (g % 4)) u)
  --> ⊢ den (if meet (supp x (g % 4)) u = supp x (g % 4) then x else mkNode (4 + 8 * (g % 4 + 4 * u)) x 0) r s = …
  split
  --> h✝ : meet (supp x (g % 4)) u = supp x (g % 4)
  --> ⊢ den x r s = if InSpan u (legOf r s (g % 4)).id then den x r s else 0
  next h => rw [h] at m; /-> m : … ↔ InSpan (supp x (g % 4)) (legOf r s (g % 4)).id ∧ InSpan u (legOf r s (g % 4)).id;  h : meet (supp x (g % 4)) u = supp x (g % 4) -/ exact (ite_eq_left_iff.2 fun i => (this.resolve_right fun j => i (m.1 j).2).symm).symm
  --> h✝ : ¬meet (supp x (g % 4)) u = supp x (g % 4)
  --> ⊢ den (mkNode (4 + 8 * (g % 4 + 4 * u)) x 0) r s = if InSpan u (legOf r s (g % 4)).id then den x r s else 0
  rw [den_mk' 4]
  --> ⊢ opT 4 (g % 4 + 4 * u) (den x) (den 0) r s = if InSpan u (legOf r s (g % 4)).id then den x r s else 0
  refine (ent_cut _ _ _ (legOf r s)).trans (if_congr ?_ rfl rfl)
  --> ⊢ InSpan ((g % 4 + 4 * u) / 4) (legOf r s ((g % 4 + 4 * u) % 4)).id ↔ InSpan u (legOf r s (g % 4)).id
  rw [show (g % 4 + 4 * u) / 4 = u by omega, show (g % 4 + 4 * u) % 4 = g % 4 by omega]
@[simp] theorem den_keep (x p : ℕ) (r s : Ix × Ix) :
    den (keep x p) r s = if InPar p r.1.id r.2.id s.1.id s.2.id then den x r s else 0 := by
  rw [keep]; /-> ⊢ den (if x = 0 then 0 else mkNode (5 + 8 * p) x 0) r s = … -/ split <;> simp [den_mk' 5, opT, maskT, *]
theorem den_supp {x : ℕ} {r s : Ix × Ix} (h : den x r s ≠ 0) : InBox (supp x) r.1.id r.2.id s.1.id s.2.id := (supp_den x).box h

/-- What the VM proves. Drivers take this as a hypothesis. -/
def Claims : Prop := ∀ x p, p ≠ 1 → sch p (den x) ≤ nrm x p

end
end Kag

end

section -- VM.Ops



/-! The meaning of the derived operations. -/
namespace Kag
open Finset Numerics Matrix Kronecker
noncomputable section

def den3 (x : ℕ) : T3 Ix := of fun a s => den x (a, i0) s
def den2 (x : ℕ) : Matrix Ix Ix ℝ := of fun a b => den x (a, i0) (b, i0)
def den0 (x : ℕ) : ℝ := den x (i0, i0) (i0, i0)

variable (x y k u v w z : ℕ) (a b c d : Ix)

@[simp] theorem den_sub : den (sub x y) = den x - den y := by simp [Numerics.sub, sub_eq_add_neg]
@[simp] theorem den_tp : den (tp x) = (den x)ᵀ := by ext; /-> i✝ j✝ : Ix × Ix  ⊢ den (tp x) i✝ j✝ = (den x)ᵀ i✝ j✝ -/ simp [tp]
@[simp] theorem den_mul : den (mul x y) = den x * den y := by simp [mul]
theorem den_mm_apply (r s : Ix × Ix) : den (mm x y) r s = ∑ b, den x r (b, i0) * den y (b, i0) s := by
  simp [mm, Matrix.mul_apply, Fintype.sum_prod_type, Ix.id_eq_zero]
@[simp] theorem den_join : den (join x y) = (den3 x)ᵀ * den3 y := by ext; rw [join, den_mm_apply, den_tp]; /-> i✝ j✝ : Ix × Ix  ⊢ ∑ b, (den x)ᵀ i✝ (b, i0) * den y (b, i0) j✝ = ((den3 x)ᵀ * den3 y) i✝ j✝ -/ rfl
@[simp] theorem den_kron : den (kron x y) = den2 x ⊗ₖ den2 y := by
  ext; /-> i✝ j✝ : Ix × Ix  ⊢ den (kron x y) i✝ j✝ = kroneckerMap (fun x1 x2 => x1 * x2) (den2 x) (den2 y) i✝ j✝ -/ simp [kron, swap02, den3, den2, Matrix.mul_apply, Ix.id_eq_zero]
theorem den_cut4 : den (cut4 x u v w z) =
    blk (fun r => InSpan u r.1.id ∧ InSpan v r.2.id) (fun s => InSpan w s.1.id ∧ InSpan z s.2.id) (den x) := by
  ext; /-> i✝ j✝ : Ix × Ix  ⊢ den (cut4 x u v w z) i✝ j✝ = blk … … (den x) i✝ j✝ -/ simp [cut4, blk_apply, ← ite_and, and_comm, and_left_comm, and_assoc]

@[simp] theorem den3_zero : den3 0 = 0 := by rw [den3, den_zero]; /-> ⊢ (of fun a s => 0 (a, i0) s) = 0 -/ rfl
@[simp] theorem den3_add : den3 (add x y) = den3 x + den3 y := by rw [den3, den_add]; /-> ⊢ (of fun a s => (den x + den y) (a, i0) s) = den3 x + den3 y -/ rfl
@[simp] theorem den3_neg : den3 (neg x) = -den3 x := by rw [den3, den_neg]; /-> ⊢ (of fun a s => (-den x) (a, i0) s) = -den3 x -/ rfl
@[simp] theorem den3_sub : den3 (sub x y) = den3 x - den3 y := by rw [den3, den_sub]; /-> ⊢ (of fun a s => (den x - den y) (a, i0) s) = den3 x - den3 y -/ rfl
@[simp] theorem den3_scale : den3 (scale k x) = cst k • den3 x := by rw [den3, den_scale]; /-> ⊢ (of fun a s => (cst k • den x) (a, i0) s) = cst k • den3 x -/ rfl
@[simp] theorem den3_mulT : den3 (mulT x y) = den3 x * (den y)ᵀ := by rw [den3, den_mulT]; /-> ⊢ (of fun a s => (den x * (den y)ᵀ) (a, i0) s) = den3 x * (den y)ᵀ -/ rfl
@[simp] theorem den3_mul : den3 (mul x y) = den3 x * den y := by simp [mul]
@[simp] theorem den3_mm : den3 (mm x y) = den2 x * den3 y := by ext; /-> i✝ : Ix;  j✝ : Ix × Ix  ⊢ den3 (mm x y) i✝ j✝ = (den2 x * den3 y) i✝ j✝ -/ exact den_mm_apply ..
@[simp] theorem den3_swap01 : den3 (swap01 x) a (b, c) = den3 x b (a, c) := by simp [den3, swap01]
@[simp] theorem den3_swap12 : den3 (swap12 x) a (b, c) = den3 x a (c, b) := by simp [den3, swap12]
@[simp] theorem den3_swap02 : den3 (swap02 x) a (b, c) = den3 x c (b, a) := by simp [den3, swap02]
theorem den3_cut3 : den3 (cut3 x u v w) =
    blk (fun a => InSpan u a.id) (fun s => InSpan v s.1.id ∧ InSpan w s.2.id) (den3 x) := by
  ext; /-> i✝ : Ix;  j✝ : Ix × Ix  ⊢ den3 (cut3 x u v w) i✝ j✝ = blk (fun a => InSpan u a.id) … (den3 x) i✝ j✝ -/ simp [den3, cut3, den_cut4, blk_apply]
theorem den3_leaf_apply : den3 (leaf k) a (b, c) = if InBox (leafSupp k) a.id 0 b.id c.id
    then leafRed k a.id 0 b.id c.id (spin a.id) * (√(2 * spin a.id + 1) * cg (spin b.id) (spin c.id) (spin a.id) b.m c.m a.m) else 0 := by
  simp [den3, den_leaf, leafT, maskT, toTen_dummy]
theorem den3_fuse : den3 (fuse u v w) a (b, c) =
    if InSpan u a.id ∧ InSpan v b.id ∧ InSpan w c.id ∧ fuseL a.id = b.id ∧ fuseR a.id = c.id
    then √(2 * spin a.id + 1) * cg (spin b.id) (spin c.id) (spin a.id) b.m c.m a.m else 0 := by
  rw [fuse, den3_cut3, blk_apply, den3_leaf_apply]
  --> ⊢ (if InSpan u a.id ∧ InSpan v (b, c).1.id ∧ InSpan w (b, c).2.id then if InBox (leafSupp 1) a.id 0 b.id c.id then leafRed 1 a.id 0 b.id c.id (spin a.id) * (√(2 * ↑(spin a.id) + 1) * …) else 0 else 0) = if InSpan u a.id ∧ InSpan v b.id ∧ InSpan w c.id ∧ fuseL a.id = b.id ∧ fuseR a.id = c.id then √(2 * ↑(spin a.id) + 1) * cg (spin b.id) (spin c.id) (spin a.id) b.m c.m a.m else 0
  split
  --> h✝ : InSpan u a.id ∧ InSpan v (b, c).1.id ∧ InSpan w (b, c).2.id
  --> ⊢ (if InBox (leafSupp 1) a.id 0 b.id c.id then … else 0) = …
  next h => simp [InBox, leafSupp, leafRed, inSpan_all, h, h.1.lt, h.2.1.lt, h.2.2.lt]
  --> h✝ : ¬(InSpan u a.id ∧ InSpan v (b, c).1.id ∧ InSpan w (b, c).2.id)
  --> ⊢ 0 = if InSpan u a.id ∧ InSpan v b.id ∧ InSpan w c.id ∧ fuseL a.id = b.id ∧ fuseR a.id = c.id then √(2 * ↑(spin a.id) + 1) * cg (spin b.id) (spin c.id) (spin a.id) b.m c.m a.m else 0
  next h => rw [if_neg fun e => h ⟨e.1, e.2.1, e.2.2.1⟩]
theorem fuse_mul_fuse {u v w : ℕ} (h : fuseOK u v w = 1) : (den3 (fuse u v w))ᵀ * den3 (fuse u v w) = proj v ⊗ₖ proj w := by
  ext ⟨b, c⟩ ⟨b', c'⟩
  --> b c b' c' : Ix
  --> ⊢ ((den3 (fuse u v w))ᵀ * den3 (fuse u v w)) (b, c) (b', c') = kroneckerMap (fun x1 x2 => x1 * x2) (proj v) (proj w) (b, c) (b', c')
  simp only [Matrix.mul_apply, transpose_apply, den3_fuse, kroneckerMap_apply, proj, diagonal_apply, ite_zero_mul_ite_zero, ← ite_and]
  by_cases H : InSpan v b.id ∧ InSpan w c.id ∧ b'.id = b.id ∧ c'.id = c.id
  swap; /-> H : ¬(InSpan v b.id ∧ InSpan w c.id ∧ b'.id = b.id ∧ c'.id = c.id)  ⊢ (long) -/ rw [sum_eq_zero fun a _ => if_neg (by grind), if_neg (by grind)]
  --> H : InSpan v b.id ∧ InSpan w c.id ∧ b'.id = b.id ∧ c'.id = c.id  ⊢ (long)
  trans ∑ J ∈ range (spin b.id + spin c.id + 1), chanT J (spin b.id) (spin c.id) (spin b.id) (spin c.id) b.m c.m b'.m c'.m
  swap; /-> ⊢ ∑ J ∈ range (spin b.id + spin c.id + 1), chanT J (spin b.id) (spin c.id) (spin b.id) (spin c.id) b.m c.m b'.m c'.m = if (b = b' ∧ InSpan v b.id) ∧ c = c' ∧ InSpan w c.id then 1 * 1 else 0 -/ simp [chanT_complete (Nat.le_of_lt_succ b.m_lt) (Nat.le_of_lt_succ c.m_lt), Ix.ext_iff, H, ← ite_and, and_comm]
  let S := (Ico (spanLo u) (spanHi u)).filter fun n => fuseL n = b.id ∧ fuseR n = c.id
  have mem (n : ℕ) : n ∈ S ↔ InSpan u n ∧ fuseL n = b.id ∧ fuseR n = c.id := by simp [S, InSpan]
  trans ∑ n ∈ S, chanT (spin n) (spin b.id) (spin c.id) (spin b.id) (spin c.id) b.m c.m b'.m c'.m
  · have := Ix.sum fun n m => if n ∈ S then (2 * spin n + 1) * (cg (spin b.id) (spin c.id) (spin n) b.m c.m m * cg (spin b.id) (spin c.id) (spin n) b'.m c'.m m) else 0
    --> this : (∑ i, if i.id ∈ S then (2 * ↑(spin i.id) + 1) * (cg (spin b.id) (spin c.id) (spin i.id) b.m c.m i.m * cg (spin b.id) (spin c.id) (spin i.id) b'.m c'.m i.m) else 0) = ∑ n ∈ range nAll, ∑ m ∈ range (2 * spin n + 1), if n ∈ S then (2 * ↑(spin n) + 1) * (cg (spin b.id) (spin c.id) (spin n) b.m c.m m * cg (spin b.id) (spin c.id) (spin n) b'.m c'.m m) else 0
    --> ⊢ (long)
    simp only [sum_ite_irrel, sum_const_zero, ← Finset.mul_sum, sum_ite_mem] at this
    --> this : … = ∑ i ∈ range nAll ∩ S, (2 * ↑(spin i) + 1) * ∑ i_1 ∈ range (2 * spin i + 1), cg (spin b.id) (spin c.id) (spin i) b.m c.m i_1 * cg (spin b.id) (spin c.id) (spin i) b'.m c'.m i_1
    --> ⊢ (long)
    rw [inter_eq_right.2 fun n hn => mem_range.2 (by have := ((mem n).1 hn).1.lt; have := le_nAll; omega)] at this
    --> this : … = ∑ i ∈ S, …  ⊢ (long)
    simpa (disch := positivity) only [H, mem, true_and, and_self, mul_mul_mul_comm √_ (cg ..), Real.mul_self_sqrt, chanT] using this
  --> ⊢ ∑ n ∈ S, chanT (spin n) (spin b.id) (spin c.id) (spin b.id) (spin c.id) b.m c.m b'.m c'.m = ∑ J ∈ range (spin b.id + spin c.id + 1), chanT J (spin b.id) (spin c.id) (spin b.id) (spin c.id) b.m c.m b'.m c'.m
  rw [← sum_filter_of_ne (p := (spin · ∈ range (spin b.id + spin c.id + 1))) fun n _ e => mem_range_succ_iff.2 (not_imp_comm.1 chanT_of_not e).1.2.2,
    ← sum_fiberwise_eq_sum_filter' S _ spin (chanT · _ _ _ _ b.m c.m b'.m c'.m)]
  --> ⊢ ∑ j ∈ range (spin b.id + spin c.id + 1), ∑ i ∈ S with spin i = j, chanT j (spin b.id) (spin c.id) (spin b.id) (spin c.id) b.m c.m b'.m c'.m = …
  refine sum_congr rfl fun J hJ => ?_
  --> J : ℕ;  hJ : J ∈ range (spin b.id + spin c.id + 1)
  --> ⊢ ∑ i ∈ S with spin i = J, … = chanT J (spin b.id) (spin c.id) (spin b.id) (spin c.id) b.m c.m b'.m c'.m
  by_cases T : Tri (spin b.id) (spin c.id) J
  swap; /-> T : ¬Tri (spin b.id) (spin c.id) J -/ simp [chanT_of_not (T ·.1)]
  --> T : Tri (spin b.id) (spin c.id) J
  obtain ⟨⟨b1, b2⟩, ⟨c1, c2⟩, -⟩ := H
  --> b1 : spanLo v ≤ b.id;  b2 : b.id < spanHi v;  c1 : spanLo w ≤ c.id;  c2 : c.id < spanHi w
  simp only [fuseOK, fuseMiss, show ∀ n : ℕ, 1 - n = 1 ↔ n = 0 by omega, sum_eq_zero_iff] at h
  --> h : ∀ i ∈ range (spanHi v - spanLo v), ∀ i_1 ∈ range (spanHi w - spanLo w), ∀ i_2 ∈ range (spin (spanLo v + i) + spin (spanLo w + i_1) + 1), (if i_2 + spin (spanLo v + i) < spin (spanLo w + i_1) ∨ i_2 + spin (spanLo w + i_1) < spin (spanLo v + i) ∨ fuseCount u (spanLo v + i) (spanLo w + i_1) i_2 = 1 then 0 else 1) = 0
  replace h := h (b.id - spanLo v) (mem_range.2 (by omega)) (c.id - spanLo w) (mem_range.2 (by omega))
  --> h : ∀ i ∈ range (spin (spanLo v + (b.id - spanLo v)) + spin (spanLo w + (c.id - spanLo w)) + 1), (if i + spin (spanLo v + (b.id - spanLo v)) < spin (spanLo w + (c.id - spanLo w)) ∨ i + spin (spanLo w + (c.id - spanLo w)) < spin (spanLo v + (b.id - spanLo v)) ∨ fuseCount u (spanLo v + (b.id - spanLo v)) (spanLo w + (c.id - spanLo w)) i = 1 then 0 else 1) = 0
  rw [Nat.add_sub_cancel' b1, Nat.add_sub_cancel' c1] at h
  --> h : ∀ i ∈ range (spin b.id + spin c.id + 1), (if i + spin b.id < spin c.id ∨ i + spin c.id < spin b.id ∨ fuseCount u b.id c.id i = 1 then 0 else 1) = 0
  replace h : fuseCount u b.id c.id J = 1 := by unfold Tri at T; specialize h J hJ; split_ifs at h; /-> T : spin b.id ≤ spin c.id + J ∧ spin c.id ≤ spin b.id + J ∧ J ≤ spin b.id + spin c.id;  h✝ : J + spin b.id < spin c.id ∨ J + spin c.id < spin b.id ∨ fuseCount u b.id c.id J = 1;  h : 0 = 0 -/ omega
  rw [sum_const, filter_filter, card_filter, sum_Ico_eq_sum_range]
  --> ⊢ (∑ k ∈ range (spanHi u - spanLo u), if (fuseL (spanLo u + k) = b.id ∧ fuseR (spanLo u + k) = c.id) ∧ spin (spanLo u + k) = J then 1 else 0) • … = …
  simp only [and_assoc, ← fuseCount.eq_1, h, one_smul]
/-- See `cg_one`. -/
theorem den3_eps : den3 (leaf 2) a (b, c) = if a.id = 1 ∧ b.id = 1 ∧ c.id = 1 then √3 * cg 1 1 1 a.m b.m c.m else 0 := by
  have e (n : ℕ) : InSpan 65538 n ↔ n = 1 := by rw [inSpan_iff]; /-> ⊢ 65538 / 65536 ≤ n ∧ n < 65538 % 65536 ↔ n = 1 -/ omega
  rw [den3_leaf_apply]
  --> ⊢ (if InBox (leafSupp 2) a.id 0 b.id c.id then leafRed 2 a.id 0 b.id c.id (spin a.id) * (√(2 * ↑(spin a.id) + 1) * cg (spin b.id) (spin c.id) (spin a.id) b.m c.m a.m) else 0) = …
  exact ite_congr (by simp [InBox, leafSupp, e]) (fun h => by norm_num [leafRed, h, cg_cyc 1 1 1 a.m b.m c.m]) fun _ => rfl

@[simp] theorem den2_zero : den2 0 = 0 := by rw [den2, den_zero]; rfl
@[simp] theorem den2_add : den2 (add x y) = den2 x + den2 y := by rw [den2, den_add]; rfl
@[simp] theorem den2_neg : den2 (neg x) = -den2 x := by rw [den2, den_neg]; rfl
@[simp] theorem den2_sub : den2 (sub x y) = den2 x - den2 y := by rw [den2, den_sub]; rfl
@[simp] theorem den2_scale : den2 (scale k x) = cst k • den2 x := by rw [den2, den_scale]; rfl
@[simp] theorem den2_mulT : den2 (mulT x y) = den3 x * (den3 y)ᵀ := by rw [den2, den_mulT]; /-> ⊢ (of fun a b => (den x * (den y)ᵀ) (a, i0) (b, i0)) = den3 x * (den3 y)ᵀ -/ rfl
@[simp] theorem den2_tp : den2 (tp x) = (den2 x)ᵀ := by rw [den2, den_tp]; /-> ⊢ (of fun a b => (den x)ᵀ (a, i0) (b, i0)) = (den2 x)ᵀ -/ rfl
@[simp] theorem den2_mm : den2 (mm x y) = den2 x * den2 y := by ext; exact den_mm_apply ..
theorem den2_cut2 : den2 (cut2 x u v) = proj u * den2 x * proj v := by
  rw [proj, proj, ← blk_eq_mul]; ext; /-> i✝ j✝ : Ix  ⊢ den2 (cut2 x u v) i✝ j✝ = blk (fun i => InSpan u i.id) (fun i => InSpan v i.id) (den2 x) i✝ j✝ -/ simp [den2, cut2, den_cut4, blk_apply]
@[simp] theorem den2_ident : den2 (ident u) = proj u := by
  ext a b
  --> a b : Ix  ⊢ den2 (ident u) a b = proj u a b
  rw [ident, den2_cut2, proj, ← blk_eq_mul, blk_apply, show den2 _ a b = _ from den3_leaf_apply 0 a b i0]
  --> ⊢ (if InSpan u a.id ∧ InSpan u b.id then if InBox (leafSupp 0) a.id 0 b.id i0.id then leafRed 0 a.id 0 b.id i0.id (spin a.id) * (√(2 * ↑(spin a.id) + 1) * cg (spin b.id) (spin i0.id) (spin a.id) b.m i0.m a.m) else 0 else 0) = diagonal (fun i => if InSpan u i.id then 1 else 0) a b
  by_cases h : InSpan u a.id <;> by_cases e : a.id = b.id <;> try (simp [diagonal_apply, Ix.ext_iff, leafRed, ↓h, ↓e]; done)
  --> h : InSpan u a.id;  e : a.id = b.id
  simp [InBox, leafSupp, leafRed, inSpan_all, ← e, h, h.lt, cg_dummy, diagonal_apply, Ix.ext_iff, e ▸ Nat.le_of_lt_succ b.m_lt, eq_comm (a := b.m)]
  --> ⊢ (if a.m = b.m then √(2 * ↑(spin a.id) + 1) * (√(2 * ↑(spin a.id) + 1))⁻¹ else 0) = if a.m = b.m then 1 else 0
  field_simp

@[simp] theorem den0_zero : den0 0 = 0 := by simp [den0]
@[simp] theorem den0_add : den0 (add x y) = den0 x + den0 y := by simp [den0]
@[simp] theorem den0_neg : den0 (neg x) = -den0 x := by simp [den0]
@[simp] theorem den0_sub : den0 (sub x y) = den0 x - den0 y := by simp [den0]
@[simp] theorem den0_scale : den0 (scale k x) = cst k * den0 x := by simp [den0]
@[simp] theorem den0_one : den0 (ident 1) = 1 := congr($(den2_ident 1) i0 i0).trans (by simp [proj])
@[simp] theorem den0_trc : den0 (trc x) = (den2 x).trace := by
  have e (u : ℕ) (b c : Ix) : den (ident u) (c, i0) (b, i0) = proj u c b := congr($(den2_ident u) c b)
  simp [den0, trc, swap02, Matrix.mul_apply, Fintype.sum_prod_type, e, proj, diagonal_apply, trace]
  --> ⊢ (∑ x_1, if InSpan (supp x 0) x_1.id then den x (x_1, i0) (x_1, i0) else 0) = ∑ i, den2 x i i
  exact sum_congr rfl fun a _ => ite_eq_left_iff.2 fun h => (not_not.1 fun e => h (den_supp e).1).symm

theorem Claims.le4 (h : Claims) (x p : ℕ) (hp : p ≠ 1 := by decide) : sch p (den x) ≤ nrm x p := h x p hp
theorem Claims.le3 (h : Claims) (x p : ℕ) (hp : p ≠ 1 := by decide) : sch p (den3 x) ≤ nrm3 x p := by
  grw [nrm3, ← h _ p hp, ← sch_submatrix_le p (den _) (Prod.mk_left_injective i0) Function.injective_id]
  --> ⊢ sch p (den3 x) ≤ sch p (submatrix (den (cut x 1 1)) (fun a => (a, i0)) id)
  exact (congrArg _ (by ext; simp [den3])).le
theorem Claims.le2 (h : Claims) (x p : ℕ) (hp : p ≠ 1 := by decide) : sch p (den2 x) ≤ nrm2 x p := by
  grw [nrm2, ← h.le3 _ p hp, ← sch_submatrix_le p (den3 _) Function.injective_id (Prod.mk_left_injective i0)]
  --> ⊢ sch p (den2 x) ≤ sch p (submatrix (den3 (cut x 3 1)) id fun a => (a, i0))
  exact (congrArg _ (by ext; simp [den3, den2])).le
theorem Claims.le0 (h : Claims) (x : ℕ) : |den0 x| ≤ nrm0 x := by
  grw [nrm0, den0, abs_le_sch 2 (den x), h.le4 x 2]

end
end Kag

end

section -- Base.Vertex


/-! The interface from Trunc to Gate and Ctm. Owner: helper3. -/
namespace Kag
open Finset Numerics Matrix
noncomputable section

/-- The `c < nCls` with `clsStart c ≤ i.id < clsStart (c + 1)`, or else `nCls`. -/
def cls (i : Ix) : ℕ := Nat.find (p := fun c => c = nCls ∨ InSpan (clsSpan c) i.id) ⟨nCls, .inl rfl⟩

theorem cls_le (i : Ix) : cls i ≤ nCls := Nat.find_le (.inl rfl)
theorem clsStart_mono (h : Facts.Vertex) {a b : ℕ} (hab : a ≤ b) (hb : b ≤ nCls) : clsStart a ≤ clsStart b := by
  induction b, hab using Nat.le_induction with
  --> hb : a ≤ nCls  ⊢ clsStart a ≤ clsStart a
  | base => rfl
  --> ih : b ≤ nCls → clsStart a ≤ clsStart b;  hb : b + 1 ≤ nCls  ⊢ clsStart a ≤ clsStart (b + 1)
  | succ b _ ih => exact (ih (by omega)).trans (h.cls_ok.2.2 b hb).le
theorem inSpan_cls (h : Facts.Vertex) {a b n : ℕ} (hb : b ≤ nCls) : InSpan (span a (clsStart b)) n ↔ a ≤ n ∧ n < clsStart b := by
  have := (clsStart_mono h hb le_rfl).trans h.cls_ok.2.1
  --> this : clsStart b ≤ 65535
  rw [inSpan_span]; /-> ⊢ a ≤ n ∧ n < clsStart b ∧ n < 65535 ↔ a ≤ n ∧ n < clsStart b -/ omega
theorem cls_eq_iff (h : Facts.Vertex) {c : ℕ} (hc : c < nCls) (i : Ix) : cls i = c ↔ InSpan (clsSpan c) i.id := by
  rw [cls, Nat.find_eq_iff, or_iff_right hc.ne, and_iff_left_iff_imp]
  --> ⊢ InSpan (clsSpan c) i.id → ∀ n < c, ¬(n = nCls ∨ InSpan (clsSpan n) i.id)
  intro H a ha
  --> H : InSpan (clsSpan c) i.id;  a : ℕ;  ha : a < c  ⊢ ¬(a = nCls ∨ InSpan (clsSpan a) i.id)
  rw [clsSpan, inSpan_cls h (by omega)] at H ⊢
  --> H : clsStart c ≤ i.id ∧ i.id < clsStart (c + 1)
  --> ⊢ ¬(a = nCls ∨ clsStart a ≤ i.id ∧ i.id < clsStart (a + 1))
  have := clsStart_mono h (a := a + 1) ha hc.le
  --> this : clsStart (a + 1) ≤ clsStart c
  omega
theorem inSpan_iff_cls (h : Facts.Vertex) {a b : ℕ} (hab : a ≤ b) (hb : b ≤ nCls) (i : Ix) :
    InSpan (span (clsStart a) (clsStart b)) i.id ↔ a ≤ cls i ∧ cls i < b := by
  rw [inSpan_cls h hb]
  --> ⊢ clsStart a ≤ i.id ∧ i.id < clsStart b ↔ a ≤ cls i ∧ cls i < b
  induction b, hab using Nat.le_induction with
  --> hb : a ≤ nCls  ⊢ clsStart a ≤ i.id ∧ i.id < clsStart a ↔ a ≤ cls i ∧ cls i < a
  | base => omega
  | succ b hab ih =>
    --> ih : b ≤ nCls → (clsStart a ≤ i.id ∧ i.id < clsStart b ↔ a ≤ cls i ∧ cls i < b);  hb : b + 1 ≤ nCls
    --> ⊢ clsStart a ≤ i.id ∧ i.id < clsStart (b + 1) ↔ a ≤ cls i ∧ cls i < b + 1
    have := cls_eq_iff h hb i
    --> this : cls i = b ↔ InSpan (clsSpan b) i.id
    rw [clsSpan, inSpan_cls h hb] at this
    --> this : cls i = b ↔ clsStart b ≤ i.id ∧ i.id < clsStart (b + 1)
    have := ih (by omega); have := h.cls_ok.2.2 b hb; have := clsStart_mono h hab (by omega)
    --> this✝¹ : clsStart a ≤ i.id ∧ i.id < clsStart b ↔ a ≤ cls i ∧ cls i < b
    --> this✝ : clsStart b < clsStart (b + 1);  this : clsStart a ≤ clsStart b
    omega
theorem cls_lt_iff (h : Facts.Vertex) (i : Ix) : cls i < nCls ↔ InSpan clsAll i.id := by
  simp [clsAll, inSpan_iff_cls h]
theorem exists_vac (h : Facts.Vertex) : ∃ o : Ix, ∀ i, cls i = 0 ↔ i = o := by
  have ⟨h2, _, _⟩ := h.cls_ok
  --> h2 : 2 ≤ nCls;  left✝ : clsStart nCls ≤ 65535;  right✝ : ∀ c < nCls, clsStart c < clsStart (c + 1)
  have := clsStart_mono h (Nat.zero_le _) le_rfl; have := le_nAll
  --> this✝ : clsStart 0 ≤ clsStart nCls;  this : 65536 ≤ nAll
  refine ⟨⟨clsStart 0, 0, by omega, by omega⟩, fun i => ?_⟩
  --> i : Ix  ⊢ cls i = 0 ↔ i = { id := clsStart 0, m := 0, id_lt := ⋯, m_lt := ⋯ }
  rw [cls_eq_iff h (by omega), clsSpan, inSpan_cls h (by omega), h.vac_ok.1, Ix.ext_iff, Nat.lt_succ_iff, ← ge_antisymm_iff]
  --> ⊢ i.id = clsStart 0 ↔ i.id = ….id ∧ i.m = { id := clsStart 0, m := 0, id_lt := ⋯, m_lt := ⋯ }.m
  exact ⟨fun e => ⟨e, by simpa [e, h.vac_ok.2] using i.m_lt⟩, (·.1)⟩
theorem sym3_vxHat (s : ℕ) : Sym3 (den3 (vxHat s)) := fun a b c => by
  --> ⊢ den3 (vxHat s) a (b, c) = den3 (vxHat s) b (a, c) ∧ den3 (vxHat s) a (b, c) = den3 (vxHat s) a (c, b)
  simp only [vxHat, den3_add, Matrix.add_apply, den3_swap01, den3_swap02, den3_swap12]; constructor <;> ring

structure SideOK (s : ℕ) (Φ : Matrix (Om nLev) Ix ℝ) : Prop where
  /-- Flattening (a | b c). The all-tail block has no Hilbert–Schmidt bound. -/
  err : ∀ p a b c, a ≤ nCls → b ≤ nCls → c ≤ nCls → (p = 0 ∨ p = 6 ∨ p = 2 ∧ min a (min b c) < nCls) →
    sch p (blk (cls · = a) (fun r => cls r.1 = b ∧ cls r.2 = c) (vertex Φ - den3 (vxHat s))) ≤ vxErr s p a b c
  /-- All classes from `c` on. -/
  leg : ∀ p c, c ≤ nCls → (p = 0 ∨ p = 4) → sch p (blk (fun _ => True) (c ≤ cls ·) Φ) ≤ vxLeg s p c

def TruncOK : Prop := ∃ Φ Ψ : Matrix (Om nLev) Ix ℝ, Φ * Ψᵀ = cst 0 • Kmat nLev ∧ SideOK 0 Φ ∧ SideOK 1 Ψ

end
end Kag

end

section -- Thermo.Defs


/-! What Thermo needs from Ctm. Owner: helper2. -/
namespace Kag
open Matrix Numerics
noncomputable section

theorem two_le_thW : 2 ≤ thW := by unfold thW; /-> ⊢ 2 ≤ max thWData 2 -/ omega
instance thW_neZero : NeZero thW := ⟨by have := two_le_thW; /-> this : 2 ≤ thW  ⊢ thW ≠ 0 -/ omega⟩

/-- The periodic MPS of the tensor `F (physical | left, right)`. -/
def mps {ι β : Type} [Fintype β] (F : Matrix ι (β × β) ℝ) (W : ℕ) [NeZero W] : (ZMod W → ι) → ℝ :=
  fun b => cyc fun i => slice F (b i)

theorem one_le_thWt {e i : ℕ} : 1 ≤ thWt e i := by rw [thWt, add_assoc, le_add_iff_nonneg_right]; /-> ⊢ 0 ≤ (if e = 0 ∧ rsCut 2 ≤ i then |thUp 0| else 0) + if e = 0 ∧ rsCut (rsB - 1) ≤ i then |thUp 1| else 0 -/ positivity
theorem thWt_pos {e i : ℕ} : 0 < thWt e i := one_pos.trans_le one_le_thWt
theorem thWt_mono {e i j : ℕ} (h : i ≤ j ∨ rsCut 2 + rsCut (rsB - 1) ≤ j) : thWt e i ≤ thWt e j := by
  rw [thWt, thWt]
  --> ⊢ ((1 + if e = 0 ∧ rsCut 2 ≤ i then |thUp 0| else 0) + if e = 0 ∧ rsCut (rsB - 1) ≤ i then |thUp 1| else 0) ≤ (1 + if e = 0 ∧ rsCut 2 ≤ j then |thUp 0| else 0) + if e = 0 ∧ rsCut (rsB - 1) ≤ j then |thUp 1| else 0
  refine add_le_add (add_le_add le_rfl ?_) ?_ <;> split
  --> h✝ : e = 0 ∧ rsCut 2 ≤ i  ⊢ |thUp 0| ≤ if e = 0 ∧ rsCut 2 ≤ j then |thUp 0| else 0
  exacts [(if_pos (by omega)).ge, by positivity, (if_pos (by omega)).ge, by positivity]
theorem le_thTop {e i : ℕ} : thWt e i ≤ thTop e := by rw [thTop]; /-> ⊢ thWt e i ≤ thWt e (rsCut 2 + rsCut (rsB - 1)) -/ exact thWt_mono (.inr le_rfl)

def ringWt (e : ℕ) (t : ZMod thW → Ix) : ℝ := ∏ i, thWt e (t i).id

/-- `u` and `v` are nearly left and right eigenvectors of `T` with eigenvalue 1. Proved by helper6. -/
structure ResidOK {n : Type} [Fintype n] (T : Matrix n n ℝ) (w u v : n → ℝ) (r s : ℝ) : Prop where
  right : l2 ((T *ᵥ v - v) / w) ≤ r
  left : l2 ((Tᵀ *ᵥ u - u) / w) ≤ s

/-- Their Rayleigh quotient is within `e` of 1. Proved by helper2, for `u`, `v` of the form `mps (den3 _) thW`. -/
structure RayOK {n : Type} [Fintype n] (T : Matrix n n ℝ) (u v : n → ℝ) (M c e : ℝ) : Prop where
  norm : l2 u ≤ M
  overlap : c ≤ u ⬝ᵥ v
  ray : |u ⬝ᵥ (T *ᵥ v) - u ⬝ᵥ v| ≤ e

end
end Kag

end

section -- Phys.Ico

/-! Sums over noise paths. -/
namespace Kag.Phys
open Finset

theorem card_Om_zero : Fintype.card (Om 0) = 12 := rfl
theorem card_Om_succ (l : ℕ) : Fintype.card (Om (l + 1)) = Fintype.card (Om l) * Fintype.card (Om l) := Fintype.card_prod _ _
theorem card_Om_pos : ∀ l, 0 < Fintype.card (Om l)
  | 0 => by decide
  | l + 1 => by have := card_Om_pos l; rw [card_Om_succ]; /-> this : 0 < Fintype.card (Om l)  ⊢ 0 < Fintype.card (Om l) * Fintype.card (Om l) -/ positivity

theorem sum_Om_succ {M : Type} [AddCommMonoid M] {l : ℕ} (f : Om (l + 1) → M) : ∑ ξ, f ξ = ∑ ξ, ∑ η, f (ξ, η) :=
  Fintype.sum_prod_type f

theorem ico_sq (ξ : Om 0) : ico ξ 0 ^ 2 + ico ξ 1 ^ 2 + ico ξ 2 ^ 2 = 3 ∧
    ico ξ 0 ^ 2 * ico ξ 1 ^ 2 + ico ξ 1 ^ 2 * ico ξ 2 ^ 2 + ico ξ 2 ^ 2 * ico ξ 0 ^ 2 = 9 / 5 := by
  have h : (3 / √5) ^ 2 = 9 / 5 := by norm_num [div_pow]
  have hp := Real.sq_sqrt (x := (3 + 3 / √5) / 2) (by positivity)
  --> hp : √((3 + 3 / √5) / 2) ^ 2 = (3 + 3 / √5) / 2
  have hq := Real.sq_sqrt (x := (3 - 3 / √5) / 2) (by nlinarith)
  --> hq : √((3 - 3 / √5) / 2) ^ 2 = (3 - 3 / √5) / 2
  obtain ⟨r, s⟩ := ξ
  --> r : Fin 3;  s : Bool × Bool
  --> ⊢ ico (r, s) 0 ^ 2 + ico (r, s) 1 ^ 2 + ico (r, s) 2 ^ 2 = 3 ∧ ico (r, s) 0 ^ 2 * ico (r, s) 1 ^ 2 + ico (r, s) 1 ^ 2 * ico (r, s) 2 ^ 2 + ico (r, s) 2 ^ 2 * ico (r, s) 0 ^ 2 = 9 / 5
  fin_cases r <;> simp [ico, hp, hq, -Real.sqrt_div'] <;> constructor <;> nlinarith

noncomputable def aff (a : Fin 4 → ℝ) (ξ : Om 0) : ℝ := a 0 + a 1 * ico ξ 0 + a 2 * ico ξ 1 + a 3 * ico ξ 2
def vdot (a b : Fin 4 → ℝ) : ℝ := a 1 * b 1 + a 2 * b 2 + a 3 * b 3

theorem sum_ico : ∃ p q : ℝ, p ^ 2 + q ^ 2 = 3 ∧ p ^ 2 * q ^ 2 = 9 / 5 ∧ ∀ (M : Type) [AddCommMonoid M] (f : ℝ → ℝ → ℝ → M),
    ∑ ξ, f (ico ξ 0) (ico ξ 1) (ico ξ 2) = f 0 p q + f 0 p (-q) + (f 0 (-p) q + f 0 (-p) (-q))
      + (f p q 0 + f p (-q) 0 + (f (-p) q 0 + f (-p) (-q) 0)) + (f q 0 p + f (-q) 0 p + (f q 0 (-p) + f (-q) 0 (-p))) := by
  have h := ico_sq (0, true, true)
  --> h : ico (0, true, true) 0 ^ 2 + ico (0, true, true) 1 ^ 2 + ico (0, true, true) 2 ^ 2 = 3 ∧ ico (0, true, true) 0 ^ 2 * ico (0, true, true) 1 ^ 2 + ico (0, true, true) 1 ^ 2 * ico (0, true, true) 2 ^ 2 + ico (0, true, true) 2 ^ 2 * ico (0, true, true) 0 ^ 2 = 9 / 5
  refine ⟨ico (0, true, true) 1, ico (0, true, true) 2, by simpa [ico] using h.1, by simpa [ico] using h.2, fun M _ f => ?_⟩
  --> M : Type;  x✝ : AddCommMonoid M;  f : ℝ → ℝ → ℝ → M  ⊢ (long)
  refine (Fintype.sum_prod_type _).trans ?_
  simp [Fin.sum_univ_three, Fintype.sum_prod_type, ico]

theorem sum_aff4 (a b c d : Fin 4 → ℝ) : ∑ ξ, aff a ξ * aff b ξ * aff c ξ * aff d ξ =
    12 * (a 0 * b 0 * c 0 * d 0 + a 0 * b 0 * vdot c d + a 0 * c 0 * vdot b d + a 0 * d 0 * vdot b c + b 0 * c 0 * vdot a d
      + b 0 * d 0 * vdot a c + c 0 * d 0 * vdot a b + 3 / 5 * (vdot a b * vdot c d + vdot a c * vdot b d + vdot a d * vdot b c)) := by
  obtain ⟨p, q, h1, h2, h⟩ := sum_ico
  --> p q : ℝ;  h1 : p ^ 2 + q ^ 2 = 3;  h2 : p ^ 2 * q ^ 2 = 9 / 5
  --> h : ∀ (M : Type) [inst : AddCommMonoid M] (f : ℝ → ℝ → ℝ → M), ∑ ξ, f (ico ξ 0) (ico ξ 1) (ico ξ 2) = f 0 p q + f 0 p (-q) + (f 0 (-p) q + f 0 (-p) (-q)) + (f p q 0 + f p (-q) 0 + (f (-p) q 0 + f (-p) (-q) 0)) + (f q 0 p + f (-q) 0 p + (f q 0 (-p) + f (-q) 0 (-p)))
  let f (a : Fin 4 → ℝ) (x y z : ℝ) := a 0 + a 1 * x + a 2 * y + a 3 * z
  refine (h ℝ fun x y z => f a x y z * f b x y z * f c x y z * f d x y z).trans ?_
  linear_combination (norm := (simp only [f, vdot, Pi.mul_apply]; ring1))
    4 * (a 0 * b 0 * vdot c d + a 0 * c 0 * vdot b d + a 0 * d 0 * vdot b c + b 0 * c 0 * vdot a d
      + b 0 * d 0 * vdot a c + c 0 * d 0 * vdot a b + vdot (a * b) (c * d) * (p ^ 2 + q ^ 2 + 3)) * h1
    + 4 * (vdot a b * vdot c d + vdot a c * vdot b d + vdot a d * vdot b c - 5 * vdot (a * b) (c * d)) * h2

theorem sum_aff2 (a b : Fin 4 → ℝ) : ∑ ξ, aff a ξ * aff b ξ = 12 * (a 0 * b 0 + vdot a b) := by
  simpa [aff, vdot] using sum_aff4 a b ![1, 0, 0, 0] ![1, 0, 0, 0]

theorem coupling_mem (s : ℕ) : 0 < coupling s ∧ coupling s < 2 := by unfold coupling; /-> ⊢ (0 < if s = 0 then 9 / 8 else 63 / 80) ∧ (if s = 0 then 9 / 8 else 63 / 80) < 2 -/ split <;> norm_num

theorem gamma_sq (n s : ℕ) : 3 * gamma n s ^ 2 = Real.tanh (coupling s / 2 ^ n) := by
  have := (coupling_mem s).1
  --> this : 0 < coupling s
  rw [gamma, Real.sq_sqrt (by rw [Real.tanh_eq_sinh_div_cosh]; positivity)]; /-> ⊢ 3 * (Real.tanh (coupling s / 2 ^ n) / 3) = Real.tanh (coupling s / 2 ^ n) -/ ring

end Kag.Phys

end

section -- Phys.Noise

/-! Averaging the noise gives a product of two layers of gates. -/
namespace Kag.Phys
open Finset Matrix
set_option maxHeartbeats 200000
noncomputable section

abbrev Op (S : Type) := Matrix (S → Bool) (S → Bool) ℝ

def quat (q : Quaternion ℝ) : Fin 4 → ℝ := ![q.re, q.imI, q.imJ, q.imK]

theorem quat_mul (p q : Quaternion ℝ) : quat (p * q) = ![quat p 0 * quat q 0 - quat p 1 * quat q 1 - quat p 2 * quat q 2 - quat p 3 * quat q 3,
    quat p 0 * quat q 1 + quat p 1 * quat q 0 + quat p 2 * quat q 3 - quat p 3 * quat q 2,
    quat p 0 * quat q 2 - quat p 1 * quat q 3 + quat p 2 * quat q 0 + quat p 3 * quat q 1,
    quat p 0 * quat q 3 + quat p 1 * quat q 2 - quat p 2 * quat q 1 + quat p 3 * quat q 0] := by simp [quat]
theorem quat_star (q : Quaternion ℝ) : quat (star q) = ![quat q 0, -quat q 1, -quat q 2, -quat q 3] := by simp [quat]
theorem quat_kick (γ : ℝ) (ξ : Om 0) : quat (kick γ ξ) = ![1, γ * ico ξ 0, γ * ico ξ 1, γ * ico ξ 2] := rfl

def rep (q : Fin 4 → ℝ) : Bool → Bool → ℂ
  | false, false => ⟨q 0, q 1⟩
  | false, true => ⟨q 2, q 3⟩
  | true, false => ⟨-q 2, q 3⟩
  | true, true => ⟨q 0, -q 1⟩

theorem rep_mul (p q : Quaternion ℝ) (s t : Bool) : rep (quat (p * q)) s t = ∑ u, rep (quat p) s u * rep (quat q) u t := by
  cases s <;> cases t <;> apply Complex.ext <;> simp [rep, quat_mul] <;> ring
theorem rep_star (q : Quaternion ℝ) (s t : Bool) : rep (quat (star q)) s t = starRingEnd ℂ (rep (quat q) t s) := by
  cases s <;> cases t <;> apply Complex.ext <;> simp [rep, quat_star]

def dl (s t : Bool) : ℝ := if s = t then 1 else 0
def cov (γ : ℝ) (s t s' t' : Bool) : ℝ := γ ^ 2 * (dl s t * dl s' t' - 2 * (dl s t' * dl s' t))

theorem sum_rep (γ : ℝ) (a b c d : Bool) :
    ∑ ξ, rep (quat (kick γ ξ)) a b * rep (quat (kick γ ξ)) c d = 12 * (dl a b * dl c d + cov γ a b c d : ℝ) ∧
    ∀ e f, ∑ ξ, rep (quat (kick γ ξ)) a b * rep (quat (kick γ ξ)) c d * rep (quat (kick γ ξ)) e f =
      12 * (dl a b * dl c d * dl e f + cov γ a b c d * dl e f + cov γ c d e f * dl a b + cov γ e f a b * dl c d : ℝ) := by
  obtain ⟨p, q, h1, -, h⟩ := sum_ico
  --> p q : ℝ;  h1 : p ^ 2 + q ^ 2 = 3
  --> h : ∀ (M : Type) [inst : AddCommMonoid M] (f : ℝ → ℝ → ℝ → M), ∑ ξ, f (ico ξ 0) (ico ξ 1) (ico ξ 2) = f 0 p q + f 0 p (-q) + (f 0 (-p) q + f 0 (-p) (-q)) + (f p q 0 + f p (-q) 0 + (f (-p) q 0 + f (-p) (-q) 0)) + (f q 0 p + f (-q) 0 p + (f q 0 (-p) + f (-q) 0 (-p)))
  obtain ⟨i, j, k, r, v⟩ : ∃ i j k : Bool → Bool → ℂ, (∀ x y z s t, rep ![1, x, y, z] s t = dl s t + x * i s t + y * j s t + z * k s t) ∧
      ∀ s t s' t', cov γ s t s' t' = γ ^ 2 * ((p ^ 2 + q ^ 2 : ℝ) / 3 * (i s t * i s' t' + j s t * j s' t' + k s t * k s' t')) := by
    refine ⟨rep ![0, 1, 0, 0], rep ![0, 0, 1, 0], rep ![0, 0, 0, 1], by simp [rep, dl, Complex.ext_iff], fun s t s' t' => ?_⟩
    --> s t s' t' : Bool
    --> ⊢ ↑(cov γ s t s' t') = ↑γ ^ 2 * (↑(p ^ 2 + q ^ 2) / 3 * (rep ![0, 1, 0, 0] s t * rep ![0, 1, 0, 0] s' t' + rep ![0, 0, 1, 0] s t * rep ![0, 0, 1, 0] s' t' + rep ![0, 0, 0, 1] s t * rep ![0, 0, 0, 1] s' t'))
    rw [h1, cov, Complex.ofReal_mul, Complex.ofReal_pow]
    --> ⊢ ↑γ ^ 2 * ↑(dl s t * dl s' t' - 2 * (dl s t' * dl s' t)) = ↑γ ^ 2 * (↑3 / 3 * …)
    congr 1; revert s t s' t'
    --> ⊢ ∀ (s t s' t' : Bool), … = ↑3 / 3 * …
    norm_num [rep, dl, Complex.ext_iff, cons_val_two, cons_val_three]
  let R (x y z : ℝ) := rep ![1, γ * x, γ * y, γ * z]
  refine ⟨(h ℂ fun x y z => R x y z a b * R x y z c d).trans ?_, fun e f => (h ℂ fun x y z => R x y z a b * R x y z c d * R x y z e f).trans ?_⟩
  --> ⊢ R 0 p q a b * R 0 p q c d + R 0 p (-q) a b * R 0 p (-q) c d + (R 0 (-p) q a b * R 0 (-p) q c d + R 0 (-p) (-q) a b * R 0 (-p) (-q) c d) + (R p q 0 a b * R p q 0 c d + R p (-q) 0 a b * R p (-q) 0 c d + (R (-p) q 0 a b * R (-p) q 0 c d + R (-p) (-q) 0 a b * R (-p) (-q) 0 c d)) + (R q 0 p a b * R q 0 p c d + R (-q) 0 p a b * R (-q) 0 p c d + (R q 0 (-p) a b * R q 0 (-p) c d + R (-q) 0 (-p) a b * R (-q) 0 (-p) c d)) = …
  all_goals simp only [R, r]; push_cast [v]; ring

variable {C D S : Type} [Fintype C] [Fintype D] [Fintype S] [DecidableEq C] [DecidableEq D] [DecidableEq S]

/-- One gate for each group of sites. -/
def lay (e : C × D ≃ S) (M : C → Op D) : Op S := of fun s t => ∏ x, M x (fun d => s (e (x, d))) fun d => t (e (x, d))

def sqr {m : Type} [Fintype m] (T : Matrix m m ℝ) : ℕ → Matrix m m ℝ
  | 0 => T
  | l + 1 => sqr T l * (sqr T l)ᵀ

def spins (q : S → Quaternion ℝ) (s t : S → Bool) : ℂ := ∏ i, rep (quat (q i)) (s i) (t i)

theorem spins_mul (p q : S → Quaternion ℝ) (s t : S → Bool) : spins (fun i => p i * q i) s t = ∑ u, spins p s u * spins q u t := by
  simp only [spins, rep_mul, Fintype.prod_sum, prod_mul_distrib]

theorem sum_spins_mul {α : Type} [Fintype α] {p q : α → S → Quaternion ℝ} {X Y : Op S} {c : ℂ} (hp : ∀ s t, ∑ a, spins (p a) s t = c * X s t)
    (hq : ∀ s t, ∑ a, spins (q a) s t = c * Y s t) (s t : S → Bool) :
    ∑ a : α × α, spins (fun i => p a.1 i * q a.2 i) s t = c ^ 2 * (X * Y) s t := by
  simp only [spins_mul, mul_apply]; push_cast
  --> ⊢ ∑ x, ∑ u, spins (p x.1) s u * spins (q x.2) u t = c ^ 2 * ∑ x, ↑(X s x) * ↑(Y x t)
  rw [sum_comm, Finset.mul_sum]
  --> ⊢ ∑ y, ∑ x, spins (p x.1) s y * spins (q x.2) y t = ∑ i, c ^ 2 * (↑(X s i) * ↑(Y i t))
  refine sum_congr rfl fun u _ => ?_
  --> u : S → Bool;  x✝ : u ∈ univ
  --> ⊢ ∑ x, spins (p x.1) s u * spins (q x.2) u t = c ^ 2 * (↑(X s u) * ↑(Y u t))
  simp only [Fintype.sum_prod_type, ← sum_mul_sum, hp, hq]; /-> ⊢ c * ↑(X s u) * (c * ↑(Y u t)) = c ^ 2 * (↑(X s u) * ↑(Y u t)) -/ ring

def IsGate (γ : ℝ) (u : Op D) : Prop := ∀ s t, ∑ ξ, spins (fun _ => kick γ ξ) s t = 12 * u s t

theorem IsGate.lay {γ : ℝ} {u : Op D} (h : IsGate γ u) (e : C × D ≃ S) (s t : S → Bool) :
    ∑ ξ : C → Om 0, spins (fun i => kick γ (ξ (e.symm i).1)) s t = 12 ^ Fintype.card C * lay e (fun _ => u) s t := by
  simp only [Phys.lay, of_apply, Complex.ofReal_prod, ← card_univ, pow_card_mul_prod, ← h _ _, Fintype.prod_sum, spins,
    ← e.prod_comp, Fintype.prod_prod_type, Equiv.symm_apply_apply]

variable {γ γ' : ℝ} {u v : Op D}

theorem sum_spins_hol (hu : IsGate γ u) (hv : IsGate γ' v) (e f : C × D ≃ S) (l : ℕ) (s t : S → Bool) :
    ∑ ω : (C → Om l) × (C → Om l), spins (fun i => hol γ γ' l (ω.2 (e.symm i).1) (ω.1 (f.symm i).1)) s t =
      (Fintype.card (Om l) ^ Fintype.card C) ^ 2 * sqr (lay f (fun _ => v) * lay e fun _ => u) l s t := by
  induction l generalizing s t with
  --> ⊢ ∑ ω, spins (fun i => hol γ γ' 0 (ω.2 (e.symm i).1) (ω.1 (f.symm i).1)) s t = (↑(Fintype.card (Om 0)) ^ Fintype.card C) ^ 2 * ↑(sqr … 0 s t)
  | zero => simp only [hol]; /-> ⊢ ∑ ω, spins (fun i => kick γ' (ω.1 (f.symm i).1) * kick γ (ω.2 (e.symm i).1)) s t = … -/ exact sum_spins_mul (hv.lay f) (hu.lay e) s t
  | succ l ih =>
    --> ih : ∀ (s t : S → Bool), ∑ ω, spins (fun i => hol γ γ' l (ω.2 (e.symm i).1) (ω.1 (f.symm i).1)) s t = (↑(Fintype.card (Om l)) ^ Fintype.card C) ^ 2 * ↑(sqr ((lay f fun x => v) * lay e fun x => u) l s t)
    --> ⊢ ∑ ω, spins (fun i => hol γ γ' (l + 1) (ω.2 (e.symm i).1) (ω.1 (f.symm i).1)) s t = (↑(Fintype.card (Om (l + 1))) ^ Fintype.card C) ^ 2 * ↑(sqr … (l + 1) s t)
    rw [card_Om_succ, Nat.cast_mul, mul_pow, ← sq, sqr, ← sum_spins_mul ih
      (q := fun ω i => star (hol γ γ' l (ω.2 (e.symm i).1) (ω.1 (f.symm i).1))) fun s t => by
        --> ⊢ ∑ a, spins (fun i => star (hol γ γ' l (a.2 (e.symm i).1) (a.1 (f.symm i).1))) s t = (↑(Fintype.card (Om l)) ^ Fintype.card C) ^ 2 * ↑((sqr … l)ᵀ s t)
        simpa [spins, rep_star] using congrArg (starRingEnd ℂ) (ih t s)]
    --> ⊢ … = ∑ a, spins (fun i => hol γ γ' l (a.1.2 (e.symm i).1) (a.1.1 (f.symm i).1) * star (hol γ γ' l (a.2.2 (e.symm i).1) (a.2.1 (f.symm i).1))) s t
    simp only [hol]
    --> ⊢ ∑ ω, spins (fun i => hol γ γ' l (ω.2 (e.symm i).1).1 (ω.1 (f.symm i).1).1 * star (hol γ γ' l (ω.2 (e.symm i).1).2 (ω.1 (f.symm i).1).2)) s t = …
    let E : (C → Om (l + 1)) ≃ (C → Om l) × (C → Om l) := Equiv.arrowProdEquivProdArrow _ _ _
    exact Fintype.sum_equiv ((E.prodCongr E).trans (Equiv.prodProdProdComm _ _ _ _)) _ _ fun _ => rfl

/-- The average of the product of all edge kernels. -/
def net (γ γ' : ℝ) (l : ℕ) (α β : S → C) : ℝ :=
  (∑ ξ : C → Om l, ∑ η : C → Om l, ∏ i, (hol γ γ' l (ξ (α i)) (η (β i))).re) / (Fintype.card (Om l) ^ Fintype.card C) ^ 2

theorem trace_sqr (hu : IsGate γ u) (hv : IsGate γ' v) (e f : C × D ≃ S) (l : ℕ) :
    (sqr (lay f (fun _ => v) * lay e fun _ => u) l).trace = 2 ^ Fintype.card S * net γ γ' l (fun i => (e.symm i).1) fun i => (f.symm i).1 := by
  have := card_Om_pos l
  --> this : 0 < Fintype.card (Om l)
  have tr (q : S → Quaternion ℝ) : ∑ s, spins q s s = 2 ^ Fintype.card S * ∏ i, ((q i).re : ℂ) := by
    simp only [spins]
    --> ⊢ ∑ s, ∏ i, rep (quat (q i)) (s i) (s i) = 2 ^ Fintype.card S * ∏ i, ↑(q i).re
    rw [← Fintype.prod_sum fun i s => rep (quat (q i)) s s, ← card_univ, pow_card_mul_prod]
    --> ⊢ ∏ i, ∑ j, rep (quat (q i)) j j = ∏ a, 2 * ↑(q a).re
    exact prod_congr rfl fun i _ => by simp [rep, quat, Complex.ext_iff, two_mul]
  rw [net, mul_div_assoc', eq_div_iff (by positivity), mul_comm, ← Complex.ofReal_inj, trace]
  --> ⊢ ↑((↑(Fintype.card (Om l)) ^ Fintype.card C) ^ 2 * ∑ i, ….diag i) = ↑(2 ^ Fintype.card S * ∑ ξ, ∑ η, ∏ i, (hol γ γ' l (ξ (e.symm i).1) (η (f.symm i).1)).re)
  push_cast
  --> ⊢ … * ∑ i, ↑(… i) = 2 ^ Fintype.card S * ∑ x, ∑ x_1, ∏ i, ↑(hol γ γ' l (x (e.symm i).1) (x_1 (f.symm i).1)).re
  rw [Finset.mul_sum]
  --> ⊢ ∑ i, (↑(Fintype.card (Om l)) ^ Fintype.card C) ^ 2 * ↑((sqr ((lay f fun x => v) * lay e fun x => u) l).diag i) = 2 ^ Fintype.card S * ∑ x, ∑ x_1, ∏ i, ↑(hol γ γ' l (x (e.symm i).1) (x_1 (f.symm i).1)).re
  simp only [diag_apply, ← sum_spins_hol hu hv]
  --> ⊢ ∑ i, ∑ ω, spins (fun i => hol γ γ' l (ω.2 (e.symm i).1) (ω.1 (f.symm i).1)) i i = …
  rw [sum_comm, Fintype.sum_prod_type_right]
  --> ⊢ ∑ y, ∑ x, ∑ x_1, spins (fun i => hol γ γ' l ((x, y).2 (e.symm i).1) ((x, y).1 (f.symm i).1)) x_1 x_1 = …
  simp only [tr, Finset.mul_sum]

end
end Kag.Phys

end

section -- Phys.Trotter

/-! A first-order Trotter bound that is uniform in the volume, in any Banach algebra. -/
namespace Kag.Phys
open NormedSpace Finset
noncomputable section
variable {𝔸 : Type} [NormedRing 𝔸] [NormedAlgebra ℝ 𝔸] [CompleteSpace 𝔸]

theorem exp_add_comm {A B : 𝔸} (h : Commute A B) : exp (A + B) = exp A * exp B :=
  let _ : NormedAlgebra ℚ 𝔸 := .restrictScalars ℚ ℝ 𝔸
  exp_add_of_commute h

theorem exp_cancel (A X : 𝔸) : exp (-A) * (exp A * X) = X := by
  rw [← mul_assoc, ← exp_add_comm (Commute.refl A).neg_left]; /-> ⊢ exp (-A + A) * X = X -/ simp

theorem exp_invol {X : 𝔸} (h : X * X = 1) (t : ℝ) : exp (t • X) = Real.cosh t • (1 + Real.tanh t • X) := by
  have e (t : ℝ) := exp_series_hasSum_exp' (𝕂 := ℝ) t
  --> e : ∀ (t : ℝ), HasSum (fun n => (↑n.factorial)⁻¹ • t ^ n) (exp t)
  have p (n : ℕ) : (t • X) ^ n = (t ^ n / 2) • (1 + X) + ((-t) ^ n / 2) • (1 - X) := by
    induction n with
    --> ⊢ (t • X) ^ 0 = (t ^ 0 / 2) • (1 + X) + ((-t) ^ 0 / 2) • (1 - X)
    | zero => simp only [pow_zero]; /-> ⊢ 1 = (1 / 2) • (1 + X) + (1 / 2) • (1 - X) -/ module
    --> ih : (t • X) ^ n = (t ^ n / 2) • (1 + X) + ((-t) ^ n / 2) • (1 - X)
    --> ⊢ (t • X) ^ (n + 1) = (t ^ (n + 1) / 2) • (1 + X) + ((-t) ^ (n + 1) / 2) • (1 - X)
    | succ n ih => simp only [pow_succ, ih, add_mul, sub_mul, smul_mul_assoc, mul_smul_comm, h, one_mul]; /-> ⊢ t • ((t ^ n / 2) • (X + 1) + ((-t) ^ n / 2) • (X - 1)) = (t ^ n * t / 2) • (1 + X) + ((-t) ^ n * -t / 2) • (1 - X) -/ module
  refine (exp_series_hasSum_exp' (𝕂 := ℝ) _).unique ?_
  --> ⊢ HasSum (fun n => (↑n.factorial)⁻¹ • (t • X) ^ n) (Real.cosh t • (1 + Real.tanh t • X))
  convert (((e t).div_const 2).smul_const (1 + X)).add (((e (-t)).div_const 2).smul_const (1 - X)) using 1
  --> ⊢ … = fun b => ((↑b.factorial)⁻¹ • t ^ b / 2) • (1 + X) + ((↑b.factorial)⁻¹ • (-t) ^ b / 2) • (1 - X)
  · ext n; simp only [p, smul_eq_mul]; /-> n : ℕ  ⊢ (↑n.factorial)⁻¹ • ((t ^ n / 2) • (1 + X) + ((-t) ^ n / 2) • (1 - X)) = ((↑n.factorial)⁻¹ * t ^ n / 2) • (1 + X) + ((↑n.factorial)⁻¹ * (-t) ^ n / 2) • (1 - X) -/ module
  --> ⊢ Real.cosh t • (1 + Real.tanh t • X) = (exp t / 2) • (1 + X) + (exp (-t) / 2) • (1 - X)
  · rw [← Real.exp_eq_exp_ℝ, Real.tanh_eq, Real.cosh_eq]; match_scalars <;> field_simp; /-> ⊢ Real.exp t - Real.exp (-t) = Real.exp t + -Real.exp (-t) -/ ring

theorem norm_exp_sub_one {A : 𝔸} (h : ‖A‖ ≤ 1) : ‖exp A - 1‖ ≤ 2 * ‖A‖ := by
  have := ((hasSum_nat_add_iff' 1).2 (exp_series_hasSum_exp' (𝕂 := ℝ) A)).norm_le_of_bounded
    ((hasSum_nat_add_iff' 1).2 (exp_series_hasSum_exp' (𝕂 := ℝ) ‖A‖)) fun n => by
      --> n : ℕ  ⊢ ‖(↑(n + 1).factorial)⁻¹ • A ^ (n + 1)‖ ≤ (↑(n + 1).factorial)⁻¹ • ‖A‖ ^ (n + 1)
      grw [norm_smul, norm_pow_le' _ n.succ_pos]; /-> ⊢ ‖(↑(n + 1).factorial)⁻¹‖ * ‖A‖ ^ n.succ ≤ (↑(n + 1).factorial)⁻¹ • ‖A‖ ^ (n + 1) -/ simp
  --> this : ‖exp A - ∑ i ∈ range 1, (↑i.factorial)⁻¹ • A ^ i‖ ≤ exp ‖A‖ - ∑ i ∈ range 1, (↑i.factorial)⁻¹ • ‖A‖ ^ i
  have h2 := (le_abs_self _).trans (Real.abs_exp_sub_one_le (x := ‖A‖) (by simpa))
  --> h2 : Real.exp ‖A‖ - 1 ≤ 2 * |‖A‖|
  simp [← Real.exp_eq_exp_ℝ] at this h2
  --> this : ‖exp A - 1‖ ≤ Real.exp ‖A‖ - 1;  h2 : Real.exp ‖A‖ ≤ 2 * ‖A‖ + 1
  linarith

def conj (A X : 𝔸) : 𝔸 := exp A * X * exp (-A)

theorem norm_conj_sub {A : 𝔸} (h : ‖A‖ ≤ 1 / 5) (X : 𝔸) : ‖conj A X - X‖ ≤ 5 * ‖A‖ * ‖X‖ := by
  have : conj A X - X = (exp A - 1) * X + X * (exp (-A) - 1) + (exp A - 1) * X * (exp (-A) - 1) := by
    unfold conj; /-> ⊢ exp A * X * exp (-A) - X = (exp A - 1) * X + X * (exp (-A) - 1) + (exp A - 1) * X * (exp (-A) - 1) -/ noncomm_ring
  grw [this, norm_add₃_le, norm_mul₃_le, norm_mul_le, norm_mul_le, norm_exp_sub_one (by linarith),
    norm_exp_sub_one (by rw [norm_neg]; linarith), norm_neg]
  --> ⊢ 2 * ‖A‖ * ‖X‖ + ‖X‖ * (2 * ‖A‖) + 2 * ‖A‖ * ‖X‖ * (2 * ‖A‖) ≤ 5 * ‖A‖ * ‖X‖
  nlinarith [mul_nonneg (norm_nonneg A) (norm_nonneg X)]

theorem norm_conj {A : 𝔸} (h : ‖A‖ ≤ 1 / 5) (X : 𝔸) : ‖conj A X‖ ≤ 2 * ‖X‖ := by
  grw [norm_le_insert' _ X, norm_conj_sub h, h]; /-> ⊢ ‖X‖ + 5 * (1 / 5) * ‖X‖ ≤ 2 * ‖X‖ -/ linarith

def Below (k : ℝ) (X Y : 𝔸) : Prop := ∃ G, ‖G‖ ≤ Real.exp k ∧ X = G * Y

variable [NormOneClass 𝔸]

omit [CompleteSpace 𝔸] in
theorem gronwall {G G' : ℝ → 𝔸} {K ε : ℝ} (hε : 0 ≤ ε) (hG : ∀ s, HasDerivAt G (G' s) s) (h0 : G 0 = 1)
    (h : ∀ s ∈ Set.Ico 0 ε, ‖G' s‖ ≤ K * ‖G s‖) : ‖G ε‖ ≤ Real.exp (K * ε) := by
  simpa [gronwallBound_ε0] using norm_le_gronwallBound_of_norm_deriv_right_le (δ := 1) (ε := 0) (K := K)
    (fun s _ => (hG s).continuousAt.continuousWithinAt) (fun s _ => (hG s).hasDerivWithinAt) (by simp [h0])
    (by simpa using h) ε ⟨hε, le_rfl⟩

theorem below {A B H : 𝔸} {K ε : ℝ} (hε : 0 ≤ ε) (h : ∀ s ∈ Set.Ico 0 ε, ‖conj (s • B) (B + conj (s • A) (A - H))‖ ≤ K) :
    Below (K * ε) (exp (ε • B) * exp (ε • A)) (exp (ε • H)) ∧ Below (K * ε) (exp (ε • H)) (exp (ε • B) * exp (ε • A)) := by
  have d := hasDerivAt_exp_smul_const (𝕂 := ℝ) (𝔸 := 𝔸)
  --> d : ∀ (x : 𝔸) (t : ℝ), HasDerivAt (fun u => exp (u • x)) (exp (t • x) * x) t
  have d' := hasDerivAt_exp_smul_const' (𝕂 := ℝ) (𝔸 := 𝔸)
  --> d' : ∀ (x : 𝔸) (t : ℝ), HasDerivAt (fun u => exp (u • x)) (x * exp (t • x)) t
  refine ⟨⟨_, gronwall hε (fun s => ((d B s).mul (d A s)).mul (d' (-H) s)) (by simp) fun s hs => ?_, ?_⟩,
    ⟨_, gronwall hε (fun s => ((d H s).mul (d' (-A) s)).mul (d' (-B) s)) (by simp) fun s hs => ?_, ?_⟩⟩
  --> s : ℝ;  hs : s ∈ Set.Ico 0 ε
  --> ⊢ ‖(exp (s • B) * B * exp (s • A) + exp (s • B) * (exp (s • A) * A)) * exp (s • -H) + ((fun u => exp (u • B)) * fun u => exp (u • A)) s * (-H * exp (s • -H))‖ ≤ K * ‖(((fun u => exp (u • B)) * fun u => exp (u • A)) * fun u => exp (u • -H)) s‖
  · grw [← h s hs, ← norm_mul_le]
    --> ⊢ … ≤ ‖conj (s • B) (B + conj (s • A) (A - H)) * …‖
    refine (congrArg _ ?_).le
    --> ⊢ (exp (s • B) * B * exp (s • A) + exp (s • B) * (exp (s • A) * A)) * exp (s • -H) + ((fun u => exp (u • B)) * fun u => exp (u • A)) s * (-H * exp (s • -H)) = conj (s • B) (B + conj (s • A) (A - H)) * (((fun u => exp (u • B)) * fun u => exp (u • A)) * fun u => exp (u • -H)) s
    simp [conj, mul_add, add_mul, mul_assoc, exp_cancel, sub_eq_add_neg, add_assoc]
  --> ⊢ exp (ε • B) * exp (ε • A) = (((fun u => exp (u • B)) * fun u => exp (u • A)) * fun u => exp (u • -H)) ε * exp (ε • H)
  · rw [← mul_one (exp (ε • H))]; simp only [Pi.mul_apply, smul_neg, mul_assoc, exp_cancel]; /-> ⊢ exp (ε • B) * exp (ε • A) = exp (ε • B) * (exp (ε • A) * 1) -/ simp
  --> s : ℝ;  hs : s ∈ Set.Ico 0 ε
  --> ⊢ ‖(exp (s • H) * H * exp (s • -A) + exp (s • H) * (-A * exp (s • -A))) * exp (s • -B) + ((fun u => exp (u • H)) * fun u => exp (u • -A)) s * (-B * exp (s • -B))‖ ≤ K * ‖(((fun u => exp (u • H)) * fun u => exp (u • -A)) * fun u => exp (u • -B)) s‖
  · grw [← h s hs, mul_comm ‖_‖, ← norm_mul_le, ← norm_neg]
    --> ⊢ ‖-(… + …)‖ ≤ ‖… * conj (s • B) (B + conj (s • A) (A - H))‖
    refine (congrArg _ ?_).le
    --> ⊢ -((exp (s • H) * H * exp (s • -A) + exp (s • H) * (-A * exp (s • -A))) * exp (s • -B) + ((fun u => exp (u • H)) * fun u => exp (u • -A)) s * (-B * exp (s • -B))) = (((fun u => exp (u • H)) * fun u => exp (u • -A)) * fun u => exp (u • -B)) s * conj (s • B) (B + conj (s • A) (A - H))
    simp [conj, mul_add, add_mul, mul_assoc, exp_cancel, sub_eq_add_neg, add_assoc]
  --> ⊢ exp (ε • H) = (((fun u => exp (u • H)) * fun u => exp (u • -A)) * fun u => exp (u • -B)) ε * (exp (ε • B) * exp (ε • A))
  · rw [← mul_one (exp (ε • A))]; simp only [Pi.mul_apply, smul_neg, mul_assoc, exp_cancel]; /-> ⊢ exp (ε • H) = exp (ε • H) * 1 -/ simp

theorem below_lip {A H : 𝔸} {ε : ℝ} (hε : 0 ≤ ε) (h : ε * ‖A‖ ≤ 1 / 5) :
    Below (2 * ‖A - H‖ * ε) (exp (ε • A)) (exp (ε • H)) ∧ Below (2 * ‖A - H‖ * ε) (exp (ε • H)) (exp (ε • A)) := by
  simpa using below (A := A) (B := 0) (H := H) (K := 2 * ‖A - H‖) hε fun s hs => by
    --> s : ℝ;  hs : s ∈ Set.Ico 0 ε  ⊢ ‖conj (s • 0) (0 + conj (s • A) (A - H))‖ ≤ 2 * ‖A - H‖
    simpa [conj] using norm_conj (A := s • A) (by grw [norm_smul_of_nonneg hs.1, hs.2.le, h]) (A - H)

variable {C : Type} [Fintype C] [DecidableEq C]

omit [NormOneClass 𝔸] in
/-- Only the terms that do not commute with `X` matter. -/
theorem conj_local {a : C → 𝔸} (ha : ∀ x y, Commute (a x) (a y)) (na : ∀ x, ‖a x‖ ≤ 4) {X : 𝔸} {t : Finset C}
    (h : ∀ y ∉ t, Commute (a y) X) {s : ℝ} (hs : 0 ≤ s) {k : ℕ} (hk : #t ≤ k) :
    conj (s • ∑ y, a y) X = conj (s • ∑ y ∈ t, a y) X ∧ ‖s • ∑ y ∈ t, a y‖ ≤ s * (k * 4) := by
  have c : Commute (s • ∑ y ∈ t, a y) (s • ∑ y ∈ tᶜ, a y) :=
    .smul_left (.smul_right (.sum_left _ _ _ fun x _ => .sum_right _ _ _ fun y _ => ha x y) _) _
  have c' : Commute (s • ∑ y ∈ tᶜ, a y) X := .smul_left (.sum_left _ _ _ fun y hy => h y (mem_compl.1 hy)) _
  constructor
  --> ⊢ conj (s • ∑ y, a y) X = conj (s • ∑ y ∈ t, a y) X
  · rw [← sum_add_sum_compl t, smul_add, conj, exp_add_comm c, neg_add_rev, exp_add_comm c.symm.neg_left.neg_right,
      mul_assoc _ _ X, c'.exp_left.eq]
    --> ⊢ exp (s • ∑ y ∈ t, a y) * (X * exp (s • ∑ y ∈ tᶜ, a y)) * (exp (-(s • ∑ y ∈ tᶜ, a y)) * exp (-(s • ∑ y ∈ t, a y))) = conj (s • ∑ y ∈ t, a y) X
    simpa only [conj, mul_assoc, neg_neg] using congrArg (exp (s • ∑ y ∈ t, a y) * X * ·) (exp_cancel (-(s • ∑ y ∈ tᶜ, a y)) _)
  --> ⊢ ‖s • ∑ y ∈ t, a y‖ ≤ s * (↑k * 4)
  · grw [norm_smul_of_nonneg hs, norm_sum_le_of_le t fun x _ => na x, sum_const, nsmul_eq_mul, hk]

theorem below_trotter {a b : C → 𝔸} (ha : ∀ x y, Commute (a x) (a y)) (hb : ∀ x y, Commute (b x) (b y))
    (na : ∀ x, ‖a x‖ ≤ 4) (nb : ∀ x, ‖b x‖ ≤ 4) (p : Fin 3 → C ≃ C) (hab : ∀ x y, (∀ d, p d y ≠ x) → Commute (a x) (b y))
    {ε : ℝ} (hε : 0 ≤ ε) (h : ε ≤ 1 / 200) :
    Below (Fintype.card C * (480 * ε) * ε) (exp (ε • ∑ x, b x) * exp (ε • ∑ x, a x)) (exp (ε • (∑ x, a x + ∑ x, b x))) ∧
    Below (Fintype.card C * (480 * ε) * ε) (exp (ε • (∑ x, a x + ∑ x, b x))) (exp (ε • ∑ x, b x) * exp (ε • ∑ x, a x)) := by
  refine below hε fun s ⟨h0, h1⟩ => ?_
  --> s : ℝ;  x✝ : s ∈ Set.Ico 0 ε;  h0 : 0 ≤ s;  h1 : s < ε
  --> ⊢ ‖conj (s • ∑ x, b x) (∑ x, b x + conj (s • ∑ x, a x) (∑ x, a x - (∑ x, a x + ∑ x, b x)))‖ ≤ ↑(Fintype.card C) * (480 * ε)
  have (A B : 𝔸) : conj B (∑ x, b x + conj A (-∑ x, b x)) = -∑ x, conj B (conj A (b x) - b x) := by
    simp only [conj, ← sum_mul, ← mul_sum, sum_sub_distrib]; /-> ⊢ exp B * (∑ x, b x + (exp A * -∑ x, b x) * exp (-A)) * exp (-B) = -(exp B * ((exp A * ∑ x, b x) * exp (-A) - ∑ x, b x) * exp (-B)) -/ noncomm_ring
  rw [sub_add_cancel_left, this, norm_neg]
  --> ⊢ ‖∑ x, conj (s • ∑ x, b x) (conj (s • ∑ x, a x) (b x) - b x)‖ ≤ ↑(Fintype.card C) * (480 * ε)
  refine (norm_sum_le_of_le (n := fun _ => 480 * ε) _ fun y _ => ?_).trans (by simp)
  --> y : C;  x✝ : y ∈ univ  ⊢ ‖conj (s • ∑ x, b x) (conj (s • ∑ x, a x) (b y) - b y)‖ ≤ 480 * ε
  obtain ⟨e1, n1⟩ := conj_local ha na (X := b y) (t := univ.image (p · y)) (fun x hx => hab _ _ (by simpa using hx)) h0 (k := 3) card_image_le
  --> e1 : conj (s • ∑ y, a y) (b y) = conj (s • ∑ y ∈ image (fun x => (p x) y) univ, a y) (b y)
  --> n1 : ‖s • ∑ y ∈ image (fun x => (p x) y) univ, a y‖ ≤ s * (↑3 * 4)
  rw [e1]
  --> ⊢ ‖conj (s • ∑ x, b x) (conj (s • ∑ y ∈ image (fun x => (p x) y) univ, a y) (b y) - b y)‖ ≤ 480 * ε
  obtain ⟨e2, n2⟩ := conj_local hb nb (X := conj (s • ∑ x ∈ univ.image (p · y), a x) (b y) - b y)
    (t := univ.image fun d : Fin 3 × Fin 3 => (p d.1).symm (p d.2 y)) (fun z hz => by
      --> z : C;  hz : z ∉ image (fun d => (p d.1).symm ((p d.2) y)) univ
      --> ⊢ Commute (b z) (conj (s • ∑ x ∈ image (fun x => (p x) y) univ, a x) (b y) - b y)
      have c : Commute (b z) (s • ∑ x ∈ univ.image (p · y), a x) := .smul_right (.sum_right _ _ _ fun x hx => .symm <| hab _ _ fun d hd => by
        --> x : C;  hx : x ∈ image (fun x => (p x) y) univ;  d : Fin 3;  hd : (p d) z = x  ⊢ False
        obtain ⟨e, -, rfl⟩ := mem_image.1 hx
        --> e : Fin 3;  hx : (p e) y ∈ image (fun x => (p x) y) univ;  hd : (p d) z = (p e) y
        exact hz (mem_image.2 ⟨(d, e), mem_univ _, by simp [← hd]⟩)) _
      exact ((c.exp_right.mul_right (hb _ _)).mul_right c.neg_right.exp_right).sub_right (hb _ _)) h0 (k := 9) card_image_le
  --> e2 : conj (s • ∑ y, b y) (conj (s • ∑ x ∈ image (fun x => (p x) y) univ, a x) (b y) - b y) = conj (s • ∑ y ∈ image (fun d => (p d.1).symm ((p d.2) y)) univ, b y) (conj (s • ∑ x ∈ image (fun x => (p x) y) univ, a x) (b y) - b y)
  --> n2 : ‖s • ∑ y ∈ image (fun d => (p d.1).symm ((p d.2) y)) univ, b y‖ ≤ s * (↑9 * 4)
  push_cast at n1 n2
  --> n1 : ‖s • ∑ y ∈ image (fun x => (p x) y) univ, a y‖ ≤ s * (3 * 4)
  --> n2 : ‖s • ∑ y ∈ image (fun d => (p d.1).symm ((p d.2) y)) univ, b y‖ ≤ s * (9 * 4)
  grw [e2, norm_conj (by linarith), norm_conj_sub (by linarith), n1, nb]
  --> ⊢ 2 * (5 * (s * (3 * 4)) * 4) ≤ 480 * ε
  linarith

end
end Kag.Phys

end

section -- Phys.Ham



/-! The Hamiltonian on any graph of triangles, and its approximation by the noise network. -/
namespace Kag.Phys
open Finset Matrix NormedSpace
open scoped Matrix.Norms.L2Operator
set_option maxHeartbeats 200000
noncomputable section
variable {C D S : Type} [Fintype C] [Fintype D] [Fintype S] [DecidableEq C] [DecidableEq D] [DecidableEq S]

theorem norm_eq_sch (X : Matrix S S ℝ) : ‖X‖ = sch 0 X := (op_eq_norm X).symm

theorem trace_sqr_eq (X : Matrix S S ℝ) (l : ℕ) : (sqr X (l + 1)).trace = sch (2 ^ (l + 1)) X ^ 2 ^ (l + 1) := by
  have : sqr X (l + 1) = (X * Xᵀ) ^ 2 ^ l := by
    induction l with
    --> ⊢ sqr X (0 + 1) = (X * Xᵀ) ^ 2 ^ 0
    | zero => simp [sqr]
    --> ih : sqr X (l + 1) = (X * Xᵀ) ^ 2 ^ l  ⊢ sqr X (l + 1 + 1) = (X * Xᵀ) ^ 2 ^ (l + 1)
    | succ l ih => rw [sqr, ih, Nat.two_pow_succ, pow_add]; /-> ⊢ (X * Xᵀ) ^ 2 ^ l * ((X * Xᵀ) ^ 2 ^ l)ᵀ = (X * Xᵀ) ^ 2 ^ l * (X * Xᵀ) ^ 2 ^ l -/ simp
  rw [← sch_transpose, sch_pow_eq_trace _ (2 ^ l) _ ⟨pow_succ' _ _, by positivity⟩, this, transpose_transpose]

theorem near [Nonempty S] {H X : Matrix S S ℝ} (hH : Hᵀ = H) {n : ℕ} (hn : n ≠ 0) {K : ℝ}
    (h : Below (K * (2 ^ n)⁻¹) X (exp ((2 ^ n : ℝ)⁻¹ • H)) ∧ Below (K * (2 ^ n)⁻¹) (exp ((2 ^ n : ℝ)⁻¹ • H)) X) :
    sqr (exp ((2 ^ n : ℝ)⁻¹ • H)) n = exp H ∧ 0 < (sqr X n).trace ∧ |Real.log (sqr X n).trace - Real.log (exp H).trace| ≤ K := by
  have e (t : ℝ) (l : ℕ) : sqr (exp (t • H)) l = exp ((2 ^ l * t) • H) := by
    induction l with
    --> ⊢ sqr (exp (t • H)) 0 = exp ((2 ^ 0 * t) • H)
    | zero => simp [sqr]
    --> ih : sqr (exp (t • H)) l = exp ((2 ^ l * t) • H)
    --> ⊢ sqr (exp (t • H)) (l + 1) = exp ((2 ^ (l + 1) * t) • H)
    | succ l ih => rw [sqr, ih, ← exp_transpose, transpose_smul, hH, ← Matrix.exp_add_of_commute _ _ rfl]; congr 1; /-> ⊢ (2 ^ l * t) • H + (2 ^ l * t) • H = (2 ^ (l + 1) * t) • H -/ module
  replace e := e (2 ^ n)⁻¹ n
  --> e : sqr (exp ((2 ^ n)⁻¹ • H)) n = exp ((2 ^ n * (2 ^ n)⁻¹) • H)
  rw [mul_inv_cancel₀ (by positivity), one_smul] at e
  --> e : sqr (exp ((2 ^ n)⁻¹ • H)) n = exp H
  obtain ⟨l, rfl⟩ := Nat.exists_eq_add_one_of_ne_zero hn
  --> l : ℕ;  hn : l + 1 ≠ 0
  --> h : Below (K * (2 ^ (l + 1))⁻¹) X (exp ((2 ^ (l + 1))⁻¹ • H)) ∧ Below (K * (2 ^ (l + 1))⁻¹) (exp ((2 ^ (l + 1))⁻¹ • H)) X
  --> e : sqr (exp ((2 ^ (l + 1))⁻¹ • H)) (l + 1) = exp H
  --> ⊢ sqr (exp ((2 ^ (l + 1))⁻¹ • H)) (l + 1) = exp H ∧ 0 < (sqr X (l + 1)).trace ∧ |Real.log (sqr X (l + 1)).trace - Real.log (exp H).trace| ≤ K
  have le {X Y : Matrix S S ℝ} : Below (K * (2 ^ (l + 1))⁻¹) X Y → (sqr X (l + 1)).trace ≤ Real.exp K * (sqr Y (l + 1)).trace := by
    rintro ⟨G, hG, rfl⟩
    --> h : Below (K * (2 ^ (l + 1))⁻¹) X (exp ((2 ^ (l + 1))⁻¹ • H)) ∧ Below (K * (2 ^ (l + 1))⁻¹) (exp ((2 ^ (l + 1))⁻¹ • H)) X
    --> G : Matrix S S ℝ;  hG : ‖G‖ ≤ Real.exp (K * (2 ^ (l + 1))⁻¹)
    --> ⊢ (sqr (G * Y) (l + 1)).trace ≤ Real.exp K * (sqr Y (l + 1)).trace
    grw [trace_sqr_eq, trace_sqr_eq, sch_op_mul, ← norm_eq_sch, hG, mul_pow, ← Real.exp_nat_mul]
    --> ⊢ Real.exp (↑(2 ^ (l + 1)) * (K * (2 ^ (l + 1))⁻¹)) * sch (2 ^ (l + 1)) Y ^ 2 ^ (l + 1) ≤ Real.exp K * sch (2 ^ (l + 1)) Y ^ 2 ^ (l + 1)
    simp [mul_left_comm _ K]
  have h0 : 0 < (exp H).trace := by
    rw [← e, trace_sqr_eq]
    --> ⊢ 0 < sch (2 ^ (l + 1)) (exp ((2 ^ (l + 1))⁻¹ • H)) ^ 2 ^ (l + 1)
    exact pow_pos ((sch_nonneg _ _).lt_of_ne' (mt sch_eq_zero.1 (Matrix.isUnit_exp _).ne_zero)) _
  have h1 := le h.1
  --> h1 : (sqr X (l + 1)).trace ≤ Real.exp K * (sqr (exp ((2 ^ (l + 1))⁻¹ • H)) (l + 1)).trace
  have h2 := le h.2
  --> h2 : (sqr (exp ((2 ^ (l + 1))⁻¹ • H)) (l + 1)).trace ≤ Real.exp K * (sqr X (l + 1)).trace
  rw [e] at h1 h2
  --> h1 : (sqr X (l + 1)).trace ≤ Real.exp K * (exp H).trace
  --> h2 : (exp H).trace ≤ Real.exp K * (sqr X (l + 1)).trace
  have h3 := pos_of_mul_pos_right (h0.trans_le h2) (Real.exp_nonneg K)
  --> h3 : 0 < (sqr X (l + 1)).trace
  replace h1 := Real.log_le_log h3 h1
  --> h1 : Real.log (sqr X (l + 1)).trace ≤ Real.log (Real.exp K * (exp H).trace)
  replace h2 := Real.log_le_log h0 h2
  --> h2 : Real.log (exp H).trace ≤ Real.log (Real.exp K * (sqr X (l + 1)).trace)
  rw [Real.log_mul (by positivity) (by positivity), Real.log_exp] at h1 h2
  --> h1 : Real.log (sqr X (l + 1)).trace ≤ K + Real.log (exp H).trace
  --> h2 : Real.log (exp H).trace ≤ K + Real.log (sqr X (l + 1)).trace
  exact ⟨e, h3, abs_le.2 ⟨by linarith, by linarith⟩⟩

theorem log_trace_lip [Nonempty S] {A H : Matrix S S ℝ} (hA : Aᵀ = A) (hH : Hᵀ = H) :
    |Real.log (exp A).trace - Real.log (exp H).trace| ≤ 2 * ‖A - H‖ := by
  obtain ⟨n, hn⟩ := pow_unbounded_of_one_lt (5 * ‖A‖) one_lt_two
  --> n : ℕ;  hn : 5 * ‖A‖ < 2 ^ n
  have h (H : Matrix S S ℝ) := below_lip (A := A) (H := H) (ε := (2 ^ (n + 1))⁻¹) (by positivity) (by
    --> hH : H✝ᵀ = H✝  ⊢ (2 ^ (n + 1))⁻¹ * ‖A‖ ≤ 1 / 5
    rw [inv_mul_le_iff₀ (by positivity), pow_succ]; /-> ⊢ ‖A‖ ≤ 2 ^ n * 2 * (1 / 5) -/ linarith [norm_nonneg A])
  --> h : ∀ (H : Matrix S S ℝ), Below (2 * ‖A - H‖ * (2 ^ (n + 1))⁻¹) (exp ((2 ^ (n + 1))⁻¹ • A)) (exp ((2 ^ (n + 1))⁻¹ • H)) ∧ Below (2 * ‖A - H‖ * (2 ^ (n + 1))⁻¹) (exp ((2 ^ (n + 1))⁻¹ • H)) (exp ((2 ^ (n + 1))⁻¹ • A))
  simpa only [(near hA n.add_one_ne_zero (h A)).1] using (near hH n.add_one_ne_zero (h H)).2.2

def pm (σ : Equiv.Perm S) : Op S := of fun s t => if t = s ∘ σ then 1 else 0

theorem pm_apply (σ : Equiv.Perm S) (s t : S → Bool) : pm σ s t = ∏ i, dl (s (σ i)) (t i) := by
  simp [pm, dl, prod_boole, funext_iff, eq_comm]
theorem pm_one : pm (1 : Equiv.Perm S) = 1 := by ext; /-> i✝ j✝ : S → Bool  ⊢ pm 1 i✝ j✝ = 1 i✝ j✝ -/ simp [pm, one_apply, eq_comm]
theorem pm_mul (σ τ : Equiv.Perm S) : pm σ * pm τ = pm (σ * τ) := by
  ext; simp only [pm, mul_apply, of_apply, ite_mul]; simp [Function.comp_assoc]; /-> i✝ j✝ : S → Bool  ⊢ (if j✝ = i✝ ∘ ⇑σ ∘ ⇑τ then 1 else 0) = if j✝ = i✝ ∘ ⇑σ ∘ ⇑τ then 1 else 0 -/ rfl
theorem pm_transpose (σ : Equiv.Perm S) : (pm σ)ᵀ = pm σ⁻¹ := by
  ext; /-> i✝ j✝ : S → Bool  ⊢ (pm σ)ᵀ i✝ j✝ = pm σ⁻¹ i✝ j✝ -/ simp [pm, Equiv.Perm.inv_def, Equiv.eq_comp_symm, eq_comm]
theorem norm_pm (σ : Equiv.Perm S) : ‖pm σ‖ ≤ 1 := (norm_eq_sch _).trans_le (op_le_one (by simp [pm_transpose, pm_mul]))

def sig (f : Fin 3 → S) : Op S := (2 / 3 : ℝ) • ∑ d, pm (Equiv.swap (f d) (f (d + 1))) - pm 1

theorem sig_transpose (f : Fin 3 → S) : (sig f)ᵀ = sig f := by simp [sig, transpose_sum, pm_transpose]

theorem norm_sig (s : ℕ) (f : Fin 3 → S) : ‖(-coupling s) • sig f‖ ≤ 4 := by
  grw [norm_smul, sig, norm_sub_le, norm_smul, norm_sum_le_of_le _ fun _ _ => norm_pm _, norm_pm, coupling]
  --> ⊢ ‖-if s = 0 then 9 / 8 else 63 / 80‖ * (‖2 / 3‖ * ∑ b, 1 + 1) ≤ 4
  split <;> norm_num

theorem sig_commute {f g : Fin 3 → S} (h : ∀ d e, f d ≠ g e) (a b : ℝ) : Commute (a • sig f) (b • sig g) := by
  simp only [sig, pm_one]
  --> ⊢ Commute (a • ((2 / 3) • ∑ d, pm (Equiv.swap (f d) (f (d + 1))) - 1)) (b • ((2 / 3) • ∑ d, pm (Equiv.swap (g d) (g (d + 1))) - 1))
  refine .smul_left (.smul_right (.sub_left (.sub_right (.smul_left (.smul_right (.sum_left _ _ _ fun d _ =>
    .sum_right _ _ _ fun e _ => ?_) _) _) (.one_right _)) (.one_left _)) _) _
  --> d : Fin 3;  x✝¹ : d ∈ univ;  e : Fin 3;  x✝ : e ∈ univ
  --> ⊢ Commute (pm (Equiv.swap (f d) (f (d + 1)))) (pm (Equiv.swap (g e) (g (e + 1))))
  rw [commute_iff_eq, pm_mul, pm_mul, Equiv.mul_swap_eq_swap_mul _ (f _)]
  --> ⊢ pm (Equiv.swap (f d) (f (d + 1)) * Equiv.swap (g e) (g (e + 1))) = pm (Equiv.swap ((Equiv.swap (g e) (g (e + 1))) (f d)) ((Equiv.swap (g e) (g (e + 1))) (f (d + 1))) * Equiv.swap (g e) (g (e + 1)))
  simp only [Equiv.swap_apply_of_ne_of_ne (h _ _) (h _ _)]

theorem sig_sq : sig id * sig id = 1 := by
  let J : Matrix (Fin 3 → Bool) (Fin 3 → Bool) ℕ := of fun s t => ∑ d, if t = s ∘ Equiv.swap d (d + 1) then 1 else 0
  have h := congrArg (Nat.castRingHom ℝ).mapMatrix (show J * J = J + J + J by decide +kernel)
  --> h : (Nat.castRingHom ℝ).mapMatrix (J * J) = (Nat.castRingHom ℝ).mapMatrix (J + J + J)
  have e : (Nat.castRingHom ℝ).mapMatrix J = ∑ d, pm (Equiv.swap d (d + 1)) := by ext; /-> i✝ j✝ : Fin 3 → Bool  ⊢ (Nat.castRingHom ℝ).mapMatrix J i✝ j✝ = (∑ d, pm (Equiv.swap d (d + 1))) i✝ j✝ -/ simp [J, pm, Matrix.sum_apply]
  simp only [_root_.map_mul, map_add, e] at h
  --> h : (∑ d, pm (Equiv.swap d (d + 1))) * ∑ d, pm (Equiv.swap d (d + 1)) = ∑ d, pm (Equiv.swap d (d + 1)) + ∑ d, pm (Equiv.swap d (d + 1)) + ∑ d, pm (Equiv.swap d (d + 1))
  simp only [sig, id, pm_one, sub_mul, mul_sub, smul_mul_smul, h, mul_one, one_mul]; /-> ⊢ (2 / 3 * (2 / 3)) • (∑ d, pm (Equiv.swap d (d + 1)) + ∑ d, pm (Equiv.swap d (d + 1)) + ∑ d, pm (Equiv.swap d (d + 1))) - (2 / 3) • ∑ x, pm (Equiv.swap x (x + 1)) - ((2 / 3) • ∑ x, pm (Equiv.swap x (x + 1)) - 1) = 1 -/ module

theorem isGate_sig (γ : ℝ) : IsGate γ (1 + (-(3 * γ ^ 2)) • sig id) := fun s t => by
  --> ⊢ ∑ ξ, spins (fun x => kick γ ξ) s t = 12 * ↑((1 + -(3 * γ ^ 2) • sig id) s t)
  simp only [spins, Fin.prod_univ_three, (sum_rep γ _ _ _ _).2, ← pm_one]
  --> ⊢ 12 * ↑(dl (s 0) (t 0) * dl (s 1) (t 1) * dl (s 2) (t 2) + cov γ (s 0) (t 0) (s 1) (t 1) * dl (s 2) (t 2) + cov γ (s 1) (t 1) (s 2) (t 2) * dl (s 0) (t 0) + cov γ (s 2) (t 2) (s 0) (t 0) * dl (s 1) (t 1)) = 12 * ↑((pm 1 + -(3 * γ ^ 2) • sig id) s t)
  congr 2
  --> ⊢ … + … = (pm 1 + -(3 * γ ^ 2) • sig id) s t
  simp [sig, pm_apply, Fin.sum_univ_three, Fin.prod_univ_three, Equiv.swap_apply_def, cov]; ring

theorem lay_mul (e : C × D ≃ S) (M N : C → Op D) : lay e (M * N) = lay e M * lay e N := by
  ext s t
  --> s t : S → Bool  ⊢ lay e (M * N) s t = (lay e M * lay e N) s t
  simp only [lay, Pi.mul_apply, mul_apply, of_apply, Fintype.prod_sum, prod_mul_distrib]
  --> ⊢ (∑ x, (∏ x_1, M x_1 (fun d => s (e (x_1, d))) (x x_1)) * ∏ x_1, N x_1 (x x_1) fun d => t (e (x_1, d))) = ∑ j, (∏ x, M x (fun d => s (e (x, d))) fun d => j (e (x, d))) * ∏ x, N x (fun d => j (e (x, d))) fun d => t (e (x, d))
  exact (Fintype.sum_equiv ((e.symm.arrowCongr (.refl _)).trans (Equiv.curry _ _ _)) _ _ fun _ => rfl).symm

theorem lay_pm (e : C × D ≃ S) (σ : C → Equiv.Perm D) (τ : Equiv.Perm S) (h : ∀ x d, τ (e (x, d)) = e (x, σ x d)) :
    lay e (fun x => pm (σ x)) = pm τ := by
  ext; /-> i✝ j✝ : S → Bool  ⊢ lay e (fun x => pm (σ x)) i✝ j✝ = pm τ i✝ j✝ -/ simp [lay, pm_apply, ← e.prod_comp, Fintype.prod_prod_type, h]

theorem lay_one (e : C × D ≃ S) : lay e (fun _ => 1) = 1 := by simpa [pm_one] using lay_pm e 1 1 fun _ _ => rfl

def loc (e : C × D ≃ S) (x : C) : Op D →ₐ[ℝ] Op S :=
  have h (M : Op D) (s t : S → Bool) : lay e (Pi.mulSingle x M) s t = M (fun d => s (e (x, d))) (fun d => t (e (x, d))) *
      ∏ y ∈ {x}ᶜ, (1 : Op D) (fun d => s (e (y, d))) fun d => t (e (y, d)) := by
    rw [lay, of_apply, Fintype.prod_eq_mul_prod_compl x, Pi.mulSingle_eq_same]
    --> ⊢ (… * ∏ i ∈ {x}ᶜ, Pi.mulSingle x M i (fun d => s (e (i, d))) fun d => t (e (i, d))) = (M (fun d => s (e (x, d))) fun d => t (e (x, d))) * …
    exact congrArg _ (prod_congr rfl fun y hy => by rw [Pi.mulSingle_eq_of_ne (by simpa using hy)])
  .ofLinearMap ⟨⟨fun M => lay e (Pi.mulSingle x M), fun _ _ => by ext; /-> i✝ j✝ : S → Bool  ⊢ lay e (Pi.mulSingle x (x✝¹ + x✝)) i✝ j✝ = (lay e (Pi.mulSingle x x✝¹) + lay e (Pi.mulSingle x x✝)) i✝ j✝ -/ simp only [h, Matrix.add_apply, add_mul]⟩,
    fun _ _ => by ext; simp [h, mul_assoc]⟩ ((congrArg (lay e) (Pi.mulSingle_one x)).trans (lay_one e)) (by simp [Pi.mulSingle_mul, lay_mul])

theorem loc_apply (e : C × D ≃ S) (x : C) (M : Op D) : loc e x M = lay e (Pi.mulSingle x M) := rfl

theorem loc_commute (e : C × D ≃ S) (M : Op D) (x y : C) : Commute (loc e x M) (loc e y M) := by
  simp only [commute_iff_eq, loc_apply, ← lay_mul, (Pi.mulSingle_apply_commute (fun _ => M) x y).eq]

theorem loc_sig (e : C × Fin 3 ≃ S) (x : C) : loc e x (sig id) = sig fun d => e (x, d) := by
  have (a b : Fin 3) : loc e x (pm (Equiv.swap a b)) = pm (Equiv.swap (e (x, a)) (e (x, b))) := by
    rw [loc_apply, Pi.mulSingle_op (fun _ => pm) fun _ => pm_one]
    --> ⊢ (lay e fun j => pm (Pi.mulSingle x (Equiv.swap a b) j)) = pm (Equiv.swap (e (x, a)) (e (x, b)))
    refine lay_pm _ _ _ fun y d => ?_
    --> y : C;  d : Fin 3
    --> ⊢ (Equiv.swap (e (x, a)) (e (x, b))) (e (y, d)) = e (y, (Pi.mulSingle x (Equiv.swap a b) y) d)
    by_cases h : y = x <;> simp [h, Equiv.swap_apply_def, apply_ite e, apply_ite (Prod.mk x)]
  simp only [sig, map_sub, _root_.map_smul, map_sum, this, pm_one, _root_.map_one, id]

theorem exp_sum_loc (e : C × D ≃ S) (M : Op D) (t : Finset C) : exp (∑ x ∈ t, loc e x M) = lay e fun x => if x ∈ t then exp M else 1 := by
  induction t using Finset.induction with
  --> ⊢ exp (∑ x ∈ ∅, (loc e x) M) = lay e fun x => if x ∈ ∅ then exp M else 1
  | empty => simp [lay_one]
  | insert x t hx ih =>
    --> x : C;  hx : x ∉ t;  ih : exp (∑ x ∈ t, (loc e x) M) = lay e fun x => if x ∈ t then exp M else 1
    --> ⊢ exp (∑ x ∈ insert x t, (loc e x) M) = lay e fun x_1 => if x_1 ∈ insert x t then exp M else 1
    let _ : NormedAlgebra ℚ (Op D) := .restrictScalars ℚ ℝ _
    have : exp (loc e x M) = loc e x (exp M) := (map_exp (loc e x) (loc e x).toLinearMap.continuous_of_finiteDimensional M).symm
    rw [sum_insert hx, Matrix.exp_add_of_commute _ _ (.sum_right _ _ _ fun y _ => loc_commute e M x y), ih, this, loc_apply, ← lay_mul]
    --> ⊢ lay e (Pi.mulSingle x (exp M) * fun x => if x ∈ t then exp M else 1) = …
    congr 1; funext y; /-> y : C  ⊢ (Pi.mulSingle x (exp M) * fun x => if x ∈ t then exp M else 1) y = if y ∈ insert x t then exp M else 1 -/ by_cases h : y = x <;> simp [h, hx]

theorem exp_sum_sig (e : C × Fin 3 ≃ S) (n s : ℕ) : exp ((2 ^ n : ℝ)⁻¹ • ∑ x, (-coupling s) • sig fun d => e (x, d)) =
    Real.cosh (coupling s / 2 ^ n) ^ Fintype.card C • lay e fun _ => 1 + (-(3 * gamma n s ^ 2)) • sig id := by
  simp only [Finset.smul_sum, smul_smul, inv_mul_eq_div, neg_div]
  --> ⊢ exp (∑ x, -(coupling s / 2 ^ n) • sig fun d => e (x, d)) = …
  simp only [← loc_sig, ← _root_.map_smul, exp_sum_loc, exp_invol sig_sq, gamma_sq, Real.cosh_neg, Real.tanh_neg, mem_univ, if_true]
  --> ⊢ (lay e fun x => Real.cosh (coupling s / 2 ^ n) • (1 + -Real.tanh (coupling s / 2 ^ n) • sig id)) = … • lay e fun x => 1 + -Real.tanh (coupling s / 2 ^ n) • sig id
  ext; /-> i✝ j✝ : S → Bool  ⊢ lay e (fun x => …) i✝ j✝ = (… • …) i✝ j✝ -/ simp only [lay, of_apply, Matrix.smul_apply, smul_eq_mul, ← card_univ, pow_card_mul_prod]

def ham (p : Fin 3 → C ≃ C) : Op (C × Fin 3) :=
  ∑ x, (-coupling 0) • sig (fun d => (x, d)) + ∑ x, (-coupling 1) • sig fun d => (p d x, d)

theorem ham_transpose (p : Fin 3 → C ≃ C) : (ham p)ᵀ = ham p := by simp [ham, transpose_sum, sig_transpose]

def free (p : Fin 3 → C ≃ C) : ℝ := Real.log (exp (ham p)).trace

def knet (n : ℕ) (p : Fin 3 → C ≃ C) : ℝ := net (gamma n 0) (gamma n 1) n Prod.fst fun i : C × Fin 3 => (p i.2).symm i.1

theorem free_lip (p q : Fin 3 → C ≃ C) (t : Finset C) (h : ∀ x ∉ t, ∀ d, p d x = q d x) : |free p - free q| ≤ 16 * #t := by
  refine (log_trace_lip (ham_transpose p) (ham_transpose q)).trans ?_
  --> ⊢ 2 * ‖ham p - ham q‖ ≤ 16 * ↑(#t)
  rw [ham, ham, add_sub_add_left_eq_sub, ← sum_sub_distrib, ← sum_subset (subset_univ t) fun x _ hx => by simp only [h x hx, sub_self]]
  --> ⊢ 2 * ‖∑ x ∈ t, ((-coupling 1 • sig fun d => ((p d) x, d)) - -coupling 1 • sig fun d => ((q d) x, d))‖ ≤ 16 * ↑(#t)
  grw [norm_sum_le_of_le _ fun _ _ => norm_sub_le_of_le (norm_sig _ _) (norm_sig _ _)]
  --> ⊢ 2 * ∑ b ∈ t, (4 + 4) ≤ 16 * ↑(#t)
  simp; /-> ⊢ 2 * (↑(#t) * 4 + ↑(#t) * 4) ≤ 16 * ↑(#t) -/ linarith

theorem free_approx {n : ℕ} (hn : 8 ≤ n) (p : Fin 3 → C ≃ C) :
    0 < knet n p ∧ |free p - Fintype.card C * Real.log 8 - Real.log (knet n p)| ≤ Fintype.card C * (500 / 2 ^ n) := by
  have hε : (2 ^ n : ℝ)⁻¹ ≤ 1 / 200 := by grw [← hn] <;> norm_num
  have cm (e : C × Fin 3 ≃ C × Fin 3) (a : ℝ) (x y : C) : Commute (a • sig fun d => e (x, d)) (a • sig fun d => e (y, d)) := by
    simpa only [_root_.map_smul, loc_sig] using loc_commute e (a • sig id) x y
  obtain ⟨-, h0, h⟩ := near (ham_transpose p) (by omega) (below_trotter (cm (.refl _) _) (cm (.prodCongrLeft p) _) (fun _ => norm_sig 0 _)
    (fun _ => norm_sig 1 _) p (fun x y h => sig_commute (fun d e h' => h e (congrArg Prod.fst h').symm) _ _) (by positivity) hε)
  --> h0 : 0 < (sqr (exp ((2 ^ n)⁻¹ • ∑ x, -coupling 1 • sig fun d => (Equiv.prodCongrLeft p) (x, d)) * exp ((2 ^ n)⁻¹ • ∑ x, -coupling 0 • sig fun d => (Equiv.refl (C × Fin 3)) (x, d))) n).trace
  --> h : |Real.log (sqr (exp ((2 ^ n)⁻¹ • ∑ x, -coupling 1 • sig fun d => (Equiv.prodCongrLeft p) (x, d)) * exp ((2 ^ n)⁻¹ • ∑ x, -coupling 0 • sig fun d => (Equiv.refl (C × Fin 3)) (x, d))) n).trace - Real.log (exp (ham p)).trace| ≤ ↑(Fintype.card C) * (480 * (2 ^ n)⁻¹)
  have sm (c : ℝ) (X : Op (C × Fin 3)) (l : ℕ) : sqr (c • X) l = c ^ 2 ^ l • sqr X l := by
    induction l with
    --> ⊢ sqr (c • X) 0 = c ^ 2 ^ 0 • sqr X 0
    | zero => simp [sqr]
    --> ih : sqr (c • X) l = c ^ 2 ^ l • sqr X l  ⊢ sqr (c • X) (l + 1) = c ^ 2 ^ (l + 1) • sqr X (l + 1)
    | succ l ih => simp only [sqr, ih, transpose_smul, smul_mul_smul, ← pow_add, Nat.two_pow_succ]
  have tr : _ = _ * knet n p := trace_sqr (isGate_sig (gamma n 0)) (isGate_sig (gamma n 1)) (.refl _) (.prodCongrLeft p) n
  --> tr : (sqr ((lay (Equiv.prodCongrLeft p) fun x => 1 + -(3 * gamma n 1 ^ 2) • sig id) * lay (Equiv.refl (C × Fin 3)) fun x => 1 + -(3 * gamma n 0 ^ 2) • sig id) n).trace = 2 ^ Fintype.card (C × Fin 3) * knet n p
  rw [exp_sum_sig, exp_sum_sig, smul_mul_smul, sm, trace_smul, tr, smul_eq_mul] at h0 h
  --> h0 : 0 < (Real.cosh (coupling 1 / 2 ^ n) ^ Fintype.card C * Real.cosh (coupling 0 / 2 ^ n) ^ Fintype.card C) ^ 2 ^ n * (2 ^ Fintype.card (C × Fin 3) * knet n p)
  --> h : |Real.log ((Real.cosh (coupling 1 / 2 ^ n) ^ Fintype.card C * Real.cosh (coupling 0 / 2 ^ n) ^ Fintype.card C) ^ 2 ^ n * (2 ^ Fintype.card (C × Fin 3) * knet n p)) - Real.log (exp (ham p)).trace| ≤ …
  have pos := pos_of_mul_pos_right (pos_of_mul_pos_right h0 (by positivity)) (by positivity)
  --> pos : 0 < knet n p
  simp (disch := positivity) only [Real.log_mul, Real.log_pow, Fintype.card_prod, Fintype.card_fin] at h
  --> h : |↑(2 ^ n) * (↑(Fintype.card C) * Real.log (Real.cosh (coupling 1 / 2 ^ n)) + ↑(Fintype.card C) * Real.log (Real.cosh (coupling 0 / 2 ^ n))) + (↑(Fintype.card C * 3) * Real.log 2 + Real.log (knet n p)) - Real.log (exp (ham p)).trace| ≤ …
  have c (s : ℕ) : Fintype.card C * (2 ^ n * Real.log (Real.cosh (coupling s / 2 ^ n))) ∈ Set.Icc (0 : ℝ) (Fintype.card C * (2 * (2 ^ n)⁻¹)) := by
    have := Real.log_nonneg (Real.one_le_cosh (coupling s / 2 ^ n))
    --> this : 0 ≤ Real.log (Real.cosh (coupling s / 2 ^ n))
    obtain ⟨c0, c2⟩ := coupling_mem s
    --> c0 : 0 < coupling s;  c2 : coupling s < 2
    refine ⟨by positivity, ?_⟩
    --> ⊢ ↑(Fintype.card C) * (2 ^ n * Real.log (Real.cosh (coupling s / 2 ^ n))) ≤ ↑(Fintype.card C) * (2 * (2 ^ n)⁻¹)
    grw [Real.cosh_le_exp_half_sq, Real.log_exp, c2.le]
    --> ⊢ ↑(Fintype.card C) * (2 ^ n * ((2 / 2 ^ n) ^ 2 / 2)) ≤ ↑(Fintype.card C) * (2 * (2 ^ n)⁻¹)
    field_simp; /-> ⊢ ↑(Fintype.card C) ≤ ↑(Fintype.card C) -/ rfl
  have l8 : Real.log 8 = 3 * Real.log 2 := by simpa [show (2 : ℝ) ^ 3 = 8 by norm_num] using Real.log_pow 2 3
  push_cast at h
  --> h : |2 ^ n * … + (↑(Fintype.card C) * 3 * Real.log 2 + Real.log (knet n p)) - Real.log (exp (ham p)).trace| ≤ …
  rw [abs_le] at h ⊢
  --> h : -(↑(Fintype.card C) * (480 * (2 ^ n)⁻¹)) ≤ … ∧ 2 ^ n * (↑(Fintype.card C) * Real.log (Real.cosh (coupling 1 / 2 ^ n)) + ↑(Fintype.card C) * Real.log (Real.cosh (coupling 0 / 2 ^ n))) + (↑(Fintype.card C) * 3 * Real.log 2 + Real.log (knet n p)) - Real.log (exp (ham p)).trace ≤ …
  --> ⊢ 0 < knet n p ∧ -(↑(Fintype.card C) * (500 / 2 ^ n)) ≤ … ∧ free p - ↑(Fintype.card C) * Real.log 8 - Real.log (knet n p) ≤ ↑(Fintype.card C) * (500 / 2 ^ n)
  rw [free, l8, div_eq_mul_inv]
  --> ⊢ 0 < knet n p ∧ -(↑(Fintype.card C) * (500 * (2 ^ n)⁻¹)) ≤ Real.log (trace (exp (ham p))) - ↑(Fintype.card C) * (3 * Real.log 2) - Real.log (knet n p) ∧ Real.log (trace (exp (ham p))) - ↑(Fintype.card C) * (3 * Real.log 2) - Real.log (knet n p) ≤ ↑(Fintype.card C) * (500 * (2 ^ n)⁻¹)
  exact ⟨pos, by linarith [h.2, (c 0).1, (c 1).1, (c 0).2], by linarith [h.1, (c 0).2, (c 1).2, (c 0).1]⟩

theorem free_copies (e : D × C ≃ S) (p : Fin 3 → C ≃ C) (q : Fin 3 → S ≃ S) (h : ∀ d k x, (q d).symm (e (k, x)) = e (k, (p d).symm x)) :
    free q = Fintype.card D * free p := by
  have c : Fintype.card S = Fintype.card D * Fintype.card C := by rw [← Fintype.card_congr e, Fintype.card_prod]
  have k (n : ℕ) : knet n q = knet n p ^ Fintype.card D := by
    let E : (S → Om n) ≃ (D → C → Om n) := (e.symm.arrowCongr (.refl _)).trans (Equiv.curry _ _ _)
    simp only [knet, net, div_pow, c]
    --> ⊢ (∑ x, ∑ x_1, ∏ x_2, (hol (gamma n 0) (gamma n 1) n (x x_2.1) (x_1 ((q x_2.2).symm x_2.1))).re) / (↑(Fintype.card (Om n)) ^ (Fintype.card D * Fintype.card C)) ^ 2 = (∑ x, ∑ x_1, ∏ x_2, (hol (gamma n 0) (gamma n 1) n (x x_2.1) (x_1 ((p x_2.2).symm x_2.1))).re) ^ Fintype.card D / ((↑(Fintype.card (Om n)) ^ Fintype.card C) ^ 2) ^ Fintype.card D
    refine congrArg₂ _ ?_ (by ring)
    --> ⊢ ∑ x, ∑ x_1, ∏ x_2, (hol (gamma n 0) (gamma n 1) n (x x_2.1) (x_1 ((q x_2.2).symm x_2.1))).re = (∑ x, ∑ x_1, ∏ x_2, (hol (gamma n 0) (gamma n 1) n (x x_2.1) (x_1 ((p x_2.2).symm x_2.1))).re) ^ Fintype.card D
    simp only [← card_univ, ← prod_const, Fintype.prod_sum]
    --> ⊢ … = ∑ x, ∑ x_1, ∏ i, ∏ x_2, (hol (gamma n 0) (gamma n 1) n (x i x_2.1) (x_1 i ((p x_2.2).symm x_2.1))).re
    refine Fintype.sum_equiv E _ _ fun ξ => Fintype.sum_equiv E _ _ fun η => ?_
    --> ξ η : S → Om n
    --> ⊢ ∏ x, (hol (gamma n 0) (gamma n 1) n (ξ x.1) (η ((q x.2).symm x.1))).re = ∏ i, ∏ x, (hol (gamma n 0) (gamma n 1) n (E ξ i x.1) (E η i ((p x.2).symm x.1))).re
    simp [Fintype.prod_prod_type, ← e.prod_comp, h, E]
  refine eq_of_abs_sub_nonpos (ge_of_tendsto ((tendsto_pow_atTop_atTop_of_one_lt one_lt_two).const_div_atTop (1000 * Fintype.card S : ℝ))
    (Filter.eventually_atTop.2 ⟨8, fun n hn => ?_⟩))
  --> n : ℕ;  hn : 8 ≤ n  ⊢ |free q - ↑(Fintype.card D) * free p| ≤ 1000 * ↑(Fintype.card S) / 2 ^ n
  have h1 := abs_le.1 (free_approx hn p).2
  --> h1 : -(↑(Fintype.card C) * (500 / 2 ^ n)) ≤ free p - ↑(Fintype.card C) * Real.log 8 - Real.log (knet n p) ∧ free p - ↑(Fintype.card C) * Real.log 8 - Real.log (knet n p) ≤ ↑(Fintype.card C) * (500 / 2 ^ n)
  have h2 := abs_le.1 (free_approx hn q).2
  --> h2 : -(↑(Fintype.card S) * (500 / 2 ^ n)) ≤ free q - ↑(Fintype.card S) * Real.log 8 - Real.log (knet n q) ∧ free q - ↑(Fintype.card S) * Real.log 8 - Real.log (knet n q) ≤ ↑(Fintype.card S) * (500 / 2 ^ n)
  simp only [k, Real.log_pow, c, Nat.cast_mul, abs_le] at h2 ⊢
  --> h2 : -(↑(Fintype.card D) * ↑(Fintype.card C) * (500 / 2 ^ n)) ≤ free q - ↑(Fintype.card D) * ↑(Fintype.card C) * Real.log 8 - ↑(Fintype.card D) * Real.log (knet n p) ∧ free q - ↑(Fintype.card D) * ↑(Fintype.card C) * Real.log 8 - ↑(Fintype.card D) * Real.log (knet n p) ≤ ↑(Fintype.card D) * ↑(Fintype.card C) * (500 / 2 ^ n)
  --> ⊢ -(1000 * (↑(Fintype.card D) * ↑(Fintype.card C)) / 2 ^ n) ≤ free q - ↑(Fintype.card D) * free p ∧ free q - ↑(Fintype.card D) * free p ≤ 1000 * (↑(Fintype.card D) * ↑(Fintype.card C)) / 2 ^ n
  exact ⟨by linear_combination h2.1 + (Fintype.card D : ℝ) * h1.2, by linear_combination h2.2 + (Fintype.card D : ℝ) * h1.1⟩

end
end Kag.Phys

end

section -- Phys.Main


/-! The thermodynamic limit exists, and is the growth rate of the honeycomb network. -/
namespace Kag
open Finset Matrix Filter Topology
set_option maxHeartbeats 200000
namespace Phys

def grid {Z : Type} (σ : Z ≃ Z) : Fin 3 → Z × Z ≃ Z × Z := ![.refl _, σ.prodCongr (.refl _), .prodCongr (.refl _) σ]

def tor (L : ℕ) := grid (Equiv.subRight (1 : ZMod L))

theorem free_tor (L : ℕ) [NeZero L] : Real.log (Problem.partition L) = free (tor L) := by
  have ex (p q : Problem.Site L) : Problem.exchange L p q = (1 / 2 : ℝ) • pm (Equiv.swap p q) - (1 / 4 : ℝ) • pm 1 := by
    ext; /-> i✝ j✝ : Problem.Config L  ⊢ Problem.exchange L p q i✝ j✝ = ((1 / 2) • pm (Equiv.swap p q) - (1 / 4) • pm 1) i✝ j✝ -/ simp [Problem.exchange, pm]
  have t (x : Problem.Cell L) : tor L 0 x = x ∧ tor L 1 x = x - (1, 0) ∧ tor L 2 x = x - (0, 1) := by simp [tor, grid, Prod.ext_iff]
  suffices (-3 / 2 : ℝ) • Problem.hamiltonian L = ham (tor L) by rw [Problem.partition, this, free]
  rw [Problem.hamiltonian, ham, ← sum_add_distrib, Finset.smul_sum]
  --> ⊢ ∑ x, (-3 / 2) • (Problem.triangle L (x, 0) (x, 1) (x, 2) + (7 / 10) • Problem.triangle L (x, 0) (x - (1, 0), 1) (x - (0, 1), 2)) = ∑ x, ((-coupling 0 • sig fun d => (x, d)) + -coupling 1 • sig fun d => ((tor L d) x, d))
  refine sum_congr rfl fun x _ => ?_
  --> x : Problem.Cell L;  x✝ : x ∈ univ  ⊢ … = (-coupling 0 • sig fun d => (x, d)) + …
  simp only [Problem.triangle, ex, sig, Fin.sum_univ_three, Fin.reduceAdd, t, coupling]
  match_scalars <;> norm_num

theorem free_grid {K Z Z' : Type} [Fintype K] [Fintype Z] [Fintype Z'] [DecidableEq K] [DecidableEq Z] [DecidableEq Z']
    (e : K × Z ≃ Z') (σ : Z ≃ Z) (τ : Z' ≃ Z') (o : Z) (h : ∀ k z, z ≠ o → τ (e (k, z)) = e (k, σ z)) :
    |free (grid τ) - Fintype.card K ^ 2 * free (grid σ)| ≤ 32 * Fintype.card K * Fintype.card Z' := by
  let ρ : Z' ≃ Z' := e.symm.trans (((Equiv.refl K).prodCongr σ).trans e)
  let t := univ.image fun k => e (k, o)
  have h1 := free_copies ((Equiv.prodProdProdComm _ _ _ _).trans (e.prodCongr e)) (grid σ) (grid ρ) fun d => by
    --> d : Fin 3
    --> ⊢ ∀ (k : K × K) (x : Z × Z), (grid ρ d).symm (((Equiv.prodProdProdComm K K Z Z).trans (e.prodCongr e)) (k, x)) = ((Equiv.prodProdProdComm K K Z Z).trans (e.prodCongr e)) (k, (grid σ d).symm x)
    fin_cases d <;> simp [grid, ρ]
  --> h1 : free (grid ρ) = ↑(Fintype.card (K × K)) * free (grid σ)
  have h2 : ∀ x ∉ t, τ x = ρ x := e.surjective.forall.2 fun ⟨k, z⟩ hx => by simpa [ρ] using h k z (by rintro rfl; /-> x✝ : K × Z;  k : K;  z : Z;  h : ∀ (k : K) (z_1 : Z), z_1 ≠ z → τ (e (k, z_1)) = e (k, σ z_1);  hx : e (k, z) ∉ t  ⊢ False -/ simp [t] at hx)
  rw [sq, ← Nat.cast_mul, ← Fintype.card_prod, ← h1]
  --> ⊢ |free (grid τ) - free (grid ρ)| ≤ 32 * ↑(Fintype.card K) * ↑(Fintype.card Z')
  refine (free_lip _ _ (t ×ˢ univ ∪ univ ×ˢ t) fun ⟨x, y⟩ hx d => ?_).trans ?_
  --> x✝ : Z' × Z';  d : Fin 3;  x y : Z';  hx : (x, y) ∉ t ×ˢ univ ∪ univ ×ˢ t
  --> ⊢ (grid τ d) (x, y) = (grid ρ d) (x, y)
  · simp only [mem_union, mem_product, mem_univ, true_and, and_true, not_or] at hx
    --> hx : x ∉ t ∧ y ∉ t
    fin_cases d <;> simp [grid, h2, hx]
  --> ⊢ 16 * ↑(#(t ×ˢ univ ∪ univ ×ˢ t)) ≤ 32 * ↑(Fintype.card K) * ↑(Fintype.card Z')
  · grw [card_union_le, card_product, card_product, show #t ≤ Fintype.card K from card_image_le]
    --> ⊢ 16 * ↑(Fintype.card K * #univ + #univ * Fintype.card K) ≤ 32 * ↑(Fintype.card K) * ↑(Fintype.card Z')
    simp; /-> ⊢ 16 * (↑(Fintype.card K) * ↑(Fintype.card Z') + ↑(Fintype.card Z') * ↑(Fintype.card K)) ≤ … -/ linarith

theorem free_mul (K L N : ℕ) [NeZero K] [NeZero L] [NeZero N] (h : N = K * L) :
    |free (tor N) / N ^ 2 - free (tor L) / L ^ 2| ≤ 32 / L := by
  subst h
  --> ⊢ |free (tor (K * L)) / ↑(K * L) ^ 2 - free (tor L) / ↑L ^ 2| ≤ 32 / ↑L
  have hK := NeZero.pos K
  --> hK : 0 < K
  have hL := NeZero.pos L
  --> hL : 0 < L
  have b : Function.Bijective fun x : Fin K × ZMod L => ((L * x.1 + x.2.val : ℕ) : ZMod (K * L)) :=
    (Fintype.bijective_iff_surjective_and_card _).2 ⟨fun y => ⟨(⟨y.val / L, (Nat.div_lt_iff_lt_mul hL).2 y.val_lt⟩, y.val), by
      --> y : ZMod (K * L)  ⊢ (fun x => ↑(L * ↑x.1 + x.2.val)) (⟨y.val / L, ⋯⟩, ↑y.val) = y
      simp only [ZMod.val_natCast, Nat.div_add_mod, ZMod.natCast_zmod_val]⟩, by simp⟩
  have := free_grid (.ofBijective _ b) (.subRight 1) (.subRight 1) 0 fun k z hz => by
    --> k : Fin K;  z : ZMod L;  hz : z ≠ 0
    --> ⊢ (Equiv.subRight 1) ((Equiv.ofBijective (fun x => ↑(L * ↑x.1 + x.2.val)) b) (k, z)) = (Equiv.ofBijective (fun x => ↑(L * ↑x.1 + x.2.val)) b) (k, (Equiv.subRight 1) z)
    obtain ⟨m, hm⟩ := Nat.exists_eq_add_one_of_ne_zero ((ZMod.val_ne_zero z).2 hz)
    --> m : ℕ;  hm : z.val = m + 1
    have : (z - 1).val = m := by
      rw [← z.natCast_zmod_val, hm, Nat.cast_succ, add_sub_cancel_right, ZMod.val_natCast_of_lt (by have := z.val_lt; /-> this : z.val < L  ⊢ m < L -/ omega)]
    simp [hm, this, add_sub_assoc, -ZMod.natCast_val]
  --> this : |free (grid (Equiv.subRight 1)) - ↑(Fintype.card (Fin K)) ^ 2 * free (grid (Equiv.subRight 1))| ≤ 32 * ↑(Fintype.card (Fin K)) * ↑(Fintype.card (ZMod (K * L)))
  simp only [Fintype.card_fin, ZMod.card] at this
  --> this : |free (grid (Equiv.subRight 1)) - ↑K ^ 2 * free (grid (Equiv.subRight 1))| ≤ 32 * ↑K * ↑(K * L)
  calc _ = |(free (tor (K * L)) - K ^ 2 * free (tor L)) / (K * L) ^ 2| := by push_cast; congr 1; /-> ⊢ free (tor (K * L)) / (↑K * ↑L) ^ 2 - free (tor L) / ↑L ^ 2 = … -/ field_simp
    _ ≤ _ := by grw [abs_div, abs_sq, tor, tor, this]; push_cast; field_simp; /-> ⊢ 1 ≤ 1 -/ rfl

theorem tendsto_value : Tendsto (fun n : ℕ => free (tor (n + 1)) / ((n : ℝ) + 1) ^ 2) atTop (𝓝 value) := by
  obtain ⟨v, h⟩ := cauchySeq_tendsto_of_complete <| cauchySeq_of_le_tendsto_0' (s := fun n : ℕ => free (tor (n + 1)) / ((n : ℝ) + 1) ^ 2)
    (fun n => 64 / (n + 1)) (fun n m h => by
      --> n m : ℕ;  h : n ≤ m
      --> ⊢ dist (free (tor (n + 1)) / (↑n + 1) ^ 2) (free (tor (m + 1)) / (↑m + 1) ^ 2) ≤ 64 / (↑n + 1)
      have h1 := free_mul (m + 1) (n + 1) _ rfl
      --> h1 : |free (tor ((m + 1) * (n + 1))) / ↑((m + 1) * (n + 1)) ^ 2 - free (tor (n + 1)) / ↑(n + 1) ^ 2| ≤ 32 / ↑(n + 1)
      have h2 := free_mul (n + 1) (m + 1) _ (mul_comm _ _)
      --> h2 : |free (tor ((m + 1) * (n + 1))) / ↑((m + 1) * (n + 1)) ^ 2 - free (tor (m + 1)) / ↑(m + 1) ^ 2| ≤ 32 / ↑(m + 1)
      simp only [Nat.cast_succ, ← Real.dist_eq] at h1 h2
      --> h1 : dist (free (tor ((m + 1) * (n + 1))) / ↑((m + 1) * (n + 1)) ^ 2) (free (tor (n + 1)) / (↑n + 1) ^ 2) ≤ 32 / (↑n + 1)
      --> h2 : dist (free (tor ((m + 1) * (n + 1))) / ↑((m + 1) * (n + 1)) ^ 2) (free (tor (m + 1)) / (↑m + 1) ^ 2) ≤ 32 / (↑m + 1)
      grw [dist_triangle_left, h1, h2, ← h, ← add_div]; /-> ⊢ (32 + 32) / (↑n + 1) ≤ 64 / (↑n + 1) -/ norm_num)
    ((tendsto_natCast_atTop_atTop.atTop_add tendsto_const_nhds).const_div_atTop _)
  --> v : ℝ;  h : Tendsto (fun n => free (tor (n + 1)) / (↑n + 1) ^ 2) atTop (𝓝 v)
  simpa only [value, free_tor, h.limsup_eq] using h

variable {ι : Type} [Fintype ι] [DecidableEq ι]

theorem Ztor_eq (A B : T3 ι) (L : ℕ) [NeZero L] : Ztor A B L L = ∑ σ : (ZMod L × ZMod L) × Fin 3 → ι,
    (∏ x, A (σ (x, 1)) (σ (x, 0), σ (x, 2))) * ∏ x, B (σ (tor L 1 x, 1)) (σ (tor L 2 x, 2), σ (tor L 0 x, 0)) := by
  let E : (ZMod L → ZMod L → ι) × (ZMod L → ZMod L → ι) × (ZMod L → ZMod L → ι) ≃ ((ZMod L × ZMod L) × Fin 3 → ι) :=
    ⟨fun v s => ![v.2.2 s.1.1 s.1.2, v.1 (s.1.1 + 1) s.1.2, v.2.1 s.1.1 (s.1.2 + 1)] s.2,
    fun σ => (fun j i => σ ((j - 1, i), 1), fun j i => σ ((j, i - 1), 2), fun j i => σ ((j, i), 0)),
    fun v => by simp, fun σ => funext fun ⟨x, d⟩ => by fin_cases d <;> simp⟩
  rw [← E.sum_comp, Ztor, ← trace_transpose, transpose_pow, Thermo.trace_pow_eq]
  --> ⊢ ∑ h, ∏ i, (rowT A B L)ᵀ (h i) (h (i + 1)) = ∑ i, (∏ x, A (E i (x, 1)) (E i (x, 0), E i (x, 2))) * ∏ x, B (E i ((tor L 1) x, 1)) (E i ((tor L 2) x, 2), E i ((tor L 0) x, 0))
  simp only [transpose_apply, rowT, of_apply, Thermo.cyc_mul_eq, Fintype.prod_sum, Fintype.sum_prod_type]
  --> ⊢ ∑ x, ∑ x_1, ∑ x_2, ∏ i, (∏ i_1, slice B (x i i_1) (x_1 i i_1) (x_2 i i_1)) * ∏ i_1, slice A (x (i + 1) i_1) (x_2 i i_1) (x_1 i (i_1 + 1)) = ∑ x, ∑ x_1, ∑ y, (∏ x_2, A (E (x, x_1, y) (x_2, 1)) (E (x, x_1, y) (x_2, 0), E (x, x_1, y) (x_2, 2))) * ∏ x_2, B (E (x, x_1, y) ((tor L 1) x_2, 1)) (E (x, x_1, y) ((tor L 2) x_2, 2), E (x, x_1, y) ((tor L 0) x_2, 0))
  refine sum_congr rfl fun _ _ => sum_congr rfl fun _ _ => sum_congr rfl fun _ _ => ?_
  --> x✝⁵ : ZMod L → ZMod L → ι;  x✝⁴ : x✝⁵ ∈ univ;  x✝³ : ZMod L → ZMod L → ι;  x✝² : x✝³ ∈ univ
  --> x✝¹ : ZMod L → ZMod L → ι;  x✝ : x✝¹ ∈ univ
  --> ⊢ ∏ i, (∏ i_1, slice B (x✝⁵ i i_1) (x✝³ i i_1) (x✝¹ i i_1)) * ∏ i_1, slice A (x✝⁵ (i + 1) i_1) (x✝¹ i i_1) (x✝³ i (i_1 + 1)) = (∏ x, A (E (x✝⁵, x✝³, x✝¹) (x, 1)) (E (x✝⁵, x✝³, x✝¹) (x, 0), E (x✝⁵, x✝³, x✝¹) (x, 2))) * ∏ x, B (E (x✝⁵, x✝³, x✝¹) ((tor L 1) x, 1)) (E (x✝⁵, x✝³, x✝¹) ((tor L 2) x, 2), E (x✝⁵, x✝³, x✝¹) ((tor L 0) x, 0))
  rw [prod_mul_distrib, mul_comm]
  --> ⊢ (∏ x, ∏ i, slice A (x✝⁵ (x + 1) i) (x✝¹ x i) (x✝³ x (i + 1))) * ∏ x, ∏ i, slice B (x✝⁵ x i) (x✝³ x i) (x✝¹ x i) = …
  simp [E, slice, tor, grid, Fintype.prod_prod_type]

theorem Ztor_vertex {n : ℕ} {c : ℝ} {Φ Ψ : Matrix (Om n) ι ℝ} (h : Φ * Ψᵀ = c • Kmat n) (L : ℕ) [NeZero L] :
    Ztor (vertex Φ) (vertex Ψ) L L = c ^ (L * L * 3) * knet n (tor L) := by
  have v (Φ : Matrix (Om n) ι ℝ) (a : Fin 3 → ι) : vertex Φ (a 1) (a 0, a 2) = √(Fintype.card (Om n)) * ∑ ξ, ∏ d, Φ ξ (a d) := by
    simp only [vertex, tri_apply, Fin.prod_univ_three, mul_comm (Φ _ (a 1))]
  have w (Φ : Matrix (Om n) ι ℝ) (p : Fin 3 → Equiv.Perm (ZMod L × ZMod L)) (σ : (ZMod L × ZMod L) × Fin 3 → ι) :
      ∏ x, vertex Φ (σ (p 1 x, 1)) (σ (p 0 x, 0), σ (p 2 x, 2)) =
        √(Fintype.card (Om n)) ^ (L * L) * ∑ ξ : _ → Om n, ∏ i, Φ (ξ ((p i.2).symm i.1)) (σ i) := by
    rw [prod_congr rfl fun x _ => v Φ fun d => σ (p d x, d), prod_mul_distrib, Fintype.prod_sum]
    --> ⊢ (∏ x, √↑(Fintype.card (Om n))) * ∑ x, ∏ i, ∏ d, Φ (x i) (σ ((p d) i, d)) = …
    refine congrArg₂ _ (by simp) (sum_congr rfl fun ξ _ => ?_)
    --> ξ : ZMod L × ZMod L → Om n;  x✝ : ξ ∈ univ
    --> ⊢ ∏ i, ∏ d, Φ (ξ i) (σ ((p d) i, d)) = ∏ i, Φ (ξ ((Equiv.symm (p i.2)) i.1)) (σ i)
    rw [← Fintype.prod_prod_type']
    --> ⊢ ∏ x, Φ (ξ x.1) (σ ((p x.2) x.1, x.2)) = ∏ i, Φ (ξ ((Equiv.symm (p i.2)) i.1)) (σ i)
    exact Fintype.prod_equiv (.prodCongrLeft p) _ _ fun ⟨x, d⟩ => by simp
  --> w : ∀ (Φ : Matrix (Om n) ι ℝ) (p : Fin 3 → Equiv.Perm (ZMod L × ZMod L)) (σ : (ZMod L × ZMod L) × Fin 3 → ι), ∏ x, vertex Φ (σ ((p 1) x, 1)) (σ ((p 0) x, 0), σ ((p 2) x, 2)) = √↑(Fintype.card (Om n)) ^ (L * L) * ∑ ξ, ∏ i, Φ (ξ ((Equiv.symm (p i.2)) i.1)) (σ i)
  have w1 := w Φ fun _ => .refl _
  --> w1 : ∀ (σ : (ZMod L × ZMod L) × Fin 3 → ι), ∏ x, vertex Φ (σ ((Equiv.refl (ZMod L × ZMod L)) x, 1)) (σ ((Equiv.refl (ZMod L × ZMod L)) x, 0), σ ((Equiv.refl (ZMod L × ZMod L)) x, 2)) = √↑(Fintype.card (Om n)) ^ (L * L) * ∑ ξ, ∏ i, Φ (ξ ((Equiv.refl (ZMod L × ZMod L)).symm i.1)) (σ i)
  simp only [Equiv.refl_symm, Equiv.refl_apply] at w1
  --> w1 : ∀ (σ : (ZMod L × ZMod L) × Fin 3 → ι), ∏ x, vertex Φ (σ (x, 1)) (σ (x, 0), σ (x, 2)) = √↑(Fintype.card (Om n)) ^ (L * L) * ∑ ξ, ∏ i, Φ (ξ i.1) (σ i)
  have k (ξ η : (ZMod L × ZMod L) × Fin 3 → Om n) : ∑ σ : _ → ι, (∏ i, Φ (ξ i) (σ i)) * ∏ i, Ψ (η i) (σ i) =
      (c / Fintype.card (Om n)) ^ (L * L * 3) * ∏ i, (hol (gamma n 0) (gamma n 1) n (ξ i) (η i)).re := by
    trans ∏ i, (Φ * Ψᵀ) (ξ i) (η i)
    --> ⊢ ∑ σ, (∏ i, Φ (ξ i) (σ i)) * ∏ i, Ψ (η i) (σ i) = ∏ i, (Φ * Ψᵀ) (ξ i) (η i)
    · simp only [mul_apply, transpose_apply, Fintype.prod_sum, prod_mul_distrib]
    --> ⊢ ∏ i, (Φ * Ψᵀ) (ξ i) (η i) = …
    · simp [h, Kmat, prod_mul_distrib]; /-> ⊢ c ^ (L * L * 3) * ((∏ x, (hol (gamma n 0) (gamma n 1) n (ξ x) (η x)).re) / ↑(Fintype.card (Om n)) ^ (L * L * 3)) = … * ∏ x, (hol (gamma n 0) (gamma n 1) n (ξ x) (η x)).re -/ ring
  --> k : ∀ (ξ η : (ZMod L × ZMod L) × Fin 3 → Om n), ∑ σ, (∏ i, Φ (ξ i) (σ i)) * ∏ i, Ψ (η i) (σ i) = (c / ↑(Fintype.card (Om n))) ^ (L * L * 3) * ∏ i, (hol (gamma n 0) (gamma n 1) n (ξ i) (η i)).re
  rw [Ztor_eq]
  --> ⊢ ∑ σ, (∏ x, vertex Φ (σ (x, 1)) (σ (x, 0), σ (x, 2))) * ∏ x, vertex Ψ (σ ((tor L 1) x, 1)) (σ ((tor L 2) x, 2), σ ((tor L 0) x, 0)) = c ^ (L * L * 3) * knet n (tor L)
  simp only [w1, fun a (σ : (ZMod L × ZMod L) × Fin 3 → ι) x b => (sym3_vertex Ψ a (σ (x, 2)) b).2, w,
    mul_mul_mul_comm, ← mul_pow, Real.mul_self_sqrt (Nat.cast_nonneg _)]
  --> ⊢ ∑ x, ↑(Fintype.card (Om n)) ^ (L * L) * ((∑ ξ, ∏ i, Φ (ξ i.1) (x i)) * ∑ ξ, ∏ i, Ψ (ξ ((tor L i.2).symm i.1)) (x i)) = c ^ (L * L * 3) * knet n (tor L)
  simp only [sum_mul_sum]
  --> ⊢ ∑ x, ↑(Fintype.card (Om n)) ^ (L * L) * ∑ i, ∑ j, (∏ i_1, Φ (i i_1.1) (x i_1)) * ∏ i, Ψ (j ((tor L i.2).symm i.1)) (x i) = c ^ (L * L * 3) * knet n (tor L)
  rw [← Finset.mul_sum, ← sum_comm_cycle]
  --> ⊢ ↑(Fintype.card (Om n)) ^ (L * L) * ∑ x, ∑ y, ∑ z, (∏ i, Φ (x i.1) (z i)) * ∏ i, Ψ (y ((tor L i.2).symm i.1)) (z i) = c ^ (L * L * 3) * knet n (tor L)
  simp only [k, ← Finset.mul_sum, knet, net, Fintype.card_prod, ZMod.card, div_pow]
  --> ⊢ ↑(Fintype.card (Om n)) ^ (L * L) * (c ^ (L * L * 3) / ↑(Fintype.card (Om n)) ^ (L * L * 3) * ∑ i, ∑ i_1, ∏ i_2, (hol (gamma n 0) (gamma n 1) n (i i_2.1) (i_1 ((tor L i_2.2).symm i_2.1))).re) = c ^ (L * L * 3) * ((∑ x, ∑ x_1, ∏ x_2, (hol (gamma n 0) (gamma n 1) n (x x_2.1) (x_1 ((tor L x_2.2).symm x_2.1))).re) / (↑(Fintype.card (Om n)) ^ (L * L)) ^ 2)
  have := card_Om_pos n
  --> this : 0 < Fintype.card (Om n)
  field_simp; /-> ⊢ (↑(Fintype.card (Om n)) ^ (L * L)) ^ 3 * c ^ (L * L * 3) * … = c ^ (L * L * 3) * ↑(Fintype.card (Om n)) ^ (L * L * 3) * ∑ i, ∑ i_1, ∏ i_2, (hol (gamma n 0) (gamma n 1) n (i i_2.1) (i_1 ((tor L i_2.2).symm i_2.1))).re -/ ring

end Phys
open Phys

theorem value_mem_of_growth {ι : Type} [Fintype ι] [DecidableEq ι] {n : ℕ} (hn : 20 ≤ n) {c lo hi : ℝ} (hc : 0 < c)
    {Φ Ψ : Matrix (Om n) ι ℝ} (h : Φ * Ψᵀ = c • Kmat n) (hg : Growth (vertex Φ) (vertex Ψ) lo hi) :
    value - (Real.log 8 - 3 * Real.log c) ∈ Set.Icc (lo - 1000 / 2 ^ n) (hi + 1000 / 2 ^ n) := by
  suffices ∀ ε > (0 : ℝ), _ ∧ _ from ⟨le_of_forall_pos_le_add fun ε hε => (this ε hε).1, le_of_forall_pos_le_add fun ε hε => (this ε hε).2⟩
  --> ⊢ ∀ ε > 0, lo - 1000 / 2 ^ n ≤ … + ε ∧ value - (Real.log 8 - 3 * Real.log c) ≤ hi + 1000 / 2 ^ n + ε
  intro ε hε
  --> ε : ℝ;  hε : ε > 0
  obtain ⟨L0, h0⟩ := Metric.tendsto_atTop.1 tendsto_value _ (half_pos hε)
  --> L0 : ℕ;  h0 : ∀ n ≥ L0, dist (free (tor (n + 1)) / (↑n + 1) ^ 2) value < ε / 2
  obtain ⟨L, hL, h1, h2⟩ := hg _ (half_pos hε) L0
  --> L : ℕ;  hL : L ≥ L0
  --> h1 : lo - ε / 2 ≤ Real.log (Ztor (vertex Φ) (vertex Ψ) (L + 1) (L + 1)) / (↑L + 1) ^ 2
  --> h2 : Real.log (Ztor (vertex Φ) (vertex Ψ) (L + 1) (L + 1)) / (↑L + 1) ^ 2 ≤ hi + ε / 2
  obtain ⟨pos, h3⟩ := free_approx (n := n) (by omega) (tor (L + 1))
  --> pos : 0 < knet n (tor (L + 1))
  --> h3 : |free (tor (L + 1)) - ↑(Fintype.card (ZMod (L + 1) × ZMod (L + 1))) * Real.log 8 - Real.log (knet n (tor (L + 1)))| ≤ ↑(Fintype.card (ZMod (L + 1) × ZMod (L + 1))) * (500 / 2 ^ n)
  have h4 := abs_lt.1 (h0 L hL)
  --> h4 : -(ε / 2) < free (tor (L + 1)) / (↑L + 1) ^ 2 - value ∧ free (tor (L + 1)) / (↑L + 1) ^ 2 - value < ε / 2
  have h5 : |(free (tor (L + 1)) - Real.log (Ztor (vertex Φ) (vertex Ψ) (L + 1) (L + 1))) / (L + 1) ^ 2 - (Real.log 8 - 3 * Real.log c)| ≤ 1000 / 2 ^ n := by
    rw [div_sub' (by positivity), abs_div, abs_sq, div_le_iff₀' (by positivity), Ztor_vertex h, Real.log_mul (by positivity) pos.ne', Real.log_pow]
    --> ⊢ |free (tor (L + 1)) - (↑((L + 1) * (L + 1) * 3) * Real.log c + Real.log (knet n (tor (L + 1)))) - (↑L + 1) ^ 2 * (Real.log 8 - 3 * Real.log c)| ≤ (↑L + 1) ^ 2 * (1000 / 2 ^ n)
    grw [show (500 : ℝ) ≤ 1000 by norm_num, Fintype.card_prod, ZMod.card] at h3
    --> h3 : |free (tor (L + 1)) - ↑((L + 1) * (L + 1)) * Real.log 8 - Real.log (knet n (tor (L + 1)))| ≤ ↑((L + 1) * (L + 1)) * (1000 / 2 ^ n)
    refine (congrArg abs ?_).trans_le (h3.trans_eq ?_) <;> push_cast <;> ring
  rw [sub_div, abs_le] at h5
  --> h5 : -(1000 / 2 ^ n) ≤ free (tor (L + 1)) / (↑L + 1) ^ 2 - … / (↑L + 1) ^ 2 - (Real.log 8 - 3 * Real.log c) ∧ free (tor (L + 1)) / (↑L + 1) ^ 2 - Real.log (Ztor (vertex Φ) (vertex Ψ) (L + 1) (L + 1)) / (↑L + 1) ^ 2 - (Real.log 8 - 3 * Real.log c) ≤ 1000 / 2 ^ n
  constructor <;> linarith [h4.1, h4.2, h5.1, h5.2]

end Kag

end

section -- Phys.Sup

/-! Pointwise bounds on the edge operator. -/
namespace Kag
open Finset Quaternion
set_option maxHeartbeats 200000
namespace Phys

/-- The random quaternion `H` has constant norm, and its second moment is rank one plus a scalar. -/
def Spread {Ω : Type} [Fintype Ω] (H : Ω → ℍ) (n m : ℝ) : Prop := (∀ η, normSq (H η) = n) ∧
  ∃ h : ℍ, normSq h = m ∧ ∀ p, ∑ η, (H η * p).re ^ 2 = Fintype.card Ω * ((h * p).re ^ 2 + (n - m) / 4 * normSq p)

theorem re_comm (p q : ℍ) : (p * q).re = (q * p).re := by simp only [re_mul]; /-> ⊢ p.re * q.re - p.imI * q.imI - p.imJ * q.imJ - p.imK * q.imK = q.re * p.re - q.imI * p.imI - q.imJ * p.imJ - q.imK * p.imK -/ ring

variable {Ω : Type} [Fintype Ω] {H : Ω → ℍ} {n m : ℝ}

theorem Spread.mul : Spread H n m → ∀ u v : ℍ, Spread (fun η => u * H η * v) (normSq u * n * normSq v) (normSq u * m * normSq v)
  | ⟨a, h, b, c⟩, u, v => ⟨by simp [a], u * h * v, by simp [b], fun p => by
    --> ⊢ ∑ η, ((fun η => u * H η * v) η * p).re ^ 2 = ↑(Fintype.card Ω) * ((u * h * v * p).re ^ 2 + (normSq u * n * normSq v - normSq u * m * normSq v) / 4 * normSq p)
    simp only [mul_assoc u, re_comm u]; simp only [mul_assoc, c, map_mul]; /-> ⊢ ↑(Fintype.card Ω) * ((h * (v * (p * u))).re ^ 2 + (n - m) / 4 * (normSq v * (normSq p * normSq u))) = ↑(Fintype.card Ω) * ((h * (v * (p * u))).re ^ 2 + (normSq u * (n * normSq v) - normSq u * (m * normSq v)) / 4 * normSq p) -/ ring⟩

theorem Spread.sq {l : ℕ} {H H' : Om l → ℍ} {G : Om (l + 1) → ℍ} :
    Spread H n m → Spread H' n m → (∀ η, G η = H η.1 * star (H' η.2)) → Spread G (n ^ 2) (m ^ 2)
  | ⟨a, h, b, c⟩, ⟨a', h', b', c'⟩, g => ⟨by simp [g, a, a', pow_two], h * star h', by simp [b, b', pow_two], fun p => by
    --> ⊢ ∑ η, (G η * p).re ^ 2 = ↑(Fintype.card (Om (l + 1))) * ((h * star h' * p).re ^ 2 + (n ^ 2 - m ^ 2) / 4 * normSq p)
    have e (q : ℍ) : (h * (star q * p)).re = (q * star (p * h)).re := by
      rw [← re_star (q * _), star_mul, star_star, mul_assoc, re_comm p, mul_assoc]
    have g (ξ η : Om l) : G (ξ, η) = H ξ * star (H' η) := g _
    rw [sum_Om_succ, sum_comm]
    --> ⊢ ∑ y, ∑ x, (G (x, y) * p).re ^ 2 = …
    simp only [g, mul_assoc, c, c', e, ← mul_sum, sum_add_distrib, map_mul, normSq_star, a', b,
      sum_const, card_univ, nsmul_eq_mul, card_Om_succ, Nat.cast_mul]
    --> ⊢ ↑(Fintype.card (Om l)) * (↑(Fintype.card (Om l)) * ((h' * star (p * h)).re ^ 2 + (n - m) / 4 * (normSq p * m)) + (n - m) / 4 * (n * (↑(Fintype.card (Om l)) * normSq p))) = ↑(Fintype.card (Om l)) * (↑(Fintype.card (Om l)) * ((h' * star (p * h)).re ^ 2 + (n ^ 2 - m ^ 2) / 4 * normSq p))
    ring⟩

theorem normSq_kick (γ : ℝ) (ξ : Om 0) : normSq (kick γ ξ) = 1 + 3 * γ ^ 2 := by
  rw [normSq_def']; simp only [kick]; /-> ⊢ 1 ^ 2 + (γ * ico ξ 0) ^ 2 + (γ * ico ξ 1) ^ 2 + (γ * ico ξ 2) ^ 2 = 1 + 3 * γ ^ 2 -/ linear_combination γ ^ 2 * (ico_sq ξ).1

theorem spread_kick {γ : ℝ} (h : γ ^ 2 ≤ 1) : Spread (kick γ) (1 + 3 * γ ^ 2) (1 - γ ^ 2) := by
  have s := Real.sq_sqrt (sub_nonneg.2 h)
  --> s : √(1 - γ ^ 2) ^ 2 = 1 - γ ^ 2
  refine ⟨normSq_kick γ, (√(1 - γ ^ 2) : ℝ), by rw [normSq_coe, s], fun p => ?_⟩
  --> p : ℍ
  --> ⊢ ∑ η, (kick γ η * p).re ^ 2 = ↑(Fintype.card (Om 0)) * ((↑√(1 - γ ^ 2) * p).re ^ 2 + (1 + 3 * γ ^ 2 - (1 - γ ^ 2)) / 4 * normSq p)
  have (ξ : Om 0) : (kick γ ξ * p).re = aff ![p.re, -γ * p.imI, -γ * p.imJ, -γ * p.imK] ξ := by rw [re_mul]; simp [aff, kick]; /-> ⊢ p.re - γ * ico ξ 0 * p.imI - γ * ico ξ 1 * p.imJ - γ * ico ξ 2 * p.imK = p.re + -(γ * p.imI * ico ξ 0) + -(γ * p.imJ * ico ξ 1) + -(γ * p.imK * ico ξ 2) -/ ring
  simp only [this, pow_two (aff _ _), sum_aff2]
  --> ⊢ 12 * (![p.re, -γ * p.imI, -γ * p.imJ, -γ * p.imK] 0 * ![p.re, -γ * p.imI, -γ * p.imJ, -γ * p.imK] 0 + vdot ![p.re, -γ * p.imI, -γ * p.imJ, -γ * p.imK] ![p.re, -γ * p.imI, -γ * p.imJ, -γ * p.imK]) = …
  simp [vdot, card_Om_zero, normSq_def', mul_pow, s]; /-> ⊢ p.re * p.re + (γ * p.imI * (γ * p.imI) + γ * p.imJ * (γ * p.imJ) + γ * p.imK * (γ * p.imK)) = (1 - γ ^ 2) * p.re ^ 2 + (3 * γ ^ 2 + γ ^ 2) / 4 * (p.re ^ 2 + p.imI ^ 2 + p.imJ ^ 2 + p.imK ^ 2) -/ ring

theorem normSq_hol (γ γ' : ℝ) : ∀ l ξ η, normSq (hol γ γ' l ξ η) = ((1 + 3 * γ ^ 2) * (1 + 3 * γ' ^ 2)) ^ 2 ^ l
  | 0, ξ, η => by simp [hol, normSq_kick, mul_comm]
  | l + 1, ξ, η => by rw [hol, map_mul, normSq_star, normSq_hol, normSq_hol, ← pow_add, ← Nat.two_pow_succ]

theorem spread_hol {γ γ' : ℝ} (h : γ ^ 2 ≤ 1) (h' : γ' ^ 2 ≤ 1) : ∀ l ξ,
    Spread (hol γ γ' l ξ) (((1 + 3 * γ ^ 2) * (1 + 3 * γ' ^ 2)) ^ 2 ^ l) (((1 + 3 * γ ^ 2) * (1 - γ' ^ 2)) ^ 2 ^ l) ∧
    Spread (hol γ γ' l · ξ) (((1 + 3 * γ ^ 2) * (1 + 3 * γ' ^ 2)) ^ 2 ^ l) (((1 + 3 * γ' ^ 2) * (1 - γ ^ 2)) ^ 2 ^ l)
  | 0, ξ => ⟨by simpa [normSq_kick, mul_comm, funext (hol.eq_1 γ γ' ξ)] using (spread_kick h').mul 1 (kick γ ξ),
      by simpa [hol, normSq_kick, mul_comm] using (spread_kick h).mul (kick γ' ξ) 1⟩
  | l + 1, ξ => by
    --> ⊢ Spread (hol γ γ' (l + 1) ξ) (((1 + 3 * γ ^ 2) * (1 + 3 * γ' ^ 2)) ^ 2 ^ (l + 1)) (((1 + 3 * γ ^ 2) * (1 - γ' ^ 2)) ^ 2 ^ (l + 1)) ∧ Spread (fun x => hol γ γ' (l + 1) x ξ) (((1 + 3 * γ ^ 2) * (1 + 3 * γ' ^ 2)) ^ 2 ^ (l + 1)) (((1 + 3 * γ' ^ 2) * (1 - γ ^ 2)) ^ 2 ^ (l + 1))
    simp only [pow_succ 2 l, pow_mul]
    --> ⊢ Spread (hol γ γ' (l + 1) ξ) ((… ^ 2 ^ l) ^ 2) ((((1 + 3 * γ ^ 2) * (1 - γ' ^ 2)) ^ 2 ^ l) ^ 2) ∧ Spread (fun x => hol γ γ' (l + 1) x ξ) ((… ^ 2 ^ l) ^ 2) ((((1 + 3 * γ' ^ 2) * (1 - γ ^ 2)) ^ 2 ^ l) ^ 2)
    exact ⟨(spread_hol h h' l ξ.1).1.sq (spread_hol h h' l ξ.2).1 fun _ => by rw [hol],
      (spread_hol h h' l ξ.1).2.sq (spread_hol h h' l ξ.2).2 fun _ => by rw [hol]⟩

theorem gamma_up (n s : ℕ) : (1 + 3 * gamma n s ^ 2) ^ 2 ^ n ≤ Real.exp (coupling s) := by
  have (x : ℝ) : 1 + Real.tanh x ≤ Real.exp x := by
    rw [Real.tanh_eq_sinh_div_cosh, one_add_div (by positivity), Real.cosh_add_sinh]
    --> ⊢ Real.exp x / Real.cosh x ≤ Real.exp x
    exact div_le_self (by positivity) (Real.one_le_cosh x)
  refine (pow_le_pow_left₀ (by positivity) (gamma_sq n s ▸ this _) _).trans ?_
  --> ⊢ Real.exp (coupling s / 2 ^ n) ^ 2 ^ n ≤ Real.exp (coupling s)
  simp [← Real.exp_nat_mul, mul_div_cancel₀]

theorem gamma_dn {n : ℕ} (hn : 20 ≤ n) (s : ℕ) : gamma n s ^ 2 ≤ 1 ∧ (1 - gamma n s ^ 2) ^ 2 ^ n ≤ Real.exp (-0.3333 * coupling s) := by
  have g := gamma_sq n s
  --> g : 3 * gamma n s ^ 2 = Real.tanh (coupling s / 2 ^ n)
  obtain ⟨c0, c2⟩ := coupling_mem s
  --> c0 : 0 < coupling s;  c2 : coupling s < 2
  have h0 : 0 < coupling s / 2 ^ n := by positivity
  have h1 : coupling s / 2 ^ n ≤ 2 / 2 ^ 20 := by gcongr; /-> ⊢ 1 ≤ 2 -/ norm_num
  have h2 : gamma n s ^ 2 ≤ 1 := by linarith [Real.tanh_lt_one (coupling s / 2 ^ n)]
  have : 1 - gamma n s ^ 2 ≤ Real.exp (-0.3333 * (coupling s / 2 ^ n)) := by
    generalize coupling s / 2 ^ n = x at *
    --> x : ℝ;  g : 3 * gamma n s ^ 2 = Real.tanh x;  h0 : 0 < x;  h1 : x ≤ 2 / 2 ^ 20
    --> ⊢ 1 - gamma n s ^ 2 ≤ Real.exp (-0.3333 * x)
    have c : Real.cosh x ≤ 1.0001 := by
      have := (abs_le.1 (Real.abs_exp_sub_one_le (x := x) (by rw [abs_of_pos h0]; linarith))).2
      --> this : Real.exp x - 1 ≤ 2 * |x|
      linarith [Real.cosh_add_sinh x, Real.sinh_pos_iff.2 h0, abs_of_pos h0]
    have : x / 1.0001 ≤ Real.tanh x := by
      rw [Real.tanh_eq_sinh_div_cosh]; gcongr; /-> ⊢ x ≤ Real.sinh x -/ exact Real.self_le_sinh_iff.2 h0.le
    norm_num at this
    --> this : x / (10001 / 10000) ≤ Real.tanh x
    linarith [Real.add_one_le_exp (-0.3333 * x)]
  refine ⟨h2, (pow_le_pow_left₀ (by linarith) this _).trans_eq ?_⟩
  --> ⊢ Real.exp (-0.3333 * (coupling s / 2 ^ n)) ^ 2 ^ n = Real.exp (-0.3333 * coupling s)
  rw [← Real.exp_nat_mul]; push_cast; /-> ⊢ Real.exp (2 ^ n * (-0.3333 * (coupling s / 2 ^ n))) = Real.exp (-0.3333 * coupling s) -/ field_simp

theorem exp_le {x y : ℝ} (h : 0 ≤ x ∧ x ≤ 1 ∧ ∑ m ∈ range 8, x ^ m / m.factorial + x ^ 8 / 35840 ≤ y := by
    norm_num [sum_range_succ, Nat.factorial, coupling]) : Real.exp x ≤ y := by
  grw [Real.exp_bound' h.1 h.2.1 (n := 8) (by norm_num), ← h.2.2]
  --> ⊢ ∑ m ∈ range 8, x ^ m / ↑m.factorial + x ^ 8 * (↑8 + 1) / (↑(Nat.factorial 8) * ↑8) ≤ ∑ m ∈ range 8, x ^ m / ↑m.factorial + x ^ 8 / 35840
  norm_num [Nat.factorial]; /-> ⊢ x ^ 8 * 9 / 322560 ≤ x ^ 8 / 35840 -/ linarith

theorem gamma_both (n : ℕ) : ((1 + 3 * gamma n 0 ^ 2) * (1 + 3 * gamma n 1 ^ 2)) ^ 2 ^ n ≤ 2.602 ^ 2 := by
  grw [mul_pow, gamma_up, gamma_up, ← exp_le (x := 153 / 160) (y := 2.602)]
  --> ⊢ Real.exp (coupling 0) * Real.exp (coupling 1) ≤ Real.exp (153 / 160) ^ 2
  norm_num [pow_two, ← Real.exp_add, coupling]

theorem Spread.supLe {K : Matrix Ω Ω ℝ} {H : Ω → Ω → ℍ} (h : ∀ ξ, Spread (H ξ) n m) (e : ∀ ξ η, K ξ η = (H ξ η).re / Fintype.card Ω)
    {c : ℝ} (hc : 0 ≤ c) (le : n + 3 * m ≤ 4 * c ^ 2) : SupLe K c := by
  refine ⟨hc, fun ξ => ?_⟩
  --> ξ : Ω  ⊢ ↑(Fintype.card Ω) * ∑ a, K ξ a ^ 2 ≤ c ^ 2
  obtain ⟨-, q, rfl, h⟩ := h ξ
  --> q : ℍ;  h✝ : ∀ (ξ : Ω), Spread (H ξ) n (normSq q);  le : n + 3 * normSq q ≤ 4 * c ^ 2
  --> h : ∀ (p : ℍ), ∑ η, (H ξ η * p).re ^ 2 = ↑(Fintype.card Ω) * ((q * p).re ^ 2 + (n - normSq q) / 4 * normSq p)
  have : Nonempty Ω := ⟨ξ⟩
  have := h 1
  --> this : ∑ η, (H ξ η * 1).re ^ 2 = ↑(Fintype.card Ω) * ((q * 1).re ^ 2 + (n - normSq q) / 4 * normSq 1)
  simp only [mul_one, map_one] at this
  --> this : ∑ x, (H ξ x).re ^ 2 = ↑(Fintype.card Ω) * (q.re ^ 2 + (n - normSq q) / 4)
  simp only [e, div_pow, ← sum_div, this]
  --> ⊢ ↑(Fintype.card Ω) * (↑(Fintype.card Ω) * (q.re ^ 2 + (n - normSq q) / 4) / ↑(Fintype.card Ω) ^ 2) ≤ c ^ 2
  field_simp
  --> ⊢ q.re ^ 2 * 4 + (n - normSq q) ≤ 4 * c ^ 2
  nlinarith [normSq_def' q, sq_nonneg q.imI, sq_nonneg q.imJ, sq_nonneg q.imK]

end Phys
open Phys

theorem abs_Kmat_le (n : ℕ) (ξ η : Om n) : Fintype.card (Om n) * |Kmat n ξ η| ≤ 2.602 := by
  have := card_Om_pos n
  --> this : 0 < Fintype.card (Om n)
  rw [Kmat, Matrix.of_apply, abs_div, Nat.abs_cast, mul_div_cancel₀ _ (by positivity)]
  --> ⊢ |(hol (gamma n 0) (gamma n 1) n ξ η).re| ≤ 2.602
  refine abs_le_of_sq_le_sq (le_trans ?_ (gamma_both n)) (by norm_num)
  --> ⊢ (hol (gamma n 0) (gamma n 1) n ξ η).re ^ 2 ≤ ((1 + 3 * gamma n 0 ^ 2) * (1 + 3 * gamma n 1 ^ 2)) ^ 2 ^ n
  rw [← normSq_hol _ _ n ξ η, normSq_def', add_assoc, add_assoc]
  --> ⊢ … ≤ (hol (gamma n 0) (gamma n 1) n ξ η).re ^ 2 + ((hol (gamma n 0) (gamma n 1) n ξ η).imI ^ 2 + ((hol (gamma n 0) (gamma n 1) n ξ η).imJ ^ 2 + (hol (gamma n 0) (gamma n 1) n ξ η).imK ^ 2))
  exact le_add_of_nonneg_right (by positivity)

theorem supLe_Kside {n : ℕ} (hn : 20 ≤ n) (s : ℕ) : SupLe (Kside n s) (if s = 0 then 1.863 else 1.681) := by
  have h := spread_hol (gamma_dn hn 0).1 (gamma_dn hn 1).1 n
  --> h : ∀ (ξ : Om n), Spread (hol (gamma n 0) (gamma n 1) n ξ) (((1 + 3 * gamma n 0 ^ 2) * (1 + 3 * gamma n 1 ^ 2)) ^ 2 ^ n) (((1 + 3 * gamma n 0 ^ 2) * (1 - gamma n 1 ^ 2)) ^ 2 ^ n) ∧ Spread (fun x => hol (gamma n 0) (gamma n 1) n x ξ) (((1 + 3 * gamma n 0 ^ 2) * (1 + 3 * gamma n 1 ^ 2)) ^ 2 ^ n) (((1 + 3 * gamma n 1 ^ 2) * (1 - gamma n 0 ^ 2)) ^ 2 ^ n)
  unfold Kside; split
  --> h✝ : s = 0  ⊢ SupLe (Kmat n) 1.863
  · refine Spread.supLe (fun ξ => (h ξ).1) (fun _ _ => rfl) (by norm_num) ?_
    --> ⊢ ((1 + 3 * gamma n 0 ^ 2) * (1 + 3 * gamma n 1 ^ 2)) ^ 2 ^ n + 3 * ((1 + 3 * gamma n 0 ^ 2) * (1 - gamma n 1 ^ 2)) ^ 2 ^ n ≤ 4 * 1.863 ^ 2
    grw [gamma_both, mul_pow, (gamma_dn hn _).2, gamma_up, ← Real.exp_add, exp_le (x := coupling 0 + -0.3333 * coupling 1) (y := 2.37)]
    --> ⊢ 2.602 ^ 2 + 3 * 2.37 ≤ 4 * 1.863 ^ 2
    norm_num
  --> h✝ : ¬s = 0  ⊢ SupLe (Kmat n).transpose 1.681
  · refine Spread.supLe (fun ξ => (h ξ).2) (fun _ _ => rfl) (by norm_num) ?_
    --> ⊢ ((1 + 3 * gamma n 0 ^ 2) * (1 + 3 * gamma n 1 ^ 2)) ^ 2 ^ n + 3 * ((1 + 3 * gamma n 1 ^ 2) * (1 - gamma n 0 ^ 2)) ^ 2 ^ n ≤ 4 * 1.681 ^ 2
    grw [gamma_both, mul_pow, (gamma_dn hn _).2, gamma_up, ← Real.exp_add, exp_le (x := coupling 1 + -0.3333 * coupling 0) (y := 1.5108)]
    --> ⊢ 2.602 ^ 2 + 3 * 1.5108 ≤ 4 * 1.681 ^ 2
    norm_num

end Kag

end

section -- Phys.Api


/-! Owner: helper1. All proved. The last two are in `Phys.Sup`, which has no heavy imports.

theorem value_mem_of_growth {ι : Type} [Fintype ι] [DecidableEq ι] {n : ℕ} (hn : 20 ≤ n) {c lo hi : ℝ} (hc : 0 < c)
    {Φ Ψ : Matrix (Om n) ι ℝ} (h : Φ * Ψᵀ = c • Kmat n) (hg : Growth (vertex Φ) (vertex Ψ) lo hi) :
    value - (Real.log 8 - 3 * Real.log c) ∈ Set.Icc (lo - 1000 / 2 ^ n) (hi + 1000 / 2 ^ n)

theorem abs_Kmat_le (n : ℕ) (ξ η : Om n) : Fintype.card (Om n) * |Kmat n ξ η| ≤ 2.602

theorem supLe_Kside {n : ℕ} (hn : 20 ≤ n) (s : ℕ) : SupLe (Kside n s) (if s = 0 then 1.863 else 1.681) -/

end

section -- Thermo.Gate





/-! Bounds on the blocks of the cell. -/
namespace Kag.Thermo
open Matrix Finset Numerics Kronecker
noncomputable section

section generic
variable {ι m n α β : Type} [Fintype ι] [DecidableEq ι] [Fintype m] [Fintype n]

theorem op_le_grid {X : Matrix m n ℝ} (f : m → ℕ × ℕ) (g : n → ℕ × ℕ) {a b c d : ℕ} {M : ℕ → ℕ → ℕ → ℕ → ℝ}
    (h : ∀ i j, X i j ≠ 0 → f i ∈ range a ×ˢ range b ∧ g j ∈ range c ×ˢ range d)
    (hM : ∀ u v x y, sch 0 (blk (f · = (u, v)) (g · = (x, y)) X) ≤ M u v x y) :
    sch 0 X ≤ √√(∑ u ∈ range a, ∑ v ∈ range b, ∑ w ∈ range a, ∑ z ∈ range b, (∑ x ∈ range c, ∑ y ∈ range d, M u v x y * M w z x y) ^ 2) := by
  refine (sch_le_compress _ f g _ _ 0 (fun i j => M i.1 i.2 j.1 j.2) h fun _ _ _ _ => hM ..).trans (Real.le_sqrt_of_sq_le ?_)
  --> ⊢ sch 0 (of fun a_1 b_1 => M (↑a_1).1 (↑a_1).2 (↑b_1).1 (↑b_1).2) ^ 2 ≤ …
  grw [← sch_gramT 0 0, op_le_sch 2, hs_eq]
  --> ⊢ √(∑ i, ∑ j, (… * (of fun a_1 b_1 => M (↑a_1).1 (↑a_1).2 (↑b_1).1 (↑b_1).2)ᵀ) i j ^ 2) ≤ …
  have (s t : Finset ℕ) (f : ℕ → ℕ → ℝ) : ∑ x ∈ s, ∑ y ∈ t, f x y = ∑ i : ↥(s ×ˢ t), f i.1.1 i.1.2 := by
    rw [← sum_product', ← sum_coe_sort]
  simp only [this (range a) (range b), this (range c)]; /-> ⊢ … ≤ √(∑ i, ∑ i_1, (∑ i_2, M (↑i).1 (↑i).2 (↑i_2).1 (↑i_2).2 * M (↑i_1).1 (↑i_1).2 (↑i_2).1 (↑i_2).2) ^ 2) -/ exact le_rfl

theorem sch_blk_blk_le {X : Matrix m n ℝ} {f : m → α} {g : n → β} {P : m → Prop} {Q : n → Prop} {C : Prop} [Decidable C] {p a b M}
    (h : sch p (blk (f · = a) (g · = b) X) ≤ M) (hC : ∀ i j, f i = a → g j = b → P i → Q j → C) :
    sch p (blk (f · = a) (g · = b) (blk P Q X)) ≤ if C then M else 0 := by
  rw [blk_blk]
  --> ⊢ sch p (blk (fun i => f i = a ∧ P i) (fun j => g j = b ∧ Q j) X) ≤ if C then M else 0
  split
  --> h✝ : C  ⊢ sch p (blk (fun i => f i = a ∧ P i) (fun j => g j = b ∧ Q j) X) ≤ M
  · exact (sch_blk_mono _ _ (fun _ => And.left) fun _ => And.left).trans h
  --> h✝ : ¬C  ⊢ sch p (blk (fun i => f i = a ∧ P i) (fun j => g j = b ∧ Q j) X) ≤ 0
  · rw [blk_eq_zero (by grind), sch_zero]

def glue (B A : T3 ι) : T4 ι := of fun r c => ∑ e, B r.1 (c.2, e) * A c.1 (r.2, e)

theorem op_glue_le {A B : T3 ι} {a b : ℝ} (hB : sch 0 B ≤ b) (hA : sch 0 A ≤ a) : sch 0 (glue B A) ≤ b * a := by
  let f : (ι × ι) × ι ≃ (ι × ι) × ι := Function.Involutive.toPerm (fun r => ((r.2, r.1.2), r.1.1)) fun _ => rfl
  have : glue B A = B ⊗ₖ (1 : Matrix ι ι ℝ) * ((A ⊗ₖ (1 : Matrix ι ι ℝ)).submatrix (Equiv.refl _) f)ᵀ := by
    ext; /-> i✝ j✝ : ι × ι  ⊢ glue B A i✝ j✝ = (… * …) i✝ j✝ -/ simp [glue, mul_apply, Fintype.sum_prod_type, f, one_apply, Function.Involutive.toPerm]
  --> this : glue B A = kroneckerMap (fun x1 x2 => x1 * x2) B 1 * ((kroneckerMap (fun x1 x2 => x1 * x2) A 1).submatrix ⇑(Equiv.refl (ι × ι)) ⇑f)ᵀ
  rw [this]
  --> ⊢ sch 0 (kroneckerMap (fun x1 x2 => x1 * x2) B 1 * ((kroneckerMap (fun x1 x2 => x1 * x2) A 1).submatrix ⇑(Equiv.refl (ι × ι)) ⇑f)ᵀ) ≤ b * a
  exact sch_mul_le' ((op_kron_one_le B).trans hB) (q := 0) (by grw [sch_transpose, sch_submatrix_equiv, op_kron_one_le, hA])

theorem cell_crude {l : ℕ} {Φ Ψ : Matrix (Om l) ι ℝ} {k x y z w : ℝ} (hk : 0 < k) (hK : Φ * Ψᵀ = k • Kmat l) (p : ℕ) {L T R B : ι → Prop}
    (hL : sch (2 * p) (blk (fun _ => True) L Ψ) ≤ x) (hT : sch (2 * p) (blk (fun _ => True) T Φ) ≤ y)
    (hB : sch (2 * p) (blk (fun _ => True) B Ψ) ≤ z) (hR : sch (2 * p) (blk (fun _ => True) R Φ) ≤ w) :
    sch p (blk (fun r => L r.1 ∧ T r.2) (fun c => R c.1 ∧ B c.2) (cell (vertex Φ) (vertex Ψ))) ≤ k * 2.602 * (x * y) * (z * w) := by
  classical
  have x0 := (sch_nonneg ..).trans hL; have y0 := (sch_nonneg ..).trans hT; have z0 := (sch_nonneg ..).trans hB
  --> x0 : 0 ≤ x;  y0 : 0 ≤ y;  z0 : 0 ≤ z
  grw [← hR, ← hB, ← hT, ← hL, ← sch_kron, ← sch_kron]
  --> ⊢ … ≤ k * 2.602 * sch (2 * p) (kroneckerMap (fun x1 x2 => x1 * x2) (blk (fun x => True) L Ψ) (blk (fun x => True) T Φ)) * sch (2 * p) (kroneckerMap (fun x1 x2 => x1 * x2) (blk (fun x => True) B Ψ) (blk (fun x => True) R Φ))
  refine (sch_congr (.refl _) (.prodComm _ _) fun r c => ?_).trans_le (sch_weighted_le p _ _ _ _
    (w := fun ξ => √(Fintype.card (Om l)) ^ 2 * (Φ * Ψᵀ) ξ.2 ξ.1) (by positivity) (fun ξ => ?_) (le_of_eq (by push_cast; ring)))
  --> r c : ι × ι
  --> ⊢ blk (fun r => L r.1 ∧ T r.2) (fun c => R c.1 ∧ B c.2) (cell (vertex Φ) (vertex Ψ)) r c = of (fun i j => ∑ ξ, kroneckerMap (fun x1 x2 => x1 * x2) (blk (fun x => True) L Ψ) (blk (fun x => True) T Φ) ξ i * (√↑(Fintype.card (Om l)) ^ 2 * (Φ * Ψᵀ) ξ.2 ξ.1) * kroneckerMap (fun x1 x2 => x1 * x2) (blk (fun x => True) B Ψ) (blk (fun x => True) R Φ) ξ j) ((Equiv.refl (ι × ι)) r) ((Equiv.prodComm ι ι) c)
  · simp only [of_apply, blk_apply, kroneckerMap_apply, true_and, Equiv.refl_apply, Equiv.prodComm_apply, Prod.swap, ite_zero_mul, mul_ite_zero,
      ← ite_and, ← ite_sum_zero]
    --> ⊢ (if (L r.1 ∧ T r.2) ∧ R c.1 ∧ B c.2 then cell (vertex Φ) (vertex Ψ) r c else 0) = if (R c.1 ∧ B c.2) ∧ T r.2 ∧ L r.1 then ∑ x, Ψ x.1 r.1 * Φ x.2 r.2 * (√↑(Fintype.card (Om l)) ^ 2 * (Φ * Ψᵀ) x.2 x.1) * (Ψ x.1 c.2 * Φ x.2 c.1) else 0
    refine if_congr (by tauto) ?_ rfl
    --> ⊢ cell (vertex Φ) (vertex Ψ) r c = …
    rw [cell_apply (sym3_vertex _) (sym3_vertex _)]
    --> ⊢ ∑ e, vertex Ψ e (r.1, c.2) * vertex Φ e (r.2, c.1) = …
    conv_lhs => simp only [vertex, mul_apply, sum_mul_sum]
    --> ⊢ ∑ x, ∑ i, ∑ j, Ψᵀ x i * pmul Ψ Ψ i (r.1, c.2) * (Φᵀ x j * pmul Φ Φ j (r.2, c.1)) = …
    simp only [mul_apply, Finset.mul_sum, Finset.sum_mul, sum_comm (t := (univ : Finset ι)), Fintype.sum_prod_type, pmul, of_apply, transpose_apply]
    --> ⊢ ∑ x, ∑ i, ∑ j, Ψ i x * (√↑(Fintype.card (Om l)) * (Ψ i r.1 * Ψ i c.2)) * (Φ j x * (√↑(Fintype.card (Om l)) * (Φ j r.2 * Φ j c.1))) = ∑ x, ∑ x_1, ∑ x_2, Ψ x_1 r.1 * Φ x_2 r.2 * (√↑(Fintype.card (Om l)) ^ 2 * (Φ x_2 x * Ψ x_1 x)) * (Ψ x_1 c.2 * Φ x_2 c.1)
    exact sum_congr rfl fun _ _ => sum_congr rfl fun _ _ => sum_congr rfl fun _ _ => by ring
  --> ξ : Om l × Om l  ⊢ |√↑(Fintype.card (Om l)) ^ 2 * (Φ * Ψᵀ) ξ.2 ξ.1| ≤ k * 2.602
  · grw [hK, Real.sq_sqrt (by positivity), Matrix.smul_apply, smul_eq_mul, mul_left_comm, abs_mul, abs_mul, Nat.abs_cast, abs_Kmat_le, abs_of_pos hk]
end generic

def grp (i : Ix) : ℕ := gtOf (cls i)

theorem merge_le {X : T4 Ix} {k l t r b : ℕ} {M : ℕ → ℕ → ℕ → ℕ → ℝ} (h : ∀ l t r b, sch 0 (blk (fun i => min (grp i.1) (k + 1) = l ∧ min (grp i.2) (k + 1) = t)
    (fun i => min (grp i.1) (k + 1) = r ∧ min (grp i.2) (k + 1) = b) X) ≤ M l t r b) :
    sch 0 (blk (fun i => min (grp i.1) k = l ∧ min (grp i.2) k = t) (fun i => min (grp i.1) k = r ∧ min (grp i.2) k = b) X) ≤
    √√(∑ u ∈ range (gtParts k l), ∑ v ∈ range (gtParts k t), ∑ w ∈ range (gtParts k l), ∑ z ∈ range (gtParts k t),
      (∑ x ∈ range (gtParts k r), ∑ y ∈ range (gtParts k b), M (l + u) (t + v) (r + x) (b + y) * M (l + w) (t + z) (r + x) (b + y)) ^ 2) := by
  have h1 {g l : ℕ} (e : min g k = l) : min g (k + 1) - l < gtParts k l := by rw [gtParts]; /-> ⊢ min g (k + 1) - l < 1 + (l + 1 - k) -/ omega
  have h2 {g l u : ℕ} (_ : min g (k + 1) - l = u) (e : min g k = l) : min g (k + 1) = l + u := by omega
  let f (l t : ℕ) (i : Ix × Ix) := (min (grp i.1) (k + 1) - l, min (grp i.2) (k + 1) - t)
  refine op_le_grid (f l t) (f r b) (by simp +contextual [blk_apply, f, h1]) fun u v x y => ?_
  --> u v x y : ℕ
  --> ⊢ sch 0 (blk (fun x => f l t x = (u, v)) (fun x_1 => f r b x_1 = (x, y)) …) ≤ M (l + u) (t + v) (r + x) (b + y)
  grw [← h, blk_blk]
  --> ⊢ sch 0 (blk (fun i => f l t i = (u, v) ∧ …) (fun j => f r b j = (x, y) ∧ min (grp j.1) k = r ∧ min (grp j.2) k = b) X) ≤ sch 0 (blk (fun i => min (grp i.1) (k + 1) = l + u ∧ min (grp i.2) (k + 1) = t + v) (fun i => min (grp i.1) (k + 1) = r + x ∧ min (grp i.2) (k + 1) = b + y) X)
  apply sch_blk_mono <;> exact fun i e => ⟨h2 (congrArg Prod.fst e.1) e.2.1, h2 (congrArg Prod.snd e.1) e.2.2⟩

abbrev cellWt (e : ℕ) (i : Ix × Ix) : ℝ := thWt e i.2.id

theorem gtFirst_le (g : ℕ) : gtFirst g ≤ nCls := by
  rw [gtFirst, ← card_filter]; /-> ⊢ #({i ∈ range nCls | gtOf i < g}) ≤ nCls -/ exact (card_filter_le ..).trans_eq (card_range _)

theorem vxHat_cls (hV : Facts.Vertex) {s a b c} (h : den3 (vxHat s) a (b, c) ≠ 0) : cls a < nCls ∧ cls b < nCls ∧ cls c < nCls := by
  simp only [cls_lt_iff hV]
  --> ⊢ InSpan clsAll a.id ∧ InSpan clsAll b.id ∧ InSpan clsAll c.id
  refine ⟨?_, ?_, ?_⟩ <;> contrapose! h <;> simp [vxHat, den3_cut3, blk_apply, h]

structure GateCtx (Φ Ψ : Matrix (Om nLev) Ix ℝ) (o : Ix) : Prop where
  fV : Facts.Vertex
  fG : Facts.Gate
  claims : Claims
  pos : 0 < cst 0
  eq : Φ * Ψᵀ = cst 0 • Kmat nLev
  sA : SideOK 0 Φ
  sB : SideOK 1 Ψ
  vac : ∀ i, cls i = 0 ↔ i = o

namespace GateCtx
variable {Φ Ψ X : Matrix (Om nLev) Ix ℝ} {o : Ix} (h : GateCtx Φ Ψ o) {s : ℕ}
include h

theorem grp_lt (i : Ix) : grp i < gtN := (h.fG.grp _ (Nat.lt_succ_of_le (cls_le i))).1
theorem ex_val (i : Ix) : (ex o i).1 = min (cls i) 1 := by have := h.vac i; unfold ex; /-> this : cls i = 0 ↔ i = o  ⊢ ↑(if i = o then 0 else 1) = min (cls i) 1 -/ grind
theorem min_grp (i : Ix) : min (grp i) 1 = ex o i := (h.fG.grp _ (Nat.lt_succ_of_le (cls_le i))).2.1.trans (h.ex_val i).symm
theorem grp_zero (i : Ix) : grp i = 0 ↔ i = o := by have := h.min_grp i; rw [h.ex_val] at this; rw [← h.vac]; /-> this : min (grp i) 1 = min (cls i) 1  ⊢ grp i = 0 ↔ cls i = 0 -/ omega

theorem tri (hX : SideOK s X) (a b c : ℕ) : sch 0 (blk (grp · = a) (fun r => grp r.1 = b ∧ grp r.2 = c) (vertex X)) ≤ gtTri s a b c := by
  rw [gtTri, ← add_sub_cancel (den3 (vxHat s)) (vertex X), blk_add]
  --> ⊢ sch 0 (blk (fun x => grp x = a) … (den3 (vxHat s)) + blk (fun x => grp x = a) (fun r => grp r.1 = b ∧ grp r.2 = c) (vertex X - den3 (vxHat s))) ≤ nrm3 (cut3 (vxHat s) (gtSpan a) (gtSpan (min b c)) (gtSpan (max b c))) (2 * gtP a b c) + √(∑ x ∈ range (nCls + 1), ∑ y ∈ range (nCls + 1), ∑ z ∈ range (nCls + 1), if gtOf x = a ∧ gtOf y = b ∧ gtOf z = c then vxErr s 0 x y z ^ 2 else 0)
  apply sch_add_le'
  --> ⊢ sch 0 (blk (fun x => grp x = a) … (den3 (vxHat s))) ≤ …
  · have sp {i} (hi : cls i < nCls) : InSpan (gtSpan (grp i)) i.id := by
      have h1 := (h.fG.grp _ (Nat.lt_succ_of_lt hi)).2.2
      --> h1 : gtFirst (gtOf (cls i)) ≤ cls i
      have h2 := h.fG.span _ hi
      --> h2 : cls i < gtFirst (gtOf (cls i) + 1)
      rw [gtSpan, grp, inSpan_iff_cls h.fV (by omega) (gtFirst_le _)]; /-> ⊢ gtFirst (gtOf (cls i)) ≤ cls i ∧ cls i < gtFirst (gtOf (cls i) + 1) -/ omega
    have key (b c : ℕ) : sch 0 (blk (grp · = a) (fun r => grp r.1 = b ∧ grp r.2 = c) (den3 (vxHat s))) ≤
        sch 0 (den3 (cut3 (vxHat s) (gtSpan a) (gtSpan b) (gtSpan c))) := by
      grw [← sch_blk_le 0 (grp · = a) (fun r => grp r.1 = b ∧ grp r.2 = c) (den3 _), den3_cut3, blk_blk]
      --> ⊢ … ≤ sch 0 (blk (fun i => grp i = a ∧ InSpan (gtSpan a) i.id) (fun j => (grp j.1 = b ∧ grp j.2 = c) ∧ InSpan (gtSpan b) j.1.id ∧ InSpan (gtSpan c) j.2.id) (den3 (vxHat s)))
      refine (congrArg _ (blk_congr fun i j hi => ?_)).le
      --> i : Ix;  j : Ix × Ix;  hi : den3 (vxHat s) i j ≠ 0
      --> ⊢ grp i = a ∧ grp j.1 = b ∧ grp j.2 = c ↔ (grp i = a ∧ InSpan (gtSpan a) i.id) ∧ …
      obtain ⟨h1, h2, h3⟩ := vxHat_cls h.fV hi
      --> h1 : cls i < nCls;  h2 : cls j.1 < nCls;  h3 : cls j.2 < nCls
      replace h1 := sp h1; replace h2 := sp h2; replace h3 := sp h3
      --> h1 : InSpan (gtSpan (grp i)) i.id;  h2 : InSpan (gtSpan (grp j.1)) j.1.id
      --> h3 : InSpan (gtSpan (grp j.2)) j.2.id
      clear * - h1 h2 h3; grind
    grw [← h.claims.le3 _ _ (by omega), ← op_le_sch (2 * _), ← key]
    --> ⊢ … ≤ sch 0 (blk (fun x => grp x = a) (fun r => grp r.1 = min b c ∧ grp r.2 = max b c) (den3 (vxHat s)))
    rcases le_total b c with k | k
    --> k : b ≤ c
    · simp [k]
    --> k : c ≤ b
    · exact (sch_congr (.refl _) (.prodComm _ _) fun i ⟨x, y⟩ => by simp [k, blk_apply, (sym3_vxHat s i x y).2, and_comm]).le
  --> ⊢ sch 0 (blk (fun x => grp x = a) … (vertex X - den3 (vxHat s))) ≤ …
  refine Real.le_sqrt_of_sq_le ((sch_sq_le_sum_blk _ cls (Prod.map cls cls) (range (nCls + 1)) (range (nCls + 1) ×ˢ range (nCls + 1)) 0
    (by simp [cls_le])).trans ?_)
  --> ⊢ ∑ a_1 ∈ range (nCls + 1), ∑ b_1 ∈ range (nCls + 1) ×ˢ range (nCls + 1), sch 0 (blk (fun x => cls x = a_1) (fun x => Prod.map cls cls x = b_1) …) ^ 2 ≤ ∑ x ∈ range (nCls + 1), …
  simp only [sum_product]
  --> ⊢ ∑ x ∈ range (nCls + 1), ∑ x_1 ∈ range (nCls + 1), ∑ y ∈ range (nCls + 1), sch 0 (blk (fun x_2 => cls x_2 = x) (fun x => Prod.map cls cls x = (x_1, y)) …) ^ 2 ≤ …
  gcongr with x hx y hy z hz
  --> x : ℕ;  hx : x ∈ range (nCls + 1);  y : ℕ;  hy : y ∈ range (nCls + 1);  z : ℕ
  --> hz : z ∈ range (nCls + 1)
  --> ⊢ sch 0 (blk (fun x_1 => cls x_1 = x) (fun x => Prod.map cls cls x = (y, z)) …) ^ 2 ≤ …
  grw [sch_blk_blk_le (M := vxErr s 0 x y z) (C := gtOf x = a ∧ gtOf y = b ∧ gtOf z = c)]
  --> ⊢ (if … then vxErr s 0 x y z else 0) ^ 2 ≤ if gtOf x = a ∧ gtOf y = b ∧ gtOf z = c then vxErr s 0 x y z ^ 2 else 0
  · simp
  --> ⊢ sch 0 (blk (fun x_1 => cls x_1 = x) … (vertex X - den3 (vxHat s))) ≤ vxErr s 0 x y z
  · simpa [Prod.ext_iff] using hX.err 0 x y z (mem_range_succ_iff.1 hx) (mem_range_succ_iff.1 hy) (mem_range_succ_iff.1 hz)
  --> ⊢ ∀ (i : Ix) (j : Ix × Ix), cls i = x → Prod.map cls cls j = (y, z) → grp i = a → grp j.1 = b ∧ grp j.2 = c → …
  · rintro i j rfl ⟨⟩; /-> i : Ix;  j : Ix × Ix;  hx : cls i ∈ range (nCls + 1);  hy : cls j.1 ∈ range (nCls + 1);  hz : cls j.2 ∈ range (nCls + 1)  ⊢ grp i = a → grp j.1 = b ∧ grp j.2 = c → gtOf (cls i) = a ∧ gtOf (cls j.1) = b ∧ gtOf (cls j.2) = c -/ exact And.intro

theorem leg (hX : SideOK s X) (k g : ℕ) : sch 0 (blk (fun _ => True) (fun i => min (grp i) k = g) X) ≤ gtLeg s 0 g := by
  grw [gtLeg, ← hX.leg 0 _ (gtFirst_le g) (.inl rfl)]
  --> ⊢ … ≤ sch 0 (blk (fun x => True) (fun x => gtFirst g ≤ cls x) X)
  refine sch_blk_mono _ _ (fun _ => id) fun i hi => le_trans ?_ (h.fG.grp _ (Nat.lt_succ_of_le (cls_le i))).2.2
  --> i : Ix;  hi : min (grp i) k = g  ⊢ gtFirst g ≤ gtFirst (gtOf (cls i))
  rw [gtFirst, gtFirst]
  --> ⊢ (∑ c ∈ range nCls, if gtOf c < g then 1 else 0) ≤ ∑ c ∈ range nCls, if gtOf c < gtOf (cls i) then 1 else 0
  exact sum_le_sum fun c _ => by rw [grp] at hi; /-> hi : min (gtOf (cls i)) k = g;  c : ℕ;  x✝ : c ∈ range nCls  ⊢ (if gtOf c < g then 1 else 0) ≤ if gtOf c < gtOf (cls i) then 1 else 0 -/ split_ifs <;> omega

theorem cell_le (l t r b : ℕ) : sch 0 (blk (fun i => grp i.1 = l ∧ grp i.2 = t) (fun i => grp i.1 = r ∧ grp i.2 = b) (cell (vertex Φ) (vertex Ψ))) ≤
    ∑ e ∈ range gtN, min (gtTri 1 l b e * gtTri 0 r t e) (gtTri 0 t r e * gtTri 1 b l e) := by
  have hs (X : Matrix (Om nLev) Ix ℝ) (a b c) := (sym3_vertex X a b c).1
  --> hs : ∀ (X : Matrix (Om nLev) Ix ℝ) (a b c : Ix), vertex X a (b, c) = vertex X b (a, c)
  have ht (X : Matrix (Om nLev) Ix ℝ) (a b c) := (sym3_vertex X a b c).2
  --> ht : ∀ (X : Matrix (Om nLev) Ix ℝ) (a b c : Ix), vertex X a (b, c) = vertex X a (c, b)
  refine le_of_eq_of_le (congrArg _ ?_) (sch_sum_le' fun e _ => le_min (op_glue_le (h.tri h.sB ..) (h.tri h.sA ..))
    ((sch_congr (.prodComm _ _) (.prodComm _ _) fun i j => sum_congr rfl fun k _ => ?_).trans_le (op_glue_le (h.tri h.sA ..) (h.tri h.sB ..))))
  --> ⊢ blk … … (cell (vertex Φ) (vertex Ψ)) = ∑ a ∈ range gtN, glue (blk (fun x => grp x = l) (fun r => grp r.1 = b ∧ grp r.2 = a) (vertex Ψ)) (blk (fun x => grp x = r) (fun r => grp r.1 = t ∧ grp r.2 = a) (vertex Φ))
  · ext i j
    --> i j : Ix × Ix  ⊢ blk … … (cell (vertex Φ) (vertex Ψ)) i j = (∑ a ∈ range gtN, …) i j
    simp only [Matrix.sum_apply, glue, of_apply, blk_apply, ite_zero_mul_ite_zero]
    --> ⊢ (if (grp i.1 = l ∧ grp i.2 = t) ∧ grp j.1 = r ∧ grp j.2 = b then cell (vertex Φ) (vertex Ψ) i j else 0) = ∑ c ∈ range gtN, ∑ x, if (grp i.1 = l ∧ grp j.2 = b ∧ grp x = c) ∧ grp j.1 = r ∧ grp i.2 = t ∧ grp x = c then vertex Ψ i.1 (j.2, x) * vertex Φ j.1 (i.2, x) else 0
    rw [cell_apply (sym3_vertex _) (sym3_vertex _), sum_comm, ite_sum_zero]
    --> ⊢ (∑ x, if … then vertex Ψ x (i.1, j.2) * vertex Φ x (i.2, j.1) else 0) = ∑ y, ∑ x ∈ range gtN, if (grp i.1 = l ∧ grp j.2 = b ∧ grp y = x) ∧ grp j.1 = r ∧ grp i.2 = t ∧ grp y = x then vertex Ψ i.1 (j.2, y) * vertex Φ j.1 (i.2, y) else 0
    refine sum_congr rfl fun k _ => ?_
    --> k : Ix;  x✝ : k ∈ univ
    --> ⊢ (if … then vertex Ψ k (i.1, j.2) * vertex Φ k (i.2, j.1) else 0) = ∑ x ∈ range gtN, if (grp i.1 = l ∧ grp j.2 = b ∧ grp k = x) ∧ grp j.1 = r ∧ grp i.2 = t ∧ grp k = x then vertex Ψ i.1 (j.2, k) * vertex Φ j.1 (i.2, k) else 0
    rw [sum_eq_single_of_mem _ (mem_range.2 (h.grp_lt k)) fun _ _ _ => if_neg (by omega), hs Ψ, ht Ψ, ht Φ, hs Φ, ht Φ]
    --> ⊢ (if … then … else 0) = if (grp i.1 = l ∧ grp j.2 = b ∧ grp k = grp k) ∧ grp j.1 = r ∧ grp i.2 = t ∧ grp k = grp k then vertex Ψ i.1 (j.2, k) * vertex Φ j.1 (i.2, k) else 0
    exact if_congr (by omega) rfl rfl
  --> e : ℕ;  x✝¹ : e ∈ range gtN;  i j : Ix × Ix;  k : Ix;  x✝ : k ∈ univ  ⊢ (long)
  · simp only [blk_apply, ite_zero_mul_ite_zero, Equiv.prodComm_apply, Prod.swap]
    --> ⊢ (if (grp i.1 = l ∧ grp j.2 = b ∧ grp k = e) ∧ grp j.1 = r ∧ grp i.2 = t ∧ grp k = e then vertex Ψ i.1 (j.2, k) * vertex Φ j.1 (i.2, k) else 0) = if (grp i.2 = t ∧ grp j.1 = r ∧ grp k = e) ∧ grp j.2 = b ∧ grp i.1 = l ∧ grp k = e then vertex Φ i.2 (j.1, k) * vertex Ψ j.2 (i.1, k) else 0
    exact if_congr (by omega) (by rw [mul_comm, hs Φ, hs Ψ]) rfl

theorem merged_le (j k l t r b : ℕ) (hk : gtN = k + (j + 1)) : sch 0 (blk (fun i => min (grp i.1) k = l ∧ min (grp i.2) k = t)
    (fun i => min (grp i.1) k = r ∧ min (grp i.2) k = b) (cell (vertex Φ) (vertex Ψ))) ≤ gtCell j l t r b := by
  induction j using Nat.strong_induction_on generalizing k l t r b with | _ j ih => ?_
  --> ih : ∀ m < j, ∀ (k l t r b : ℕ), gtN = k + (m + 1) → sch 0 (blk (fun i => min (grp i.1) k = l ∧ min (grp i.2) k = t) (fun i => min (grp i.1) k = r ∧ min (grp i.2) k = b) (cell (vertex Φ) (vertex Ψ))) ≤ gtCell m l t r b
  rw [gtCell, gtBase, Nat.sub_eq_of_eq_add hk]
  split
  --> h✝ : k < max (max l t) (max r b)
  --> ⊢ sch 0 (blk (fun i => min (grp i.1) k = l ∧ min (grp i.2) k = t) (fun i => min (grp i.1) k = r ∧ min (grp i.2) k = b) (cell (vertex Φ) (vertex Ψ))) ≤ 0
  · rw [blk_eq_zero (by omega), sch_zero]
  --> h✝ : ¬k < max (max l t) (max r b)  ⊢ (long)
  refine le_min (cell_crude h.pos h.eq 0 (h.leg h.sB ..) (h.leg h.sA ..) (h.leg h.sB ..) (h.leg h.sA ..)) ?_
  --> ⊢ … ≤ if j = 0 then ∑ e ∈ range gtN, min (gtTri 1 l b e * gtTri 0 r t e) (gtTri 0 t r e * gtTri 1 b l e) else √√(∑ u ∈ range (gtParts k l), ∑ v ∈ range (gtParts k t), ∑ w ∈ range (gtParts k l), ∑ z ∈ range (gtParts k t), (∑ x ∈ range (gtParts k r), ∑ y ∈ range (gtParts k b), gtCell (j - 1) (l + u) (t + v) (r + x) (b + y) * gtCell (j - 1) (l + w) (t + z) (r + x) (b + y)) ^ 2)
  clear ‹¬_›
  split
  --> h✝ : j = 0
  --> ⊢ sch 0 (blk (fun i => min (grp i.1) k = l ∧ min (grp i.2) k = t) (fun i => min (grp i.1) k = r ∧ min (grp i.2) k = b) (cell (vertex Φ) (vertex Ψ))) ≤ ∑ e ∈ range gtN, min (gtTri 1 l b e * gtTri 0 r t e) (gtTri 0 t r e * gtTri 1 b l e)
  · simpa only [fun i => min_eq_left (show grp i ≤ k by have := h.grp_lt i; omega)] using h.cell_le l t r b
  --> h✝ : ¬j = 0
  --> ⊢ sch 0 (blk (fun i => min (grp i.1) k = l ∧ min (grp i.2) k = t) (fun i => min (grp i.1) k = r ∧ min (grp i.2) k = b) (cell (vertex Φ) (vertex Ψ))) ≤ √√(∑ u ∈ range (gtParts k l), ∑ v ∈ range (gtParts k t), ∑ w ∈ range (gtParts k l), ∑ z ∈ range (gtParts k t), (∑ x ∈ range (gtParts k r), ∑ y ∈ range (gtParts k b), gtCell (j - 1) (l + u) (t + v) (r + x) (b + y) * gtCell (j - 1) (l + w) (t + z) (r + x) (b + y)) ^ 2)
  exact merge_le fun _ _ _ _ => ih (j - 1) (by omega) (k + 1) _ _ _ _ (by omega)

theorem id_lt {i : Ix} {c : ℕ} (hi : cls i < c) (hc : c ≤ nCls) : i.id < clsStart c :=
  ((inSpan_cls h.fV hc).1 ((inSpan_iff_cls h.fV c.zero_le hc i).2 ⟨Nat.zero_le _, hi⟩)).2

theorem wt_vac (e : ℕ) : thWt e o.id = 1 := by
  have := (h.id_lt (((h.vac o).2 rfl).trans_lt one_pos) (Nat.le_of_succ_le h.fV.cls_ok.1)).trans_le h.fG.high
  --> this : o.id < min (rsCut 2) (rsCut (rsB - 1))
  rw [thWt, if_neg (by omega), if_neg (by omega)]; /-> ⊢ 1 + 0 + 0 = 1 -/ ring

theorem wt_le (k : ℕ) (i : Ix) : thWt 0 i.id ≤ gtWt k (min (grp i) k) := by
  rw [gtWt]
  --> ⊢ thWt 0 i.id ≤ if min (grp i) k < k ∧ min (grp i) k ≠ gtOf nCls then thWt 0 (clsStart (gtFirst (min (grp i) k + 1)) - 1) else thTop 0
  split_ifs with e
  --> e : min (grp i) k < k ∧ min (grp i) k ≠ gtOf nCls
  --> ⊢ thWt 0 i.id ≤ thWt 0 (clsStart (gtFirst (min (grp i) k + 1)) - 1)
  · rw [min_eq_left (by omega)] at e ⊢
    --> e : grp i < k ∧ grp i ≠ gtOf nCls  ⊢ thWt 0 i.id ≤ thWt 0 (clsStart (gtFirst (grp i + 1)) - 1)
    exact thWt_mono (.inl (Nat.le_sub_one_of_lt (h.id_lt (h.fG.span _ ((cls_le i).lt_of_ne (mt (congrArg gtOf) e.2))) (gtFirst_le _))))
  --> e : ¬(min (grp i) k < k ∧ min (grp i) k ≠ gtOf nCls)  ⊢ thWt 0 i.id ≤ thTop 0
  · exact le_thTop

theorem big_le (j k l t r b : ℕ) (hk : gtN = k + (j + 1)) : sch 0 (blk (fun i => min (grp i.1) k = l ∧ min (grp i.2) k = t)
    (fun i => min (grp i.1) k = r ∧ min (grp i.2) k = b) (wtd (cellWt 0) (cell (vertex Φ) (vertex Ψ)))) ≤ gtBig j l t r b := by
  induction j using Nat.strong_induction_on generalizing k l t r b with | _ j ih => ?_
  --> ih : ∀ m < j, ∀ (k l t r b : ℕ), gtN = k + (m + 1) → sch 0 (blk (fun i => min (grp i.1) k = l ∧ min (grp i.2) k = t) (fun i => min (grp i.1) k = r ∧ min (grp i.2) k = b) (wtd (cellWt 0) (cell (vertex Φ) (vertex Ψ)))) ≤ gtBig m l t r b
  have p g : 0 ≤ gtWt k g := by rw [gtWt, thTop]; /-> ⊢ 0 ≤ if g < k ∧ g ≠ gtOf nCls then thWt 0 (clsStart (gtFirst (g + 1)) - 1) else thWt 0 (rsCut 2 + rsCut (rsB - 1)) -/ exact ite_nonneg thWt_pos.le thWt_pos.le
  have := sch_wtd_le (w := cellWt 0) (h.merged_le j k l t r b hk) (fun _ => thWt_pos.le) (p t) (p b) (fun i e => e.2 ▸ h.wt_le k i.2) fun i e => e.2 ▸ h.wt_le k i.2
  --> this : sch 0 (blk (fun i => min (grp i.1) k = l ∧ min (grp i.2) k = t) (fun i => min (grp i.1) k = r ∧ min (grp i.2) k = b) (wtd (cellWt 0) (cell (vertex Φ) (vertex Ψ)))) ≤ gtWt k t * gtWt k b * gtCell j l t r b
  rw [gtBig, Nat.sub_eq_of_eq_add hk]
  exact iteInduction (fun _ => this) fun _ => iteInduction (fun _ => this) <| Function.const _ <|
    le_min this (merge_le fun _ _ _ _ => ih (j - 1) (by omega) (k + 1) _ _ _ _ (by omega))

theorem op_le (e : ℕ) (r c : Fin 2 × Fin 2) : sch 0 (cblk o (wtd (cellWt e) (cell (vertex Φ) (vertex Ψ))) r c) ≤ gtOp e r.1 r.2 c.1 c.2 := by
  have : gtN = 1 + (gtN - 2 + 1) := by have := h.fV.cls_ok.1; have := h.fG.grp 1; /-> this✝ : 2 ≤ nCls;  this : 1 < nCls + 1 → gtOf 1 < gtN ∧ min (gtOf 1) 1 = min 1 1 ∧ gtFirst (gtOf 1) ≤ 1 -/ omega
  rw [gtOp]
  --> ⊢ … ≤ if e = 0 then gtBig (gtN - 2) ↑r.1 ↑r.2 ↑c.1 ↑c.2 else gtCell (gtN - 2) ↑r.1 ↑r.2 ↑c.1 ↑c.2
  split_ifs with k <;> [grw [k, ← h.big_le _ 1 _ _ _ _ this]; grw [← h.merged_le _ 1 _ _ _ _ this, show wtd (cellWt e) = id by ext; /-> x✝ : Matrix (Ix × Ix) (Ix × Ix) ℝ;  i✝ j✝ : Ix × Ix  ⊢ wtd (cellWt e) x✝ i✝ j✝ = id x✝ i✝ j✝ -/ simp [wtd, cellWt, thWt, k]]]
  --> k : e = 0
  --> ⊢ sch 0 (cblk o (wtd (cellWt 0) (cell (vertex Φ) (vertex Ψ))) r c) ≤ sch 0 (blk (fun i => min (grp i.1) 1 = ↑r.1 ∧ min (grp i.2) 1 = ↑r.2) (fun i => min (grp i.1) 1 = ↑c.1 ∧ min (grp i.2) 1 = ↑c.2) (wtd (cellWt 0) (cell (vertex Φ) (vertex Ψ))))
  all_goals apply sch_blk_mono <;> rintro _ rfl <;> simp [h.min_grp]

theorem hs_le (e : ℕ) (r c : Fin 2 × Fin 2) : sch 2 (cblk o (wtd (cellWt e) (cell (vertex Φ) (vertex Ψ))) r c) ≤ gtHS e r.1 r.2 c.1 c.2 := by
  rw [gtHS]
  --> ⊢ … ≤ if ↑r.1 + ↑r.2 = 0 ∨ ↑c.1 + ↑c.2 = 0 then gtOp e ↑r.1 ↑r.2 ↑c.1 ↑c.2 else thTop e ^ ↑r.2 * thTop e ^ ↑c.2 * (cst 0 * 2.602 * (vxLeg 1 4 ↑r.1 * vxLeg 0 4 ↑r.2) * (vxLeg 1 4 ↑c.2 * vxLeg 0 4 ↑c.1))
  split_ifs with k
  --> k : ↑r.1 + ↑r.2 = 0 ∨ ↑c.1 + ↑c.2 = 0
  --> ⊢ sch 2 (cblk o (wtd (cellWt e) (cell (vertex Φ) (vertex Ψ))) r c) ≤ gtOp e ↑r.1 ↑r.2 ↑c.1 ↑c.2
  · have z {i r} (k : r.1.1 + r.2.1 = 0) (hi : Prod.map (ex o) (ex o) i = r) : i = (o, o) := by
      subst hi; /-> k : ↑(Prod.map (ex o) (ex o) i).1 + ↑(Prod.map (ex o) (ex o) i).2 = 0 -/ simpa [ex, Prod.ext_iff] using k
    have nz {i j} (k : cblk o (wtd (cellWt e) (cell (vertex Φ) (vertex Ψ))) r c i j ≠ 0) := (ite_ne_right_iff.1 ((blk_apply ..).symm.trans_ne k)).1
    --> nz : ∀ {i j : Ix × Ix}, cblk o (wtd (cellWt e) (cell (vertex Φ) (vertex Ψ))) r c i j ≠ 0 → Prod.map (ex o) (ex o) i = r ∧ Prod.map (ex o) (ex o) j = c
    refine le_of_eq_of_le ?_ (h.op_le e r c)
    --> ⊢ … = sch 0 (cblk o (wtd (cellWt e) (cell (vertex Φ) (vertex Ψ))) r c)
    rcases k with k | k
    --> k : ↑r.1 + ↑r.2 = 0
    · simp only [sch_of_row _ (o, o) fun i j hi => z k (nz hi).1]
    --> k : ↑c.1 + ↑c.2 = 0
    · simp only [sch_of_col _ (o, o) fun i j hi => z k (nz hi).2]
  --> k : ¬(↑r.1 + ↑r.2 = 0 ∨ ↑c.1 + ↑c.2 = 0)
  --> ⊢ sch 2 (cblk o (wtd (cellWt e) (cell (vertex Φ) (vertex Ψ))) r c) ≤ thTop e ^ ↑r.2 * thTop e ^ ↑c.2 * (cst 0 * 2.602 * (vxLeg 1 4 ↑r.1 * vxLeg 0 4 ↑r.2) * (vxLeg 1 4 ↑c.2 * vxLeg 0 4 ↑c.1))
  have l {s X} (hX : SideOK s X) (x : Fin 2) := hX.leg 4 x (x.2.le.trans h.fV.cls_ok.1) (.inr rfl)
  --> l : ∀ {s : ℕ} {X : Matrix (Om nLev) Ix ℝ}, SideOK s X → ∀ (x : Fin 2), sch 4 (blk (fun x => True) (fun x_1 => ↑x ≤ cls x_1) X) ≤ vxLeg s 4 ↑x
  have p n : 0 ≤ thTop e ^ n := pow_nonneg ((thWt_pos (i := 0)).le.trans le_thTop) n
  have w i : thWt e i.id ≤ thTop e ^ (ex o i).1 := by by_cases k : i = o <;> simp [ex, k, h.wt_vac, le_thTop]
  refine sch_wtd_le ((sch_blk_mono _ _ ?_ ?_).trans (cell_crude h.pos h.eq 2 (l h.sB _) (l h.sA _) (l h.sB _) (l h.sA _))) (fun _ => thWt_pos.le) (p _) (p _)
    (fun i k => k ▸ w i.2) fun i k => k ▸ w i.2
  --> ⊢ ∀ (i : Ix × Ix), Prod.map (ex o) (ex o) i = r → ↑r.1 ≤ cls i.1 ∧ ↑r.2 ≤ cls i.2
  all_goals rintro _ rfl; simp [h.ex_val]

theorem vac_le : |cell (vertex Φ) (vertex Ψ) (o, o) (o, o) - 1| ≤ gtVac := by
  have sp (i : Ix) : InSpan (clsSpan 0) i.id ↔ i = o := by rw [← cls_eq_iff h.fV (by have := h.fV.cls_ok.1; omega), h.vac]
  have err {s X} (hX : SideOK s X) : |vertex X o (o, o) - den3 (vxHat s) o (o, o)| ≤ vxErr s 0 0 0 0 := by
    simpa [blk_apply, h.vac] using (abs_le_sch _ _ o (o, o)).trans (hX.err 0 0 0 0 bot_le bot_le bot_le (.inl rfl))
  have nd (s a r) : den3 (gtVacNode s) a r = if a = o ∧ r = (o, o) then den3 (vxHat s) a r else 0 := by
    simp [gtVacNode, den3_cut3, blk_apply, sp, Prod.ext_iff]
  have h1 (e : ℕ) := (abs_le_sch _ _ (o, o) (o, o)).trans (op_glue_le (h.tri h.sB 0 0 (e + 1)) (h.tri h.sA 0 0 (e + 1)))
  --> h1 : ∀ (e : ℕ), |glue (blk (fun x => grp x = 0) (fun r => grp r.1 = 0 ∧ grp r.2 = e + 1) (vertex Ψ)) (blk (fun x => grp x = 0) (fun r => grp r.1 = 0 ∧ grp r.2 = e + 1) (vertex Φ)) (o, o) (o, o)| ≤ gtTri 1 0 0 (e + 1) * gtTri 0 0 0 (e + 1)
  simp only [glue, of_apply, blk_apply, h.grp_zero, true_and, ite_zero_mul_ite_zero, and_self, ← sum_filter] at h1
  --> h1 : ∀ (e : ℕ), |∑ x with grp x = e + 1, vertex Ψ o (o, x) * vertex Φ o (o, x)| ≤ …
  have h2 : cell (vertex Φ) (vertex Ψ) (o, o) (o, o) = ∑ e ∈ range (gtN - 1 + 1), ∑ k with grp k = e, vertex Ψ o (o, k) * vertex Φ o (o, k) := by
    rw [sum_fiberwise_of_maps_to fun k _ => mem_range.2 (by have := h.grp_lt k; /-> k : Ix;  x✝ : k ∈ univ;  this : grp k < gtN  ⊢ grp k < gtN - 1 + 1 -/ omega)]
    --> ⊢ cell (vertex Φ) (vertex Ψ) (o, o) (o, o) = ∑ i, vertex Ψ o (o, i) * vertex Φ o (o, i)
    exact sum_congr rfl fun k _ => congrArg _ (sym3_vertex ..).2
  have e0 := (abs_nonneg _).trans (err h.sA); have e1 := (abs_nonneg _).trans (err h.sB)
  --> e0 : 0 ≤ vxErr 0 0 0 0 0;  e1 : 0 ≤ vxErr 1 0 0 0 0
  grw [gtVac, ← sum_le_sum fun e _ => h1 e, ← abs_sum_le_sum_abs, ← h.claims.le2 _ 2, ← h.claims.le3 _ 2, ← h.tri h.sB, ← abs_le_sch 2 _ o o,
    ← abs_le_sch 2 _ o (o, o), ← abs_le_sch 0 _ o (o, o), ← err h.sA, ← err h.sB, ← abs_mul, ← abs_mul, ← abs_add_le, ← abs_add_le, ← abs_add_le]
  --> ⊢ … ≤ |den2 (Numerics.sub (mulT (gtVacNode 1) (gtVacNode 0)) (ident (clsSpan 0))) o o + blk (fun x => grp x = 0) (fun r => grp r.1 = 0 ∧ grp r.2 = 0) (vertex Ψ) o (o, o) * (vertex Φ o (o, o) - den3 (vxHat 0) o (o, o)) + (vertex Ψ o (o, o) - den3 (vxHat 1) o (o, o)) * den3 (gtVacNode 0) o (o, o) + ∑ i ∈ range (gtN - 1), ∑ x with grp x = i + 1, vertex Ψ o (o, x) * vertex Φ o (o, x)|
  refine (congrArg _ ?_).le
  rw [h2, sum_range_succ']
  --> ⊢ ∑ k ∈ range (gtN - 1), ∑ k with grp k = k + 1, vertex Ψ o (o, k) * vertex Φ o (o, k) + ∑ k with grp k = 0, vertex Ψ o (o, k) * vertex Φ o (o, k) - 1 = …
  simp [mul_apply, nd, blk_apply, h.grp_zero, proj, sp, sum_filter]; /-> ⊢ (∑ x ∈ range (gtN - 1), ∑ a, if grp a = x + 1 then vertex Ψ o (o, a) * vertex Φ o (o, a) else 0) + vertex Ψ o (o, o) * vertex Φ o (o, o) - 1 = den3 (vxHat 1) o (o, o) * den3 (vxHat 0) o (o, o) - 1 + vertex Ψ o (o, o) * … + … * den3 (vxHat 0) o (o, o) + ∑ x ∈ range (gtN - 1), ∑ a, if grp a = x + 1 then vertex Ψ o (o, a) * vertex Φ o (o, a) else 0 -/ ring

end GateCtx
end
end Kag.Thermo

end

section -- Thermo.Main




/-! From residuals on one ring to the free energy. -/
namespace Kag.Thermo
open Matrix Finset Numerics
noncomputable section

def decode (c : Fin 16) : Finset (Fin 4) := {j | c.1 / 2 ^ j.1 % 2 = 1}

theorem cell_nonneg (h : Facts.Thermo) {k : ℕ} (hk : k < 2) (r c) : 0 ≤ ofFun (thCell k) r c := by
  have := (h.root k hk _ r.1.2 _ r.2.2 _ c.1.2 _ c.2.2).1
  --> this : 0 ≤ thRoot k ↑r.1 ↑r.2 ↑c.1 ↑c.2
  rw [ofFun, of_apply, thCell]; /-> ⊢ 0 ≤ if ↑r.1 + ↑r.2 + ↑c.1 + ↑c.2 = 0 then 1 else thRoot k ↑r.1 ↑r.2 ↑c.1 ↑c.2 -/ positivity

theorem ksCond (h : Facts.Thermo) : KSCond (mset (ofFun (thCell 1)) thQ⁻¹) thOpen := by
  have bij : decode.Bijective := by decide +kernel
  have both : ∀ s c : Fin 16, thBoth s c = #(decode s ∩ decode c) := by simp only [thBoth, thBit]; /-> ⊢ ∀ (s c : Fin 16), ∑ x ∈ range 4, ↑s / 2 ^ x % 2 * (↑c / 2 ^ x % 2) = #(decode s ∩ decode c) -/ decide +kernel
  have bits : ∀ s c : Fin 16, decode c ⊆ (decode s)ᶜ → (decode s ∪ decode c = ∅ ↔ s.1 + c = 0) ∧
      ∀ j, (bit (decode s ∪ decode c) j).1 = thBit (s.1 + c) j := by simp only [thBit]; /-> ⊢ ∀ (s c : Fin 16), decode c ⊆ (decode s)ᶜ → … ∧ ∀ (j : Fin 4), ↑(bit (decode s ∪ decode c) j) = (↑s + ↑c) / 2 ^ ↑j % 2 -/ decide +kernel
  have set {s c} (k : decode c ⊆ (decode s)ᶜ) : mset (ofFun (thCell 1)) thQ⁻¹ (decode s ∪ decode c) = thSet (s.1 + c) := by
    simp only [mset, ofFun, of_apply, bits s c k, thSet, one_div]; /-> ⊢ (if ↑s + ↑c = 0 then 1 else thQ⁻¹) * thCell 1 (thBit (↑s + ↑c) ↑0) (thBit (↑s + ↑c) ↑1) (thBit (↑s + ↑c) ↑2) (thBit (↑s + ↑c) ↑3) = (if ↑s + ↑c = 0 then 1 else thQ⁻¹) * thCell 1 (thBit (↑s + ↑c) 0) (thBit (↑s + ↑c) 1) (thBit (↑s + ↑c) 2) (thBit (↑s + ↑c) 3) -/ rfl
  have d0 : decode 0 = ∅ := by decide
  have sum (s) {f : _ → ℝ} {g : ℕ → ℝ} (k : ∀ c, decode c ⊆ (decode s)ᶜ → f (decode c) = g c) :
      ∑ c ∈ (decode s)ᶜ.powerset, f c * thOpen ^ #c = ∑ c ∈ range 16, if thBoth s c = 0 then g c * thOpen ^ thBoth c c else 0 := by
    rw [← Fintype.sum_ite_mem, ← bij.sum_comp, sum_range]
    --> ⊢ (∑ i, if decode i ∈ (decode s)ᶜ.powerset then f (decode i) * thOpen ^ #(decode i) else 0) = ∑ i, if thBoth ↑s ↑i = 0 then g ↑i * thOpen ^ thBoth ↑i ↑i else 0
    refine sum_congr rfl fun c _ => .symm (if_ctx_congr ?_ (fun hc => ?_) fun _ => rfl)
    --> c : Fin 16;  x✝ : c ∈ univ  ⊢ thBoth ↑s ↑c = 0 ↔ decode c ∈ (decode s)ᶜ.powerset
    · simp [both, subset_compl_iff_disjoint_left, disjoint_iff_inter_eq_empty]
    --> c : Fin 16;  x✝ : c ∈ univ;  hc : decode c ∈ (decode s)ᶜ.powerset
    --> ⊢ g ↑c * thOpen ^ thBoth ↑c ↑c = f (decode c) * thOpen ^ #(decode c)
    · rw [k c (mem_powerset.1 hc), both, inter_self]
  have free (s) := sum s (f := mset (ofFun (thCell 1)) thQ⁻¹) (g := thSet) fun c _ => by simpa [d0] using @set 0 c
  --> free : ∀ (s : Fin 16), ∑ c ∈ (decode s)ᶜ.powerset, mset (ofFun (thCell 1)) thQ⁻¹ c * thOpen ^ #c = ∑ c ∈ range 16, if thBoth (↑s) c = 0 then thSet c * thOpen ^ thBoth c c else 0
  have ks := h.ks
  --> ks : thFree 0 < 2 ∧ ∀ s < 16, s = 0 ∨ thOut s ≤ thOpen ^ thBoth s s * (2 - thFree s)
  simp only [thFree, thOut] at ks
  --> ks : (∑ c ∈ range 16, if thBoth 0 c = 0 then thSet c * thOpen ^ thBoth c c else 0) < 2 ∧ ∀ s < 16, s = 0 ∨ (∑ c ∈ range 16, if thBoth s c = 0 then thSet (s + c) * thOpen ^ thBoth c c else 0) ≤ thOpen ^ thBoth s s * (2 - ∑ c ∈ range 16, if thBoth s c = 0 then thSet c * thOpen ^ thBoth c c else 0)
  refine ⟨h.par.2.2.1, fun s => mul_nonneg (by have := h.par.1; positivity) (cell_nonneg h one_lt_two ..), by simp [mset, ofFun, bit, thCell], ?_,
    bij.2.forall.2 fun s hs => ?_⟩
  --> ⊢ ∑ c, mset (ofFun (thCell 1)) thQ⁻¹ c * thOpen ^ #c < 2
  · simpa [d0] using (free 0).trans_lt ks.1
  --> s : Fin 16;  hs : decode s ≠ ∅
  --> ⊢ ∑ c ∈ (decode s)ᶜ.powerset, mset (ofFun (thCell 1)) thQ⁻¹ (decode s ∪ c) * thOpen ^ #c ≤ thOpen ^ #(decode s) * (2 - ∑ c ∈ (decode s)ᶜ.powerset, mset (ofFun (thCell 1)) thQ⁻¹ c * thOpen ^ #c)
  · rw [free, sum s (g := fun c => thSet (s.1 + c)) fun c => set]
    --> ⊢ (∑ c ∈ range 16, if thBoth (↑s) c = 0 then thSet (↑s + c) * thOpen ^ thBoth c c else 0) ≤ thOpen ^ #(decode s) * (2 - ∑ c ∈ range 16, if thBoth (↑s) c = 0 then thSet c * thOpen ^ thBoth c c else 0)
    simpa only [both s s, inter_self] using (ks.2 s s.2).resolve_left fun k => hs (Fin.ext (b := 0) k ▸ d0)

theorem rowLe (h : Facts.Thermo) {d : ℕ} (hd : d < 2) : RowLe (ofFun (thFlip d)) thSchur thW (thRow d) := by
  refine RowCert.rowLe (Y := thY d) ⟨by norm_num, h.next, h.init d hd, h.step d hd, by simpa only [thTrace] using h.last d hd⟩ h.par.2.2.2.1 fun r c => ?_
  --> r c : Fin 2 × Fin 2  ⊢ 0 ≤ ofFun (thFlip d) r c
  rw [ofFun, of_apply, thFlip]
  --> ⊢ 0 ≤ if d = 0 then thCell 0 ↑r.1 ↑r.2 ↑c.1 ↑c.2 else thCell 0 ↑r.1 ↑c.2 ↑c.1 ↑r.2
  split
  --> h✝ : d = 0  ⊢ 0 ≤ thCell 0 ↑r.1 ↑r.2 ↑c.1 ↑c.2
  exacts [cell_nonneg h two_pos r c, cell_nonneg h two_pos (r.1, c.2) (c.1, r.2)]

variable {Φ Ψ : Matrix (Om nLev) Ix ℝ} {o : Ix} {g : ℝ}

theorem cellLe (h : Facts.Thermo) (hG : GateCtx Φ Ψ o) (hg : cell (vertex Φ) (vertex Ψ) (o, o) (o, o) = g) (g1 : 1 - gtVac ≤ g) {k : ℕ} (hk : k < 2) :
    CellLe ((k + 1) * thW) o (wtd (cellWt k) (cell (g⁻¹ • vertex Φ) (vertex Ψ))) (ofFun (thCell k)) := fun r c => by
  --> ⊢ 0 ≤ ofFun (thCell k) r c ∧ wnorm ((k + 1) * thW) (cblk o (wtd (cellWt k) (cell (g⁻¹ • vertex Φ) (vertex Ψ))) r c) ≤ ofFun (thCell k) r c ^ ((k + 1) * thW)
  have v0 := sub_pos.2 h.par.2.2.2.2
  --> v0 : 0 < 1 - gtVac
  have g0 := v0.trans_le g1
  --> g0 : 0 < g
  refine ⟨cell_nonneg h hk r c, ?_⟩
  --> ⊢ wnorm ((k + 1) * thW) (cblk o (wtd (cellWt k) (cell (g⁻¹ • vertex Φ) (vertex Ψ))) r c) ≤ ofFun (thCell k) r c ^ ((k + 1) * thW)
  have e G : wtd (cellWt k) (g⁻¹ • G) = g⁻¹ • wtd (cellWt k) G := by ext; simp [wtd]; /-> i✝ j✝ : Ix × Ix  ⊢ cellWt k i✝ * (g⁻¹ * G i✝ j✝) * cellWt k j✝ = g⁻¹ * (cellWt k i✝ * G i✝ j✝ * cellWt k j✝) -/ ring
  rw [ofFun, of_apply, thCell, cell_smul, e, cblk, blk_smul, ← cblk, wnorm]
  --> ⊢ sch 2 (g⁻¹ • cblk o (wtd (cellWt k) (cell (vertex Φ) (vertex Ψ))) r c) ^ 2 * sch 0 (g⁻¹ • cblk o (wtd (cellWt k) (cell (vertex Φ) (vertex Ψ))) r c) ^ ((k + 1) * thW - 2) ≤ (if ↑r.1 + ↑r.2 + ↑c.1 + ↑c.2 = 0 then 1 else thRoot k ↑r.1 ↑r.2 ↑c.1 ↑c.2) ^ ((k + 1) * thW)
  simp only [sch_smul, abs_inv, abs_of_pos g0, inv_mul_eq_div]
  --> ⊢ (sch 2 (cblk o … r c) / g) ^ 2 * (sch 0 (cblk o … r c) / g) ^ ((k + 1) * thW - 2) ≤ …
  split
  --> h✝ : ↑r.1 + ↑r.2 + ↑c.1 + ↑c.2 = 0  ⊢ … ≤ 1 ^ ((k + 1) * thW)
  · obtain ⟨rfl, rfl⟩ : r = (0, 0) ∧ c = (0, 0) := by simp only [Prod.ext_iff]; /-> ⊢ (r.1 = 0 ∧ r.2 = 0) ∧ c.1 = 0 ∧ c.2 = 0 -/ omega
    --> ⊢ (sch 2 (cblk o … (0, 0) (0, 0)) / g) ^ 2 * (sch 0 (cblk o … (0, 0) (0, 0)) / g) ^ ((k + 1) * thW - 2) ≤ 1 ^ ((k + 1) * thW)
    have : sch 2 (cblk o (wtd (cellWt k) (cell (vertex Φ) (vertex Ψ))) (0, 0) (0, 0)) = g := by
      simp [hs_eq, wtd, cellWt, hG.wt_vac, cblk_apply, ex_eq_zero, Fintype.sum_prod_type, ite_and, hg, g0.le]
    grw [op_le_sch 2, this]; /-> ⊢ (g / g) ^ 2 * (g / g) ^ ((k + 1) * thW - 2) ≤ 1 ^ ((k + 1) * thW) -/ simp [g0.ne']
  --> h✝ : ¬↑r.1 + ↑r.2 + ↑c.1 + ↑c.2 = 0  ⊢ … ≤ thRoot k ↑r.1 ↑r.2 ↑c.1 ↑c.2 ^ ((k + 1) * thW)
  · grw [← (h.root k hk _ r.1.2 _ r.2.2 _ c.1.2 _ c.2.2).2, ← hG.op_le, ← hG.hs_le]; /-> ⊢ … ≤ (sch 2 (cblk o (wtd (cellWt k) (cell (vertex Φ) (vertex Ψ))) r c) / (1 - gtVac)) ^ 2 * (sch 0 (cblk o (wtd (cellWt k) (cell (vertex Φ) (vertex Ψ))) r c) / (1 - gtVac)) ^ ((k + 1) * thW - 2) -/ gcongr

theorem abs_log_le {x a b : ℝ} (hx : 0 ≤ a ∧ |x - 1| * b ≤ a) (hb : 0 < b - a) : |Real.log x| ≤ a / (b - a) := by
  obtain ⟨ha, hx⟩ := hx
  --> ha : 0 ≤ a;  hx : |x - 1| * b ≤ a
  have b0 : 0 < b := by linarith
  rw [← le_div_iff₀ b0] at hx
  --> hx : |x - 1| ≤ a / b
  rw [abs_le] at hx ⊢
  --> hx : -(a / b) ≤ x - 1 ∧ x - 1 ≤ a / b  ⊢ -(a / (b - a)) ≤ Real.log x ∧ Real.log x ≤ a / (b - a)
  have h1 : (b - a) / b ≤ x := by rw [← one_sub_div b0.ne']; /-> ⊢ 1 - a / b ≤ x -/ linarith
  have x0 := (div_pos hb b0).trans_le h1
  --> x0 : 0 < x
  constructor
  --> ⊢ -(a / (b - a)) ≤ Real.log x
  · grw [← Real.one_sub_inv_le_log_of_pos x0, ← h1]; apply le_of_eq; field_simp; /-> ⊢ -a = b - a - b -/ ring
  --> ⊢ Real.log x ≤ a / (b - a)
  · grw [Real.log_le_sub_one_of_pos x0, hx.2]; gcongr; /-> ⊢ b - a ≤ b -/ linarith

theorem _root_.Kag.abs_value_sub_le (fB : Facts.Base) (fV : Facts.Vertex) (fR : Facts.Ring) (fG : Facts.Gate) (h : Facts.Thermo) (hC : Claims)
    (hK : Φ * Ψᵀ = cst 0 • Kmat nLev) (hA : SideOK 0 Φ) (hB : SideOK 1 Ψ) {u v} {r : ℕ → ℕ → ℝ} {M c e a b : ℝ}
    (h1 : ∀ k, ResidOK (thMu ^ thW • rowT (vertex Φ) (vertex Ψ) thW) (ringWt k) u v (r k 0) (r k 1)) (h2 : RayOK (thMu ^ thW • rowT (vertex Φ) (vertex Ψ) thW) u v M c e)
    (ha : a = thNum (r 1 0) (r 1 1) (r 0 0) (r 0 1) e) (hb : b = c - M * thFar (r 1 0) (r 0 0)) (hd : a < b) : |value - thMid| ≤ thErr a b := by
  obtain ⟨o, ho⟩ := exists_vac fV
  --> o : Ix;  ho : ∀ (i : Ix), cls i = 0 ↔ i = o
  have hG : GateCtx Φ Ψ o := ⟨fV, fG, hC, fB.cst_pos, hK, hA, hB, ho⟩
  obtain ⟨q0, q1, -, p0, v1⟩ := h.par
  --> q0 : 0 < thQ;  q1 : thQ < 1;  p0 : 0 < thSchur;  v1 : gtVac < 1
  have μ0 := fR.mu_pos
  --> μ0 : 0 < thMu
  have W0 := NeZero.pos thW
  --> W0 : 0 < thW
  obtain ⟨g1, g2⟩ := abs_le.1 hG.vac_le
  --> g1 : -gtVac ≤ cell (vertex Φ) (vertex Ψ) (o, o) (o, o) - 1
  --> g2 : cell (vertex Φ) (vertex Ψ) (o, o) (o, o) - 1 ≤ gtVac
  generalize hg : cell (vertex Φ) (vertex Ψ) (o, o) (o, o) = g at g1 g2
  --> g : ℝ;  hg : cell (vertex Φ) (vertex Ψ) (o, o) (o, o) = g;  g1 : -gtVac ≤ g - 1;  g2 : g - 1 ≤ gtVac
  have g0 : 0 < g := by linarith
  have hc {k} := cellLe h hG hg (by linarith) (k := k)
  --> hc : ∀ {k : ℕ}, k < 2 → CellLe ((k + 1) * thW) o (wtd (cellWt k) (cell (g⁻¹ • vertex Φ) (vertex Ψ))) (ofFun (thCell k))
  have G0 : cell (g⁻¹ • vertex Φ) (vertex Ψ) (o, o) (o, o) = 1 := by simp [cell_smul, hg, g0.ne']
  have sA : Sym3 (g⁻¹ • vertex Φ) := fun a b c => (sym3_vertex Φ a b c).imp (congrArg (g⁻¹ * ·)) (congrArg (g⁻¹ * ·))
  have eA := (smul_inv_smul₀ g0.ne' (vertex Φ)).symm
  --> eA : vertex Φ = g • g⁻¹ • vertex Φ
  generalize g⁻¹ • vertex Φ = A at hc G0 sA eA
  --> A : T3 Ix
  --> hc : ∀ {k : ℕ}, k < 2 → CellLe ((k + 1) * thW) o (wtd (cellWt k) (cell A (vertex Ψ))) (ofFun (thCell k))
  --> G0 : cell A (vertex Ψ) (o, o) (o, o) = 1;  sA : Sym3 A;  eA : vertex Φ = g • A
  have big := dominant_ringT two_le_thW (by simpa using hc two_pos) (by simp [wtd, cellWt, hG.wt_vac, G0]) (by simp [ofFun, thCell])
    (by simpa [ofFun, thFlip] using rowLe h two_pos) (by simpa [ofFun, thFlip, flipV] using rowLe h one_lt_two) p0
    (fun f g => by rw [thRow]; exact abs_nonneg _) thBlk.eq_1 h.dom (m := ofFun (thCell 0))
  --> big : Dominant (ringT fun x => wtd (cellWt 0) (cell A (vertex Ψ))) (fun x => o) (2 - thBlk 0 0) (thBlk 0 1) (thBlk 1 0) (thBlk 1 1) thKappa
  rw [ringT_wtd fun i : Ix => thWt 0 i.id] at big
  --> big : Dominant (wtd (fun t => ∏ i, thWt 0 (t i).id) (ringT fun x => cell A (vertex Ψ))) (fun x => o) (2 - thBlk 0 0) (thBlk 0 1) (thBlk 1 0) (thBlk 1 1) thKappa
  have hw t : 1 ≤ ringWt 0 t := one_le_prod fun _ _ => one_le_thWt
  have w1 : ringWt 0 (fun _ => o) = 1 := prod_eq_one fun _ _ => hG.wt_vac 0
  --> w1 : (ringWt 0 fun x => o) = 1
  have dom := Dominant.of_wtd hw w1 big
  --> dom : Dominant (ringT fun x => cell A (vertex Ψ)) (fun x => o) (2 - thBlk 0 0) (thBlk 0 1) (thBlk 1 0) (thBlk 1 1) thKappa
  obtain ⟨Λ, ψ, he, hψ, hΛ⟩ := dom.exists_eig
  --> Λ : ℝ;  ψ : (ZMod thW → Ix) → ℝ;  he : Eig (ringT fun x => cell A (vertex Ψ)) (fun x => o) Λ ψ
  --> hψ : l2 (off (fun x => o) ψ) ≤ thKappa;  hΛ : 2 - thBlk 0 0 - thBlk 0 1 * thKappa ≤ Λ
  have hN := dom.op_deflate hψ
  --> hN : sch 0 (deflate (ringT fun x => cell A (vertex Ψ)) (fun x => o) ψ) ≤ thBlk 1 1 + thBlk 0 1 * thKappa
  have hN' := hN.trans_lt (c := Λ) (by linarith [dom.gap])
  --> hN' : sch 0 (deflate (ringT fun x => cell A (vertex Ψ)) (fun x => o) ψ) < Λ
  have Λ0 := (sch_nonneg ..).trans_lt hN'
  --> Λ0 : 0 < Λ
  have N0 := (sch_nonneg ..).trans hN
  --> N0 : 0 ≤ thBlk 1 1 + thBlk 0 1 * thKappa
  have gap : (thMu * g) ^ thW * sch 0 (wtd (ringWt 0) (deflate (ringT fun _ => cell A (vertex Ψ)) (fun _ => o) ψ)) ≤ thGap := by
    grw [Dominant.op_wtd hw w1 big he hψ hΛ Λ0, thGap]; gcongr; /-> ⊢ g ≤ 1 + gtVac -/ linarith
  --> gap : (thMu * g) ^ thW * sch 0 (wtd (ringWt 0) (deflate (ringT fun x => cell A (vertex Ψ)) (fun x => o) ψ)) ≤ thGap
  rw [eA, rowT_smul, smul_smul, ← mul_pow] at h1 h2
  --> h2 : RayOK ((thMu * g) ^ thW • rowT A (vertex Ψ) thW) u v M c e
  --> h1 : ∀ (k : ℕ), ResidOK ((thMu * g) ^ thW • rowT A (vertex Ψ) thW) (ringWt k) u v (r k 0) (r k 1)
  obtain ⟨hr, hs⟩ := h1 1
  --> hr : l2 ((((thMu * g) ^ thW • rowT A (vertex Ψ) thW) *ᵥ v - v) / ringWt 1) ≤ r 1 0
  --> hs : l2 ((((thMu * g) ^ thW • rowT A (vertex Ψ) thW)ᵀ *ᵥ u - u) / ringWt 1) ≤ r 1 1
  rw [show ringWt 1 = 1 by ext; simp [ringWt, thWt], div_one] at hr hs
  --> hr : l2 (((thMu * g) ^ thW • rowT A (vertex Ψ) thW) *ᵥ v - v) ≤ r 1 0
  --> hs : l2 (((thMu * g) ^ thW • rowT A (vertex Ψ) thW)ᵀ *ᵥ u - u) ≤ r 1 1
  rw [thNum] at ha; rw [thFar] at hb
  --> ha : a = e + r 1 1 * r 1 0 + r 0 1 * (thGap * thLoss * r 0 0)
  --> hb : b = c - M * (r 1 0 + thGap * thLoss * r 0 0)
  have key := he.abs_sub_one hw w1 (d := thGap * thLoss * r 0 0) (by positivity) hψ gap h.gap hr hs (h1 0).1 (h1 0).2 h2.norm h2.overlap h2.ray (by rw [thLoss])
  --> key : 0 ≤ e + r 1 1 * r 1 0 + r 0 1 * (thGap * thLoss * r 0 0) ∧ |(thMu * g) ^ thW * Λ - 1| * (c - M * (r 1 0 + thGap * thLoss * r 0 0)) ≤ e + r 1 1 * r 1 0 + r 0 1 * (thGap * thLoss * r 0 0)
  rw [← ha, ← hb] at key
  --> key : 0 ≤ a ∧ |(thMu * g) ^ thW * Λ - 1| * b ≤ a
  replace key := abs_log_le key (sub_pos.2 hd)
  --> key : |Real.log ((thMu * g) ^ thW * Λ)| ≤ a / (b - a)
  replace hc := hc one_lt_two
  --> hc : CellLe ((1 + 1) * thW) o (wtd (cellWt 1) (cell A (vertex Ψ))) (ofFun (thCell 1))
  rw [show wtd (cellWt 1) = id by ext; simp [wtd, cellWt, thWt]] at hc
  --> hc : CellLe ((1 + 1) * thW) o (id (cell A (vertex Ψ))) (ofFun (thCell 1))
  rw [Real.log_mul (by positivity) Λ0.ne', Real.log_pow, Real.log_mul μ0.ne' g0.ne'] at key
  --> key : |↑thW * (Real.log thMu + Real.log g) + Real.log Λ| ≤ a / (b - a)
  have gr := growth_of_tendsto two_le_thW sA (sym3_vertex _) G0 hc (ksCond h) ⟨q0, q1⟩ (he.tendsto hN') g0.ne'
    (f := -Real.log thMu) (e := thErr a b - 1000 / 2 ^ nLev) (by
      --> ⊢ |Real.log g + Real.log Λ / ↑thW - -Real.log thMu| + 2 * logTail thQ (2 * thW) ≤ thErr a b - 1000 / 2 ^ nLev
      grw [thErr, add_sub_cancel_right, ← key, add_div, ← Nat.abs_cast thW, ← abs_div, Nat.abs_cast, logTail]
      --> ⊢ … + 2 * (thQ ^ (2 * thW) * (1 - thQ)⁻¹ / ↑(2 * thW)) ≤ |(↑thW * (Real.log thMu + Real.log g) + Real.log Λ) / ↑thW| + thQ ^ (2 * thW) / (1 - thQ) / ↑thW
      refine (congrArg₂ (|·| + ·) ?_ ?_).le <;> push_cast <;> field_simp; /-> ⊢ Real.log g * ↑thW + Real.log Λ - -(↑thW * Real.log thMu) = ↑thW * (Real.log thMu + Real.log g) + Real.log Λ -/ ring)
  --> gr : Growth (g • A) (vertex Ψ) (-Real.log thMu - (thErr a b - 1000 / 2 ^ nLev)) (-Real.log thMu + (thErr a b - 1000 / 2 ^ nLev))
  have := value_mem_of_growth fB.nLev_ge fB.cst_pos hK (eA ▸ gr)
  --> this : value - (Real.log 8 - 3 * Real.log (cst 0)) ∈ Set.Icc (-Real.log thMu - (thErr a b - 1000 / 2 ^ nLev) - 1000 / 2 ^ nLev) (-Real.log thMu + (thErr a b - 1000 / 2 ^ nLev) + 1000 / 2 ^ nLev)
  rw [thMid, abs_le]
  --> ⊢ -thErr a b ≤ value - (Real.log 8 - 3 * Real.log (cst 0) - Real.log thMu) ∧ value - (Real.log 8 - 3 * Real.log (cst 0) - Real.log thMu) ≤ thErr a b
  constructor <;> linarith [this.1, this.2]

end
end Kag.Thermo

end

section -- Thermo.Chain

/-! Traces of powers of a product of transfer matrices, from block bounds on approximate eigenvectors. -/
namespace Kag.Thermo
open Matrix Finset
noncomputable section

variable {n α σ : Type} [Fintype n] [DecidableEq n] [Fintype α] [DecidableEq α] {f : n → α} {u v : n → ℝ} {y z : α → ℝ} {o : n} {s t : ℝ}

def VLe (f : n → α) (v : n → ℝ) (y : α → ℝ) : Prop := ∀ a, l2 (fun i : {i // f i = a} => v i) ≤ y a

namespace VLe
theorem nonneg (h : VLe f v y) (a : α) : 0 ≤ y a := (l2_nonneg _).trans (h a)
theorem zero (h : 0 ≤ y) : VLe f 0 y := fun a => l2_zero.trans_le (h a)
theorem add (h : VLe f u y) (k : VLe f v z) : VLe f (u + v) (y + z) := fun a => (l2_add_le _ _).trans (add_le_add (h a) (k a))
theorem sub (h : VLe f u y) (k : VLe f v z) : VLe f (u - v) (y + z) := fun a => (l2_sub_le _ _).trans (add_le_add (h a) (k a))
theorem smul (h : VLe f v y) (k : |s| ≤ t) : VLe f (s • v) (t • y) := fun a =>
  (l2_smul s _).trans_le (mul_le_mul k (h a) (l2_nonneg _) ((abs_nonneg _).trans k))
theorem entry (h : VLe f v y) (i : n) : |v i| ≤ y (f i) := (abs_le_l2 (fun j : {j // f j = f i} => v j) ⟨i, rfl⟩).trans (h _)
theorem dot (h : VLe f u y) (k : VLe f v z) : |u ⬝ᵥ v| ≤ y ⬝ᵥ z := by
  grw [dotProduct, ← Fintype.sum_fiberwise f, abs_sum_le_sum_abs]
  --> ⊢ ∑ i, |∑ i_1, u ↑i_1 * v ↑i_1| ≤ y ⬝ᵥ z
  exact sum_le_sum fun a _ => (abs_dot_le _ _).trans (mul_le_mul (h a) (k a) (l2_nonneg _) (h.nonneg a))
theorem l2_le (h : VLe f v y) : l2 v ≤ l2 y := by grw [l2_le_iff (l2_nonneg _), l2_sq_dot, ← h.dot h, ← le_abs_self, ← l2_sq_dot, l2_sq]
theorem const (h : l2 v ≤ t) : VLe f v fun _ => t := fun a => by
  --> ⊢ (l2 fun i => v ↑i) ≤ (fun x => t) a
  refine le_trans ?_ h
  --> ⊢ (l2 fun i => v ↑i) ≤ l2 v
  grw [l2, l2, ← Fintype.sum_fiberwise f, ← single_le_sum (fun _ _ => by positivity) (mem_univ a)]
theorem mono (h : VLe f v y) (ho : ∀ i, f i = f o → i = o) (v0 : v o = 0) (z0 : 0 ≤ z (f o)) (k : ∀ a ≠ f o, y a ≤ z a) : VLe f v z := fun a => by
  --> ⊢ (l2 fun i => v ↑i) ≤ z a
  rcases eq_or_ne a (f o) with rfl | ha
  --> ⊢ (l2 fun i => v ↑i) ≤ z (f o)
  · simpa [l2, fun i : {i // f i = f o} => ho i i.2, v0]
  --> ha : a ≠ f o
  · exact (h a).trans (k a ha)
end VLe

theorem vLe_iff {m β : Type} [Fintype m] [DecidableEq β] {g : m → β} {X : Matrix n m ℝ} {M : Matrix α β ℝ} :
    VLe (Prod.map f g) (fun i => X i.1 i.2) (fun a => M a.1 a.2) ↔ BlkLe 2 f g X M := by
  refine Prod.forall.trans (forall₂_congr fun a b => ?_)
  --> a : α;  b : β
  --> ⊢ (l2 fun i => (fun i => X i.1 i.2) ↑i) ≤ (fun a => M a.1 a.2) (a, b) ↔ sch 2 (blk (fun x => f x = a) (fun x => g x = b) X) ≤ M a b
  rw [hs_eq_l2, l2, l2, ← sum_subtype {i | Prod.map f g i = (a, b)} (by simp) fun i => X i.1 i.2 ^ 2]
  --> ⊢ √(∑ a with Prod.map f g a = (a, b), X a.1 a.2 ^ 2) ≤ (fun a => M a.1 a.2) (a, b) ↔ √(∑ i, blk (fun x => f x = a) (fun x => g x = b) X i.1 i.2 ^ 2) ≤ M a b
  simp [sum_filter, blk_apply, Prod.ext_iff]

theorem VLe.mulVec {T : Matrix n n ℝ} {M : Matrix α α ℝ} (h : VLe f v y) (hT : BlkLe 0 f f T M) : VLe f (T *ᵥ v) (M *ᵥ y) := fun a => by
  --> ⊢ (l2 fun i => (T *ᵥ v) ↑i) ≤ (M *ᵥ y) a
  refine le_of_eq_of_le (congrArg _ (funext fun i => ?_)) ((l2_sum_le univ _).trans (sum_le_sum fun b _ => (l2_mulVec_le _ _).trans
    (mul_le_mul ((sch_submatrix_le _ _ Subtype.val_injective Subtype.val_injective).trans (hT a b)) (h b) (l2_nonneg _) (hT.nonneg a b))))
  --> i : { i // f i = a }
  --> ⊢ (T *ᵥ v) ↑i = (∑ a_1, (blk (fun x => f x = a) (fun x => f x = a_1) T).submatrix Subtype.val Subtype.val *ᵥ fun i => v ↑i) i
  rw [Finset.sum_apply]
  --> ⊢ (T *ᵥ v) ↑i = ∑ c, ((blk (fun x => f x = a) (fun x => f x = c) T).submatrix Subtype.val Subtype.val *ᵥ fun i => v ↑i) i
  refine (Fintype.sum_fiberwise f _).symm.trans (sum_congr rfl fun b _ => sum_congr rfl fun j _ => ?_)
  --> b : α;  x✝¹ : b ∈ univ;  j : { i // f i = b };  x✝ : j ∈ univ
  --> ⊢ (fun j => T (↑i) j) ↑j * v ↑j = (fun j => (blk (fun x => f x = a) (fun x => f x = b) T).submatrix Subtype.val Subtype.val i j) j * (fun i => v ↑i) j
  simp [blk_apply, i.2, j.2]

/-- Approximate eigenvectors `h` (forwards) and `g` (backwards) with block norms `H`, `G`. `y` bounds the error of `h`, and `w` witnesses the gap. -/
structure Cut (n α : Type) where
  (g h : n → ℝ) (G H y w : α → ℝ)

def Cut.overlap (P : Cut n α) (a0 : α) (h0 : ℝ) : ℝ := h0 * h0 - ∑ a, (P.H a + P.y a) * if a = a0 then 0 else P.G a

structure Cut.OK (P : Cut n α) (f : n → α) (o : n) (h0 : ℝ) : Prop where
  G : VLe f P.g P.G
  H : VLe f P.h P.H
  g0 : h0 ≤ |P.g o|
  h1 : h0 ≤ |P.h o|
  y0 : 0 ≤ P.y
  w0 : 0 ≤ P.w (f o)
  w1 : ∀ a ≠ f o, 1 ≤ P.w a
  pos : 0 < P.overlap (f o) h0

def Half (f : n → α) (o : n) (h0 q e : ℝ) (T : Matrix n n ℝ) (P Q : Cut n α) : Prop := ∃ M r s,
  BlkLe 0 f f T M ∧ VLe f (T *ᵥ P.h - Q.h) s ∧ VLe f (Q.g ᵥ* T - P.g) r ∧ (P.H + P.y) ⬝ᵥ r / P.overlap (f o) h0 ≤ e ∧ ∀ a ≠ f o,
    (s + M *ᵥ P.y) a + (s + M *ᵥ P.y) (f o) / h0 * (Q.H a + Q.y a) ≤ Q.y a ∧
    (M *ᵥ P.w) a + (M *ᵥ P.w) (f o) / h0 * (Q.H a + Q.y a) + (s + M *ᵥ P.y) (f o) / h0 * Q.w a ≤ q * Q.w a

def along (o : n) (χ v : n → ℝ) : n → ℝ := v - (v o / χ o) • χ

structure Step (f : n → α) (o : n) (q E : ℝ) (T : Matrix n n ℝ) (χ χ' : n → ℝ) (w w' : α → ℝ) : Prop where
  pos : 0 < q
  eig : ∃ l, |l - 1| ≤ E - 1 ∧ T *ᵥ χ = l • χ'
  gap : ∀ v, ∀ t > (0 : ℝ), VLe f (along o χ v) (t • w) → VLe f (along o χ' (T *ᵥ v)) ((q * t) • w')

variable {q q' E E' h0 : ℝ} {T T' : Matrix n n ℝ} {χ χ' χ'' : n → ℝ} {w w' w'' : α → ℝ}

theorem Step.mul (h : Step f o q E T χ' χ'' w' w'') (k : Step f o q' E' T' χ χ' w w') : Step f o (q * q') (E * E') (T * T') χ χ'' w w'' := by
  obtain ⟨a, a1, a2⟩ := h.eig
  --> a : ℝ;  a1 : |a - 1| ≤ E - 1;  a2 : T *ᵥ χ' = a • χ''
  obtain ⟨b, b1, b2⟩ := k.eig
  --> b : ℝ;  b1 : |b - 1| ≤ E' - 1;  b2 : T' *ᵥ χ = b • χ'
  refine ⟨mul_pos h.pos k.pos, ⟨b * a, ?_, by rw [← mulVec_mulVec, b2, mulVec_smul, a2, smul_smul]⟩,
    fun v t ht hv => by simpa [mul_assoc] using h.gap _ _ (mul_pos k.pos ht) (k.gap v t ht hv)⟩
  --> ⊢ |b * a - 1| ≤ E * E' - 1
  have := (abs_nonneg _).trans a1
  --> this : 0 ≤ E - 1
  grw [show b * a - 1 = (a - 1) * (b - 1) + (a - 1) + (b - 1) by ring, abs_add_three, abs_mul, a1, b1]
  --> ⊢ (E - 1) * (E' - 1) + (E - 1) + (E' - 1) ≤ E * E' - 1
  linarith

theorem Step.pow (h : Step f o q E T χ χ w w) : ∀ k : ℕ, Step f o (q ^ k) (E ^ k) (T ^ k) χ χ w w
  | 0 => ⟨by simp, ⟨1, by simp⟩, by simp⟩
  | k + 1 => by simpa only [pow_succ] using (h.pow k).mul h

theorem Cut.OK.vLe {P : Cut n α} (h : P.OK f o h0) (ho : ∀ i, f i = f o → i = o) (v0 : v o = 0) (hv : l2 v ≤ t) : VLe f v (t • P.w) :=
  have t0 := (l2_nonneg _).trans hv
  (VLe.const hv).mono ho v0 (mul_nonneg t0 h.w0) fun a ha => le_mul_of_one_le_right t0 (h.w1 a ha)

theorem Step.trace {P : Cut n α} (h : Step f o q E T χ χ P.w P.w) (hP : P.OK f o h0) (ho : ∀ i, f i = f o → i = o) {K S : ℝ}
    (hχ : χ o ≠ 0 ∧ l2 χ / |χ o| ≤ K) (hS : sch 2 T ≤ S) {W : ℕ} (hW : 2 ≤ W) :
    |(T ^ W).trace - 1| ≤ E ^ W - 1 + q ^ (W - 2) * ((1 + K) * l2 P.w) * S * S := by
  obtain ⟨l, l1, l3⟩ := (h.pow W).eig
  --> l : ℝ;  l1 : |l - 1| ≤ E ^ W - 1;  l3 : T ^ W *ᵥ χ = l • χ
  have q0 := h.pos
  --> q0 : 0 < q
  have S0 := (sch_nonneg ..).trans hS
  --> S0 : 0 ≤ S
  have K0 := le_trans (by positivity : (0 : ℝ) ≤ l2 χ / |χ o|) hχ.2
  --> K0 : 0 ≤ K
  have h1 : sch 0 (quot o ((χ o)⁻¹ • χ) * T ^ (W - 2)) ≤ q ^ (W - 2) * ((1 + K) * l2 P.w) := op_le_of_l2 (by positivity) fun v => by
    --> v : n → ℝ  ⊢ l2 ((quot o ((χ o)⁻¹ • χ) * T ^ (W - 2)) *ᵥ v) ≤ q ^ (W - 2) * ((1 + K) * l2 P.w) * l2 v
    rcases (l2_nonneg v).eq_or_lt' with v0 | v0
    --> v0 : l2 v = 0
    · simp [l2_eq_zero.1 v0]
    --> v0 : 0 < l2 v
    rw [← mulVec_mulVec, quot_mulVec, smul_smul]
    --> ⊢ l2 (T ^ (W - 2) *ᵥ v - ((T ^ (W - 2) *ᵥ v) o * (χ o)⁻¹) • χ) ≤ q ^ (W - 2) * ((1 + K) * l2 P.w) * l2 v
    refine ((h.pow _).gap v ((1 + K) * l2 v) (by positivity) (hP.vLe ho (by simp [along, hχ.1]) ?_)).l2_le.trans ?_
    --> ⊢ l2 (along o χ v) ≤ (1 + K) * l2 v
    · grw [along, l2_sub_le, l2_smul, abs_div, abs_le_l2 v, ← hχ.2]; /-> ⊢ l2 v + l2 v / |χ o| * l2 χ ≤ (1 + l2 χ / |χ o|) * l2 v -/ exact le_of_eq (by ring)
    --> ⊢ l2 ((q ^ (W - 2) * ((1 + K) * l2 v)) • P.w) ≤ q ^ (W - 2) * ((1 + K) * l2 P.w) * l2 v
    · rw [l2_smul, abs_of_pos (by positivity)]; /-> ⊢ q ^ (W - 2) * ((1 + K) * l2 v) * l2 P.w ≤ q ^ (W - 2) * ((1 + K) * l2 P.w) * l2 v -/ linarith
  grw [← l1, ← hS, ← hS, ← h1, ← sch_op_mul, ← abs_trace_mul_le 2 2, ← abs_add_le]
  --> ⊢ |(T ^ W).trace - 1| ≤ |l - 1 + (quot o ((χ o)⁻¹ • χ) * T ^ (W - 2) * T * T).trace|
  rw [mul_assoc, mul_assoc, ← sq, pow_sub_mul_pow _ hW, trace_mul_comm]
  --> ⊢ |(T ^ W).trace - 1| ≤ |l - 1 + (T ^ W * quot o ((χ o)⁻¹ • χ)).trace|
  simp [quot, mul_sub, mul_vecMulVec, l3, hχ.1, mul_comm l]

theorem exists_fixed_of_dist {X : Type} [MetricSpace X] [CompleteSpace X] {Φ : X → X} {K : Set X} (hΦ : Continuous Φ) (hK : IsClosed K)
    (R : X → X → ℝ → Prop) {x : X} (hx : x ∈ K) (hq : q ∈ Set.Ioo 0 1) (C : ℝ) (h1 : K.MapsTo Φ K) (h2 : ∀ y ∈ K, ∃ t > 0, R x y t)
    (h3 : ∀ x ∈ K, ∀ y ∈ K, ∀ t > 0, R x y t → R (Φ x) (Φ y) (q * t) ∧ dist x y ≤ C * t) : ∃ x ∈ K, Φ x = x := by
  obtain ⟨t, t0, ht⟩ := h2 _ (h1 hx)
  --> t : ℝ;  t0 : t > 0;  ht : R x (Φ x) t
  have h4 (k : ℕ) := h3 _ (h1.iterate k hx) _ (h1.iterate (k + 1) hx) _ (mul_pos (pow_pos hq.1 k) t0)
  --> h4 : ∀ (k : ℕ), R (Φ^[k] x) (Φ^[k + 1] x) (q ^ k * t) → R (Φ (Φ^[k] x)) (Φ (Φ^[k + 1] x)) (q * (q ^ k * t)) ∧ dist (Φ^[k] x) (Φ^[k + 1] x) ≤ C * (q ^ k * t)
  have h5 (k : ℕ) : R (Φ^[k] x) (Φ^[k + 1] x) (q ^ k * t) := by
    induction k with
    --> ⊢ R (Φ^[0] x) (Φ^[0 + 1] x) (q ^ 0 * t)
    | zero => simpa
    --> ih : R (Φ^[k] x) (Φ^[k + 1] x) (q ^ k * t)  ⊢ R (Φ^[k + 1] x) (Φ^[k + 1 + 1] x) (q ^ (k + 1) * t)
    | succ k ih => simpa only [Function.iterate_succ_apply', pow_succ', mul_assoc] using (h4 k ih).1
  obtain ⟨y, hy⟩ := cauchySeq_tendsto_of_complete (cauchySeq_of_le_geometric q (C * t) hq.2 (f := (Φ^[·] x)) fun k => by linarith [(h4 k (h5 k)).2])
  --> y : X;  hy : Filter.Tendsto (fun x_1 => Φ^[x_1] x) Filter.atTop (nhds y)
  exact ⟨y, hK.mem_of_tendsto hy (.of_forall (h1.iterate · hx)), isFixedPt_of_tendsto_iterate hy hΦ.continuousAt⟩

theorem exists_steps [Fintype σ] {ot : σ → σ} {T : σ → Matrix n n ℝ} {P : σ → Cut n α} {e c : σ → ℝ} {M : σ → Matrix α α ℝ} {z : σ → α → ℝ}
    (ho : ∀ i, f i = f o → i = o) (hq : q ∈ Set.Ioo 0 1) (p0 : 0 < h0) (hP : ∀ s, (P s).OK f o h0) (hM : ∀ s, BlkLe 0 f f (T s) (M s))
    (hz : ∀ s, VLe f (T s *ᵥ (P (ot s)).h - (P s).h) (z s)) (hc : ∀ s, c s = (z s + M s *ᵥ (P (ot s)).y) (f o) / h0)
    (h : ∀ s, ∀ a ≠ f o, (z s + M s *ᵥ (P (ot s)).y) a + c s * ((P s).H a + (P s).y a) ≤ (P s).y a ∧
      (M s *ᵥ (P (ot s)).w) a + (M s *ᵥ (P (ot s)).w) (f o) / h0 * ((P s).H a + (P s).y a) + c s * (P s).w a ≤ q * (P s).w a)
    (he : ∀ s χ d l, VLe f χ ((P (ot s)).H + (P (ot s)).y) → VLe f d (P (ot (ot s))).y → |l| ≤ c (ot s) → T (ot s) *ᵥ ((P (ot (ot s))).h + d) = (1 + l) • χ →
      |χ ⬝ᵥ ((P s).g ᵥ* T s - (P (ot s)).g)| / (P (ot s)).overlap (f o) h0 ≤ e s) :
    ∃ χ : σ → n → ℝ, ∀ s, (χ s o ≠ 0 ∧ l2 (χ s) / |χ s o| ≤ l2 ((P s).H + (P s).y) / h0) ∧
      Step f o q (1 + e s) (T s) (χ (ot s)) (χ s) (P (ot s)).w (P s).w := by
  obtain rfl := funext hc
  --> hc : ∀ (s : σ), (fun x => (z x + M x *ᵥ (P (ot x)).y) (f o) / h0) s = (z s + M s *ᵥ (P (ot s)).y) (f o) / h0
  --> h : ∀ (s : σ) (a : α), a ≠ f o → (z s + M s *ᵥ (P (ot s)).y) a + (fun x => (z x + M x *ᵥ (P (ot x)).y) (f o) / h0) s * ((P s).H a + (P s).y a) ≤ (P s).y a ∧ … + (fun x => (z x + M x *ᵥ (P (ot x)).y) (f o) / h0) s * (P s).w a ≤ q * (P s).w a
  --> he : ∀ (s : σ) (χ d : n → ℝ) (l : ℝ), … → VLe f d (P (ot (ot s))).y → |l| ≤ (fun x => (z x + M x *ᵥ (P (ot x)).y) (f o) / h0) (ot s) → …
  choose hy hw using h
  --> hy : ∀ (s : σ) (a : α), a ≠ f o → (z s + M s *ᵥ (P (ot s)).y) a + (fun x => (z x + M x *ᵥ (P (ot x)).y) (f o) / h0) s * ((P s).H a + (P s).y a) ≤ (P s).y a
  --> hw : ∀ (s : σ) (a : α), a ≠ f o → (M s *ᵥ (P (ot s)).w) a + (M s *ᵥ (P (ot s)).w) (f o) / h0 * ((P s).H a + (P s).y a) + (fun x => (z x + M x *ᵥ (P (ot x)).y) (f o) / h0) s * (P s).w a ≤ q * (P s).w a
  have nz (s : σ) := abs_pos.1 (p0.trans_le (hP s).h1)
  --> nz : ∀ (s : σ), (P s).h o ≠ 0
  have coef (s : σ) {v y} (h : VLe f v y) : |v o / (P s).h o| ≤ y (f o) / h0 := by grw [abs_div, ← h.entry, (hP s).h1]
  let K : Set (σ → n → ℝ) := {d | ∀ s, d s o = 0 ∧ VLe f (d s) (P s).y}
  let res (d : σ → n → ℝ) (s : σ) := T s *ᵥ (P (ot s)).h - (P s).h + T s *ᵥ d (ot s)
  have hres {d} (hd : d ∈ K) (s : σ) : VLe f (res d s) _ := (hz s).add ((hd _).2.mulVec (hM s))
  --> hres : ∀ {d : σ → n → ℝ}, d ∈ K → ∀ (s : σ), VLe f (res d s) (z s + M s *ᵥ (P (ot s)).y)
  have full {d} (hd : d ∈ K) (s : σ) := (hP s).H.add (hd s).2
  --> full : ∀ {d : σ → n → ℝ}, d ∈ K → ∀ (s : σ), VLe f ((P s).h + d s) ((P s).H + (P s).y)
  have gap {d d' s v t c} (hd : d ∈ K) (hd' : d' ∈ K) (t0 : (0 : ℝ) < t) (v0 : v o = 0) (hv : VLe f v (t • (P (ot s)).w)) (c0 : c o = 0) (hc : VLe f c (t • (P s).w)) :
      VLe f (T s *ᵥ v - ((T s *ᵥ v) o / (P s).h o) • ((P s).h + d s) - (res d' s o / (P s).h o) • c) ((q * t) • (P s).w) := by
    have k := hv.mulVec (hM s)
    --> k : VLe f (T s *ᵥ v) (M s *ᵥ t • (P (ot s)).w)
    refine ((k.sub ((full hd s).smul (coef s k))).sub (hc.smul (coef s (hres hd' s)))).mono ho (by simp [c0, (hd s).1, nz])
      (mul_nonneg (mul_pos hq.1 t0).le (hP s).w0) fun a ha => ?_
    --> a : α;  ha : a ≠ f o
    --> ⊢ (M s *ᵥ t • (P (ot s)).w + ((M s *ᵥ t • (P (ot s)).w) (f o) / h0) • ((P s).H + (P s).y) + ((z s + M s *ᵥ (P (ot s)).y) (f o) / h0) • t • (P s).w) a ≤ ((q * t) • (P s).w) a
    have := hw s a ha
    --> this : (M s *ᵥ (P (ot s)).w) a + (M s *ᵥ (P (ot s)).w) (f o) / h0 * ((P s).H a + (P s).y a) + (fun x => (z x + M x *ᵥ (P (ot x)).y) (f o) / h0) s * (P s).w a ≤ q * (P s).w a
    simp only [mulVec_smul, Pi.add_apply, Pi.smul_apply, smul_eq_mul] at this ⊢
    --> this : … + (z s (f o) + (M s *ᵥ (P (ot s)).y) (f o)) / h0 * (P s).w a ≤ q * (P s).w a
    --> ⊢ t * (M s *ᵥ (P (ot s)).w) a + t * (M s *ᵥ (P (ot s)).w) (f o) / h0 * ((P s).H a + (P s).y a) + (z s (f o) + (M s *ᵥ (P (ot s)).y) (f o)) / h0 * (t * (P s).w a) ≤ q * t * (P s).w a
    linear_combination t * this
  obtain ⟨d, hd, fix⟩ := exists_fixed_of_dist (K := K) (Φ := fun d s => res d s - (res d s o / (P s).h o) • ((P s).h + d s)) (by fun_prop)
    (by
      --> ⊢ IsClosed K
      simp only [K, VLe, Set.setOf_forall, Set.setOf_and, l2]
      --> ⊢ IsClosed (⋂ i, {a | a i o = 0} ∩ ⋂ i_1, {x | √(∑ x_1, x i ↑x_1 ^ 2) ≤ (P i).y i_1})
      exact isClosed_iInter fun s => (isClosed_eq (by fun_prop) (by fun_prop)).inter (isClosed_iInter fun a => isClosed_le (by fun_prop) (by fun_prop)))
    (fun x y t => ∀ s, VLe f (x s - y s) (t • (P s).w)) (x := 0) (fun s => ⟨rfl, .zero (hP s).y0⟩) hq (l2 fun p : σ × α => (P p.1).w p.2)
    (fun d hd s => (and_iff_left_of_imp fun k => ((hres hd s).sub ((full hd s).smul (coef s (hres hd s)))).mono ho k ((hP s).y0 _) (hy s)).2 (by simp [(hd s).1, nz]))
    (fun d hd => ⟨l2 (l2 <| d ·) + 1, by positivity, fun s => (hP s).vLe ho (by simp [(hd s).1]) (by grw [← abs_le_l2 (l2 <| d ·) s, ← le_abs_self]; /-> d : σ → n → ℝ;  hd : d ∈ K;  s : σ  ⊢ l2 (0 s - d s) ≤ l2 (d s) + 1 -/ simp)⟩)
    (fun x hx y hy t t0 k => by
      --> x : σ → n → ℝ;  hx : x ∈ K;  y : σ → n → ℝ;  hy : y ∈ K;  t : ℝ;  t0 : t > 0
      --> k : ∀ (s : σ), VLe f (x s - y s) (t • (P s).w)
      --> ⊢ (∀ (s : σ), VLe f ((fun s => res x s - (res x s o / (P s).h o) • ((P s).h + x s)) s - (fun s => res y s - (res y s o / (P s).h o) • ((P s).h + y s)) s) ((q * t) • (P s).w)) ∧ dist x y ≤ (l2 fun p => (P p.1).w p.2) * t
      have z (s : σ) : (x s - y s) o = 0 := by simp [(hx s).1, (hy s).1]
      refine ⟨fun s => ?_, (dist_pi_le_iff (by positivity)).2 fun s => (dist_pi_le_iff (by positivity)).2 fun i => ((k s).entry i).trans ?_⟩
      --> s : σ
      --> ⊢ VLe f ((fun s => res x s - (res x s o / (P s).h o) • ((P s).h + x s)) s - (fun s => res y s - (res y s o / (P s).h o) • ((P s).h + y s)) s) ((q * t) • (P s).w)
      · convert gap hx hy t0 (z _) (k _) (z s) (k s) using 1
        --> ⊢ … - … = T s *ᵥ (x (ot s) - y (ot s)) - ((T s *ᵥ (x (ot s) - y (ot s))) o / (P s).h o) • ((P s).h + x s) - (res y s o / (P s).h o) • (x s - y s)
        simp only [res, mulVec_sub, Pi.add_apply, Pi.sub_apply]; module
      --> s : σ;  i : n  ⊢ (t • (P s).w) (f i) ≤ (l2 fun p => (P p.1).w p.2) * t
      · grw [← abs_le_l2 _ (s, f i), ← le_abs_self, mul_comm]; /-> ⊢ (t • (P s).w) (f i) ≤ t * (P (s, f i).1).w (s, f i).2 -/ rfl)
  --> d : σ → n → ℝ;  hd : d ∈ K;  fix : (fun s => res d s - (res d s o / (P s).h o) • ((P s).h + d s)) = d
  obtain ⟨χ, hχ⟩ : ∃ χ : σ → n → ℝ, ∀ s, (P s).h + d s = χ s := ⟨_, fun _ => rfl⟩
  have χ0 (s : σ) : χ s o = (P s).h o := by simp [← hχ, (hd s).1]
  have eig (s : σ) : T s *ᵥ χ (ot s) = (1 + res d s o / (P s).h o) • χ s := by
    simp only [← hχ, mulVec_add]; /-> ⊢ T s *ᵥ (P (ot s)).h + T s *ᵥ d (ot s) = (1 + res d s o / (P s).h o) • ((P s).h + d s) -/ linear_combination (norm := (simp only [res]; module)) congrFun fix s
  replace full := full hd
  --> full : ∀ (s : σ), VLe f ((P s).h + d s) ((P s).H + (P s).y)
  simp only [hχ] at full
  --> full : ∀ (s : σ), VLe f (χ s) ((P s).H + (P s).y)
  have lo (s : σ) : (P s).overlap (f o) h0 ≤ |(P s).g ⬝ᵥ χ s| := by
    have k : VLe f (off o (P s).g) (P s).G := fun a => (l2_mono fun i => by unfold off; split <;> simp).trans ((hP s).G a)
    grw [dot_eq_off o, ← abs_sub_abs_le_abs_add, abs_mul, χ0, ← (hP s).g0, ← (hP s).h1, dotProduct_comm]
    --> ⊢ (P s).overlap (f o) h0 ≤ h0 * h0 - |χ s ⬝ᵥ off o (P s).g|
    exact sub_le_sub_left ((full s).dot (k.mono ho (if_pos rfl) (by simp) (by simp +contextual))) _
  have c0 (s : σ) := abs_pos.1 ((hP s).pos.trans_le (lo s))
  --> c0 : ∀ (s : σ), (P s).g ⬝ᵥ χ s ≠ 0
  have al (s : σ) (v : n → ℝ) : along o (((P s).g ⬝ᵥ χ s)⁻¹ • χ s) v = along o (χ s) v := by
    have := c0 s; simp only [along, smul_smul, Pi.smul_apply, smul_eq_mul]; congr 2; /-> this : (P s).g ⬝ᵥ χ s ≠ 0  ⊢ v o / (((P s).g ⬝ᵥ χ s)⁻¹ * χ s o) * ((P s).g ⬝ᵥ χ s)⁻¹ = v o / χ s o -/ field_simp
  refine ⟨fun s => ((P s).g ⬝ᵥ χ s)⁻¹ • χ s, fun s => ⟨⟨by simp [c0, χ0, nz], ?_⟩, hq.1,
    ⟨(P s).g ⬝ᵥ T s *ᵥ χ (ot s) / (P (ot s)).g ⬝ᵥ χ (ot s), ?_, ?_⟩, fun v t t0 hv => ?_⟩⟩
  --> s : σ
  --> ⊢ l2 ((fun s => ((P s).g ⬝ᵥ χ s)⁻¹ • χ s) s) / |(fun s => ((P s).g ⬝ᵥ χ s)⁻¹ • χ s) s o| ≤ l2 ((P s).H + (P s).y) / h0
  · dsimp only [Pi.smul_apply, smul_eq_mul]
    --> ⊢ l2 (((P s).g ⬝ᵥ χ s)⁻¹ • χ s) / |((P s).g ⬝ᵥ χ s)⁻¹ * χ s o| ≤ l2 ((P s).H + (P s).y) / h0
    grw [l2_smul, abs_mul, mul_div_mul_left _ _ (by simp [c0]), χ0, (full s).l2_le, (hP s).h1]
  --> s : σ  ⊢ |(P s).g ⬝ᵥ T s *ᵥ χ (ot s) / (P (ot s)).g ⬝ᵥ χ (ot s) - 1| ≤ 1 + e s - 1
  · have := (hP (ot s)).pos
    --> this : 0 < (P (ot s)).overlap (f o) h0
    grw [div_sub_one (c0 _), abs_div, dotProduct_mulVec, ← sub_dotProduct, ← lo, dotProduct_comm, 
      he s _ _ _ (full _) (hd _).2 (coef _ (hres hd _)) (by rw [hχ, eig]), add_sub_cancel_left]
  --> s : σ
  --> ⊢ T s *ᵥ (fun s => ((P s).g ⬝ᵥ χ s)⁻¹ • χ s) (ot s) = ((P s).g ⬝ᵥ T s *ᵥ χ (ot s) / (P (ot s)).g ⬝ᵥ χ (ot s)) • (fun s => ((P s).g ⬝ᵥ χ s)⁻¹ • χ s) s
  · have := c0 s; simp only [mulVec_smul, eig, smul_smul, dotProduct_smul, smul_eq_mul]; congr 1; /-> this : (P s).g ⬝ᵥ χ s ≠ 0  ⊢ ((P (ot s)).g ⬝ᵥ χ (ot s))⁻¹ * (1 + res d s o / (P s).h o) = (1 + res d s o / (P s).h o) * (P s).g ⬝ᵥ χ s / (P (ot s)).g ⬝ᵥ χ (ot s) * ((P s).g ⬝ᵥ χ s)⁻¹ -/ field_simp
  --> s : σ;  v : n → ℝ;  t : ℝ;  t0 : t > 0
  --> hv : VLe f (along o ((fun s => ((P s).g ⬝ᵥ χ s)⁻¹ • χ s) (ot s)) v) (t • (P (ot s)).w)
  --> ⊢ VLe f (along o ((fun s => ((P s).g ⬝ᵥ χ s)⁻¹ • χ s) s) (T s *ᵥ v)) ((q * t) • (P s).w)
  rw [al] at hv ⊢
  --> hv : VLe f (along o (χ (ot s)) v) (t • (P (ot s)).w)
  --> ⊢ VLe f (along o (χ s) (T s *ᵥ v)) ((q * t) • (P s).w)
  convert gap (c := 0) hd hd t0 (by simp [along, χ0, nz]) hv rfl ((hP s).vLe ho rfl (by simp [t0.le])) using 1
  --> ⊢ along o (χ s) (T s *ᵥ v) = T s *ᵥ along o (χ (ot s)) v - ((T s *ᵥ along o (χ (ot s)) v) o / (P s).h o) • ((P s).h + d s) - (res d s o / (P s).h o) • 0
  have := nz s
  --> this : (P s).h o ≠ 0
  ext; simp [along, mulVec_sub, mulVec_smul, eig, χ0, hχ]; field_simp; /-> ⊢ (T s *ᵥ v) x✝ * (P s).h o - (T s *ᵥ v) o * χ s x✝ = (T s *ᵥ v) x✝ * (P s).h o - χ s x✝ * v o * ((P s).h o + res d s o) / (P (ot s)).h o - χ s x✝ * ((T s *ᵥ v) o - v o * ((P s).h o + res d s o) / (P (ot s)).h o) -/ ring

theorem exists_step [Fintype σ] {ot : σ → σ} {T : σ → Matrix n n ℝ} {P : σ → Cut n α} {e : σ → ℝ} (ho : ∀ i, f i = f o → i = o)
    (hq : q ∈ Set.Ioo 0 1) (p0 : 0 < h0) (hP : ∀ s, (P s).OK f o h0) (h : ∀ s, Half f o h0 q (e s) (T s) (P (ot s)) (P s)) :
    ∃ χ : σ → n → ℝ, ∀ s, (χ s o ≠ 0 ∧ l2 (χ s) / |χ s o| ≤ l2 ((P s).H + (P s).y) / h0) ∧
      Step f o q (1 + e s) (T s) (χ (ot s)) (χ s) (P (ot s)).w (P s).w := by
  choose M r z hM hz hr he h using h
  --> M : σ → Matrix α α ℝ;  r z : σ → α → ℝ;  hM : ∀ (s : σ), BlkLe 0 f f (T s) (M s)
  --> hz : ∀ (s : σ), VLe f (T s *ᵥ (P (ot s)).h - (P s).h) (z s)
  --> hr : ∀ (s : σ), VLe f ((P s).g ᵥ* T s - (P (ot s)).g) (r s)
  --> he : ∀ (s : σ), ((P (ot s)).H + (P (ot s)).y) ⬝ᵥ r s / (P (ot s)).overlap (f o) h0 ≤ e s
  --> h : ∀ (s : σ) (a : α), a ≠ f o → (z s + M s *ᵥ (P (ot s)).y) a + (z s + M s *ᵥ (P (ot s)).y) (f o) / h0 * ((P s).H a + (P s).y a) ≤ (P s).y a ∧ (M s *ᵥ (P (ot s)).w) a + (M s *ᵥ (P (ot s)).w) (f o) / h0 * ((P s).H a + (P s).y a) + (z s + M s *ᵥ (P (ot s)).y) (f o) / h0 * (P s).w a ≤ q * (P s).w a
  exact exists_steps ho hq p0 hP hM hz (fun _ => rfl) h fun s _ _ _ k _ _ _ => (div_le_div_of_nonneg_right (k.dot (hr s)) (hP _).pos.le).trans (he s)

def Cut.err (P : Cut n α) (h0 q E S : ℝ) (W : ℕ) : ℝ := E ^ W - 1 + q ^ (W - 2) * ((1 + l2 (P.H + P.y) / h0) * l2 P.w) * S * S

variable {P Q : Cut n α} {e e' S : ℝ} {W : ℕ} (ho : ∀ i, f i = f o → i = o) (hq : q ∈ Set.Ioo 0 1) (p0 : 0 < h0) (hW : 2 ≤ W) (hP : P.OK f o h0)
include ho hq p0 hW hP

theorem Half.trace (h : Half f o h0 q e T P P) (hS : sch 2 T ≤ S) : |(T ^ W).trace - 1| ≤ P.err h0 q (1 + e) S W :=
  (exists_step (σ := Unit) (ot := id) ho hq p0 (fun _ => hP) fun _ => h).elim fun _ k => (k ()).2.trace hP ho (k ()).1 hS hW

theorem Half.trace_mul (hQ : Q.OK f o h0) (h : Half f o h0 q e T P Q) (h' : Half f o h0 q e' T' Q P) (hS : sch 2 (T' * T) ≤ S) :
    |((T' * T) ^ W).trace - 1| ≤ P.err h0 (q * q) ((1 + e') * (1 + e)) S W :=
  (exists_step (ot := not) (T := (cond · T' T)) (P := (cond · P Q)) (e := (cond · e' e)) ho hq p0 (Bool.forall_bool.2 ⟨hQ, hP⟩)
    (Bool.forall_bool.2 ⟨h, h'⟩)).elim fun _ k => ((k true).2.mul (k false).2).trace hP ho (k true).1 hS hW

end
end Kag.Thermo

end

section -- Thermo.Hop



/-! Overlaps of periodic MPS as traces. -/
namespace Kag.Thermo
open Matrix Finset Kronecker
noncomputable section

variable {ι β γ α δ : Type} [Fintype ι] [Fintype β] [Fintype γ] [DecidableEq ι] [DecidableEq β] [DecidableEq γ] {W : ℕ} [NeZero W]

def pairM (F : Matrix ι (β × β) ℝ) (V : Matrix ι (γ × γ) ℝ) : Matrix (β × γ) (β × γ) ℝ := ∑ x, slice F x ⊗ₖ slice V x

def swap3 : β × β × ι ≃ β × β × ι := ⟨fun r => (r.2.1, r.1, r.2.2), fun r => (r.2.1, r.1, r.2.2), fun _ => rfl, fun _ => rfl⟩

def hop (M : Matrix (β × ι) (β × ι) ℝ) : Matrix (β × β × ι) (β × β × ι) ℝ := ((1 : Matrix β β ℝ) ⊗ₖ Mᵀ).submatrix id swap3

def vec3 (X : Matrix α δ ℝ) (i : α × δ) : ℝ := X i.1 i.2

variable {M N : Matrix (β × ι) (β × ι) ℝ}

theorem hop_mulVec (v : β × β × ι → ℝ) (i) : (hop M *ᵥ v) i = ∑ e, ∑ c, v (e, i.1, c) * M (e, c) i.2 := by
  simp [hop, mulVec, dotProduct, Fintype.sum_prod_type, swap3, one_apply, mul_comm]

theorem hop_vec3 (X Y : Matrix β (β × ι) ℝ) : hop M *ᵥ vec3 X - vec3 Y = vec3 (flat2 X * M - Y) := by
  ext; /-> x✝ : β × β × ι  ⊢ (hop M *ᵥ vec3 X - vec3 Y) x✝ = vec3 (flat2 X * M - Y) x✝ -/ simp [hop_mulVec, vec3, mul_apply, Fintype.sum_prod_type, flat2]

theorem vec3_hop (X Y : Matrix β (β × ι) ℝ) : vec3 X ᵥ* hop M - vec3 (flat2 Y) = vec3 (flat2 (X * Mᵀ - Y)) := by
  ext; /-> x✝ : β × β × ι  ⊢ (vec3 X ᵥ* hop M - vec3 (flat2 Y)) x✝ = vec3 (flat2 (X * Mᵀ - Y)) x✝ -/ simp [hop, vecMul, dotProduct, vec3, mul_apply, Fintype.sum_prod_type, flat2, swap3, one_apply]

theorem blkLe_hop [DecidableEq α] {f : β → α} {g : ι → δ} {m} (h : BlkLe 0 (Prod.map f g) (Prod.map f g) M m) :
    BlkLe 0 (Prod.map f (Prod.map f g)) (Prod.map f (Prod.map f g)) (hop M) (hop m) := fun a b => by
  --> ⊢ sch 0 (blk (fun x => Prod.map f (Prod.map f g) x = a) (fun x => Prod.map f (Prod.map f g) x = b) (hop M)) ≤ hop m a b
  classical
  refine (sch_congr (.refl _) swap3 fun i j => ?_).trans_le ((BlkLe.one (f := f)).kron h.transpose a (swap3 b))
  --> i j : β × β × ι
  --> ⊢ blk … … (hop M) i j = blk (fun x => Prod.map f (Prod.map f g) x = a) (fun x => Prod.map f (Prod.map f g) x = swap3 b) (kroneckerMap (fun x1 x2 => x1 * x2) 1 Mᵀ) ((Equiv.refl (β × β × ι)) i) (swap3 j)
  rw [blk_apply, blk_apply]
  --> ⊢ (if Prod.map f (Prod.map f g) i = a ∧ Prod.map f (Prod.map f g) j = b then hop M i j else 0) = if Prod.map f (Prod.map f g) ((Equiv.refl (β × β × ι)) i) = a ∧ Prod.map f (Prod.map f g) (swap3 j) = swap3 b then kroneckerMap (fun x1 x2 => x1 * x2) 1 Mᵀ ((Equiv.refl (β × β × ι)) i) (swap3 j) else 0
  exact if_congr (and_congr_right' (by simp [swap3, Prod.ext_iff, and_left_comm])) rfl rfl

theorem blkLe_flat2 {f : β → α} {g : ι → δ} {X m} (h : BlkLe 2 f (Prod.map f g) X m) : BlkLe 2 f (Prod.map f g) (flat2 X) (flat2 m) := fun a b => by
  --> ⊢ sch 2 (blk (fun x => f x = a) (fun x => Prod.map f g x = b) (flat2 X)) ≤ flat2 m a b
  classical
  refine le_of_eq_of_le ((congrArg _ ?_).trans (hs_flat2 _)) (h b.1 (a, b.2))
  --> ⊢ blk (fun x => f x = a) (fun x => Prod.map f g x = b) (flat2 X) = flat2 (blk (fun x => f x = b.1) (fun x => Prod.map f g x = (a, b.2)) X)
  ext; /-> i✝ : β;  j✝ : β × ι  ⊢ blk (fun x => f x = a) (fun x => Prod.map f g x = b) (flat2 X) i✝ j✝ = flat2 … i✝ j✝ -/ simp [flat2, blk_apply, Prod.ext_iff, and_left_comm]

theorem hs_hop_mul : sch 2 (hop M * hop N) ≤ sch 2 M * sch 2 N := by
  let X : Matrix ((β × ι) × β) ι ℝ := of fun r c => M (r.2, c) r.1
  let Y : Matrix ι ((β × ι) × β) ℝ := of fun c r => N r.1 (r.2, c)
  have hX : sch 2 X ≤ sch 2 M := hs_le_of_map (fun r c => ((r.2, c), r.1)) (fun a b => ((b, a.1), a.2)) fun _ _ _ => ⟨rfl, le_rfl⟩
  have hY : sch 2 Y ≤ sch 2 N := hs_le_of_map (fun c r => (r.1, r.2, c)) (fun a b => (b.2, a, b.1)) fun _ _ _ => ⟨rfl, le_rfl⟩
  refine (hs_le_of_map (fun r c => ((r.2, c.2.1), (c.1, c.2.2), r.1)) (fun r c => ((c.2, r.1), c.1.1, r.2, c.1.2)) fun r c _ => ⟨rfl, ?_⟩).trans (sch_mul_le' hX hY)
  --> r c : β × β × ι;  x✝ : (hop M * hop N) r c ≠ 0
  --> ⊢ |(hop M * hop N) r c| ≤ |(X * Y) ((r.2, c.2.1), (c.1, c.2.2), r.1).1 ((r.2, c.2.1), (c.1, c.2.2), r.1).2|
  simp [hop, mul_apply, Fintype.sum_prod_type, swap3, one_apply, X, Y]

theorem mps_dot (F F' : Matrix ι (β × β) ℝ) : mps F' W ⬝ᵥ mps F W = ((pairM F F')ᵀ ^ W).trace := by
  rw [← transpose_pow, trace_transpose, ← cyc_const, pairM, cyc_sum, dotProduct_comm]
  --> ⊢ mps F W ⬝ᵥ mps F' W = ∑ a, cyc fun i => kroneckerMap (fun x1 x2 => x1 * x2) (slice F (a i)) (slice F' (a i))
  simp only [cyc_kron]; /-> ⊢ mps F W ⬝ᵥ mps F' W = ∑ x, (cyc fun i => slice F (x i)) * cyc fun i => slice F' (x i) -/ rfl

theorem mps_rowT (F F' : Matrix ι (β × β) ℝ) (A B : T3 ι) :
    mps F' W ⬝ᵥ rowT A B W *ᵥ mps F W = ((hop (pairM F' A) * hop (pairM F B)) ^ W).trace := by
  have : (hop (pairM F' A) * hop (pairM F B))ᵀ = ∑ t, ∑ b, slice F b ⊗ₖ (slice F' t ⊗ₖ (slice B b * slice A t)) := by
    ext
    --> i✝ j✝ : β × β × ι  ⊢ … i✝ j✝ = (∑ t, …) i✝ j✝
    simp [hop, mul_apply, Fintype.sum_prod_type, swap3, one_apply, pairM, Matrix.sum_apply]
    --> ⊢ ∑ x, (∑ x_1, slice F' x_1 i✝.2.1 j✝.2.1 * slice A x_1 x j✝.2.2) * ∑ x_1, slice F x_1 i✝.1 j✝.1 * slice B x_1 i✝.2.2 x = ∑ x, ∑ c, slice F c i✝.1 j✝.1 * (slice F' x i✝.2.1 j✝.2.1 * ∑ j, slice B c i✝.2.2 j * slice A x j j✝.2.2)
    simp only [sum_mul_sum]
    --> ⊢ ∑ x, ∑ i, ∑ j, slice F' i i✝.2.1 j✝.2.1 * slice A i x j✝.2.2 * (slice F j i✝.1 j✝.1 * slice B j i✝.2.2 x) = …
    simp only [Finset.mul_sum]
    --> ⊢ … = ∑ x, ∑ x_1, ∑ i, slice F x_1 i✝.1 j✝.1 * (slice F' x i✝.2.1 j✝.2.1 * (slice B x_1 i✝.2.2 i * slice A x i j✝.2.2))
    exact sum_comm.trans (sum_congr rfl fun _ _ => sum_comm.trans (sum_congr rfl fun _ _ => sum_congr rfl fun _ _ => by ring))
  rw [← trace_transpose, transpose_pow, this, ← cyc_const]
  --> ⊢ mps F' W ⬝ᵥ rowT A B W *ᵥ mps F W = cyc fun x => ∑ t, ∑ b, kroneckerMap (fun x1 x2 => x1 * x2) (slice F b) (kroneckerMap (fun x1 x2 => x1 * x2) (slice F' t) (slice B b * slice A t))
  simp only [cyc_sum, cyc_kron, dotProduct, mulVec, Finset.mul_sum]
  --> ⊢ ∑ x, ∑ i, mps F' W x * (rowT A B W x i * mps F W i) = ∑ x, ∑ x_1, (cyc fun i => slice F (x_1 i)) * ((cyc fun i => slice F' (x i)) * cyc fun i => slice B (x_1 i) * slice A (x i))
  exact sum_congr rfl fun _ _ => sum_congr rfl fun _ _ => (mul_rotate' ..).symm

end
end Kag.Thermo

end

section -- Top.Den



/-! Expressions that contain the true vertices. Owner: helper6. -/
namespace Kag
open Finset Numerics Matrix VM
noncomputable section
set_option maxHeartbeats 400000

/-- The two factors of `K`. -/
class Tp.Legs where
  Φ : ℕ → Matrix (Om nLev) Ix ℝ
  low : ∀ i, i.id < min (clsStart 0) 65534 → ∀ s ξ, Φ s ξ i = 0
  deep : ∀ i, clsStart nCls ≤ i.id → i.id < 65535 → ∀ s ξ, Φ s ξ i = 0

/-- Id 65534 stands for all later ones too, so a span that ends at 65535 contains the tail. -/
def InT (u : ℕ) (i : Ix) : Prop := InSpan u (min i.id 65534)
instance (u : ℕ) (i : Ix) : Decidable (InT u i) := by unfold InT; /-> ⊢ Decidable (InSpan u (min i.id 65534)) -/ infer_instance
theorem inT_iff {u : ℕ} {i : Ix} (h : i.id < 65535 ∨ spanHi u < 65535) : InT u i ↔ InSpan u i.id := by unfold InT InSpan; /-> ⊢ spanLo u ≤ min i.id 65534 ∧ min i.id 65534 < spanHi u ↔ spanLo u ≤ i.id ∧ i.id < spanHi u -/ omega
theorem InSpan.inT {u : ℕ} {i : Ix} (h : InSpan u i.id) : InT u i := (inT_iff (.inl h.lt)).2 h
@[simp] theorem inT_all {i : Ix} : InT 65535 i := inSpan_all.2 (by omega)
@[simp] theorem inT_one {i : Ix} : InT 1 i ↔ i = i0 := by simp [InT, Ix.id_eq_zero]
@[simp] theorem inT_meet {u v : ℕ} {i : Ix} : InT (meet u v) i ↔ InT u i ∧ InT v i := inSpan_meet

def tpW (k : ℕ) (i : Ix) : ℝ := Real.exp ((tpLog k (tpPiece (min i.id 65534)) - 4096) / 100)
/-- The weight of a mask. -/
def tpM (m : ℕ) (i : Ix) : ℝ := if InT (m / 1024) i then tpW (m / 2) i else 0
abbrev MM (m n : ℕ) : Ten := diagonal fun r => tpM m r.1 * tpM n r.2
theorem tpW_pos (k : ℕ) (i : Ix) : 0 < tpW k i := Real.exp_pos _
@[simp] theorem tpW_zero (i : Ix) : tpW 0 i = 1 := by simp [tpW, tpLog]
@[simp] theorem tpW_mod (k : ℕ) (i : Ix) : tpW (k % 512) i = tpW k i := by simp [tpW, tpLog]
@[simp] theorem tpW_inv (k : ℕ) (i : Ix) : tpW (tpInv k) i = (tpW k i)⁻¹ := by
  have (p : ℕ) : tpLog (tpInv k) p + tpLog k p = 8192 := by
    have : tpInv k % 512 / 2 = k % 512 / 2 ∧ tpInv k % 2 ≠ k % 2 := by rw [tpInv]; /-> ⊢ (2 * (k / 2) + (1 - k % 2)) % 512 / 2 = k % 512 / 2 ∧ (2 * (k / 2) + (1 - k % 2)) % 2 ≠ k % 2 -/ omega
    simp only [tpLog, this.1]; /-> ⊢ ((if tpInv k % 2 = 0 then if tpInv k % 512 < 2 then 4096 else min (tpLogData (k % 512 / 2) p) 8192 else 8192 - if tpInv k % 512 < 2 then 4096 else min (tpLogData (k % 512 / 2) p) 8192) + if k % 2 = 0 then if k % 512 < 2 then 4096 else min (tpLogData (k % 512 / 2) p) 8192 else 8192 - if k % 512 < 2 then 4096 else min (tpLogData (k % 512 / 2) p) 8192) = 8192 -/ split_ifs <;> omega
  rw [tpW, tpW, ← Real.exp_neg]; congr 1; rify at this; /-> this : ∀ (p : ℕ), ↑(tpLog (tpInv k) p) + ↑(tpLog k p) = 8192  ⊢ (↑(tpLog (tpInv k) (tpPiece (min i.id 65534))) - 4096) / 100 = -((↑(tpLog k (tpPiece (min i.id 65534))) - 4096) / 100) -/ linarith [this (tpPiece (min i.id 65534))]
theorem tpW_congr {j k : ℕ} (h : j % 512 = k % 512) (i : Ix) : tpW j i = tpW k i := by rw [← tpW_mod, h, tpW_mod]
@[simp] theorem tpM_mask (u k : ℕ) (i : Ix) : tpM (tpMask u k) i = if InT u i then tpW k i else 0 := by
  rw [tpM, tpMask, tpW_congr (k := k) (by omega)]; congr 2; /-> ⊢ (1024 * u + 2 * (k % 512)) / 1024 = u -/ omega
@[simp] theorem tpM_dummy (i : Ix) : tpM 1024 i = if i = i0 then 1 else 0 := by simpa [tpMask] using tpM_mask 1 0 i

namespace Tp
open Classical in
def sem (o : ℕ) (X Y : Ten) : Ten :=
  if o = 0 then single (i0, i0) (i0, i0) (∑ a, ∑ r, X (a, i0) r * Y (a, i0) r)
  else if o % 8 = 4 then of fun r c => if InT (o / 32) (legOf r c (o / 8 % 4)) then X r c else 0 else opT (o % 8) (o / 8) X Y
abbrev Inner (o b : ℕ) : Prop := o % 8 ≠ 0 ∨ o = 0 ∧ b ≠ 0
def TSupp (u : ℕ → ℕ) (X : Ten) : Prop := ∀ e, ent X e ≠ 0 → ∀ g < 4, InT (u g) (e g)

theorem leg_eta {α : Type} (e : ℕ → α) {g : ℕ} (h : g < 4) : legOf (e 0, e 1) (e 2, e 3) g = e g := by interval_cases g <;> rfl
theorem sem_cut {o : ℕ} (h : o % 8 = 4) (X Y : Ten) (e : ℕ → Ix) : ent (sem o X Y) e = if InT (o / 32) (e (o / 8 % 4)) then ent X e else 0 := by
  rw [sem, if_neg (by omega), if_pos h, ent, of_apply, leg_eta e (by omega)]; /-> ⊢ (if InT (o / 32) (e (o / 8 % 4)) then X (e 0, e 1) (e 2, e 3) else 0) = … -/ rfl
theorem TSupp.op {u v : ℕ → ℕ} {X Y : Ten} (hX : TSupp u X) (hY : TSupp v Y) (o : ℕ) : TSupp (suppOp (o % 8) (o / 8) u v) (sem o X Y) := by
  intro e h g hg
  --> e : ℕ → Ix;  h : ent (sem o X Y) e ≠ 0;  g : ℕ;  hg : g < 4
  --> ⊢ InT (suppOp (o % 8) (o / 8) u v g) (e g)
  have hx := (hX e · g hg)
  --> hx : ent X e ≠ 0 → InT (u g) (e g)
  obtain rfl | h0 := eq_or_ne o 0
  --> h : ent (sem 0 X Y) e ≠ 0  ⊢ InT (suppOp (0 % 8) (0 / 8) u v g) (e g)
  · simp [sem, ent, single_apply, eq_comm (a := i0)] at h; /-> h : e 0 = i0 ∧ e 1 = i0 ∧ e 2 = i0 ∧ e 3 = i0 ∧ ¬∑ a, ∑ r, X (a, i0) r * Y (a, i0) r = 0 -/ interval_cases g <;> simp [suppOp, leafSupp, h]
  --> h0 : o ≠ 0
  by_cases h4 : o % 8 = 4
  --> h4 : o % 8 = 4
  · simp [sem_cut, suppOp, h4, Nat.div_div_eq_div_mul] at h ⊢; /-> h : InT (o / 32) (e (o / 8 % 4)) ∧ ¬ent X e = 0  ⊢ InT (if o / 8 % 4 = g then meet (u g) (o / 32) else u g) (e g) -/ split_ifs with c <;> simp_all
  --> h4 : ¬o % 8 = 4
  rw [sem, if_neg h0, if_neg h4] at h
  --> h : ent (opT (o % 8) (o / 8) X Y) e ≠ 0
  have hk : o % 8 < 8 := by omega
  interval_cases o % 8 <;> simp [opT, suppOp] at h h4 ⊢
  --> hk : 0 < 8;  h : ¬ent (leafT (o / 8)) e = 0;  h4 : True  ⊢ InT (leafSupp (o / 8) g) (e g)
  · simp [leafT] at h; /-> h : InBox (leafSupp (o / 8)) (e 0).id (e 1).id (e 2).id (e 3).id ∧ ¬ent (toTen (leafRed (o / 8))) e = 0 -/ exact (inBox_iff.1 h.1 g hg).inT
  --> hk : 1 < 8;  h : ¬ent X e + ent Y e = 0;  h4 : True
  --> ⊢ InT (if spanHi (u g) ≤ spanLo (u g) then v g else if spanHi (v g) ≤ spanLo (v g) then u g else span (min (spanLo (u g)) (spanLo (v g))) (max (spanHi (u g)) (spanHi (v g)))) (e g)
  · have : InT (u g) (e g) ∨ InT (v g) (e g) := .imp hx (hY e · g hg) (by contrapose! h; simp [h])
    unfold InT at *; /-> hx : ent X e ≠ 0 → InSpan (u g) (min (e g).id 65534);  this : InSpan (u g) (min (e g).id 65534) ∨ InSpan (v g) (min (e g).id 65534)  ⊢ InSpan … (min (e g).id 65534) -/ split_ifs <;> (try rw [inSpan_span]) <;> unfold InSpan at * <;> omega
  --> hk : 2 < 8;  h : ¬ent (X * Yᵀ) e = 0;  h4 : True  ⊢ InT (if 2 ≤ g then v (g - 2) else u g) (e g)
  · obtain ⟨s, -, h⟩ := exists_ne_zero_of_sum_ne_zero h
    --> s : Ix × Ix;  h : (fun j => X (e 0, e 1) j) s * (fun j => Yᵀ j (e 2, e 3)) s ≠ 0
    have h1 := all4.1 (hX (legOf (e 0, e 1) s) (left_ne_zero_of_mul h)); have h2 := all4.1 (hY (legOf (e 2, e 3) s) (right_ne_zero_of_mul h))
    --> h1 : InT (u 0) (legOf (e 0, e 1) s 0) ∧ InT (u 1) (legOf (e 0, e 1) s 1) ∧ InT (u 2) (legOf (e 0, e 1) s 2) ∧ InT (u 3) (legOf (e 0, e 1) s 3)
    --> h2 : InT (v 0) (legOf (e 2, e 3) s 0) ∧ InT (v 1) (legOf (e 2, e 3) s 1) ∧ InT (v 2) (legOf (e 2, e 3) s 2) ∧ InT (v 3) (legOf (e 2, e 3) s 3)
    interval_cases g; /-> hg : 0 < 4;  hx : ent X e ≠ 0 → InT (u 0) (e 0)  ⊢ InT (if 2 ≤ 0 then v (0 - 2) else u 0) (e 0) -/ exacts [h1.1, h1.2.1, h2.1, h2.2.1]
  --> hk : 3 < 8;  h : ¬ent (if permOK (o / 8) = 1 then permT (o / 8) X else 0) e = 0;  h4 : True
  --> ⊢ InT (u (if permLeg (o / 8) 0 = g then 0 else if permLeg (o / 8) 1 = g then 1 else if permLeg (o / 8) 2 = g then 2 else 3)) (e g)
  · split_ifs at h with o <;> simp at h
    --> h0 : o✝ ≠ 0;  o : permOK (o✝ / 8) = 1;  h : ¬(ent X fun g => e (permLeg (o✝ / 8) g)) = 0
    --> ⊢ InT (u (if permLeg (o✝ / 8) 0 = g then 0 else if permLeg (o✝ / 8) 1 = g then 1 else if permLeg (o✝ / 8) 2 = g then 2 else 3)) (e g)
    obtain ⟨i, hi, rfl⟩ := onto_of_ok o g hg
    --> i : ℕ;  hi : i < 4;  hg : permLeg (o✝ / 8) i < 4
    --> hx : ent X e ≠ 0 → InT (u (permLeg (o✝ / 8) i)) (e (permLeg (o✝ / 8) i))
    --> ⊢ InT (u (if permLeg (o✝ / 8) 0 = permLeg (o✝ / 8) i then 0 else if permLeg (o✝ / 8) 1 = permLeg (o✝ / 8) i then 1 else if permLeg (o✝ / 8) 2 = permLeg (o✝ / 8) i then 2 else 3)) (e (permLeg (o✝ / 8) i))
    have := all4.1 (hX _ h)
    --> this : InT (u 0) (e (permLeg (o✝ / 8) 0)) ∧ InT (u 1) (e (permLeg (o✝ / 8) 1)) ∧ InT (u 2) (e (permLeg (o✝ / 8) 2)) ∧ InT (u 3) (e (permLeg (o✝ / 8) 3))
    split_ifs with c c c
    --> c : permLeg (o✝ / 8) 0 = permLeg (o✝ / 8) i  ⊢ InT (u 0) (e (permLeg (o✝ / 8) i))
    exacts [c ▸ this.1, c ▸ this.2.1, c ▸ this.2.2.1, by interval_cases i <;> first | contradiction | exact this.2.2.2]
  --> hk : 5 < 8;  h : InPar (o / 8) (e 0).id (e 1).id (e 2).id (e 3).id ∧ ¬ent X e = 0;  h4 : True
  --> ⊢ InT (u g) (e g)
  exacts [hx h.2, hx h, hx h.2]
theorem dec_mk (o a b : ℕ) : dec (mkNode o a b) = (o, a, b) ∧ a < mkNode o a b ∧ b < mkNode o a b := by
  rw [mkNode]
  generalize dagFind 100 _ _ _ _ _ _ = y
  --> y : ℕ  ⊢ (long)
  split_ifs with h
  --> h : y < nNode ∧ a < y ∧ b < y ∧ nodeOp y = o ∧ nodeArg 0 y = a ∧ nodeArg 1 y = b
  --> ⊢ dec y = (o, a, b) ∧ a < y ∧ b < y
  · obtain ⟨h, h0, h1, rfl, rfl, rfl⟩ := h; /-> h : y < nNode;  h0 : nodeArg 0 y < y;  h1 : nodeArg 1 y < y  ⊢ dec y = (nodeOp y, nodeArg 0 y, nodeArg 1 y) ∧ nodeArg 0 y < y ∧ nodeArg 1 y < y -/ exact ⟨if_pos h, h0, h1⟩
  --> h : ¬(y < nNode ∧ a < y ∧ b < y ∧ nodeOp y = o ∧ nodeArg 0 y = a ∧ nodeArg 1 y = b)
  --> ⊢ dec (2 ^ 64 + nNode + dagPair o (dagPair a b)) = (o, a, b) ∧ a < 2 ^ 64 + nNode + dagPair o (dagPair a b) ∧ b < 2 ^ 64 + nNode + dagPair o (dagPair a b)
  · have e a b : dagPair a b = Nat.pair a b := by rw [dagPair]; rfl
    have h1 := Nat.right_le_pair o (Nat.pair a b); have h2 := Nat.left_le_pair a b; have h3 := Nat.right_le_pair a b
    --> h1 : Nat.pair a b ≤ Nat.pair o (Nat.pair a b);  h2 : a ≤ Nat.pair a b;  h3 : b ≤ Nat.pair a b
    rw [e, e, dec, if_neg (by omega), Nat.add_sub_cancel_left]; /-> ⊢ Prod.map id Nat.unpair (Nat.unpair (Nat.pair o (Nat.pair a b))) = (o, a, b) ∧ a < 2 ^ 64 + nNode + Nat.pair o (Nat.pair a b) ∧ b < 2 ^ 64 + nNode + Nat.pair o (Nat.pair a b) -/ exact ⟨by simp, by omega⟩
end Tp
open Tp
variable [Legs]

@[irreducible] def tden (x : ℕ) : Ten :=
  if _h : (dec x).2.1 < x ∧ (dec x).2.2 < x then
    if Tp.Inner (dec x).1 (dec x).2.2 then sem (dec x).1 (tden (dec x).2.1) (tden (dec x).2.2)
    else if (dec x).1 = 8 ∧ (dec x).2.2 ≠ 0 then of fun r c => if r.2 = i0 then vertex (Legs.Φ (((dec x).2.2 - 1) % 2)) r.1 c else 0 else den x
  else 0
def tden3 (x : ℕ) : T3 Ix := of fun a s => tden x (a, i0) s
def tden0 (x : ℕ) : ℝ := tden x (i0, i0) (i0, i0)
@[simp] theorem tden_zero : tden 0 = 0 := by rw [tden]; /-> ⊢ (if _h : (dec 0).2.1 < 0 ∧ (dec 0).2.2 < 0 then if Tp.Inner (dec 0).1 (dec 0).2.2 then sem (dec 0).1 (tden (dec 0).2.1) (tden (dec 0).2.2) else if (dec 0).1 = 8 ∧ (dec 0).2.2 ≠ 0 then of fun r c => if r.2 = i0 then vertex (Legs.Φ (((dec 0).2.2 - 1) % 2)) r.1 c else 0 else den 0 else 0) = 0 -/ simp

namespace Tp
theorem tden_mk {o b : ℕ} (a : ℕ) (h : Inner o b) : tden (mkNode o a b) = sem o (tden a) (tden b) := by
  rw [tden]; simp only [dec_mk, and_self, dite_true, h, if_true]
theorem tden_mk' (k p a b : ℕ) (h : 0 < k ∧ k < 8 ∧ k ≠ 4 := by decide) : tden (mkNode (k + 8 * p) a b) = opT k p (tden a) (tden b) := by
  rw [tden_mk a (.inl (by omega)), sem, if_neg (by omega), if_neg (by omega)]; /-> ⊢ opT ((k + 8 * p) % 8) ((k + 8 * p) / 8) (tden a) (tden b) = opT k p (tden a) (tden b) -/ congr 1 <;> omega
theorem tsupp (x : ℕ) : TSupp (supp x) (tden x) := by
  induction x using Nat.strong_induction_on with | _ x ih
  --> ih : ∀ m < x, TSupp (supp m) (tden m)
  rw [tden]; split; swap; /-> h✝ : ¬((dec x).2.1 < x ∧ (dec x).2.2 < x)  ⊢ TSupp (supp x) 0 -/ simp [TSupp]
  --> h✝ : (dec x).2.1 < x ∧ (dec x).2.2 < x
  --> ⊢ TSupp (supp x) (if Inner (dec x).1 (dec x).2.2 then sem (dec x).1 (tden (dec x).2.1) (tden (dec x).2.2) else if (dec x).1 = 8 ∧ (dec x).2.2 ≠ 0 then of fun r c => if r.2 = i0 then vertex (Legs.Φ (((dec x).2.2 - 1) % 2)) r.1 c else 0 else den x)
  rename_i h
  --> h : (dec x).2.1 < x ∧ (dec x).2.2 < x
  have K {X} (H : TSupp (suppOp ((dec x).1 % 8) ((dec x).1 / 8) (supp (dec x).2.1) (supp (dec x).2.2)) X) : TSupp (supp x) X := fun e he g hg => by
    --> X : Ten;  H : TSupp (suppOp ((dec x).1 % 8) ((dec x).1 / 8) (supp (dec x).2.1) (supp (dec x).2.2)) X
    --> e : ℕ → Ix;  he : ent X e ≠ 0;  g : ℕ;  hg : g < 4  ⊢ InT (supp x g) (e g)
    rw [supp, if_neg (by omega)]
    by_cases l : x < nNode
    --> l : x < nNode  ⊢ (long)
    · simp only [dec, l, if_true] at h H
      --> h : nodeArg 0 x < x ∧ nodeArg 1 x < x
      --> H : TSupp (suppOp (nodeOp x % 8) (nodeOp x / 8) (supp (nodeArg 0 x)) (supp (nodeArg 1 x))) X
      --> ⊢ (long)
      simp only [h, if_true, not_le.2 l, if_false]; exact H e he g hg
    --> l : ¬x < nNode  ⊢ (long)
    · rw [if_pos (by omega)]; /-> ⊢ InT 65535 (e g) -/ exact inT_all
  split_ifs with a b
  --> a : Inner (dec x).1 (dec x).2.2
  --> ⊢ TSupp (supp x) (sem (dec x).1 (tden (dec x).2.1) (tden (dec x).2.2))
  · exact K ((ih _ h.1).op (ih _ h.2) _)
  --> a : ¬Inner (dec x).1 (dec x).2.2;  b : (dec x).1 = 8 ∧ (dec x).2.2 ≠ 0
  --> ⊢ TSupp (supp x) (of fun r c => if r.2 = i0 then vertex (Legs.Φ (((dec x).2.2 - 1) % 2)) r.1 c else 0)
  · refine K fun e he => ?_; simp [ent] at he; /-> e : ℕ → Ix;  he : e 1 = i0 ∧ ¬vertex (Legs.Φ (((dec x).2.2 - 1) % 2)) (e 0) (e 2, e 3) = 0  ⊢ ∀ g < 4, InT (suppOp ((dec x).1 % 8) ((dec x).1 / 8) (supp (dec x).2.1) (supp (dec x).2.2) g) (e g) -/ simp [all4, b, suppOp, leafSupp, he]
  --> a : ¬Inner (dec x).1 (dec x).2.2;  b : ¬((dec x).1 = 8 ∧ (dec x).2.2 ≠ 0)  ⊢ TSupp (supp x) (den x)
  · exact fun e he g hg => (supp_den x e he g hg).inT
theorem tden_op {x : ℕ} (h : tpOp x ≠ 8) : (tpOp x % 8 ≠ 0 ∨ tpOp x = 0) ∧ tden x = sem (tpOp x) (tden (nodeArg 0 x)) (tden (nodeArg 1 x)) := by
  rw [tpOp] at *; split_ifs at h ⊢ with c; swap; /-> c : ¬(tpProper x = 1 ∧ (nodeOp x % 8 ≠ 0 ∨ nodeOp x = 0 ∧ nodeArg 1 x ≠ 0));  h : 8 ≠ 8  ⊢ (8 % 8 ≠ 0 ∨ False) ∧ tden x = sem 8 (tden (nodeArg 0 x)) (tden (nodeArg 1 x)) -/ contradiction
  --> c : tpProper x = 1 ∧ (nodeOp x % 8 ≠ 0 ∨ nodeOp x = 0 ∧ nodeArg 1 x ≠ 0);  h : nodeOp x ≠ 8
  --> ⊢ (nodeOp x % 8 ≠ 0 ∨ nodeOp x = 0) ∧ tden x = sem (nodeOp x) (tden (nodeArg 0 x)) (tden (nodeArg 1 x))
  rw [tpProper, ite1] at c
  --> c : (x < nNode ∧ nodeArg 0 x < x ∧ nodeArg 1 x < x) ∧ (nodeOp x % 8 ≠ 0 ∨ nodeOp x = 0 ∧ nodeArg 1 x ≠ 0)
  refine ⟨by omega, ?_⟩; rw [tden]; /-> ⊢ (if _h : (dec x).2.1 < x ∧ (dec x).2.2 < x then if Inner (dec x).1 (dec x).2.2 then sem (dec x).1 (tden (dec x).2.1) (tden (dec x).2.2) else if (dec x).1 = 8 ∧ (dec x).2.2 ≠ 0 then of fun r c => if r.2 = i0 then vertex (Legs.Φ (((dec x).2.2 - 1) % 2)) r.1 c else 0 else den x else 0) = … -/ simp only [dec, c.1, if_true, and_self, dite_true, Inner, c.2]
theorem tden_expl {x : ℕ} (h : tpExpl x = 1) : tden x = den x := by
  induction x using Nat.strong_induction_on with | _ x ih
  --> ih : ∀ m < x, tpExpl m = 1 → tden m = den m
  rw [tpExpl, tpProper] at h; simp only [ite1] at h; split_ifs at h with z c; /-> z : x = 0;  h : 1 = 1 -/ simp [z]
  --> z : ¬x = 0
  --> c : (x < nNode ∧ nodeArg 0 x < x ∧ nodeArg 1 x < x) ∧ (nodeOp x % 8 ≠ 0 ∨ nodeArg 1 x = 0) ∧ tpExpl (min (nodeArg 0 x) (x - 1)) = 1 ∧ tpExpl (min (nodeArg 1 x) (x - 1)) = 1
  --> h : 1 = 1
  obtain ⟨⟨l, a, b⟩, c, d, e⟩ := c
  --> l : x < nNode;  a : nodeArg 0 x < x;  b : nodeArg 1 x < x;  c : nodeOp x % 8 ≠ 0 ∨ nodeArg 1 x = 0
  --> d : tpExpl (min (nodeArg 0 x) (x - 1)) = 1;  e : tpExpl (min (nodeArg 1 x) (x - 1)) = 1
  rw [min_eq_left (by omega)] at d e
  --> d : tpExpl (nodeArg 0 x) = 1;  e : tpExpl (nodeArg 1 x) = 1
  rw [tden]; simp only [dec, l, a, b, if_true, and_self, dite_true, ih _ a d, ih _ b e]
  --> ⊢ (if Inner (nodeOp x) (nodeArg 1 x) then sem (nodeOp x) (den (nodeArg 0 x)) (den (nodeArg 1 x)) else if nodeOp x = 8 ∧ nodeArg 1 x ≠ 0 then of fun r c => if r.2 = i0 then vertex (Legs.Φ ((nodeArg 1 x - 1) % 2)) r.1 c else 0 else den x) = den x
  split_ifs with i j; rotate_left; omega; /-> i : ¬Inner (nodeOp x) (nodeArg 1 x);  j : ¬(nodeOp x = 8 ∧ nodeArg 1 x ≠ 0)  ⊢ den x = den x -/ rfl
  --> i : Inner (nodeOp x) (nodeArg 1 x)  ⊢ sem (nodeOp x) (den (nodeArg 0 x)) (den (nodeArg 1 x)) = den x
  rw [den_node l a b, sem, if_neg (by unfold Inner at i; omega), ite_eq_right_iff]
  --> ⊢ nodeOp x % 8 = 4 → (of fun r c => if InT (nodeOp x / 32) (legOf r c (nodeOp x / 8 % 4)) then den (nodeArg 0 x) r c else 0) = opT (nodeOp x % 8) (nodeOp x / 8) (den (nodeArg 0 x)) (den (nodeArg 1 x))
  refine fun k => ent_ext fun e => ?_
  --> k : nodeOp x % 8 = 4;  e : ℕ → Ix
  --> ⊢ ent … e = ent (opT (nodeOp x % 8) (nodeOp x / 8) (den (nodeArg 0 x)) (den (nodeArg 1 x))) e
  rw [k, ent_cut, Nat.div_div_eq_div_mul, ent, of_apply, leg_eta e (by omega)]; change ite _ (ent _ e) _ = _
  --> ⊢ (if InT (nodeOp x / 32) (e (nodeOp x / 8 % 4)) then ent (den (nodeArg 0 x)) e else 0) = if InSpan (nodeOp x / (8 * 4)) (e (nodeOp x / 8 % 4)).id then ent (den (nodeArg 0 x)) e else 0
  by_cases z : ent (den (nodeArg 0 x)) e = 0; /-> z : ent (den (nodeArg 0 x)) e = 0 -/ simp [z]
  --> z : ¬ent (den (nodeArg 0 x)) e = 0
  exact if_congr (inT_iff (.inl (supp_den _ e z _ (by omega)).lt)) rfl rfl
end Tp

variable (x y z k u v w : ℕ)
theorem Tp.tden_raw : tden (mkNode 8 0 (k + 1)) = of fun r c => if r.2 = i0 then vertex (Legs.Φ (k % 2)) r.1 c else 0 := by rw [tden]; simp [dec_mk, Tp.Inner]
@[simp] theorem tden_leaf : tden (leaf k) = den (leaf k) := by rw [leaf, tden]; simp [dec_mk, Tp.Inner]
@[simp] theorem tden_add : tden (add x y) = tden x + tden y := by rw [Numerics.add]; /-> ⊢ tden (if x = 0 then y else if y = 0 then x else mkNode 1 x y) = tden x + tden y -/ split_ifs <;> simp [tden_mk' 1 0, opT, *]
@[simp] theorem tden_neg : tden (neg x) = -tden x := by rw [Numerics.neg]; /-> ⊢ tden (if x = 0 then 0 else mkNode 6 x 0) = -tden x -/ split_ifs <;> simp [tden_mk' 6 0, opT, *]
@[simp] theorem tden_scale : tden (scale k x) = cst k • tden x := by rw [scale]; /-> ⊢ tden (if x = 0 then 0 else mkNode (7 + 8 * k) x 0) = cst k • tden x -/ split_ifs <;> simp [tden_mk' 7, opT, *]
@[simp] theorem tden_mulT : tden (mulT x y) = tden x * (tden y)ᵀ := by
  rw [mulT]; split_ifs with h
  --> h : x = 0 ∨ y = 0  ⊢ tden 0 = tden x * (tden y)ᵀ
  · rcases h with h | h <;> simp [h]
  --> h : ¬(x = 0 ∨ y = 0)  ⊢ tden (mkNode 2 x y) = tden x * (tden y)ᵀ
  · exact tden_mk' 2 0 x y
@[simp] theorem tden_perm {a b c d : ℕ} (h : 2 ^ a + 2 ^ b + 2 ^ c + 2 ^ d = 15) (r s : Ix × Ix) :
    tden (perm x a b c d) r s = tden x (legOf r s a, legOf r s b) (legOf r s c, legOf r s d) := by
  rw [perm]; split_ifs with e
  --> e : x = 0  ⊢ tden 0 r s = tden x (legOf r s a, legOf r s b) (legOf r s c, legOf r s d)
  · simp [e]
  --> e : ¬x = 0  ⊢ tden (mkNode (3 + 8 * (a + 4 * b + 16 * c + 64 * d)) x 0) r s = …
  have l a (h : 2 ^ a < 2 ^ 4) : a < 4 := (Nat.pow_lt_pow_iff_right one_lt_two).1 h
  have := l a; have := l b; have := l c; have := l d
  --> this✝² : 2 ^ a < 2 ^ 4 → a < 4;  this✝¹ : 2 ^ b < 2 ^ 4 → b < 4;  this✝ : 2 ^ c < 2 ^ 4 → c < 4
  --> this : 2 ^ d < 2 ^ 4 → d < 4
  generalize hp : a + 4 * b + 16 * c + 64 * d = p
  --> p : ℕ;  hp : a + 4 * b + 16 * c + 64 * d = p
  --> ⊢ tden (mkNode (3 + 8 * p) x 0) r s = tden x (legOf r s a, legOf r s b) (legOf r s c, legOf r s d)
  have : p < 256 ∧ permLeg p 0 = a ∧ permLeg p 1 = b ∧ permLeg p 2 = c ∧ permLeg p 3 = d := by
    simp [permLeg]; generalize 2 ^ a = a', 2 ^ b = b', 2 ^ c = c', 2 ^ d = d' at *; omega
  simp [tden_mk' 3, opT, permOK, permT, this, h]
@[simp] theorem tden_cut (g u : ℕ) (r s : Ix × Ix) : tden (cut x g u) r s = if InT u (legOf r s (g % 4)) then tden x r s else 0 := by
  have : tden x r s = 0 ∨ _ := or_iff_not_imp_left.2 (tsupp x (legOf r s) · (g % 4) (by omega))
  --> this : tden x r s = 0 ∨ InT (supp x (g % 4)) (legOf r s (g % 4))
  have m := @inT_meet (supp x (g % 4)) u (legOf r s (g % 4))
  --> m : InT (meet (supp x (g % 4)) u) (legOf r s (g % 4)) ↔ InT (supp x (g % 4)) (legOf r s (g % 4)) ∧ InT u (legOf r s (g % 4))
  rw [cut]; split
  --> h✝ : spanHi (meet (supp x (g % 4)) u) ≤ spanLo (meet (supp x (g % 4)) u)
  --> ⊢ tden 0 r s = if InT u (legOf r s (g % 4)) then tden x r s else 0
  next h => rw [tden_zero, eq_comm]; refine ite_eq_right_iff.2 fun i => this.resolve_right fun j => ?_; have := m.2 ⟨j, i⟩; unfold InT InSpan at this; /-> h : spanHi (meet (supp x (g % 4)) u) ≤ spanLo (meet (supp x (g % 4)) u);  i : InT u (legOf r s (g % 4));  j : InT (supp x (g % 4)) (legOf r s (g % 4));  this : spanLo (meet (supp x (g % 4)) u) ≤ min (legOf r s (g % 4)).id 65534 ∧ min (legOf r s (g % 4)).id 65534 < spanHi (meet (supp x (g % 4)) u)  ⊢ False -/ omega
  --> h✝ : ¬spanHi (meet (supp x (g % 4)) u) ≤ spanLo (meet (supp x (g % 4)) u)
  --> ⊢ tden (if meet (supp x (g % 4)) u = supp x (g % 4) then x else mkNode (4 + 8 * (g % 4 + 4 * u)) x 0) r s = …
  split
  --> h✝ : meet (supp x (g % 4)) u = supp x (g % 4)
  --> ⊢ tden x r s = if InT u (legOf r s (g % 4)) then tden x r s else 0
  next h => rw [h] at m; /-> m : … ↔ InT (supp x (g % 4)) (legOf r s (g % 4)) ∧ InT u (legOf r s (g % 4));  h : meet (supp x (g % 4)) u = supp x (g % 4) -/ exact (ite_eq_left_iff.2 fun i => (this.resolve_right fun j => i (m.1 j).2).symm).symm
  --> h✝ : ¬meet (supp x (g % 4)) u = supp x (g % 4)
  --> ⊢ tden (mkNode (4 + 8 * (g % 4 + 4 * u)) x 0) r s = if InT u (legOf r s (g % 4)) then tden x r s else 0
  rw [tden_mk _ (.inl (by omega))]
  --> ⊢ sem (4 + 8 * (g % 4 + 4 * u)) (tden x) (tden 0) r s = if InT u (legOf r s (g % 4)) then tden x r s else 0
  refine (sem_cut (by omega) _ _ (legOf r s)).trans (if_congr (iff_of_eq ?_) rfl rfl)
  --> ⊢ InT ((4 + 8 * (g % 4 + 4 * u)) / 32) (legOf r s ((4 + 8 * (g % 4 + 4 * u)) / 8 % 4)) = InT u (legOf r s (g % 4))
  congr 1; omega; congr 1; /-> ⊢ (4 + 8 * (g % 4 + 4 * u)) / 8 % 4 = g % 4 -/ omega
@[simp] theorem tden_sub : tden (sub x y) = tden x - tden y := by simp [Numerics.sub, sub_eq_add_neg]
@[simp] theorem tden_tp : tden (tp x) = (tden x)ᵀ := by ext; /-> i✝ j✝ : Ix × Ix  ⊢ tden (tp x) i✝ j✝ = (tden x)ᵀ i✝ j✝ -/ simp [tp]
@[simp] theorem tden_mul : tden (mul x y) = tden x * tden y := by simp [mul]
@[simp] theorem tden_join : tden (join x y) = (tden3 x)ᵀ * tden3 y := by ext; /-> i✝ j✝ : Ix × Ix  ⊢ tden (join x y) i✝ j✝ = ((tden3 x)ᵀ * tden3 y) i✝ j✝ -/ simp [join, mm, Matrix.mul_apply, Fintype.sum_prod_type, tden3]
theorem tden_cut4 : tden (cut4 x u v w z) = blk (fun r => InT u r.1 ∧ InT v r.2) (fun s => InT w s.1 ∧ InT z s.2) (tden x) := by
  ext; /-> i✝ j✝ : Ix × Ix  ⊢ tden (cut4 x u v w z) i✝ j✝ = blk (fun r => InT u r.1 ∧ InT v r.2) (fun s => InT w s.1 ∧ InT z s.2) (tden x) i✝ j✝ -/ simp [cut4, blk_apply, ← ite_and, and_comm, and_left_comm, and_assoc]
theorem tden_V : tden (tpV k) = of fun r c => if r.2 = i0 then vertex (Legs.Φ (k % 2)) r.1 c else 0 := by
  have z i (h : ¬InT tpPhys i) := Legs.low i (by rw [InT, tpPhys, inSpan_span] at h; /-> i : Ix;  h : ¬(min (clsStart 0) 65534 ≤ min i.id 65534 ∧ min i.id 65534 < 65535 ∧ min i.id 65534 < 65535)  ⊢ i.id < min (clsStart 0) 65534 -/ omega)
  --> z : ∀ (i : Ix), ¬InT tpPhys i → ∀ (s : ℕ) (ξ : Om nLev), Legs.Φ s ξ i = 0
  ext; rw [tpV, cut3, tden_cut4, tden_raw, blk_apply, ite_eq_left_iff]; simp only [not_and_or, inT_one]
  --> i✝ j✝ : Ix × Ix
  --> ⊢ (¬InT tpPhys i✝.1 ∨ ¬i✝.2 = i0) ∨ ¬InT tpPhys j✝.1 ∨ ¬InT tpPhys j✝.2 → 0 = of (fun r c => …) i✝ j✝
  rintro ((h | h) | h | h) <;> simp [vertex, Matrix.mul_apply, pmul, z, h]
theorem tden_cut_of {x : ℕ} (h : tden x = den x) : tden (cut x k u) = den (cut x k u) := by
  ext r s; rw [tden_cut, den_cut, h]
  --> r s : Ix × Ix
  --> ⊢ (if InT u (legOf r s (k % 4)) then den x r s else 0) = if InSpan u (legOf r s (k % 4)).id then den x r s else 0
  by_cases z : den x r s = 0; /-> z : den x r s = 0 -/ simp [z]
  --> z : ¬den x r s = 0
  exact if_congr (inT_iff (.inl (supp_den x (legOf r s) z _ (by omega)).lt)) rfl rfl
@[simp] theorem tden_ident : tden (ident u) = den (ident u) := by
  simp only [ident, cut2, cut4]; iterate 4 apply tden_cut_of
  --> ⊢ tden (leaf 0) = den (leaf 0)
  simp
@[simp] theorem tden_pair : tden (tpPair x y) = Thermo.pairM (tden3 x) (tden3 y) := by
  ext; /-> i✝ j✝ : Ix × Ix  ⊢ tden (tpPair x y) i✝ j✝ = Thermo.pairM (tden3 x) (tden3 y) i✝ j✝ -/ simp [tpPair, Thermo.pairM, Matrix.mul_apply, Matrix.sum_apply, slice]
theorem tden_dot : tden (tpDot x y) = sem 0 (tden x) (tden y) := by
  rw [tpDot]; split_ifs with h e
  --> h : x = 0 ∨ y = 0  ⊢ tden 0 = sem 0 (tden x) (tden y)
  · rcases h with h | h <;> simp [h, sem]
  swap; /-> h : ¬(x = 0 ∨ y = 0);  e : ¬(tpExpl x = 1 ∧ tpExpl y = 1)  ⊢ tden (mkNode 0 x y) = sem 0 (tden x) (tden y) -/ exact tden_mk _ (by omega)
  --> h : ¬(x = 0 ∨ y = 0);  e : tpExpl x = 1 ∧ tpExpl y = 1
  --> ⊢ tden (cut2 (trc (mulT x y)) 1 1) = sem 0 (tden x) (tden y)
  have i (u : ℕ) (b c : Ix) : den (ident u) (c, i0) (b, i0) = proj u c b := congr($(den2_ident u) c b)
  ext ⟨⟩ ⟨⟩; simp only [cut2, tden_cut4, sem, if_true, blk_apply, single_apply]
  --> fst✝¹ snd✝¹ fst✝ snd✝ : Ix
  --> ⊢ (if (InT 1 fst✝¹ ∧ InT 1 snd✝¹) ∧ InT 1 fst✝ ∧ InT 1 snd✝ then tden (trc (mulT x y)) (fst✝¹, snd✝¹) (fst✝, snd✝) else 0) = if (i0, i0) = (fst✝¹, snd✝¹) ∧ (i0, i0) = (fst✝, snd✝) then ∑ a, ∑ r, tden x (a, i0) r * tden y (a, i0) r else 0
  refine ite_congr (by simp [eq_comm]) (fun h => ?_) fun _ => rfl
  --> h : (i0, i0) = (fst✝¹, snd✝¹) ∧ (i0, i0) = (fst✝, snd✝)
  --> ⊢ tden (trc (mulT x y)) (fst✝¹, snd✝¹) (fst✝, snd✝) = ∑ a, ∑ r, tden x (a, i0) r * tden y (a, i0) r
  rw [← h.1, ← h.2]; simp [trc, swap02, Matrix.mul_apply (M := tden (perm ..)), Fintype.sum_prod_type, i, proj, diagonal_apply]
  --> ⊢ (∑ x_1, if InSpan (supp (mulT x y) 0) x_1.id then (tden x * (tden y)ᵀ) (x_1, i0) (x_1, i0) else 0) = ∑ x_1, ∑ x_2, ∑ y_1, tden x (x_1, i0) (x_2, y_1) * tden y (x_1, i0) (x_2, y_1)
  refine sum_congr rfl fun a _ => ?_
  --> a : Ix;  x✝ : a ∈ univ
  --> ⊢ (if InSpan (supp (mulT x y) 0) a.id then (tden x * (tden y)ᵀ) (a, i0) (a, i0) else 0) = ∑ x_1, ∑ y_1, tden x (a, i0) (x_1, y_1) * tden y (a, i0) (x_1, y_1)
  split; /-> h✝ : InSpan (supp (mulT x y) 0) a.id  ⊢ (tden x * (tden y)ᵀ) (a, i0) (a, i0) = ∑ x_1, ∑ y_1, tden x (a, i0) (x_1, y_1) * tden y (a, i0) (x_1, y_1) -/ simp [Matrix.mul_apply, Fintype.sum_prod_type]
  --> h✝ : ¬InSpan (supp (mulT x y) 0) a.id
  --> ⊢ 0 = ∑ x_1, ∑ y_1, tden x (a, i0) (x_1, y_1) * tden y (a, i0) (x_1, y_1)
  next h => simpa [tden_expl, e, Matrix.mul_apply, Fintype.sum_prod_type] using (not_not.1 fun e : den _ (a, i0) (a, i0) ≠ 0 => h (den_supp e).1).symm

@[simp] theorem tden3_V : tden3 (tpV k) = vertex (Legs.Φ (k % 2)) := by ext; /-> i✝ : Ix;  j✝ : Ix × Ix  ⊢ tden3 (tpV k) i✝ j✝ = vertex (Legs.Φ (k % 2)) i✝ j✝ -/ simp [tden3, tden_V]
@[simp] theorem tden3_zero : tden3 0 = 0 := by rw [tden3, tden_zero]; rfl
@[simp] theorem tden3_add : tden3 (add x y) = tden3 x + tden3 y := by rw [tden3, tden_add]; /-> ⊢ (of fun a s => (tden x + tden y) (a, i0) s) = tden3 x + tden3 y -/ rfl
@[simp] theorem tden3_sub : tden3 (sub x y) = tden3 x - tden3 y := by rw [tden3, tden_sub]; /-> ⊢ (of fun a s => (tden x - tden y) (a, i0) s) = tden3 x - tden3 y -/ rfl
@[simp] theorem tden3_scale : tden3 (scale k x) = cst k • tden3 x := by rw [tden3, tden_scale]; /-> ⊢ (of fun a s => (cst k • tden x) (a, i0) s) = cst k • tden3 x -/ rfl
@[simp] theorem tden3_mulT : tden3 (mulT x y) = tden3 x * (tden y)ᵀ := by rw [tden3, tden_mulT]; /-> ⊢ (of fun a s => (tden x * (tden y)ᵀ) (a, i0) s) = tden3 x * (tden y)ᵀ -/ rfl
@[simp] theorem tden3_tri : tden3 (tpTri x y z) = tden3 x * (Thermo.pairM (tden3 y) (tden3 z))ᵀ := by simp [tpTri]
@[simp] theorem tden3_swap01 (a b c : Ix) : tden3 (swap01 x) a (b, c) = tden3 x b (a, c) := by simp [tden3, swap01]
@[simp] theorem tden3_swap12 (a b c : Ix) : tden3 (swap12 x) a (b, c) = tden3 x a (c, b) := by simp [tden3, swap12]
@[simp] theorem tden3_swap02 (a b c : Ix) : tden3 (swap02 x) a (b, c) = tden3 x c (b, a) := by simp [tden3, swap02]
theorem tden3_cut3 : tden3 (cut3 x u v w) = blk (InT u) (fun s => InT v s.1 ∧ InT w s.2) (tden3 x) := by ext; /-> i✝ : Ix;  j✝ : Ix × Ix  ⊢ tden3 (cut3 x u v w) i✝ j✝ = blk (InT u) (fun s => InT v s.1 ∧ InT w s.2) (tden3 x) i✝ j✝ -/ simp [tden3, cut3, tden_cut4, blk_apply]
@[simp] theorem tden0_add : tden0 (add x y) = tden0 x + tden0 y := by simp [tden0]
@[simp] theorem tden0_sub : tden0 (sub x y) = tden0 x - tden0 y := by simp [tden0]
@[simp] theorem tden0_scale : tden0 (scale k x) = cst k * tden0 x := by simp [tden0]
@[simp] theorem tden0_one : tden0 (ident 1) = 1 := by rw [tden0, tden_ident]; /-> ⊢ den (ident 1) (i0, i0) (i0, i0) = 1 -/ exact den0_one
@[simp] theorem tden0_dot : tden0 (tpDot x y) = ∑ a, ∑ r, tden3 x a r * tden3 y a r := by simp [tden0, tden_dot, sem, tden3]

end
end Kag

end

section -- Trunc.Sn

/-! `sn t` is the Schatten norm with exponent `24 / min t 12`. -/
namespace Kag.Trunc
open Matrix Finset Kronecker Lib
variable {m n k l : Type} [Fintype m] [Fintype n] [Fintype k] [Fintype l] {t p q : ℕ} {a b c e τ : ℝ} {X X' : Matrix m n ℝ}

noncomputable def tau (t : ℕ) : ℝ := (min t 12 : ℕ) / 24
theorem tau_nonneg (t : ℕ) : 0 ≤ tau t := by unfold tau; /-> ⊢ 0 ≤ ↑(min t 12) / 24 -/ positivity
theorem tau_le (t : ℕ) : tau t ≤ t / 24 := by grw [tau, min_le_left]
theorem tau_half (t : ℕ) : 2 * tau t ≤ 1 := by grw [tau, min_le_right]; /-> ⊢ 2 * (↑12 / 24) ≤ 1 -/ norm_num
theorem tau_one (t : ℕ) : tau t ≤ 1 := by linarith [tau_half t]

theorem exists_sn (t : ℕ) (X : Matrix m n ℝ) : ∃ a, ∀ c, a ≤ c ↔ SLe (tau t) X c := by
  obtain h | h := (tau_nonneg t).eq_or_lt
  --> h : 0 = tau t
  · exact ⟨sch 0 X, by simp [sch_le_iff, ← h]⟩
  --> h : 0 < tau t
  have h0 : 0 ≤ ∑ i : Fin (Fintype.card n), sval X i ^ (tau t)⁻¹ := sum_nonneg fun _ _ => Real.rpow_nonneg (sval_nonneg ..) _
  refine ⟨_, fun c => ⟨fun H => ?_, fun H => (Real.le_rpow_inv_iff_of_pos h0 H.2.1 h).1 ?_⟩⟩
  --> c : ℝ;  H : (∑ i, (sval X) ↑i ^ (tau t)⁻¹) ^ tau t ≤ c  ⊢ SLe (tau t) X c
  · have hc := (Real.rpow_nonneg h0 _).trans H
    --> hc : 0 ≤ c
    exact (seqLe_pos h (sval_nonneg X) hc).2 fun S => (sum_sval_le X (· ^ (tau t)⁻¹) (by simp [h.ne']) (fun _ _ => by positivity) S).trans
      ((Real.le_rpow_inv_iff_of_pos h0 hc h).2 H)
  --> c : ℝ;  H : SLe (tau t) X c  ⊢ ∑ i, (sval X) ↑i ^ (tau t)⁻¹ ≤ c ^ (tau t)⁻¹
  · simpa [Finset.sum_range] using (seqLe_pos h (sval_nonneg X) H.2.1).1 H (range (Fintype.card n))

@[irreducible] noncomputable def sn (t : ℕ) (X : Matrix m n ℝ) : ℝ := (exists_sn t X).choose
theorem sn_le_iff : sn t X ≤ c ↔ SLe (tau t) X c := by unfold sn; /-> ⊢ ⋯.choose ≤ c ↔ SLe (tau t) X c -/ exact (exists_sn t X).choose_spec c
theorem sle_sn (t : ℕ) (X : Matrix m n ℝ) : SLe (tau t) X (sn t X) := sn_le_iff.1 le_rfl
@[simp] theorem sn_nonneg (t : ℕ) (X : Matrix m n ℝ) : 0 ≤ sn t X := (sle_sn t X).2.1

open Lean Meta Mathlib.Meta.Positivity in
@[positivity sn _ _] def evalSn : PositivityExt where
  eval {_ _} _ pα? e := match pα? with
    | none => pure .none
    | some _ => do pure (.nonnegative (mkAppN (mkConst ``sn_nonneg) (← whnfR e).getAppArgs))

theorem sn_le_of_sle (h : SLe τ X c) (ht : tau t ≤ τ) : sn t X ≤ c := sn_le_iff.2 (SeqLe.mono h (tau_nonneg t) ht le_rfl)
theorem sn_le_sch (h : t * p ≤ 24 ∧ (p = 0 → t = 0)) : sn t X ≤ sch p X := sn_le_of_sle (sle_sch p X) <| (tau_le t).trans <| by
  --> ⊢ ↑t / 24 ≤ (↑p)⁻¹
  by_cases hp : p = 0
  --> hp : p = 0
  · simp [h.2 hp]
  --> hp : ¬p = 0
  · field_simp; /-> ⊢ ↑t * ↑p ≤ 24 -/ exact mod_cast h.1
theorem sn_eq (t p : ℕ) (X : Matrix m n ℝ) (h : tau t = (p : ℝ)⁻¹ := by norm_num [tau]) : sn t X = sch p X :=
  eq_of_forall_ge_iff fun c => by rw [sn_le_iff, sch_le_iff, h]
theorem sn_12 (X : Matrix m n ℝ) : sn 12 X = sch 2 X := sn_eq 12 2 X
theorem sn_0 (X : Matrix m n ℝ) : sn 0 X = sch 0 X := sn_eq 0 0 X
theorem sn_anti (X : Matrix m n ℝ) (h : min t 12 ≤ p) : sn t X ≤ sn p X := sn_le_of_sle (sle_sn p X) (by unfold tau; gcongr 2; /-> ⊢ min t 12 ≤ min p 12 -/ omega)
theorem sn_le_hs (t : ℕ) (X : Matrix m n ℝ) : sn t X ≤ sch 2 X := sn_12 X ▸ sn_anti X (min_le_right ..)
@[simp] theorem sn_zero : sn t (0 : Matrix m n ℝ) = 0 := (sn_le_iff.2 (.zero (tau_nonneg t))).antisymm (by simp)
@[simp] theorem sn_tp (t : ℕ) (X : Matrix m n ℝ) : sn t Xᵀ = sn t X :=
  (sn_le_iff.2 ((sle_sn t X).tp (tau_one t))).antisymm (sn_le_iff.2 ((sle_sn t Xᵀ).tp (tau_one t)))
theorem sn_add {Z : Matrix m n ℝ} (h : sn t X ≤ a) (h' : sn t X' ≤ b) (he : a + b ≤ e) (hZ : Z = X + X') : sn t Z ≤ e :=
  hZ ▸ (sn_le_iff.2 ((sn_le_iff.1 h).add (sn_le_iff.1 h') (tau_one t))).trans he
theorem sn_mul {Y : Matrix n k ℝ} (h : sn p X ≤ a) (h' : sn q Y ≤ b) (ht : t ≤ p + q) : sn t (X * Y) ≤ a * b :=
  sn_le_iff.2 ((sn_le_iff.1 h).mul (sn_le_iff.1 h') (tau_nonneg t) (tau_one t) (by simp only [tau, ← add_div, ← Nat.cast_add]; gcongr 2; /-> ⊢ min t 12 ≤ min p 12 + min q 12 -/ omega))
theorem sn_interp {i j : ℕ} (h0 : 0 ≤ e) (h1 : sn p X ≤ a) (h2 : sn q X ≤ b) (h : i + j ≠ 0 ∧ (i + j) * t ≤ i * min p 12 + j * min q 12)
    (he : a ^ i * b ^ j ≤ e ^ (i + j)) : sn t X ≤ e := by
  have H := SeqLe.mul (SeqLe.rpow (sn_le_iff.1 h1) i.cast_nonneg) (SeqLe.rpow (sn_le_iff.1 h2) j.cast_nonneg)
  --> H : SeqLe (↑i * tau p + ↑j * tau q) (fun i_1 => (sval X) i_1 ^ ↑i * (sval X) i_1 ^ ↑j) (a ^ ↑i * b ^ ↑j)
  simp only [Real.rpow_natCast, ← pow_add] at H
  --> H : SeqLe (↑i * tau p + ↑j * tau q) (fun i_1 => (sval X) i_1 ^ (i + j)) (a ^ i * b ^ j)
  refine sn_le_of_sle ((seqLe_pow h.1 (sval_nonneg X) h0).1 (H.mono (by positivity) ?_ he)) (tau_le t)
  --> ⊢ ↑(i + j) * (↑t / 24) ≤ ↑i * tau p + ↑j * tau q
  simp only [tau, ← mul_div_assoc, ← add_div]; gcongr; /-> ⊢ ↑(i + j) * ↑t ≤ ↑i * ↑(min p 12) + ↑j * ↑(min q 12) -/ exact mod_cast h.2

theorem sle_smul (h : SLe τ X a) (h1 : τ ≤ 1) (hc : 0 ≤ c) : SLe τ (c • X) (c * a) := by
  classical exact smul_eq_diagonal_mul X c ▸ (sch_le_iff.1 (op_diagonal_le hc fun _ => (abs_of_nonneg hc).le)).mul h h.1 h1 (by simp)
theorem sle_gram (h : sn t X ≤ a) : SLe (2 * tau t) (Xᵀ * X) (a ^ 2) := (SLe.of_gram (sn_le_iff.1 h).2.1).2 (sn_le_iff.1 h)
theorem sn_of_quad {G : Matrix n n ℝ} (h0 : 0 ≤ e) (hG : SLe (2 * tau t) G c) (he : c ≤ e ^ 2) (h : ∀ v, l2 (X *ᵥ v) ^ 2 ≤ v ⬝ᵥ G *ᵥ v) :
    sn t X ≤ e := sn_le_iff.2 (.of_quad (SeqLe.mono hG hG.1 le_rfl he) (tau_half t) h0 h)
theorem sn_of_gram {Y : Matrix k n ℝ} (h : sn t Y ≤ a) (hX : Xᵀ * X = Yᵀ * Y) : sn t X ≤ a :=
  sn_le_iff.2 ((SLe.of_gram (sn_le_iff.1 h).2.1).1 (hX ▸ sle_gram h))
theorem sn_of_l2 {Y : Matrix k n ℝ} (h : sn t Y ≤ a) (hc : 0 ≤ c) (H : ∀ v, l2 (X *ᵥ v) ≤ c * l2 (Y *ᵥ v)) : sn t X ≤ c * a :=
  sn_of_quad (mul_nonneg hc (sn_le_iff.1 h).2.1) (sle_smul (sle_gram h) (tau_half t) (sq_nonneg c)) (mul_pow ..).ge fun v => by
    --> ⊢ l2 (X *ᵥ v) ^ 2 ≤ v ⬝ᵥ (c ^ 2 • (Yᵀ * Y)) *ᵥ v
    grw [H]; /-> ⊢ (c * l2 (Y *ᵥ v)) ^ 2 ≤ v ⬝ᵥ (c ^ 2 • (Yᵀ * Y)) *ᵥ v -/ simp [mul_pow, l2_mulVec_sq, smul_mulVec]
theorem sn_cover [DecidableEq m] {u v w : m → ℝ} (h0 : 0 ≤ e) (h1 : sn t (diagonal u * X) ≤ a) (h2 : sn t (diagonal v * X) ≤ b)
    (h3 : ∀ i, w i ^ 2 ≤ c ^ 2 * (u i ^ 2 + v i ^ 2)) (he : c ^ 2 * (a ^ 2 + b ^ 2) ≤ e ^ 2) : sn t (diagonal w * X) ≤ e := by
  refine sn_of_quad h0 (sle_smul ((sle_gram h1).add (sle_gram h2) (tau_half t)) (tau_half t) (sq_nonneg c)) he fun x => ?_
  --> x : n → ℝ
  --> ⊢ l2 ((diagonal w * X) *ᵥ x) ^ 2 ≤ x ⬝ᵥ (c ^ 2 • ((diagonal u * X)ᵀ * (diagonal u * X) + (diagonal v * X)ᵀ * (diagonal v * X))) *ᵥ x
  simp only [smul_mulVec, dotProduct_smul, add_mulVec, dotProduct_add, ← l2_mulVec_sq]
  --> ⊢ l2 ((diagonal w * X) *ᵥ x) ^ 2 ≤ c ^ 2 • (l2 ((diagonal u * X) *ᵥ x) ^ 2 + l2 ((diagonal v * X) *ᵥ x) ^ 2)
  simp only [← mulVec_mulVec, l2_sq, mulVec_diagonal, mul_pow, ← sum_add_distrib, smul_eq_mul, Finset.mul_sum]
  --> ⊢ ∑ x_1, w x_1 ^ 2 * (X *ᵥ x) x_1 ^ 2 ≤ ∑ i, c ^ 2 * (u i ^ 2 * (X *ᵥ x) i ^ 2 + v i ^ 2 * (X *ᵥ x) i ^ 2)
  exact sum_le_sum fun i _ => by grw [h3]; /-> i : m;  x✝ : i ∈ univ  ⊢ c ^ 2 * (u i ^ 2 + v i ^ 2) * (X *ᵥ x) i ^ 2 ≤ c ^ 2 * (u i ^ 2 * (X *ᵥ x) i ^ 2 + v i ^ 2 * (X *ᵥ x) i ^ 2) -/ linarith
theorem sn_cover' [DecidableEq n] {u v w : n → ℝ} (h0 : 0 ≤ e) (h1 : sn t (X * diagonal u) ≤ a) (h2 : sn t (X * diagonal v) ≤ b)
    (h3 : ∀ i, w i ^ 2 ≤ c ^ 2 * (u i ^ 2 + v i ^ 2)) (he : c ^ 2 * (a ^ 2 + b ^ 2) ≤ e ^ 2) : sn t (X * diagonal w) ≤ e := by
  rw [← sn_tp, transpose_mul, diagonal_transpose] at *; /-> h1 : sn t (diagonal u * Xᵀ) ≤ a;  h2 : sn t (diagonal v * Xᵀ) ≤ b  ⊢ sn t (diagonal w * Xᵀ) ≤ e -/ exact sn_cover h0 h1 h2 h3 he

theorem sn_diagonal [DecidableEq n] {d : n → ℝ} (h : SeqLe (t / 24) d c) : sn t (diagonal d) ≤ c :=
  sn_le_of_sle ((SV.sle_iff (V := 1) ⟨h.nonneg, by simp, by simp, by simp [sq]⟩).2 h) (tau_le t)
theorem sn_kron {Y : Matrix k l ℝ} (h1 : sn t X ≤ a) (h2 : sn t Y ≤ b) : sn t (X ⊗ₖ Y) ≤ a * b := by
  classical
  obtain ⟨V, h⟩ := exists_sv X
  --> V : Matrix n (Fin (Fintype.card n)) ℝ;  h : SV X (fun i => (sval X) ↑i) V
  obtain ⟨W, w⟩ := exists_sv Y
  --> W : Matrix l (Fin (Fintype.card l)) ℝ;  w : SV Y (fun i => (sval Y) ↑i) W
  have H : SV (X ⊗ₖ Y) (fun e => sval X e.1 * sval Y e.2) (V ⊗ₖ W) := by
    refine ⟨fun e => mul_nonneg (h.1 _) (w.1 _), ?_, ?_, ?_⟩ <;> simp only [← kroneckerMap_transpose, ← mul_kronecker_mul, h.2, h.3, w.2, w.3, one_kronecker_one]
    --> ⊢ kroneckerMap (fun x1 x2 => x1 * x2) (Xᵀ * X) (Yᵀ * Y) = (kroneckerMap (fun x1 x2 => x1 * x2) V W * diagonal fun i => ((sval X) ↑i.1 * (sval Y) ↑i.2) ^ 2) * kroneckerMap (fun x1 x2 => x1 * x2) Vᵀ Wᵀ
    simp only [h.gram, w.gram, mul_kronecker_mul, diagonal_kronecker_diagonal, mul_pow]
  obtain ⟨t0, ha, u, u0, u1, hu⟩ := h.sle_iff.1 (sn_le_iff.1 h1)
  --> t0 : 0 ≤ tau t;  ha : 0 ≤ a;  u : Fin (Fintype.card n) → ℝ
  --> u0 : ∀ (i : Fin (Fintype.card n)), 0 ≤ u i
  --> u1 : ∀ (S : Finset (Fin (Fintype.card n))), ∑ i ∈ S, u i ≤ 1
  --> hu : ∀ (i : Fin (Fintype.card n)), 0 ≤ (fun i => (sval X) ↑i) i ∧ (fun i => (sval X) ↑i) i ≤ a * u i ^ tau t
  obtain ⟨-, hb, v, v0, v1, hv⟩ := w.sle_iff.1 (sn_le_iff.1 h2)
  --> hb : 0 ≤ b;  v : Fin (Fintype.card l) → ℝ;  v0 : ∀ (i : Fin (Fintype.card l)), 0 ≤ v i
  --> v1 : ∀ (S : Finset (Fin (Fintype.card l))), ∑ i ∈ S, v i ≤ 1
  --> hv : ∀ (i : Fin (Fintype.card l)), 0 ≤ (fun i => (sval Y) ↑i) i ∧ (fun i => (sval Y) ↑i) i ≤ b * v i ^ tau t
  have p (e : _ × _) := mul_nonneg (u0 e.1) (v0 e.2)
  --> p : ∀ (e : Fin (Fintype.card n) × Fin (Fintype.card l)), 0 ≤ u e.1 * v e.2
  refine sn_le_iff.2 (H.sle_iff.2 ⟨t0, mul_nonneg ha hb, _, p, fun S => (sum_le_univ_sum_of_nonneg p).trans ?_, fun e => ⟨H.1 e, ?_⟩⟩)
  --> S : Finset (Fin (Fintype.card n) × Fin (Fintype.card l))  ⊢ ∑ x, u x.1 * v x.2 ≤ 1
  · rw [Fintype.sum_prod_type' (u · * v ·), ← sum_mul_sum]; /-> ⊢ (∑ i, u i) * ∑ j, v j ≤ 1 -/ exact mul_le_one₀ (u1 _) (sum_nonneg fun i _ => v0 i) (v1 _)
  --> e : Fin (Fintype.card n) × Fin (Fintype.card l)
  --> ⊢ (fun e => (sval X) ↑e.1 * (sval Y) ↑e.2) e ≤ a * b * (u e.1 * v e.2) ^ tau t
  · rw [Real.mul_rpow (u0 _) (v0 _), mul_mul_mul_comm]; /-> ⊢ (fun e => (sval X) ↑e.1 * (sval Y) ↑e.2) e ≤ a * u e.1 ^ tau t * (b * v e.2 ^ tau t) -/ exact mul_le_mul (hu _).2 (hv _).2 (hv _).1 ((hu _).1.trans (hu _).2)

theorem sn_pmul {Y : Matrix m k ℝ} (h1 : sn t Y ≤ b) (h : SupLe X a) : sn t (pmul Y X) ≤ a * b := by
  classical
  obtain rfl | ha := h.1.eq_or_lt
  --> h : SupLe X 0  ⊢ sn t (pmul Y X) ≤ 0 * b
  · grw [sn_le_hs, h.pmul_le_right 2]; /-> ⊢ 0 * sch 2 Y ≤ 0 * b -/ simp
  --> ha : 0 < a
  have H : sch 0 (pmul (a⁻¹ • X) (1 : Matrix m m ℝ)) ≤ 1 := by grw [(h.smul _).pmul_le 0, op_one_le]; /-> ⊢ |a⁻¹| * a * 1 ≤ 1 -/ simp [abs_of_pos ha, ha.ne']
  have := (sle_gram ((sn_tp ..).trans_le h1)).kraus (tau_half t) (con_iff.2 H) (by
    --> ⊢ Lib.Con (flat3 (pmul (a⁻¹ • X) 1))
    rwa [con_iff, ← Matrix.one_mul (pmul _ _), ← transpose_one, flat3_tri, transpose_transpose, Matrix.one_mul, sch_pmul_comm])
  --> this : SLe (2 * tau t) (pmul (a⁻¹ • X) 1 * kroneckerMap (fun x1 x2 => x1 * x2) 1 (Yᵀᵀ * Yᵀ) * (pmul (a⁻¹ • X) 1)ᵀ) (b ^ 2)
  rw [← sn_tp, sn_le_iff, ← SLe.of_gram (mul_nonneg h.1 (sn_le_iff.1 h1).2.1), mul_pow]
  --> ⊢ SLe (2 * tau t) ((pmul Y X)ᵀᵀ * (pmul Y X)ᵀ) (a ^ 2 * b ^ 2)
  convert sle_smul this (tau_half t) (sq_nonneg a) using 1
  --> ⊢ (pmul Y X)ᵀᵀ * (pmul Y X)ᵀ = a ^ 2 • (pmul (a⁻¹ • X) 1 * kroneckerMap (fun x1 x2 => x1 * x2) 1 (Yᵀᵀ * Yᵀ) * (pmul (a⁻¹ • X) 1)ᵀ)
  have E : pmul X Y = a • (pmul (a⁻¹ • X) (1 : Matrix m m ℝ) * ((1 : Matrix n n ℝ) ⊗ₖ Y)) := by rw [← pmul_mul]; /-> ⊢ pmul X Y = a • pmul (a⁻¹ • X * 1) (1 * Y) -/ simp [smul_pmul, ha.ne']
  trans pmul X Y * (pmul X Y)ᵀ
  --> ⊢ (pmul Y X)ᵀᵀ * (pmul Y X)ᵀ = pmul X Y * (pmul X Y)ᵀ
  · ext; /-> i✝ j✝ : m  ⊢ ((pmul Y X)ᵀᵀ * (pmul Y X)ᵀ) i✝ j✝ = (pmul X Y * (pmul X Y)ᵀ) i✝ j✝ -/ exact Fintype.sum_equiv (.prodComm ..) _ _ fun _ => by simp [pmul, mul_comm (X ..)]
  --> ⊢ pmul X Y * (pmul X Y)ᵀ = …
  · rw [E]; simp [smul_smul, sq, Matrix.mul_assoc, ← kroneckerMap_transpose]; /-> ⊢ (a * a) • (pmul (a⁻¹ • X) 1 * (kroneckerMap (fun x1 x2 => x1 * x2) 1 Y * (kroneckerMap (fun x1 x2 => x1 * x2) 1 Yᵀ * (pmul (a⁻¹ • X) 1)ᵀ))) = (a * a) • (pmul (a⁻¹ • X) 1 * (kroneckerMap (fun x1 x2 => x1 * x2) 1 (Y * Yᵀ) * (pmul (a⁻¹ • X) 1)ᵀ)) -/ simp [← Matrix.mul_assoc (_ ⊗ₖ Y), ← mul_kronecker_mul]

theorem sn_flat2_mul {M : Matrix m (n × k) ℝ} {Z : Matrix m l ℝ} {d : k → ℝ} (h1 : sn p (flat2 M) ≤ a) (h2 : sn q Z ≤ b)
    (hd : SeqLe (q / 24) d c) (ht : t ≤ p + q) (h : ∀ i r, M i r * d r.2 = M i r) : sn t (flat2 (Zᵀ * M)) ≤ a * (b * c) := by
  classical
  refine (congrArg _ ?_).trans_le (sn_mul h1 (sn_kron h2 (sn_diagonal hd)) ht)
  --> ⊢ flat2 (Zᵀ * M) = flat2 M * kroneckerMap (fun x1 x2 => x1 * x2) Z (diagonal d)
  ext i r; /-> i : n;  r : l × k  ⊢ flat2 (Zᵀ * M) i r = (flat2 M * kroneckerMap (fun x1 x2 => x1 * x2) Z (diagonal d)) i r -/ simp [flat2, Matrix.mul_apply, Fintype.sum_prod_type, diagonal_apply, mul_left_comm (M ..), h _ (i, r.2)]

theorem sn_turn {M : Matrix m (n × k) ℝ} {d : k → ℝ} (h1 : sn t M ≤ a) (hd : SeqLe ((12 - t : ℕ) / 24) d c) (ht : t < 12 ∧ (t = 0 ∨ 24 % t = 0))
    (h : ∀ i r, M i r * d r.2 = M i r) : sn t (flat2 M) ≤ c * a := by
  have ha := (sn_le_iff.1 h1).2.1
  --> ha : 0 ≤ a
  obtain ⟨p, hp, e⟩ : ∃ p : ℕ, p ≠ 1 ∧ (t : ℝ) / 24 = (p : ℝ)⁻¹ := by
    obtain rfl | ⟨p, hp⟩ := ht.2.imp_right Nat.dvd_of_mod_eq_zero
    --> h1 : sn 0 M ≤ a;  hd : SeqLe (↑(12 - 0) / 24) d c;  ht : 0 < 12 ∧ (0 = 0 ∨ 24 % 0 = 0)
    --> ⊢ ∃ p, p ≠ 1 ∧ ↑0 / 24 = (↑p)⁻¹
    · exact ⟨0, by simp⟩
    --> p : ℕ;  hp : 24 = t * p
    · exact ⟨p, by rintro rfl; omega, eq_inv_of_mul_eq_one_left (by rify at hp; /-> hp : 24 = ↑t * ↑p  ⊢ ↑t / 24 * ↑p = 1 -/ linarith)⟩
  have e' : tau t = (p : ℝ)⁻¹ := by rwa [tau, min_eq_left ht.1.le]
  rw [← sn_tp, sn_eq t p _ e'] at h1 ⊢
  --> h1 : sch p Mᵀ ≤ a  ⊢ sch p (flat2 M)ᵀ ≤ c * a
  let S := slice (flat3 M)
  have E (v) : ∑ x, l2 ((S x)ᵀ *ᵥ v) ^ 2 = l2 (Mᵀ *ᵥ v) ^ 2 := by simp only [l2_sq, Fintype.sum_prod_type_right]; /-> ⊢ ∑ x, ∑ i, ((S x)ᵀ *ᵥ v) i ^ 2 = ∑ y, ∑ x, (Mᵀ *ᵥ v) (x, y) ^ 2 -/ rfl
  have H : SeqLe (t / 24) (fun x => sch p (S x)ᵀ) a := by
    rw [e]; obtain rfl | p0 := eq_or_ne p 0
    --> h1 : sch 0 Mᵀ ≤ a;  hp : 0 ≠ 1;  e : ↑t / 24 = (↑0)⁻¹;  e' : tau t = (↑0)⁻¹
    --> ⊢ SeqLe (↑0)⁻¹ (fun x => sch 0 (S x)ᵀ) a
    · rw [Nat.cast_zero, _root_.inv_zero, seqLe_zero (by simp) ha]
      --> ⊢ ∀ (i : k), sch 0 (S i)ᵀ ≤ a
      exact fun x => (sch_le_of_l2 0 fun v => le_of_sq_le_sq (E v ▸ single_le_sum (fun x _ => sq_nonneg (l2 ((S x)ᵀ *ᵥ v))) (mem_univ x)) (by simp)).trans h1
    --> p0 : p ≠ 0  ⊢ SeqLe (↑p)⁻¹ (fun x => sch p (S x)ᵀ) a
    · refine (seqLe_pos (by positivity) (by simp) ha).2 fun s => (sum_le_univ_sum_of_nonneg fun _ => by positivity).trans ?_
      --> s : Finset k  ⊢ ∑ x, sch p (S x)ᵀ ^ (↑p)⁻¹⁻¹ ≤ a ^ (↑p)⁻¹⁻¹
      simp only [inv_inv, Real.rpow_natCast]; /-> ⊢ ∑ x, sch p (S x)ᵀ ^ p ≤ a ^ p -/ grw [sum_sch_pow_le p fun v => (E v).le, h1]
  replace H := hd.mul H
  --> H : SeqLe (↑(12 - t) / 24 + ↑t / 24) (fun i => d i * sch p (S i)ᵀ) (c * a)
  have ds (x) : d x * sch p (S x)ᵀ = sch p (S x) := by
    rw [sch_transpose, ← abs_of_nonneg (hd.nonneg x), ← sch_smul]; congr 1; ext i j; /-> i : m;  j : n  ⊢ (d x • S x) i j = S x i j -/ exact (mul_comm ..).trans (h i (j, x))
  rw [show ((12 - t : ℕ) : ℝ) / 24 + t / 24 = 2⁻¹ by rw [Nat.cast_sub ht.1.le]; ring] at H
  --> H : SeqLe 2⁻¹ (fun i => d i * sch p (S i)ᵀ) (c * a)
  refine le_of_sq_le_sq ((sch_sq_le_sum p (s := univ) (Y := S) fun v => ?_).trans ?_) H.2.1
  --> v : n → ℝ  ⊢ l2 ((flat2 M)ᵀ *ᵥ v) ^ 2 ≤ ∑ a, l2 (S a *ᵥ v) ^ 2
  · simp only [l2_sq, Fintype.sum_prod_type_right]; /-> ⊢ ∑ y, ∑ x, ((flat2 M)ᵀ *ᵥ v) (x, y) ^ 2 ≤ ∑ x, ∑ i, (S x *ᵥ v) i ^ 2 -/ rfl
  --> ⊢ ∑ a, sch p (S a) ^ 2 ≤ (c * a) ^ 2
  · simpa only [ds, inv_inv, Real.rpow_two] using (seqLe_pos (by simp) H.nonneg H.2.1).1 H univ

end Kag.Trunc

end

section -- Top.Api



/-! Bounds on true expressions. The algebra is at the end of Top/Den.lean. Owner: helper6. -/
namespace Kag
open Numerics Matrix Kag.Trunc
variable [Tp.Legs]

/-- Proved in Top/In.lean, for `Φ s = phi s + tail s`. -/
def TopOK : Prop := ∀ x t a b c d, sn t (MM a b * tden x * MM c d) ≤ tpNrm x t a b c d

theorem sn_dummy (t a c d : ℕ) (X : Ten) : sn t (MM a 1024 * X * MM c d) = sn t (diagonal (tpM a) * X.submatrix (·, i0) id * MM c d) := by
  apply le_antisymm <;> refine sn_of_gram le_rfl ?_ <;> ext <;> rw [mul_apply, mul_apply] <;> simp [Fintype.sum_prod_type]
theorem TopOK.le3 (h : TopOK) (x t a c d : ℕ) : sn t (diagonal (tpM a) * tden3 x * MM c d) ≤ tpNrm3 x t a c d := by
  grw [tpNrm3, ← h x, sn_dummy]; /-> ⊢ … ≤ sn t (diagonal (tpM a) * submatrix (tden x) (fun x => (x, i0)) id * MM c d) -/ rfl
theorem TopOK.le0 (h : TopOK) (x : ℕ) : |tden0 x| ≤ tpAbs x := by
  grw [tpAbs, ← h.le3, sn_12, ← abs_le_sch 2 _ i0 (i0, i0)]; /-> ⊢ |tden0 x| ≤ |(diagonal (tpM 1024) * tden3 x * MM 1024 1024) i0 (i0, i0)| -/ simp [tden0, tden3]

end Kag

end

section -- Thermo.Line



/-! The meaning of num/Line.py. -/
namespace Kag.Line
open Matrix Finset Numerics Thermo Kronecker
noncomputable section
set_option maxHeartbeats 200000

theorem l2_mps_le {ι β : Type} [Fintype ι] [Fintype β] {W : ℕ} [NeZero W] (hW : 2 ≤ W) (F : Matrix ι (β × β) ℝ) : l2 (mps F W) ≤ sch 2 F ^ W := by
  have h (b : ZMod W → ι) : |mps F W b| ≤ ∏ i, sch 2 (slice F (b i)) :=
    abs_cyc_le hW (fun _ => sch_nonneg ..) fun _ => by grw [wnorm, op_le_sch 2, pow_mul_pow_sub _ hW]
  grw [l2_mono fun b => (h b).trans (le_abs_self _), l2_le_iff (by positivity), pow_right_comm]
  --> ⊢ ∑ i, (∏ i_1, sch 2 (slice F (i i_1))) ^ 2 ≤ (sch 2 F ^ 2) ^ W
  simp only [← prod_pow]
  --> ⊢ ∑ x, ∏ x_1, sch 2 (slice F (x x_1)) ^ 2 ≤ (sch 2 F ^ 2) ^ W
  rw [← Fintype.prod_sum fun _ b => sch 2 (slice F b) ^ 2]
  --> ⊢ ∏ i, ∑ j, sch 2 (slice F j) ^ 2 ≤ (sch 2 F ^ 2) ^ W
  simp [hs_sq, slice, Fintype.sum_prod_type]

variable {n β α : Type} [Fintype n] [Fintype β] [Fintype α] [DecidableEq n] [DecidableEq β] [DecidableEq α] {m j x : ℕ}

section gauge
variable (p q r : n → ℝˣ) (T S : Matrix n n ℝ) (u v : n → ℝ)
def regauge : Matrix n n ℝ := of fun i k => p i * T i k / q k
theorem regauge_mulVec : regauge p q T *ᵥ v = p • T *ᵥ (q⁻¹ • v) := by
  ext; /-> x✝ : n  ⊢ (regauge p q T *ᵥ v) x✝ = (p • T *ᵥ q⁻¹ • v) x✝ -/ simp [regauge, mulVec, dotProduct, Units.smul_def, Finset.mul_sum, div_eq_mul_inv, mul_assoc]
theorem dot_units : p • u ⬝ᵥ p⁻¹ • v = u ⬝ᵥ v := by simp [dotProduct, Units.smul_def, mul_mul_mul_comm _ (u _)]
theorem vecMul_regauge : (p⁻¹ • u) ᵥ* regauge p q T = q⁻¹ • (u ᵥ* T) := by
  ext; simp [regauge, vecMul, dotProduct, Units.smul_def, Finset.mul_sum]; congr! 1 with i; have := (p i).ne_zero; /-> x✝ i : n;  a✝ : i ∈ univ;  this : ↑(p i) ≠ 0  ⊢ (↑(p i))⁻¹ * u i * (↑(p i) * T i x✝ / ↑(q x✝)) = (↑(q x✝))⁻¹ * (u i * T i x✝) -/ field_simp
theorem regauge_mul : regauge p q T * regauge q r S = regauge p r (T * S) := by
  ext; simp [regauge, mul_apply, Finset.mul_sum, sum_div]; congr! 1 with i; have := (q i).ne_zero; /-> i✝ j✝ i : n;  a✝ : i ∈ univ;  this : ↑(q i) ≠ 0  ⊢ ↑(p i✝) * T i✝ i / ↑(q i) * (↑(q i) * S i j✝ / ↑(r j✝)) = ↑(p i✝) * (T i✝ i * S i j✝) / ↑(r j✝) -/ field_simp
theorem trace_regauge (k : ℕ) : (regauge p p T ^ k).trace = (T ^ k).trace := by
  suffices regauge p p T ^ k = regauge p p (T ^ k) by rw [this]; /-> this : regauge p p T ^ k = regauge p p (T ^ k)  ⊢ (regauge p p (T ^ k)).trace = (T ^ k).trace -/ simp [regauge, trace]
  induction k with
  --> ⊢ regauge p p T ^ 0 = regauge p p (T ^ 0)
  | zero => ext; /-> i✝ j✝ : n  ⊢ (regauge p p T ^ 0) i✝ j✝ = regauge p p (T ^ 0) i✝ j✝ -/ simp +contextual [regauge, one_apply, ite_div]
  --> ih : regauge p p T ^ k = regauge p p (T ^ k)  ⊢ regauge p p T ^ (k + 1) = regauge p p (T ^ (k + 1))
  | succ k ih => rw [pow_succ, ih, regauge_mul, pow_succ]
end gauge

def turn (m : ℕ) (i : β × β × β) : β × β × β := (if m < 2 then i.2.1 else i.1, if m < 2 then i.1 else i.2.1, i.2.2)
def lift (m : ℕ) (d : β → ℝ) (M : Matrix (β × β) (β × β) ℝ) := (diagonal d ⊗ₖ Mᵀ).submatrix id (turn m)
@[simp] theorem turn_turn (i : β × β × β) : turn m (turn m i) = i := by unfold turn; /-> ⊢ (if m < 2 then (if m < 2 then i.2.1 else i.1, if m < 2 then i.1 else i.2.1, i.2.2).2.1 else (if m < 2 then i.2.1 else i.1, if m < 2 then i.1 else i.2.1, i.2.2).1, if m < 2 then (if m < 2 then i.2.1 else i.1, if m < 2 then i.1 else i.2.1, i.2.2).1 else (if m < 2 then i.2.1 else i.1, if m < 2 then i.1 else i.2.1, i.2.2).2.1, (if m < 2 then i.2.1 else i.1, if m < 2 then i.1 else i.2.1, i.2.2).2.2) = i -/ split <;> rfl
theorem turn_bij : (turn (β := β) m).Bijective := Function.Involutive.bijective turn_turn
theorem dot_turn (u v : β × β × β → ℝ) : u ⬝ᵥ v ∘ turn m = u ∘ turn m ⬝ᵥ v := ((turn_bij (m := m)).sum_comp _).symm.trans (by simp [dotProduct])
theorem lift_mulVec (d M v) (i : β × β × β) : (lift m d M *ᵥ v) i = d i.1 * ∑ e, v (turn m (i.1, e)) * M e i.2 :=
  (dotProduct_comm ..).trans <| (dot_turn v ((diagonal d ⊗ₖ Mᵀ) i)).trans <| by
    --> ⊢ v ∘ turn m ⬝ᵥ kroneckerMap (fun x1 x2 => x1 * x2) (diagonal d) Mᵀ i = d i.1 * ∑ e, v (turn m (i.1, e)) * M e i.2
    rw [dotProduct, Fintype.sum_prod_type]; /-> ⊢ ∑ x, ∑ y, (v ∘ turn m) (x, y) * kroneckerMap (fun x1 x2 => x1 * x2) (diagonal d) Mᵀ i (x, y) = … -/ simp [diagonal_apply, Finset.mul_sum, mul_left_comm]
theorem vecMul_lift (d M) (v : β × β × β → ℝ) : v ᵥ* lift m d M = (fun i => ∑ e, d i.1 * v (i.1, e) * M i.2 e) ∘ turn m := by
  ext; rw [vecMul, dotProduct, Fintype.sum_prod_type]; /-> x✝ : β × β × β  ⊢ ∑ x, ∑ y, v (x, y) * lift m d M (x, y) x✝ = ((fun i => ∑ e, d i.1 * v (i.1, e) * M i.2 e) ∘ turn m) x✝ -/ simp [lift, diagonal_apply, mul_assoc, mul_left_comm]
abbrev map3 (f : β → α) := Prod.map f (Prod.map f f)
theorem map_turn (f : β → α) (i a) : map3 f (turn m i) = turn m a ↔ map3 f i = a := by unfold turn; /-> ⊢ map3 f (if m < 2 then i.2.1 else i.1, if m < 2 then i.1 else i.2.1, i.2.2) = (if m < 2 then a.2.1 else a.1, if m < 2 then a.1 else a.2.1, a.2.2) ↔ map3 f i = a -/ split <;> simp [Prod.ext_iff, and_left_comm]
theorem vLe_turn {f : β → α} {v y} (h : VLe (map3 f) v y) : VLe (map3 f) (v ∘ turn m) (y ∘ turn m) := fun a =>
  le_of_eq_of_le (congrArg (√·) (((Equiv.ofBijective _ turn_bij).subtypeEquiv (q := (map3 f · = turn m a)) (map_turn f · a |>.symm)).sum_comp (v · ^ 2))) (h _)
theorem blkLe_lift {f : β → α} {d M N} {e : α → ℝ} (he : ∀ a, 0 ≤ e a) (hd : ∀ i, |d i| ≤ e (f i)) (h : BlkLe 0 (Prod.map f f) (Prod.map f f) M N) :
    BlkLe 0 (map3 f) (map3 f) (lift m d M) (lift m e N) := fun a b => by
  --> ⊢ sch 0 (blk (fun x => map3 f x = a) (fun x => map3 f x = b) (lift m d M)) ≤ lift m e N a b
  refine (sch_congr (.refl _) (.ofBijective _ (turn_bij (m := m))) fun i j => ?_).trans_le
    (BlkLe.kron (f := f) (g := f) (X := diagonal d) (M := diagonal e) (fun a b => ?_) h.transpose a (turn m b))
  --> i j : β × β × β
  --> ⊢ blk (fun x => map3 f x = a) (fun x => map3 f x = b) (lift m d M) i j = blk (fun x => Prod.map f (Prod.map f f) x = a) (fun x => Prod.map f (Prod.map f f) x = turn m b) (kroneckerMap (fun x1 x2 => x1 * x2) (diagonal d) Mᵀ) ((Equiv.refl (β × β × β)) i) ((Equiv.ofBijective (turn m) ⋯) j)
  · rw [blk_apply, blk_apply]; /-> ⊢ (if map3 f i = a ∧ map3 f j = b then lift m d M i j else 0) = if Prod.map f (Prod.map f f) ((Equiv.refl (β × β × β)) i) = a ∧ Prod.map f (Prod.map f f) ((Equiv.ofBijective (turn m) ⋯) j) = turn m b then kroneckerMap (fun x1 x2 => x1 * x2) (diagonal d) Mᵀ ((Equiv.refl (β × β × β)) i) ((Equiv.ofBijective (turn m) ⋯) j) else 0 -/ exact if_congr (and_congr_right' (map_turn ..).symm) rfl rfl
  --> a b : α  ⊢ sch 0 (blk (fun x => f x = a) (fun x => f x = b) (diagonal d)) ≤ diagonal e a b
  rw [diagonal_apply]; split
  --> h✝ : a = b  ⊢ sch 0 (blk (fun x => f x = a) (fun x => f x = b) (diagonal d)) ≤ e a
  · exact le_of_eq_of_le (congrArg _ (by ext; simp only [blk_apply, diagonal_apply]; /-> i✝ j✝ : β  ⊢ (if f i✝ = a ∧ f j✝ = b then if i✝ = j✝ then d i✝ else 0 else 0) = if i✝ = j✝ then if f i✝ = a then d i✝ else 0 else 0 -/ grind))
      (op_diagonal_le (d := fun i => if f i = a then d i else 0) (he a) (by grind))
  --> h✝ : ¬a = b  ⊢ sch 0 (blk (fun x => f x = a) (fun x => f x = b) (diagonal d)) ≤ 0
  · rw [blk_eq_zero fun _ _ _ _ => diagonal_apply_ne _ (by grind), sch_zero]

theorem blk_le_mask (t : ℕ) (X : Matrix n n ℝ) {P Q : n → Prop} {u v u' v' : n → ℝ} (hu : ∀ i, P i → u i = u' i) (hv : ∀ i, Q i → v i = v' i) :
    sch t (blk P Q (diagonal u * X * diagonal v)) ≤ sch t (diagonal u' * X * diagonal v') := by
  classical exact le_of_eq_of_le (congrArg _ (by ext; simp +contextual [blk_apply, hu, hv])) (sch_blk_le t P Q _)

abbrev Lab := Fin (lnN + 1)
def lab (i : Ix) : Lab := ⟨lnLab (min i.id 65534), by rw [lnLab]; /-> ⊢ min (∑ c ∈ range (lnN + 1), if spanLo (lnSpan c) ≤ min i.id 65534 ∧ min i.id 65534 < spanHi (lnSpan c) then c else 0) lnN < lnN + 1 -/ omega⟩
def tab (t : ℕ → ℕ → ℕ → ℝ) (a : Lab × Lab × Lab) := t a.1 a.2.1 a.2.2
def wt (m j : ℕ) (i : Ix × Ix × Ix) : ℝˣ :=
  .mk0 (tpW (lnWt (lnKey m j 0)) i.1 * (tpW (lnWt (lnKey m j 1)) i.2.1 * tpW (lnWt (lnKey m j 2)) i.2.2)) (by simp [tpW])
theorem wt_val (i) : (wt m j i : ℝ) = tpW (lnWt (lnKey m j 0)) i.1 * (tpW (lnWt (lnKey m j 1)) i.2.1 * tpW (lnWt (lnKey m j 2)) i.2.2) := rfl
def bound (m j : ℕ) := lift m (fun g : Lab => if m = 2 ∧ g ≠ 0 then 0 else 1) (of fun e a : Lab × Lab => lnM m j e.1 e.2 a.1 a.2)

@[simp] theorem src_src : lnSrc (lnSrc m) = m := by unfold lnSrc; /-> ⊢ (if (if m < 2 then 1 - m else m) < 2 then 1 - if m < 2 then 1 - m else m else if m < 2 then 1 - m else m) = m -/ grind
theorem src_lt (hm : m < 3) : lnSrc m < 3 := by unfold lnSrc; /-> ⊢ (if m < 2 then 1 - m else m) < 3 -/ grind
theorem wt_src : wt (lnSrc m) j = wt m j ∘ turn m := by
  have : lnSrc m / 2 = m / 2 := by unfold lnSrc; /-> ⊢ (if m < 2 then 1 - m else m) / 2 = m / 2 -/ grind
  ext; by_cases h : m < 2 <;> simp [wt, turn, lnKey, this, h]
  --> x✝ : Ix × Ix × Ix;  h : m < 2
  --> ⊢ tpW (lnWt m) x✝.1 * (tpW (lnWt (lnSrc m)) x✝.2.1 * tpW (lnWt (3 + 2 * (m / 2) + j)) x✝.2.2) = tpW (lnWt (lnSrc m)) x✝.2.1 * (tpW (lnWt m) x✝.1 * tpW (lnWt (3 + 2 * (m / 2) + j)) x✝.2.2)
  exacts [mul_left_comm .., by simp [lnSrc, h]]
theorem bound_vec (t : ℕ) : bound m j *ᵥ tab (lnVec (lnSrc m) t) = tab (lnMul m j t) := by
  ext; /-> x✝ : Lab × Lab × Lab  ⊢ (bound m j *ᵥ tab (lnVec (lnSrc m) t)) x✝ = tab (lnMul m j t) x✝ -/ simp [bound, lift_mulVec, tab, lnMul, turn, lnTurn, sum_range, Fintype.sum_prod_type, apply_ite Fin.val]

class Ctx extends Tp.Legs where
  top : TopOK
  h : Facts.Line
  o : Ix
  vac : ∀ i, min i.id 65534 = clsStart 0 ↔ i = o
variable [C : Ctx]
open Ctx (o)

theorem lab_spec (i : Ix) : InT (lnSpan (lab i)) i ∧ (lab i = 0 ↔ i = o) := by
  obtain ⟨a, b, c⟩ := C.h.lab (min i.id 65534) (by omega)
  --> a : spanLo (lnSpan (lnLab (min i.id 65534))) ≤ min i.id 65534
  --> b : min i.id 65534 < spanHi (lnSpan (lnLab (min i.id 65534)))
  --> c : min (lnLab (min i.id 65534)) 1 = if min i.id 65534 = clsStart 0 then 0 else 1
  refine ⟨⟨a, b⟩, ?_⟩; rw [← C.vac, lab, Fin.mk_eq_zero]; /-> ⊢ lnLab (min i.id 65534) = 0 ↔ min i.id 65534 = clsStart 0 -/ split at c <;> omega
@[simp] theorem lab_vac : lab o = 0 := (lab_spec _).2.2 rfl
theorem lab_inj (i) : map3 lab i = map3 lab (o, o, o) → i = (o, o, o) := by simp +contextual [Prod.ext_iff, lab_spec]
theorem wt_vac (hm : m < 3) : wt m 1 (o, o, o) = 1 := by
  have (g : ℕ) := C.h.vac.2.2.1 (lnKey m 1 g) (by unfold lnKey lnSrc; /-> g : ℕ  ⊢ (if g = 0 then if m < 2 then 1 - m else m else if g = 1 then m else 3 + 2 * (m / 2) + 1) < 7 -/ grind)
  --> this : ∀ (g : ℕ), tpLog (lnWt (lnKey m 1 g)) (tpPiece (clsStart 0)) = 4096
  simp [wt, tpW, (C.vac o).2, this]
theorem in_vac (i : Ix) : InT (span (clsStart 0) (clsStart 0 + 1)) i ↔ i = o := by rw [InT, inSpan_span, ← C.vac]; /-> ⊢ clsStart 0 ≤ min i.id 65534 ∧ min i.id 65534 < clsStart 0 + 1 ∧ min i.id 65534 < 65535 ↔ min i.id 65534 = clsStart 0 -/ omega

def vc (x : ℕ) := vec3 (tden3 x)
def pass (m : ℕ) (i : Ix) : ℝ := if m = 2 → i = o then 1 else 0
def raw (m : ℕ) := lift m (pass m) (tden (lnPair m))
def op (m j : ℕ) := regauge (wt m j) (wt (lnSrc m) 1) (raw m)
def mid (m j : ℕ) := MM (lnMask m 0 1 1 65535) (lnMask m 0 1 2 65535) * tden (lnPair m) * MM (lnMask m 1 j 1 65535) (lnMask m 1 j 2 65535)
def cutAt (m : ℕ) : Cut (Ix × Ix × Ix) (Lab × Lab × Lab) :=
  ⟨(wt m 1)⁻¹ • vc (mpY m 0), wt m 1 • vc (mpZ m 1), tab (lnNrm (mpY m 0) m 0 1), tab (lnNrm (mpZ m 1) m 1 1), tab (lnVec m 0), tab (lnVec m 1)⟩

theorem op_eq : op m j = lift m (pass m) (mid m j) := by
  ext; simp +contextual [op, regauge, raw, lift, mid, wt_src, diagonal_apply, ite_div]
  --> i✝ j✝ : Ix × Ix × Ix
  --> ⊢ (if i✝.1 = (turn m j✝).1 then ↑(wt m j i✝) * (pass m (turn m j✝).1 * tden (lnPair m) (turn m j✝).2 i✝.2) / ↑(wt m 1 (turn m j✝)) else 0) = if i✝.1 = (turn m j✝).1 then pass m (turn m j✝).1 * (tpM (lnMask m 1 j 1 65535) i✝.2.1 * tpM (lnMask m 1 j 2 65535) i✝.2.2 * (tden (lnPair m) (turn m j✝).2 i✝.2 * (tpM (lnMask m 0 1 1 65535) (turn m j✝).2.1 * tpM (lnMask m 0 1 2 65535) (turn m j✝).2.2))) else 0
  simp [wt, lnMask, lnKey]; split; swap; /-> h✝ : ¬i✝.1 = (turn m j✝).1  ⊢ 0 = 0 -/ rfl
  --> h✝ : i✝.1 = (turn m j✝).1  ⊢ (long)
  next h => rw [h]; /-> h : i✝.1 = (turn m j✝).1  ⊢ (long) -/ field_simp [(tpW_pos ..).ne']
theorem op_le : BlkLe 0 (map3 lab) (map3 lab) (op m j) (bound m j) := by
  refine op_eq ▸ blkLe_lift (fun _ => by positivity) (fun i => by simp only [pass, ne_eq, lab_spec]; grind) fun e a => ?_
  --> e a : Lab × Lab
  --> ⊢ sch 0 (blk (fun x => Prod.map lab lab x = e) (fun x => Prod.map lab lab x = a) (mid m j)) ≤ of (fun e a => lnM m j ↑e.1 ↑e.2 ↑a.1 ↑a.2) e a
  grw [of_apply, lnM, lnOp, ← C.top _, Trunc.sn_0]
  --> ⊢ … ≤ sch 0 (MM (lnMask m 0 1 1 (lnSpan ↑e.1)) (lnMask m 0 1 2 (lnSpan ↑e.2)) * tden (lnPair m) * MM (lnMask m 1 j 1 (lnSpan ↑a.1)) (lnMask m 1 j 2 (lnSpan ↑a.2)))
  apply blk_le_mask <;> rintro i rfl <;> simp [lnMask, lab_spec]
theorem hs_le (m : ℕ) : sch 2 (mid m 1) ≤ lnHS m := by grw [lnHS, lnOp, ← C.top _, Trunc.sn_12, mid]
theorem vc_le (x m d j : ℕ) : VLe (map3 lab) ((if d = 0 then (wt m j)⁻¹ else wt m j) • vc x) (tab (lnNrm x m d j)) := by
  generalize e : ite (d = 0) _ (wt m j) • vc x = v
  --> v : Ix × Ix × Ix → ℝ;  e : (if d = 0 then (wt m j)⁻¹ else wt m j) • vc x = v
  --> ⊢ VLe (map3 lab) v (tab (lnNrm x m d j))
  refine (vLe_iff (X := of fun a b => v (a, b)) (M := of fun a b => tab _ (a, b))).2 fun g a => ?_
  --> g : Lab;  a : Lab × Lab
  --> ⊢ sch 2 (blk (fun x => lab x = g) (fun x => Prod.map lab lab x = a) (of fun a b => v (a, b))) ≤ of (fun a b => tab (lnNrm x m d j) (a, b)) g a
  grw [← e, of_apply, tab, lnNrm, ← C.top.le3, Trunc.sn_12, ← sch_blk_le 2 (lab · = g) (Prod.map lab lab · = a) (_ * _)]
  --> ⊢ sch 2 (blk (fun x => lab x = g) (fun x => Prod.map lab lab x = a) (of fun a b => ((if d = 0 then (wt m j)⁻¹ else wt m j) • vc x) (a, b))) ≤ sch 2 (blk (fun x => lab x = g) (fun x => Prod.map lab lab x = a) (diagonal (tpM (lnMask m d j 0 (lnSpan ↑(g, a).1))) * tden3 x * MM (lnMask m d j 1 (lnSpan ↑(g, a).2.1)) (lnMask m d j 2 (lnSpan ↑(g, a).2.2))))
  refine (congrArg _ (Matrix.ext fun i k => ?_)).le
  --> i : Ix;  k : Ix × Ix
  --> ⊢ blk (fun x => lab x = g) (fun x => Prod.map lab lab x = a) … i k = blk (fun x => lab x = g) (fun x => Prod.map lab lab x = a) … i k
  rw [blk_apply, blk_apply]; refine ite_congr rfl ?_ fun _ => rfl
  --> ⊢ lab i = g ∧ Prod.map lab lab k = a → of (fun a b => …) i k = … i k
  rintro ⟨rfl, rfl⟩; /-> ⊢ … = (diagonal (tpM (lnMask m d j 0 (lnSpan ↑(lab i, Prod.map lab lab k).1))) * tden3 x * MM (lnMask m d j 1 (lnSpan ↑(lab i, Prod.map lab lab k).2.1)) (lnMask m d j 2 (lnSpan ↑(lab i, Prod.map lab lab k).2.2))) i k -/ by_cases h : d = 0 <;> simp [h, lnMask, lab_spec, wt_val, vc, vec3, Units.smul_def] <;> ring

theorem vc_turn : vc (if m < 2 then swap01 x else x) = vc x ∘ turn m := by ext; unfold turn; split; /-> x✝ : Ix × Ix × Ix;  h✝ : m < 2  ⊢ vc (swap01 x) x✝ = (vc x ∘ fun i => (i.2.1, i.1, i.2.2)) x✝ -/ exacts [tden3_swap01 .., rfl]
theorem vc_Z (d : ℕ) : vc (mpZ m d) = vc (mpY (lnSrc m) d) ∘ turn m := by rw [← vc_turn, mpZ, lnSrc]; /-> ⊢ vc (if m < 2 then swap01 (mpY (1 - m) d) else mpY m d) = vc (if m < 2 then swap01 (mpY (if m < 2 then 1 - m else m) d) else mpY (if m < 2 then 1 - m else m) d) -/ split <;> rfl
theorem turn_src : turn (β := Ix) (lnSrc m) = turn m := by unfold turn; /-> ⊢ (fun i => (if lnSrc m < 2 then i.2.1 else i.1, if lnSrc m < 2 then i.1 else i.2.1, i.2.2)) = fun i => (if m < 2 then i.2.1 else i.1, if m < 2 then i.1 else i.2.1, i.2.2) -/ congr! 3 <;> unfold lnSrc <;> grind
theorem vc_res (d : ℕ) : vc (lnRes m d) = vc (mpStep m d) - vc (mpZ m d) := by rw [lnRes, vc, tden3_sub]; /-> ⊢ vec3 (tden3 (mpStep m d) - tden3 (mpZ m d)) = vc (mpStep m d) - vc (mpZ m d) -/ rfl
theorem vc_dot (y : ℕ) : tden0 (tpDot x y) = vc x ⬝ᵥ vc y := by rw [tden0_dot, dotProduct, Fintype.sum_prod_type]; /-> ⊢ ∑ a, ∑ r, tden3 x a r * tden3 y a r = ∑ x_1, ∑ y_1, vc x (x_1, y_1) * vc y (x_1, y_1) -/ rfl
theorem dot_env : tden0 (if m < 2 then tpDot (lnEnv m) (mpA (1 - m)) else tpDot (mpY m 1) (mpStep m 0)) = tden0 (tpDot (mpY m 1) (mpStep m 0)) := by
  split; swap; /-> h✝ : ¬m < 2  ⊢ tden0 (tpDot (mpY m 1) (mpStep m 0)) = tden0 (tpDot (mpY m 1) (mpStep m 0)) -/ rfl
  --> h✝ : m < 2  ⊢ tden0 (tpDot (lnEnv m) (mpA (1 - m))) = tden0 (tpDot (mpY m 1) (mpStep m 0))
  simp [*, lnEnv, mpStep, mpFlip, mul_apply, pairM, Matrix.sum_apply, slice]
  --> ⊢ ∑ x, ∑ x_1, (∑ x_2, tden3 (mpF (m % 2)) x x_2 * ∑ c, tden3 (mpY m 1) c (x_2.1, x_1.1) * tden3 (mpY m 0) c (x_2.2, x_1.2)) * tden3 (mpA (1 - m)) x x_1 = ∑ x, ∑ x_1, tden3 (mpY m 1) x x_1 * ∑ x_2, tden3 (mpY m 0) x x_2 * ∑ c, tden3 (mpF (m % 2)) c (x_1.1, x_2.1) * tden3 (mpA (1 - m)) c (x_1.2, x_2.2)
  simp only [Finset.mul_sum, Finset.sum_mul, ← Fintype.sum_prod_type']
  --> ⊢ ∑ x, tden3 (mpF (m % 2)) x.1 x.2.2.1 * (tden3 (mpY m 1) x.2.2.2 (x.2.2.1.1, x.2.1.1) * tden3 (mpY m 0) x.2.2.2 (x.2.2.1.2, x.2.1.2)) * tden3 (mpA (1 - m)) x.1 x.2.1 = ∑ x, tden3 (mpY m 1) x.1 x.2.1 * (tden3 (mpY m 0) x.1 x.2.2.1 * (tden3 (mpF (m % 2)) x.2.2.2 (x.2.1.1, x.2.2.1.1) * tden3 (mpA (1 - m)) x.2.2.2 (x.2.1.2, x.2.2.1.2)))
  refine Fintype.sum_bijective (fun (i, (b, c), (a, e), g) => (g, (a, b), (e, c), i)) ?_ _ _ ?_
  --> ⊢ Function.Bijective fun x => match x with | (i, (b, c), (a, e), g) => (g, (a, b), (e, c), i)
  · refine Finite.injective_iff_bijective.1 ?_; /-> ⊢ Function.Injective fun x => match x with | (i, (b, c), (a, e), g) => (g, (a, b), (e, c), i) -/ simp +contextual [Function.Injective]
  rintro ⟨i, ⟨b, c⟩, ⟨a, e⟩, g⟩; /-> i b c g a e : Ix  ⊢ (long) -/ ring
theorem pass_Y (d g e) : pass m g * tden3 (mpY m (min d 1)) g e = tden3 (mpY m (min d 1)) g e := by
  by_cases h : m = 2
  --> h : m = 2
  · rw [h, ← C.h.vac.2.2.2 (min d 1) (by omega)]; /-> ⊢ pass 2 g * tden3 (cut (mpY 2 (min d 1)) 0 (span (clsStart 0) (clsStart 0 + 1))) g e = tden3 (cut (mpY 2 (min d 1)) 0 (span (clsStart 0) (clsStart 0 + 1))) g e -/ simp +contextual [pass, tden3, in_vac]
  --> h : ¬m = 2
  · simp [pass, h]
theorem raw_Z : raw m *ᵥ vc (mpZ (lnSrc m) 1) = vc (mpStep m 1) := by
  ext ⟨g, a, b⟩; rw [raw, lift_mulVec, vc_Z, turn_src, Finset.mul_sum]
  --> g a b : Ix
  --> ⊢ ∑ i, pass m (g, a, b).1 * ((vc (mpY (lnSrc (lnSrc m)) 1) ∘ turn m) (turn m ((g, a, b).1, i)) * tden (lnPair m) i (g, a, b).2) = vc (mpStep m 1) (g, a, b)
  simp [vc, vec3, mpStep, mul_apply, ← mul_assoc, mpFlip, lnPair]
  --> ⊢ ∑ x, pass m g * tden3 (mpY m 1) g x * pairM (tden3 (mpF (m % 2))) (tden3 (if m ≤ 1 then mpA (1 - m) else mpF 1)) x (a, b) = ∑ j, tden3 (mpY m 1) g j * pairM (tden3 (swap12 (mpF (m % 2)))) (tden3 (if m ≤ 1 then mpA (1 - m) else swap12 (mpF 1))) (a, b) j
  congr! 2; /-> x✝ : Ix × Ix;  a✝ : x✝ ∈ univ  ⊢ pass m g * tden3 (mpY m 1) g x✝ = tden3 (mpY m 1) g x✝ -/ exact pass_Y 1 ..
  --> x✝ : Ix × Ix;  a✝ : x✝ ∈ univ
  --> ⊢ pairM (tden3 (mpF (m % 2))) … x✝ (a, b) = pairM (tden3 (swap12 (mpF (m % 2)))) … (a, b) x✝
  have (s : ℕ) (x b c : Ix) : tden3 (mpA s) x (b, c) = tden3 (mpA s) x (c, b) := by rw [mpA]; /-> ⊢ tden3 (if s = 0 then scale thMuIx (tpV 0) else tpV 1) x (b, c) = tden3 (if s = 0 then scale thMuIx (tpV 0) else tpV 1) x (c, b) -/ split <;> simp [(sym3_vertex _ x b c).2]
  split <;> simp [pairM, Matrix.sum_apply, slice, this _ _ b]
theorem res_right : op m 1 *ᵥ (cutAt (lnSrc m)).h - (cutAt m).h = wt m 1 • vc (lnRes m 1) := by simp [op, cutAt, regauge_mulVec, raw_Z, vc_res, smul_sub]
theorem res_left : (cutAt m).g ᵥ* op m 1 - (cutAt (lnSrc m)).g = (wt (lnSrc m) 1)⁻¹ • vc (lnRes m 0) ∘ turn m := by
  simp only [op, cutAt, vecMul_regauge, ← smul_sub, raw, vecMul_lift, vc_res, vc_Z]
  --> ⊢ (wt (lnSrc m) 1)⁻¹ • ((fun i => ∑ e, pass m i.1 * vc (mpY m 0) (i.1, e) * tden (lnPair m) i.2 e) ∘ turn m - vc (mpY (lnSrc m) 0)) = (wt (lnSrc m) 1)⁻¹ • (vc (mpStep m 0) - vc (mpY (lnSrc m) 0) ∘ turn m) ∘ turn m
  have := pass_Y (m := m) 0; simp only [Nat.zero_min] at this
  --> this : ∀ (g : Ix) (e : Ix × Ix), pass m g * tden3 (mpY m 0) g e = tden3 (mpY m 0) g e
  congr 1; ext; /-> x✝ : Ix × Ix × Ix  ⊢ … x✝ = (… ∘ turn m) x✝ -/ simp [vc, vec3, this, mpStep, mul_apply, mpFlip, lnPair]

theorem unit_le (x : ℕ) : 1 - lnUnit x ≤ |vc x (o, o, o)| := by
  grw [lnUnit, ← C.top.le0]
  --> ⊢ 1 - |tden0 (Numerics.sub (tpDot (cut3 x (span (clsStart 0) (clsStart 0 + 1)) (span (clsStart 0) (clsStart 0 + 1)) (span (clsStart 0) (clsStart 0 + 1))) x) (ident 1))| ≤ |vc x (o, o, o)|
  simp [tden3_cut3, blk_apply, in_vac, Fintype.sum_prod_type, ite_and, vc, vec3]
  --> ⊢ 1 ≤ |tden3 x o (o, o)| + |tden3 x o (o, o) * tden3 x o (o, o) - 1|
  generalize tden3 x o (o, o) = a
  --> a : ℝ  ⊢ 1 ≤ |a| + |a * a - 1|
  nlinarith [abs_mul_abs_self a, abs_nonneg a, neg_le_abs (a * a - 1), abs_nonneg (a * a - 1)]

theorem overlap_eq : (cutAt m).overlap (map3 lab (o, o, o)) lnLow = lnOverlap m := by
  simp [Cut.overlap, cutAt, tab, lnOverlap, lnFull, sum_range, Fintype.sum_prod_type]
theorem ne_vac {a} (h : a ≠ map3 lab (o, o, o)) : ¬(a.1.1 = 0 ∧ a.2.1.1 = 0 ∧ a.2.2.1 = 0) := by simpa [Prod.ext_iff] using h
theorem cut_ok (hm : m < 3) : (cutAt m).OK (map3 lab) (o, o, o) lnLow := by
  obtain ⟨a, b⟩ := C.h.par.2.2 m hm
  --> a : lnLow ≤ 1 - lnUnit (mpY m 0);  b : lnLow ≤ 1 - lnUnit (mpZ m 1)
  grw [unit_le] at a b
  --> a : lnLow ≤ |vc (mpY m 0) (o, o, o)|;  b : lnLow ≤ |vc (mpZ m 1) (o, o, o)|
  refine ⟨vc_le _ m 0 1, vc_le _ m 1 1, ?_, ?_, fun _ => ?_, ?_, fun a ha => ((C.h.half m hm _ a.1.2 _ a.2.1.2 _ a.2.2.2).resolve_left (ne_vac ha)).1,
    overlap_eq ▸ (C.h.cut m hm).1⟩ <;> simp [cutAt, wt_vac hm, a, b, tab, lnVec]

theorem second {d} (hd : VLe (map3 lab) d (tab (lnVec (lnSrc (lnSrc m)) 0))) :
    |op (lnSrc m) 1 *ᵥ ((cutAt (lnSrc (lnSrc m))).h + d) ⬝ᵥ (wt (lnSrc m) 1)⁻¹ • vc (lnRes m 0) ∘ turn m| ≤ lnFirst m + lnSecond m + lnThird m := by
  grw [mulVec_add, add_dotProduct, abs_add_le]
  --> ⊢ |op (lnSrc m) 1 *ᵥ (cutAt (lnSrc (lnSrc m))).h ⬝ᵥ …| + |op (lnSrc m) 1 *ᵥ d ⬝ᵥ (wt (lnSrc m) 1)⁻¹ • vc (lnRes m 0) ∘ turn m| ≤ lnFirst m + lnSecond m + lnThird m
  refine add_le_add ?_ (le_of_eq_of_le (congrArg _ ?_) (((vLe_turn (m := m) (hd.mulVec (op_le (m := lnSrc m) (j := 0)))).dot (vc_le (lnRes m 0) m 0 0)).trans_eq ?_))
  --> ⊢ … ≤ lnFirst m + lnSecond m
  · grw [lnFirst, lnSecond, ← C.top.le0, ← C.top.le0, ← abs_add_le]
    --> ⊢ … ≤ |tden0 (Numerics.sub (if m < 2 then tpDot (lnEnv m) (mpA (1 - m)) else tpDot (mpY m 1) (mpStep m 0)) (tpDot (mpY m 1) (mpZ m 0))) + tden0 (tpDot (if m < 2 then swap01 (lnRes (lnSrc m) 1) else lnRes (lnSrc m) 1) (lnRes m 0))|
    simp only [op, cutAt, regauge_mulVec, inv_smul_smul, raw_Z, dot_units, tden0_sub, dot_env, vc_dot, ← dotProduct_sub, ← vc_res, vc_turn, dot_turn, ← add_dotProduct]
    --> ⊢ |vc (mpStep (lnSrc m) 1) ∘ turn m ⬝ᵥ vc (lnRes m 0)| ≤ |(vc (mpY m 1) + vc (lnRes (lnSrc m) 1) ∘ turn m) ⬝ᵥ vc (lnRes m 0)|
    apply le_of_eq; congr 2; ext; /-> x✝ : Ix × Ix × Ix  ⊢ (vc (mpStep (lnSrc m) 1) ∘ turn m) x✝ = (vc (mpY m 1) + vc (lnRes (lnSrc m) 1) ∘ turn m) x✝ -/ simp [vc_res, vc_Z, turn_src]
  --> ⊢ … = (op (lnSrc m) 0 *ᵥ d) ∘ turn m ⬝ᵥ (if 0 = 0 then (wt m 0)⁻¹ else wt m 0) • vc (lnRes m 0)
  · simp only [op, regauge_mulVec, ← dot_turn, if_true]
    --> ⊢ wt (lnSrc m) 1 • raw (lnSrc m) *ᵥ (wt (lnSrc (lnSrc m)) 1)⁻¹ • d ⬝ᵥ … = wt (lnSrc m) 0 • raw (lnSrc m) *ᵥ (wt (lnSrc (lnSrc m)) 1)⁻¹ • d ⬝ᵥ ((wt m 0)⁻¹ • vc (lnRes m 0)) ∘ turn m
    rw [dot_units, ← dot_units (wt (lnSrc m) 0), wt_src (m := m) (j := 0)]; /-> ⊢ wt m 0 ∘ turn m • … ⬝ᵥ (wt m 0 ∘ turn m)⁻¹ • vc (lnRes m 0) ∘ turn m = wt m 0 ∘ turn m • … ⬝ᵥ … -/ rfl
  --> ⊢ (bound (lnSrc m) 0 *ᵥ tab (lnVec (lnSrc (lnSrc m)) 0)) ∘ turn m ⬝ᵥ tab (lnNrm (lnRes m 0) m 0 0) = lnThird m
  · rw [bound_vec]; /-> ⊢ tab (lnMul (lnSrc m) 0 0) ∘ turn m ⬝ᵥ tab (lnNrm (lnRes m 0) m 0 0) = lnThird m -/ simp [dotProduct, tab, lnThird, turn, lnTurn, sum_range, Fintype.sum_prod_type, apply_ite Fin.val]

theorem steps (ι : β → ℕ) (ot : β → β) (k : Fin 2) (h : ∀ s, ι (ot s) = lnSrc (ι s) ∧ ι s < 3 ∧ ι s / 2 = k) :
    ∃ χ : β → _ → ℝ, ∀ s, (χ s (o, o, o) ≠ 0 ∧ l2 (χ s) / |χ s (o, o, o)| ≤ l2 ((cutAt (ι s)).H + (cutAt (ι s)).y) / lnLow) ∧
      Step (map3 lab) (o, o, o) (lnQ k) (1 + lnStep (ι s)) (op (ι s) 1) (χ (ot s)) (χ s) (cutAt (ι (ot s))).w (cutAt (ι s)).w := by
  choose h l q using h
  --> h : ∀ (s : β), ι (ot s) = lnSrc (ι s);  l : ∀ (s : β), ι s < 3;  q : ∀ (s : β), ι s / 2 = ↑k
  refine exists_steps (P := (cutAt <| ι ·)) (c := (lnShift <| ι ·)) (z := fun s => tab (lnNrm (lnRes (ι s) 1) (ι s) 1 1)) lab_inj (C.h.par.2.1 k k.2) C.h.par.1
    (cut_ok <| l ·) (fun _ => op_le) ?_ ?_ ?_ ?_ <;> intro s <;> simp only [h]
  --> s : β
  --> ⊢ VLe (map3 lab) (op (ι s) 1 *ᵥ (cutAt (lnSrc (ι s))).h - (cutAt (ι s)).h) (tab (lnNrm (lnRes (ι s) 1) (ι s) 1 1))
  · exact res_right ▸ vc_le _ _ 1 1
  --> s : β
  --> ⊢ lnShift (ι s) = (tab (lnNrm (lnRes (ι s) 1) (ι s) 1 1) + bound (ι s) 1 *ᵥ (cutAt (lnSrc (ι s))).y) (map3 lab (o, o, o)) / lnLow
  · simp [cutAt, bound_vec, lnShift, lnNext, tab]
  --> s : β  ⊢ (long)
  · intro a ha
    --> a : Lab × Lab × Lab;  ha : a ≠ map3 lab (o, o, o)
    --> ⊢ (tab (lnNrm (lnRes (ι s) 1) (ι s) 1 1) + bound (ι s) 1 *ᵥ (cutAt (lnSrc (ι s))).y) a + lnShift (ι s) * ((cutAt (ι s)).H a + (cutAt (ι s)).y a) ≤ (cutAt (ι s)).y a ∧ (bound (ι s) 1 *ᵥ (cutAt (lnSrc (ι s))).w) a + (bound (ι s) 1 *ᵥ (cutAt (lnSrc (ι s))).w) (map3 lab (o, o, o)) / lnLow * ((cutAt (ι s)).H a + (cutAt (ι s)).y a) + lnShift (ι s) * (cutAt (ι s)).w a ≤ lnQ ↑k * (cutAt (ι s)).w a
    simpa [cutAt, bound_vec, lnFull, lnNext, tab, q] using ((C.h.half _ (l s) _ a.1.2 _ a.2.1.2 _ a.2.2.2).resolve_left (ne_vac ha)).2
  --> s : β
  --> ⊢ ∀ (χ d : Ix × Ix × Ix → ℝ) (l : ℝ), VLe (map3 lab) χ ((cutAt (lnSrc (ι s))).H + (cutAt (lnSrc (ι s))).y) → VLe (map3 lab) d (cutAt (lnSrc (lnSrc (ι s)))).y → |l| ≤ lnShift (lnSrc (ι s)) → op (lnSrc (ι s)) 1 *ᵥ ((cutAt (lnSrc (lnSrc (ι s)))).h + d) = (1 + l) • χ → |χ ⬝ᵥ ((cutAt (ι s)).g ᵥ* op (ι s) 1 - (cutAt (lnSrc (ι s))).g)| / (cutAt (lnSrc (ι s))).overlap (map3 lab (o, o, o)) lnLow ≤ lnStep (ι s)
  intro χ d x _ hd hx e
  --> χ d : Ix × Ix × Ix → ℝ;  x : ℝ
  --> a✝ : VLe (map3 lab) χ ((cutAt (lnSrc (ι s))).H + (cutAt (lnSrc (ι s))).y)
  --> hd : VLe (map3 lab) d (cutAt (lnSrc (lnSrc (ι s)))).y;  hx : |x| ≤ lnShift (lnSrc (ι s))
  --> e : op (lnSrc (ι s)) 1 *ᵥ ((cutAt (lnSrc (lnSrc (ι s)))).h + d) = (1 + x) • χ
  obtain ⟨a, b⟩ := C.h.cut _ (src_lt (l s))
  --> a : 0 < lnOverlap (lnSrc (ι s));  b : lnShift (lnSrc (ι s)) < 1
  rw [lnStep, overlap_eq, res_left]; gcongr
  --> ⊢ |χ ⬝ᵥ (wt (lnSrc (ι s)) 1)⁻¹ • vc (lnRes (ι s) 0) ∘ turn (ι s)| ≤ (lnFirst (ι s) + lnSecond (ι s) + lnThird (ι s)) / (1 - lnShift (lnSrc (ι s)))
  grw [le_div_iff₀' (by linarith), ← second hd, e, smul_dotProduct, smul_eq_mul, abs_mul, ← le_abs_self (1 + x), ← neg_le_of_abs_le hx, sub_eq_add_neg]

theorem err_eq (q E S : ℝ) : lnErr m q E S = (cutAt m).err lnLow q E S thW := by simp [lnErr, Cut.err, l2, cutAt, tab, lnFull, sum_range, Fintype.sum_prod_type]

theorem trace_one : |mps (tden3 (mpF 1)) thW ⬝ᵥ mps (tden3 (mpF 0)) thW - 1| ≤ lnOne := by
  obtain ⟨χ, h⟩ := steps (fun _ : Unit => 2) id 1 (by simp [lnSrc])
  --> χ : Unit → Ix × Ix × Ix → ℝ
  --> h : ∀ (s : Unit), (χ s (o, o, o) ≠ 0 ∧ l2 (χ s) / |χ s (o, o, o)| ≤ l2 ((cutAt 2).H + (cutAt 2).y) / lnLow) ∧ Step (map3 lab) (o, o, o) (lnQ ↑1) (1 + lnStep 2) (op 2 1) (χ (id s)) (χ s) (cutAt 2).w (cutAt 2).w
  rw [lnOne, err_eq]
  --> ⊢ … ≤ (cutAt 2).err lnLow (lnQ 1) (1 + lnStep 2) (lnHS 2) thW
  refine le_of_eq_of_le ?_ ((h ()).2.trace (cut_ok (by omega)) lab_inj (h ()).1 ?_ two_le_thW)
  --> ⊢ |mps (tden3 (mpF 1)) thW ⬝ᵥ mps (tden3 (mpF 0)) thW - 1| = |(op 2 1 ^ thW).trace - 1|
  · rw [op, show lnSrc 2 = 2 by simp [lnSrc], trace_regauge, mps_dot, ← cyc_const, ← cyc_const, show raw 2 = diagonal (pass 2) ⊗ₖ (tden (lnPair 2))ᵀ from rfl, cyc_kron]
    --> ⊢ |(cyc fun x => (pairM (tden3 (mpF 0)) (tden3 (mpF 1)))ᵀ) - 1| = |((cyc fun x => diagonal (pass 2)) * cyc fun x => (tden (lnPair 2))ᵀ) - 1|
    simp [cyc_const, diagonal_pow, pass, lnPair, NeZero.ne]
  --> ⊢ sch 2 (op 2 1) ≤ lnHS 2
  · grw [op_eq, ← hs_le]; refine ((sch_kron 2 (diagonal (pass 2)) (mid 2 1)ᵀ).trans ?_).le
    --> ⊢ sch 2 (diagonal (pass 2)) * sch 2 (mid 2 1)ᵀ = sch 2 (mid 2 1)
    simp [hs_eq (diagonal _), diagonal_apply, pass]

theorem trace_two : |mps (tden3 (mpF 1)) thW ⬝ᵥ rowT (tden3 (mpA 0)) (tden3 (mpA 1)) thW *ᵥ mps (tden3 (mpF 0)) thW - 1| ≤ lnTwo := by
  obtain ⟨χ, h⟩ := steps Fin.val (1 - · : Fin 2 → _) 0 (by simp [lnSrc])
  --> χ : Fin 2 → Ix × Ix × Ix → ℝ
  --> h : ∀ (s : Fin 2), (χ s (o, o, o) ≠ 0 ∧ l2 (χ s) / |χ s (o, o, o)| ≤ l2 ((cutAt ↑s).H + (cutAt ↑s).y) / lnLow) ∧ Step (map3 lab) (o, o, o) (lnQ ↑0) (1 + lnStep ↑s) (op (↑s) 1) (χ (1 - s)) (χ s) (cutAt ↑(1 - s)).w (cutAt ↑s).w
  have e {m} (h : m ≠ 2 ∧ m < 2) (M) : lift m (pass m) M = hop M := by ext; /-> i✝ j✝ : Ix × Ix × Ix  ⊢ lift m (pass m) M i✝ j✝ = hop M i✝ j✝ -/ simp [lift, hop, pass, h, turn, swap3, one_apply, diagonal_apply]
  rw [lnTwo, err_eq]
  --> ⊢ … ≤ (cutAt 1).err lnLow (lnQ 0 * lnQ 0) ((1 + lnStep 1) * (1 + lnStep 0)) (lnHS 1 * lnHS 0) thW
  simp only [Fin.forall_fin_two, sub_zero, sub_self, Fin.val_zero, Fin.val_one] at h
  --> h : ((χ 0 (o, o, o) ≠ 0 ∧ l2 (χ 0) / |χ 0 (o, o, o)| ≤ l2 ((cutAt 0).H + (cutAt 0).y) / lnLow) ∧ Step (map3 lab) (o, o, o) (lnQ 0) (1 + lnStep 0) (op 0 1) (χ 1) (χ 0) (cutAt 1).w (cutAt 0).w) ∧ (χ 1 (o, o, o) ≠ 0 ∧ l2 (χ 1) / |χ 1 (o, o, o)| ≤ l2 ((cutAt 1).H + (cutAt 1).y) / lnLow) ∧ Step (map3 lab) (o, o, o) (lnQ 0) (1 + lnStep 1) (op 1 1) (χ 0) (χ 1) (cutAt 0).w (cutAt 1).w
  refine le_of_eq_of_le ?_ ((h.2.2.mul h.1.2).trace (cut_ok (by omega)) lab_inj h.2.1 ?_ two_le_thW)
  --> ⊢ … = |((op 1 1 * op 0 1) ^ thW).trace - 1|
  · simp [op, lnSrc, regauge_mul, trace_regauge, raw, e, mps_rowT, lnPair]
  --> ⊢ sch 2 (op 1 1 * op 0 1) ≤ lnHS 1 * lnHS 0
  · rw [op_eq, op_eq, e (by omega), e (by omega)]
    --> ⊢ sch 2 (hop (mid 1 1) * hop (mid 0 1)) ≤ lnHS 1 * lnHS 0
    exact hs_hop_mul.trans (mul_le_mul (hs_le 1) (hs_le 0) (sch_nonneg ..) ((sch_nonneg ..).trans (hs_le 1)))

omit C in
theorem rayOK [Tp.Legs] (top : TopOK) (h : Facts.Line) :
    RayOK (rowT (tden3 (mpA 0)) (tden3 (mpA 1)) thW) (mps (tden3 (mpF 1)) thW) (mps (tden3 (mpF 0)) thW) lnNorm (1 - lnOne) (lnTwo + lnOne) := by
  obtain ⟨a, b, -⟩ := h.vac
  --> a : clsStart 0 < 65534;  b : spin (clsStart 0) = 0
  have := le_nAll
  --> this : 65536 ≤ nAll
  let _ : Ctx := ⟨top, h, ⟨clsStart 0, 0, by omega, by omega⟩, fun i => by have := i.m_lt; rw [Ix.ext_iff]; /-> i : Ix;  this : i.m < 2 * spin i.id + 1  ⊢ min i.id 65534 = clsStart 0 ↔ i.id = { id := clsStart 0, m := 0, id_lt := ⋯, m_lt := ⋯ }.id ∧ i.m = { id := clsStart 0, m := 0, id_lt := ⋯, m_lt := ⋯ }.m -/ grind⟩
  refine ⟨?_, sub_le_of_abs_sub_le_left trace_one, by grw [abs_sub_le _ 1, trace_two, abs_sub_comm, trace_one]⟩
  --> ⊢ l2 (mps (tden3 (mpF 1)) thW) ≤ lnNorm
  grw [l2_mps_le two_le_thW, lnNorm]; gcongr
  --> ⊢ sch 2 (tden3 (mpF 1)) ≤ tpNrm3 (mpF 1) 12 (tpMask 65535 0) (tpMask 65535 0) (tpMask 65535 0)
  grw [← top.le3]; /-> ⊢ sch 2 (tden3 (mpF 1)) ≤ Trunc.sn 12 (diagonal (tpM (tpMask 65535 0)) * tden3 (mpF 1) * MM (tpMask 65535 0) (tpMask 65535 0)) -/ simp [MM, Trunc.sn_12, funext (tpM_mask 65535 0)]

end
end Kag.Line

end

section -- Top.Mat

/-! A function on `S` as a matrix, given the row `ρ s` and the column `κ s` of each point. -/
namespace Kag.Tp
open Finset Matrix Kronecker Kag.Trunc
noncomputable section
variable {S S' α β γ α' β' : Type} [Fintype S] [Fintype S'] [Fintype α] [Fintype β] [Fintype γ] [Fintype α'] [Fintype β']
  [DecidableEq α] [DecidableEq β] [DecidableEq γ] [DecidableEq α'] [DecidableEq β'] {ρ : S → α} {κ : S → β} {f : S → ℝ} {t p q : ℕ} {a b : ℝ}

def pm (ρ : S → α) (κ : S → β) (f : S → ℝ) : Matrix α β ℝ := ∑ s, single (ρ s) (κ s) (f s)
theorem pm_apply (i : α) (j : β) : pm ρ κ f i j = ∑ s, if ρ s = i ∧ κ s = j then f s else 0 := Matrix.sum_apply ..
theorem pm_tp : (pm ρ κ f)ᵀ = pm κ ρ f := by simp [pm, transpose_sum]
theorem pm_add (g : S → ℝ) : pm ρ κ (f + g) = pm ρ κ f + pm ρ κ g := by simp [pm, single_add, sum_add_distrib]
theorem pm_row (w : α → ℝ) : diagonal w * pm ρ κ f = pm ρ κ fun s => w (ρ s) * f s := by ext; /-> i✝ : α;  j✝ : β  ⊢ (diagonal w * pm ρ κ f) i✝ j✝ = pm ρ κ (fun s => w (ρ s) * f s) i✝ j✝ -/ simp +contextual [pm_apply, Finset.mul_sum]
theorem pm_col (w : β → ℝ) : pm ρ κ f * diagonal w = pm ρ κ fun s => w (κ s) * f s := by ext; /-> i✝ : α;  j✝ : β  ⊢ (pm ρ κ f * diagonal w) i✝ j✝ = pm ρ κ (fun s => w (κ s) * f s) i✝ j✝ -/ simp +contextual [pm_apply, Finset.mul_sum, mul_comm _ (w _)]
theorem pm_gram : (pm ρ κ f)ᵀ * pm ρ κ f = ∑ s, ∑ r, single (κ s) (κ r) (if ρ s = ρ r then f s * f r else 0) := by
  rw [pm_tp, pm, pm, Matrix.sum_mul]; simp only [Matrix.mul_sum]; congr! 2 with s _ r; /-> s : S;  a✝¹ : s ∈ univ;  r : S;  a✝ : r ∈ univ  ⊢ single (κ s) (ρ s) (f s) * single (ρ r) (κ r) (f r) = single (κ s) (κ r) (if ρ s = ρ r then f s * f r else 0) -/ split <;> simp [*]
theorem pm_rows (ρ' : S → α') (h : ∀ s r, f s ≠ 0 → f r ≠ 0 → (ρ s = ρ r ↔ ρ' s = ρ' r)) : sn t (pm ρ κ f) = sn t (pm κ ρ' f) := by
  have : (pm ρ κ f)ᵀ * pm ρ κ f = (pm ρ' κ f)ᵀ * pm ρ' κ f := by
    simp only [pm_gram]; refine sum_congr rfl fun s _ => sum_congr rfl fun r _ => congrArg _ ?_; have := h s r; /-> s : S;  x✝¹ : s ∈ univ;  r : S;  x✝ : r ∈ univ;  this : f s ≠ 0 → f r ≠ 0 → (ρ s = ρ r ↔ ρ' s = ρ' r)  ⊢ (if ρ s = ρ r then f s * f r else 0) = if ρ' s = ρ' r then f s * f r else 0 -/ grind
  rw [← sn_tp t (pm κ ρ' f), pm_tp]; /-> ⊢ sn t (pm ρ κ f) = sn t (pm ρ' κ f) -/ exact (sn_of_gram le_rfl this).antisymm (sn_of_gram le_rfl this.symm)
theorem pm_congr (ρ' : S → α') (κ' : S → β') (h : ∀ s r, f s ≠ 0 → f r ≠ 0 → (ρ s = ρ r ↔ ρ' s = ρ' r) ∧ (κ s = κ r ↔ κ' s = κ' r)) :
    sn t (pm ρ κ f) = sn t (pm ρ' κ' f) := (pm_rows ρ' (h · · · · |>.1)).trans (pm_rows κ' (h · · · · |>.2))
theorem pm_comp (e : S' → S) (he : e.Injective) (h : ∀ s, f s ≠ 0 → ∃ r, e r = s) : pm ρ κ f = pm (ρ ∘ e) (κ ∘ e) (f ∘ e) :=
  (Fintype.sum_of_injective e he _ _ (fun s n => by simp [not_imp_comm.1 (h s) n]) fun _ => rfl).symm
theorem pm_hs (h : ∀ s r, κ s = κ r ∧ ρ s = ρ r ↔ s = r) : sch 2 (pm ρ κ f) = l2 f := by
  classical
  rw [← sq_eq_sq₀ (by simp) (by simp), hs_sq_trace, pm_gram, l2_sq]
  --> ⊢ (∑ s, ∑ r, single (κ s) (κ r) (if ρ s = ρ r then f s * f r else 0)).trace = ∑ i, f i ^ 2
  have (i j : β) (a : ℝ) : trace (single i j a) = if i = j then a else 0 := by split <;> simp [*]
  simp [this, ← ite_and, h, sq]

theorem sn_pass (P : Matrix α (β × γ) ℝ) (Q : Matrix (α' × γ) β' ℝ) {u : α' → ℝ} {v : β → ℝ} (hu : sn p (diagonal u) ≤ a) (hv : sn q (diagonal v) ≤ b) (ht : t ≤ p + q) :
    sn t (of fun (r : α × α') (c : β × β') => ∑ e, P r.1 (c.1, e) * u r.2 * (Q (r.2, e) c.2 * v c.1)) ≤ sn p P * a * (sn q Q * b) := by
  let e : (β × γ) × α' ≃ β × α' × γ := (Equiv.prodAssoc ..).trans (.prodCongr (.refl _) (.prodComm ..))
  rw [mul_comm _ b]
  --> ⊢ sn t (of fun r c => ∑ e, P r.1 (c.1, e) * u r.2 * (Q (r.2, e) c.2 * v c.1)) ≤ sn p P * a * (b * sn q Q)
  refine (congrArg _ ?_).trans_le (sn_mul (sn_kron le_rfl hu) (sn_of_gram (X := (diagonal v ⊗ₖ Q).submatrix e id) (sn_kron hv le_rfl) (by simp)) ht)
  --> ⊢ … = kroneckerMap (fun x1 x2 => x1 * x2) P (diagonal u) * (kroneckerMap (fun x1 x2 => x1 * x2) (diagonal v) Q).submatrix (⇑e) id
  ext; /-> i✝ : α × α';  j✝ : β × β'  ⊢ of (fun r c => …) i✝ j✝ = (… * …) i✝ j✝ -/ simp [Matrix.mul_apply, Fintype.sum_prod_type, diagonal_apply, e, mul_comm (v _)]
theorem pm_mul {ρ' : S' → α'} {κ' : S' → β'} (U : S × γ → ℝ) (V : S' × γ → ℝ) {u : α' → ℝ} {v : β → ℝ} (hu : sn p (diagonal u) ≤ a) (hv : sn q (diagonal v) ≤ b) (ht : t ≤ p + q)
    (hU : ∀ s, U s * v (κ s.1) = U s) (hV : ∀ s, V s * u (ρ' s.1) = V s) : sn t (pm (Prod.map ρ ρ') (Prod.map κ κ') fun s => ∑ c, U (s.1, c) * V (s.2, c)) ≤
      sn p (pm (ρ ·.1) (Prod.map κ id) U) * a * (sn q (pm (Prod.map ρ' id) (κ' ·.1) V) * b) := by
  refine (congrArg _ ?_).trans_le (sn_pass _ _ hu hv ht)
  --> ⊢ … = of fun r c => ∑ e, pm (fun x => ρ x.1) (Prod.map κ id) U r.1 (c.1, e) * u r.2 * (pm (Prod.map ρ' id) (fun x => κ' x.1) V (r.2, e) c.2 * v c.1)
  ext ⟨⟩ ⟨⟩; simp only [pm_apply, of_apply, ite_sum_zero]; rw [sum_comm]; congr 1; ext c
  --> fst✝¹ : α;  snd✝¹ : α';  fst✝ : β;  snd✝ : β';  c : γ
  --> ⊢ (∑ x, if Prod.map ρ ρ' x = (fst✝¹, snd✝¹) ∧ Prod.map κ κ' x = (fst✝, snd✝) then U (x.1, c) * V (x.2, c) else 0) = (∑ x, if ρ x.1 = fst✝¹ ∧ Prod.map κ id x = (fst✝, c) then U x else 0) * u snd✝¹ * ((∑ x, if Prod.map ρ' id x = (snd✝¹, c) ∧ κ' x.1 = snd✝ then V x else 0) * v fst✝)
  simp [Fintype.sum_prod_type, ite_and]; simp only [Finset.sum_mul]; simp only [Finset.mul_sum, ite_sum_zero]
  --> ⊢ (∑ x, ∑ x_1, if ρ x = fst✝¹ then if ρ' x_1 = snd✝¹ then if κ x = fst✝ then if κ' x_1 = snd✝ then U (x, c) * V (x_1, c) else 0 else 0 else 0 else 0) = ∑ x, ∑ i, (if ρ x = fst✝¹ then if κ x = fst✝ then U (x, c) else 0 else 0) * u snd✝¹ * ((if ρ' i = snd✝¹ then if κ' i = snd✝ then V (i, c) else 0 else 0) * v fst✝)
  refine sum_congr rfl fun s _ => sum_congr rfl fun r _ => ?_
  --> s : S;  x✝¹ : s ∈ univ;  r : S';  x✝ : r ∈ univ
  --> ⊢ (if ρ s = fst✝¹ then if ρ' r = snd✝¹ then if κ s = fst✝ then if κ' r = snd✝ then U (s, c) * V (r, c) else 0 else 0 else 0 else 0) = (if ρ s = fst✝¹ then if κ s = fst✝ then U (s, c) else 0 else 0) * u snd✝¹ * ((if ρ' r = snd✝¹ then if κ' r = snd✝ then V (r, c) else 0 else 0) * v fst✝)
  have := hU (s, c); have := hV (r, c); /-> this✝ : U (s, c) * v (κ (s, c).1) = U (s, c);  this : V (r, c) * u (ρ' (r, c).1) = V (r, c) -/ grind

theorem op_two (X : Matrix α β ℝ) (u : ℕ → α → ℝ) (v : ℕ → β → ℝ) (hu : ∀ i, u 0 i ^ 2 + u 1 i ^ 2 = 1) (hv : ∀ i, v 0 i ^ 2 + v 1 i ^ 2 = 1) (e : ℕ → ℝ)
    (H : ∀ h < 4, sn 0 (diagonal (u (h / 2)) * X * diagonal (v (h % 2))) ≤ e h) : sn 0 X ≤ (√((e 0 + e 3) ^ 2 + (e 1 - e 2) ^ 2) + √((e 0 - e 3) ^ 2 + (e 1 + e 2) ^ 2)) / 2 := by
  rw [sn_0]; refine op_le_of_bilin (by positivity) fun x y => ?_
  --> x : α → ℝ;  y : β → ℝ
  --> ⊢ x ⬝ᵥ X *ᵥ y ≤ (√((e 0 + e 3) ^ 2 + (e 1 - e 2) ^ 2) + √((e 0 - e 3) ^ 2 + (e 1 + e 2) ^ 2)) / 2 * l2 x * l2 y
  have cs (a b c d : ℝ) (h : c ^ 2 + d ^ 2 = l2 x ^ 2 * l2 y ^ 2) : a * c + b * d ≤ √(a ^ 2 + b ^ 2) * (l2 x * l2 y) :=
    le_of_sq_le_sq (by rw [mul_pow, mul_pow, ← h, Real.sq_sqrt (by positivity)]; linarith [sq_nonneg (a * d - b * c)]) (by positivity)
  let p h := l2 (u h * x); let q h := l2 (v h * y)
  have hp : l2 x ^ 2 * l2 y ^ 2 = (p 0 ^ 2 + p 1 ^ 2) * (q 0 ^ 2 + q 1 ^ 2) := by simp [p, q, l2_sq, ↓← sum_add_distrib, mul_pow, ← add_mul, hu, hv]
  calc _ = ∑ h ∈ range 4, (u (h / 2) * x) ⬝ᵥ (diagonal (u (h / 2)) * X * diagonal (v (h % 2))) *ᵥ (v (h % 2) * y) := by
        simp [sum_range_succ, dotProduct, mulVec, Finset.mul_sum, ← sum_add_distrib]; congr! 2 with i _ j
        --> i : α;  a✝¹ : i ∈ univ;  j : β;  a✝ : j ∈ univ
        --> ⊢ x i * (X i j * y j) = u 0 i * x i * (u 0 i * X i j * v 0 j * (v 0 j * y j)) + u 0 i * x i * (u 0 i * X i j * v 1 j * (v 1 j * y j)) + u 1 i * x i * (u 1 i * X i j * v 0 j * (v 0 j * y j)) + u 1 i * x i * (u 1 i * X i j * v 1 j * (v 1 j * y j))
        linear_combination -(x i * X i j * y j) * congr($(hu i) * $(hv j))
    _ ≤ ∑ h ∈ range 4, e h * p (h / 2) * q (h % 2) := sum_le_sum fun h l => (le_abs_self _).trans (by grw [abs_bilin_le, ← sn_0, H h (mem_range.1 l)])
    _ ≤ _ := by
      simp [sum_range_succ]
      --> ⊢ e 0 * p 0 * q 0 + e 1 * p 0 * q 1 + e 2 * p 1 * q 0 + e 3 * p 1 * q 1 ≤ …
      linarith [cs (e 0 + e 3) (e 1 - e 2) (p 0 * q 0 + p 1 * q 1) (p 0 * q 1 - p 1 * q 0) (by rw [hp]; ring), cs (e 0 - e 3) (e 1 + e 2) (p 0 * q 0 - p 1 * q 1) (p 0 * q 1 + p 1 * q 0) (by rw [hp]; /-> ⊢ (p 0 * q 0 - p 1 * q 1) ^ 2 + (p 0 * q 1 + p 1 * q 0) ^ 2 = (p 0 ^ 2 + p 1 ^ 2) * (q 0 ^ 2 + q 1 ^ 2) -/ ring)]

end
end Kag.Tp

end

section -- VM.Prog


/-! The interface from Heap (helper5) to Ball (lead). -/
namespace Kag
open Finset Numerics Matrix
noncomputable section

/-- Items of kind 4 and above contribute nothing. -/
def itemT (mid : ℕ → Ten) (t : ℕ) : Ten :=
  (-1 : ℝ) ^ itNeg t • maskT (fun a b c d => InBox (itBox t) a b c d ∧ InPar (itPar t) a b c d)
    (if itKind t = 0 then permT (itPerm t) (mid (itA t))
    else if itKind t = 1 then mid (itA t) * (mid (itB t))ᵀ
    else if itKind t = 2 then leafT (itB t)
    else if itKind t = 3 then cst (itB t) • mid (itA t)
    else 0)

structure MidOK (mid : ℕ → Ten) (b : ℕ) : Prop where
  box : maskT (InBox (blkBox b)) (mid b) = mid b
  mag : sch 2 (mid b) ≤ blkMag b
  rnd : sch 2 (mid b - maskT (InBox (blkBox b)) (∑ t ∈ Ico (blkFirst b) (blkFirst (b + 1)), itemT mid t)) ≤ blkRnd b

def HeapOK : Prop := ∃ mid, ∀ b < nBlk, MidOK mid b

end
end Kag

end

section -- VM.View



/-! What an item stands for, and the exact identities behind each kind of item. -/
namespace Kag.VM
open Finset Numerics Matrix
noncomputable section
set_option maxHeartbeats 400000

@[simp] theorem leg_id {g : ℕ} (h : g < 4) : permLeg 228 g = g := by interval_cases g <;> simp [permLeg]
theorem onto_id : Onto 228 := fun g h => ⟨g, h, leg_id h⟩
theorem permT_id (X : Ten) : permT 228 X = X := by ext; /-> i✝ j✝ : Ix × Ix  ⊢ permT 228 X i✝ j✝ = X i✝ j✝ -/ simp [permT]
theorem Onto.all {p : ℕ} (h : Onto p) {P : ℕ → Prop} : (∀ g < 4, P g) ↔ ∀ g < 4, P (permLeg p g) :=
  ⟨fun a _ _ => a _ (leg_lt ..), fun a g hg => by obtain ⟨i, hi, rfl⟩ := h g hg; /-> i : ℕ;  hi : i < 4;  hg : permLeg p i < 4  ⊢ P (permLeg p i) -/ exact a i hi⟩
theorem ent_congr (X : Ten) {e f : ℕ → Ix} (h : ∀ g < 4, e g = f g) : ent X e = ent X f := by simp [ent, h]

theorem hs_permT {p : ℕ} (h : Onto p) (X : Ten) : sch 2 (permT p X) = sch 2 X := by
  refine hs_congr (.ofBijective (fun r => let l g := legOf r.1 r.2 (permLeg p g); ((l 0, l 1), l 2, l 3))
    (Finite.injective_iff_bijective.1 fun r s e => ?_)) fun _ _ => rfl
  --> r s : (Ix × Ix) × Ix × Ix
  --> e : (let l := fun g => legOf r.1 r.2 (permLeg p g); ((l 0, l 1), l 2, l 3)) = let l := fun g => legOf s.1 s.2 (permLeg p g); ((l 0, l 1), l 2, l 3)
  --> ⊢ r = s
  simp only [Prod.ext_iff, and_assoc] at e ⊢
  --> e : legOf r.1 r.2 (permLeg p 0) = legOf s.1 s.2 (permLeg p 0) ∧ legOf r.1 r.2 (permLeg p 1) = legOf s.1 s.2 (permLeg p 1) ∧ legOf r.1 r.2 (permLeg p 2) = legOf s.1 s.2 (permLeg p 2) ∧ legOf r.1 r.2 (permLeg p 3) = legOf s.1 s.2 (permLeg p 3)
  --> ⊢ r.1.1 = s.1.1 ∧ r.1.2 = s.1.2 ∧ r.2.1 = s.2.1 ∧ r.2.2 = s.2.2
  exact all4.1 ((h.all (P := fun g => legOf r.1 r.2 g = legOf s.1 s.2 g)).2 (all4.2 e))
theorem hs_mask (P : ℕ → ℕ → ℕ → ℕ → Prop) (X : Ten) : sch 2 (maskT P X) ≤ sch 2 X :=
  hs_mono fun _ _ => by simp only [maskT, of_apply]; /-> ⊢ |if P x✝¹.1.id x✝¹.2.id x✝.1.id x✝.2.id then X x✝¹ x✝ else 0| ≤ |X x✝¹ x✝| -/ split <;> simp
theorem mask_sub (P : ℕ → ℕ → ℕ → ℕ → Prop) (X Y : Ten) : maskT P (X - Y) = maskT P X - maskT P Y :=
  ent_ext fun e => by simp only [ent_mask, ent_sub]; /-> ⊢ (if P (e 0).id (e 1).id (e 2).id (e 3).id then ent X e - ent Y e else 0) = (if P (e 0).id (e 1).id (e 2).id (e 3).id then ent X e else 0) - if P (e 0).id (e 1).id (e 2).id (e 3).id then ent Y e else 0 -/ split <;> simp
theorem Supp.mask {u : ℕ → ℕ} {X : Ten} (h : Supp u X) : maskT (InBox u) X = X :=
  ent_ext fun e => by rw [ent_mask]; split_ifs with n; /-> n : InBox u (e 0).id (e 1).id (e 2).id (e 3).id  ⊢ ent X e = ent X e -/ exacts [rfl, (not_not.1 fun z => n (h.box z)).symm]
theorem supp_mask (u : ℕ → ℕ) (X : Ten) : Supp u (maskT (InBox u) X) := fun e h => inBox_iff.1 (by contrapose! h; /-> h : ¬InBox u (e 0).id (e 1).id (e 2).id (e 3).id  ⊢ ent (maskT (InBox u) X) e = 0 -/ simp [h])

def InB (u : ℕ → ℕ) (e : ℕ → Ix) : Prop := ∀ g < 4, InSpan (u g) (e g).id
def InP (s : ℕ) (e : ℕ → Ix) : Prop := InPar s (e 0).id (e 1).id (e 2).id (e 3).id
instance (u : ℕ → ℕ) (e : ℕ → Ix) : Decidable (InB u e) := Classical.dec _
instance (s : ℕ) (e : ℕ → Ix) : Decidable (InP s e) := Classical.dec _
def pull (p : ℕ) (e : ℕ → Ix) (g : ℕ) : Ix := e (permLeg p g)
theorem InB.pull {t : ℕ} {e : ℕ → Ix} (h : InB (itBox t) e) : InB (blBox t) (pull (itPerm t) e) := fun g _ => by
  --> ⊢ InSpan (blBox t g) (VM.pull (itPerm t) e g).id
  rw [blBox]; /-> ⊢ InSpan (itBox t (permLeg (itPerm t) g)) (VM.pull (itPerm t) e g).id -/ exact h _ (leg_lt ..)
theorem inP_all (e : ℕ → Ix) : InP 65535 e := by
  have h g := parity_lt (e g).id
  --> h : ∀ (g : ℕ), parity (e g).id < 2
  exact (by decide : ∀ i < 16, 65535 / 2 ^ i % 2 = 1) _ (by have := h 0; have := h 1; have := h 2; have := h 3; /-> this✝² : parity (e 0).id < 2;  this✝¹ : parity (e 1).id < 2;  this✝ : parity (e 2).id < 2;  this : parity (e 3).id < 2  ⊢ parity (e 0).id + 2 * parity (e 1).id + 4 * parity (e 2).id + 8 * parity (e 3).id < 16 -/ omega)

def view (t : ℕ) (X : Ten) : Ten :=
  (-1 : ℝ) ^ itNeg t • maskT (fun a b c d => InBox (itBox t) a b c d ∧ InPar (itPar t) a b c d) (permT (itPerm t) X)

variable {t b c x y : ℕ} {X Y : Ten}

theorem ent_view (e : ℕ → Ix) : ent (view t X) e =
    if InB (itBox t) e ∧ InP (itPar t) e then (-1) ^ itNeg t * ent X (pull (itPerm t) e) else 0 := by
  simp only [view, ent_smul, ent_mask, ent_perm, inBox_iff, mul_ite, mul_zero]; /-> ⊢ (if (∀ g < 4, InSpan (itBox t g) (e g).id) ∧ InPar (itPar t) (e 0).id (e 1).id (e 2).id (e 3).id then (-1) ^ itNeg t * ent X fun g => e (permLeg (itPerm t) g) else 0) = … -/ exact if_congr .rfl rfl rfl
theorem view_congr (h : ∀ e, InB (blBox t) e → ent X e = ent Y e) : view t X = view t Y :=
  ent_ext fun e => by simp only [ent_view]; split_ifs with c; /-> c : InB (itBox t) e ∧ InP (itPar t) e  ⊢ (-1) ^ itNeg t * ent X (pull (itPerm t) e) = (-1) ^ itNeg t * ent Y (pull (itPerm t) e) -/ exacts [by rw [h _ c.1.pull], rfl]
theorem view_zero : view t 0 = 0 := ent_ext fun e => by simp [ent_view]
theorem view_add : view t (X + Y) = view t X + view t Y := ent_ext fun e => by simp only [ent_view, ent_add]; /-> ⊢ (if InB (itBox t) e ∧ InP (itPar t) e then (-1) ^ itNeg t * (ent X (pull (itPerm t) e) + ent Y (pull (itPerm t) e)) else 0) = (if InB (itBox t) e ∧ InP (itPar t) e then (-1) ^ itNeg t * ent X (pull (itPerm t) e) else 0) + if InB (itBox t) e ∧ InP (itPar t) e then (-1) ^ itNeg t * ent Y (pull (itPerm t) e) else 0 -/ split <;> ring
theorem view_sub : view t (X - Y) = view t X - view t Y := by rw [eq_sub_iff_add_eq, ← view_add, sub_add_cancel]
theorem hs_view (h : Onto (itPerm t)) : sch 2 (view t X) ≤ sch 2 X := by
  simpa [view, hs_permT h] using hs_mask _ (permT (itPerm t) X)

def inner (u v : ℕ) (X : Ten) : Ten := blk (fun _ => True) (fun s => InSpan u s.1.id ∧ InSpan v s.2.id) X
theorem ent_inner (u v : ℕ) (e : ℕ → Ix) : ent (inner u v X * Yᵀ) e =
    ∑ s : Ix × Ix, if InSpan u s.1.id ∧ InSpan v s.2.id then X (e 0, e 1) s * Y (e 2, e 3) s else 0 := by
  simp [ent, mul_apply, inner, blk_apply]

def core (x u v : ℕ) : Ten :=
  if x < nNode ∧ nodeOp x = 2 ∧ nodeArg 0 x < x ∧ nodeArg 1 x < x then inner u v (den (nodeArg 0 x)) * (den (nodeArg 1 x))ᵀ else den x
def val (t : ℕ) : Ten := view t (core (itNode t) (itBox t 4) (itBox t 5))

theorem core_plain (h : nodeOp x ≠ 2) (u v : ℕ) : core x u v = den x := if_neg (h ·.2.1)
theorem core_full (h : blFull t = 1) (x : ℕ) : core x (itBox t 4) (itBox t 5) = den x := by
  rw [blFull, ite1] at h
  --> h : itBox t 4 = 65535 ∧ itBox t 5 = 65535
  rw [h.1, h.2, core]; split_ifs with h; swap; /-> h : ¬(x < nNode ∧ nodeOp x = 2 ∧ nodeArg 0 x < x ∧ nodeArg 1 x < x)  ⊢ den x = den x -/ rfl
  --> h : x < nNode ∧ nodeOp x = 2 ∧ nodeArg 0 x < x ∧ nodeArg 1 x < x
  --> ⊢ inner 65535 65535 (den (nodeArg 0 x)) * (den (nodeArg 1 x))ᵀ = den x
  rw [den_node h.1 h.2.2.1 h.2.2.2, inner, blk_eq_self fun _ _ e => by simpa [inSpan_all] using (den_supp e).2.2.imp (·.lt) (·.lt)]
  --> ⊢ den (nodeArg 0 x) * (den (nodeArg 1 x))ᵀ = opT (nodeOp x % 8) (nodeOp x / 8) (den (nodeArg 0 x)) (den (nodeArg 1 x))
  simp [opT, h]
theorem supp_core (x u v : ℕ) : Supp (supp x) (core x u v) := by
  rw [core]; split_ifs with h; swap; /-> h : ¬(x < nNode ∧ nodeOp x = 2 ∧ nodeArg 0 x < x ∧ nodeArg 1 x < x)  ⊢ Supp (supp x) (den x) -/ exact supp_den x
  --> h : x < nNode ∧ nodeOp x = 2 ∧ nodeArg 0 x < x ∧ nodeArg 1 x < x
  --> ⊢ Supp (supp x) (inner u v (den (nodeArg 0 x)) * (den (nodeArg 1 x))ᵀ)
  have : Supp (supp (nodeArg 0 x)) (inner u v (den (nodeArg 0 x))) := fun e h => supp_den _ e (by contrapose! h; /-> e : ℕ → Ix;  h : ent (den (nodeArg 0 x)) e = 0  ⊢ ent (inner u v (den (nodeArg 0 x))) e = 0 -/ simp_all [ent, inner, blk_apply])
  intro e he g hg
  --> e : ℕ → Ix;  he : ent (inner u v (den (nodeArg 0 x)) * (den (nodeArg 1 x))ᵀ) e ≠ 0;  g : ℕ
  --> hg : g < 4  ⊢ InSpan (supp x g) (e g).id
  have := this.op (supp_den (nodeArg 1 x)) (k := 2) (by decide) 0 e he g hg
  --> this : InSpan (suppOp 2 0 (supp (nodeArg 0 x)) (supp (nodeArg 1 x)) g) (e g).id
  rw [supp]; simpa [h, suppOp, show x ≠ 0 by omega, not_le.2 h.1] using this

theorem child {p n h u : ℕ} (H : blChild t c y p n h u = 1) (o : Onto (itPerm t)) : itNode c = y ∧ (itNode c < nNode ∧ Onto (itPerm c)) ∧
    permOK p = 1 ∧ ∀ e, ent (val c) e = if InB (itBox t) e ∧ InP (itPar c) e ∧ (h < 4 → InSpan u (pull p (pull (itPerm t) e) h).id)
      then (-1) ^ itNeg t * ((-1) ^ n * ent (core y (itBox c 4) (itBox c 5)) (pull p (pull (itPerm t) e))) else 0 := by
  rw [blChild, ite1] at H
  --> H : itNode c = y ∧ y < nNode ∧ itNeg c = (itNeg t + n) % 2 ∧ permOK p = 1 ∧ ∀ g < 4, permLeg (itPerm c) g = permLeg (itPerm t) (permLeg p g) ∧ blBox c g = meet (meet (blBox t (permLeg p g)) (if g = h then u else 65535)) (supp y g)
  obtain ⟨rfl, l, hn, ok, H⟩ := H
  --> l : itNode c < nNode;  hn : itNeg c = (itNeg t + n) % 2;  ok : permOK p = 1
  --> H : ∀ g < 4, … ∧ blBox c g = meet … (supp (itNode c) g)
  --> ⊢ itNode c = itNode c ∧ … ∧ permOK p = 1 ∧ ∀ (e : ℕ → Ix), ent (val c) e = if … then (-1) ^ itNeg t * ((-1) ^ n * ent (core (itNode c) (itBox c 4) (itBox c 5)) (pull p (pull (itPerm t) e))) else 0
  have oc : Onto (itPerm c) := o.all.2 <| (onto_of_ok ok).all.2 fun g hg => ⟨g, hg, (H g hg).1⟩
  refine ⟨rfl, ⟨l, oc⟩, ok, fun e => ?_⟩
  --> e : ℕ → Ix
  rw [val, ent_view, hn, ← neg_one_pow_eq_pow_mod_two, pow_add, mul_assoc,
    ent_congr _ (e := pull (itPerm c) e) (f := pull p (pull (itPerm t) e)) fun g hg => congrArg e (H g hg).1]
  --> ⊢ (if InB (itBox c) e ∧ InP (itPar c) e then … else 0) = if InB (itBox t) e ∧ InP (itPar c) e ∧ (h < 4 → InSpan u (pull p (pull (itPerm t) e) h).id) then (-1) ^ itNeg t * ((-1) ^ n * ent (core (itNode c) (itBox c 4) (itBox c 5)) (pull p (pull (itPerm t) e))) else 0
  by_cases z : ent (core (itNode c) (itBox c 4) (itBox c 5)) (pull p (pull (itPerm t) e)) = 0
  --> z : ent (core (itNode c) (itBox c 4) (itBox c 5)) (pull p (pull (itPerm t) e)) = 0
  · simp [z]
  --> z : ¬ent (core (itNode c) (itBox c 4) (itBox c 5)) (pull p (pull (itPerm t) e)) = 0
  have s := supp_core _ _ _ _ z
  --> s : ∀ g < 4, InSpan (supp (itNode c) g) (pull p (pull (itPerm t) e) g).id
  suffices InB (itBox c) e ↔ InB (itBox t) e ∧ (h < 4 → InSpan u (pull p (pull (itPerm t) e) h).id) from if_congr (by rw [this, and_assoc, and_comm (a := InP ..)]) rfl rfl
  have (g) (hg : g < 4) : InSpan (itBox c (permLeg (itPerm c) g)) (e (permLeg (itPerm c) g)).id ↔
      InSpan (itBox t (permLeg (itPerm t) (permLeg p g))) (pull p (pull (itPerm t) e) g).id ∧ (g = h → InSpan u (pull p (pull (itPerm t) e) g).id) := by
    have s := s g hg; have l := s.lt
    --> s : InSpan (supp (itNode c) g) (pull p (pull (itPerm t) e) g).id
    --> l : (pull p (pull (itPerm t) e) g).id < 65535
    rw [← blBox, ← blBox, (H g hg).1, (H g hg).2]; unfold pull at *
    --> z : ¬(ent (core (itNode c) (itBox c 4) (itBox c 5)) fun g => e (permLeg (itPerm t) (permLeg p g))) = 0
    --> s✝ : ∀ g < 4, InSpan (supp (itNode c) g) (e (permLeg (itPerm t) (permLeg p g))).id
    --> s : InSpan (supp (itNode c) g) (e (permLeg (itPerm t) (permLeg p g))).id
    --> l : (e (permLeg (itPerm t) (permLeg p g))).id < 65535
    --> ⊢ InSpan (meet (meet (blBox t (permLeg p g)) (if g = h then u else 65535)) (supp (itNode c) g)) (e (permLeg (itPerm t) (permLeg p g))).id ↔ InSpan (blBox t (permLeg p g)) (e (permLeg (itPerm t) (permLeg p g))).id ∧ (g = h → InSpan u (e (permLeg (itPerm t) (permLeg p g))).id)
    split_ifs with c <;> simp only [inSpan_meet, s, inSpan_all, l] <;> simp [c]
  exact ⟨fun a => have a g hg := (this g hg).1 (a _ (leg_lt ..)); ⟨o.all.2 <| (onto_of_ok ok).all.2 fun g hg => (a g hg).1, fun hg => (a h hg).2 rfl⟩,
    fun a => oc.all.2 fun g hg => (this g hg).2 ⟨a.1 _ (leg_lt ..), by rintro rfl; exact a.2 hg⟩⟩

def Live (t : ℕ) : Prop := itNode t < nNode ∧ Onto (itPerm t)

@[simp] theorem ent_pull_id (e : ℕ → Ix) : ent X (pull 228 e) = ent X e := by simp [ent, pull]

theorem down {p n h u : ℕ} (H : blDown t c y p n h u = 1) (o : Onto (itPerm t)) (X : Ten)
    (hX : permOK p = 1 → ∀ e, ent X e = if h < 4 → InSpan u (e (permLeg p h)).id then (-1) ^ n * ent (den y) (pull p e) else 0) :
    Live c ∧ view t X = val c := by
  rw [blDown, ite1] at H
  --> H : blChild t c y p n h u = 1 ∧ itPar c = itPar t ∧ blFull c = 1
  obtain ⟨-, l, ok, E⟩ := child H.1 o
  --> l : itNode c < nNode ∧ Onto (itPerm c);  ok : permOK p = 1
  --> E : ∀ (e : ℕ → Ix), ent (val c) e = if InB (itBox t) e ∧ InP (itPar c) e ∧ (h < 4 → InSpan u (pull p (pull (itPerm t) e) h).id) then (-1) ^ itNeg t * ((-1) ^ n * ent (core y (itBox c 4) (itBox c 5)) (pull p (pull (itPerm t) e))) else 0
  refine ⟨l, ent_ext fun e => ?_⟩
  --> e : ℕ → Ix  ⊢ ent (view t X) e = ent (val c) e
  rw [E, ent_view, hX ok, H.2.1, core_full H.2.2]
  --> ⊢ (if InB (itBox t) e ∧ InP (itPar t) e then (-1) ^ itNeg t * if h < 4 → InSpan u (pull (itPerm t) e (permLeg p h)).id then (-1) ^ n * ent (den y) (pull p (pull (itPerm t) e)) else 0 else 0) = if InB (itBox t) e ∧ InP (itPar t) e ∧ (h < 4 → InSpan u (pull p (pull (itPerm t) e) h).id) then (-1) ^ itNeg t * ((-1) ^ n * ent (den y) (pull p (pull (itPerm t) e))) else 0
  simp only [ite_and, mul_ite, mul_zero]; /-> ⊢ (if InB (itBox t) e then if InP (itPar t) e then if … then … else 0 else 0 else 0) = if InB (itBox t) e then if InP (itPar t) e then if h < 4 → InSpan u (pull p (pull (itPerm t) e) h).id then (-1) ^ itNeg t * ((-1) ^ n * ent (den y) (pull p (pull (itPerm t) e))) else 0 else 0 else 0 -/ rfl

theorem keep_iff {s : ℕ} (H : blKeep t s = 1) (e : ℕ → Ix) : InP (itPar (t - 1)) e ↔ InP (itPar t) e ∧ InP s (pull (itPerm t) e) := by
  delta blKeep at H
  --> H : (if ∀ i < 16, blBit (itPar (t - 1)) i = blBit (itPar t) i * blBit s (∑ g ∈ range 4, twoTo g * blBit i (permLeg (itPerm t) g)) then 1 else 0) = 1
  rw [ite1] at H
  --> H : ∀ i < 16, blBit (itPar (t - 1)) i = blBit (itPar t) i * blBit s (∑ g ∈ range 4, twoTo g * blBit i (permLeg (itPerm t) g))
  have h g := parity_lt (e g).id
  --> h : ∀ (g : ℕ), parity (e g).id < 2
  have := h 0; have := h 1; have := h 2; have := h 3
  --> this✝² : parity (e 0).id < 2;  this✝¹ : parity (e 1).id < 2;  this✝ : parity (e 2).id < 2
  --> this : parity (e 3).id < 2
  unfold InP InPar pull
  --> ⊢ itPar (t - 1) / 2 ^ (parity (e 0).id + 2 * parity (e 1).id + 4 * parity (e 2).id + 8 * parity (e 3).id) % 2 = 1 ↔ itPar t / 2 ^ (parity (e 0).id + 2 * parity (e 1).id + 4 * parity (e 2).id + 8 * parity (e 3).id) % 2 = 1 ∧ s / 2 ^ (parity (e (permLeg (itPerm t) 0)).id + 2 * parity (e (permLeg (itPerm t) 1)).id + 4 * parity (e (permLeg (itPerm t) 2)).id + 8 * parity (e (permLeg (itPerm t) 3)).id) % 2 = 1
  generalize hi : parity (e 0).id + 2 * parity (e 1).id + 4 * parity (e 2).id + 8 * parity (e 3).id = i
  --> i : ℕ;  hi : parity (e 0).id + 2 * parity (e 1).id + 4 * parity (e 2).id + 8 * parity (e 3).id = i
  --> ⊢ itPar (t - 1) / 2 ^ i % 2 = 1 ↔ itPar t / 2 ^ i % 2 = 1 ∧ …
  have b : ∀ g < 4, i / 2 ^ g % 2 = parity (e g).id := all4.2 (by omega)
  have H := H i (by omega)
  --> H : blBit (itPar (t - 1)) i = blBit (itPar t) i * blBit s (∑ g ∈ range 4, twoTo g * blBit i (permLeg (itPerm t) g))
  simp [blBit, b _ (leg_lt ..), sum_range_succ, twoTo] at H
  --> H : itPar (t - 1) / 2 ^ i % 2 = itPar t / 2 ^ i % 2 * (s / 2 ^ (parity (e (permLeg (itPerm t) 0)).id + 2 * parity (e (permLeg (itPerm t) 1)).id + 4 * parity (e (permLeg (itPerm t) 2)).id + 8 * parity (e (permLeg (itPerm t) 3)).id) % 2)
  exact H.congr_left.trans mul_eq_one

theorem unary (l : Live t) (h0 : nodeArg 0 (itNode t) < itNode t) (h1 : nodeArg 1 (itNode t) < itNode t)
    (H : blUnaryOK t (nodeArg 0 (itNode t)) (nodeOp (itNode t) % 8) (nodeOp (itNode t) / 8) = 1) : Live (t - 1) ∧ val t = val (t - 1) := by
  rw [blUnaryOK, ite1] at H
  rw [val, core_plain (by omega), den_node l.1 h0 h1]
  --> ⊢ Live (t - 1) ∧ view t (opT (nodeOp (itNode t) % 8) (nodeOp (itNode t) / 8) (den (nodeArg 0 (itNode t))) (den (nodeArg 1 (itNode t)))) = val (t - 1)
  rcases H with ⟨k, H⟩ | ⟨k, H⟩ | ⟨k, H⟩ | ⟨k, H⟩ <;> rw [k]
  --> k : nodeOp (itNode t) % 8 = 3
  --> H : blDown t (t - 1) (nodeArg 0 (itNode t)) (nodeOp (itNode t) / 8) 0 4 0 = 1
  --> ⊢ Live (t - 1) ∧ view t (opT 3 (nodeOp (itNode t) / 8) (den (nodeArg 0 (itNode t))) (den (nodeArg 1 (itNode t)))) = val (t - 1)
  · exact down H l.2 _ fun ok e => by simp [opT, ok]; /-> ok : permOK (nodeOp (itNode t) / 8) = 1;  e : ℕ → Ix  ⊢ (ent (den (nodeArg 0 (itNode t))) fun g => e (permLeg (nodeOp (itNode t) / 8) g)) = ent (den (nodeArg 0 (itNode t))) (pull (nodeOp (itNode t) / 8) e) -/ rfl
  --> k : nodeOp (itNode t) % 8 = 4
  --> H : blDown t (t - 1) (nodeArg 0 (itNode t)) 228 0 (nodeOp (itNode t) / 8 % 4) (nodeOp (itNode t) / 8 / 4) = 1
  --> ⊢ Live (t - 1) ∧ view t (opT 4 (nodeOp (itNode t) / 8) (den (nodeArg 0 (itNode t))) (den (nodeArg 1 (itNode t)))) = val (t - 1)
  · exact down H l.2 _ fun _ e => by simp [ent_cut, Nat.mod_lt]
  --> k : nodeOp (itNode t) % 8 = 5
  --> H : blChild t (t - 1) (nodeArg 0 (itNode t)) 228 0 4 0 = 1 ∧ blKeep t (nodeOp (itNode t) / 8) = 1 ∧ blFull (t - 1) = 1
  --> ⊢ Live (t - 1) ∧ view t (opT 5 (nodeOp (itNode t) / 8) (den (nodeArg 0 (itNode t))) (den (nodeArg 1 (itNode t)))) = val (t - 1)
  · obtain ⟨-, l, -, E⟩ := child H.1 l.2
    --> l : itNode (t - 1) < nNode ∧ Onto (itPerm (t - 1))
    --> E : ∀ (e : ℕ → Ix), ent (val (t - 1)) e = if InB (itBox t) e ∧ InP (itPar (t - 1)) e ∧ (4 < 4 → InSpan 0 (pull 228 (pull (itPerm t) e) 4).id) then (-1) ^ itNeg t * ((-1) ^ 0 * ent (core (nodeArg 0 (itNode t)) (itBox (t - 1) 4) (itBox (t - 1) 5)) (pull 228 (pull (itPerm t) e))) else 0
    refine ⟨l, ent_ext fun e => ?_⟩
    --> e : ℕ → Ix  ⊢ ent (view t …) e = ent (val (t - 1)) e
    simp only [E, ent_view, core_full H.2.2, keep_iff H.2.1]; /-> ⊢ (if InB (itBox t) e ∧ InP (itPar t) e then (-1) ^ itNeg t * ent … (pull (itPerm t) e) else 0) = if InB (itBox t) e ∧ (InP (itPar t) e ∧ InP (nodeOp (itNode t) / 8) (pull (itPerm t) e)) ∧ (4 < 4 → InSpan 0 (pull 228 (pull (itPerm t) e) 4).id) then (-1) ^ itNeg t * ((-1) ^ 0 * ent (den (nodeArg 0 (itNode t))) (pull 228 (pull (itPerm t) e))) else 0 -/ simp [opT, ite_and, InP]
  --> k : nodeOp (itNode t) % 8 = 6;  H : blDown t (t - 1) (nodeArg 0 (itNode t)) 228 1 4 0 = 1
  --> ⊢ Live (t - 1) ∧ view t (opT 6 (nodeOp (itNode t) / 8) (den (nodeArg 0 (itNode t))) (den (nodeArg 1 (itNode t)))) = val (t - 1)
  · exact down H l.2 _ fun _ e => by simp [opT]

theorem den_sum (l : x < nNode) (h : blIsSum x = 1) : den x = den (nodeArg 0 x) + den (nodeArg 1 x) ∧ nodeOp x ≠ 2 := by
  rw [blIsSum, ite1] at h; rw [den_node l h.2.1 h.2.2]; /-> h : nodeOp x = 1 ∧ nodeArg 0 x < x ∧ nodeArg 1 x < x  ⊢ opT (nodeOp x % 8) (nodeOp x / 8) (den (nodeArg 0 x)) (den (nodeArg 1 x)) = … ∧ nodeOp x ≠ 2 -/ simp [opT, h]

theorem val_split (o : Onto (itPerm t)) (h : itA t < 4 ∨ itA t < 6 ∧ nodeOp (itNode t) = 2)
    (H : blPart t b (span 0 x) = 1) (H' : blPart t c (span x 65535) = 1) : Live b ∧ Live c ∧ val t = val b + val c := by
  rw [blPart, ite1] at H H'
  --> H : blChild t b (itNode t) 228 0 (itA t) (span 0 x) = 1 ∧ itPar b = itPar t ∧ itBox b 4 = meet (itBox t 4) (if itA t = 4 then span 0 x else 65535) ∧ itBox b 5 = meet (itBox t 5) (if itA t = 5 then span 0 x else 65535)
  --> H' : blChild t c (itNode t) 228 0 (itA t) (span x 65535) = 1 ∧ itPar c = itPar t ∧ itBox c 4 = meet (itBox t 4) (if itA t = 4 then span x 65535 else 65535) ∧ itBox c 5 = meet (itBox t 5) (if itA t = 5 then span x 65535 else 65535)
  obtain ⟨n, l, -, E⟩ := child H.1 o
  --> n : itNode b = itNode t;  l : itNode b < nNode ∧ Onto (itPerm b)
  --> E : ∀ (e : ℕ → Ix), ent (val b) e = if InB (itBox t) e ∧ InP (itPar b) e ∧ (itA t < 4 → InSpan (span 0 x) (pull 228 (pull (itPerm t) e) (itA t)).id) then (-1) ^ itNeg t * ((-1) ^ 0 * ent (core (itNode t) (itBox b 4) (itBox b 5)) (pull 228 (pull (itPerm t) e))) else 0
  obtain ⟨-, l', -, E'⟩ := child H'.1 o
  --> l' : itNode c < nNode ∧ Onto (itPerm c)
  --> E' : ∀ (e : ℕ → Ix), ent (val c) e = if InB (itBox t) e ∧ InP (itPar c) e ∧ (itA t < 4 → InSpan (span x 65535) (pull 228 (pull (itPerm t) e) (itA t)).id) then (-1) ^ itNeg t * ((-1) ^ 0 * ent (core (itNode t) (itBox c 4) (itBox c 5)) (pull 228 (pull (itPerm t) e))) else 0
  refine ⟨l, l', ent_ext fun e => ?_⟩
  --> e : ℕ → Ix  ⊢ ent (val t) e = ent (val b + val c) e
  have m u : meet u 65535 = u := by rw [meet]; /-> ⊢ 65536 * max (u / 65536) (65535 / 65536) + min (u % 65536) (65535 % 65536) = u -/ omega
  rw [ent_add, E, E', val, ent_view]
  simp only [H.2, H'.2, ← and_assoc, pow_zero, one_mul, ent_pull_id]
  by_cases i : InB (itBox t) e ∧ InP (itPar t) e; swap; /-> i : ¬(InB (itBox t) e ∧ InP (itPar t) e)  ⊢ (long) -/ · simp [i]
  --> i : InB (itBox t) e ∧ InP (itPar t) e  ⊢ (long)
  simp only [i, true_and, if_true]
  by_cases a : itA t < 4
  --> a : itA t < 4  ⊢ (long)
  · have := (i.1.pull _ (leg_lt 228 (itA t))).lt
    --> this : (pull (itPerm t) e (permLeg 228 (itA t))).id < 65535  ⊢ (long)
    simp only [a, true_imp_iff, inSpan_span, show itA t ≠ 4 by omega, show itA t ≠ 5 by omega, if_false, m, pull.eq_1 228]
    split_ifs <;> first | omega | simp
  --> a : ¬itA t < 4  ⊢ (long)
  simp only [a, false_imp_iff, if_true, ← mul_add, core]; congr 1
  split
  --> h✝ : itNode t < nNode ∧ nodeOp (itNode t) = 2 ∧ nodeArg 0 (itNode t) < itNode t ∧ nodeArg 1 (itNode t) < itNode t
  --> ⊢ (long)
  · simp only [ent_inner, ← sum_add_distrib]
    refine sum_congr rfl fun s _ => ?_
    --> s : Ix × Ix;  x✝ : s ∈ univ  ⊢ (long)
    by_cases j : InSpan (itBox t 4) s.1.id ∧ InSpan (itBox t 5) s.2.id
    --> j : InSpan (itBox t 4) s.1.id ∧ InSpan (itBox t 5) s.2.id  ⊢ (long)
    · have := j.1.lt; have := j.2.lt
      --> this✝ : s.1.id < 65535;  this : s.2.id < 65535  ⊢ (long)
      obtain a | a : itA t = 4 ∨ itA t = 5 := by omega
      all_goals simp [a, j, m, inSpan_span]; split_ifs <;> first | omega | simp
    --> j : ¬(InSpan (itBox t 4) s.1.id ∧ InSpan (itBox t 5) s.2.id)  ⊢ (long)
    · rcases not_and_or.1 j with j | j <;> simp [j]
  --> h✝ : ¬(itNode t < nNode ∧ nodeOp (itNode t) = 2 ∧ nodeArg 0 (itNode t) < itNode t ∧ nodeArg 1 (itNode t) < itNode t)
  --> ⊢ ent (den (itNode t)) (pull (itPerm t) e) = ent (den (itNode t)) (pull (itPerm t) e) + ent (den (itNode t)) (pull (itPerm t) e)
  next g =>
    --> g : ¬(itNode t < nNode ∧ nodeOp (itNode t) = 2 ∧ nodeArg 0 (itNode t) < itNode t ∧ nodeArg 1 (itNode t) < itNode t)
    have l := n ▸ l.1
    --> l : itNode t < nNode
    rw [den, dif_neg (by simp only [dec, l, if_true]; omega)]; /-> ⊢ ent 0 (pull (itPerm t) e) = ent 0 (pull (itPerm t) e) + ent 0 (pull (itPerm t) e) -/ simp

def box (b : ℕ) : Ten := maskT (InBox (blkBox b)) (core (itNode (blRoot b)) (itBox (blRoot b) 4) (itBox (blRoot b) 5))
def Old (t b : ℕ) : Prop := b < nBlk ∧ blRoot b < t ∧ itNode (blRoot b) < nNode

theorem holds {u v w z : ℕ} (H : blHolds t b x u v w z = 1) (e : core x (itBox (blRoot b) 4) (itBox (blRoot b) 5) = X) : Old t b ∧ box b = maskT (InBox (blkBox b)) X ∧
    ∀ r s : Ix × Ix, (X r s ≠ 0 → InSpan u r.1.id ∧ InSpan v r.2.id ∧ InSpan w s.1.id ∧ InSpan z s.2.id) → box b r s = X r s := by
  rw [blHolds, ite1] at H
  --> H : b < nBlk ∧ blRoot b < t ∧ itNode (blRoot b) = x ∧ x < nNode ∧ meet u (blkBox b 0) = u ∧ meet v (blkBox b 1) = v ∧ meet w (blkBox b 2) = w ∧ meet z (blkBox b 3) = z
  obtain ⟨l, l', rfl, n, h0, h1, h2, h3⟩ := H
  --> l : b < nBlk;  l' : blRoot b < t
  --> e : core (itNode (blRoot b)) (itBox (blRoot b) 4) (itBox (blRoot b) 5) = X
  --> n : itNode (blRoot b) < nNode;  h0 : meet u (blkBox b 0) = u;  h1 : meet v (blkBox b 1) = v
  --> h2 : meet w (blkBox b 2) = w;  h3 : meet z (blkBox b 3) = z
  have m {u v n} (h : meet u v = u) (i : InSpan u n) : InSpan v n := by rw [← h, inSpan_meet] at i; /-> i : InSpan u n ∧ InSpan v n -/ exact i.2
  rw [box, e]
  --> ⊢ Old t b ∧ maskT (InBox (blkBox b)) X = maskT (InBox (blkBox b)) X ∧ ∀ (r s : Ix × Ix), … → maskT (InBox (blkBox b)) X r s = X r s
  refine ⟨⟨l, l', n⟩, rfl, fun r s i => ?_⟩
  --> r s : Ix × Ix;  i : X r s ≠ 0 → InSpan u r.1.id ∧ InSpan v r.2.id ∧ InSpan w s.1.id ∧ InSpan z s.2.id
  by_cases z : X r s = 0
  --> h3 : meet z✝ (blkBox b 3) = z✝
  --> i : X r s ≠ 0 → InSpan u r.1.id ∧ InSpan v r.2.id ∧ InSpan w s.1.id ∧ InSpan z✝ s.2.id;  z : X r s = 0
  · simp [maskT, z]
  --> h3 : meet z✝ (blkBox b 3) = z✝
  --> i : X r s ≠ 0 → InSpan u r.1.id ∧ InSpan v r.2.id ∧ InSpan w s.1.id ∧ InSpan z✝ s.2.id
  --> z : ¬X r s = 0
  · exact if_pos ((i z).imp (m h0) <| .imp (m h1) <| .imp (m h2) (m h3))

theorem covers {u v w z : ℕ} (H : blCovers t b x u v w z = 1) : Old t b ∧ box b = maskT (InBox (blkBox b)) (den x) ∧
    ∀ r s : Ix × Ix, (den x r s ≠ 0 → InSpan u r.1.id ∧ InSpan v r.2.id ∧ InSpan w s.1.id ∧ InSpan z s.2.id) → box b r s = den x r s := by
  rw [blCovers, ite1] at H; /-> H : blHolds t b x u v w z = 1 ∧ blFull (blRoot b) = 1 -/ exact holds H.1 (core_full H.2 x)

theorem copy (H : blCopy t = 1) : Old t (itA t) ∧ val t = view t (box (itA t)) := by
  rw [blCopy, ite1] at H
  --> H : blHolds t (itA t) (itNode t) (blBox t 0) (blBox t 1) (blBox t 2) (blBox t 3) = 1 ∧ itBox t 4 = itBox (blRoot (itA t)) 4 ∧ itBox t 5 = itBox (blRoot (itA t)) 5
  obtain ⟨o, -, h⟩ := holds H.1 rfl
  --> o : Old t (itA t)
  --> h : ∀ (r s : Ix × Ix), (core (itNode t) (itBox (blRoot (itA t)) 4) (itBox (blRoot (itA t)) 5) r s ≠ 0 → InSpan (blBox t 0) r.1.id ∧ InSpan (blBox t 1) r.2.id ∧ InSpan (blBox t 2) s.1.id ∧ InSpan (blBox t 3) s.2.id) → box (itA t) r s = core (itNode t) (itBox (blRoot (itA t)) 4) (itBox (blRoot (itA t)) 5) r s
  rw [val, H.2.1, H.2.2]
  --> ⊢ Old t (itA t) ∧ view t (core (itNode t) (itBox (blRoot (itA t)) 4) (itBox (blRoot (itA t)) 5)) = view t (box (itA t))
  exact ⟨o, view_congr fun e i => (h (e 0, e 1) (e 2, e 3) fun _ => inBox_iff.2 i).symm⟩

theorem source (H : blSource t x = 1) : Old t (itA t) ∧ ∀ e, InB (blBox t) e → ent (den x) e = ent (box (itA t)) e := by
  rw [blSource] at H
  --> H : blCovers t (itA t) x (blBox t 0) (blBox t 1) (blBox t 2) (blBox t 3) = 1
  obtain ⟨o, n, h⟩ := covers H
  --> o : Old t (itA t);  n : box (itA t) = maskT (InBox (blkBox (itA t))) (den x)
  --> h : ∀ (r s : Ix × Ix), (den x r s ≠ 0 → InSpan (blBox t 0) r.1.id ∧ InSpan (blBox t 1) r.2.id ∧ InSpan (blBox t 2) s.1.id ∧ InSpan (blBox t 3) s.2.id) → box (itA t) r s = den x r s
  exact ⟨o, fun e i => (h (e 0, e 1) (e 2, e 3) fun _ => inBox_iff.2 i).symm⟩

def Fits (t k : ℕ) (X : Ten) : Prop := ∀ r s : Ix × Ix, InSpan (blBox t (2 * k)) r.1.id ∧ InSpan (blBox t (2 * k + 1)) r.2.id ∧
  InSpan (blInner t 2) s.1.id ∧ InSpan (blInner t 3) s.2.id → X r s = den (nodeArg k (itNode t)) r s

theorem factor {k : ℕ} (H : blFactor t b k = 1) : Old t b ∧ Fits t k (box b) := by
  rw [blFactor] at H; /-> H : blCovers t b (nodeArg k (itNode t)) (blBox t (2 * k)) (blBox t (2 * k + 1)) (blInner t 2) (blInner t 3) = 1 -/ exact ⟨(covers H).1, fun r s i => (covers H).2.2 r s fun _ => i⟩

theorem val_mul (h : itNode t < nNode ∧ nodeOp (itNode t) = 2 ∧ nodeArg 0 (itNode t) < itNode t ∧ nodeArg 1 (itNode t) < itNode t)
    (hX : Fits t 0 X) (hY : Fits t 1 Y) : val t = view t (inner (blInner t 2) (blInner t 3) X * Yᵀ) := by
  refine view_congr fun e i => ?_
  --> e : ℕ → Ix;  i : InB (blBox t) e
  --> ⊢ ent (core (itNode t) (itBox t 4) (itBox t 5)) e = ent (inner (blInner t 2) (blInner t 3) X * Yᵀ) e
  replace i := all4.1 i
  --> i : InSpan (blBox t 0) (e 0).id ∧ InSpan (blBox t 1) (e 1).id ∧ InSpan (blBox t 2) (e 2).id ∧ InSpan (blBox t 3) (e 3).id
  rw [core, if_pos h, ent_inner, ent_inner]
  --> ⊢ (∑ s, if InSpan (itBox t 4) s.1.id ∧ InSpan (itBox t 5) s.2.id then den (nodeArg 0 (itNode t)) (e 0, e 1) s * den (nodeArg 1 (itNode t)) (e 2, e 3) s else 0) = ∑ s, if InSpan (blInner t 2) s.1.id ∧ InSpan (blInner t 3) s.2.id then X (e 0, e 1) s * Y (e 2, e 3) s else 0
  refine sum_congr rfl fun s _ => ?_
  --> s : Ix × Ix;  x✝ : s ∈ univ  ⊢ (if … then … else 0) = …
  by_cases j : InSpan (blInner t 2) s.1.id ∧ InSpan (blInner t 3) s.2.id
  --> j : InSpan (blInner t 2) s.1.id ∧ InSpan (blInner t 3) s.2.id
  · rw [if_pos j, hX _ _ ⟨i.1, i.2.1, j⟩, hY _ _ ⟨i.2.2.1, i.2.2.2, j⟩]
    --> ⊢ … = den (nodeArg 0 (itNode t)) (e 0, e 1) s * den (nodeArg 1 (itNode t)) (e 2, e 3) s
    simp only [blInner, inSpan_meet] at j; /-> j : (InSpan (itBox t (2 + 2)) s.1.id ∧ InSpan (supp (nodeArg 0 (itNode t)) 2) s.1.id ∧ InSpan (supp (nodeArg 1 (itNode t)) 2) s.1.id) ∧ InSpan (itBox t (3 + 2)) s.2.id ∧ InSpan (supp (nodeArg 0 (itNode t)) 3) s.2.id ∧ InSpan (supp (nodeArg 1 (itNode t)) 3) s.2.id -/ exact if_pos ⟨j.1.1, j.2.1⟩
  --> j : ¬(InSpan (blInner t 2) s.1.id ∧ InSpan (blInner t 3) s.2.id)
  · rw [if_neg j, ite_eq_right_iff]
    --> ⊢ InSpan (itBox t 4) s.1.id ∧ InSpan (itBox t 5) s.2.id → den (nodeArg 0 (itNode t)) (e 0, e 1) s * den (nodeArg 1 (itNode t)) (e 2, e 3) s = 0
    refine fun k => by_contra fun z => j ?_
    --> k : InSpan (itBox t 4) s.1.id ∧ InSpan (itBox t 5) s.2.id
    --> z : ¬den (nodeArg 0 (itNode t)) (e 0, e 1) s * den (nodeArg 1 (itNode t)) (e 2, e 3) s = 0
    --> ⊢ InSpan (blInner t 2) s.1.id ∧ InSpan (blInner t 3) s.2.id
    simp [blInner, k, (den_supp (left_ne_zero_of_mul z)).2.2, (den_supp (right_ne_zero_of_mul z)).2.2]

theorem operand {k : ℕ} (H : blOperand t b k = 1) : (Old t b ∧ Fits t k (box b)) ∧ inner (blInner t 2) (blInner t 3) (box b) = box b ∧
    Old t (blkRef b) ∧ sch 0 (box b) ≤ sch 0 (box (blkRef b)) := by
  rw [blOperand, ite1] at H
  --> H : blFactor t b k = 1 ∧ blkBox b 2 = blInner t 2 ∧ blkBox b 3 = blInner t 3 ∧ blCovers t (blkRef b) (nodeArg k (itNode t)) (blkBox b 0) (blkBox b 1) (blkBox b 2) (blkBox b 3) = 1
  obtain ⟨f, h2, h3, H⟩ := H
  --> f : blFactor t b k = 1;  h2 : blkBox b 2 = blInner t 2;  h3 : blkBox b 3 = blInner t 3
  --> H : blCovers t (blkRef b) (nodeArg k (itNode t)) (blkBox b 0) (blkBox b 1) (blkBox b 2) (blkBox b 3) = 1
  obtain ⟨o, -, H⟩ := covers H
  --> o : Old t (blkRef b)
  --> H : ∀ (r s : Ix × Ix), (den (nodeArg k (itNode t)) r s ≠ 0 → InSpan (blkBox b 0) r.1.id ∧ InSpan (blkBox b 1) r.2.id ∧ InSpan (blkBox b 2) s.1.id ∧ InSpan (blkBox b 3) s.2.id) → box (blkRef b) r s = den (nodeArg k (itNode t)) r s
  refine ⟨factor f, blk_eq_self fun _ _ e => ⟨trivial, h2 ▸ h3 ▸ ((supp_mask _ _).box e).2.2⟩, o, ?_⟩
  --> ⊢ sch 0 (box b) ≤ sch 0 (box (blkRef b))
  rw [blFactor] at f
  --> f : blCovers t b (nodeArg k (itNode t)) (blBox t (2 * k)) (blBox t (2 * k + 1)) (blInner t 2) (blInner t 3) = 1
  convert sch_blk_le 0 (fun r : Ix × Ix => InSpan (blkBox b 0) r.1.id ∧ InSpan (blkBox b 1) r.2.id)
    (fun s : Ix × Ix => InSpan (blkBox b 2) s.1.id ∧ InSpan (blkBox b 3) s.2.id) _
  --> ⊢ box b = blk (fun r => InSpan (blkBox b 0) r.1.id ∧ InSpan (blkBox b 1) r.2.id) (fun s => InSpan (blkBox b 2) s.1.id ∧ InSpan (blkBox b 3) s.2.id) (box (blkRef b))
  ext r s
  --> r s : Ix × Ix  ⊢ box b r s = blk … … (box (blkRef b)) r s
  rw [blk_apply, (covers f).2.1]
  --> ⊢ maskT (InBox (blkBox b)) (den (nodeArg k (itNode t))) r s = if (InSpan (blkBox b 0) r.1.id ∧ InSpan (blkBox b 1) r.2.id) ∧ … then box (blkRef b) r s else 0
  split_ifs with i <;> rw [and_assoc] at i
  --> i : InSpan (blkBox b 0) r.1.id ∧ InSpan (blkBox b 1) r.2.id ∧ InSpan (blkBox b 2) s.1.id ∧ InSpan (blkBox b 3) s.2.id
  --> ⊢ maskT (InBox (blkBox b)) (den (nodeArg k (itNode t))) r s = box (blkRef b) r s
  exacts [(if_pos i).trans (H r s fun _ => i).symm, if_neg i]

end
end Kag.VM

end

section -- Top.Norm



/-! The norm of a tensor with four masks `m g`. Leg `g` is a column if `m g` is odd. -/
namespace Kag.Tp
open Finset Numerics Matrix Kronecker VM
open Kag.Trunc (sn sn_0 sn_12 sn_tp sn_mul sn_kron sn_le_hs)
noncomputable section
set_option maxHeartbeats 100000
variable {t p q a b c d g n : ℕ} {m r : ℕ → ℕ} {i : Ix} {X Y : Ten}

theorem m_nonneg : 0 ≤ tpM a i := by unfold tpM tpW; /-> ⊢ 0 ≤ if InT (a / 1024) i then Real.exp ((↑(tpLog (a / 2) (tpPiece (min i.id 65534))) - 4096) / 100) else 0 -/ positivity
theorem m_in (h : tpM a i ≠ 0) : InT (a / 1024) i := (ite_ne_right_iff.1 h).1
theorem m_congr (h : a / 2 = b / 2) : tpM a = tpM b := by unfold tpM; /-> ⊢ (fun i => if InT (a / 1024) i then tpW (a / 2) i else 0) = fun i => if InT (b / 1024) i then tpW (b / 2) i else 0 -/ rw [h, show a / 1024 = b / 1024 by omega]
theorem meet_eq (a b : ℕ) : tpMeet a b / 1024 = meet (a / 1024) b ∧ tpMeet a b % 2 = a % 2 ∧ tpMeet a b / 2 % 512 = a / 2 % 512 := by rw [tpMeet]; /-> ⊢ (1024 * meet (a / 1024) b + a % 1024) / 1024 = meet (a / 1024) b ∧ (1024 * meet (a / 1024) b + a % 1024) % 2 = a % 2 ∧ (1024 * meet (a / 1024) b + a % 1024) / 2 % 512 = a / 2 % 512 -/ omega
def one (u : ℕ) (i : Ix) : ℝ := if InT u i then 1 else 0
theorem m_meet : tpM (tpMeet a b) i = one b i * tpM a i := by simp [tpM, one, meet_eq, tpW_congr (meet_eq a b).2.2, ite_and]
theorem flip_eq (a : ℕ) : tpFlip a / 1024 = a / 1024 ∧ tpFlip a % 2 = (a + 1) % 2 ∧ tpFlip a / 2 = tpInv (a / 2) := by rw [tpFlip, tpInv]; /-> ⊢ (4 * (a / 4) + (3 - a % 4)) / 1024 = a / 1024 ∧ (4 * (a / 4) + (3 - a % 4)) % 2 = (a + 1) % 2 ∧ (4 * (a / 4) + (3 - a % 4)) / 2 = 2 * (a / 2 / 2) + (1 - a / 2 % 2) -/ omega
theorem m_flip (h : InT (a / 1024) i) : tpM a i * tpM (tpFlip a) i = 1 := by simp [tpM, flip_eq, h, (tpW_pos ..).ne']
theorem m_empty (h : tpEmpty a = 1) : tpM a i = 0 := if_neg (by rw [tpEmpty, ite1] at h; unfold InT InSpan; /-> h : spanHi (a / 1024) ≤ spanLo (a / 1024)  ⊢ ¬(spanLo (a / 1024) ≤ min i.id 65534 ∧ min i.id 65534 < spanHi (a / 1024)) -/ omega)
theorem gain_nonneg : 0 ≤ tpGain a b := by simp only [tpGain, tpExp]; /-> ⊢ 0 ≤ Real.exp ((↑(tpTop a b) - 8192) / 100) -/ positivity
theorem m_gain : tpM a i * tpW (b / 2) i ≤ tpGain a b := by
  unfold tpM; split; swap; /-> h✝ : ¬InT (a / 1024) i  ⊢ 0 * tpW (b / 2) i ≤ tpGain a b -/ simp [gain_nonneg]
  --> h✝ : InT (a / 1024) i  ⊢ tpW (a / 2) i * tpW (b / 2) i ≤ tpGain a b
  rename_i h
  --> h : InT (a / 1024) i
  have M : Monotone tpPiece := monotone_nat_of_le_succ fun n => by rw [tpPiece.eq_1 (n + 1)]; /-> n : ℕ  ⊢ tpPiece n ≤ if n + 1 = 0 then 0 else tpPiece (n + 1 - 1) + tpJump (n + 1) -/ simp
  have K (n p j k q : ℕ) (h : p ≤ q) (l : q ≤ p + n) : tpLog j q + tpLog k q ≤ tpMax n p j k := by
    induction n <;> rw [tpMax] <;> obtain rfl | l := l.eq_or_lt <;> simp <;> omega
  simp only [tpGain, tpTop, tpExp, tpW, ← Real.exp_add]
  --> ⊢ Real.exp ((↑(tpLog (a / 2) (tpPiece (min i.id 65534))) - 4096) / 100 + (↑(tpLog (b / 2) (tpPiece (min i.id 65534))) - 4096) / 100) ≤ Real.exp ((↑(tpMax (tpPiece (spanHi (a / 1024) - 1) - tpPiece (spanLo (a / 1024))) (tpPiece (spanLo (a / 1024))) (a / 2) (b / 2)) - 8192) / 100)
  grw [← K _ _ _ _ _ (M h.1) ((M (Nat.le_sub_one_of_lt h.2)).trans (by omega))]; push_cast; gcongr 1; /-> ⊢ … + … ≤ (↑(tpLog (a / 2) (tpPiece (min i.id 65534))) + ↑(tpLog (b / 2) (tpPiece (min i.id 65534))) - 8192) / 100 -/ linarith
theorem m_le : |tpM a i| ≤ tpGain a 0 := by simpa [abs_of_nonneg m_nonneg] using m_gain (b := 0)
theorem huge : Fintype.card (Om nLev) = tpHuge := by
  rw [tpHuge]; induction nLev with
  --> ⊢ Fintype.card (Om 0) = 12 ^ 2 ^ 0
  | zero => rfl
  --> n : ℕ;  ih : Fintype.card (Om n) = 12 ^ 2 ^ n  ⊢ Fintype.card (Om (n + 1)) = 12 ^ 2 ^ (n + 1)
  | succ n ih => rw [pow_succ, pow_mul, ← ih, sq]; /-> ⊢ Fintype.card (Om (n + 1)) = Fintype.card (Om n) * Fintype.card (Om n) -/ exact Fintype.card_prod ..
theorem sn_one : sn t (diagonal (one a)) ≤ Real.exp (Real.log (max 1 (tpDim a) : ℕ) * (t / 24)) := by
  have p (i) : 0 ≤ one a i := by unfold one; /-> ⊢ 0 ≤ if InT a i then 1 else 0 -/ positivity
  have : ∑ i, one a i ≤ (max 1 (tpDim a) : ℕ) := by
    refine (Ix.sum fun n _ => if InSpan a (min n 65534) then 1 else 0).trans_le ?_
    --> ⊢ (∑ n ∈ range nAll, ∑ m ∈ range (2 * spin n + 1), if InSpan a (min n 65534) then 1 else 0) ≤ ↑(max 1 (tpDim a))
    simp only [sum_const, card_range, smul_ite, nsmul_one, smul_zero, ← sum_filter, ← Nat.cast_sum, Nat.cast_le, tpDim]
    --> ⊢ ∑ x ∈ range nAll with InSpan a (min x 65534), (2 * spin x + 1) ≤ max 1 (∑ i ∈ range ((if spanHi a < 65535 then spanHi a else 65536 + tpHuge) - spanLo a), (2 * spin (spanLo a + i) + 1))
    rw [← sum_Ico_eq_sum_range (2 * spin · + 1)]
    --> ⊢ … ≤ max 1 (∑ k ∈ Ico (spanLo a) …, (2 * spin k + 1))
    exact le_max_of_le_right (sum_le_sum_of_subset fun n => by rw [mem_filter, mem_range, mem_Ico, nAll, huge, InSpan]; /-> n : ℕ  ⊢ n < 65536 + tpHuge ∧ spanLo a ≤ min n 65534 ∧ min n 65534 < spanHi a → spanLo a ≤ n ∧ n < if spanHi a < 65535 then spanHi a else 65536 + tpHuge -/ split <;> omega)
  have d : (0 : ℝ) < (max 1 (tpDim a) : ℕ) := by simp
  refine Trunc.sn_diagonal ⟨by positivity, by positivity, _, fun i => div_nonneg (p i) d.le, fun S => ?_, fun i => ⟨p i, ?_⟩⟩
  --> S : Finset Ix  ⊢ ∑ i ∈ S, one a i / ↑(max 1 (tpDim a)) ≤ 1
  · rw [← sum_div, div_le_one d]; /-> ⊢ ∑ i ∈ S, one a i ≤ ↑(max 1 (tpDim a)) -/ exact (sum_le_univ_sum_of_nonneg p).trans this
  --> i : Ix
  --> ⊢ one a i ≤ Real.exp (Real.log ↑(max 1 (tpDim a)) * (↑t / 24)) * (one a i / ↑(max 1 (tpDim a))) ^ (↑t / 24)
  · rw [← Real.rpow_def_of_pos d, ← Real.mul_rpow d.le (div_nonneg (p i) d.le), mul_div_cancel₀ _ d.ne', one]; split; simp; /-> h✝ : ¬InT a i  ⊢ 0 ≤ 0 ^ (↑t / 24) -/ positivity
def side (a b : ℕ) := one (if a % 2 = b % 2 then a / 1024 else 1)
theorem sn_side (t a b : ℕ) : sn t (diagonal (side a b)) ≤ tpRoot a b t := by
  grw [side, sn_one, tpRoot]; by_cases h : a % 2 = b % 2
  --> h : a % 2 = b % 2
  --> ⊢ Real.exp (Real.log ↑(max 1 (tpDim (if a % 2 = b % 2 then a / 1024 else 1))) * (↑t / 24)) ≤ if t = 0 ∨ a % 2 ≠ b % 2 then 1 else Real.exp (Real.log ↑(max 1 (tpDim (a / 1024))) * (↑t / 24))
  · by_cases e : t = 0 <;> simp [h, e]
  --> h : ¬a % 2 = b % 2
  --> ⊢ Real.exp (Real.log ↑(max 1 (tpDim (if a % 2 = b % 2 then a / 1024 else 1))) * (↑t / 24)) ≤ if t = 0 ∨ a % 2 ≠ b % 2 then 1 else Real.exp (Real.log ↑(max 1 (tpDim (a / 1024))) * (↑t / 24))
  · simp [h, tpDim, spanHi, spanLo]

abbrev Q := (Ix × Ix) × Ix × Ix
abbrev lg (s : Q) := legOf s.1 s.2
def quad (e : ℕ → Ix) : Q := ((e 0, e 1), e 2, e 3)
def pick (a b : ℕ) (i : Ix) := if a % 2 = b % 2 then i else i0
def pin (r : ℕ → ℕ) (b : ℕ) (s : Q) := quad fun g => pick (r g) b (lg s g)
def NF (t : ℕ) (r : ℕ → ℕ) (f : Q → ℝ) := sn t (pm (pin r 0) (pin r 1) f)
def val (m : ℕ → ℕ) (X : Ten) (s : Q) := (∏ g ∈ range 4, tpM (m g) (lg s g)) * X s.1 s.2
def NN (t : ℕ) (m : ℕ → ℕ) (X : Ten) := NF t m (val m X)
variable {f : Q → ℝ} {s s' : Q}
theorem nn_nonneg : 0 ≤ NN t m X := Trunc.sn_nonneg ..
theorem prod4 (F : ℕ → ℝ) : ∏ g ∈ range 4, F g = F 0 * F 1 * F 2 * F 3 := by simp [prod_range_succ]
theorem quad_eq {e f : ℕ → Ix} : quad e = quad f ↔ ∀ g < 4, e g = f g := by simp [all4, quad, and_assoc]
theorem lg_quad (e : ℕ → Ix) (h : g < 4) : lg (quad e) g = e g := leg_eta e h
theorem lg_ext (h : ∀ g < 4, lg s g = lg s' g) : s = s' := quad_eq.2 h
theorem pin_eq : pin r b s = pin r b s' ↔ ∀ g < 4, r g % 2 = b % 2 → lg s g = lg s' g := quad_eq.trans (forall₂_congr fun g _ => by unfold pick; /-> ⊢ ((if r g % 2 = b % 2 then lg s g else i0) = if r g % 2 = b % 2 then lg s' g else i0) ↔ r g % 2 = b % 2 → lg s g = lg s' g -/ split <;> simp only [*, true_imp_iff, false_imp_iff])
theorem lg_pin (h : g < 4) (e : r g % 2 = b % 2) : lg (pin r b s) g = lg s g := (lg_quad _ h).trans (if_pos e)
theorem pin_mod (h : a % 2 = b % 2) : pin r a = pin r b := by unfold pin pick; /-> ⊢ (fun s => quad fun g => if r g % 2 = a % 2 then lg s g else i0) = fun s => quad fun g => if r g % 2 = b % 2 then lg s g else i0 -/ rw [h]
theorem nf_eq (b : ℕ) : NF t r f = sn t (pm (pin r b) (pin r (b + 1)) f) := by
  by_cases h : b % 2 = 0
  --> h : b % 2 = 0
  · rw [NF]; /-> ⊢ sn t (pm (pin r 0) (pin r 1) f) = sn t (pm (pin r b) (pin r (b + 1)) f) -/ congr 2 <;> exact pin_mod (by omega)
  --> h : ¬b % 2 = 0
  · rw [NF, ← sn_tp, pm_tp]; /-> ⊢ sn t (pm (pin r 1) (pin r 0) f) = sn t (pm (pin r b) (pin r (b + 1)) f) -/ congr 2 <;> exact pin_mod (by omega)
theorem nf_hs : NF 12 r f = l2 f := (sn_12 _).trans <| pm_hs fun s s' => ⟨fun h => lg_ext fun g l =>
  (Nat.mod_two_eq_zero_or_one _).elim (pin_eq.1 h.2 g l) (pin_eq.1 h.1 g l), by simp +contextual⟩
theorem nf_le : NF t r f ≤ l2 f := (Trunc.sn_anti _ (min_le_right ..)).trans_eq nf_hs
theorem nf_row (h : g < 4) (w : Ix → ℝ) : NF t r (fun s => w (lg s g) * f s) = sn t (diagonal (fun s => w (lg s g)) * pm (pin r (r g)) (pin r (r g + 1)) f) := by
  simp only [pm_row, lg_pin h rfl, ← nf_eq]
theorem nf_wt {w : ℕ → Ix → ℝ} {c : ℕ → ℝ} (h : ∀ g < n, ∀ i, |w g i| ≤ c g) (l : n ≤ 4) :
    NF t r (fun s => (∏ g ∈ range n, w g (lg s g)) * f s) ≤ (∏ g ∈ range n, c g) * NF t r f := by
  induction n with
  --> h : ∀ g < 0, ∀ (i : Ix), |w g i| ≤ c g;  l : 0 ≤ 4
  --> ⊢ (NF t r fun s => (∏ g ∈ range 0, w g (lg s g)) * f s) ≤ (∏ g ∈ range 0, c g) * NF t r f
  | zero => simp
  | succ n ih =>
    --> ih : (∀ g < n, ∀ (i : Ix), |w g i| ≤ c g) → n ≤ 4 → (NF t r fun s => (∏ g ∈ range n, w g (lg s g)) * f s) ≤ (∏ g ∈ range n, c g) * NF t r f
    --> h : ∀ g < n + 1, ∀ (i : Ix), |w g i| ≤ c g;  l : n + 1 ≤ 4
    --> ⊢ (NF t r fun s => (∏ g ∈ range (n + 1), w g (lg s g)) * f s) ≤ (∏ g ∈ range (n + 1), c g) * NF t r f
    rw [Nat.forall_lt_succ_right] at h; simp only [prod_range_succ_comm, mul_assoc]; rw [nf_row l]
    --> h : (∀ m < n, ∀ (i : Ix), |w m i| ≤ c m) ∧ ∀ (i : Ix), |w n i| ≤ c n
    --> ⊢ sn t ((diagonal fun s => w n (lg s n)) * pm (pin r (r n)) (pin r (r n + 1)) fun s => (∏ g ∈ range n, w g (lg s g)) * f s) ≤ c n * ((∏ g ∈ range n, c g) * NF t r f)
    exact sn_mul ((sn_0 _).trans_le (op_diagonal_le ((abs_nonneg _).trans (h.2 i0)) fun _ => h.2 _)) ((nf_eq _).ge.trans (ih h.1 (by omega))) (by omega)
theorem val_in (h : val m X s ≠ 0) (l : g < 4) : InT (m g / 1024) (lg s g) := m_in (prod_ne_zero_iff.1 (left_ne_zero_of_mul h) g (mem_range.2 l))
theorem nf_gain {n : ℕ → ℕ} (h : ∀ g < 4, tpMeet (m g) (n g / 1024) = m g) : NF t r (val m X) ≤ (∏ g ∈ range 4, tpGain (m g) (tpFlip (n g))) * NF t r (val n X) := by
  refine (congrArg _ (funext fun s => ?_)).trans_le (nf_wt (fun g _ i => (abs_of_nonneg (mul_nonneg m_nonneg (tpW_pos _ i).le)).trans_le m_gain) le_rfl)
  --> s : Q
  --> ⊢ val m X s = (∏ g ∈ range 4, tpM (m g) (lg s g) * tpW (tpFlip (n g) / 2) (lg s g)) * val n X s
  rw [val, val, ← mul_assoc, ← prod_mul_distrib]; congr! 2 with g l
  --> g : ℕ;  l : g ∈ range 4
  --> ⊢ tpM (m g) (lg s g) = tpM (m g) (lg s g) * tpW (tpFlip (n g) / 2) (lg s g) * tpM (n g) (lg s g)
  rw [← h g (mem_range.1 l), m_meet, one, tpM.eq_1 (n g)]; /-> ⊢ (if InT (n g / 1024) (lg s g) then 1 else 0) * tpM (m g) (lg s g) = (if InT (n g / 1024) (lg s g) then 1 else 0) * tpM (m g) (lg s g) * tpW (tpFlip (n g) / 2) (lg s g) * if InT (n g / 1024) (lg s g) then tpW (n g / 2) (lg s g) else 0 -/ split <;> simp [flip_eq, (tpW_pos ..).ne']
theorem nf_same (h : ∀ g < 4, tpSame (m g) (r g) = 1) (H : ∀ s, f s ≠ 0 → ∀ g < 4, InT (m g / 1024) (lg s g)) : NF t m f = NF t r f := pm_congr _ _ fun s s' z z' => by
  --> ⊢ (pin m 0 s = pin m 0 s' ↔ pin r 0 s = pin r 0 s') ∧ (pin m 1 s = pin m 1 s' ↔ pin r 1 s = pin r 1 s')
  simp only [pin_eq]
  --> ⊢ ((∀ g < 4, m g % 2 = 0 % 2 → lg s g = lg s' g) ↔ ∀ g < 4, r g % 2 = 0 % 2 → lg s g = lg s' g) ∧ ((∀ g < 4, m g % 2 = 1 % 2 → lg s g = lg s' g) ↔ ∀ g < 4, r g % 2 = 1 % 2 → lg s g = lg s' g)
  constructor <;> refine forall₂_congr fun g l => ?_ <;> specialize h g l <;> rw [tpSame, ite1] at h <;> obtain h | h := h <;> try rw [h]
  --> g : ℕ;  l : g < 4
  --> h : spanHi (m g / 1024) ≤ spanLo (m g / 1024) + 1 ∧ spanHi (m g / 1024) < 65535 ∧ spin (spanLo (m g / 1024)) = 0
  --> ⊢ m g % 2 = 0 % 2 → lg s g = lg s' g ↔ r g % 2 = 0 % 2 → lg s g = lg s' g
  all_goals
    have k {i} (e : InT (m g / 1024) i) : i.id = spanLo (m g / 1024) ∧ i.m = 0 := by
      have : i.id = spanLo (m g / 1024) := by unfold InT InSpan at e; omega
      simpa [this, h] using i.m_lt
    simp only [Ix.ext_iff, k (H _ z g l), k (H _ z' g l), and_self, implies_true]
theorem nn_same (h : ∀ g < 4, tpSame (m g) (r g) = 1) : NN t m X = NF t r (val m X) := nf_same h fun _ z _ => val_in z
theorem nf_succ : NF t (r · + 1) f = NF t r f := by rw [nf_eq 1, NF]; unfold pin pick; /-> ⊢ sn t (pm (fun s => quad fun g => if (fun x => r x + 1) g % 2 = 1 % 2 then lg s g else i0) (fun s => quad fun g => if (fun x => r x + 1) g % 2 = (1 + 1) % 2 then lg s g else i0) f) = sn t (pm (fun s => quad fun g => if r g % 2 = 0 % 2 then lg s g else i0) (fun s => quad fun g => if r g % 2 = 1 % 2 then lg s g else i0) f) -/ congr! 6 <;> grind
theorem nn_congr (h : ∀ g < 4, m g % 2 = r g % 2) (e : ∀ s, val m X s = val r Y s) : NN t m X = NN t r Y := by
  rw [nn_same (r := r) fun g l => by simp [tpSame, h g l], funext e, NN]
theorem nn_ext (h : ∀ g < 4, m g = r g) : NN t m X = NN t r X := nn_congr (by simp +contextual [h]) (by simp [val, prod4, h])
theorem nn_std (h : ∀ g < 4, m g % 2 = g / 2) : NN t m X = sn t (MM (m 0) (m 1) * X * MM (m 2) (m 3)) := by
  refine (pm_congr Prod.fst Prod.snd (by simp [pin_eq, all4, h])).trans (congrArg _ ?_)
  --> ⊢ pm Prod.fst Prod.snd (val m X) = MM (m 0) (m 1) * X * MM (m 2) (m 3)
  ext r c; rw [pm_apply, Fintype.sum_prod_type]; simp only [ite_and, sum_ite_irrel, sum_const_zero, Fintype.sum_ite_eq']; simp [val, prod4]; /-> r c : Ix × Ix  ⊢ tpM (m 0) r.1 * tpM (m 1) r.2 * tpM (m 2) c.1 * tpM (m 3) c.2 * X r c = tpM (m 0) r.1 * tpM (m 1) r.2 * X r c * (tpM (m 2) c.1 * tpM (m 3) c.2) -/ ring
theorem nn_add : NN t m (X + Y) ≤ NN t m X + NN t m Y := Trunc.sn_add le_rfl le_rfl le_rfl (by rw [← pm_add]; /-> ⊢ pm (pin m 0) (pin m 1) (val m (X + Y)) = pm (pin m 0) (pin m 1) (val m X + val m Y) -/ exact congrArg _ (funext fun _ => mul_add ..))
theorem Onto.inj (h : Onto p) : Set.InjOn (permLeg p) (range 4) := injOn_of_surjOn_of_card_le _ (fun _ _ => by simp [leg_lt]) (fun g => by simpa using h g) le_rfl
theorem nn_perm (h : Onto p) : NN t m (permT p X) = NN t (fun g => m (permLeg p g)) X := by
  let e (s : Q) := quad fun g => lg s (permLeg p g)
  have E (s) {g} (l : g < 4) : lg (e s) g = _ := lg_quad _ l
  --> E : ∀ (s : Q) {g : ℕ}, g < 4 → lg (e s) g = lg s (permLeg p g)
  have I : e.Injective := fun s s' H => lg_ext (h.all.2 (quad_eq.1 H))
  conv_rhs => rw [NN, NF, pm_comp e I fun s _ => I.surjective_of_finite (.refl _) s]
  --> ⊢ NN t m (permT p X) = sn t (pm (pin (fun g => m (permLeg p g)) 0 ∘ e) (pin (fun g => m (permLeg p g)) 1 ∘ e) (val (fun g => m (permLeg p g)) X ∘ e))
  refine (pm_congr _ _ fun s s' _ _ => ?_).trans (congrArg _ (congrArg _ (funext fun s => congrArg₂ (· * ·) ?_ rfl)))
  --> s s' : Q;  x✝¹ : val m (permT p X) s ≠ 0;  x✝ : val m (permT p X) s' ≠ 0
  --> ⊢ (pin m 0 s = pin m 0 s' ↔ … s = (pin (fun g => m (permLeg p g)) 0 ∘ e) s') ∧ (pin m 1 s = pin m 1 s' ↔ … s = (pin (fun g => m (permLeg p g)) 1 ∘ e) s')
  · simp +contextual only [Function.comp, pin_eq, E]; /-> ⊢ ((∀ g < 4, m g % 2 = 0 % 2 → lg s g = lg s' g) ↔ ∀ g < 4, m (permLeg p g) % 2 = 0 % 2 → lg s (permLeg p g) = lg s' (permLeg p g)) ∧ ((∀ g < 4, m g % 2 = 1 % 2 → lg s g = lg s' g) ↔ ∀ g < 4, m (permLeg p g) % 2 = 1 % 2 → lg s (permLeg p g) = lg s' (permLeg p g)) -/ exact ⟨h.all, h.all⟩
  --> s : Q
  --> ⊢ ∏ g ∈ range 4, tpM (m g) (lg s g) = ∏ g ∈ range 4, tpM ((fun g => m (permLeg p g)) g) (lg (e s) g)
  · exact (prod_nbij _ (by simp [leg_lt]) (Onto.inj h) (fun g => by simpa using h g) fun g l => by rw [E s (mem_range.1 l)]).symm

theorem val_meet (u : ℕ → ℕ) : val (fun g => tpMeet (m g) (u g)) X s = (∏ g ∈ range 4, one (u g) (lg s g)) * val m X s := by simp only [val, m_meet, prod_mul_distrib, mul_assoc]
theorem nn_supp {u : ℕ → ℕ} (h : TSupp u X) : NN t (fun g => tpMeet (m g) (u g)) X = NN t m X := nn_congr (by simp [meet_eq]) fun s => by
  --> ⊢ val (fun g => tpMeet (m g) (u g)) X s = val m X s
  by_cases z : X s.1 s.2 = 0; /-> z : X s.1 s.2 = 0 -/ simp [val, z]
  --> z : ¬X s.1 s.2 = 0
  rw [val_meet, prod_eq_one fun g l => by exact if_pos (h (lg s) z g (mem_range.1 l)), one_mul]
theorem val_cut : val (fun g => tpCut (m g) g a n) X s = one (tpHalf a (n / 4)) (lg s (n % 4)) * val m X s := by
  simp only [tpCut, val_meet]; /-> ⊢ (∏ g ∈ range 4, one (if g = n % 4 then tpHalf a (n / 4) else 65535) (lg s g)) * val m X s = … -/ rw [prod_eq_single_of_mem (n % 4) (mem_range.2 (by omega)) (by simp +contextual [one]), if_pos rfl]
theorem cut_side : tpCut a g b n % 2 = a % 2 := by simp [tpCut, meet_eq]
theorem half_iff : InT (tpHalf 1 n) i ↔ ¬InT (tpHalf 0 n) i := by simp [InT, tpHalf, inSpan_span]
theorem half_sq : one (tpHalf 0 n) i ^ 2 + one (tpHalf 1 n) i ^ 2 = 1 := by by_cases h : InT (tpHalf 0 n) i <;> simp [one, half_iff, h]
variable {e : ℕ → ℝ}
theorem nn_cover (H : ∀ h < 2, NN t (fun g => tpCut (m g) g h n) X ≤ e h) : NN t m X ≤ √(e 0 ^ 2 + e 1 ^ 2) := by
  have K h l := (H h l).trans' (((nn_same (r := m) (by simp [tpSame, cut_side])).trans (congrArg _ (funext fun _ => val_cut))).trans (nf_row (Nat.mod_lt n four_pos) _)).ge
  --> K : ∀ h < 2, sn t ((diagonal fun s => one (tpHalf h (n / 4)) (lg s (n % 4))) * pm (pin m (m (n % 4))) (pin m (m (n % 4) + 1)) (val m X)) ≤ e h
  rw [NN, nf_eq, ← Matrix.one_mul (pm _ _ _), ← diagonal_one]
  --> ⊢ sn t ((diagonal fun x => 1) * pm (pin m ?m.110) (pin m (?m.110 + 1)) (val m X)) ≤ √(e 0 ^ 2 + e 1 ^ 2)
  exact Trunc.sn_cover (c := 1) (by positivity) (K 0 two_pos) (K 1 one_lt_two) (by simp [half_sq]) (by rw [Real.sq_sqrt (by positivity)]; /-> ⊢ 1 ^ 2 * (e 0 ^ 2 + e 1 ^ 2) ≤ e 0 ^ 2 + e 1 ^ 2 -/ simp)
theorem nn_two (o : m (a % 4) % 2 ≠ m (b % 4) % 2) (H : ∀ h < 4, NN 0 (fun g => tpCut (tpCut (m g) g (h / 2) a) g (h % 2) b) X ≤ e h) : NN 0 m X ≤ tpTwo (e 0) (e 1) (e 2) (e 3) := by
  rw [tpTwo, NN, nf_eq (m (a % 4))]
  --> ⊢ sn 0 (pm (pin m (m (a % 4))) (pin m (m (a % 4) + 1)) (val m X)) ≤ (√((e 0 + e 3) ^ 2 + (e 1 - e 2) ^ 2) + √((e 0 - e 3) ^ 2 + (e 1 + e 2) ^ 2)) / 2
  refine op_two _ (fun h s => one (tpHalf h (a / 4)) (lg s (a % 4))) (fun h s => one (tpHalf h (b / 4)) (lg s (b % 4))) (fun _ => half_sq) (fun _ => half_sq) e fun h l => (Eq.le ?_).trans (H h l)
  --> h : ℕ;  l : h < 4
  --> ⊢ sn 0 ((diagonal fun s => one (tpHalf (h / 2) (a / 4)) (lg s (a % 4))) * pm (pin m (m (a % 4))) (pin m (m (a % 4) + 1)) (val m X) * diagonal fun s => one (tpHalf (h % 2) (b / 4)) (lg s (b % 4))) = NN 0 (fun g => tpCut (tpCut (m g) g (h / 2) a) g (h % 2) b) X
  rw [nn_same (r := m) (by simp [tpSame, cut_side]), nf_eq (m (a % 4)), pm_row, pm_col]; congr! 3
  --> x✝ : Q
  --> ⊢ one (tpHalf (h % 2) (b / 4)) (lg (pin m (m (a % 4) + 1) x✝) (b % 4)) * (one (tpHalf (h / 2) (a / 4)) (lg (pin m (m (a % 4)) x✝) (a % 4)) * val m X x✝) = val … X x✝
  rw [val_cut, val_cut, lg_pin, lg_pin] <;> omega

theorem inner_eq (g n x : ℕ) : tpInner g n x / 1024 = meet (supp (nodeArg 0 x) g) (supp (nodeArg 1 x) g) ∧ tpInner g n x % 2 = n % 2 := by rw [tpInner, tpMask]; /-> ⊢ (1024 * … + 2 * (n / 32 / 512 ^ (3 - g) % 512) + n % 2) / 1024 = meet (supp (nodeArg 0 x) g) (supp (nodeArg 1 x) g) ∧ (1024 * meet (supp (nodeArg 0 x) g) (supp (nodeArg 1 x) g) + 2 * (n / 32 / 512 ^ (3 - g) % 512) + n % 2) % 2 = n % 2 -/ omega
theorem m_side : tpM a i * side a b (pick a b i) = tpM a i := by unfold tpM side one pick; /-> ⊢ ((if InT (a / 1024) i then tpW (a / 2) i else 0) * if InT (if a % 2 = b % 2 then a / 1024 else 1) (if a % 2 = b % 2 then i else i0) then 1 else 0) = if InT (a / 1024) i then tpW (a / 2) i else 0 -/ split_ifs <;> simp_all
theorem nn_mul (ht : t ≤ p + q) (o : ∀ g, r g % 2 = n % 2) (h : ∀ a b c, X a c * Y b c ≠ 0 → InT (r 2 / 1024) c.1 ∧ InT (r 3 / 1024) c.2) :
    NN t m (X * Yᵀ) ≤ NN p (fun g => if g < 2 then m g else r g) X * (tpRoot (m 2) (n + 1) p * tpRoot (m 3) (n + 1) p) *
      (NN q (fun g => if g < 2 then m (2 + g) else tpFlip (r g)) Y * (tpRoot (m 0) n q * tpRoot (m 1) n q)) := by
  have K t a b n := sn_kron (sn_side t a n) (sn_side t b n)
  --> K : ∀ (t a b n : ℕ), sn t (kroneckerMap (fun x1 x2 => x1 * x2) (diagonal (side a n)) (diagonal (side b n))) ≤ tpRoot a n t * tpRoot b n t
  simp only [diagonal_kronecker_diagonal] at K
  --> K : ∀ (t a b n : ℕ), sn t (diagonal fun mn => side a n mn.1 * side b n mn.2) ≤ tpRoot a n t * tpRoot b n t
  have L m X n (s : Q) : val m X s * (side (m 0) n (pick (m 0) n s.1.1) * side (m 1) n (pick (m 1) n s.1.2)) = val m X s := by
    simp [val, prod4]; /-> ⊢ tpM (m 0) s.1.1 * tpM (m 1) s.1.2 * tpM (m 2) s.2.1 * tpM (m 3) s.2.2 * X s.1 s.2 * … = tpM (m 0) s.1.1 * tpM (m 1) s.1.2 * tpM (m 2) s.2.1 * tpM (m 3) s.2.2 * X s.1 s.2 -/ linear_combination tpM (m 2) s.2.1 * tpM (m 3) s.2.2 * X s.1 s.2 * congr($(@m_side (m 0) n s.1.1) * $(@m_side (m 1) n s.1.2))
  let P g b (s : Ix × Ix) := (pick (m g) b s.1, pick (m (g + 1)) b s.2)
  have := pm_mul (ρ := P 0 (n + 1)) (κ := P 0 n) (ρ' := P 2 (n + 1)) (κ' := P 2 n) _ _ (K p (m 2) (m 3) (n + 1)) (K q (m 0) (m 1) n) ht
    (L (fun g => if g < 2 then m g else r g) X n) (L (fun g => if g < 2 then m (2 + g) else tpFlip (r g)) Y (n + 1))
  have z : (n + 1) % 2 ≠ n % 2 := by omega
  have o' g : (r g + 1) % 2 = (n + 1) % 2 := by have := o g; /-> this : r g % 2 = n % 2 -/ omega
  simp only [NN, nf_eq (n + 1), pin_mod (a := n + 1 + 1) (b := n) (by omega)]
  --> ⊢ sn t (pm (pin m (n + 1)) (pin m n) (val m (X * Yᵀ))) ≤ sn p (pm (pin … (n + 1)) (pin (fun g => if g < 2 then m g else r g) n) (val (fun g => if g < 2 then m g else r g) X)) * … * (sn q (pm (pin … (n + 1)) (pin (fun g => if g < 2 then m (2 + g) else tpFlip (r g)) n) (val (fun g => if g < 2 then m (2 + g) else tpFlip (r g)) Y)) * …)
  refine (Eq.le (congrArg _ (congrArg _ (funext fun s => ?_)))).trans (this.trans_eq (congrArg₂ (fun x y => x * _ * (y * _)) (pm_congr _ _ ?_) (pm_congr _ _ ?_)))
  --> s : Q  ⊢ val m (X * Yᵀ) s = ∑ c, val … X (s.1, c) * val … Y (s.2, c)
  · simp [val, prod4, Matrix.mul_apply, Finset.mul_sum]; congr 1; ext c
    --> c : Ix × Ix
    --> ⊢ tpM (m 0) s.1.1 * tpM (m 1) s.1.2 * tpM (m 2) s.2.1 * tpM (m 3) s.2.2 * (X s.1 c * Y s.2 c) = tpM (m 0) s.1.1 * tpM (m 1) s.1.2 * tpM (r 2) c.1 * tpM (r 3) c.2 * X s.1 c * (tpM (m 2) s.2.1 * tpM (m 3) s.2.2 * tpM (tpFlip (r 2)) c.1 * tpM (tpFlip (r 3)) c.2 * Y s.2 c)
    obtain z | z := eq_or_ne (X s.1 c * Y s.2 c) 0; /-> z : X s.1 c * Y s.2 c = 0 -/ grind
    --> z : X s.1 c * Y s.2 c ≠ 0
    have := m_flip (h _ _ _ z).1; have := m_flip (h _ _ _ z).2; /-> this✝ : tpM (r 2) c.1 * tpM (tpFlip (r 2)) c.1 = 1;  this : tpM (r 3) c.2 * tpM (tpFlip (r 3)) c.2 = 1 -/ grind
  --> ⊢ ∀ (s r_1 : (Ix × Ix) × Ix × Ix), val … X s ≠ 0 → val … X r_1 ≠ 0 → (P 0 (n + 1) s.1 = P 0 (n + 1) r_1.1 ↔ pin … (n + 1) s = pin (fun g => if g < 2 then m g else r g) (n + 1) r_1) ∧ (Prod.map (P 0 n) id s = Prod.map (P 0 n) id r_1 ↔ pin (fun g => if g < 2 then m g else r g) n s = pin (fun g => if g < 2 then m g else r g) n r_1)
  all_goals intro s s' _ _; simp [pin, quad, pick, P, o, o', z, z.symm, flip_eq, Prod.ext_iff]
theorem nn_hs {c : ℕ → ℝ} (h : ∀ g i, |tpM (m g) i| ≤ c g) : NN t m X ≤ c 0 * c 1 * c 2 * c 3 * sch 2 X := by
  rw [hs_eq_l2, ← prod4]; /-> ⊢ NN t m X ≤ (∏ g ∈ range 4, c g) * l2 fun e => X e.1 e.2 -/ exact (nf_wt (fun g _ => h g) le_rfl).trans (mul_le_mul_of_nonneg_left nf_le (prod_nonneg fun g _ => (abs_nonneg _).trans (h g i0)))
theorem hs_dot {f g : Q → ℝ} (h : ∀ s, f s * g s = X s.1 s.2 * Y s.1 s.2) : sch 2 (sem 0 X Y) ≤ l2 f * l2 g := by
  grw [← l2_mono (u := fun s => if s.1.2 = i0 then f s else 0) (v := f) fun _ => by split <;> simp, ← abs_dot_le, sem, if_pos rfl, hs_eq]
  --> ⊢ √(∑ i, ∑ j, single (i0, i0) (i0, i0) (∑ a, ∑ r, X (a, i0) r * Y (a, i0) r) i j ^ 2) ≤ |(fun s => if s.1.2 = i0 then f s else 0) ⬝ᵥ g|
  simp [single_apply, ite_and, Real.sqrt_sq_eq_abs, dotProduct, h, Fintype.sum_prod_type]
theorem nn_ident (o : m 0 % 2 ≠ m 2 % 2) : NN t m (den (leaf 0)) ≤ if tpEmpty (tpMeet (m 0) (m 2 / 1024)) = 1 then 0
    else tpGain (tpMeet (m 0) (m 2 / 1024)) (m 2) * tpGain (m 1) 0 * tpGain (m 3) 0 * tpRoot (tpMeet (m 0) (m 2 / 1024)) (m 0) t := by
  have L : den (leaf 0) = diagonal fun r => if InSpan 65535 r.1.id ∧ r.2 = i0 then 1 else 0 := by
    ext ⟨a, b⟩ ⟨c, d⟩; have h := congr($(den2_ident 65535) a c)
    --> a b c d : Ix;  h : den2 (ident 65535) a c = proj 65535 a c
    --> ⊢ den (leaf 0) (a, b) (c, d) = diagonal (fun r => if InSpan 65535 r.1.id ∧ r.2 = i0 then 1 else 0) (a, b) (c, d)
    simp [ident, cut2, den2, den_cut4, blk_apply, proj, diagonal_apply, den_leaf, leafT, maskT, InBox, leafSupp, Ix.id_eq_zero] at h ⊢; /-> h : (if InSpan 65535 a.id ∧ InSpan 65535 c.id then if InSpan 65535 a.id ∧ InSpan 65535 c.id then toTen (leafRed 0) (a, i0) (c, i0) else 0 else 0) = if a = c then if InSpan 65535 a.id then 1 else 0 else 0  ⊢ (if InSpan 65535 a.id ∧ b = i0 ∧ InSpan 65535 c.id ∧ d = i0 then toTen (leafRed 0) (a, b) (c, d) else 0) = if a = c ∧ b = d then if InSpan 65535 a.id ∧ b = i0 then 1 else 0 else 0 -/ grind
  set u := tpMeet (m 0) (m 2 / 1024)
  --> ⊢ NN t m (den (leaf 0)) ≤ if tpEmpty u = 1 then 0 else tpGain u (m 2) * tpGain (m 1) 0 * tpGain (m 3) 0 * tpRoot u (m 0) t
  let w i := if InSpan 65535 i.id then tpM u i * tpW (m 2 / 2) i * tpM (m 1) i0 * tpM (m 3) i0 else 0
  have o' : m 2 % 2 = (m 0 + 1) % 2 := by omega
  rw [NN, nf_eq (m 0), pm_comp (fun i => ((i, i0), i, i0)) (fun _ _ => by simp) (by simp +contextual [val, L, diagonal_apply]), pm_congr id id fun _ _ _ _ => by simp +contextual [pin_eq, all4, o']]
  --> ⊢ sn t (pm id id (val m (den (leaf 0)) ∘ fun i => ((i, i0), i, i0))) ≤ …
  trans sn t (diagonal w * diagonal (side u (m 0)))
  --> ⊢ … ≤ sn t (diagonal w * diagonal (side u (m 0)))
  · rw [diagonal_mul_diagonal, ← sum_single_eq_diagonal]; refine (congrArg _ (sum_congr rfl fun i _ => congrArg _ ?_)).le
    --> i : Ix;  x✝ : i ∈ univ  ⊢ (val m (den (leaf 0)) ∘ fun i => ((i, i0), i, i0)) i = w i * side u (m 0) i
    simp [val, prod4, L, w, side, u, meet_eq, m_meet]; simp only [tpM.eq_1 (m 0), tpM.eq_1 (m 2), one, inT_meet]; /-> ⊢ (if InSpan 65535 i.id then ((if InT (m 0 / 1024) i then tpW (m 0 / 2) i else 0) * tpM (m 1) i0 * if InT (m 2 / 1024) i then tpW (m 2 / 2) i else 0) * tpM (m 3) i0 else 0) = if InSpan 65535 i.id then ((if InT (m 2 / 1024) i then 1 else 0) * if InT (m 0 / 1024) i then tpW (m 0 / 2) i else 0) * tpW (m 2 / 2) i * tpM (m 1) i0 * tpM (m 3) i0 * if InT (m 0 / 1024) i ∧ InT (m 2 / 1024) i then 1 else 0 else 0 -/ grind
  --> ⊢ sn t (diagonal w * diagonal (side u (m 0))) ≤ …
  split; /-> h✝ : tpEmpty u = 1  ⊢ sn t (diagonal w * diagonal (side u (m 0))) ≤ 0 -/ simp [w, m_empty ‹_›]
  --> h✝ : ¬tpEmpty u = 1
  --> ⊢ sn t (diagonal w * diagonal (side u (m 0))) ≤ tpGain u (m 2) * tpGain (m 1) 0 * tpGain (m 3) 0 * tpRoot u (m 0) t
  have z := @gain_nonneg
  --> z : ∀ {a b : ℕ}, 0 ≤ tpGain a b
  refine sn_mul ((sn_0 _).trans_le (op_diagonal_le (by bound) fun i => ?_)) (sn_side ..) (by omega)
  --> i : Ix  ⊢ |w i| ≤ tpGain u (m 2) * tpGain (m 1) 0 * tpGain (m 3) 0
  simp only [w]; split; swap; rw [abs_zero]; /-> h✝ : ¬InSpan 65535 i.id  ⊢ 0 ≤ tpGain u (m 2) * tpGain (m 1) 0 * tpGain (m 3) 0 -/ bound
  --> h✝ : InSpan 65535 i.id
  --> ⊢ |tpM u i * tpW (m 2 / 2) i * tpM (m 1) i0 * tpM (m 3) i0| ≤ tpGain u (m 2) * tpGain (m 1) 0 * tpGain (m 3) 0
  rw [abs_mul, abs_mul, abs_of_nonneg (mul_nonneg m_nonneg (tpW_pos ..).le)]; /-> ⊢ tpM u i * tpW (m 2 / 2) i * |tpM (m 1) i0| * |tpM (m 3) i0| ≤ tpGain u (m 2) * tpGain (m 1) 0 * tpGain (m 3) 0 -/ gcongr <;> first | exact m_le | exact m_gain | bound

/-- Proved in Top/In.lean. -/
def _root_.Kag.FindOK [Legs] := ∀ x t m, NN t m (tden x) ≤ tpFind tpFacts x t (m 0) (m 1) (m 2) (m 3)
theorem _root_.Kag.FindOK.top [Legs] (K : FindOK) : TopOK := fun x t a b c d => by
  --> ⊢ sn t (MM a b * tden x * MM c d) ≤ tpNrm x t a b c d
  rw [tpNrm]; refine (Eq.le ?_).trans (K x t fun g => 2 * (legOf (a, b) (c, d) g / 2) + g / 2)
  --> ⊢ sn t (MM a b * tden x * MM c d) = NN t (fun g => 2 * (legOf (a, b) (c, d) g / 2) + g / 2) (tden x)
  rw [nn_std (by omega)]; have E a : tpM (2 * (a / 2)) = tpM a ∧ tpM (2 * (a / 2) + 1) = tpM a := ⟨m_congr (by omega), m_congr (by omega)⟩
  --> ⊢ sn t (MM a b * tden x * MM c d) = sn t (MM (2 * (legOf (a, b) (c, d) 0 / 2) + 0 / 2) (2 * (legOf (a, b) (c, d) 1 / 2) + 1 / 2) * tden x * MM (2 * (legOf (a, b) (c, d) 2 / 2) + 2 / 2) (2 * (legOf (a, b) (c, d) 3 / 2) + 3 / 2))
  simp [MM, E]

end
end Kag.Tp

end

section -- Top.Eval


/-! Every plan gives a valid bound. -/
namespace Kag.Tp
open Finset Numerics Matrix VM
open Kag.Trunc (sn)
noncomputable section
set_option maxHeartbeats 200000
variable [Legs] {o p x y t w : ℕ} {m : ℕ → ℕ}

theorem tden_turn : tden (tpTurn x) = tden x := by
  simp only [tpTurn]; split; swap; /-> h✝ : ¬x = mulT (cut (nodeArg 0 x) 1 1) (perm (mulT (cut (nodeArg 0 (nodeArg 0 (nodeArg 1 x))) 3 1) (nodeArg 1 (nodeArg 0 (nodeArg 1 x)))) 0 2 1 3)  ⊢ tden x = tden x -/ rfl
  --> h✝ : x = mulT (cut (nodeArg 0 x) 1 1) (perm (mulT (cut (nodeArg 0 (nodeArg 0 (nodeArg 1 x))) 3 1) (nodeArg 1 (nodeArg 0 (nodeArg 1 x)))) 0 2 1 3)
  --> ⊢ tden (perm (tpTri (cut (perm (nodeArg 0 (nodeArg 0 (nodeArg 1 x))) 0 3 2 1) 1 1) (perm (nodeArg 1 (nodeArg 0 (nodeArg 1 x))) 2 0 3 1) (perm (nodeArg 0 x) 2 1 3 0)) 2 1 3 0) = tden x
  rename_i h; conv_rhs => rw [h]
  --> h : x = mulT (cut (nodeArg 0 x) 1 1) (perm (mulT (cut (nodeArg 0 (nodeArg 0 (nodeArg 1 x))) 3 1) (nodeArg 1 (nodeArg 0 (nodeArg 1 x)))) 0 2 1 3)
  --> ⊢ … = tden (mulT (cut (nodeArg 0 x) 1 1) (perm (mulT (cut (nodeArg 0 (nodeArg 0 (nodeArg 1 x))) 3 1) (nodeArg 1 (nodeArg 0 (nodeArg 1 x)))) 0 2 1 3))
  ext ⟨a, b⟩ c; by_cases z : b = i0 <;> simp [tpTri, tpPair, tden3, Matrix.mul_apply, Fintype.sum_prod_type, Finset.mul_sum, z]
  --> a b : Ix;  c : Ix × Ix;  z : b = i0
  --> ⊢ ∑ x_1, ∑ x_2, ∑ x_3, tden … (c.1, x_2) (x_1, i0) * (tden … (c.2, x_3) (x_1, i0) * tden (nodeArg 0 x) (a, i0) (x_2, x_3)) = ∑ x_1, ∑ x_2, ∑ x_3, tden (nodeArg 0 x) (a, i0) (x_1, x_2) * (tden … (c.1, x_1) (x_3, i0) * tden … (c.2, x_2) (x_3, i0))
  rw [← sum_comm_cycle]; /-> ⊢ ∑ x_1, ∑ y, ∑ z, tden … (c.1, x_1) (z, i0) * (tden … (c.2, y) (z, i0) * tden (nodeArg 0 x) (a, i0) (x_1, y)) = … -/ simp only [mul_comm, mul_left_comm]
theorem tden_tpMk (h : o % 8 ≠ 0 ∨ o = 0) : tden (tpMk o x y) = sem o (tden x) (tden y) := by
  rw [tpMk]; split_ifs with a b c d e
  --> a : o = 0  ⊢ tden (tpDot x y) = sem o (tden x) (tden y)
  · rw [a, tden_dot]
  --> a : ¬o = 0;  b : o % 8 = 1  ⊢ tden (Numerics.add x y) = sem o (tden x) (tden y)
  iterate 2 simp [sem, opT, *]
  --> a : ¬o = 0;  b : ¬o % 8 = 1;  c : ¬o % 8 = 2;  d : o % 8 = 4
  --> ⊢ tden (cut x (o / 8) (o / 32)) = sem o (tden x) (tden y)
  · ext; /-> i✝ j✝ : Ix × Ix  ⊢ tden (cut x (o / 8) (o / 32)) i✝ j✝ = sem o (tden x) (tden y) i✝ j✝ -/ simp [sem, a, d]
  --> a : ¬o = 0;  b : ¬o % 8 = 1;  c : ¬o % 8 = 2;  d : ¬o % 8 = 4;  e : x = 0
  --> ⊢ tden 0 = sem o (tden x) (tden y)
  · have : ¬o % 8 = 0 := by omega
    simp only [sem, opT, *, if_false, tden_zero]; /-> ⊢ 0 = if o % 8 = 3 then if permOK (o / 8) = 1 then permT (o / 8) 0 else 0 else if o % 8 = 5 then maskT (InPar (o / 8)) 0 else if o % 8 = 6 then -0 else cst (o / 8) • 0 -/ split_ifs <;> ext <;> simp [permT, maskT]
  --> a : ¬o = 0;  b : ¬o % 8 = 1;  c : ¬o % 8 = 2;  d : ¬o % 8 = 4;  e : ¬x = 0
  --> ⊢ tden (mkNode o x y) = sem o (tden x) (tden y)
  · exact tden_mk _ (by omega)
theorem tden_part (v x : ℕ) : tden (tpPart v 0 x) + tden (tpPart v 1 x) = tden x := by
  induction v using Nat.strong_induction_on generalizing x with | _ v ih
  --> ih : ∀ m < v, ∀ (x : ℕ), tden (tpPart m 0 x) + tden (tpPart m 1 x) = tden x
  rw [tpPart.eq_1 v 0, tpPart.eq_1 v 1]
  by_cases l : v < 2; /-> l : v < 2  ⊢ (long) -/ interval_cases v <;> simp
  --> l : ¬v < 2  ⊢ (long)
  replace ih n := ih (min n (v - 1)) (by omega)
  --> ih : ∀ (n x : ℕ), tden (tpPart (min n (v - 1)) 0 x) + tden (tpPart (min n (v - 1)) 1 x) = tden x
  --> ⊢ (long)
  simp only [l, if_false, if_true, one_ne_zero]; split_ifs with a b c d e f g
  --> a : tpPlan 0 0 v = 0
  --> ⊢ tden (tpWord (tpPlan 0 1 v)) + tden (Numerics.sub x (tpWord (tpPlan 0 1 v))) = tden x
  · simp
  --> a : ¬tpPlan 0 0 v = 0;  b : tpPlan 0 0 v = 1
  --> ⊢ tden (cut x (tpWord (tpPlan 0 1 v)) (tpHalf 0 (tpWord (tpPlan 0 1 v) / 4))) + tden (cut x (tpWord (tpPlan 0 1 v)) (tpHalf 1 (tpWord (tpPlan 0 1 v) / 4))) = tden x
  · ext; simp only [Matrix.add_apply, tden_cut, half_iff]; /-> i✝ j✝ : Ix × Ix  ⊢ ((if InT … (legOf i✝ j✝ (tpWord (tpPlan 0 1 v) % 4)) then tden x i✝ j✝ else 0) + if ¬InT (tpHalf 0 (tpWord (tpPlan 0 1 v) / 4)) (legOf i✝ j✝ (tpWord (tpPlan 0 1 v) % 4)) then tden x i✝ j✝ else 0) = tden x i✝ j✝ -/ grind
  --> a : ¬tpPlan 0 0 v = 0;  b : ¬tpPlan 0 0 v = 1;  c : tpPlan 0 0 v = 2
  --> ⊢ tden (tpPart (min (tpNext 0 0 v) (v - 1)) 0 (tpTurn x)) + tden (tpPart (min (tpNext 0 0 v) (v - 1)) 1 (tpTurn x)) = tden x
  · rw [ih, tden_turn]
  --> a : ¬tpPlan 0 0 v = 0;  b : ¬tpPlan 0 0 v = 1;  c : ¬tpPlan 0 0 v = 2;  d : tpPlan 0 0 v = 3
  --> ⊢ tden (Numerics.add (tpPart (min (tpNext 0 0 v) (v - 1)) 0 (tpPart (min (tpWord (tpPlan 0 1 v)) (v - 1)) 0 x)) (tpPart (min (tpNext 0 1 v) (v - 1)) 0 (tpPart (min (tpWord (tpPlan 0 1 v)) (v - 1)) 1 x))) + tden (Numerics.add (tpPart (min (tpNext 0 0 v) (v - 1)) 1 (tpPart (min (tpWord (tpPlan 0 1 v)) (v - 1)) 0 x)) (tpPart (min (tpNext 0 1 v) (v - 1)) 1 (tpPart (min (tpWord (tpPlan 0 1 v)) (v - 1)) 1 x))) = tden x
  · simp only [tden_add]; /-> ⊢ tden … + tden … + (tden … + tden …) = tden x -/ rw [add_add_add_comm, ih, ih, ih]
  swap; /-> a : ¬tpPlan 0 0 v = 0;  b : ¬tpPlan 0 0 v = 1;  c : ¬tpPlan 0 0 v = 2;  d : ¬tpPlan 0 0 v = 3;  e : ¬(tpPlan 0 0 v = 4 ∧ (tpOp x = 0 ∨ tpOp x = 2));  f : tpOp x = 8  ⊢ tden x + tden 0 = tden x -/ simp
  --> a : ¬tpPlan 0 0 v = 0;  b : ¬tpPlan 0 0 v = 1;  c : ¬tpPlan 0 0 v = 2;  d : ¬tpPlan 0 0 v = 3
  --> e : tpPlan 0 0 v = 4 ∧ (tpOp x = 0 ∨ tpOp x = 2)
  --> ⊢ tden (tpMk (tpOp x) (nodeArg 0 x) (tpPart (min (tpNext 0 1 v) (v - 1)) 0 (nodeArg 1 x))) + tden (tpMk (tpOp x) (nodeArg 0 x) (tpPart (min (tpNext 0 1 v) (v - 1)) 1 (nodeArg 1 x))) = tden x
  all_goals obtain ⟨h, E⟩ := tden_op (x := x) (by omega); rw [E, tden_tpMk h, tden_tpMk h]
  --> h : tpOp x % 8 ≠ 0 ∨ tpOp x = 0;  E : tden x = sem (tpOp x) (tden (nodeArg 0 x)) (tden (nodeArg 1 x))
  --> ⊢ sem (tpOp x) (tden (nodeArg 0 x)) (tden …) + sem (tpOp x) (tden (nodeArg 0 x)) (tden …) = sem (tpOp x) (tden (nodeArg 0 x)) (tden (nodeArg 1 x))
  · rw [← ih (tpNext 0 1 v) (nodeArg 1 x)]; /-> ⊢ … = sem (tpOp x) (tden (nodeArg 0 x)) (tden (tpPart (min (tpNext 0 1 v) (v - 1)) 0 (nodeArg 1 x)) + tden (tpPart (min (tpNext 0 1 v) (v - 1)) 1 (nodeArg 1 x))) -/ rcases e.2 with e | e <;> simp [e, sem, opT, mul_add, sum_add_distrib, single_add]
  --> e : ¬(tpPlan 0 0 v = 4 ∧ (tpOp x = 0 ∨ tpOp x = 2));  f : ¬tpOp x = 8;  g : tpOp x % 8 = 1
  --> h : tpOp x % 8 ≠ 0 ∨ tpOp x = 0;  E : tden x = sem (tpOp x) (tden (nodeArg 0 x)) (tden (nodeArg 1 x))
  --> ⊢ sem (tpOp x) (tden (tpPart (min (tpNext 0 0 v) (v - 1)) 0 (nodeArg 0 x))) (tden …) + sem (tpOp x) (tden (tpPart (min (tpNext 0 0 v) (v - 1)) 1 (nodeArg 0 x))) (tden …) = sem (tpOp x) (tden (nodeArg 0 x)) (tden (nodeArg 1 x))
  · simp [sem, opT, g, show tpOp x ≠ 0 by omega]; /-> ⊢ tden … + tden … + (tden … + tden …) = tden (nodeArg 0 x) + tden (nodeArg 1 x) -/ rw [add_add_add_comm, ih, ih]
  --> e : ¬(tpPlan 0 0 v = 4 ∧ (tpOp x = 0 ∨ tpOp x = 2));  f : ¬tpOp x = 8;  g : ¬tpOp x % 8 = 1
  --> h : tpOp x % 8 ≠ 0 ∨ tpOp x = 0;  E : tden x = sem (tpOp x) (tden (nodeArg 0 x)) (tden (nodeArg 1 x))
  --> ⊢ sem (tpOp x) (tden (tpPart (min (tpNext 0 0 v) (v - 1)) 0 (nodeArg 0 x))) (tden (nodeArg 1 x)) + sem (tpOp x) (tden (tpPart (min (tpNext 0 0 v) (v - 1)) 1 (nodeArg 0 x))) (tden (nodeArg 1 x)) = sem (tpOp x) (tden (nodeArg 0 x)) (tden (nodeArg 1 x))
  · rw [← ih (tpNext 0 0 v) (nodeArg 0 x)]; obtain h | h := h; swap; /-> h : tpOp x = 0  ⊢ … = sem (tpOp x) (tden (tpPart (min (tpNext 0 0 v) (v - 1)) 0 (nodeArg 0 x)) + tden (tpPart (min (tpNext 0 0 v) (v - 1)) 1 (nodeArg 0 x))) (tden (nodeArg 1 x)) -/ simp [h, sem, add_mul, sum_add_distrib, single_add]
    --> h : tpOp x % 8 ≠ 0
    --> ⊢ … = sem (tpOp x) (tden (tpPart (min (tpNext 0 0 v) (v - 1)) 0 (nodeArg 0 x)) + tden (tpPart (min (tpNext 0 0 v) (v - 1)) 1 (nodeArg 0 x))) (tden (nodeArg 1 x))
    simp only [sem, opT, g, h, show tpOp x ≠ 0 by omega, if_false]; split_ifs <;> ext <;> simp [permT, maskT, add_mul, ite_add_ite, add_comm, mul_add]
    --> h✝ : tpOp x % 8 = 4;  i✝ j✝ : Ix × Ix  ⊢ (long)
    exact (ite_add_ite ..).trans (by rw [add_zero])

theorem vertex_hs {Φ : Matrix (Om nLev) Ix ℝ} : sch 2 (vertex Φ) ≤ tpHuge * sch 0 Φ ^ 3 := by
  have S : SupLe Φ (√tpHuge * sch 0 Φ) := supLe_iff.2 ⟨by positivity, fun ξ => by rw [huge]; gcongr; /-> ξ : Om nLev  ⊢ l2 (Φ ξ) ≤ sch 0 Φ -/ simpa [row] using l2_vecMul_le Φ (Pi.single ξ 1)⟩
  grw [vertex, sch_op_mul, S.pmul_le 2, S.hs_le, sch_transpose]; ring_nf; /-> ⊢ sch 0 Φ ^ 3 * √↑tpHuge ^ 2 ≤ sch 0 Φ ^ 3 * ↑tpHuge -/ simp
theorem crude (cl : Claims) (lo : ∀ s < 2, sch 0 (Legs.Φ s) ≤ vxLeg s 0 0) (l : y ≤ x) : sch 2 (tden y) ≤ tpCrude x := by
  induction x generalizing y with rw [tpCrude]
  --> l : y ≤ 0
  --> ⊢ sch 2 (tden y) ≤ if 0 = 0 then 0 else (tpCrude (0 - 1) + 1) ^ 2 * (1 + ∑ s ∈ range 2, ↑tpHuge * vxLeg s 0 0 ^ 3 + nrm 0 2 + ∑ k ∈ range (0 + nodeOp 0 + 1), |cst k|)
  | zero => simp_all
  | succ x ih =>
    --> ih : ∀ {y : ℕ}, y ≤ x → sch 2 (tden y) ≤ tpCrude x;  l : y ≤ x + 1
    --> ⊢ sch 2 (tden y) ≤ if x + 1 = 0 then 0 else (tpCrude (x + 1 - 1) + 1) ^ 2 * (1 + ∑ s ∈ range 2, ↑tpHuge * vxLeg s 0 0 ^ 3 + nrm (x + 1) 2 + ∑ k ∈ range (x + 1 + nodeOp (x + 1) + 1), |cst k|)
    have z : 0 ≤ tpCrude x := (sch_nonneg ..).trans (ih le_rfl)
    have V s (l : s ∈ range 2) : sch 2 (vertex (Legs.Φ s)) ≤ tpHuge * vxLeg s 0 0 ^ 3 := by grw [vertex_hs, lo s (mem_range.1 l)]
    grw [if_neg x.succ_ne_zero, Nat.add_sub_cancel, ← sum_le_sum V, ← cl.le4 _ 2, ← single_le_sum (a := ((dec (x + 1)).2.2 - 1) % 2) (s := range 2) (by simp) (mem_range.2 (by omega)),
      ← single_le_sum (a := (dec (x + 1)).1 / 8) (by simp) (by rw [mem_range, dec]; have := Nat.unpair_left_le (x + 1 - (2 ^ 64 + nNode)); /-> this : (Nat.unpair (x + 1 - (2 ^ 64 + nNode))).1 ≤ x + 1 - (2 ^ 64 + nNode)  ⊢ (if x + 1 < nNode then (nodeOp (x + 1), nodeArg 0 (x + 1), nodeArg 1 (x + 1)) else Prod.map id Nat.unpair (Nat.unpair (x + 1 - (2 ^ 64 + nNode)))).1 / 8 < x + 1 + nodeOp (x + 1) + 1 -/ split <;> dsimp only [Prod.map, id] <;> omega)]
    --> ⊢ sch 2 (tden y) ≤ (tpCrude x + 1) ^ 2 * (1 + sch 2 (vertex (Legs.Φ (((dec (x + 1)).2.2 - 1) % 2))) + sch 2 (den (x + 1)) + |cst ((dec (x + 1)).1 / 8)|)
    generalize hK : 1 + sch 2 (vertex (Legs.Φ (((dec (x + 1)).2.2 - 1) % 2))) + sch 2 (den (x + 1)) + |cst ((dec (x + 1)).1 / 8)| = K
    --> K : ℝ
    --> hK : 1 + sch 2 (vertex (Legs.Φ (((dec (x + 1)).2.2 - 1) % 2))) + sch 2 (den (x + 1)) + |cst ((dec (x + 1)).1 / 8)| = K
    --> ⊢ sch 2 (tden y) ≤ (tpCrude x + 1) ^ 2 * K
    have K1 : 1 ≤ K := by grw [← hK, ← sch_nonneg, ← sch_nonneg, ← abs_nonneg]; /-> ⊢ 1 ≤ 1 + 0 + 0 + 0 -/ simp
    obtain rfl | l := l.eq_or_lt; swap; grw [ih (by omega), ← K1]; /-> l : y < x + 1  ⊢ tpCrude x ≤ (tpCrude x + 1) ^ 2 * 1 -/ nlinarith
    --> l : x + 1 ≤ x + 1  ⊢ sch 2 (tden (x + 1)) ≤ (tpCrude x + 1) ^ 2 * K
    rw [tden]; split; swap; rw [sch_zero]; /-> h✝ : ¬((dec (x + 1)).2.1 < x + 1 ∧ (dec (x + 1)).2.2 < x + 1)  ⊢ 0 ≤ (tpCrude x + 1) ^ 2 * K -/ positivity
    --> h✝ : (dec (x + 1)).2.1 < x + 1 ∧ (dec (x + 1)).2.2 < x + 1
    --> ⊢ sch 2 (if Inner (dec (x + 1)).1 (dec (x + 1)).2.2 then sem (dec (x + 1)).1 (tden (dec (x + 1)).2.1) (tden (dec (x + 1)).2.2) else if (dec (x + 1)).1 = 8 ∧ (dec (x + 1)).2.2 ≠ 0 then of fun r c => if r.2 = i0 then vertex (Legs.Φ (((dec (x + 1)).2.2 - 1) % 2)) r.1 c else 0 else den (x + 1)) ≤ (tpCrude x + 1) ^ 2 * K
    rename_i h; have X := ih (Nat.le_of_lt_succ h.1); have Y := ih (Nat.le_of_lt_succ h.2)
    --> h : (dec (x + 1)).2.1 < x + 1 ∧ (dec (x + 1)).2.2 < x + 1
    --> X : sch 2 (tden (dec (x + 1)).2.1) ≤ tpCrude x;  Y : sch 2 (tden (dec (x + 1)).2.2) ≤ tpCrude x
    generalize dec (x + 1) = d at *
    --> d : ℕ × ℕ × ℕ
    --> hK : 1 + sch 2 (vertex (Legs.Φ ((d.2.2 - 1) % 2))) + sch 2 (den (x + 1)) + |cst (d.1 / 8)| = K
    --> h : d.2.1 < x + 1 ∧ d.2.2 < x + 1;  X : sch 2 (tden d.2.1) ≤ tpCrude x
    --> Y : sch 2 (tden d.2.2) ≤ tpCrude x
    --> ⊢ sch 2 (if Inner d.1 d.2.2 then sem d.1 (tden d.2.1) (tden d.2.2) else if d.1 = 8 ∧ d.2.2 ≠ 0 then of fun r c => if r.2 = i0 then vertex (Legs.Φ ((d.2.2 - 1) % 2)) r.1 c else 0 else den (x + 1)) ≤ (tpCrude x + 1) ^ 2 * K
    have := sch_nonneg 2 (den (x + 1)); have := sch_nonneg 2 (vertex (Legs.Φ ((d.2.2 - 1) % 2))); have := abs_nonneg (cst (d.1 / 8)); have := sq_nonneg (tpCrude x)
    --> this✝² : 0 ≤ sch 2 (den (x + 1));  this✝¹ : 0 ≤ sch 2 (vertex (Legs.Φ ((d.2.2 - 1) % 2)))
    --> this✝ : 0 ≤ |cst (d.1 / 8)|;  this : 0 ≤ tpCrude x ^ 2
    have I {p r} {d : Decidable p} {X Y : Ten} (x : p → sch 2 X ≤ r) (y : ¬p → sch 2 Y ≤ r) : sch 2 (@ite _ p d X Y) ≤ r := iteInduction (motive := (sch 2 · ≤ r)) x y
    --> I : ∀ {p : Prop} {r : ℝ} {d : Decidable p} {X Y : Ten}, (p → sch 2 X ≤ r) → (¬p → sch 2 Y ≤ r) → sch 2 (if p then X else Y) ≤ r
    unfold sem opT; (repeat' (with_reducible apply I) <;> intro) <;> try omega
    on_goal 9 => rw [sch_smul, mul_comm]; /-> a✝⁹ : Inner d.1 d.2.2;  a✝⁸ : ¬d.1 = 0;  a✝⁷ : ¬d.1 % 8 = 4;  a✝⁶ : ¬d.1 % 8 = 0;  a✝⁵ : ¬d.1 % 8 = 1;  a✝⁴ : ¬d.1 % 8 = 2;  a✝³ : ¬d.1 % 8 = 3;  a✝² : ¬d.1 % 8 = 4;  a✝¹ : ¬d.1 % 8 = 5;  a✝ : ¬d.1 % 8 = 6  ⊢ sch 2 (tden d.2.1) * |cst (d.1 / 8)| ≤ (tpCrude x + 1) ^ 2 * K -/ gcongr <;> linarith
    on_goal 9 => grw [← z, hs_le_of_map (Y := vertex (Legs.Φ ((d.2.2 - 1) % 2))) (fun r c => (r.1, c)) (fun a c => ((a, i0), c)) (by simp +contextual)]; /-> a✝¹ : ¬Inner d.1 d.2.2;  a✝ : d.1 = 8 ∧ d.2.2 ≠ 0  ⊢ sch 2 (vertex (Legs.Φ ((d.2.2 - 1) % 2))) ≤ (0 + 1) ^ 2 * K -/ linarith
    on_goal 9 => grw [← z]; /-> a✝¹ : ¬Inner d.1 d.2.2;  a✝ : ¬(d.1 = 8 ∧ d.2.2 ≠ 0)  ⊢ sch 2 (den (x + 1)) ≤ (0 + 1) ^ 2 * K -/ linarith
    --> a✝¹ : Inner d.1 d.2.2;  a✝ : d.1 = 0
    --> ⊢ sch 2 (single (i0, i0) (i0, i0) (∑ a, ∑ r, tden d.2.1 (a, i0) r * tden d.2.2 (a, i0) r)) ≤ (tpCrude x + 1) ^ 2 * K
    all_goals grw [← K1]
    --> ⊢ … ≤ (tpCrude x + 1) ^ 2 * 1
    · refine (hs_dot fun _ => rfl).trans ?_; grw [← hs_eq_l2, ← hs_eq_l2, X, Y]; /-> ⊢ tpCrude x * tpCrude x ≤ (tpCrude x + 1) ^ 2 * 1 -/ linarith
    --> a✝¹ : ¬d.1 = 0;  a✝ : d.1 % 8 = 4
    --> ⊢ sch 2 (of fun r c => if InT (d.1 / 32) (legOf r c (d.1 / 8 % 4)) then tden d.2.1 r c else 0) ≤ (tpCrude x + 1) ^ 2 * 1
    · grw [hs_le_of_map (Y := tden d.2.1) Prod.mk Prod.mk (by simp +contextual)]; /-> ⊢ sch 2 (tden d.2.1) ≤ (tpCrude x + 1) ^ 2 * 1 -/ linarith
    --> a✝³ : ¬d.1 = 0;  a✝² : ¬d.1 % 8 = 4;  a✝¹ : ¬d.1 % 8 = 0;  a✝ : d.1 % 8 = 1
    --> ⊢ sch 2 (tden d.2.1 + tden d.2.2) ≤ (tpCrude x + 1) ^ 2 * 1
    · grw [sch_add_le' X Y]; /-> ⊢ tpCrude x + tpCrude x ≤ (tpCrude x + 1) ^ 2 * 1 -/ linarith
    --> a✝⁴ : ¬d.1 = 0;  a✝³ : ¬d.1 % 8 = 4;  a✝² : ¬d.1 % 8 = 0;  a✝¹ : ¬d.1 % 8 = 1;  a✝ : d.1 % 8 = 2
    --> ⊢ sch 2 (tden d.2.1 * (tden d.2.2)ᵀ) ≤ (tpCrude x + 1) ^ 2 * 1
    · grw [sch_mul_le 2 2 2, sch_transpose, X, Y]; linarith
    --> a✝⁶ : ¬d.1 = 0;  a✝⁵ : ¬d.1 % 8 = 4;  a✝⁴ : ¬d.1 % 8 = 0;  a✝³ : ¬d.1 % 8 = 1;  a✝² : ¬d.1 % 8 = 2
    --> a✝¹ : d.1 % 8 = 3;  a✝ : permOK (d.1 / 8) = 1
    --> ⊢ sch 2 (permT (d.1 / 8) (tden d.2.1)) ≤ (tpCrude x + 1) ^ 2 * 1
    · rw [hs_permT (onto_of_ok ‹_›)]; linarith
    --> a✝⁶ : ¬d.1 = 0;  a✝⁵ : ¬d.1 % 8 = 4;  a✝⁴ : ¬d.1 % 8 = 0;  a✝³ : ¬d.1 % 8 = 1;  a✝² : ¬d.1 % 8 = 2
    --> a✝¹ : d.1 % 8 = 3;  a✝ : ¬permOK (d.1 / 8) = 1  ⊢ sch 2 0 ≤ (tpCrude x + 1) ^ 2 * 1
    · rw [sch_zero]; /-> ⊢ 0 ≤ (tpCrude x + 1) ^ 2 * 1 -/ linarith
    --> a✝⁷ : ¬d.1 = 0;  a✝⁶ : ¬d.1 % 8 = 4;  a✝⁵ : ¬d.1 % 8 = 0;  a✝⁴ : ¬d.1 % 8 = 1;  a✝³ : ¬d.1 % 8 = 2
    --> a✝² : ¬d.1 % 8 = 3;  a✝¹ : ¬d.1 % 8 = 4;  a✝ : d.1 % 8 = 5
    --> ⊢ sch 2 (maskT (InPar (d.1 / 8)) (tden d.2.1)) ≤ (tpCrude x + 1) ^ 2 * 1
    · grw [hs_mask]; linarith
    --> a✝⁸ : ¬d.1 = 0;  a✝⁷ : ¬d.1 % 8 = 4;  a✝⁶ : ¬d.1 % 8 = 0;  a✝⁵ : ¬d.1 % 8 = 1;  a✝⁴ : ¬d.1 % 8 = 2
    --> a✝³ : ¬d.1 % 8 = 3;  a✝² : ¬d.1 % 8 = 4;  a✝¹ : ¬d.1 % 8 = 5;  a✝ : d.1 % 8 = 6
    --> ⊢ sch 2 (-tden d.2.1) ≤ (tpCrude x + 1) ^ 2 * 1
    · rw [sch_neg]; linarith

theorem sym_cases (h : tpSym x p = 1) (S : Ten → Prop) (V : ∀ s, S (tden (tpV s))) (H : ∀ s, S (tden (vxHat s))) (D : ∀ X Y, S X → S Y → S (X + -Y)) : permLeg p 1 = 1 ∧ S (tden x) := by
  rw [tpSym, ite1] at h; refine ⟨h.1, ?_⟩
  --> h : permLeg p 1 = 1 ∧ (tpVertex x 0 = 1 ∨ tpVertex x 1 = 1)  ⊢ S (tden x)
  obtain ⟨s, h⟩ : ∃ s, tpVertex x s = 1 := h.2.elim (⟨0, ·⟩) (⟨1, ·⟩)
  rw [tpVertex, ite1] at h; obtain rfl | rfl | h := h; exact V s; /-> h : permLeg p 1 = 1 ∧ (tpVertex (vxHat s) 0 = 1 ∨ tpVertex (vxHat s) 1 = 1)  ⊢ S (tden (vxHat s)) -/ exact H s
  --> h : tpOp x = 1 ∧ nodeArg 0 x = tpV s ∧ nodeArg 1 x = Numerics.neg (vxHat s)
  rw [(tden_op (by omega)).2]; simp only [h, tden_neg]; /-> ⊢ S (sem 1 (tden (tpV s)) (-tden (vxHat s))) -/ exact D _ _ (V s) (H s)
theorem tden_deep (h : tpSym x p = 1) {r c : Ix × Ix} (a : clsStart nCls ≤ r.1.id) (b : r.1.id < 65535) : tden x r c = 0 := by
  have : ¬InT clsAll r.1 := by rw [InT, clsAll, inSpan_span]; /-> ⊢ ¬(clsStart 0 ≤ min r.1.id 65534 ∧ min r.1.id 65534 < clsStart nCls ∧ min r.1.id 65534 < 65535) -/ omega
  exact (sym_cases h (· r c = 0) (by simp [tden_V, vertex, Matrix.mul_apply, Legs.deep _ a b]) (by simp [vxHat, swap01, swap02, swap12, cut3, cut4, this]) (by simp +contextual)).2
theorem tden_sym (h : tpSym x p = 1) (o : Onto p) : permT p (tden x) = tden x := by
  obtain ⟨e, K⟩ := sym_cases h (fun X => ∀ a e b c, X (a, e) (b, c) = X (b, e) (a, c) ∧ X (a, e) (b, c) = X (a, e) (c, b))
    (fun s a e b c => by simp only [tden_V, of_apply]; split; exacts [sym3_vertex .., ⟨rfl, rfl⟩]) (fun s a e b c => by simp [vxHat, swap01, swap02, swap12]; /-> s : ℕ;  a e b c : Ix  ⊢ (long) -/ constructor <;> ring)
    fun X Y V H a e b c => by simp; have := V a e b c; have := H a e b c; constructor <;> linarith
  --> e : permLeg p 1 = 1
  --> K : ∀ (a e b c : Ix), tden x (a, e) (b, c) = tden x (b, e) (a, c) ∧ tden x (a, e) (b, c) = tden x (a, e) (c, b)
  refine ent_ext fun f => ?_
  --> f : ℕ → Ix  ⊢ ent (permT p (tden x)) f = ent (tden x) f
  have k a b c := K (f a) (f 1) (f b) (f c)
  --> k : ∀ (a b c : ℕ), tden x (f a, f 1) (f b, f c) = tden x (f b, f 1) (f a, f c) ∧ tden x (f a, f 1) (f b, f c) = tden x (f a, f 1) (f c, f b)
  have D : ∀ a < 4, ∀ b < 4, ∀ c < 4, (∀ g < 4, g ∈ [a, 1, b, c]) → (a, b, c) ∈ [(0, 2, 3), (0, 3, 2), (2, 0, 3), (2, 3, 0), (3, 0, 2), (3, 2, 0)] := by
    intro a _ b _ c _; /-> a : ℕ;  a✝² : a < 4;  b : ℕ;  a✝¹ : b < 4;  c : ℕ;  a✝ : c < 4 -/ interval_cases a <;> interval_cases b <;> interval_cases c <;> decide
  specialize D _ (leg_lt p 0) _ (leg_lt p 2) _ (leg_lt p 3) fun g l => by obtain ⟨i, l, rfl⟩ := o g l; /-> i : ℕ;  l✝ : i < 4;  l : permLeg p i < 4  ⊢ permLeg p i ∈ [permLeg p 0, 1, permLeg p 2, permLeg p 3] -/ interval_cases i <;> simp [e]
  --> D : (permLeg p 0, permLeg p 2, permLeg p 3) ∈ [(0, 2, 3), (0, 3, 2), (2, 0, 3), (2, 3, 0), (3, 0, 2), (3, 2, 0)]
  simp at D; rw [ent_perm]
  --> D : permLeg p 0 = 0 ∧ permLeg p 2 = 2 ∧ permLeg p 3 = 3 ∨ permLeg p 0 = 0 ∧ permLeg p 2 = 3 ∧ permLeg p 3 = 2 ∨ permLeg p 0 = 2 ∧ permLeg p 2 = 0 ∧ permLeg p 3 = 3 ∨ permLeg p 0 = 2 ∧ permLeg p 2 = 3 ∧ permLeg p 3 = 0 ∨ permLeg p 0 = 3 ∧ permLeg p 2 = 0 ∧ permLeg p 3 = 2 ∨ permLeg p 0 = 3 ∧ permLeg p 2 = 2 ∧ permLeg p 3 = 0
  --> ⊢ (ent (tden x) fun g => f (permLeg p g)) = ent (tden x) f
  rcases D with D | D | D | D | D | D <;> simp only [ent, e, D] <;> linarith [k 0 2 3, k 2 0 3, k 3 0 2]

def Fct (j : ℕ) := NN (tpFact 5 j) (tpLeg 0 · j) (tden (tpNode j)) ≤ tpVal j
theorem at_eq (l : p < 4) : tpAt p (m 0) (m 1) (m 2) (m 3) = m p := by rw [tpAt]; /-> ⊢ (if p = 0 then m 0 else if p = 1 then m 1 else if p = 2 then m 2 else m 3) = m p -/ exact leg_eta m l
theorem back_lt : tpBack p x < 4 := by rw [tpBack]; /-> ⊢ (if permLeg p 0 = x then 0 else if permLeg p 1 = x then 1 else if permLeg p 2 = x then 2 else 3) < 4 -/ split_ifs <;> omega
theorem back (o : Onto p) (h : x < 4) : tpBack p (permLeg p x) = x := Onto.inj o (mem_range.2 back_lt) (mem_range.2 h) <| by
  --> ⊢ permLeg p (tpBack p (permLeg p x)) = permLeg p x
  rw [tpBack]; split_ifs <;> try omega
  --> h✝² : ¬permLeg p 0 = permLeg p x;  h✝¹ : ¬permLeg p 1 = permLeg p x;  h✝ : ¬permLeg p 2 = permLeg p x
  --> ⊢ permLeg p 3 = permLeg p x
  interval_cases x <;> trivial
theorem nf_alike (r : ℕ → ℕ) {f : Q → ℝ} (h : tpAlike (m 0) (m 1) (m 2) (m 3) (r 0) (r 1) (r 2) (r 3) = 1) (H : ∀ s, f s ≠ 0 → ∀ g < 4, InT (m g / 1024) (lg s g)) : NF t m f = NF t r f := by
  rw [tpAlike, ite1] at h; /-> h : tpSame (m 0) (r 0) = 1 ∧ tpSame (m 1) (r 1) = 1 ∧ tpSame (m 2) (r 2) = 1 ∧ tpSame (m 3) (r 3) = 1 ∨ tpSame (m 0) (r 0 + 1) = 1 ∧ tpSame (m 1) (r 1 + 1) = 1 ∧ tpSame (m 2) (r 2 + 1) = 1 ∧ tpSame (m 3) (r 3 + 1) = 1 -/ exact h.elim (fun h => nf_same (all4.2 h) H) fun h => (nf_same (r := (r · + 1)) (all4.2 h) H).trans nf_succ
theorem val_side (r : ℕ → ℕ) : val (fun g => 2 * (m g / 2) + r g % 2) = val m := by unfold val; congr! 4; /-> x✝² : Ten;  x✝¹ : Q;  x✝ : ℕ;  a✝ : x✝ ∈ range 4  ⊢ tpM ((fun g => 2 * (m g / 2) + r g % 2) x✝) (lg x✝¹ x✝) = tpM (m x✝) (lg x✝¹ x✝) -/ exact congrFun (m_congr (by dsimp only; omega)) _
theorem nn_use {j : ℕ} (h : tpFits j x t (m 0) (m 1) (m 2) (m 3) = 1) (F : j < tpFacts → Fct j) :
    NN t m (tden x) ≤ (∏ g ∈ range 4, tpGain (m g) (tpFlip (tpLeg 0 g j))) * tpVal j := by
  rw [tpFits, ite1] at h; simp +contextual only [at_eq] at h
  --> h : j < tpFacts ∧ x = tpNode j ∧ t ≤ tpFact 5 j ∧ (∀ g < 4, tpMeet (m g) (tpLeg 0 g j / 1024) = m g) ∧ (tpFact 5 j = 12 ∨ tpAlike (m 0) (m 1) (m 2) (m 3) (tpLeg 0 0 j) (tpLeg 0 1 j) (tpLeg 0 2 j) (tpLeg 0 3 j) = 1)
  obtain ⟨l, rfl, ht, c, h⟩ := h
  --> l : j < tpFacts;  ht : t ≤ tpFact 5 j;  c : ∀ g < 4, tpMeet (m g) (tpLeg 0 g j / 1024) = m g
  --> h : tpFact 5 j = 12 ∨ tpAlike (m 0) (m 1) (m 2) (m 3) (tpLeg 0 0 j) (tpLeg 0 1 j) (tpLeg 0 2 j) (tpLeg 0 3 j) = 1
  --> ⊢ NN t m (tden (tpNode j)) ≤ (∏ g ∈ range 4, tpGain (m g) (tpFlip (tpLeg 0 g j))) * tpVal j
  have z : 0 ≤ ∏ g ∈ range 4, tpGain (m g) (tpFlip (tpLeg 0 g j)) := prod_nonneg fun _ _ => gain_nonneg
  refine (Trunc.sn_anti _ (min_le_of_left_le ht)).trans ((Eq.le ?_).trans ((nf_gain c).trans (mul_le_mul_of_nonneg_left (F l) z)))
  --> ⊢ sn (tpFact 5 j) (pm (pin m 0) (pin m 1) (val m (tden (tpNode j)))) = NF (tpFact 5 j) (fun x => tpLeg 0 x j) (val m (tden (tpNode j)))
  obtain h | h := h
  --> h : tpFact 5 j = 12
  exacts [h ▸ nf_hs.trans nf_hs.symm, nf_alike (tpLeg 0 · j) h fun _ z _ => val_in z]
theorem nn_leg {X Y : Ten} {w : Ix → ℝ} {c : ℝ} (l : p < 4) (h : ∀ r s, Y r s = w (legOf r s p) * X r s) (hc : ∀ i, |w i| ≤ c) : NN t m Y ≤ c * NN t m X := by
  rw [NN, show val m Y = fun s => w (lg s p) * val m X s by unfold val; simp only [h, mul_left_comm], nf_row l]
  --> ⊢ sn t ((diagonal fun s => w (lg s p)) * pm (pin m (m p)) (pin m (m p + 1)) (val m X)) ≤ c * NN t m X
  exact Trunc.sn_mul ((Trunc.sn_0 _).trans_le (op_diagonal_le ((abs_nonneg _).trans (hc i0)) fun _ => hc _)) (nf_eq _).ge (by omega)

theorem nn_crude (C : sch 2 (tden x) ≤ tpCrude x) : NN t m (tden x) ≤ Real.exp 164 * tpCrude x := by
  grw [nn_hs (c := fun _ => Real.exp 41) fun g i => ?_, C]; /-> ⊢ Real.exp 41 * Real.exp 41 * Real.exp 41 * Real.exp 41 * tpCrude x ≤ Real.exp 164 * tpCrude x -/ norm_num [← Real.exp_add]
  --> g : ℕ;  i : Ix  ⊢ |tpM (m g) i| ≤ Real.exp 41
  rw [abs_of_nonneg m_nonneg, tpM, tpW]; split; swap; /-> h✝ : ¬InT (m g / 1024) i  ⊢ 0 ≤ Real.exp 41 -/ positivity
  --> h✝ : InT (m g / 1024) i
  --> ⊢ Real.exp ((↑(tpLog (m g / 2) (tpPiece (min i.id 65534))) - 4096) / 100) ≤ Real.exp 41
  grw [show tpLog _ _ ≤ 8192 by simp only [tpLog]; split_ifs <;> omega]; /-> ⊢ Real.exp ((↑8192 - 4096) / 100) ≤ Real.exp 41 -/ norm_num
theorem unary (h : o % 8 = 4 ∨ 6 ≤ o % 8) (X Y : Ten) : ∃ w : Ix → ℝ, (∀ i, |w i| ≤ if o % 8 = 7 then |cst (o / 8)| else 1) ∧ ∀ r s, sem o X Y r s = w (legOf r s (o / 8 % 4)) * X r s := by
  rw [sem, if_neg (by omega : ¬o = 0), opT]
  obtain b | b | b : o % 8 = 4 ∨ o % 8 = 6 ∨ o % 8 = 7 := by omega
  exacts [⟨one (o / 32), fun _ => by unfold one; split <;> simp [b], by simp [one, b]⟩, ⟨-1, by simp [b]⟩, ⟨fun _ => cst (o / 8), by simp [b]⟩]
theorem inner {r s : Q} (h : tden (nodeArg 0 x) r.1 r.2 * tden (nodeArg 1 x) s.1 s.2 ≠ 0) (g) (l : g < 4) (e : lg s g = lg r g) : InT (tpInner g p x / 1024) (lg r g) := by
  rw [(inner_eq ..).1]; /-> ⊢ InT (meet (supp (nodeArg 0 x) g) (supp (nodeArg 1 x) g)) (lg r g) -/ exact inT_meet.2 ⟨tsupp _ (lg r) (left_ne_zero_of_mul h) g l, e ▸ tsupp _ (lg s) (right_ne_zero_of_mul h) g l⟩

theorem step {k : ℕ} {e : ℕ → ℝ} (C : sch 2 (tden x) ≤ tpCrude x) (F : k = 2 → tpProof (tpArg w) < w → tpArg w < tpFacts → Fct (tpArg w)) (hk : tpRule w x t (m 0) (m 1) (m 2) (m 3) = k)
    (H : w ≠ 0 → ∀ h < tpArity k, ∀ r : ℕ → ℕ, (∀ g < 4, tpKidM k h (tpArg w) x (m 0) (m 1) (m 2) (m 3) g = r g) → NN (tpKidT k h (tpArg w) t) r (tden (tpKidX k h (tpArg w) x)) ≤ e h) :
    NN t m (tden x) ≤ tpJoin k (tpArg w) x t (m 0) (m 1) (m 2) (m 3) (e 0) (e 1) (e 2) (e 3) := by
  obtain rfl | k1 := eq_or_ne k 1; rw [tpJoin]; /-> F : 1 = 2 → tpProof (tpArg w) < w → tpArg w < tpFacts → Fct (tpArg w);  hk : tpRule w x t (m 0) (m 1) (m 2) (m 3) = 1;  H : w ≠ 0 → ∀ h < tpArity 1, ∀ (r : ℕ → ℕ), (∀ g < 4, tpKidM 1 h (tpArg w) x (m 0) (m 1) (m 2) (m 3) g = r g) → NN (tpKidT 1 h (tpArg w) t) r (tden (tpKidX 1 h (tpArg w) x)) ≤ e h  ⊢ (long) -/ exact nn_crude C
  --> k1 : k ≠ 1
  simp only [tpRule] at hk; generalize tpArg w = n at *; generalize tpPlan 1 0 (w / 8) = j at hk
  --> n : ℕ;  F : k = 2 → tpProof n < w → n < tpFacts → Fct n
  --> H : w ≠ 0 → ∀ h < tpArity k, ∀ (r : ℕ → ℕ), (∀ g < 4, tpKidM k h n x (m 0) (m 1) (m 2) (m 3) g = r g) → NN (tpKidT k h n t) r (tden (tpKidX k h n x)) ≤ e h
  --> j : ℕ  ⊢ NN t m (tden x) ≤ tpJoin k n x t (m 0) (m 1) (m 2) (m 3) (e 0) (e 1) (e 2) (e 3)
  obtain ⟨h, rfl⟩ | ⟨-, hk⟩ := ite_eq_iff.1 hk
  --> h : tpEmpty (m 0) = 1 ∨ tpEmpty (m 1) = 1 ∨ tpEmpty (m 2) = 1 ∨ tpEmpty (m 3) = 1 ∨ w = 0 ∧ clsStart nCls ≤ spanLo (m 0 / 1024) ∧ spanHi (m 0 / 1024) < 65535 ∧ tpSym x 228 = 1
  --> k1 : 0 ≠ 1;  F : 0 = 2 → tpProof n < w → n < tpFacts → Fct n
  --> H : w ≠ 0 → ∀ h < tpArity 0, ∀ (r : ℕ → ℕ), (∀ g < 4, tpKidM 0 h n x (m 0) (m 1) (m 2) (m 3) g = r g) → NN (tpKidT 0 h n t) r (tden (tpKidX 0 h n x)) ≤ e h
  --> ⊢ NN t m (tden x) ≤ tpJoin 0 n x t (m 0) (m 1) (m 2) (m 3) (e 0) (e 1) (e 2) (e 3)
  · grw [NN, nf_le, show val m _ = 0 from funext fun s => by_contra fun z => ?_]; /-> ⊢ l2 0 ≤ tpJoin 0 n x t (m 0) (m 1) (m 2) (m 3) (e 0) (e 1) (e 2) (e 3) -/ simp [tpJoin]
    --> s : Q;  z : ¬val m (tden x) s = 0 s  ⊢ False
    have := all4.1 fun _ => val_in z; simp only [tpEmpty, ite1, InT, InSpan] at h this
    --> this : (spanLo (m 0 / 1024) ≤ min (lg s 0).id 65534 ∧ min (lg s 0).id 65534 < spanHi (m 0 / 1024)) ∧ (spanLo (m 1 / 1024) ≤ min (lg s 1).id 65534 ∧ min (lg s 1).id 65534 < spanHi (m 1 / 1024)) ∧ (spanLo (m 2 / 1024) ≤ min (lg s 2).id 65534 ∧ min (lg s 2).id 65534 < spanHi (m 2 / 1024)) ∧ spanLo (m 3 / 1024) ≤ min (lg s 3).id 65534 ∧ min (lg s 3).id 65534 < spanHi (m 3 / 1024)
    --> h : spanHi (m 0 / 1024) ≤ spanLo (m 0 / 1024) ∨ spanHi (m 1 / 1024) ≤ spanLo (m 1 / 1024) ∨ spanHi (m 2 / 1024) ≤ spanLo (m 2 / 1024) ∨ spanHi (m 3 / 1024) ≤ spanLo (m 3 / 1024) ∨ …
    exact z (mul_eq_zero_of_right _ (tden_deep (p := 228) (r := (lg s 0, _)) (by omega) (by dsimp only; omega) (by dsimp only; /-> ⊢ (lg s 0).id < 65535 -/ omega)))
  obtain ⟨-, rfl⟩ | ⟨w0, hk⟩ := ite_eq_iff.1 hk; /-> k1 : 1 ≠ 1;  F : 1 = 2 → tpProof n < w → n < tpFacts → Fct n;  H : w ≠ 0 → ∀ h < tpArity 1, ∀ (r : ℕ → ℕ), (∀ g < 4, tpKidM 1 h n x (m 0) (m 1) (m 2) (m 3) g = r g) → NN (tpKidT 1 h n t) r (tden (tpKidX 1 h n x)) ≤ e h  ⊢ NN t m (tden x) ≤ tpJoin 1 n x t (m 0) (m 1) (m 2) (m 3) (e 0) (e 1) (e 2) (e 3) -/ contradiction
  --> w0 : ¬w = 0
  specialize H w0; simp +contextual only [tpArity, tpKidM, tpKidT, tpKidX, at_eq, at_eq (leg_lt ..)] at H; rw [tpJoin]
  by_cases k8 : k = 8 ∨ k = 9
  --> k8 : k = 8 ∨ k = 9  ⊢ (long)
  · rcases k8 with rfl | rfl <;> exact H 0 one_pos m fun _ _ => rfl
  --> k8 : ¬(k = 8 ∨ k = 9)  ⊢ (long)
  have O := tden_op (x := x)
  --> O : tpOp x ≠ 8 → (tpOp x % 8 ≠ 0 ∨ tpOp x = 0) ∧ tden x = sem (tpOp x) (tden (nodeArg 0 x)) (tden (nodeArg 1 x))
  --> ⊢ (long)
  obtain ⟨-, hk⟩ | ⟨-, hk⟩ := ite_eq_iff.1 hk
  --> hk : (if tpOp x % 8 = 3 then 4 else if tpOp x % 8 = 4 ∨ 6 ≤ tpOp x % 8 then 5 else 1) = k  ⊢ (long)
  · split_ifs at hk with a b <;> subst hk <;> try contradiction
    --> a : tpOp x % 8 = 3;  k1 : 4 ≠ 1;  F : 4 = 2 → tpProof n < w → n < tpFacts → Fct n
    --> k8 : ¬(4 = 8 ∨ 4 = 9)  ⊢ (long)
    all_goals replace H := H 0 one_pos _ fun _ _ => rfl; simp at H ⊢; rw [(O (by omega)).2]
    --> H : NN t (fun x_1 => m (permLeg (tpOp x / 8) x_1)) (tden (nodeArg 0 x)) ≤ e 0
    --> ⊢ NN t m (sem (tpOp x) (tden (nodeArg 0 x)) (tden (nodeArg 1 x))) ≤ e 0
    · rw [sem, if_neg (by omega), opT]; simp [a]; split; /-> h✝ : permOK (tpOp x / 8) = 1  ⊢ NN t m (permT (tpOp x / 8) (tden (nodeArg 0 x))) ≤ e 0 -/ rwa [nn_perm (onto_of_ok ‹_›)]
      --> h✝ : ¬permOK (tpOp x / 8) = 1  ⊢ NN t m 0 ≤ e 0
      grw [nn_hs fun _ _ => m_le, ← H]; /-> ⊢ tpGain (m 0) 0 * tpGain (m 1) 0 * tpGain (m 2) 0 * tpGain (m 3) 0 * sch 2 0 ≤ NN t (fun x_1 => m (permLeg (tpOp x / 8) x_1)) (tden (nodeArg 0 x)) -/ simp [nn_nonneg]
    --> a : ¬tpOp x % 8 = 3;  b : tpOp x % 8 = 4 ∨ 6 ≤ tpOp x % 8;  k1 : 5 ≠ 1
    --> F : 5 = 2 → tpProof n < w → n < tpFacts → Fct n;  k8 : ¬(5 = 8 ∨ 5 = 9)
    --> H : NN t (fun x => m x) (tden (nodeArg 0 x)) ≤ e 0
    --> ⊢ NN t m (sem (tpOp x) (tden (nodeArg 0 x)) (tden (nodeArg 1 x))) ≤ if tpOp x % 8 = 7 then |cst (tpOp x / 8)| * e 0 else e 0
    obtain ⟨w, l, h⟩ := unary b (tden (nodeArg 0 x)) (tden (nodeArg 1 x))
    --> w0 : ¬w✝ = 0;  F : 5 = 2 → tpProof n < w✝ → n < tpFacts → Fct n;  w : Ix → ℝ
    --> l : ∀ (i : Ix), |w i| ≤ if tpOp x % 8 = 7 then |cst (tpOp x / 8)| else 1
    --> h : ∀ (r s : Ix × Ix), sem (tpOp x) (tden (nodeArg 0 x)) (tden (nodeArg 1 x)) r s = w (legOf r s (tpOp x / 8 % 4)) * tden (nodeArg 0 x) r s
    grw [nn_leg (by omega) h l]; split <;> grw [H]; /-> h✝ : ¬tpOp x % 8 = 7  ⊢ 1 * e 0 ≤ e 0 -/ simp
  obtain ⟨-, hk⟩ | ⟨-, hk⟩ := ite_eq_iff.1 hk; /-> hk : (if t < 12 ∧ tpAlike (m 0) (m 1) (m 2) (m 3) (n / 2 ^ 0) (n / 2 ^ 1) (n / 2 ^ 2) (n / 2 ^ 3) = 1 then 9 else 8) = k  ⊢ (long) -/ split_ifs at hk <;> omega
  --> hk : (if j = 2 ∧ tpProof n < w ∧ tpFits n x t (m 0) (m 1) (m 2) (m 3) = 1 ∨ j = 3 ∧ x = leaf 0 ∧ m 0 % 2 ≠ m 2 % 2 ∨ j = 6 ∧ permOK n = 1 ∨ j = 7 ∨ j = 10 ∨ j = 11 ∨ j = 12 ∧ tpOp x = 2 ∨ j = 13 ∧ tpOp x = 0 ∨ j = 14 ∧ t < 12 ∨ j = 15 ∧ t = 0 ∧ tpAt (n % 4) (m 0) (m 1) (m 2) (m 3) % 2 ≠ tpAt (n / 262144 % 4) (m 0) (m 1) (m 2) (m 3) % 2 then j else 8) = k
  --> ⊢ (long)
  obtain ⟨h, rfl⟩ | ⟨-, rfl⟩ := ite_eq_iff.1 hk; swap; omega
  --> h : j = 2 ∧ tpProof n < w ∧ tpFits n x t (m 0) (m 1) (m 2) (m 3) = 1 ∨ j = 3 ∧ x = leaf 0 ∧ m 0 % 2 ≠ m 2 % 2 ∨ j = 6 ∧ permOK n = 1 ∨ j = 7 ∨ j = 10 ∨ j = 11 ∨ j = 12 ∧ tpOp x = 2 ∨ j = 13 ∧ tpOp x = 0 ∨ j = 14 ∧ t < 12 ∨ j = 15 ∧ t = 0 ∧ tpAt (n % 4) (m 0) (m 1) (m 2) (m 3) % 2 ≠ tpAt (n / 262144 % 4) (m 0) (m 1) (m 2) (m 3) % 2
  --> k1 : j ≠ 1;  F : j = 2 → tpProof n < w → n < tpFacts → Fct n;  k8 : ¬(j = 8 ∨ j = 9)
  --> hk : (if j = 2 ∧ tpProof n < w ∧ tpFits n x t (m 0) (m 1) (m 2) (m 3) = 1 ∨ j = 3 ∧ x = leaf 0 ∧ m 0 % 2 ≠ m 2 % 2 ∨ j = 6 ∧ permOK n = 1 ∨ j = 7 ∨ j = 10 ∨ j = 11 ∨ j = 12 ∧ tpOp x = 2 ∨ j = 13 ∧ tpOp x = 0 ∨ j = 14 ∧ t < 12 ∨ j = 15 ∧ t = 0 ∧ tpAt (n % 4) (m 0) (m 1) (m 2) (m 3) % 2 ≠ tpAt (n / 262144 % 4) (m 0) (m 1) (m 2) (m 3) % 2 then j else 8) = j
  --> ⊢ (long)
  have I := @inner _ n x
  --> I : ∀ {r s : Q}, tden (nodeArg 0 x) r.1 r.2 * tden (nodeArg 1 x) s.1 s.2 ≠ 0 → ∀ g < 4, lg s g = lg r g → InT (tpInner g n x / 1024) (lg r g)
  --> ⊢ (long)
  obtain ⟨rfl, a, b⟩ | ⟨rfl, rfl, a⟩ | ⟨rfl, a⟩ | rfl | rfl | rfl | ⟨rfl, a⟩ | ⟨rfl, a⟩ | ⟨rfl, a⟩ | ⟨rfl, rfl, a⟩ := h
  --> k1 : 2 ≠ 1;  F : 2 = 2 → tpProof n < w → n < tpFacts → Fct n;  k8 : ¬(2 = 8 ∨ 2 = 9)
  --> hk : (if 2 = 2 ∧ … ∨ 2 = 3 ∧ x = leaf 0 ∧ m 0 % 2 ≠ m 2 % 2 ∨ 2 = 6 ∧ permOK n = 1 ∨ 2 = 7 ∨ 2 = 10 ∨ 2 = 11 ∨ 2 = 12 ∧ tpOp x = 2 ∨ 2 = 13 ∧ tpOp x = 0 ∨ 2 = 14 ∧ t < 12 ∨ 2 = 15 ∧ … then 2 else 8) = 2
  --> a : tpProof n < w;  b : tpFits n x t (m 0) (m 1) (m 2) (m 3) = 1  ⊢ (long)
  · simpa [prod4] using nn_use b (F rfl a)
  --> k1 : 3 ≠ 1;  F : 3 = 2 → tpProof n < w → n < tpFacts → Fct n;  k8 : ¬(3 = 8 ∨ 3 = 9)
  --> a : m 0 % 2 ≠ m 2 % 2;  C : sch 2 (tden (leaf 0)) ≤ tpCrude (leaf 0)
  --> O : tpOp (leaf 0) ≠ 8 → (tpOp (leaf 0) % 8 ≠ 0 ∨ tpOp (leaf 0) = 0) ∧ tden (leaf 0) = sem (tpOp (leaf 0)) (tden (nodeArg 0 (leaf 0))) (tden (nodeArg 1 (leaf 0)))
  --> I : ∀ {r s : Q}, tden (nodeArg 0 (leaf 0)) r.1 r.2 * tden (nodeArg 1 (leaf 0)) s.1 s.2 ≠ 0 → ∀ g < 4, lg s g = lg r g → InT (tpInner g n (leaf 0) / 1024) (lg r g)
  --> hk : (if 3 = 2 ∧ tpProof n < w ∧ tpFits n (leaf 0) t (m 0) (m 1) (m 2) (m 3) = 1 ∨ 3 = 3 ∧ leaf 0 = leaf 0 ∧ m 0 % 2 ≠ m 2 % 2 ∨ 3 = 6 ∧ permOK n = 1 ∨ 3 = 7 ∨ 3 = 10 ∨ 3 = 11 ∨ 3 = 12 ∧ tpOp (leaf 0) = 2 ∨ 3 = 13 ∧ tpOp (leaf 0) = 0 ∨ 3 = 14 ∧ t < 12 ∨ 3 = 15 ∧ … then 3 else 8) = 3
  --> ⊢ (long)
  · rw [tden_leaf]; exact nn_ident a
  --> a : permOK n = 1;  k1 : 6 ≠ 1;  F : 6 = 2 → tpProof n < w → n < tpFacts → Fct n
  --> k8 : ¬(6 = 8 ∨ 6 = 9)
  --> hk : (if 6 = 2 ∧ … ∨ 6 = 3 ∧ x = leaf 0 ∧ m 0 % 2 ≠ m 2 % 2 ∨ 6 = 6 ∧ permOK n = 1 ∨ 6 = 7 ∨ 6 = 10 ∨ 6 = 11 ∨ 6 = 12 ∧ tpOp x = 2 ∨ 6 = 13 ∧ tpOp x = 0 ∨ 6 = 14 ∧ t < 12 ∨ 6 = 15 ∧ … then 6 else 8) = 6
  --> ⊢ (long)
  · have o := onto_of_ok a
    --> o : Onto n  ⊢ (long)
    refine (Eq.le ?_).trans (H 0 one_pos _ fun _ _ => at_eq back_lt)
    --> ⊢ NN t m (tden x) = NN (if 6 = 7 ∨ 6 = 13 then 12 else if 6 = 14 then 12 * 0 else if 6 = 12 then if 0 = 0 then n / 2 % 16 else t - n / 2 % 16 else t) (fun x => m (tpBack n x)) (tden (if 6 < 6 ∨ 6 = 12 ∨ 6 = 13 then nodeArg 0 x else if 6 = 11 then tpPart n 0 x else if 6 = 6 ∧ tpSym x n ≠ 1 then mkNode (3 + 8 * n) x 0 else x))
    rw [show tden (ite ..) = permT n (tden x) by simp; split; exact (tden_sym ‹_› o).symm; simp [tden_mk' 3, opT, a], nn_perm o]
    --> ⊢ NN t m (tden x) = NN … (fun g => m (tpBack n (permLeg n g))) (tden x)
    exact nn_ext fun g h => by rw [back o h]
  --> k1 : 7 ≠ 1;  F : 7 = 2 → tpProof n < w → n < tpFacts → Fct n;  k8 : ¬(7 = 8 ∨ 7 = 9)
  --> hk : (if 7 = 2 ∧ … ∨ 7 = 3 ∧ x = leaf 0 ∧ m 0 % 2 ≠ m 2 % 2 ∨ 7 = 6 ∧ permOK n = 1 ∨ 7 = 7 ∨ 7 = 10 ∨ 7 = 11 ∨ 7 = 12 ∧ tpOp x = 2 ∨ 7 = 13 ∧ tpOp x = 0 ∨ 7 = 14 ∧ t < 12 ∨ 7 = 15 ∧ … then 7 else 8) = 7
  --> ⊢ (long)
  · rw [NN, ← val_side (n / 2 ^ ·)]; exact nf_le.trans (nf_hs.ge.trans (H 0 one_pos _ fun _ _ => rfl))
  --> k1 : 10 ≠ 1;  F : 10 = 2 → tpProof n < w → n < tpFacts → Fct n;  k8 : ¬(10 = 8 ∨ 10 = 9)
  --> hk : (if 10 = 2 ∧ … ∨ 10 = 3 ∧ x = leaf 0 ∧ m 0 % 2 ≠ m 2 % 2 ∨ 10 = 6 ∧ permOK n = 1 ∨ 10 = 7 ∨ 10 = 10 ∨ 10 = 11 ∨ 10 = 12 ∧ tpOp x = 2 ∨ 10 = 13 ∧ tpOp x = 0 ∨ 10 = 14 ∧ t < 12 ∨ 10 = 15 ∧ … then 10 else 8) = 10
  --> ⊢ (long)
  · exact nn_cover fun h l => H h l _ fun _ _ => rfl
  --> k1 : 11 ≠ 1;  F : 11 = 2 → tpProof n < w → n < tpFacts → Fct n;  k8 : ¬(11 = 8 ∨ 11 = 9)
  --> hk : (if 11 = 2 ∧ … ∨ 11 = 3 ∧ x = leaf 0 ∧ m 0 % 2 ≠ m 2 % 2 ∨ 11 = 6 ∧ permOK n = 1 ∨ 11 = 7 ∨ 11 = 10 ∨ 11 = 11 ∨ 11 = 12 ∧ tpOp x = 2 ∨ 11 = 13 ∧ tpOp x = 0 ∨ 11 = 14 ∧ t < 12 ∨ 11 = 15 ∧ … then 11 else 8) = 11
  --> ⊢ (long)
  · rw [← tden_part n x]; exact nn_add.trans (add_le_add (H 0 two_pos _ fun _ _ => rfl) (H 1 one_lt_two _ fun _ _ => rfl))
  --> a : tpOp x = 2;  k1 : 12 ≠ 1;  F : 12 = 2 → tpProof n < w → n < tpFacts → Fct n
  --> k8 : ¬(12 = 8 ∨ 12 = 9)
  --> hk : (if 12 = 2 ∧ … ∨ 12 = 3 ∧ x = leaf 0 ∧ m 0 % 2 ≠ m 2 % 2 ∨ 12 = 6 ∧ permOK n = 1 ∨ 12 = 7 ∨ 12 = 10 ∨ 12 = 11 ∨ 12 = 12 ∧ tpOp x = 2 ∨ 12 = 13 ∧ tpOp x = 0 ∨ 12 = 14 ∧ t < 12 ∨ 12 = 15 ∧ … then 12 else 8) = 12
  --> ⊢ (long)
  · have z a b t : 0 ≤ tpRoot a b t := by unfold tpRoot; /-> ⊢ 0 ≤ if t = 0 ∨ a % 2 ≠ b % 2 then 1 else Real.exp (Real.log ↑(max 1 (tpDim (a / 1024))) * (↑t / 24)) -/ positivity
    have h0 := H 0 two_pos (fun g => if g < 2 then m g else tpInner g n x) (by simp +contextual [at_eq])
    --> h0 : NN (if 12 = 7 ∨ 12 = 13 then 12 else if 12 = 14 then 12 * 0 else if 12 = 12 then if 0 = 0 then n / 2 % 16 else t - n / 2 % 16 else t) (fun g => if g < 2 then m g else tpInner g n x) (tden (if 12 < 6 ∨ 12 = 12 ∨ 12 = 13 then nodeArg 0 x else if 12 = 11 then tpPart n 0 x else if 12 = 6 ∧ tpSym x n ≠ 1 then mkNode (3 + 8 * n) x 0 else x)) ≤ e 0
    --> ⊢ (long)
    have h1 := H 1 one_lt_two (fun g => if g < 2 then m (2 + g) else tpFlip (tpInner g n x)) (by simp [all4, at_eq])
    --> h1 : NN (if 12 = 7 ∨ 12 = 13 then 12 else if 12 = 14 then 12 * 1 else if 12 = 12 then if 1 = 0 then n / 2 % 16 else t - n / 2 % 16 else t) (fun g => if g < 2 then m (2 + g) else tpFlip (tpInner g n x)) (tden (if 12 < 6 ∨ 12 = 12 ∨ 12 = 13 then nodeArg 1 x else if 12 = 11 then tpPart n 1 x else if 12 = 6 ∧ tpSym x n ≠ 1 then mkNode (3 + 8 * n) x 0 else x)) ≤ e 1
    --> ⊢ (long)
    rw [(O (by omega)).2, a]
    refine (nn_mul (p := n / 2 % 16) le_add_tsub (inner_eq · n x |>.2) fun a b c h => ⟨@I (a, c) (b, c) h 2 (by decide) rfl, @I (a, c) (b, c) h 3 (by decide) rfl⟩).trans ?_
    have y a b c t := mul_nonneg (z a c t) (z b c t)
    --> y : ∀ (a b c t : ℕ), 0 ≤ tpRoot a c t * tpRoot b c t  ⊢ (long)
    simp [tpKidT] at h0 h1 ⊢
    --> h0 : NN (n / 2 % 16) (fun g => if g ≤ 1 then m g else tpInner g n x) (tden (nodeArg 0 x)) ≤ e 0
    --> h1 : NN (t - n / 2 % 16) (fun g => if g ≤ 1 then m (2 + g) else tpFlip (tpInner g n x)) (tden (nodeArg 1 x)) ≤ e 1
    --> ⊢ (long)
    exact mul_le_mul_of_nonneg (mul_le_mul_of_nonneg_right h0 (y _ _ _ _)) (mul_le_mul_of_nonneg_right h1 (y _ _ _ _)) (mul_nonneg nn_nonneg (y _ _ _ _)) (mul_nonneg (nn_nonneg.trans h1) (y _ _ _ _))
  --> a : tpOp x = 0;  k1 : 13 ≠ 1;  F : 13 = 2 → tpProof n < w → n < tpFacts → Fct n
  --> k8 : ¬(13 = 8 ∨ 13 = 9)
  --> hk : (if 13 = 2 ∧ … ∨ 13 = 3 ∧ x = leaf 0 ∧ m 0 % 2 ≠ m 2 % 2 ∨ 13 = 6 ∧ permOK n = 1 ∨ 13 = 7 ∨ 13 = 10 ∨ 13 = 11 ∨ 13 = 12 ∧ tpOp x = 2 ∨ 13 = 13 ∧ tpOp x = 0 ∨ 13 = 14 ∧ t < 12 ∨ 13 = 15 ∧ … then 13 else 8) = 13
  --> ⊢ (long)
  · have z := @gain_nonneg
    --> z : ∀ {a b : ℕ}, 0 ≤ tpGain a b  ⊢ (long)
    have h h l := nf_hs.ge.trans (H h l _ fun _ _ => rfl)
    rw [(O (by omega)).2, a]
    refine (nn_hs fun _ _ => m_le).trans (mul_le_mul_of_nonneg_left ((hs_dot fun s => ?_).trans (mul_le_mul (h 0 two_pos) (h 1 one_lt_two) (l2_nonneg _) ((l2_nonneg _).trans (h 0 two_pos)))) (mul_nonneg (mul_nonneg (mul_nonneg z z) z) z))
    --> s : Q  ⊢ (long)
    rw [val, val, mul_mul_mul_comm, ← prod_mul_distrib]
    exact mul_left_eq_self₀.2 (or_iff_not_imp_right.2 fun h => prod_eq_one fun g l => m_flip (I h g (mem_range.1 l) rfl))
  --> a : t < 12;  k1 : 14 ≠ 1;  F : 14 = 2 → tpProof n < w → n < tpFacts → Fct n;  k8 : ¬(14 = 8 ∨ 14 = 9)
  --> hk : (if 14 = 2 ∧ … ∨ 14 = 3 ∧ x = leaf 0 ∧ m 0 % 2 ≠ m 2 % 2 ∨ 14 = 6 ∧ permOK n = 1 ∨ 14 = 7 ∨ 14 = 10 ∨ 14 = 11 ∨ 14 = 12 ∧ tpOp x = 2 ∨ 14 = 13 ∧ tpOp x = 0 ∨ 14 = 14 ∧ t < 12 ∨ 14 = 15 ∧ … then 14 else 8) = 14
  --> ⊢ (long)
  · have h h l := (H h l _ fun _ _ => rfl).trans_lt (lt_add_of_pos_right _ (by norm_num : (0 : ℝ) < 1e-40))
    change _ ≤ tpMean ..; rw [tpMean]
    --> ⊢ NN t m (tden x) ≤ Real.exp ((↑(12 - t) * Real.log (e 0 + 1e-40) + ↑t * Real.log (e 1 + 1e-40)) / 12)
    refine Trunc.sn_interp (i := 12 - t) (j := t) (by positivity) (h 0 two_pos).le (h 1 one_lt_two).le (by simp [Nat.sub_add_cancel a.le, mul_comm]) (Eq.le ?_)
    --> ⊢ (e 0 + 1e-40) ^ (12 - t) * (e 1 + 1e-40) ^ t = … ^ (12 - t + t)
    rw [← Real.exp_nat_mul, Nat.sub_add_cancel a.le, Nat.cast_ofNat, mul_div_cancel₀ _ (by simp), Real.exp_add, Real.exp_nat_mul, Real.exp_nat_mul,
      Real.exp_log (nn_nonneg.trans_lt (h 0 two_pos)), Real.exp_log (nn_nonneg.trans_lt (h 1 one_lt_two))]
  --> k1 : 15 ≠ 1;  F : 15 = 2 → tpProof n < w → n < tpFacts → Fct n;  k8 : ¬(15 = 8 ∨ 15 = 9)
  --> a : tpAt (n % 4) (m 0) (m 1) (m 2) (m 3) % 2 ≠ tpAt (n / 262144 % 4) (m 0) (m 1) (m 2) (m 3) % 2
  --> hk : (if 15 = 2 ∧ tpProof n < w ∧ tpFits n x 0 (m 0) (m 1) (m 2) (m 3) = 1 ∨ 15 = 3 ∧ x = leaf 0 ∧ m 0 % 2 ≠ m 2 % 2 ∨ 15 = 6 ∧ permOK n = 1 ∨ 15 = 7 ∨ 15 = 10 ∨ 15 = 11 ∨ 15 = 12 ∧ tpOp x = 2 ∨ 15 = 13 ∧ tpOp x = 0 ∨ 15 = 14 ∧ 0 < 12 ∨ 15 = 15 ∧ 0 = 0 ∧ … then 15 else 8) = 15
  --> ⊢ (long)
  · rw [at_eq (by omega), at_eq (by omega), ← Nat.mod_mod_of_dvd n (by decide : 4 ∣ 262144)] at a
    --> a : m (n % 262144 % 4) % 2 ≠ m (n / 262144 % 4) % 2  ⊢ (long)
    exact nn_two a fun h l => H h l _ fun _ _ => rfl

abbrev trim (x : ℕ) (m : ℕ → ℕ) (g : ℕ) := tpMeet (m g) (supp x g)
abbrev rule (w x t : ℕ) (m : ℕ → ℕ) := tpRule w x t (m 0) (m 1) (m 2) (m 3)
def body (E : ℕ → ℕ → ℕ → (ℕ → ℕ) → ℝ) (w x t : ℕ) (m : ℕ → ℕ) :=
  let k := rule w x t m
  let e h := if w = 0 then 0 else if h < tpArity k then E (min (tpKidW k h w) (w - 1)) (tpKidX k h (tpArg w) x) (tpKidT k h (tpArg w) t) (tpKidM k h (tpArg w) x (m 0) (m 1) (m 2) (m 3)) else 0
  tpJoin k (tpArg w) x t (m 0) (m 1) (m 2) (m 3) (e 0) (e 1) (e 2) (e 3)
theorem eval (C : sch 2 (tden x) ≤ tpCrude x) (F : rule w x t m = 2 → tpProof (tpArg w) < w → tpArg w < tpFacts → Fct (tpArg w)) {E : ℕ → ℕ → ℕ → (ℕ → ℕ) → ℝ}
    (ih : ∀ v < w, ∀ x t m, NN t m (tden x) ≤ E v x t m) : NN t m (tden x) ≤ body E w x t m :=
  let k := rule w x t m; let n := tpArg w
  step (k := k) (e := fun h => if w = 0 then 0 else if h < tpArity k then E (min (tpKidW k h w) (w - 1)) (tpKidX k h n x) (tpKidT k h n t) (tpKidM k h n x (m 0) (m 1) (m 2) (m 3)) else 0) C F rfl
    fun z h l r e => by rw [if_neg z, if_pos l, ← nn_ext e]; /-> ⊢ NN (tpKidT k h (tpArg w) t) (tpKidM k h (tpArg w) x (m 0) (m 1) (m 2) (m 3)) (tden (tpKidX k h (tpArg w) x)) ≤ E (min (tpKidW k h w) (w - 1)) (tpKidX k h n x) (tpKidT k h n t) (tpKidM k h n x (m 0) (m 1) (m 2) (m 3)) -/ exact ih _ (by omega) ..
theorem base (C : ∀ x, sch 2 (tden x) ≤ tpCrude x) (F : ∀ j < tpFacts, tpFact 6 j ≠ 0 → Fct j) (w x t : ℕ) (m : ℕ → ℕ) : NN t m (tden x) ≤ tpBase w x t (m 0) (m 1) (m 2) (m 3) := by
  induction w using Nat.strong_induction_on generalizing x t m with | _ w ih
  --> ih : ∀ m < w, ∀ (x t : ℕ) (m_1 : ℕ → ℕ), NN t m_1 (tden x) ≤ tpBase m x t (m_1 0) (m_1 1) (m_1 2) (m_1 3)
  rw [tpBase, ← nn_supp (tsupp x)]
  exact iteInduction (motive := (_ ≤ ·)) (fun _ => nn_crude (C x)) fun h => eval (m := trim x m) (C x) (fun k _ l => F _ l fun z => h ⟨k, z⟩) ih

end
end Kag.Tp

end

section -- Top.Tab

/-! The tables of Top.py. -/
namespace Kag.Tp
open Finset Numerics Matrix VM
noncomputable section
set_option maxHeartbeats 200000
variable {a b j k n p t x : ℕ} {u v : ℝ} {i m r : ℕ → ℕ} {X Y : Ten} {y : Ix}

def Lg (v : ℝ) (n : ℕ) := n < 4294967296 → v ≤ tdExp n
theorem Lg.top : Lg v 4294967296 := (absurd · (lt_irrefl _))
theorem Lg.zero : Lg 0 0 := by simp [Lg, tdExp]
theorem Lg.mono (h : Lg v n) (l : u ≤ v) : Lg u n := (l.trans <| h ·)
theorem Lg.ite {c : Prop} {_ : Decidable c} (h : c → Lg v a) (l : ¬c → Lg v b) : Lg v (if c then a else b) := iteInduction h l
theorem Lg.min (h : Lg v a) (l : Lg v b) : Lg v (min a b) := min_rec' _ h l
theorem exp_nonneg : 0 ≤ tdExp n := by unfold tdExp; /-> ⊢ 0 ≤ if n = 0 then 0 else Real.exp (↑n / 1048576 - 1024) -/ positivity
theorem Lg.up (h : Lg v a) (l : a ≤ b) : Lg v b := fun _ => by
  --> ⊢ v ≤ tdExp b
  grw [h (by omega), tdExp]; split; /-> h✝ : a = 0  ⊢ 0 ≤ tdExp b -/ exact exp_nonneg
  --> h✝ : ¬a = 0  ⊢ Real.exp (↑a / 1048576 - 1024) ≤ tdExp b
  grw [tdExp, if_neg (by omega), l]
theorem le_log : Lg v (tdLog v) := by
  rw [tdLog]; refine .ite Lg.zero.mono fun z => .ite (fun h _ => ?_) fun _ => .top
  --> z : ¬v ≤ 0
  --> h : 1048576 * (Real.log (v + 1e-60) + 1024) ≤ ↑(tdCeil 1073741824 0 (1048576 * (Real.log (v + 1e-60) + 1024)) + 1)
  --> x✝ : tdCeil 1073741824 0 (1048576 * (Real.log (v + 1e-60) + 1024)) + 1 < 4294967296
  --> ⊢ v ≤ tdExp (tdCeil 1073741824 0 (1048576 * (Real.log (v + 1e-60) + 1024)) + 1)
  have := Real.log_le_log (not_le.1 z) (by linarith : v ≤ v + 1e-60)
  --> this : Real.log v ≤ Real.log (v + 1e-60)
  rw [tdExp, if_neg (by omega), ← Real.log_le_iff_le_exp (not_le.1 z)]; /-> ⊢ Real.log v ≤ ↑(tdCeil 1073741824 0 (1048576 * (Real.log (v + 1e-60) + 1024)) + 1) / 1048576 - 1024 -/ linarith
theorem Lg.times (h : Lg u a) (l : Lg v b) (hu : 0 ≤ u) (hv : 0 ≤ v) : Lg (u * v) (tdTimes a b) := by
  rw [tdTimes]; refine .ite (fun z => zero.mono ?_) fun z => .ite (fun _ _ => ?_) fun _ => .top
  --> z : Min.min a b = 0  ⊢ u * v ≤ 0
  · rcases Nat.min_eq_zero_iff.1 z with rfl | rfl <;> simp [Lg, tdExp] at h l <;> nlinarith
  --> z : ¬Min.min a b = 0;  x✝¹ : max a b < 4294967296;  x✝ : max 1 (a + b - 1073741824) < 4294967296
  --> ⊢ u * v ≤ tdExp (max 1 (a + b - 1073741824))
  grw [mul_le_mul (h (by omega)) (l (by omega)) hv exp_nonneg]; simp (disch := omega) only [tdExp, if_neg, ← Real.exp_add]
  --> ⊢ Real.exp (↑a / 1048576 - 1024 + (↑b / 1048576 - 1024)) ≤ Real.exp (↑(max 1 (a + b - 1073741824)) / 1048576 - 1024)
  have : a + b ≤ Max.max 1 (a + b - 1073741824) + 1073741824 := by omega
  generalize Max.max 1 _ = c at *; rify at this; gcongr 1; /-> c : ℕ;  x✝ : c < 4294967296;  this : ↑a + ↑b ≤ ↑c + 1073741824  ⊢ ↑a / 1048576 - 1024 + (↑b / 1048576 - 1024) ≤ ↑c / 1048576 - 1024 -/ linarith
theorem Lg.plus (h : Lg u a) (l : Lg v b) : Lg (u + v) (tdPlus a b) := by
  rw [tdPlus]; wlog o : a ≤ b; rw [add_comm, min_comm, max_comm]; /-> this : ∀ {a b : ℕ} {u v : ℝ}, Lg u a → Lg v b → a ≤ b → Lg (u + v) (if Min.min a b = 0 then max a b else tdTimes (max a b) (tdSoft (Min.min ((max a b - Min.min a b) / 256) 65535)));  o : ¬a ≤ b  ⊢ Lg (v + u) (if Min.min b a = 0 then max b a else tdTimes (max b a) (tdSoft (Min.min ((max b a - Min.min b a) / 256) 65535))) -/ exact this l h (by omega)
  --> o : a ≤ b
  --> ⊢ Lg (u + v) (if Min.min a b = 0 then max a b else tdTimes (max a b) (tdSoft (Min.min ((max a b - Min.min a b) / 256) 65535)))
  rw [min_eq_left o, max_eq_right o, tdSoft]; refine .ite (fun z => l.mono (by simpa [Lg, tdExp, z] using h)) fun z H => ?_
  --> z : ¬a = 0
  --> H : tdTimes b (tdLog (1 + Real.exp (-(↑(Min.min ((b - a) / 256) 65535) / 4096)))) < 4294967296
  --> ⊢ u + v ≤ tdExp (tdTimes b (tdLog (1 + Real.exp (-(↑(Min.min ((b - a) / 256) 65535) / 4096)))))
  have : Min.min ((b - a) / 256) 65535 * 256 + a ≤ b := by omega
  generalize Min.min _ 65535 = c at *
  --> c : ℕ;  H : tdTimes b (tdLog (1 + Real.exp (-(↑c / 4096)))) < 4294967296;  this : c * 256 + a ≤ b
  --> ⊢ u + v ≤ tdExp (tdTimes b (tdLog (1 + Real.exp (-(↑c / 4096)))))
  have K := times (a := b) (fun _ => le_rfl) le_log exp_nonneg (by positivity) H
  --> K : tdExp b * (1 + Real.exp (-(↑c / 4096))) ≤ tdExp (tdTimes b (tdLog (1 + Real.exp (-(↑c / 4096)))))
  rw [tdExp, if_neg (by omega)] at K
  --> K : Real.exp (↑b / 1048576 - 1024) * (1 + Real.exp (-(↑c / 4096))) ≤ …
  have L : b < 4294967296 := by rw [tdTimes] at H K; /-> H : (if Min.min b … = 0 then 0 else if max b (tdLog (1 + Real.exp (-(↑c / 4096)))) < 4294967296 then max 1 (b + tdLog (1 + Real.exp (-(↑c / 4096))) - 1073741824) else 4294967296) < 4294967296;  K : … ≤ tdExp (if Min.min b … = 0 then 0 else if max b (tdLog (1 + Real.exp (-(↑c / 4096)))) < 4294967296 then max 1 (b + tdLog (1 + Real.exp (-(↑c / 4096))) - 1073741824) else 4294967296) -/ split_ifs at H K <;> first | omega | exact absurd K (by simp [tdExp]; positivity)
  grw [← K, h (by omega), l L, tdExp, tdExp, if_neg z, if_neg (by omega), add_comm, mul_one_add, ← Real.exp_add]; rify at this; gcongr _ + Real.exp ?_; /-> this : ↑c * 256 + ↑a ≤ ↑b  ⊢ ↑a / 1048576 - 1024 ≤ ↑b / 1048576 - 1024 + -(↑c / 4096) -/ linarith
theorem Lg.sum {f : ℕ → ℝ} (F : ℕ → ℕ) (l : n ≤ 20) (h : ∀ c < n, Lg (f c) (F c)) : Lg (∑ c ∈ range n, f c) ((List.range' 0 20).foldr (fun c s => if c < n then tdPlus (F c) s else 0) 0) := by
  suffices ∀ k a, n ≤ a + k → Lg (∑ c ∈ Ico a n, f c) ((List.range' a k).foldr (fun c s => if c < n then tdPlus (F c) s else 0) 0) from range_eq_Ico n ▸ this 20 0 l
  intro k; induction k with intro a l
  --> a : ℕ;  l : n ≤ a + 0
  --> ⊢ Lg (∑ c ∈ Ico a n, f c) (List.foldr (fun c s => if c < n then tdPlus (F c) s else 0) 0 (List.range' a 0))
  | zero => rw [Ico_eq_empty (by omega)]; /-> ⊢ Lg (∑ c ∈ ∅, f c) (List.foldr (fun c s => if c < n then tdPlus (F c) s else 0) 0 (List.range' a 0)) -/ exact zero
  --> k : ℕ
  --> ih : ∀ (a : ℕ), n ≤ a + k → Lg (∑ c ∈ Ico a n, f c) (List.foldr (fun c s => if c < n then tdPlus (F c) s else 0) 0 (List.range' a k))
  --> a : ℕ;  l : n ≤ a + (k + 1)  ⊢ Lg (∑ c ∈ Ico a n, f c) (List.foldr … 0 (List.range' a (k + 1)))
  | succ k ih => exact .ite (fun c => sum_eq_sum_Ico_succ_bot c f ▸ (h a c).plus (ih _ (by omega))) fun c => by rw [Ico_eq_empty c]; /-> c : ¬a < n  ⊢ Lg (∑ c ∈ ∅, f c) 0 -/ exact zero

def grp (y : Ix) := tdCls (min y.id 65534)
theorem grp_in (h : InT a y) : tdLo a ≤ grp y ∧ grp y < tdLo a + tdLen a := by
  have M : Monotone tdCls := monotone_nat_of_le_succ fun n => by rw [tdCls.eq_1 (n + 1)]; /-> n : ℕ  ⊢ tdCls n ≤ if n + 1 = 0 then 0 else tdCls (n + 1 - 1) + if n + 1 = tdEnd (tdCls (n + 1 - 1) + 1) then 1 else 0 -/ simp
  obtain ⟨h, l⟩ := h; have := M h; have := M (Nat.le_sub_one_of_lt l)
  --> h : spanLo a ≤ min y.id 65534;  l : min y.id 65534 < spanHi a
  --> this✝ : tdCls (spanLo a) ≤ tdCls (min y.id 65534)
  --> this : tdCls (min y.id 65534) ≤ tdCls (spanHi a - 1)
  rw [tdLen, tdLo, grp]; /-> ⊢ tdCls (spanLo a) ≤ tdCls (min y.id 65534) ∧ tdCls (min y.id 65534) < tdCls (spanLo a) + if spanHi a ≤ spanLo a then 0 else tdCls (spanHi a - 1) + 1 - tdCls (spanLo a) -/ split <;> omega
def cell (i : ℕ → ℕ) (X : Ten) : Ten := of fun r c => if ∀ g < (4 : ℕ), grp (legOf r c g) = i g then X r c else 0
def whole (m : ℕ → ℕ) (g : ℕ) := 1024 * 65535 + m g % 2
theorem whole_eq : whole m a / 1024 = 65535 ∧ whole m a % 2 = m a % 2 ∧ whole m a / 2 % 512 ≤ 1 := by rw [whole]; /-> ⊢ (1024 * 65535 + m a % 2) / 1024 = 65535 ∧ (1024 * 65535 + m a % 2) % 2 = m a % 2 ∧ (1024 * 65535 + m a % 2) / 2 % 512 ≤ 1 -/ omega
theorem nn_full (h : ∀ g < 4, m g / 1024 = 65535 ∧ m g % 2 = r g % 2 ∧ m g / 2 % 512 ≤ 1) : NN t m X = NF t r fun s => X s.1 s.2 := by
  rw [nn_same (r := r) (by simp +contextual [tpSame, h])]; unfold val; /-> ⊢ (NF t r fun s => (∏ g ∈ range 4, tpM (m g) (lg s g)) * X s.1 s.2) = NF t r fun s => X s.1 s.2 -/ simp [tpM, prod4, tpW, tpLog, h]
theorem nn_whole : NN t (whole m) X = NF t m fun s => X s.1 s.2 := nn_full fun _ _ => whole_eq
theorem nn_zero : NN t m 0 = 0 := le_antisymm (by grw [nn_hs fun _ _ => m_le]; simp) nn_nonneg
theorem nn_sum {F : ℕ → Ten} : NN t m (∑ c ∈ range n, F c) ≤ ∑ c ∈ range n, NN t m (F c) := le_sum_of_subadditive _ nn_zero.le (fun _ _ => nn_add) ..
def BN (t : ℕ) (m i : ℕ → ℕ) (X : Ten) := NN t (whole m) (cell i X)
abbrev BV (v : ℕ) := BN (v / 16 * 12) (v / 2 ^ ·)
theorem bn_ext {e : ℕ → ℕ} (h : ∀ g < 4, m g % 2 = r g % 2 ∧ i g = e g) : BN t m i X = BN t r e X := by
  have : cell i X = cell e X := by simp [cell, all4, h]
  rw [BN, this]; /-> ⊢ NN t (whole m) (cell e X) = BN t r e X -/ exact nn_ext fun g l => by simp only [whole, h g l]
theorem bn_perm (h : Onto p) : BN t m i (permT p X) = BN t (m ∘ permLeg p) (i ∘ permLeg p) X :=
  .trans (congrArg (NN t _) (Matrix.ext fun _ _ => by refine if_congr ?_ rfl rfl; rw [h.all]; simp only [all4]; rfl)) (nn_perm (X := cell (i ∘ permLeg p) X) h)
abbrev NV (v : ℕ) := NN (v / 16 * 12) (whole (v / 2 ^ ·))
theorem nv_mul (h : n < 16 ∨ n = 28) (l : k = 0 ∨ k = 2) : NV n (X * Yᵀ) ≤ NV (tdWant n k) X * NV (tdWant n (k + 1)) Y := by
  generalize A : tdWant n k = a, B : tdWant n (k + 1) = b
  --> a b : ℕ;  A : tdWant n k = a;  B : tdWant n (k + 1) = b  ⊢ NV n (X * Yᵀ) ≤ NV a X * NV b Y
  obtain ⟨a0, b0, c, d⟩ : a % 4 = n % 4 ∧ b % 4 = n / 4 % 4 ∧ n / 16 = a / 16 + b / 16 ∧ (n < 16 ∧ (a / 4 = 0 ∧ b / 4 = 3 ∨ a / 4 = 3 ∧ b / 4 = 0) ∨ n = 28 ∧ a % 16 = 12 ∧ b % 16 = 3) := by
    obtain rfl | rfl := l <;> obtain h | h := h <;> simp [tdWant, tpAt, h] at A B <;> omega
  refine (nn_mul (p := a / 16 * 12) (q := b / 16 * 12) (r := whole fun _ => a / 4) (by omega) (fun _ => whole_eq.2.1) (by simp [whole_eq])).trans_eq ?_
  simp (disch := rw [whole_eq.2.1]; omega) only [tpRoot, if_pos, mul_one]
  --> ⊢ NN (a / 16 * 12) (fun g => if g < 2 then whole (fun x => n / 2 ^ x) g else whole (fun x => a / 4) g) X * NN (b / 16 * 12) (fun g => if g < 2 then whole (fun x => n / 2 ^ x) (2 + g) else tpFlip (whole (fun x => a / 4) g)) Y = NV a X * NV b Y
  clear a0 b0 c d; subst A B
  --> ⊢ NN (tdWant n k / 16 * 12) (fun g => if g < 2 then whole (fun x => n / 2 ^ x) g else whole (fun x => tdWant n k / 4) g) X * NN (tdWant n (k + 1) / 16 * 12) (fun g => if g < 2 then whole (fun x => n / 2 ^ x) (2 + g) else tpFlip (whole (fun x => tdWant n k / 4) g)) Y = NV (tdWant n k) X * NV (tdWant n (k + 1)) Y
  refine congrArg₂ _ ?_ ?_ <;> refine (nn_full ?_).trans nn_whole.symm
  --> ⊢ ∀ g < 4, (if g < 2 then whole (fun x => n / 2 ^ x) g else whole (fun x => tdWant n k / 4) g) / 1024 = 65535 ∧ (if g < 2 then whole (fun x => n / 2 ^ x) g else whole (fun x => tdWant n k / 4) g) % 2 = tdWant n k / 2 ^ g % 2 ∧ (if g < 2 then whole (fun x => n / 2 ^ x) g else whole (fun x => tdWant n k / 4) g) / 2 % 512 ≤ 1
  all_goals have : n < 29 := (by omega); revert h; revert n; obtain rfl | rfl := l <;> decide +kernel
def two (i : ℕ → ℕ) (h : ℕ) := legOf (i (2 * h), i (2 * h + 1))
theorem cell_mul (h : ∀ r s c, X r c * Y s c ≠ 0 → InT a c.1 ∧ InT b c.2) :
    cell i (X * Yᵀ) = ∑ u ∈ range (tdLen a), ∑ v ∈ range (tdLen b), cell (two i 0 (tdLo a + u, tdLo b + v)) X * (cell (two i 1 (tdLo a + u, tdLo b + v)) Y)ᵀ := by
  ext r s; simp only [Matrix.sum_apply, cell, of_apply, Matrix.mul_apply, transpose_apply, ite_zero_mul_ite_zero, ite_sum_zero]; rw [sum_comm_cycle]; congr 1; ext c
  --> r s c : Ix × Ix
  --> ⊢ (if ∀ g < 4, grp (legOf r s g) = i g then X r c * Y s c else 0) = ∑ x ∈ range (tdLen a), ∑ y ∈ range (tdLen b), if (∀ g < 4, grp (legOf r c g) = two i 0 (tdLo a + x, tdLo b + y) g) ∧ ∀ g < 4, grp (legOf s c g) = two i 1 (tdLo a + x, tdLo b + y) g then X r c * Y s c else 0
  obtain z | z := eq_or_ne (X r c * Y s c) 0; /-> z : X r c * Y s c = 0 -/ simp [z]
  --> z : X r c * Y s c ≠ 0
  have A := grp_in (h _ _ _ z).1; have B := grp_in (h _ _ _ z).2
  --> A : tdLo a ≤ grp c.1 ∧ grp c.1 < tdLo a + tdLen a;  B : tdLo b ≤ grp c.2 ∧ grp c.2 < tdLo b + tdLen b
  rw [← sum_product', sum_eq_single_of_mem (grp c.1 - tdLo a, grp c.2 - tdLo b) (by simp; omega)] <;> simp [all4, two, A, B, and_assoc]; intros; /-> a✝¹⁰ : a✝¹¹ < tdLen a;  a✝⁹ : b✝ < tdLen b;  a✝⁸ : a✝¹¹ = grp c.1 - tdLo a → ¬b✝ = grp c.2 - tdLo b;  a✝⁷ : grp r.1 = i 0;  a✝⁶ : grp r.2 = i 1;  a✝⁵ : grp c.1 = tdLo a + a✝¹¹;  a✝⁴ : grp c.2 = tdLo b + b✝;  a✝³ : grp s.1 = i 2;  a✝² : grp s.2 = i 3;  a✝¹ : grp c.1 = tdLo a + a✝¹¹;  a✝ : grp c.2 = tdLo b + b✝  ⊢ X r c = 0 ∨ Y s c = 0 -/ omega
theorem bn_le (T : Facts.Top) : BN t m i X ≤ NN t (fun g => tdCell (i g) (m g)) X := by
  have E c v : tdCell c v / 1024 = span (tdEnd c) (tdEnd (c + 1)) ∧ tdCell c v % 2 = v % 2 ∧ tdCell c v / 2 % 512 = 0 := by rw [tdCell]; /-> ⊢ (1024 * span (tdEnd c) (tdEnd (c + 1)) + v % 2) / 1024 = span (tdEnd c) (tdEnd (c + 1)) ∧ (1024 * span (tdEnd c) (tdEnd (c + 1)) + v % 2) % 2 = v % 2 ∧ (1024 * span (tdEnd c) (tdEnd (c + 1)) + v % 2) / 2 % 512 = 0 -/ omega
  have M y v : tpM (tdCell (grp y) v) y = 1 := by
    have := T.cls (min y.id 65534) (by omega)
    --> this : tdEnd (tdCls (min y.id 65534)) ≤ min y.id 65534 ∧ min y.id 65534 < tdEnd (tdCls (min y.id 65534) + 1) ∧ tdCls (min y.id 65534) < 20
    rw [tpM, tpW_congr (k := 0) (E ..).2.2, tpW_zero, if_pos]; rw [(E ..).1, InT, inSpan_span, grp]; /-> ⊢ tdEnd (tdCls (min y.id 65534)) ≤ min y.id 65534 ∧ min y.id 65534 < tdEnd (tdCls (min y.id 65534) + 1) ∧ min y.id 65534 < 65535 -/ omega
  rw [BN, nn_whole, nn_same (r := m) (by simp [tpSame, E])]
  --> ⊢ (NF t m fun s => cell i X s.1 s.2) ≤ NF t m (val (fun g => tdCell (i g) (m g)) X)
  refine (congrArg _ (funext fun s => ?_)).trans_le ((nf_wt (w := fun g y => if grp y = i g then 1 else 0) (c := fun _ => 1) (by intros; split <;> simp) le_rfl).trans_eq (by rw [prod_const_one, one_mul]))
  --> s : Q
  --> ⊢ cell i X s.1 s.2 = (∏ g ∈ range 4, if grp (lg s g) = i g then 1 else 0) * val (fun g => tdCell (i g) (m g)) X s
  simp only [prod_boole, cell, of_apply, boole_mul, mem_range]; congr! 1 with h
  --> h : ∀ i_1 < 4, grp (lg s i_1) = i i_1  ⊢ X s.1 s.2 = val (fun g => tdCell (i g) (m g)) X s
  rw [val, prod_eq_one fun g l => by rw [← h g (mem_range.1 l), M], one_mul]
theorem nn_le (h : ∀ g < 4, tdLen (m g / 1024) ≤ 1) : NN t m X ≤ (∏ g ∈ range 4, tpGain (m g) 0) * BN t m (fun g => tdLo (m g / 1024)) X := by
  rw [BN, nn_whole, NN]; refine (congrArg _ (funext fun s => ?_)).trans_le (nf_wt (w := (tpM <| m ·)) (fun _ _ _ => m_le) le_rfl)
  --> s : Q
  --> ⊢ val m X s = (∏ g ∈ range 4, tpM (m g) (lg s g)) * cell (fun g => tdLo (m g / 1024)) X s.1 s.2
  rw [cell, of_apply, mul_ite, mul_zero]
  --> ⊢ val m X s = if ∀ g < 4, grp (legOf s.1 s.2 g) = tdLo (m g / 1024) then (∏ g ∈ range 4, tpM (m g) (lg s g)) * X s.1 s.2 else 0
  exact left_eq_ite_iff.2 (not_imp_comm.1 fun z g l => by have : _ ≤ grp (legOf s.1 s.2 g) ∧ grp (legOf s.1 s.2 g) < _ := grp_in (val_in z l); have := h g l; /-> z : ¬val m X s = 0;  g : ℕ;  l : g < 4;  this✝ : tdLo (m g / 1024) ≤ grp (legOf s.1 s.2 g) ∧ grp (legOf s.1 s.2 g) < tdLo (m g / 1024) + tdLen (m g / 1024);  this : tdLen (m g / 1024) ≤ 1  ⊢ grp (legOf s.1 s.2 g) = tdLo (m g / 1024) -/ omega)
theorem le_gain : Lg (∏ g ∈ range 4, tpExp (m g)) ((m 0 + m 1 + m 2 + m 3 + 69632) * 1048576 / 100 + 1) := fun _ => by
  --> ⊢ ∏ g ∈ range 4, tpExp (m g) ≤ tdExp ((m 0 + m 1 + m 2 + m 3 + 69632) * 1048576 / 100 + 1)
  have := Nat.lt_mul_div_succ ((m 0 + m 1 + m 2 + m 3 + 69632) * 1048576) (b := 100) (by decide)
  --> this : (m 0 + m 1 + m 2 + m 3 + 69632) * 1048576 < 100 * ((m 0 + m 1 + m 2 + m 3 + 69632) * 1048576 / 100 + 1)
  generalize _ / 100 + 1 = n at this ⊢
  --> n : ℕ;  this : (m 0 + m 1 + m 2 + m 3 + 69632) * 1048576 < 100 * n
  --> ⊢ ∏ g ∈ range 4, tpExp (m g) ≤ tdExp n
  simp only [tdExp, prod4, tpExp, ← Real.exp_add]; rw [if_neg (by omega)]; rify at this; gcongr 1; /-> this : (↑(m 0) + ↑(m 1) + ↑(m 2) + ↑(m 3) + 69632) * 1048576 < 100 * ↑n  ⊢ (↑(m 0) - 8192) / 100 + (↑(m 1) - 8192) / 100 + (↑(m 2) - 8192) / 100 + (↑(m 3) - 8192) / 100 ≤ ↑n / 1048576 - 1024 -/ linarith

variable [Legs]
theorem pass {y : ℕ} (q : ℕ → ℕ) (z : v ≠ 0) (h : tdPass x y p (q 0) (q 1) (q 2) (q 3) = v) :
    0 ≤ v ∧ (∀ g < 4, ∃ h < 4, permLeg p h = q g) ∧ ∀ t (m i : ℕ → ℕ), BN t (m ∘ q) (i ∘ q) (tden x) ≤ v * BN t (m ∘ permLeg p) (i ∘ permLeg p) (tden y) := by
  induction x using Nat.strong_induction_on generalizing q v with | _ x ih
  --> ih : ∀ m < x, ∀ {v : ℝ} (q : ℕ → ℕ), v ≠ 0 → tdPass m y p (q 0) (q 1) (q 2) (q 3) = v → 0 ≤ v ∧ (∀ g < 4, ∃ h < 4, permLeg p h = q g) ∧ ∀ (t : ℕ) (m_1 i : ℕ → ℕ), BN t (m_1 ∘ q) (i ∘ q) (tden m) ≤ v * BN t (m_1 ∘ permLeg p) (i ∘ permLeg p) (tden y)
  rw [tdPass, Nat.cast_ite, Nat.cast_one, Nat.cast_zero] at h
  obtain ⟨e, h⟩ | ⟨-, h⟩ := ite_eq_iff.1 h <;> obtain ⟨c, h⟩ | ⟨-, h⟩ := ite_eq_iff.1 h <;> try with_reducible exact absurd h.symm z
  --> e : x = y
  --> h✝ : (if permOK (p / 256) = 1 ∧ (p / 256 = 228 ∨ tpSym x (p / 256) = 1) ∧ ∀ g < 4, tpAt (permLeg (p / 256) g) (q 0) (q 1) (q 2) (q 3) = permLeg p g then 1 else 0) = v
  --> c : permOK (p / 256) = 1 ∧ (p / 256 = 228 ∨ tpSym x (p / 256) = 1) ∧ ∀ g < 4, tpAt (permLeg (p / 256) g) (q 0) (q 1) (q 2) (q 3) = permLeg p g
  --> h : 1 = v
  · subst h e; obtain ⟨o, s, c⟩ := c; simp only [at_eq (leg_lt ..)] at c; replace o := onto_of_ok o
    --> z : 1 ≠ 0
    --> h✝ : (if permOK (p / 256) = 1 ∧ (p / 256 = 228 ∨ tpSym x (p / 256) = 1) ∧ ∀ g < 4, tpAt (permLeg (p / 256) g) (q 0) (q 1) (q 2) (q 3) = permLeg p g then 1 else 0) = 1
    --> ih : ∀ m < x, ∀ {v : ℝ} (q : ℕ → ℕ), v ≠ 0 → tdPass m x p (q 0) (q 1) (q 2) (q 3) = v → 0 ≤ v ∧ … ∧ ∀ (t : ℕ) (m_1 i : ℕ → ℕ), BN t (m_1 ∘ q) (i ∘ q) (tden m) ≤ v * BN t (m_1 ∘ permLeg p) (i ∘ permLeg p) (tden x)
    --> s : p / 256 = 228 ∨ tpSym x (p / 256) = 1;  c : ∀ g < 4, q (permLeg (p / 256) g) = permLeg p g
    --> o : Onto (p / 256)
    --> ⊢ 0 ≤ 1 ∧ … ∧ ∀ (t : ℕ) (m i : ℕ → ℕ), BN t (m ∘ q) (i ∘ q) (tden x) ≤ 1 * BN t (m ∘ permLeg p) (i ∘ permLeg p) (tden x)
    have : permT (p / 256) (tden x) = tden x := s.elim (fun h => by ext; simp [h, permT, permLeg]) (tden_sym · o)
    refine ⟨zero_le_one, o.all.2 fun g l => ⟨g, l, (c g l).symm⟩, fun t m i => ?_⟩
    --> t : ℕ;  m i : ℕ → ℕ
    nth_rw 1 [one_mul, ← this, bn_perm o]; /-> ⊢ BN t ((m ∘ q) ∘ permLeg (p / 256)) ((i ∘ q) ∘ permLeg (p / 256)) (tden x) ≤ … -/ exact (bn_ext (by simp +contextual [c])).le
  obtain ⟨⟨l, c⟩, rfl⟩ | ⟨-, rfl⟩ := ite_eq_iff.1 h; swap; /-> z : 0 ≠ 0  ⊢ 0 ≤ 0 ∧ … ∧ ∀ (t : ℕ) (m i : ℕ → ℕ), BN t (m ∘ q) (i ∘ q) (tden x) ≤ 0 * … -/ contradiction
  --> l : nodeArg 0 x < x;  c : tpOp x % 8 = 3 ∧ permOK (tpOp x / 8) = 1 ∨ tpOp x % 8 = 4 ∨ 6 ≤ tpOp x % 8
  --> ⊢ (long)
  obtain ⟨a, b, H⟩ := ih _ (by omega) (fun g => tpAt (if tpOp x % 8 = 3 then permLeg (tpOp x / 8) g else g) (q 0) (q 1) (q 2) (q 3)) (right_ne_zero_of_mul z) rfl
  --> a : 0 ≤ tdPass (min (nodeArg 0 x) (x - 1)) y p (tpAt (if tpOp x % 8 = 3 then permLeg (tpOp x / 8) 0 else 0) (q 0) (q 1) (q 2) (q 3)) (tpAt (if tpOp x % 8 = 3 then permLeg (tpOp x / 8) 1 else 1) (q 0) (q 1) (q 2) (q 3)) (tpAt (if tpOp x % 8 = 3 then permLeg (tpOp x / 8) 2 else 2) (q 0) (q 1) (q 2) (q 3)) (tpAt (if tpOp x % 8 = 3 then permLeg (tpOp x / 8) 3 else 3) (q 0) (q 1) (q 2) (q 3))
  --> b : ∀ g < 4, ∃ h < 4, permLeg p h = tpAt (if tpOp x % 8 = 3 then permLeg (tpOp x / 8) g else g) (q 0) (q 1) (q 2) (q 3)
  --> ⊢ (long)
  generalize tpDummy : tdPass _ y _ _ _ _ _ = v at a H ⊢; clear tpDummy
  --> a : 0 ≤ v
  --> H : ∀ (t : ℕ) (m i : ℕ → ℕ), BN t (m ∘ fun g => tpAt (if tpOp x % 8 = 3 then permLeg (tpOp x / 8) g else g) (q 0) (q 1) (q 2) (q 3)) (i ∘ fun g => tpAt (if tpOp x % 8 = 3 then permLeg (tpOp x / 8) g else g) (q 0) (q 1) (q 2) (q 3)) (tden (min (nodeArg 0 x) (x - 1))) ≤ v * BN t (m ∘ permLeg p) (i ∘ permLeg p) (tden y)
  --> ⊢ 0 ≤ (if tpOp x % 8 = 7 then |cst (tpOp x / 8)| else 1) * v ∧ … ∧ ∀ (t : ℕ) (m i : ℕ → ℕ), BN t (m ∘ q) (i ∘ q) (tden x) ≤ (if tpOp x % 8 = 7 then |cst (tpOp x / 8)| else 1) * v * …
  rw [min_eq_left (by omega)] at H; rw [(tden_op (x := x) (by omega)).2]; refine ⟨by positivity, ?_⟩
  --> H : ∀ (t : ℕ) (m i : ℕ → ℕ), BN t … … (tden (nodeArg 0 x)) ≤ …
  --> ⊢ … ∧ ∀ (t : ℕ) (m i : ℕ → ℕ), BN t (m ∘ q) (i ∘ q) (sem (tpOp x) (tden (nodeArg 0 x)) (tden (nodeArg 1 x))) ≤ …
  obtain ⟨c, o⟩ | c := c
  --> c : tpOp x % 8 = 3;  o : permOK (tpOp x / 8) = 1
  · simp only [c, if_true, at_eq (leg_lt ..)] at b H
    --> b : ∀ g < 4, ∃ h < 4, permLeg p h = q (permLeg (tpOp x / 8) g)
    --> H : ∀ (t : ℕ) (m i : ℕ → ℕ), BN t (m ∘ fun g => q (permLeg (tpOp x / 8) g)) (i ∘ fun g => q (permLeg (tpOp x / 8) g)) (tden (nodeArg 0 x)) ≤ …
    rw [sem, if_neg (by omega), opT]; simp [c, o, bn_perm (onto_of_ok o)]; /-> ⊢ … ∧ ∀ (t : ℕ) (m i : ℕ → ℕ), BN t ((m ∘ q) ∘ permLeg (tpOp x / 8)) ((i ∘ q) ∘ permLeg (tpOp x / 8)) (tden (nodeArg 0 x)) ≤ v * … -/ exact ⟨(onto_of_ok o).all.2 b, H⟩
  --> c : tpOp x % 8 = 4 ∨ 6 ≤ tpOp x % 8
  simp +contextual only [show tpOp x % 8 ≠ 3 by omega, if_false, at_eq] at b H
  --> b : ∀ g < 4, ∃ h < 4, permLeg p h = q g
  --> H : ∀ (t : ℕ) (m i : ℕ → ℕ), BN t (m ∘ fun g => tpAt g (q 0) (q 1) (q 2) (q 3)) (i ∘ fun g => tpAt g (q 0) (q 1) (q 2) (q 3)) (tden (nodeArg 0 x)) ≤ …
  obtain ⟨w, l, h⟩ := unary c (tden (nodeArg 0 x)) (tden (nodeArg 1 x))
  --> w : Ix → ℝ;  l : ∀ (i : Ix), |w i| ≤ if tpOp x % 8 = 7 then |cst (tpOp x / 8)| else 1
  --> h : ∀ (r s : Ix × Ix), sem (tpOp x) (tden (nodeArg 0 x)) (tden (nodeArg 1 x)) r s = w (legOf r s (tpOp x / 8 % 4)) * tden (nodeArg 0 x) r s
  refine ⟨b, fun t m i => ?_⟩
  --> t : ℕ;  m i : ℕ → ℕ
  grw [mul_assoc, ← H, ← bn_ext (m := m ∘ q) (i := i ∘ q) (X := tden _) (by simp +contextual [at_eq])]
  --> ⊢ … ≤ … * BN t (m ∘ q) (i ∘ q) (tden (nodeArg 0 x))
  exact nn_leg (p := tpOp x / 8 % 4) (by omega) (by simp [cell, h]) l
theorem fits (m : ℕ → ℕ) {f : Q → ℝ} (h : tdFits t a p (m 0) (m 1) (m 2) (m 3) = 1) (H : ∀ s, f s ≠ 0 → ∀ g < 4, InT (m g / 1024) (lg s g)) : NF t m f ≤ NF (a / 16 * 12) (a / 2 ^ tpBack p ·) f := by
  rw [tdFits, ite1] at h; obtain rfl | ⟨rfl, h⟩ := h; /-> ⊢ NF t m f ≤ NF (28 / 16 * 12) (fun x => 28 / 2 ^ tpBack p x) f -/ exact nf_le.trans nf_hs.ge
  --> h : tpAlike (m 0) (m 1) (m 2) (m 3) (a / 2 ^ tpBack p 0) (a / 2 ^ tpBack p 1) (a / 2 ^ tpBack p 2) (a / 2 ^ tpBack p 3) = 1
  --> ⊢ NF 0 m f ≤ NF (a / 16 * 12) (fun x => a / 2 ^ tpBack p x) f
  exact (nf_alike (a / 2 ^ tpBack p ·) h H).trans_le (Trunc.sn_anti _ (min_le_of_left_le (Nat.zero_le _)))
theorem bn_fits (h : tdFits t a p (1024 * supp x 0 + m 0 % 2) (1024 * supp x 1 + m 1 % 2) (1024 * supp x 2 + m 2 % 2) (1024 * supp x 3 + m 3 % 2) = 1) :
    BN t m i (tden x) ≤ BN (a / 16 * 12) (a / 2 ^ tpBack p ·) i (tden x) := by
  have E g : (1024 * supp x g + m g % 2) / 1024 = supp x g ∧ (1024 * supp x g + m g % 2) % 2 = m g % 2 := by omega
  simp only [BN, nn_whole]; refine (Eq.le ?_).trans (fits (fun g => 1024 * supp x g + m g % 2) h fun s z g l => ?_)
  --> ⊢ (NF t m fun s => cell i (tden x) s.1 s.2) = NF t (fun g => 1024 * supp x g + m g % 2) fun s => cell i (tden x) s.1 s.2
  · unfold NF pin pick; /-> ⊢ Trunc.sn t (pm (fun s => quad fun g => if m g % 2 = 0 % 2 then lg s g else i0) (fun s => quad fun g => if m g % 2 = 1 % 2 then lg s g else i0) fun s => cell i (tden x) s.1 s.2) = Trunc.sn t (pm (fun s => quad fun g => if … g % 2 = 0 % 2 then lg s g else i0) (fun s => quad fun g => if (fun g => 1024 * supp x g + m g % 2) g % 2 = 1 % 2 then lg s g else i0) fun s => cell i (tden x) s.1 s.2) -/ simp only [E]
  --> s : Q;  z : cell i (tden x) s.1 s.2 ≠ 0;  g : ℕ;  l : g < 4
  --> ⊢ InT ((1024 * supp x g + m g % 2) / 1024) (lg s g)
  · rw [(E g).1]; /-> ⊢ InT (supp x g) (lg s g) -/ exact tsupp x (lg s) (fun h : tden x s.1 s.2 = 0 => z (by simp only [cell, of_apply, h, ite_self])) g l
abbrev TV (j : ℕ) (i : ℕ → ℕ) := BV (tdRow 1 j) i (tden (tdRow 0 j))
abbrev AV (j k : ℕ) (i : ℕ → ℕ) := BV (if tdRow 2 j = 0 then tdWant (tdRow 1 j) k else tdRow 1 j) i (tden (tdArg j (k % 2)))
theorem fac_pos (j k : ℕ) : 0 < tdExp (tdFac j k) := by rw [tdExp, if_neg (by simp only [tdFac]; omega)]; /-> ⊢ 0 < Real.exp (↑(tdFac j k) / 1048576 - 1024) -/ positivity
theorem fac (h : tdFac j k < 4294967296) : AV j k i ≤ tdExp (tdFac j k) * TV (tdRow (12 + k) j) (i ∘ permLeg (tdRow (16 + k) j)) := by
  generalize e : tdFac j k = n at h; simp only [tdFac] at e; rw [AV]
  --> n : ℕ;  h : n < 4294967296
  --> ⊢ BV (if tdRow 2 j = 0 then tdWant (tdRow 1 j) k else tdRow 1 j) i (tden (tdArg j (k % 2))) ≤ tdExp n * …
  generalize ite (tdRow 2 j = 0) (tdWant ..) _ = a, tdRow (16 + k) j = p at e ⊢
  --> a p : ℕ  ⊢ BV a i (tden (tdArg j (k % 2))) ≤ tdExp n * TV (tdRow (12 + k) j) (i ∘ permLeg p)
  split at e; swap; /-> h✝ : ¬(tdPass (tdArg j (k % 2)) (tdRow 0 (tdRow (12 + k) j)) p 0 1 2 3 ≠ 0 ∧ tdFits (a / 16 * 12) (tdRow 1 (tdRow (12 + k) j)) p (1024 * supp (tdArg j (k % 2)) 0 + a / 2 ^ 0 % 2) (1024 * supp (tdArg j (k % 2)) 1 + a / 2 ^ 1 % 2) (1024 * supp (tdArg j (k % 2)) 2 + a / 2 ^ 2 % 2) (1024 * supp (tdArg j (k % 2)) 3 + a / 2 ^ 3 % 2) = 1);  e : 4294967296 + 1 = n -/ omega
  --> h✝ : tdPass (tdArg j (k % 2)) (tdRow 0 (tdRow (12 + k) j)) p 0 1 2 3 ≠ 0 ∧ tdFits (a / 16 * 12) (tdRow 1 (tdRow (12 + k) j)) p (1024 * supp (tdArg j (k % 2)) 0 + a / 2 ^ 0 % 2) (1024 * supp (tdArg j (k % 2)) 1 + a / 2 ^ 1 % 2) (1024 * supp (tdArg j (k % 2)) 2 + a / 2 ^ 2 % 2) (1024 * supp (tdArg j (k % 2)) 3 + a / 2 ^ 3 % 2) = 1
  --> e : tdLog (tdPass (tdArg j (k % 2)) (tdRow 0 (tdRow (12 + k) j)) p 0 1 2 3) + 1 = n
  rename_i c; obtain ⟨z, o, H⟩ := pass (x := tdArg j (k % 2)) (y := tdRow 0 (tdRow (12 + k) j)) (p := p) (fun g => g) c.1 rfl
  --> c : tdPass (tdArg j (k % 2)) (tdRow 0 (tdRow (12 + k) j)) p 0 1 2 3 ≠ 0 ∧ tdFits (a / 16 * 12) (tdRow 1 (tdRow (12 + k) j)) p (1024 * supp (tdArg j (k % 2)) 0 + a / 2 ^ 0 % 2) (1024 * supp (tdArg j (k % 2)) 1 + a / 2 ^ 1 % 2) (1024 * supp (tdArg j (k % 2)) 2 + a / 2 ^ 2 % 2) (1024 * supp (tdArg j (k % 2)) 3 + a / 2 ^ 3 % 2) = 1
  --> z : 0 ≤ tdPass (tdArg j (k % 2)) (tdRow 0 (tdRow (12 + k) j)) p 0 1 2 3
  --> o : ∀ g < 4, ∃ h < 4, permLeg p h = g
  --> H : ∀ (t : ℕ) (m i : ℕ → ℕ), BN t (m ∘ fun g => g) (i ∘ fun g => g) (tden (tdArg j (k % 2))) ≤ tdPass (tdArg j (k % 2)) (tdRow 0 (tdRow (12 + k) j)) p 0 1 2 3 * BN t (m ∘ permLeg p) (i ∘ permLeg p) (tden (tdRow 0 (tdRow (12 + k) j)))
  refine (bn_fits (m := (a / 2 ^ ·)) c.2).trans ((H _ (_ / 2 ^ tpBack p ·) i).trans (mul_le_mul (le_log.up (Nat.le.intro e) h) (bn_ext (m := (tdRow 1 _ / 2 ^ tpBack p ·) ∘ permLeg p) fun g l => ⟨?_, rfl⟩).le nn_nonneg exp_nonneg))
  --> g : ℕ;  l : g < 4
  --> ⊢ ((fun x => tdRow 1 (tdRow (12 + k) j) / 2 ^ tpBack p x) ∘ permLeg p) g % 2 = tdRow 1 (tdRow (12 + k) j) / 2 ^ g % 2
  rw [Function.comp, back o l]
theorem bn_zero (h : tdZero x (i 0) (i 1) (i 2) (i 3) = 1) : BN t m i (tden x) = 0 := by
  refine (congrArg (NN t _) (Matrix.ext fun r c => ?_)).trans nn_zero
  --> r c : Ix × Ix  ⊢ cell i (tden x) r c = 0 r c
  rw [cell, of_apply]; split; swap; /-> h✝ : ¬∀ g < 4, grp (legOf r c g) = i g  ⊢ 0 = 0 r c -/ rfl
  --> h✝ : ∀ g < 4, grp (legOf r c g) = i g  ⊢ tden x r c = 0 r c
  rename_i e; rw [tdZero, ite1] at h; obtain rfl | h := h; /-> e : ∀ g < 4, grp (legOf r c g) = i g  ⊢ tden 0 r c = 0 r c -/ simp
  --> e : ∀ g < 4, grp (legOf r c g) = i g
  --> h : tdOut (supp x 0) (i 0) = 1 ∨ tdOut (supp x 1) (i 1) = 1 ∨ tdOut (supp x 2) (i 2) = 1 ∨ tdOut (supp x 3) (i 3) = 1
  by_contra z; have := all4.1 fun g l => e g l ▸ grp_in (tsupp x (legOf r c) z g l)
  --> z : ¬tden x r c = 0 r c
  --> this : (tdLo (supp x 0) ≤ i 0 ∧ i 0 < tdLo (supp x 0) + tdLen (supp x 0)) ∧ (tdLo (supp x 1) ≤ i 1 ∧ i 1 < tdLo (supp x 1) + tdLen (supp x 1)) ∧ (tdLo (supp x 2) ≤ i 2 ∧ i 2 < tdLo (supp x 2) + tdLen (supp x 2)) ∧ tdLo (supp x 3) ≤ i 3 ∧ i 3 < tdLo (supp x 3) + tdLen (supp x 3)
  --> ⊢ False
  simp only [tdOut, ite1] at h; /-> h : (i 0 < tdLo (supp x 0) ∨ tdLo (supp x 0) + tdLen (supp x 0) ≤ i 0) ∨ (i 1 < tdLo (supp x 1) ∨ tdLo (supp x 1) + tdLen (supp x 1) ≤ i 1) ∨ (i 2 < tdLo (supp x 2) ∨ tdLo (supp x 2) + tdLen (supp x 2) ≤ i 2) ∨ i 3 < tdLo (supp x 3) ∨ tdLo (supp x 3) + tdLen (supp x 3) ≤ i 3 -/ omega

def Sound (e n : ℕ) := ∀ j (i : ℕ → ℕ), tdIs e j (i 0) (i 1) (i 2) (i 3) = 1 → Lg (TV j i) n
theorem Sound.ite {c : Prop} {_ : Decidable c} (h : c → Sound p a) (l : ¬c → Sound p b) : Sound p (if c then a else b) := iteInduction h l
/-- The body that all the `tdLev` share. -/
def level (rd : ℕ → ℕ) (start : ℕ) : ℕ → ℕ := by_elab do
  let f ← Lean.Meta.getFVarFromUserName `rd; let c ← Lean.Meta.getFVarFromUserName `start
  return (← Lean.getConstInfo ``tdLev1).value!.replace fun e => if e.isConstOf ``tdGet0 then some f else if e.isConstOf ``tdCut1 then some c else none
theorem linked (ih : ∀ p, Sound p (r p)) (h : ∀ a < tdBox j (k % 2) 1 0, ∀ b < tdBox j (k % 2) 1 1, ∀ c < tdBox j (k % 2) 1 2, ∀ d < tdBox j (k % 2) 1 3, tdLinked j k a b c d = 1)
    (l : ∀ g < 4, m g < tdBox j (k % 2) 1 g ∧ tdBox j (k % 2) 0 g + m g = i g) (z : ¬(tdRow 2 j ≠ 0 ∧ tdZero (tdArg j (k % 2)) (i 0) (i 1) (i 2) (i 3) = 1)) :
    Lg (AV j k i / tdExp (tdFac j k)) (r (tdAt j k (m 0) (m 1) (m 2) (m 3))) := by
  rw [all4] at l; specialize h _ l.1.1 _ l.2.1.1 _ l.2.2.1.1 _ l.2.2.2.1
  --> h : tdLinked j k (m 0) (m 1) (m 2) (m 3) = 1
  --> l : (m 0 < tdBox j (k % 2) 1 0 ∧ tdBox j (k % 2) 0 0 + m 0 = i 0) ∧ (m 1 < tdBox j (k % 2) 1 1 ∧ tdBox j (k % 2) 0 1 + m 1 = i 1) ∧ (m 2 < tdBox j (k % 2) 1 2 ∧ tdBox j (k % 2) 0 2 + m 2 = i 2) ∧ m 3 < tdBox j (k % 2) 1 3 ∧ tdBox j (k % 2) 0 3 + m 3 = i 3
  simp only [tdLinked, l, z, if_false, at_eq (leg_lt ..)] at h; split_ifs at h with f
  --> f : tdFac j k < 4294967296
  --> h : tdIs (tdAt j k (m 0) (m 1) (m 2) (m 3)) (tdRow (12 + k) j) (i (permLeg (tdRow (16 + k) j) 0)) (i (permLeg (tdRow (16 + k) j) 1)) (i (permLeg (tdRow (16 + k) j) 2)) (i (permLeg (tdRow (16 + k) j) 3)) = 1
  exact (ih _ _ (i ∘ permLeg _) h).mono ((div_le_iff₀' (fac_pos ..)).2 (fac f))
omit [Legs] in
theorem Lg.div (h : Lg u a) (hu : 0 < u) (hv : 0 ≤ v) (l : Lg (v / u) b) : Lg v (tdTimes a b) := (h.times l hu.le (div_nonneg hv hu.le)).mono (mul_div_cancel₀ _ hu.ne').ge
variable (T : Facts.Top) (B : ∀ w x t (m : ℕ → ℕ), NN t m (tden x) ≤ tpBase w x t (m 0) (m 1) (m 2) (m 3))
include T B
theorem given (e : ℕ) : Lg (TV (tdKey e / 1048576) (tdIx e)) (tdGiven e) := by
  rw [tdGiven]; exact .ite (fun _ => .top) fun _ => le_log.mono ((bn_le T).trans (B _ _ _ fun g => tdCell (tdIx e g) (_ / 2 ^ g)))
omit T B in
theorem Sound.of (H : ∀ j, tdKey p / 1048576 = j → j < tdRows → (∀ g < 4, tdRow (4 + g) j ≤ tdIx p g ∧ tdIx p g < tdRow (4 + g) j + tdRow (8 + g) j) → Lg (TV j (tdIx p)) n) : Sound p n := by
  intro j i h; rw [tdIs, ite1] at h; obtain ⟨e, l, h⟩ := h
  --> j : ℕ;  i : ℕ → ℕ;  e : tdKey p / 1048576 = j;  l : j < tdRows
  --> h : ∀ g < 4, tdIx p g = tpAt g (i 0) (i 1) (i 2) (i 3) ∧ tdRow (4 + g) j ≤ tdIx p g ∧ tdIx p g < tdRow (4 + g) j + tdRow (8 + g) j
  --> ⊢ Lg (TV j i) n
  exact (H j e l (h · · |>.2)).mono (bn_ext fun g l => ⟨rfl, (h g l).1.trans (at_eq l)⟩).ge
theorem sound_level (ih : ∀ p, Sound p (r p)) (c₀ i₀ : ℕ) : Sound (c₀ + i₀) (level r c₀ i₀) := by
  have E := Eq.refl (level r c₀ i₀); (conv at E => rhs; delta level); generalize c₀ + i₀ = e at E ⊢
  --> e : ℕ  ⊢ Sound e (level r c₀ i₀)
  extract_lets -merge +onlyGivenNames e' at E; have q : e = e' := rfl; clear_value e'; subst q
  refine .of fun j q l h => ?_
  --> j : ℕ;  q : tdKey e / 1048576 = j;  l : j < tdRows
  --> h : ∀ g < 4, tdRow (4 + g) j ≤ tdIx e g ∧ tdIx e g < tdRow (4 + g) j + tdRow (8 + g) j
  --> ⊢ Lg (TV j (tdIx e)) (level r c₀ i₀)
  have G := given T B e; rw [q] at G E; clear q; extract_lets -merge _ _ _ _ _ _ _ _ _ _ _ _ _ _ _ _ _ m n _ _ term row half at E; rw [E]; clear E
  --> G : Lg (TV j (tdIx e)) (tdGiven e);  m n : ℕ;  term : ℕ → ℕ → ℕ;  row half : ℕ → ℕ  ⊢ (long)
  refine .ite (fun _ => G) fun z => ?_
  --> z : ¬(tdGiven e < 4294967296 ∨ tdRow 2 j✝ = 1)  ⊢ (long)
  obtain ⟨o, L⟩ := (T.link j l).resolve_left (z ∘ .inr)
  --> o : tdRow 2 j ≠ 0 ∨ tpOp (tdRow 0 j) = 2 ∧ (tdRow 1 j < 16 ∨ tdRow 1 j = 28)
  --> L : ∀ k < if tdRow 2 j = 0 then 4 else 2, ∀ a < tdBox j (k % 2) 1 0, ∀ b < tdBox j (k % 2) 1 1, ∀ c < tdBox j (k % 2) 1 2, ∀ d < tdBox j (k % 2) 1 3, tdLinked j k a b c d = 1
  --> ⊢ (long)
  let c g := tdIx e g - tdRow (4 + g) j
  replace h g (l : g < 4) : c g < tdRow (8 + g) j ∧ tdRow (4 + g) j + c g = tdIx e g := by have := h g l; dsimp only [c]; /-> this : tdRow (4 + g) j ≤ tdIx e g ∧ tdIx e g < tdRow (4 + g) j + tdRow (8 + g) j  ⊢ tdIx e g - tdRow (4 + g) j < tdRow (8 + g) j ∧ tdRow (4 + g) j + (tdIx e g - tdRow (4 + g) j) = tdIx e g -/ omega
  have F k : Lg (tdExp (tdFac j k)) (tdFac j k) := fun _ => le_rfl
  refine .ite (fun s : tdRow 2 j ≠ 0 => ?_) fun s : ¬tdRow 2 j ≠ 0 => ?_
  --> s : tdRow 2 j ≠ 0  ⊢ Lg (TV j (tdIx e)) (tdPlus (half 0) (half 1))
  · have K k (l : k < 2) : Lg (AV j k (tdIx e)) (half k) := .ite (fun z => Lg.zero.mono (bn_zero (by rwa [Nat.mod_eq_of_lt l])).le) fun z =>
      (F k).div (fac_pos ..) nn_nonneg (linked (m := c) ih (L k (by rwa [if_neg s])) (by simpa [tdBox, s] using h) fun h => z (by rw [Nat.mod_eq_of_lt l] at h; /-> k : ℕ;  l : k < 2;  z : ¬tdZero (tdArg j✝ k) (tdIx e 0) (tdIx e 1) (tdIx e 2) (tdIx e 3) = 1;  h : tdRow 2 j ≠ 0 ∧ tdZero (tdArg j k) (tdIx e 0) (tdIx e 1) (tdIx e 2) (tdIx e 3) = 1  ⊢ tdZero (tdArg j✝ k) (tdIx e 0) (tdIx e 1) (tdIx e 2) (tdIx e 3) = 1 -/ exact h.2))
    refine ((K 0 two_pos).plus (K 1 one_lt_two)).mono ?_
    --> ⊢ TV j (tdIx e) ≤ AV j 0 (tdIx e) + AV j 1 (tdIx e)
    simp only [AV, tdArg, s, if_false]; refine (congrArg (NV _) ?_).trans_le nn_add
    --> ⊢ cell (tdIx e) (tden (tdRow 0 j)) = cell (tdIx e) (tden (tpPart (tdRow 2 j) (0 % 2) (tdRow 0 j))) + cell (tdIx e) (tden (tpPart (tdRow 2 j) (1 % 2) (tdRow 0 j)))
    rw [← tden_part (tdRow 2 j)]; ext; simp only [cell, of_apply, Matrix.add_apply]; /-> z : ¬(tdGiven e < 4294967296 ∨ tdRow 2 j✝¹ = 1);  i✝ j✝ : Ix × Ix  ⊢ (if ∀ g < 4, grp (legOf i✝ j✝ g) = tdIx e g then tden (tpPart (tdRow 2 j) 0 (tdRow 0 j)) i✝ j✝ + tden (tpPart (tdRow 2 j) 1 (tdRow 0 j)) i✝ j✝ else 0) = (if ∀ g < 4, grp (legOf i✝ j✝ g) = tdIx e g then tden … i✝ j✝ else 0) + if ∀ g < 4, grp (legOf i✝ j✝ g) = tdIx e g then tden … i✝ j✝ else 0 -/ split <;> simp
  --> s : ¬tdRow 2 j ≠ 0  ⊢ (long)
  obtain ⟨o, V⟩ := o.resolve_left s; rw [not_not] at s
  --> s : tdRow 2 j = 0;  o : tpOp (tdRow 0 j) = 2;  V : tdRow 1 j < 16 ∨ tdRow 1 j = 28  ⊢ (long)
  let U g := tpInner g 0 (tdRow 0 j) / 1024
  have S g (l : ¬g < 2) f F := @Lg.sum (tdBox j 0 1 g) f F (by
    --> g : ℕ;  l : ¬g < 2;  f : ℕ → ℝ;  F : ℕ → ℕ  ⊢ tdBox j 0 1 g ≤ 20
    have := (T.cls (spanHi (U g) - 1) (by rw [spanHi]; omega)).2.2; simp [tdBox, s, l, tdLen, -not_lt, -Order.lt_two_iff, U] at this ⊢; /-> this : tdCls (spanHi (tpInner g 0 (tdRow 0 j) / 1024) - 1) < 20  ⊢ (if spanHi (tpInner g 0 (tdRow 0 j) / 1024) ≤ spanLo (tpInner g 0 (tdRow 0 j) / 1024) then 0 else tdCls (spanHi (tpInner g 0 (tdRow 0 j) / 1024) - 1) + 1 - tdLo (tpInner g 0 (tdRow 0 j) / 1024)) ≤ 20 -/ split <;> omega)
  --> S : ∀ (g : ℕ), ¬g < 2 → ∀ (f : ℕ → ℝ) (F : ℕ → ℕ), (∀ c < tdBox j 0 1 g, Lg (f c) (F c)) → Lg (∑ c ∈ range (tdBox j 0 1 g), f c) (List.foldr (fun c s => if c < tdBox j 0 1 g then tdPlus (F c) s else 0) 0 (List.range' 0 20))
  --> ⊢ (long)
  have E : tdLen (U 2) = m ∧ tdLen (U 3) = n := by change _ = tdBox j .. ∧ _ = tdBox j ..; /-> ⊢ tdLen (U 2) = tdBox j 0 1 2 ∧ tdLen (U 3) = tdBox j 0 1 3 -/ simp [tdBox, s, U]
  let f k := tdExp (tdFac j k) * tdExp (tdFac j (k + 1))
  have P k : 0 < f k := mul_pos (fac_pos ..) (fac_pos ..)
  have Q : 0 < max (f 0) (f 2) := lt_max_of_lt_left (P 0)
  have D {n} {F : ℕ → Ten} : NV (tdRow 1 j) (∑ c ∈ range n, F c) / max (f 0) (f 2) ≤ _ := (div_le_div_of_nonneg_right nn_sum Q.le).trans_eq (sum_div ..)
  --> D : ∀ {n : ℕ} {F : ℕ → Ten}, NV (tdRow 1 j) (∑ c ∈ range n, F c) / max (f 0) (f 2) ≤ ∑ i ∈ range n, NN (tdRow 1 j / 16 * 12) (whole fun x => tdRow 1 j / 2 ^ x) (F i) / max (f 0) (f 2)
  --> ⊢ (long)
  replace F k : Lg (f k) _ := (F k).times (F (k + 1)) exp_nonneg exp_nonneg
  --> F : ∀ (k : ℕ), Lg (f k) (tdTimes (tdFac j k) (tdFac j (k + 1)))  ⊢ (long)
  refine Lg.div (max_rec' (Lg · _) ((F 0).up (le_max_left ..)) ((F 2).up (le_max_right ..))) Q nn_nonneg ?_
  have X : tden (tdRow 0 j) = tden (nodeArg 0 (tdRow 0 j)) * (tden (nodeArg 1 (tdRow 0 j)))ᵀ := by rw [(tden_op (by omega)).2, o]; /-> ⊢ sem 2 (tden (nodeArg 0 (tdRow 0 j))) (tden (nodeArg 1 (tdRow 0 j))) = … -/ rfl
  rw [TV, BV, BN, X, cell_mul (a := U 2) (b := U 3) fun r s c h => ⟨@inner _ _ _ (r, c) (s, c) h 2 (by decide) rfl, @inner _ _ _ (r, c) (s, c) h 3 (by decide) rfl⟩, E.1, E.2]
  simp only [List.range', List.foldr, Nat.reduceAdd] at S
  refine (S 2 (by decide) _ row fun u hu => (S 3 (by decide) _ (term u) fun v hv => ?_).mono D).mono D
  --> u : ℕ;  hu : u < tdBox j 0 1 2;  v : ℕ;  hv : v < tdBox j 0 1 3
  --> ⊢ Lg (NN (tdRow 1 j / 16 * 12) (whole fun x => tdRow 1 j / 2 ^ x) ((cell (two (tdIx e) 0 (tdLo (U 2) + u, tdLo (U 3) + v)) fun r c => tden (nodeArg 0 (tdRow 0 j)) (r, c).1 (r, c).2) * (cell (two (tdIx e) 1 (tdLo (U 2) + u, tdLo (U 3) + v)) fun s c => tden (nodeArg 1 (tdRow 0 j)) (s, c).1 (s, c).2)ᵀ) / max (f 0) (f 2)) (term u v)
  have K k (l : k < 4) := linked (m := two c (k % 2) (u, v)) (i := two (tdIx e) (k % 2) (tdLo (U 2) + u, tdLo (U 3) + v)) ih (L k (by rwa [if_pos s]))
    (by simp [tdBox, s, all4, two, U] at hu hv ⊢; exact ⟨h _ (by omega), h _ (by omega), hu, hv⟩) (·.1 s)
  --> K : ∀ k < 4, Lg (AV j k (two (tdIx e) (k % 2) (tdLo (U 2) + u, tdLo (U 3) + v)) / tdExp (tdFac j k)) (r (tdAt j k (two c (k % 2) (u, v) 0) (two c (k % 2) (u, v) 1) (two c (k % 2) (u, v) 2) (two c (k % 2) (u, v) 3)))
  have K k (l : k = 0 ∨ k = 2) := ((K k (by omega)).times (K (k + 1) (by omega)) (div_nonneg nn_nonneg exp_nonneg) (div_nonneg nn_nonneg exp_nonneg)).mono
    (u := NV (tdRow 1 j) (cell (two (tdIx e) 0 (tdLo (U 2) + u, tdLo (U 3) + v)) (tden (nodeArg 0 (tdRow 0 j))) * (cell (two (tdIx e) 1 (tdLo (U 2) + u, tdLo (U 3) + v)) (tden (nodeArg 1 (tdRow 0 j))))ᵀ) / max (f 0) (f 2)) (by
    --> k : ℕ;  l : k = 0 ∨ k = 2
    --> ⊢ NV (tdRow 1 j) (cell … (tden (nodeArg 0 (tdRow 0 j))) * (cell … (tden (nodeArg 1 (tdRow 0 j))))ᵀ) / max (f 0) (f 2) ≤ AV j k (two (tdIx e) (k % 2) (tdLo (U 2) + u, tdLo (U 3) + v)) / tdExp (tdFac j k) * (AV j (k + 1) (two (tdIx e) ((k + 1) % 2) (tdLo (U 2) + u, tdLo (U 3) + v)) / tdExp (tdFac j (k + 1)))
    simp only [div_mul_div_comm, AV, tdArg, s, if_true, show k % 2 = 0 ∧ (k + 1) % 2 = 1 by omega]
    --> ⊢ … ≤ BV (tdWant (tdRow 1 j) k) (two (tdIx e) 0 (tdLo (U 2) + u, tdLo (U 3) + v)) (tden (nodeArg 0 (tdRow 0 j))) * BV (tdWant (tdRow 1 j) (k + 1)) (two (tdIx e) 1 (tdLo (U 2) + u, tdLo (U 3) + v)) (tden (nodeArg 1 (tdRow 0 j))) / (tdExp (tdFac j k) * tdExp (tdFac j (k + 1)))
    exact div_le_div₀ (mul_nonneg nn_nonneg nn_nonneg) (nv_mul V l) (P k) (by obtain rfl | rfl := l <;> simp [f]))
  --> K : ∀ (k : ℕ), k = 0 ∨ k = 2 → Lg (NV (tdRow 1 j) (cell (two (tdIx e) 0 (tdLo (U 2) + u, tdLo (U 3) + v)) (tden (nodeArg 0 (tdRow 0 j))) * (cell (two (tdIx e) 1 (tdLo (U 2) + u, tdLo (U 3) + v)) (tden (nodeArg 1 (tdRow 0 j))))ᵀ) / max (f 0) (f 2)) (tdTimes … (r (tdAt j (k + 1) (two c ((k + 1) % 2) (u, v) 0) (two c ((k + 1) % 2) (u, v) 1) (two c ((k + 1) % 2) (u, v) 2) (two c ((k + 1) % 2) (u, v) 3))))
  simp only [tdAt] at K
  --> K : ∀ (k : ℕ), k = 0 ∨ k = 2 → Lg … (tdTimes (r (tdAddr j k (two c (k % 2) (u, v) 0) (two c (k % 2) (u, v) 1) + two c (k % 2) (u, v) 2 * tdLink j k 2 + two c (k % 2) (u, v) 3 * tdLink j k 3 - tdBias)) (r (tdAddr j (k + 1) (two c ((k + 1) % 2) (u, v) 0) (two c ((k + 1) % 2) (u, v) 1) + two c ((k + 1) % 2) (u, v) 2 * tdLink j (k + 1) 2 + two c ((k + 1) % 2) (u, v) 3 * tdLink j (k + 1) 3 - tdBias)))
  exact .ite (fun _ => K 0 (.inl rfl)) fun _ => (K 0 (.inl rfl)).min (K 2 (.inr rfl))
theorem sound : ∀ e, Sound e (tdTab e) := by
  have S {r f : ℕ → ℕ} {c} (h : ∀ p, Sound p (r p)) (l : ∀ i, Sound (c + i) (f i)) p : Sound p (if p < c then r p else f (p - c)) :=
    .ite (fun _ => h p) fun z => by have := l (p - c); /-> r f : ℕ → ℕ;  c : ℕ;  h : ∀ (p : ℕ), Sound p (r p);  l : ∀ (i : ℕ), Sound (c + i) (f i);  p : ℕ;  z : ¬p < c;  this : Sound (c + (p - c)) (f (p - c))  ⊢ Sound p (f (p - c)) -/ rwa [Nat.add_sub_of_le (not_lt.1 z)] at this
  have K {r} (h : ∀ p, Sound p (r p)) (g : ℕ → ℕ) (f c) (e : f = level r c := by (first | delta tdLev1 | delta tdLev2 | delta tdLev3 | delta tdLev4 | delta tdLev5); delta level; exact rfl)
      (l : g = fun p => if p < c then r p else f (p - c) := by (first | delta tdGet5 | delta tdGet4 | delta tdGet3 | delta tdGet2 | delta tdGet1); exact rfl) : ∀ p, Sound p (g p) := by
    subst e l; /-> ⊢ ∀ (p : ℕ), Sound p ((fun p => if p < c then r p else level r c (p - c)) p) -/ exact S h (sound_level T B h c)
  have H p : Sound p (tdGet0 p) := .of fun _ q _ _ => by rw [tdGet0, ← q]; /-> p x✝² : ℕ;  q : tdKey p / 1048576 = x✝²;  x✝¹ : x✝² < tdRows;  x✝ : ∀ g < 4, tdRow (4 + g) x✝² ≤ tdIx p g ∧ tdIx p g < tdRow (4 + g) x✝² + tdRow (8 + g) x✝²  ⊢ Lg (TV (tdKey p / 1048576) (tdIx p)) (tdGiven p) -/ exact given T B p
  replace H := K (K (K (K (K H tdGet1 tdLev1 tdCut1) tdGet2 tdLev2 tdCut2) tdGet3 tdLev3 tdCut3) tdGet4 tdLev4 tdCut4) tdGet5 tdLev5 tdCut5
  --> H : ∀ (p : ℕ), Sound p (tdGet5 p)
  delta tdTab; refine S H fun i => Nat.strong_induction_on i fun i ih => ?_
  --> i✝ i : ℕ;  ih : ∀ m < i, Sound (tdCut6 + m) (tdLev6 m)  ⊢ Sound (tdCut6 + i) (tdLev6 i)
  rw [tdLev6.eq_def]
  refine sound_level T B (S (c := tdCut6) (f := fun p => if p < i then tdLev6 p else 4294967296) H fun p => .ite (ih p) fun _ _ _ _ => .top) tdCut6 i
theorem le_sum (m : ℕ → ℕ) (h : ∀ g, m g % 2 = tdRow 1 j / 2 ^ g % 2) : Lg (NN (tdRow 1 j / 16 * 12) m (tden (tdRow 0 j)) ^ 2) (tdSum n j (m 0) (m 1) (m 2) (m 3)) := by
  induction n generalizing m with rw [tdSum]
  | zero => exact .top
  | succ n ih =>
    --> ih : ∀ (m : ℕ → ℕ), (∀ (g : ℕ), m g % 2 = tdRow 1 j / 2 ^ g % 2) → Lg (NN (tdRow 1 j / 16 * 12) m (tden (tdRow 0 j)) ^ 2) (tdSum n j (m 0) (m 1) (m 2) (m 3))
    --> ⊢ (long)
    generalize _ + 4 * tdEnd _ = p; refine .ite (fun _ => .top) fun _ => .ite (fun _ => ?_) fun l => ?_
    --> p : ℕ;  x✝¹ : ¬n + 1 = 0
    --> x✝ : 1 < tdLen (m 0 / 1024) ∨ 1 < tdLen (m 1 / 1024) ∨ 1 < tdLen (m 2 / 1024) ∨ 1 < tdLen (m 3 / 1024)
    --> ⊢ Lg … (tdPlus (tdSum (n + 1 - 1) j (tpCut (m 0) 0 0 p) (tpCut (m 1) 1 0 p) (tpCut (m 2) 2 0 p) (tpCut (m 3) 3 0 p)) (tdSum (n + 1 - 1) j (tpCut (m 0) 0 1 p) (tpCut (m 1) 1 1 p) (tpCut (m 2) 2 1 p) (tpCut (m 3) 3 1 p)))
    · have K a := ih (fun g => tpCut (m g) g a p) fun g => cut_side.trans (h g)
      --> K : ∀ (a : ℕ), Lg (NN (tdRow 1 j / 16 * 12) (fun g => tpCut (m g) g a p) (tden (tdRow 0 j)) ^ 2) (tdSum n j (tpCut (m 0) 0 a p) (tpCut (m 1) 1 a p) (tpCut (m 2) 2 a p) (tpCut (m 3) 3 a p))
      exact ((K 0).plus (K 1)).mono ((Real.le_sqrt nn_nonneg (by positivity)).1 (nn_cover fun _ _ => le_rfl))
    --> p : ℕ;  x✝ : ¬n + 1 = 0
    --> l : ¬(1 < tdLen (m 0 / 1024) ∨ 1 < tdLen (m 1 / 1024) ∨ 1 < tdLen (m 2 / 1024) ∨ 1 < tdLen (m 3 / 1024))
    --> ⊢ Lg (NN (tdRow 1 j / 16 * 12) m (tden (tdRow 0 j)) ^ 2) (tdBlock j (m 0) (m 1) (m 2) (m 3))
    rw [tdBlock, sq]; refine .ite (fun e => ?_) fun _ => .top
    --> e : tdIs (tdOff j + (tdLo (m 0 / 1024) - tdRow (4 + 0) j) * tdStride j 0 + (tdLo (m 1 / 1024) - tdRow (4 + 1) j) * tdStride j 1 + (tdLo (m 2 / 1024) - tdRow (4 + 2) j) * tdStride j 2 + (tdLo (m 3 / 1024) - tdRow (4 + 3) j) * tdStride j 3) j (tdLo (m 0 / 1024)) (tdLo (m 1 / 1024)) (tdLo (m 2 / 1024)) (tdLo (m 3 / 1024)) = 1
    --> ⊢ (long)
    have := sound T B _ j (fun g => tdLo (m g / 1024)) e
    --> this : Lg (TV j fun g => tdLo (m g / 1024)) (tdTab (tdOff j + (tdLo (m 0 / 1024) - tdRow (4 + 0) j) * tdStride j 0 + (tdLo (m 1 / 1024) - tdRow (4 + 1) j) * tdStride j 1 + (tdLo (m 2 / 1024) - tdRow (4 + 2) j) * tdStride j 2 + (tdLo (m 3 / 1024) - tdRow (4 + 3) j) * tdStride j 3))
    --> ⊢ (long)
    rw [TV, BV, ← bn_ext fun g _ => ⟨h g, rfl⟩] at this
    --> this : Lg (BN (tdRow 1 j / 16 * 12) m (fun g => tdLo (m g / 1024)) (tden (tdRow 0 j))) …  ⊢ (long)
    have G := le_gain (m := fun g => tpTop (m g) 0); simp only [← tpGain.eq_1] at G
    --> G : Lg (∏ x ∈ range 4, tpGain (m x) 0) ((tpTop (m 0) 0 + tpTop (m 1) 0 + tpTop (m 2) 0 + tpTop (m 3) 0 + 69632) * 1048576 / 100 + 1)
    --> ⊢ (long)
    have := (G.times this (prod_nonneg fun _ _ => gain_nonneg) nn_nonneg).mono (nn_le (m := m) (by rw [all4]; /-> ⊢ tdLen (m 0 / 1024) ≤ 1 ∧ tdLen (m 1 / 1024) ≤ 1 ∧ tdLen (m 2 / 1024) ≤ 1 ∧ tdLen (m 3 / 1024) ≤ 1 -/ omega))
    --> this : Lg (NN (tdRow 1 j / 16 * 12) m (tden (tdRow 0 j))) (tdTimes ((tpTop (m 0) 0 + tpTop (m 1) 0 + tpTop (m 2) 0 + tpTop (m 3) 0 + 69632) * 1048576 / 100 + 1) …)
    --> ⊢ (long)
    exact this.times this nn_nonneg nn_nonneg

omit B in
theorem findOK_of (cl : Claims) (lo : ∀ s < 2, sch 0 (Legs.Φ s) ≤ vxLeg s 0 0) (G : ∀ j < tpFacts, 2 ≤ tpFact 6 j → Fct j) : FindOK := by
  have C x := crude cl lo (le_refl x)
  --> C : ∀ (x : ℕ), sch 2 (tden x) ≤ tpCrude x
  have F j (l : j < tpFacts) (z : tpFact 6 j ≠ 0) : Fct j := by
    by_cases h1 : tpFact 6 j = 1; swap; /-> h1 : ¬tpFact 6 j = 1 -/ exact G j l (by omega)
    --> h1 : tpFact 6 j = 1
    obtain ⟨x, t, h⟩ := (T.claim j l).resolve_left (by omega)
    --> x : tpExpl (tpNode j) = 1;  t : tpFact 5 j ≤ 12;  h : ∀ g < 4, tpLeg 0 g j % 1024 = g / 2
    have M g (l : g < 4) i : tpM (tpLeg 0 g j) i = one (tpLeg 0 g j / 1024) i := by rw [tpM, tpW_congr (k := 0) (by have := h g l; omega), tpW_zero, one]
    generalize ht : tpFact 5 j = k at t
    --> k : ℕ;  ht : tpFact 5 j = k;  t : k ≤ 12
    grw [Fct, tpVal, if_pos h1, ht, ← cl _ _ (by interval_cases k <;> decide), ← Trunc.sn_le_sch (t := k) (by interval_cases k <;> decide), nn_std fun g l => by have := h g l; /-> g : ℕ;  l : g < 4;  this : tpLeg 0 g j % 1024 = g / 2  ⊢ tpLeg 0 g j % 2 = g / 2 -/ omega,
      cut4, ← tden_cut_of _ _ (tden_cut_of _ _ (tden_cut_of _ _ (tden_cut_of _ _ (tden_expl x))))]
    --> ⊢ Trunc.sn k (MM (tpLeg 0 0 j) (tpLeg 0 1 j) * tden (tpNode j) * MM (tpLeg 0 2 j) (tpLeg 0 3 j)) ≤ Trunc.sn k (tden (cut (cut (cut (cut (tpNode j) 1 (tpLeg 0 1 j / 1024)) 0 (tpLeg 0 0 j / 1024)) 3 (tpLeg 0 3 j / 1024)) 2 (tpLeg 0 2 j / 1024)))
    refine (congrArg _ (Matrix.ext fun _ _ => ?_)).le; /-> x✝¹ x✝ : Ix × Ix  ⊢ … x✝¹ x✝ = tden … x✝¹ x✝ -/ simp [M, one, ← ite_and, and_comm, and_left_comm, and_assoc]
  have E w x t (m : ℕ → ℕ) : NN t m (tden x) ≤ tpEval w x t (m 0) (m 1) (m 2) (m 3) := by
    induction w using Nat.strong_induction_on generalizing x t m with | _ w ih
    --> ih : ∀ m < w, ∀ (x t : ℕ) (m_1 : ℕ → ℕ), NN t m_1 (tden x) ≤ tpEval m x t (m_1 0) (m_1 1) (m_1 2) (m_1 3)
    rw [tpEval, ← nn_supp (tsupp x)]
    refine iteInduction (motive := (_ ≤ ·)) (fun h => Real.le_sqrt_of_sq_le (Lg.ite (fun h => ?_) (fun _ => .top) h))
      fun _ => eval (m := trim x m) (C x) (fun _ h l => (T.plan _ l).elim (F _ l) (ih _ h _ _ (tpLeg 0 · _)).trans) ih
    --> h : tpRule w x t (tpMeet (m 0) (supp x 0)) (tpMeet (m 1) (supp x 1)) (tpMeet (m 2) (supp x 2)) (tpMeet (m 3) (supp x 3)) = 8 ∧ tpPlan 1 0 (w / 8) = 16 ∧ x = tdRow 0 (tpArg w) ∧ tdFits t (tdRow 1 (tpArg w)) 228 (tpMeet (m 0) (supp x 0)) (tpMeet (m 1) (supp x 1)) (tpMeet (m 2) (supp x 2)) (tpMeet (m 3) (supp x 3)) = 1
    --> ⊢ Lg (NN t (fun g => tpMeet (m g) (supp x g)) (tden x) ^ 2) (tdSum 99 (tpArg w) (2 * (tpMeet (m 0) (supp x 0) / 2) + tdRow 1 (tpArg w) / 2 ^ 0 % 2) (2 * (tpMeet (m 1) (supp x 1) / 2) + tdRow 1 (tpArg w) / 2 ^ 1 % 2) (2 * (tpMeet (m 2) (supp x 2) / 2) + tdRow 1 (tpArg w) / 2 ^ 2 % 2) (2 * (tpMeet (m 3) (supp x 3) / 2) + tdRow 1 (tpArg w) / 2 ^ 3 % 2))
    refine (le_sum T (base C F) (fun g => 2 * (trim x m g / 2) + tdRow 1 (tpArg w) / 2 ^ g % 2) (by omega)).mono
      (pow_le_pow_left₀ nn_nonneg ((fits (trim x m) h.2.2.2 fun _ z _ => val_in z).trans_eq ?_) 2)
    --> ⊢ (NF (tdRow 1 (tpArg w) / 16 * 12) (fun x => tdRow 1 (tpArg w) / 2 ^ tpBack 228 x) fun x_1 => val (trim x m) (tden x) x_1) = NN (tdRow 1 (tpArg w) / 16 * 12) (fun g => 2 * (trim x m g / 2) + tdRow 1 (tpArg w) / 2 ^ g % 2) (tden (tdRow 0 (tpArg w)))
    rw [nn_same (r := (tdRow 1 (tpArg w) / 2 ^ tpBack 228 ·)) (by simp [all4, tpSame, tpBack, permLeg]), val_side, ← h.2.2.1]
  intro x t m; rw [tpFind]; generalize tpSeek _ _ = n; split; swap; /-> x t : ℕ;  m : ℕ → ℕ;  n : ℕ;  h✝ : ¬(n < tpFacts ∧ x = tpNode n ∧ t = tpFact 5 n ∧ m 0 = tpLeg 0 0 n ∧ m 1 = tpLeg 0 1 n ∧ m 2 = tpLeg 0 2 n ∧ m 3 = tpLeg 0 3 n)  ⊢ NN t m (tden x) ≤ tpEval 0 x t (m 0) (m 1) (m 2) (m 3) -/ exact E ..
  --> x t : ℕ;  m : ℕ → ℕ;  n : ℕ
  --> h✝ : n < tpFacts ∧ x = tpNode n ∧ t = tpFact 5 n ∧ m 0 = tpLeg 0 0 n ∧ m 1 = tpLeg 0 1 n ∧ m 2 = tpLeg 0 2 n ∧ m 3 = tpLeg 0 3 n
  --> ⊢ NN t m (tden x) ≤ tpVal n
  · rename_i h; obtain ⟨l, rfl, rfl, h⟩ := h; /-> l : n < tpFacts;  h : m 0 = tpLeg 0 0 n ∧ m 1 = tpLeg 0 1 n ∧ m 2 = tpLeg 0 2 n ∧ m 3 = tpLeg 0 3 n  ⊢ NN (tpFact 5 n) m (tden (tpNode n)) ≤ tpVal n -/ exact (nn_ext (r := (tpLeg 0 · n)) (all4.2 h)).trans_le ((T.plan n l).elim (F n l) (E _ _ _ (tpLeg 0 · n)).trans)

end
end Kag.Tp

end

section -- Box.Defs


/-! Definitions used by `Box.Api`. Owner: helper1. -/
namespace Kag
open Numerics Matrix
noncomputable section

namespace Box
variable {l : ℕ}

/-- The components of a quaternion, on ids 0 and 1. -/
def coord (q : Quaternion ℝ) (i : Ix) : ℝ :=
  if i.id = 0 then q.re else if i.id = 1 then (if i.m = 0 then q.imI else if i.m = 1 then q.imJ else q.imK) else 0

def sgn (i : Ix) : ℝ := (-1) ^ parity i.id

def symT (A : T3 Ix) : T3 Ix := of fun a s => A a s + sgn a * A a s.swap

/-- The products of a function of the first half and a function of the second half. -/
def dbl {ι : Type} (F : Matrix (Om l) ι ℝ) : Matrix (Om (l + 1)) (ι × ι) ℝ := of fun ξ s => F ξ.1 s.1 * F ξ.2 s.2

def twin (U V : Matrix (Om l) (Om l) ℝ) : Matrix (Om (l + 1)) (Om (l + 1)) ℝ := of fun ξ η => U ξ.1 η.1 * V ξ.2 η.2

def treeAt : ∀ l, ℕ → Matrix (Om l) Ix ℝ
  | 0, _ => of fun ξ i => coord (kick 1 ξ) i / √12
  | l + 1, t => dbl (treeAt l (treeSub t)) * (symT (den3 (treeNode t)))ᵀ

def tpow (U : Matrix (Om 0) (Om 0) ℝ) : ∀ l, Matrix (Om l) (Om l) ℝ
  | 0 => U
  | l + 1 => twin (tpow U l) (tpow U l)

/-- The projectors on the constant and the linear functions of one step. -/
def P0 : Matrix (Om 0) (Om 0) ℝ := of fun _ _ => 1 / 12
def P1 : Matrix (Om 0) (Om 0) ℝ := of fun ξ η => (∑ a, ico ξ a * ico η a) / 12

def mehler (w : ℝ) (l : ℕ) : Matrix (Om l) (Om l) ℝ := tpow (1 + (w - 1) • P1) l
end Box

/-- The family of functions given by a top-level tree. -/
def tree (t : ℕ) : Matrix (Om nLev) Ix ℝ := if nLev = 0 then 0 else Box.treeAt nLev t

/-- Multiplies each particle by `√w`. -/
def boost (w : ℕ) : Matrix (Om nLev) (Om nLev) ℝ := Box.mehler √w nLev

/-- All members of the family are affine in each step. -/
def Lin {ι : Type} (X : Matrix (Om nLev) ι ℝ) : Prop := Box.tpow (Box.P0 + Box.P1) nLev * X = X

end
end Kag

end

section -- Box.Alg

/-! Algebra of three-leg tensors, which are also families of operators. -/
namespace Kag.Box
open Finset Matrix Kronecker
set_option maxHeartbeats 200000
noncomputable section
variable {ι κ ι' κ' α β α' β' : Type}

def flp (U : Matrix ι (α × β) ℝ) : Matrix ι (β × α) ℝ := of fun o s => U o s.swap

/-- The tensor products of the operators. -/
def kr (U : Matrix ι (α × β) ℝ) (V : Matrix κ (α' × β') ℝ) : Matrix (ι × κ) ((α × α') × β × β') ℝ :=
  of fun r s => U r.1 (s.1.1, s.2.1) * V r.2 (s.1.2, s.2.2)

theorem slice_ext {U V : Matrix ι (α × β) ℝ} (h : ∀ o, slice U o = slice V o) : U = V := by
  ext o s; /-> o : ι;  s : α × β  ⊢ U o s = V o s -/ exact congr($(h o) s.1 s.2)
theorem slice_flp (U : Matrix ι (α × β) ℝ) (o : ι) : slice (flp U) o = (slice U o)ᵀ := rfl
theorem flp_kr (U : Matrix ι (α × β) ℝ) (V : Matrix κ (α' × β') ℝ) : flp (kr U V) = kr (flp U) (flp V) := rfl
theorem kron_transpose (A : Matrix ι α ℝ) (B : Matrix κ β ℝ) : (A ⊗ₖ B)ᵀ = Aᵀ ⊗ₖ Bᵀ := rfl

variable [Fintype ι] [Fintype κ] [Fintype α] [Fintype β]

theorem flp_mul (A : Matrix ι' ι ℝ) (U : Matrix ι (α' × β') ℝ) : flp (A * U) = A * flp U := rfl

theorem slice_mul (U : Matrix ι' (α × β) ℝ) (F : Matrix α α' ℝ) (G : Matrix β β' ℝ) (o : ι') :
    slice (U * F ⊗ₖ G) o = Fᵀ * slice U o * G := by
  rw [Matrix.mul_assoc]; ext; /-> i✝ : α';  j✝ : β'  ⊢ slice (U * kroneckerMap (fun x1 x2 => x1 * x2) F G) o i✝ j✝ = (Fᵀ * (slice U o * G)) i✝ j✝ -/ simp [slice, mul_apply, Fintype.sum_prod_type, Finset.mul_sum, mul_left_comm]

theorem flp_mul_kron (U : Matrix ι' (α × β) ℝ) (F : Matrix α α' ℝ) (G : Matrix β β' ℝ) : flp (U * F ⊗ₖ G) = flp U * G ⊗ₖ F :=
  slice_ext fun o => by simp [slice_flp, slice_mul, Matrix.mul_assoc]

theorem kr_mul (A : Matrix ι' ι ℝ) (B : Matrix κ' κ ℝ) (U : Matrix ι (α' × β') ℝ) (V : Matrix κ (α' × β') ℝ) :
    kr (A * U) (B * V) = A ⊗ₖ B * kr U V := by
  ext r s; /-> r : ι' × κ';  s : (α' × α') × β' × β'  ⊢ kr (A * U) (B * V) r s = (kroneckerMap (fun x1 x2 => x1 * x2) A B * kr U V) r s -/ exact congr($(mul_kronecker_mul A U B V) r ((s.1.1, s.2.1), s.1.2, s.2.2))

theorem kr_mul_kron (U : Matrix ι' (α × β) ℝ) (V : Matrix κ' (α × β) ℝ) (F : Matrix α α' ℝ) (G : Matrix β β' ℝ) :
    kr (U * F ⊗ₖ G) (V * F ⊗ₖ G) = kr U V * (F ⊗ₖ F) ⊗ₖ (G ⊗ₖ G) := by
  rw [kr_mul]; ext
  --> i✝ : ι' × κ';  j✝ : (α' × α') × β' × β'
  --> ⊢ (kroneckerMap (fun x1 x2 => x1 * x2) U V * kr (kroneckerMap (fun x1 x2 => x1 * x2) F G) (kroneckerMap (fun x1 x2 => x1 * x2) F G)) i✝ j✝ = (kr U V * …) i✝ j✝
  exact Fintype.sum_equiv (Equiv.prodProdProdComm _ _ _ _) _ _ fun _ => congrArg _ (mul_mul_mul_comm ..)

/-- The products `Uᵀ * V`. -/
def oprod (U : Matrix ι' (α × α') ℝ) (V : Matrix κ' (α × β') ℝ) : Matrix (ι' × κ') (α' × β') ℝ :=
  of fun r s => ∑ ξ, U r.1 (ξ, s.1) * V r.2 (ξ, s.2)

theorem slice_oprod (U : Matrix ι' (α × α') ℝ) (V : Matrix κ' (α × β') ℝ) (r : ι' × κ') :
    slice (oprod U V) r = (slice U r.1)ᵀ * slice V r.2 := rfl

theorem oprod_mul (A : Matrix ι' ι ℝ) (B : Matrix κ' κ ℝ) (U : Matrix ι (α × α') ℝ) (V : Matrix κ (α × β') ℝ) :
    oprod (A * U) (B * V) = A ⊗ₖ B * oprod U V := by
  ext r s
  --> r : ι' × κ';  s : α' × β'
  --> ⊢ oprod (A * U) (B * V) r s = (kroneckerMap (fun x1 x2 => x1 * x2) A B * oprod U V) r s
  refine (sum_congr rfl fun ξ _ => congr($(mul_kronecker_mul A U B V) r ((ξ, s.1), ξ, s.2))).trans ?_
  --> ⊢ ∑ ξ, (… * kroneckerMap (fun x1 x2 => x1 * x2) U V) r ((ξ, s.1), ξ, s.2) = (kroneckerMap (fun x1 x2 => x1 * x2) A B * oprod U V) r s
  simp only [mul_apply, oprod, of_apply, Finset.mul_sum]; /-> ⊢ ∑ x, ∑ j, kroneckerMap (fun x1 x2 => x1 * x2) A B r j * kroneckerMap (fun x1 x2 => x1 * x2) U V j ((x, s.1), x, s.2) = ∑ j, ∑ i, kroneckerMap (fun x1 x2 => x1 * x2) A B r j * (U j.1 (i, s.1) * V j.2 (i, s.2)) -/ exact sum_comm

theorem oprod_kr (A : Matrix ι' (ι × ι) ℝ) (U V : Matrix ι (α × α') ℝ) :
    oprod (A * kr U U) (A * kr V V) = kr A A * kr (oprod U V) (oprod U V) := by
  rw [oprod_mul]; ext
  --> i✝ : ι' × ι';  j✝ : (α' × α') × α' × α'
  --> ⊢ (kroneckerMap (fun x1 x2 => x1 * x2) A A * oprod (kr U U) (kr V V)) i✝ j✝ = (kr A A * kr (oprod U V) (oprod U V)) i✝ j✝
  refine Fintype.sum_equiv (Equiv.prodProdProdComm _ _ _ _) _ _ fun _ => congrArg _ ?_
  --> x✝ : (ι × ι) × ι × ι
  --> ⊢ (fun j => oprod (kr U U) (kr V V) j j✝) x✝ = (fun j => kr (oprod U V) (oprod U V) j j✝) ((Equiv.prodProdProdComm ι ι ι ι) x✝)
  simp only [oprod, kr, of_apply, sum_mul_sum, Fintype.sum_prod_type]
  --> ⊢ ∑ x, ∑ x_1, U x✝.1.1 (x, j✝.1.1) * U x✝.1.2 (x_1, j✝.1.2) * (V x✝.2.1 (x, j✝.2.1) * V x✝.2.2 (x_1, j✝.2.2)) = ∑ i, ∑ j, U ….1.1 (i, j✝.1.1) * V ((Equiv.prodProdProdComm ι ι ι ι) x✝).1.2 (i, j✝.2.1) * (U ((Equiv.prodProdProdComm ι ι ι ι) x✝).2.1 (j, j✝.1.2) * V ((Equiv.prodProdProdComm ι ι ι ι) x✝).2.2 (j, j✝.2.2))
  exact sum_congr rfl fun _ _ => sum_congr rfl fun _ _ => mul_mul_mul_comm ..

theorem pmul_kron (F G : Matrix α ι ℝ) (A B : Matrix ι' (ι × ι) ℝ) :
    pmul (F ⊗ₖ F * Aᵀ) (G ⊗ₖ G * Bᵀ) = pmul F G ⊗ₖ pmul F G * (kr A B)ᵀ := by
  rw [pmul_mul]; ext
  --> i✝ : α × α;  j✝ : ι' × ι'
  --> ⊢ (pmul (kroneckerMap (fun x1 x2 => x1 * x2) F F) (kroneckerMap (fun x1 x2 => x1 * x2) G G) * kroneckerMap (fun x1 x2 => x1 * x2) Aᵀ Bᵀ) i✝ j✝ = (… * (kr A B)ᵀ) i✝ j✝
  refine Fintype.sum_equiv (Equiv.prodProdProdComm _ _ _ _) _ _ fun _ => congrArg (· * _) ?_
  --> x✝ : (ι × ι) × ι × ι
  --> ⊢ (fun j => pmul … … i✝ j) x✝ = (fun j => kroneckerMap (fun x1 x2 => x1 * x2) (pmul F G) (pmul F G) i✝ j) ((Equiv.prodProdProdComm ι ι ι ι) x✝)
  simp only [pmul, of_apply, kroneckerMap_apply, Fintype.card_prod, Nat.cast_mul, Real.sqrt_mul (Nat.cast_nonneg _), Equiv.prodProdProdComm_apply]
  --> ⊢ √↑(Fintype.card α) * √↑(Fintype.card α) * (F i✝.1 x✝.1.1 * F i✝.2 x✝.1.2 * (G i✝.1 x✝.2.1 * G i✝.2 x✝.2.2)) = √↑(Fintype.card α) * (F i✝.1 x✝.1.1 * G i✝.1 x✝.2.1) * (√↑(Fintype.card α) * (F i✝.2 x✝.1.2 * G i✝.2 x✝.2.2))
  ring

end
end Kag.Box

end

section -- Box.Step


/-! One level of a box, whatever the plan. -/
namespace Kag.Box
open Finset Matrix Kronecker Numerics
set_option maxHeartbeats 200000
noncomputable section
variable (x y w a b u v p e k : ℕ) (r s : Ix × Ix) (o I J : Ix)

theorem sgn_cases (i : Ix) : parity i.id = 0 ∧ sgn i = 1 ∨ parity i.id = 1 ∧ sgn i = -1 := by
  have := parity_lt i.id
  --> this : parity i.id < 2
  unfold sgn; /-> ⊢ parity i.id = 0 ∧ (-1) ^ parity i.id = 1 ∨ parity i.id = 1 ∧ (-1) ^ parity i.id = -1 -/ interval_cases parity i.id <;> simp
@[simp] theorem sgn_i0 : sgn i0 = 1 := by simp [sgn]

theorem den_bxMir : den (bxMir y) r s = sgn r.1 * sgn r.2 * den y r s.swap := by
  have : ∀ a < 2, ∀ b < 2, ∀ c < 2, ∀ d < 2, (0x9999 / 2 ^ (a + 2 * b + 4 * c + 8 * d) % 2 = 1 ↔ a = b) ∧
    (0x6666 / 2 ^ (a + 2 * b + 4 * c + 8 * d) % 2 = 1 ↔ a ≠ b) := by simp only [Nat.forall_lt_succ_right]; simp
  simp only [bxMir, den_sub, Matrix.sub_apply, den_keep, InPar, this, parity_lt]
  --> ⊢ ((if parity r.1.id = parity r.2.id then den (swap12 y) r s else 0) - if parity r.1.id ≠ parity r.2.id then den (swap12 y) r s else 0) = sgn r.1 * sgn r.2 * den y r s.swap
  obtain h | h := sgn_cases r.1 <;> obtain h' | h' := sgn_cases r.2 <;> simp [swap12, h, h', Prod.swap]

theorem den3_bxTag : den3 (bxTag k x) = den3 x := by
  have : ∀ a < 2, ∀ b < 2, ∀ c < 2, ∀ d < 2, 65535 / 2 ^ (a + 2 * b + 4 * c + 8 * d) % 2 = 1 := by simp only [Nat.forall_lt_succ_right]; simp
  rw [bxTag]; /-> ⊢ den3 (if k = 0 then x else keep x 65535) = den3 x -/ split <;> simp only [den3, den_keep, InPar, this, parity_lt, if_true]

theorem den_even : den (keep y 0x9669) r s = (1 + sgn r.1 * sgn r.2 * sgn s.1 * sgn s.2) / 2 * den y r s := by
  simp only [den_keep, InPar]
  --> ⊢ (if 38505 / 2 ^ (parity r.1.id + 2 * parity r.2.id + 4 * parity s.1.id + 8 * parity s.2.id) % 2 = 1 then den y r s else 0) = …
  obtain h | h := sgn_cases r.1 <;> obtain h1 | h1 := sgn_cases r.2 <;> obtain h2 | h2 := sgn_cases s.1 <;>
    obtain h3 | h3 := sgn_cases s.2 <;> simp [h, h1, h2, h3]

theorem den3_bxSym : den3 (bxSym y) = symT (den3 y) := by ext; /-> i✝ : Ix;  j✝ : Ix × Ix  ⊢ den3 (bxSym y) i✝ j✝ = symT (den3 y) i✝ j✝ -/ simp [den3, symT, bxSym, den_bxMir]
theorem den3_flp : den3 (swap12 x) = flp (den3 x) := by ext; /-> i✝ : Ix;  j✝ : Ix × Ix  ⊢ den3 (swap12 x) i✝ j✝ = flp (den3 x) i✝ j✝ -/ exact den3_swap12 ..

def Par (W : T3 Ix) : Prop := ∀ o p, W o p.swap = sgn o * W o p

theorem par_symT (A : T3 Ix) : Par (symT A) := fun o p => by obtain h | h := sgn_cases o <;> simp [symT, h, add_comm]

theorem Par.kr {W : T3 Ix} (h : Par W) (X : T3 Ix) : (W * kr X X) o (r.swap, s) = sgn o * (W * kr X X) o (r, s.swap) := by
  simp only [mul_apply, Finset.mul_sum, ← mul_assoc, ← h _ _]
  --> ⊢ ∑ j, W o j * Box.kr X X j (r.swap, s) = ∑ x, W o x.swap * Box.kr X X x (r, s.swap)
  exact Fintype.sum_equiv (Equiv.prodComm _ _) _ _ fun _ => congrArg _ (mul_comm ..)

theorem den_bxZ : den (bxZ a x) r s = ∑ i, den3 a r.1 (i, s.2) * den3 x s.1 (i, r.2) := by
  simp [bxZ, mul_apply, Fintype.sum_prod_type, Ix.id_eq_zero, den3]
theorem den_bxS : den (bxS w x) r s = ∑ p, den3 w r.1 (s.1, p) * den3 x p (s.2, r.2) := by
  simp [bxS, mul_apply, Fintype.sum_prod_type, Ix.id_eq_zero, den3]

theorem den_zs {a z y : ℕ} (t : Ix → Ix → ℝ) (h : ∀ r s, den y r s = t s.2 r.2 * den (bxZ a z) r s) (w x : ℕ) (r s : Ix × Ix) :
    (den y * (den (bxS w x))ᵀ) (r.1, s.1) (r.2, s.2) = ∑ i, t i.2 s.1 * den3 a r.1 i * (den3 w * kr (den3 z) (den3 x)) r.2 (i, s) := by
  simp only [mul_apply, transpose_apply, h, den_bxZ, den_bxS, Finset.mul_sum, Finset.sum_mul]
  --> ⊢ ∑ x_1, ∑ x_2, ∑ i, t x_1.2 s.1 * (den3 a r.1 (i, x_1.2) * den3 z x_1.1 (i, s.1)) * (den3 w r.2 (x_1.1, x_2) * den3 x x_2 (x_1.2, s.2)) = ∑ x_1, ∑ i, t x_1.2 s.1 * den3 a r.1 x_1 * (den3 w r.2 i * kr (den3 z) (den3 x) i (x_1, s))
  simp only [← Fintype.sum_prod_type']
  --> ⊢ ∑ x_1, t x_1.1.2 s.1 * (den3 a r.1 (x_1.2.2, x_1.1.2) * den3 z x_1.1.1 (x_1.2.2, s.1)) * (den3 w r.2 (x_1.1.1, x_1.2.1) * den3 x x_1.2.1 (x_1.1.2, s.2)) = ∑ x_1, t x_1.1.2 s.1 * den3 a r.1 x_1.1 * (den3 w r.2 x_1.2 * kr (den3 z) (den3 x) x_1.2 (x_1.1, s))
  refine Fintype.sum_equiv ⟨fun v => ((v.2.2, v.1.2), v.1.1, v.2.1), fun v => ((v.2.1, v.1.2), v.2.2, v.1.1), fun _ => rfl, fun _ => rfl⟩ _ _ fun v => ?_
  --> v : (Ix × Ix) × Ix × Ix  ⊢ (long)
  simp [kr]; /-> ⊢ t v.1.2 s.1 * (den3 a r.1 (v.2.2, v.1.2) * den3 z v.1.1 (v.2.2, s.1)) * (den3 w r.2 (v.1.1, v.2.1) * den3 x v.2.1 (v.1.2, s.2)) = t v.1.2 s.1 * den3 a r.1 (v.2.2, v.1.2) * (den3 w r.2 (v.1.1, v.2.1) * (den3 z v.1.1 (v.2.2, s.1) * den3 x v.2.1 (v.1.2, s.2))) -/ ring

theorem den_bxCross : den (bxCross x) r s = den x (r.1, s.1) (r.2, s.2) := by simp [bxCross]

theorem den_two : den (bxCross (mulT (bxZ a x) (bxS w y))) r s = ∑ i, den3 a r.1 i * (den3 w * kr (den3 x) (den3 y)) r.2 (i, s) := by
  simp only [den_bxCross, den_mulT, den_zs (fun _ _ => 1) fun _ _ => (one_mul _).symm, one_mul]

theorem den_fused : den (bxMid a w (swap02 x)) = kr (den3 a) (den3 w) * (den3 x)ᵀ ⊗ₖ (den3 x)ᵀ := by
  ext r s
  --> r s : Ix × Ix  ⊢ den (bxMid a w (swap02 x)) r s = (kr (den3 a) (den3 w) * …) r s
  simp only [bxMid, den_two, mul_apply, Finset.mul_sum, ← Fintype.sum_prod_type']
  --> ⊢ ∑ x_1, den3 a r.1 x_1.1 * (den3 w r.2 x_1.2 * kr (den3 (swap02 x)) (den3 (swap02 x)) x_1.2 (x_1.1, s)) = ∑ j, kr (den3 a) (den3 w) r j * kroneckerMap (fun x1 x2 => x1 * x2) (den3 x)ᵀ (den3 x)ᵀ j s
  refine Fintype.sum_equiv (Equiv.prodProdProdComm _ _ _ _) _ _ fun v => ?_
  --> v : (Ix × Ix) × Ix × Ix
  --> ⊢ den3 a r.1 v.1 * (den3 w r.2 v.2 * kr (den3 (swap02 x)) (den3 (swap02 x)) v.2 (v.1, s)) = kr (den3 a) (den3 w) r ((Equiv.prodProdProdComm Ix Ix Ix Ix) v) * kroneckerMap (fun x1 x2 => x1 * x2) (den3 x)ᵀ (den3 x)ᵀ ((Equiv.prodProdProdComm Ix Ix Ix Ix) v) s
  simp [kr, mul_assoc]

theorem den_bxJoin (g : ℕ) : den (bxJoin k g x y) r s = if (legOf r s (g % 4)).id < 65535 - bxAt k 1 then den x r s else den y r s := by
  have (h : den y r s ≠ 0) : (legOf r s (g % 4)).id < 65535 := by
    obtain ⟨a, b, c, d⟩ := den_supp h
    --> a : InSpan (supp y 0) r.1.id;  b : InSpan (supp y 1) r.2.id;  c : InSpan (supp y 2) s.1.id
    --> d : InSpan (supp y 3) s.2.id
    unfold legOf; split_ifs; /-> h✝ : g % 4 = 0  ⊢ r.1.id < 65535 -/ exacts [a.lt, b.lt, c.lt, d.lt]
  simp only [bxJoin, den_add, Matrix.add_apply, den_cut, inSpan_span]
  --> ⊢ ((if 0 ≤ (legOf r s (g % 4)).id ∧ … ∧ (legOf r s (g % 4)).id < 65535 then den x r s else 0) + if 65535 - bxAt k 1 ≤ (legOf r s (g % 4)).id ∧ (legOf r s (g % 4)).id < 65535 ∧ (legOf r s (g % 4)).id < 65535 then den y r s else 0) = if (legOf r s (g % 4)).id < 65535 - bxAt k 1 then den x r s else den y r s
  generalize (legOf r s (g % 4)).id = n, den y r s = t at this
  --> n : ℕ;  t : ℝ;  this : t ≠ 0 → n < 65535
  --> ⊢ ((if 0 ≤ n ∧ n < 65535 - bxAt k 1 ∧ n < 65535 then den x r s else 0) + if 65535 - bxAt k 1 ≤ n ∧ n < 65535 ∧ n < 65535 then t else 0) = if n < 65535 - bxAt k 1 then den x r s else t
  grind

def code (k : ℕ) (i j : Ix) : ℕ := if k = 0 then bxAt k 0 else if (if bxAt k 0 = 1 then j else i).id < 65535 - bxAt k 1 then bxAt k 0 else code (k - 1 - bxAt k 2) i j
def mask (k n e : ℕ) (i j : Ix) : ℝ := if code k i j % n = e then 1 else 0
def wgt (m e : ℕ) (i j : Ix) : ℝ := (if e = 1 then 0 else mask m 2 0 i j) + if e = 0 then 0 else mask m 2 1 j i

theorem mask_sum {n : ℕ} (h : n = 2 ∨ n = 3) : mask k n 0 I J = 1 - mask k n 1 I J - mask k n 2 I J := by
  obtain e | e | e : code k I J % n = 0 ∨ code k I J % n = 1 ∨ code k I J % n = 2 := by obtain rfl | rfl := h <;> omega
  all_goals simp [mask, e]
theorem mask_two : mask k 2 2 I J = 0 := if_neg (by omega)

theorem den_bxMask (n g h : ℕ) : den (bxMask k n e y g h) r s = mask k n e (legOf r s (g % 4)) (legOf r s (h % 4)) * den y r s := by
  induction k using Nat.strong_induction_on with | _ k ih
  --> ih : ∀ m < k, den (bxMask m n e y g h) r s = mask m n e (legOf r s (g % 4)) (legOf r s (h % 4)) * den y r s
  have z (c : Prop) [Decidable c] : den (if c then y else 0) r s = (if c then 1 else 0) * den y r s := by split <;> simp
  rw [bxMask, mask, code]
  --> ⊢ den (if k = 0 then if bxAt k 0 % n = e then y else 0 else bxJoin k (if bxAt k 0 = 1 then h else g) (if bxAt k 0 % n = e then y else 0) (bxMask (k - 1 - bxAt k 2) n e y g h)) r s = (if (if k = 0 then bxAt k 0 else if (if bxAt k 0 = 1 then legOf r s (h % 4) else legOf r s (g % 4)).id < 65535 - bxAt k 1 then bxAt k 0 else code (k - 1 - bxAt k 2) (legOf r s (g % 4)) (legOf r s (h % 4))) % n = e then 1 else 0) * den y r s
  by_cases c : k = 0; /-> c : k = 0 -/ rw [if_pos c, if_pos c, z]
  --> c : ¬k = 0
  rw [if_neg c, if_neg c, den_bxJoin, z, ih _ (by omega), apply_ite fun g => legOf r s (g % 4)]
  --> ⊢ (if … then (if bxAt k 0 % n = e then 1 else 0) * den y r s else mask (k - 1 - bxAt k 2) n e (legOf r s (g % 4)) (legOf r s (h % 4)) * den y r s) = (if (if (if bxAt k 0 = 1 then legOf r s (h % 4) else legOf r s (g % 4)).id < 65535 - bxAt k 1 then bxAt k 0 else …) % n = e then 1 else 0) * den y r s
  exact (apply_ite (fun c => (if c % n = e then 1 else 0) * den y r s) ..).symm

theorem den_bxWt (g h : ℕ) : den (bxWt k e y g h) r s = wgt k e (legOf r s (g % 4)) (legOf r s (h % 4)) * den y r s := by
  simp only [bxWt, wgt, den_add, Matrix.add_apply, apply_ite fun x => den x r s, den_bxMask, den_zero, Matrix.zero_apply, add_mul, ite_mul, zero_mul]

def IsY (y w x a : ℕ) (t : Ix → Ix → ℝ) : Prop := ∀ r s, den y r s = ∑ i, t i.2 s.2 * den3 a r.1 i *
  ((den3 w * kr (den3 x) (den3 x)) r.2 (i, s) + sgn r.1 * (den3 w * kr (den3 x) (den3 x)) r.2 (i.swap, s))

theorem isY_bxMid : IsY (bxMid (bxSym a) w x) w x a fun _ _ => 1 := fun r s => by
  --> ⊢ den (bxMid (bxSym a) w x) r s = ∑ i, (fun x x_1 => 1) i.2 s.2 * den3 a r.1 i * ((den3 w * kr (den3 x) (den3 x)) r.2 (i, s) + sgn r.1 * (den3 w * kr (den3 x) (den3 x)) r.2 (i.swap, s))
  simp only [bxMid, den_two, den3_bxSym, symT, of_apply, one_mul, add_mul, mul_add, sum_add_distrib]
  --> ⊢ ∑ x_1, den3 a r.1 x_1 * (den3 w * kr (den3 x) (den3 x)) r.2 (x_1, s) + ∑ x_1, sgn r.1 * den3 a r.1 x_1.swap * (den3 w * kr (den3 x) (den3 x)) r.2 (x_1, s) = ∑ x_1, den3 a r.1 x_1 * (den3 w * kr (den3 x) (den3 x)) r.2 (x_1, s) + ∑ x_1, den3 a r.1 x_1 * (sgn r.1 * (den3 w * kr (den3 x) (den3 x)) r.2 (x_1.swap, s))
  exact congrArg _ (Fintype.sum_equiv (Equiv.prodComm _ _) _ _ fun _ => (mul_assoc ..).trans (mul_left_comm ..))

theorem den_bxPre {w y : ℕ} (h : supp w 0 = 1 ∨ den3 y = 0) : den (bxPre w x y a) r s = den (bxCross (mulT (bxZ a x) (bxS w y))) r s := by
  rw [bxPre]; split; /-> h✝ : y = 0  ⊢ den 0 r s = den (bxCross (mulT (bxZ a x) (bxS w y))) r s -/ · simp [*, -h, den_bxCross, mul_apply, den_bxS]
  --> h✝ : ¬y = 0  ⊢ den (mulT (cut a 1 1) (perm (mulT (tp x) (swap02 (bxS w y))) 2 0 3 1)) r s = …
  have S (o j : Ix) (s : Ix × Ix) : den (bxS w y) (o, j) s = if o = i0 then den (bxS w y) (i0, j) s else 0 := by
    split; /-> h✝ : o = i0  ⊢ den (bxS w y) (o, j) s = den (bxS w y) (i0, j) s -/ simp only [*]
    --> h✝ : ¬o = i0  ⊢ den (bxS w y) (o, j) s = 0
    next e =>
    --> e : ¬o = i0
    refine (den_bxS ..).trans (sum_eq_zero fun _ _ => mul_eq_zero.2 (h.imp (fun h => not_not.1 fun c => e ?_) (congrFun₂ · _ _)))
    --> x✝ : x✝¹ ∈ univ;  h : supp w 0 = 1;  c : ¬den3 w (o, j).1 (s.1, x✝¹) = 0  ⊢ o = i0
    simpa only [h, inSpan_one, Ix.id_eq_zero] using (den_supp c).1
  obtain ⟨T, S⟩ : ∃ T : Ix → Ix × Ix → ℝ, ∀ o j s, den (bxS w y) (o, j) s = if o = i0 then T j s else 0 := ⟨_, S⟩
  obtain ⟨I, o⟩ := r
  --> I o : Ix  ⊢ den … (I, o) s = den … (I, o) s
  by_cases e : o = i0 <;> simp [e, den_bxCross, swap02, mul_apply, den_bxZ, S, Fintype.sum_prod_type, Ix.id_eq_zero, Finset.mul_sum, Finset.sum_mul]
  --> e : o = i0
  --> ⊢ ∑ x_1, ∑ x_2, ∑ x_3, den a (I, i0) (x_1, x_2) * (den x (x_3, i0) (x_1, s.1) * T s.2 (x_3, x_2)) = ∑ x_1, ∑ x_2, ∑ x_3, den3 a I (x_3, x_2) * den3 x x_1 (x_3, s.1) * T s.2 (x_1, x_2)
  rw [sum_comm, sum_comm_cycle]; /-> ⊢ ∑ z, ∑ x_1, ∑ y, den a (I, i0) (y, x_1) * (den x (z, i0) (y, s.1) * T s.2 (z, x_1)) = … -/ simp only [den3, of_apply, mul_assoc]

theorem isY_bxY {w : ℕ} (h : Par (den3 w)) (m : ℕ) : IsY (bxY k m e w x a) w x a (wgt m e) := fun r s => by
  --> ⊢ den (bxY k m e w x a) r s = ∑ i, wgt m e i.2 s.2 * den3 a r.1 i * ((den3 w * kr (den3 x) (den3 x)) r.2 (i, s) + sgn r.1 * (den3 w * kr (den3 x) (den3 x)) r.2 (i.swap, s))
  rw [bxY]
  --> ⊢ den (Numerics.add (Numerics.add (bxCross (mulT (bxZ a x) (bxS w (bxMask k (if supp w 0 = 1 then 3 else 2) 0 (bxWt m e x 2 3) 2 3)))) (bxPre w x (bxMask k (if supp w 0 = 1 then 3 else 2) 2 (bxWt m e x 2 3) 2 3) a)) (bxMir (bxCross (mulT (Numerics.add (bxWt m e (bxZ a x) 3 1) (bxShort a (bxMask k (if supp w 0 = 1 then 3 else 2) 1 (bxWt m e x 2 3) 2 3))) (bxS w x))))) r s = …
  have hn : (if supp w 0 = 1 then 3 else 2) = 2 ∨ (if supp w 0 = 1 then 3 else 2) = 3 ∧ supp w 0 = 1 := by split <;> omega
  generalize (if supp w 0 = 1 then 3 else 2) = n at hn
  --> n : ℕ;  hn : n = 2 ∨ n = 3 ∧ supp w 0 = 1
  --> ⊢ den (Numerics.add (Numerics.add (bxCross (mulT (bxZ a x) (bxS w (bxMask k n 0 (bxWt m e x 2 3) 2 3)))) (bxPre w x (bxMask k n 2 (bxWt m e x 2 3) 2 3) a)) (bxMir (bxCross (mulT (Numerics.add (bxWt m e (bxZ a x) 3 1) (bxShort a (bxMask k n 1 (bxWt m e x 2 3) 2 3))) (bxS w x))))) r s = …
  have h1 (c : ℕ) (p : Ix) (s : Ix × Ix) : den3 (bxMask k n c (bxWt m e x 2 3) 2 3) p s = mask k n c s.1 s.2 * (wgt m e s.1 s.2 * den3 x p s) :=
    (den_bxMask ..).trans (congrArg _ (den_bxWt ..))
  have h2 (c : ℕ) (i j : Ix × Ix) : let Y := den3 (bxMask k n c (bxWt m e x 2 3) 2 3); let t := (den3 w * kr (den3 x) (den3 x)) r.2 (i, j)
      (den3 w * kr Y (den3 x)) r.2 (i, j) = mask k n c i.1 j.1 * wgt m e i.1 j.1 * t ∧ (den3 w * kr (den3 x) Y) r.2 (i, j) = mask k n c i.2 j.2 * wgt m e i.2 j.2 * t := by
    simp only [mul_apply, Finset.mul_sum, kr, of_apply, h1]
    --> ⊢ ∑ j_1, den3 w r.2 j_1 * (mask k n c i.1 j.1 * (wgt m e i.1 j.1 * den3 x j_1.1 (i.1, j.1)) * den3 x j_1.2 (i.2, j.2)) = ∑ i_1, … * (den3 w r.2 i_1 * (den3 x i_1.1 (i.1, j.1) * den3 x i_1.2 (i.2, j.2))) ∧ ∑ j_1, den3 w r.2 j_1 * (den3 x j_1.1 (i.1, j.1) * (mask k n c i.2 j.2 * (wgt m e i.2 j.2 * den3 x j_1.2 (i.2, j.2)))) = ∑ i_1, … * (den3 w r.2 i_1 * (den3 x i_1.1 (i.1, j.1) * den3 x i_1.2 (i.2, j.2)))
    constructor <;> exact sum_congr rfl fun _ _ => by ring
  have h3 (y : ℕ) (r s : Ix × Ix) : den (bxShort a y) r s = 1 * den (bxZ (bxMir a) y) r s := by rw [bxShort]; /-> ⊢ den (if y = 0 then 0 else bxZ (bxMir a) y) r s = 1 * den (bxZ (bxMir a) y) r s -/ split <;> simp [*, -h1, -h2, den_bxZ]
  have h4 (i : Ix × Ix) : den3 (bxMir a) r.1 i.swap = sgn r.1 * den3 a r.1 i := by simp [den3, den_bxMir]
  simp only [den_add, Matrix.add_apply, den_bxMir] at h2 ⊢
  --> h2 : ∀ (c : ℕ) (i j : Ix × Ix), (den3 w * kr (den3 (bxMask k n c (bxWt m e x 2 3) 2 3)) (den3 x)) r.2 (i, j) = … * (den3 w * kr (den3 x) (den3 x)) r.2 (i, j) ∧ (den3 w * kr (den3 x) (den3 (bxMask k n c (bxWt m e x 2 3) 2 3))) r.2 (i, j) = … * (den3 w * kr (den3 x) (den3 x)) r.2 (i, j)
  --> ⊢ den … r s + den … r s + sgn r.1 * sgn r.2 * den … r s.swap = …
  rw [den_bxPre _ _ _ _ (hn.symm.imp (·.2) fun c => ext fun _ _ => by rw [h1, c, mask_two, zero_mul]; rfl), den_two, den_two, den_bxCross, den_mulT, den_add, add_mul,
    Matrix.add_apply, den_zs (wgt m e) fun r s => den_bxWt (bxZ a x) e m r s 3 1, den_zs (fun _ _ => 1) (h3 _)]
  conv_lhs => enter [2, 2, 2]; rw [← (Equiv.prodComm _ _).sum_comp]
  simp only [← sum_add_distrib, Finset.mul_sum, Equiv.prodComm_apply, h2, h4, h.kr, Prod.swap_swap, Prod.fst_swap, mask_sum _ _ _ (hn.imp_right (·.1))]
  refine sum_congr rfl fun i _ => ?_
  --> i : Ix × Ix;  x✝ : i ∈ univ  ⊢ (long)
  obtain h | h := sgn_cases r.2 <;> obtain h' | h' := sgn_cases r.1 <;> rw [h.2, h'.2] <;> ring

def four (s : Ix × Ix) (f : (Ix × Ix) × Ix × Ix → ℝ) (r : (Ix × Ix) × Ix × Ix) : ℝ :=
  f r + sgn s.1 * f (r.1.swap, r.2) + sgn s.2 * f (r.1, r.2.swap) + sgn s.1 * sgn s.2 * f (r.1.swap, r.2.swap)

def half (t : Ix → Ix → ℝ) (a b : ℕ) : Matrix ((Ix × Ix) × Ix × Ix) (Ix × Ix) ℝ := of fun r s => four s (fun r => t r.1.2 r.2.2 * den3 a s.1 r.1 * den3 b s.2 r.2 / 2) r

theorem IsY.out {y w x a : ℕ} {t : Ix → Ix → ℝ} (e : IsY y w x a t) (h : Par (den3 w)) (b : ℕ) : den3 (bxOut y b) = den3 w * kr (den3 x) (den3 x) * half t a b := by
  ext o ⟨I, J⟩
  --> o I J : Ix  ⊢ den3 (bxOut y b) o (I, J) = (den3 w * kr (den3 x) (den3 x) * half t a b) o (I, J)
  have adj (f g : (Ix × Ix) × Ix × Ix → ℝ) : ∑ r, g r * four (I, J) f r = ∑ r, f r * four (I, J) g r := by
    have (c : ℝ) {σ} (h : Function.Involutive σ) : ∑ r, g r * (c * f (σ r)) = ∑ r, f r * (c * g (σ r)) :=
      Fintype.sum_bijective σ h.bijective _ _ fun r => by rw [h r]; /-> c : ℝ;  σ : (Ix × Ix) × Ix × Ix → (Ix × Ix) × Ix × Ix;  h : Function.Involutive σ;  r : (Ix × Ix) × Ix × Ix  ⊢ g r * (c * f (σ r)) = f (σ r) * (c * g r) -/ ring
    simp only [four, mul_add, sum_add_distrib]
    --> ⊢ ∑ x, g x * f x + ∑ x, g x * (sgn I * f (x.1.swap, x.2)) + ∑ x, g x * (sgn J * f (x.1, x.2.swap)) + ∑ x, g x * (sgn I * sgn J * f (x.1.swap, x.2.swap)) = ∑ x, f x * g x + ∑ x, f x * (sgn I * g (x.1.swap, x.2)) + ∑ x, f x * (sgn J * g (x.1, x.2.swap)) + ∑ x, f x * (sgn I * sgn J * g (x.1.swap, x.2.swap))
    refine congrArg₂ _ (congrArg₂ _ (congrArg₂ _ (dotProduct_comm g f) ?_) ?_) ?_ <;> exact this _ fun _ => rfl
  have : den3 (bxOut y b) o (I, J) = den (keep (mulT y b) 0x9669) (I, o) (J, i0) := by rw [bxOut]; generalize keep _ _ = z; /-> z : ℕ  ⊢ den3 (perm z 2 0 3 1) o (I, J) = den z (I, o) (J, i0) -/ simp [den3]
  rw [this, den_even, den_mulT, mul_apply, sgn_i0]
  --> ⊢ (1 + sgn (I, o).1 * sgn (I, o).2 * sgn (J, i0).1 * 1) / 2 * ∑ j, den y (I, o) j * (den b)ᵀ j (J, i0) = …
  refine Eq.trans ?_ (adj ..).symm
  --> ⊢ … = ∑ r, t r.1.2 r.2.2 * den3 a (I, J).1 r.1 * den3 b (I, J).2 r.2 / 2 * four (I, J) (fun j => (den3 w * kr (den3 x) (den3 x)) o j) r
  rw [Fintype.sum_prod_type_right (α₁ := Ix × Ix)]
  --> ⊢ … = ∑ y, ∑ x_1, t (x_1, y).1.2 (x_1, y).2.2 * den3 a (I, J).1 (x_1, y).1 * den3 b (I, J).2 (x_1, y).2 / 2 * four (I, J) … (x_1, y)
  simp only [e _ _, Finset.mul_sum, Finset.sum_mul, four, h.kr, Prod.swap_swap, show ∀ j, (den b)ᵀ j (J, i0) = den3 b J j from fun _ => rfl]
  refine sum_congr rfl fun j _ => sum_congr rfl fun i _ => ?_
  --> j : Ix × Ix;  x✝¹ : j ∈ univ;  i : Ix × Ix;  x✝ : i ∈ univ  ⊢ (long)
  obtain h | h := sgn_cases I <;> obtain h' | h' := sgn_cases o <;> rw [h.2, h'.2] <;> ring

def tau (c : ℕ) : Matrix Ix Ix ℝ := if c = 2 then flp (den3 bxFu) * (den3 bxFu)ᵀ else 1

theorem den3_bxFlip (c : ℕ) : den3 (bxFlip c x) = tau c * flp (den3 x) := by
  rw [bxFlip, tau]; /-> ⊢ den3 (swap12 (if c = 2 then mm bxTau x else x)) = (if c = 2 then flp (den3 bxFu) * (den3 bxFu)ᵀ else 1) * flp (den3 x) -/ split <;> simp [den3_flp, flp_mul, bxTau]

def Ready (c w x : ℕ) : Prop := Par (den3 w) ∧ (c ≠ 1 → tau c * flp (den3 w * kr (den3 x) (den3 x)) = den3 w * kr (den3 x) (den3 x))

theorem Ready.flip {c w x y : ℕ} (h : Ready c w x) {H : Matrix ((Ix × Ix) × Ix × Ix) (Ix × Ix) ℝ} (e : den3 y = den3 w * kr (den3 (bxBack c x)) (den3 (bxBack c x)) * H) :
    den3 (bxFlip c y) = den3 w * kr (den3 x) (den3 x) * H.submatrix Prod.swap Prod.swap := by
  have : tau c * flp (den3 w * kr (den3 (bxBack c x)) (den3 (bxBack c x))) = den3 w * kr (den3 x) (den3 x) := by
    rw [bxBack]; split
    --> h✝ : c = 1
    --> ⊢ tau c * flp (den3 w * kr (den3 (swap12 x)) (den3 (swap12 x))) = den3 w * kr (den3 x) (den3 x)
    next e => rw [tau, if_neg (by omega), Matrix.one_mul, den3_flp]; /-> e : c = 1  ⊢ flp (den3 w * kr (flp (den3 x)) (flp (den3 x))) = den3 w * kr (den3 x) (den3 x) -/ rfl
    --> h✝ : ¬c = 1  ⊢ tau c * flp (den3 w * kr (den3 x) (den3 x)) = den3 w * kr (den3 x) (den3 x)
    next e => exact h.2 e
  rw [den3_bxFlip, e, ← this, Matrix.mul_assoc (tau c)]
  --> ⊢ tau c * flp (den3 w * kr (den3 (bxBack c x)) (den3 (bxBack c x)) * H) = tau c * (flp (den3 w * kr (den3 (bxBack c x)) (den3 (bxBack c x))) * H.submatrix Prod.swap Prod.swap)
  exact congrArg _ (ext fun _ _ => Fintype.sum_equiv (Equiv.prodComm _ _) _ _ fun _ => rfl)

theorem Ready.both {c w x : ℕ} (h : Ready c w x) : den3 (bxBoth k c w x a b) = den3 w * kr (den3 x) (den3 x) * (symT (den3 a))ᵀ ⊗ₖ (symT (den3 b))ᵀ := by
  have Y (x a e k m b : ℕ) := (isY_bxY x a e k h.1 m).out h.1 b
  --> Y : ∀ (x a e k m b : ℕ), den3 (bxOut (bxY k m e w x a) b) = den3 w * kr (den3 x) (den3 x) * half (wgt m e) a b
  have Z (k m a : ℕ) : den3 (if m = 0 then 0 else bxFlip c (bxOut (bxY k m 1 w (bxBack c x) b) a)) = den3 (bxFlip c (bxOut (bxY k m 1 w (bxBack c x) b) a)) := by
    split; swap; /-> h✝ : ¬m = 0  ⊢ … = den3 (bxFlip c (bxOut (bxY k m 1 w (bxBack c x) b) a)) -/ rfl
    --> h✝ : m = 0  ⊢ den3 0 = den3 (bxFlip c (bxOut (bxY k m 1 w (bxBack c x) b) a))
    next e =>
    --> e : m = 0
    have (i j : Ix) : wgt m 1 i j = 0 := by rw [wgt, if_pos rfl, mask, code]; /-> ⊢ (0 + if 1 = 0 then 0 else if (if m = 0 then bxAt m 0 else if (if bxAt m 0 = 1 then i else j).id < 65535 - bxAt m 1 then bxAt m 0 else code (m - 1 - bxAt m 2) j i) % 2 = 1 then 1 else 0) = 0 -/ simp [e, bxAt]
    rw [h.flip (Y ..)]; /-> ⊢ den3 0 = den3 w * kr (den3 x) (den3 x) * (half (wgt m 1) b a).submatrix Prod.swap Prod.swap -/ exact den3_zero.trans ((Matrix.mul_zero _).symm.trans (congrArg _ (by ext; /-> i✝ : (Ix × Ix) × Ix × Ix;  j✝ : Ix × Ix  ⊢ 0 i✝ j✝ = (half (wgt m 1) b a).submatrix Prod.swap Prod.swap i✝ j✝ -/ simp [half, four, this])))
  rw [bxBoth]; split
  --> h✝ : bxAt k 0 = 1 ∨ k = 0 ∧ 2 * spanHi (supp a 2) + spanLo (supp a 2) < 3 * spanHi (supp a 3)
  --> ⊢ den3 (bxOut (bxMid (bxSym a) w x) (Numerics.add b b)) = …
  on_goal 1 => rw [(isY_bxMid x w a).out h.1]
  on_goal 2 => split
  on_goal 2 => rename_i e; rw [e.2.2, bxFold, den3_add, h.flip (by rw [bxBack, if_neg e.2.1, Y]), Y, ← Matrix.mul_add]
  on_goal 3 => rw [den3_add, Z, h.flip (Y ..), Y, ← Matrix.mul_add]
  --> ⊢ den3 w * kr (den3 x) (den3 x) * half (fun x x_1 => 1) a (Numerics.add b b) = …
  all_goals
    refine congrArg _ (ext fun r s => ?_)
    simp only [half, four, symT, wgt, of_apply, Matrix.add_apply, submatrix_apply, kroneckerMap_apply, transpose_apply, den3_add, Prod.fst_swap, Prod.snd_swap,
      mask_sum _ _ _ (.inl rfl), mask_two, Nat.reduceEqDiff, reduceIte]
    ring

theorem Ready.leaf {c w x : ℕ} (h : Ready c w x) : den3 (bxLeaf k c w x a b) = den3 w * kr (den3 x) (den3 x) * (symT (den3 a))ᵀ ⊗ₖ (symT (den3 b))ᵀ := by
  rw [bxLeaf, apply_ite den3]
  refine ite_eq_iff'.2 ⟨fun _ => h.both .., fun e => ?_⟩
  --> e : ¬(if bxAt k 1 = 0 ∨ c = 2 ∨ spin (spanLo (supp w 0)) + parity (spanLo (supp w 0)) + fuseL (spanLo (supp w 0)) + fuseR (spanLo (supp w 0)) ≠ 0 then 0 else keep (fuse (span (spanLo (supp w 0)) (spanLo (supp w 0) + 1)) 1 1) 38505) = 0
  --> ⊢ (long)
  replace e := (ite_ne_left_iff.1 e).1
  --> e : ¬(bxAt k 1 = 0 ∨ …)  ⊢ (long)
  rw [if_neg e, den3_add, den3_mm, show ∀ y u, den3 (cut y 0 u) = proj u * den3 y by intros; ext; simp [proj, den3], h.both]
  --> ⊢ den2 (keep (fuse (span (spanLo (supp w 0)) (spanLo (supp w 0) + 1)) 1 1) 38505) * den3 (bxBoth k c (join (keep (fuse (span (spanLo (supp w 0)) (spanLo (supp w 0) + 1)) 1 1) 38505) w) x a b) + proj (span (spanLo (supp w 0) + 1) 65535) * (den3 w * kr (den3 x) (den3 x) * …) = den3 w * kr (den3 x) (den3 x) * kroneckerMap (fun x1 x2 => x1 * x2) (symT (den3 a))ᵀ (symT (den3 b))ᵀ
  obtain ⟨h, sym⟩ := h
  --> h : Par (den3 w)
  --> sym : c ≠ 1 → tau c * flp (den3 w * kr (den3 x) (den3 x)) = den3 w * kr (den3 x) (den3 x)
  simp only [not_or, not_not, Nat.add_eq_zero_iff] at e
  --> e : ¬bxAt k 1 = 0 ∧ ¬c = 2 ∧ ((spin (spanLo (supp w 0)) = 0 ∧ parity (spanLo (supp w 0)) = 0) ∧ fuseL (spanLo (supp w 0)) = 0) ∧ fuseR (spanLo (supp w 0)) = 0
  have lo (o : Ix) (s : Ix × Ix) : den3 w o s = 0 ∨ spanLo (supp w 0) ≤ o.id ∧ o.id < 65535 :=
    or_iff_not_imp_left.2 fun h => ⟨(den_supp h).1.1, (den_supp h).1.lt⟩
  generalize spanLo _ = n at e lo
  --> n : ℕ;  e : ¬bxAt k 1 = 0 ∧ ¬c = 2 ∧ ((spin n = 0 ∧ parity n = 0) ∧ fuseL n = 0) ∧ fuseR n = 0
  --> lo : ∀ (o : Ix) (s : Ix × Ix), den3 w o s = 0 ∨ n ≤ o.id ∧ o.id < 65535
  --> ⊢ den2 (keep (fuse (span n (n + 1)) 1 1) 38505) * den3 (bxBoth k c (join (keep (fuse (span n (n + 1)) 1 1) 38505) w) x a b) + proj (span (n + 1) 65535) * … = …
  have B {y : ℕ} (k : ℕ) (A : Matrix Ix Ix ℝ) (hy : den3 y = A * den3 w) (p : ∀ o I, sgn o ≠ sgn I → A o I = 0) :
      den3 (bxBoth k c y x a b) = A * den3 w * kr (den3 x) (den3 x) * (symT (den3 a))ᵀ ⊗ₖ (symT (den3 b))ᵀ := by
    rw [Ready.both _ _ _ ⟨?_, ?_⟩] <;> rw [hy]
    --> ⊢ Par (A * den3 w)
    · refine fun o s => (sum_congr rfl fun I _ => ?_).trans (Finset.mul_sum ..).symm
      --> o : Ix;  s : Ix × Ix;  I : Ix;  x✝ : I ∈ univ
      --> ⊢ (fun j => A o j) I * (fun j => den3 w j s.swap) I = sgn o * ((fun j => A o j) I * (fun j => den3 w j s) I)
      by_cases q : sgn o = sgn I; simp only [h I s, q]; ring; /-> q : ¬sgn o = sgn I -/ simp [p _ _ q]
    --> ⊢ c ≠ 1 → tau c * flp (A * den3 w * kr (den3 x) (den3 x)) = A * den3 w * kr (den3 x) (den3 x)
    · simp only [tau, if_neg e.2.1, Matrix.one_mul] at sym ⊢
      --> sym : c ≠ 1 → flp (den3 w * kr (den3 x) (den3 x)) = den3 w * kr (den3 x) (den3 x)
      --> ⊢ c ≠ 1 → flp (A * den3 w * kr (den3 x) (den3 x)) = A * den3 w * kr (den3 x) (den3 x)
      exact fun c => by rw [Matrix.mul_assoc, flp_mul, sym c]
  have E (o I : Ix) : den2 (keep (fuse (span n (n + 1)) 1 1) 0x9669) o I = if I = i0 then if o.id = n ∧ n < 65535 then 1 else 0 else 0 := by
    refine (den_even ..).trans ((congrArg _ (den3_fuse ..)).trans ?_)
    --> ⊢ ((1 + sgn (o, i0).1 * sgn (o, i0).2 * sgn (I, i0).1 * sgn (I, i0).2) / 2 * if InSpan (span n (n + 1)) o.id ∧ InSpan 1 I.id ∧ InSpan 1 i0.id ∧ fuseL o.id = I.id ∧ fuseR o.id = i0.id then √(2 * ↑(spin o.id) + 1) * cg (spin I.id) (spin i0.id) (spin o.id) I.m i0.m o.m else 0) = …
    have := o.m_lt
    --> this : o.m < 2 * spin o.id + 1
    simp only [show InSpan (span n (n + 1)) o.id ↔ o.id = n ∧ n < 65535 by rw [inSpan_span]; omega, inSpan_one, Ix.id_eq_zero]
    --> ⊢ ((1 + sgn o * sgn i0 * sgn I * sgn i0) / 2 * if (o.id = n ∧ n < 65535) ∧ I = i0 ∧ True ∧ … then … else 0) = …
    by_cases p : o.id = n ∧ n < 65535; swap; simp only [p]; /-> p : ¬(o.id = n ∧ n < 65535)  ⊢ (… * if False ∧ … then … else 0) = if I = i0 then if False then 1 else 0 else 0 -/ simp
    --> p : o.id = n ∧ n < 65535
    by_cases q : I = i0 <;> simp [p, q, e, sgn] at this ⊢; /-> q : I = i0;  this : o.m = 0  ⊢ cg 0 0 0 0 0 o.m = 1 -/ simp [this, cg_dummy]
  generalize keep _ _ = F at E
  --> F : ℕ;  E : ∀ (o I : Ix), den2 F o I = if I = i0 then if o.id = n ∧ n < 65535 then 1 else 0 else 0
  --> ⊢ den2 F * den3 (bxBoth k c (join F w) x a b) + … = …
  rw [B _ (den2 F)ᵀ (by rw [den3, den_join]; /-> ⊢ (of fun a s => ((den3 F)ᵀ * den3 w) (a, i0) s) = (den2 F)ᵀ * den3 w -/ rfl)]
  --> ⊢ den2 F * ((den2 F)ᵀ * den3 w * kr (den3 x) (den3 x) * …) + proj (span (n + 1) 65535) * (den3 w * kr (den3 x) (den3 x) * …) = den3 w * kr (den3 x) (den3 x) * kroneckerMap (fun x1 x2 => x1 * x2) (symT (den3 a))ᵀ (symT (den3 b))ᵀ
  · simp only [← Matrix.mul_assoc, ← Matrix.add_mul]; congr 2; ext o s
    --> o : Ix;  s : Ix × Ix  ⊢ ((den2 F * (den2 F)ᵀ + proj (span (n + 1) 65535)) * den3 w) o s = den3 w o s
    have (I : Ix) (p : o.id = n) (q : I.id = n) : I = o := by have := o.m_lt; have := I.m_lt; /-> this✝ : o.m < 2 * spin o.id + 1;  this : I.m < 2 * spin I.id + 1 -/ ext <;> grind
    rw [mul_apply, Fintype.sum_eq_single o] <;> simp [mul_apply, E, proj, inSpan_span, diagonal_apply] <;> have := lo o s <;> clear B E sym lo <;> grind
  --> ⊢ ∀ (o I : Ix), sgn o ≠ sgn I → (den2 F)ᵀ o I = 0
  · intro o I; contrapose; /-> o I : Ix  ⊢ ¬(den2 F)ᵀ o I = 0 → sgn o = sgn I -/ simp +contextual [E, sgn, e]

theorem den3_bxJoin {y z : ℕ} (g : ℕ) {T : T3 Ix} (h : den3 y = T) (e : den3 z = T) : den3 (bxJoin k g y z) = T :=
  ext fun o s => (den_bxJoin ..).trans (ite_eq_iff'.2 ⟨fun _ => congr($h o s), fun _ => congr($e o s)⟩)

theorem den3_bxRows {c w x : ℕ} (h : Par (den3 w)) (sym : c ≠ 1 → tau c * flp (den3 w * kr (den3 x) (den3 x)) = den3 w * kr (den3 x) (den3 x)) :
    den3 (bxRows k c w x a b) = den3 w * kr (den3 x) (den3 x) * (symT (den3 a))ᵀ ⊗ₖ (symT (den3 b))ᵀ := by
  induction k using Nat.strong_induction_on generalizing x a b with | _ k ih
  --> ih : ∀ m < k, ∀ (a b : ℕ) {x : ℕ}, (c ≠ 1 → tau c * flp (den3 w * kr (den3 x) (den3 x)) = den3 w * kr (den3 x) (den3 x)) → den3 (bxRows m c w x a b) = den3 w * kr (den3 x) (den3 x) * kroneckerMap (fun x1 x2 => x1 * x2) (symT (den3 a))ᵀ (symT (den3 b))ᵀ
  rw [bxRows]; split
  --> h✝ : k = 0 ∨ bxAt k 0 < 3  ⊢ den3 (bxLeaf k c w x a b) = …
  · exact Ready.leaf _ _ _ ⟨h, sym⟩
  --> h✝ : ¬(k = 0 ∨ bxAt k 0 < 3)
  --> ⊢ den3 (if bxAt k 0 = 3 then bxFlip c (bxRows (k - 1 - bxAt k 2) c w (bxBack c x) b a) else bxJoin k (bxAt k 0) (bxRows (k - 1 - bxAt k 2) c w x a b) (bxRows (k - 1 - bxAt k 3) c w x a b)) = …
  replace ih (n : ℕ) := @ih (k - 1 - n) (by omega)
  --> ih : ∀ (n a b : ℕ) {x : ℕ}, … → den3 (bxRows (k - 1 - n) c w x a b) = …
  split
  --> h✝ : bxAt k 0 = 3  ⊢ den3 (bxFlip c …) = …
  · rw [Ready.flip ⟨h, sym⟩ (ih _ _ _ fun e => by rw [bxBack, if_neg e, sym e])]
    --> ⊢ den3 w * kr (den3 x) (den3 x) * (kroneckerMap (fun x1 x2 => x1 * x2) (symT (den3 b))ᵀ (symT (den3 a))ᵀ).submatrix Prod.swap Prod.swap = …
    exact congrArg _ (ext fun _ _ => mul_comm ..)
  --> h✝ : ¬bxAt k 0 = 3  ⊢ den3 (bxJoin k (bxAt k 0) … …) = …
  · exact den3_bxJoin _ _ (ih _ _ _ sym) (ih _ _ _ sym)

theorem den3_bxStep {c w : ℕ} (f g : ℕ) (h : Par (den3 w))
    (sym : c ≠ 1 → treeSub f = treeSub g → tau c * flp (den3 w * kr (den3 x) (den3 x)) = den3 w * kr (den3 x) (den3 x)) :
    den3 (bxStep c w x f g) = den3 w * kr (den3 x) (den3 x) * (symT (den3 (treeNode f)))ᵀ ⊗ₖ (symT (den3 (treeNode g)))ᵀ := by
  rw [bxStep, bxSeal, den3_bxTag, den3_bxRows] <;> simp only [den3_bxTag, h]
  --> ⊢ (if treeSub f = treeSub g then c else 1) ≠ 1 → tau (if treeSub f = treeSub g then c else 1) * flp (den3 w * kr (den3 x) (den3 x)) = den3 w * kr (den3 x) (den3 x)
  split
  --> h✝ : treeSub f = treeSub g
  --> ⊢ c ≠ 1 → tau c * flp (den3 w * kr (den3 x) (den3 x)) = den3 w * kr (den3 x) (den3 x)
  next e => exact (sym · e)
  --> h✝ : ¬treeSub f = treeSub g
  --> ⊢ 1 ≠ 1 → tau 1 * flp (den3 w * kr (den3 x) (den3 x)) = den3 w * kr (den3 x) (den3 x)
  simp

def tri (l o f g : ℕ) : T3 Ix := (treeAt l o)ᵀ * pmul (treeAt l f) (treeAt l g)

theorem tri_swap (l : ℕ) : tri l w a b o (I, J) = tri l a w b I (o, J) ∧ tri l w a b o (I, J) = tri l w b a o (J, I) := by
  constructor <;> exact sum_congr rfl fun _ _ => by simp only [pmul, of_apply, transpose_apply]; ring

theorem tri_succ (l : ℕ) : tri (l + 1) w a b = symT (den3 (treeNode w)) * kr (tri l (treeSub w) (treeSub a) (treeSub b))
    (tri l (treeSub w) (treeSub a) (treeSub b)) * (symT (den3 (treeNode a)))ᵀ ⊗ₖ (symT (den3 (treeNode b)))ᵀ := by
  have p (F G : Matrix (Om l) Ix ℝ) (A B : T3 Ix) : pmul (dbl F * Aᵀ) (dbl G * Bᵀ) = (by exact kr (pmul F G) (pmul F G) : Matrix (Om (l + 1)) _ ℝ) * Aᵀ ⊗ₖ Bᵀ := by
    rw [pmul_mul]; congr 1; ext ξ s; change _ = pmul F G ξ.1 _ * pmul F G ξ.2 _
    --> ξ : Om (l + 1);  s : (Ix × Ix) × Ix × Ix
    --> ⊢ pmul (dbl F) (dbl G) ξ s = pmul F G ξ.1 (s.1.1, s.2.1) * pmul F G ξ.2 (s.1.2, s.2.2)
    simp only [pmul, of_apply, show Fintype.card (Om (l + 1)) = _ from Fintype.card_prod (Om l) (Om l), Nat.cast_mul, Real.sqrt_mul (Nat.cast_nonneg _), dbl]; /-> ⊢ √↑(Fintype.card (Om l)) * √↑(Fintype.card (Om l)) * (F ξ.1 s.1.1 * F ξ.2 s.1.2 * (G ξ.1 s.2.1 * G ξ.2 s.2.2)) = √↑(Fintype.card (Om l)) * (F ξ.1 s.1.1 * G ξ.1 s.2.1) * (√↑(Fintype.card (Om l)) * (F ξ.2 s.1.2 * G ξ.2 s.2.2)) -/ ring
  --> p : ∀ (F G : Matrix (Om l) Ix ℝ) (A B : T3 Ix), pmul (dbl F * Aᵀ) (dbl G * Bᵀ) = kr (pmul F G) (pmul F G) * kroneckerMap (fun x1 x2 => x1 * x2) Aᵀ Bᵀ
  simp only [tri, treeAt, p, kr_mul, transpose_mul, transpose_transpose, ← Matrix.mul_assoc]; exact (Matrix.mul_assoc ..).symm

def Sorted (l y o f g : ℕ) : Prop := den3 y = tri l (bxLow o f g) (bxMed o f g) (bxHigh o f g)

theorem Sorted.swap {l y o f g : ℕ} (h : Sorted l y o f g) : Sorted l y f o g ∧ Sorted l y o g f := by
  constructor <;> refine h.trans ?_ <;> simp only [bxLow, bxMed, bxHigh] <;> congr 1 <;> omega

theorem Sorted.unsort {l y o f g : ℕ} (h : Sorted l y o f g) : den3 (bxUnsort y o f g) = tri l o f g := by
  have p {y o f g : ℕ} (h : den3 y = tri l f o g) : den3 (swap01 y) = tri l o f g := by ext a ⟨b, c⟩; /-> a b c : Ix  ⊢ den3 (swap01 y) a (b, c) = tri l o f g a (b, c) -/ rw [den3_swap01, h, (tri_swap ..).1]
  have q {y o f g : ℕ} (h : den3 y = tri l o g f) : den3 (swap12 y) = tri l o f g := by ext a ⟨b, c⟩; /-> a b c : Ix  ⊢ den3 (swap12 y) a (b, c) = tri l o f g a (b, c) -/ rw [den3_swap12, h, (tri_swap ..).2]
  rw [Sorted, bxLow, bxMed, bxHigh] at h
  --> h : den3 y = tri l (min o (min f g)) (min (max o (min f g)) (max f g)) (max o (max f g))
  rw [bxUnsort]; /-> ⊢ den3 (if g < f then swap12 (if min f g < o then swap01 (if max f g < o then swap12 y else y) else if max f g < o then swap12 y else y) else if min f g < o then swap01 (if max f g < o then swap12 y else y) else if max f g < o then swap12 y else y) = tri l o f g -/ split_ifs <;> (repeat first | apply p | apply q) <;> rw [h] <;> congr 1 <;> omega

theorem Sorted.mix {l y o f g : ℕ} (h : Sorted l y (treeSub o) (treeSub f) (treeSub g)) : den3 (bxMix k y o f g) = tri (l + 1) o f g := by
  induction k using Nat.strong_induction_on generalizing o f g with | _ k ih
  --> ih : ∀ m < k, ∀ {o f g : ℕ}, Sorted l y (treeSub o) (treeSub f) (treeSub g) → den3 (bxMix m y o f g) = tri (l + 1) o f g
  rw [bxMix]; split
  --> h✝ : k = 0 ∨ bxAt k 0 < 4
  --> ⊢ den3 (bxRows k (if treeSub f = treeSub g then 0 else 1) (bxSym (bxTag k (treeNode o))) (bxUnsort y (treeSub o) (treeSub f) (treeSub g)) (bxTag k (treeNode f)) (bxTag k (treeNode g))) = tri (l + 1) o f g
  · rw [den3_bxRows] <;> simp only [den3_bxSym, den3_bxTag, par_symT, h.unsort, tri_succ]
    --> ⊢ … ≠ 1 → tau (if treeSub f = treeSub g then 0 else 1) * flp (symT (den3 (treeNode o)) * kr (tri l (treeSub o) (treeSub f) (treeSub g)) (tri l (treeSub o) (treeSub f) (treeSub g))) = symT (den3 (treeNode o)) * kr (tri l (treeSub o) (treeSub f) (treeSub g)) (tri l (treeSub o) (treeSub f) (treeSub g))
    split <;> simp [tau, flp_mul, flp_kr, *, -ih, show ∀ a b, flp (tri l a b b) = tri l a b b from fun _ _ => ext fun _ _ => (tri_swap ..).2]
  --> h✝ : ¬(k = 0 ∨ bxAt k 0 < 4)
  --> ⊢ den3 (if bxAt k 0 = 8 then swap01 (bxMix (k - 1 - bxAt k 2) y f o g) else if bxAt k 0 = 9 then swap12 (bxMix (k - 1 - bxAt k 2) y o g f) else bxJoin k (bxAt k 0) (bxMix (k - 1 - bxAt k 2) y o f g) (bxMix (k - 1 - bxAt k 3) y o f g)) = tri (l + 1) o f g
  replace ih (n : ℕ) := @ih (k - 1 - n) (by omega)
  --> ih : ∀ (n : ℕ) {o f g : ℕ}, … → den3 (bxMix (k - 1 - n) y o f g) = tri (l + 1) o f g
  split_ifs
  --> h✝ : bxAt k 0 = 8  ⊢ den3 (swap01 (bxMix (k - 1 - bxAt k 2) y f o g)) = tri (l + 1) o f g
  · ext a ⟨b, c⟩; /-> a b c : Ix  ⊢ den3 (swap01 (bxMix (k - 1 - bxAt k 2) y f o g)) a (b, c) = tri (l + 1) o f g a (b, c) -/ rw [den3_swap01, ih _ h.swap.1, (tri_swap ..).1]
  --> h✝¹ : ¬bxAt k 0 = 8;  h✝ : bxAt k 0 = 9
  --> ⊢ den3 (swap12 (bxMix (k - 1 - bxAt k 2) y o g f)) = tri (l + 1) o f g
  · ext a ⟨b, c⟩; /-> a b c : Ix  ⊢ den3 (swap12 (bxMix (k - 1 - bxAt k 2) y o g f)) a (b, c) = tri (l + 1) o f g a (b, c) -/ rw [den3_swap12, ih _ h.swap.2, (tri_swap ..).2]
  --> h✝¹ : ¬bxAt k 0 = 8;  h✝ : ¬bxAt k 0 = 9
  --> ⊢ den3 (bxJoin k (bxAt k 0) (bxMix (k - 1 - bxAt k 2) y o f g) (bxMix (k - 1 - bxAt k 3) y o f g)) = tri (l + 1) o f g
  · exact den3_bxJoin _ _ (ih _ h) (ih _ h)

theorem sorted_bxSorted (base : den3 bxCube = tri 0 0 0 0) (l o f g : ℕ) : Sorted l (bxSorted l o f g) o f g := by
  induction l generalizing o f g with
  --> ⊢ Sorted 0 (bxSorted 0 o f g) o f g
  | zero => rw [bxSorted, if_pos rfl]; /-> ⊢ Sorted 0 bxCube o f g -/ exact base
  | succ l ih =>
    --> ih : ∀ (o f g : ℕ), Sorted l (bxSorted l o f g) o f g
    --> ⊢ Sorted (l + 1) (bxSorted (l + 1) o f g) o f g
    rw [bxSorted, if_neg l.succ_ne_zero, Sorted, bxTriStep, bxSeal, den3_bxTag, Nat.add_sub_cancel]
    exact Sorted.mix _ ((den3_bxTag ..).trans (ih ..))

end
end Kag.Box

end

section -- Box.Base



/-! A single step, and tensor powers. -/
namespace Kag.Box
open Finset Matrix Kronecker Numerics Phys
set_option maxHeartbeats 200000
noncomputable section

def vec : Matrix Ix (Fin 4) ℝ := of fun i => if i.id = 0 then ![1, 0, 0, 0] else if i.id = 1 then
  (if i.m = 0 then ![0, 1, 0, 0] else if i.m = 1 then ![0, 0, 1, 0] else ![0, 0, 0, 1]) else 0

theorem ix_cases (i : Ix) : i.id = 0 ∧ i.m = 0 ∨ i.id = 1 ∧ i.m = 0 ∨ i.id = 1 ∧ i.m = 1 ∨ i.id = 1 ∧ i.m = 2 ∨
    i.id ≠ 0 ∧ i.id ≠ 1 ∧ 0 ≠ i.id ∧ 1 ≠ i.id := by
  have := i.m_lt
  --> this : i.m < 2 * spin i.id + 1
  by_cases h : i.id < 2
  --> h : i.id < 2
  · rw [spin, if_pos h] at this; /-> this : i.m < 2 * i.id + 1 -/ omega
  --> h : ¬i.id < 2
  · omega

theorem coord_eq (q : Quaternion ℝ) (i : Ix) : coord q i = vec i ⬝ᵥ quat q := by
  simp only [coord, vec, dotProduct, of_apply]; /-> ⊢ (if i.id = 0 then q.re else if i.id = 1 then if i.m = 0 then q.imI else if i.m = 1 then q.imJ else q.imK else 0) = ∑ i_1, (if i.id = 0 then ![1, 0, 0, 0] else if i.id = 1 then if i.m = 0 then ![0, 1, 0, 0] else if i.m = 1 then ![0, 0, 1, 0] else ![0, 0, 0, 1] else 0) i_1 * quat q i_1 -/ split_ifs <;> simp [quat, Fin.sum_univ_four]

theorem sum_vec (f : (Fin 4 → ℝ) → ℝ) (h : f 0 = 0) : ∑ i, f (vec i) = f ![1, 0, 0, 0] + (f ![0, 1, 0, 0] + f ![0, 0, 1, 0] + f ![0, 0, 0, 1]) := by
  refine (Ix.sum fun n m => f (if n = 0 then ![1, 0, 0, 0] else if n = 1 then
    (if m = 0 then ![0, 1, 0, 0] else if m = 1 then ![0, 0, 1, 0] else ![0, 0, 0, 1]) else 0)).trans ?_
  --> ⊢ ∑ n ∈ range nAll, ∑ m ∈ range (2 * spin n + 1), f (if n = 0 then ![1, 0, 0, 0] else if n = 1 then if m = 0 then ![0, 1, 0, 0] else if m = 1 then ![0, 0, 1, 0] else ![0, 0, 0, 1] else 0) = …
  rw [eventually_constant_sum (N := 2) (fun n hn => by simp [show n ≠ 0 ∧ n ≠ 1 by omega, h]) (by have := le_nAll; /-> this : 65536 ≤ nAll  ⊢ 2 ≤ nAll -/ omega)]
  --> ⊢ ∑ k ∈ range 2, ∑ m ∈ range (2 * spin k + 1), f (if k = 0 then ![1, 0, 0, 0] else if k = 1 then … else 0) = …
  simp [sum_range_succ]

def det3 (x y z : Fin 4 → ℝ) : ℝ := x 1 * (y 2 * z 3 - y 3 * z 2) + x 2 * (y 3 * z 1 - y 1 * z 3) + x 3 * (y 1 * z 2 - y 2 * z 1)

def form (a b c e : ℝ) (x y z : Fin 4 → ℝ) : ℝ := x 0 * y 0 * z 0 + a * vdot x y * z 0 + b * vdot x z * y 0 + c * vdot y z * x 0 - e * det3 x y z

def formT (a b c e : ℝ) : T3 Ix := of fun o s => form a b c e (vec o) (vec s.1) (vec s.2)

theorem den3_ident (u : ℕ) (a b c : Ix) : den3 (ident u) a (b, c) = proj u a b * vec c 0 := by
  by_cases h : c.id = 0
  --> h : c.id = 0
  · rw [Ix.id_eq_zero.1 h, ← den2_ident]; /-> ⊢ den3 (ident u) a (b, i0) = den2 (ident u) a b * vec i0 0 -/ simp [den3, den2, vec]
  --> h : ¬c.id = 0
  · simp [ident, cut2, cut4, den3, vec, h, ite_apply]

theorem den3_bxOne (a b c : Ix) : den3 bxOne a (b, c) = vec a 0 * vec b 0 * vec c 0 := by
  rw [bxOne, den3_ident]; congr 1
  --> ⊢ proj 1 a b = vec a 0 * vec b 0
  by_cases h : a = i0 <;> simp [proj, diagonal_apply, vec, ite_apply, Ix.id_eq_zero, h, eq_comm]

theorem den3_bxVec (a b c : Ix) : den3 bxVec a (b, c) = vdot (vec a) (vec b) * vec c 0 := by
  rw [bxVec, den3_ident]; congr 1
  --> ⊢ proj 65538 a b = vdot (vec a) (vec b)
  simp only [proj, diagonal_apply, Ix.ext_iff, show InSpan 65538 a.id ↔ a.id = 1 by rw [inSpan_iff]; omega, vdot, vec, of_apply]
  obtain h | h | h | h | h := ix_cases a <;> obtain h' | h' | h' | h' | h' := ix_cases b <;> simp [h, h']

theorem den3_bxEps (a b c : Ix) : den3 bxEps a (b, c) = -det3 (vec a) (vec b) (vec c) := by
  rw [bxEps, den3_scale, Matrix.smul_apply, den3_eps]
  --> ⊢ (cst 1 • if a.id = 1 ∧ b.id = 1 ∧ c.id = 1 then √3 * cg 1 1 1 a.m b.m c.m else 0) = -det3 (vec a) (vec b) (vec c)
  split
  --> h✝ : a.id = 1 ∧ b.id = 1 ∧ c.id = 1
  --> ⊢ cst 1 • (√3 * cg 1 1 1 a.m b.m c.m) = -det3 (vec a) (vec b) (vec c)
  next h =>
    --> h : a.id = 1 ∧ b.id = 1 ∧ c.id = 1
    have lt {i : Ix} (h : i.id = 1) : i.m < 3 := by simpa [h] using i.m_lt
    have v {i : Ix} (h : i.id = 1) : vec i 1 = (i.m - 1) * (i.m - 2) / 2 ∧ vec i 2 = i.m * (2 - i.m) ∧ vec i 3 = i.m * (i.m - 1) / 2 := by
      have := lt h
      --> this : i.m < 3
      simp only [vec, of_apply, h]; interval_cases i.m <;> simp <;> norm_num
    rw [cg_one (lt h.1) (lt h.2.1) (lt h.2.2), cst, if_pos rfl, show √6 = √2 * √3 by rw [← Real.sqrt_mul] <;> norm_num]
    --> ⊢ √2 • (√3 * (-((↑a.m - ↑b.m) * (↑b.m - ↑c.m) * (↑c.m - ↑a.m) / 2) / (√2 * √3))) = -det3 (vec a) (vec b) (vec c)
    simp only [det3, v h.1, v h.2.1, v h.2.2, smul_eq_mul]
    --> ⊢ √2 * … = -((↑a.m - 1) * (↑a.m - 2) / 2 * (↑b.m * (2 - ↑b.m) * (↑c.m * (↑c.m - 1) / 2) - ↑b.m * (↑b.m - 1) / 2 * (↑c.m * (2 - ↑c.m))) + ↑a.m * (2 - ↑a.m) * (↑b.m * (↑b.m - 1) / 2 * ((↑c.m - 1) * (↑c.m - 2) / 2) - (↑b.m - 1) * (↑b.m - 2) / 2 * (↑c.m * (↑c.m - 1) / 2)) + ↑a.m * (↑a.m - 1) / 2 * ((↑b.m - 1) * (↑b.m - 2) / 2 * (↑c.m * (2 - ↑c.m)) - ↑b.m * (2 - ↑b.m) * ((↑c.m - 1) * (↑c.m - 2) / 2)))
    field_simp; /-> ⊢ -(… * 2) = -(↑b.m * ↑c.m * (↑a.m - 1) * (↑a.m - 2) * ((2 - ↑b.m) * (↑c.m - 1) - (↑b.m - 1) * (2 - ↑c.m)) + ↑a.m * (↑c.m - 1) * (↑b.m - 1) * (2 - ↑a.m) * (↑b.m * (↑c.m - 2) - ↑c.m * (↑b.m - 2)) + ↑a.m * (↑a.m - 1) * (↑c.m * (↑b.m - 1) * (2 - ↑c.m) * (↑b.m - 2) - ↑b.m * (2 - ↑b.m) * (↑c.m - 1) * (↑c.m - 2))) -/ ring
  --> h✝ : ¬(a.id = 1 ∧ b.id = 1 ∧ c.id = 1)  ⊢ cst 1 • 0 = -det3 (vec a) (vec b) (vec c)
  next h =>
    --> h : ¬(a.id = 1 ∧ b.id = 1 ∧ c.id = 1)
    obtain h | h | h : a.id ≠ 1 ∨ b.id ≠ 1 ∨ c.id ≠ 1 := by omega
    all_goals simp [det3, vec, h, ite_apply]

theorem den3_bxQuat {x y z t : ℕ} (a b c e : ℝ)
    (h : den3 x = a • den3 bxVec ∧ den3 y = b • den3 bxVec ∧ den3 z = c • den3 bxVec ∧ den3 t = e • den3 bxEps) :
    den3 (bxQuat x y z t) = formT a b c e := by
  ext o ⟨i, j⟩
  --> o i j : Ix  ⊢ den3 (bxQuat x y z t) o (i, j) = formT a b c e o (i, j)
  simp [bxQuat, h, den3_bxOne, den3_bxVec, den3_bxEps, formT, form, vdot]; ring

theorem den_bxTimes (n x : ℕ) : den (bxTimes n x) = (n : ℝ) • den x := by
  induction n <;> rw [bxTimes] <;> simp [*, add_smul, add_comm]
theorem den3_bxTimes (n x : ℕ) : den3 (bxTimes n x) = (n : ℝ) • den3 x := by rw [den3, den_bxTimes]; /-> ⊢ (of fun a s => (↑n • den x) (a, i0) s) = ↑n • den3 x -/ rfl

theorem cst_gamma : cst 2 = gamma nLev 0 ∧ cst 3 = gamma nLev 1 := by
  have (x : ℝ) : Real.tanh x = (Real.exp (2 * x) - 1) / (Real.exp (2 * x) + 1) := by
    rw [Real.tanh_eq, Real.exp_neg, two_mul, Real.exp_add]; /-> ⊢ (Real.exp x - (Real.exp x)⁻¹) / (Real.exp x + (Real.exp x)⁻¹) = (Real.exp x * Real.exp x - 1) / (Real.exp x * Real.exp x + 1) -/ field_simp
  simp [cst, cstGamma, gamma, coupling, this]

theorem den3_bxHol (v w : ℕ) : den3 (bxHol v w) = formT (v * cst 2) (w * cst 3) (-(v * cst 2 * (w * cst 3))) (v * cst 2 * (w * cst 3)) := by
  rw [bxHol]; apply den3_bxQuat
  --> ⊢ den3 (bxGam 0 v bxVec) = (↑v * cst 2) • den3 bxVec ∧ den3 (bxGam 1 w bxVec) = (↑w * cst 3) • den3 bxVec ∧ den3 (Numerics.neg (bxGam 1 w (bxGam 0 v bxVec))) = -(↑v * cst 2 * (↑w * cst 3)) • den3 bxVec ∧ den3 (bxGam 1 w (bxGam 0 v bxEps)) = (↑v * cst 2 * (↑w * cst 3)) • den3 bxEps
  simp only [bxGam, den3_neg, den3_bxTimes, den3_scale]; /-> ⊢ ↑v • cst (2 + 0) • den3 bxVec = (↑v * cst 2) • den3 bxVec ∧ ↑w • cst (2 + 1) • den3 bxVec = (↑w * cst 3) • den3 bxVec ∧ -(↑w • cst (2 + 1) • ↑v • cst (2 + 0) • den3 bxVec) = … ∧ ↑w • cst (2 + 1) • ↑v • cst (2 + 0) • den3 bxEps = … -/ and_intros <;> module
theorem den3_bxCube : den3 bxCube = formT 1 1 1 0 := by rw [bxCube]; apply den3_bxQuat; /-> ⊢ den3 bxVec = 1 • den3 bxVec ∧ den3 bxVec = 1 • den3 bxVec ∧ den3 bxVec = 1 • den3 bxVec ∧ den3 0 = 0 • den3 bxEps -/ simp
theorem den3_bxMul : den3 bxMul = formT 1 (-1) 1 1 := by rw [bxMul]; apply den3_bxQuat; /-> ⊢ den3 bxVec = 1 • den3 bxVec ∧ den3 (Numerics.neg bxVec) = -1 • den3 bxVec ∧ den3 bxVec = 1 • den3 bxVec ∧ den3 bxEps = 1 • den3 bxEps -/ simp

theorem coord_mul (p q : Quaternion ℝ) (o : Ix) : coord (p * star q) o = ∑ s, den3 bxMul o s * (coord p s.1 * coord q s.2) := by
  simp only [coord_eq, den3_bxMul, formT, of_apply, Fintype.sum_prod_type, quat_mul, quat_star]
  let f (y z : Fin 4 → ℝ) := form 1 (-1) 1 1 (vec o) y z * (y ⬝ᵥ quat p * z ⬝ᵥ quat q)
  rw [sum_vec (fun y => ∑ j, f y (vec j)) (by simp [f])]
  simp only [fun y => sum_vec (f y) (by simp [f])]
  simp only [f, form, vdot, det3, dotProduct, Fin.sum_univ_four, Matrix.cons_val]; ring

theorem proj_vec : proj 2 * vec = vec := by
  ext i k
  --> i : Ix;  k : Fin 4  ⊢ (proj 2 * vec) i k = vec i k
  simp only [proj, diagonal_mul, inSpan_iff, vec, of_apply]
  --> ⊢ (if 2 / 65536 ≤ i.id ∧ i.id < 2 % 65536 then 1 else 0) * (if i.id = 0 then ![1, 0, 0, 0] else if i.id = 1 then if i.m = 0 then ![0, 1, 0, 0] else if i.m = 1 then ![0, 0, 1, 0] else ![0, 0, 0, 1] else 0) k = (if i.id = 0 then ![1, 0, 0, 0] else if i.id = 1 then if i.m = 0 then ![0, 1, 0, 0] else if i.m = 1 then ![0, 0, 1, 0] else ![0, 0, 0, 1] else 0) k
  split; simp; /-> h✝ : ¬(2 / 65536 ≤ i.id ∧ i.id < 2 % 65536)  ⊢ 0 * (if i.id = 0 then ![1, 0, 0, 0] else if i.id = 1 then if i.m = 0 then ![0, 1, 0, 0] else if i.m = 1 then ![0, 0, 1, 0] else ![0, 0, 0, 1] else 0) k = (if i.id = 0 then ![1, 0, 0, 0] else if i.id = 1 then if i.m = 0 then ![0, 1, 0, 0] else if i.m = 1 then ![0, 0, 1, 0] else ![0, 0, 0, 1] else 0) k -/ simp [show i.id ≠ 0 ∧ i.id ≠ 1 by omega]

def Bm (γ : ℝ) : Matrix (Om 0) (Fin 4) ℝ := (√12)⁻¹ • of fun ξ => quat (kick γ ξ)

theorem twelve : (√12)⁻¹ * (√12)⁻¹ = 12⁻¹ := by simp [← mul_inv]

theorem treeAt_zero (t : ℕ) : treeAt 0 t = Bm 1 * vecᵀ := by
  rw [Bm, Matrix.smul_mul]; ext; simp only [treeAt, of_apply, coord_eq, div_eq_inv_mul, dotProduct_comm (vec _)]; /-> i✝ : Om 0;  j✝ : Ix  ⊢ (√12)⁻¹ * quat (kick 1 i✝) ⬝ᵥ vec j✝ = ((√12)⁻¹ • ((of fun ξ => quat (kick 1 ξ)) * vecᵀ)) i✝ j✝ -/ rfl

theorem treeAt_aff (t : ℕ) (ξ : Om 0) (i : Ix) : treeAt 0 t ξ i = (√12)⁻¹ * aff (vec i) ξ := by
  simp [treeAt, coord_eq, div_eq_inv_mul, aff, quat_kick, dotProduct, Fin.sum_univ_four]

theorem Bm_gram (a b : ℝ) : (Bm a)ᵀ * Bm b = diagonal ![1, a * b, a * b, a * b] := by
  have (a : ℝ) (ξ : Om 0) (k : Fin 4) : quat (kick a ξ) k = aff (Pi.single k (![1, a, a, a] k)) ξ := by fin_cases k <;> simp [quat_kick, aff]
  simp only [Bm, transpose_smul, Matrix.smul_mul, Matrix.mul_smul, smul_smul, twelve]
  --> ⊢ 12⁻¹ • ((of fun ξ => quat (kick a ξ))ᵀ * of fun ξ => quat (kick b ξ)) = diagonal ![1, a * b, a * b, a * b]
  ext i j
  --> i j : Fin 4  ⊢ (12⁻¹ • …) i j = diagonal ![1, a * b, a * b, a * b] i j
  simp only [Matrix.smul_apply, mul_apply, transpose_apply, of_apply, this, sum_aff2, vdot]
  --> ⊢ 12⁻¹ • (12 * (Pi.single i (![1, a, a, a] i) 0 * Pi.single j (![1, b, b, b] j) 0 + (Pi.single i (![1, a, a, a] i) 1 * Pi.single j (![1, b, b, b] j) 1 + Pi.single i (![1, a, a, a] i) 2 * Pi.single j (![1, b, b, b] j) 2 + Pi.single i (![1, a, a, a] i) 3 * Pi.single j (![1, b, b, b] j) 3))) = …
  fin_cases i <;> fin_cases j <;> simp

theorem Bm_mul (a b c : ℝ) : Bm a * (Bm b)ᵀ * Bm c = Bm (a * b * c) := by
  rw [Matrix.mul_assoc, Bm_gram]; ext ξ k
  --> ξ : Om 0;  k : Fin 4  ⊢ (Bm a * diagonal ![1, b * c, b * c, b * c]) ξ k = Bm (a * b * c) ξ k
  fin_cases k <;> simp [Bm, quat_kick] <;> ring

theorem Bm_mulT (a b : ℝ) : Bm a * (Bm b)ᵀ = P0 + (a * b) • P1 := by
  simp only [Bm, transpose_smul, Matrix.smul_mul, Matrix.mul_smul, smul_smul, twelve]
  --> ⊢ 12⁻¹ • ((of fun ξ => quat (kick a ξ)) * (of fun ξ => quat (kick b ξ))ᵀ) = P0 + (a * b) • P1
  ext; simp [mul_apply, quat_kick, P0, P1, Fin.sum_univ_four, Fin.sum_univ_three]; /-> i✝ j✝ : Om 0  ⊢ 12⁻¹ * (1 + a * ico i✝ 0 * (b * ico j✝ 0) + a * ico i✝ 1 * (b * ico j✝ 1) + a * ico i✝ 2 * (b * ico j✝ 2)) = 12⁻¹ + a * b * ((ico i✝ 0 * ico j✝ 0 + ico i✝ 1 * ico j✝ 1 + ico i✝ 2 * ico j✝ 2) / 12) -/ ring

theorem mehler_Bm (w γ : ℝ) : mehler w 0 * Bm γ = Bm (w * γ) := by
  have : mehler w 0 = 1 + Bm w * (Bm 1)ᵀ - Bm 1 * (Bm 1)ᵀ := by simp only [mehler, tpow, Bm_mulT]; /-> ⊢ 1 + (w - 1) • P1 = 1 + (P0 + (w * 1) • P1) - (P0 + (1 * 1) • P1) -/ module
  simp [this, Matrix.sub_mul, Matrix.add_mul, Bm_mul]

variable {l : ℕ}

theorem twin_mul (A B C D : Matrix (Om l) (Om l) ℝ) : twin A B * twin C D = twin (A * C) (B * D) := (mul_kronecker_mul ..).symm
theorem twin_transpose (A B : Matrix (Om l) (Om l) ℝ) : (twin A B)ᵀ = twin Aᵀ Bᵀ := rfl

theorem tpow_mul (A B : Matrix (Om 0) (Om 0) ℝ) (l : ℕ) : tpow A l * tpow B l = tpow (A * B) l := by induction l <;> simp [tpow, twin_mul, *]
theorem tpow_transpose (A : Matrix (Om 0) (Om 0) ℝ) (l : ℕ) : (tpow A l)ᵀ = tpow Aᵀ l := by induction l <;> simp [tpow, twin_transpose, *]

theorem mehler_transpose (w : ℝ) (l : ℕ) : (mehler w l)ᵀ = mehler w l := by
  simp [mehler, tpow_transpose, show P1ᵀ = P1 by ext; /-> i✝ j✝ : Om 0  ⊢ P1ᵀ i✝ j✝ = P1 i✝ j✝ -/ simp [P1, mul_comm]]

theorem mehler_one (l : ℕ) : mehler 1 l = 1 := by
  rw [mehler, sub_self, zero_smul, add_zero]
  --> ⊢ tpow 1 l = 1
  induction l with
  --> ⊢ tpow 1 0 = 1
  | zero => rfl
  --> ih : tpow 1 l = 1  ⊢ tpow 1 (l + 1) = 1
  | succ l ih => rw [tpow, ih]; /-> ⊢ twin 1 1 = 1 -/ exact one_kronecker_one.trans (congrArg (@diagonal _ ℝ · _ fun _ => 1) (Subsingleton.elim _ _))

theorem mehler_mul (v w : ℝ) (l : ℕ) : mehler v l * mehler w l = mehler (v * w) l := by
  have : mehler w 0 = 1 + Bm w * (Bm 1)ᵀ - Bm 1 * (Bm 1)ᵀ := by simp only [mehler, tpow, Bm_mulT]; module
  refine (tpow_mul (mehler v 0) (mehler w 0) l).trans (congrArg (tpow · l) ?_)
  --> ⊢ mehler v 0 * mehler w 0 = 1 + (v * w - 1) • P1
  simp only [this, mul_sub, mul_add, ← Matrix.mul_assoc, mehler_Bm, mul_one]
  --> ⊢ mehler v 0 + Bm (v * w) * (Bm 1)ᵀ - Bm v * (Bm 1)ᵀ = 1 + (v * w - 1) • P1
  simp only [mehler, tpow, Bm_mulT]; /-> ⊢ 1 + (v - 1) • P1 + (P0 + (v * w * 1) • P1) - (P0 + (v * 1) • P1) = 1 + (v * w - 1) • P1 -/ module

theorem mehler_sq {ι : Type} (w l : ℕ) (X Y : Matrix (Om l) ι ℝ) : (mehler √w l * X)ᵀ * (mehler √w l * Y) = Xᵀ * mehler w l * Y := by
  rw [transpose_mul, mehler_transpose, ← Matrix.mul_assoc, Matrix.mul_assoc Xᵀ, mehler_mul, Real.mul_self_sqrt w.cast_nonneg]

end
end Kag.Box

end

section -- Box.Pairs


/-! Fused ids for unordered pairs lose nothing of a symmetric tensor. -/
namespace Kag.Box
open Finset Matrix Kronecker Numerics
set_option maxHeartbeats 200000
noncomputable section

def chan (J : ℕ) (r t : Ix × Ix) : ℝ :=
  if r.1.id = t.1.id ∧ r.2.id = t.2.id then chanT J (spin t.1.id) (spin t.2.id) (spin t.1.id) (spin t.2.id) r.1.m r.2.m t.1.m t.2.m else 0

theorem fuse_gram (u v w : ℕ) (r t : Ix × Ix) (hv : InSpan v t.1.id) (hw : InSpan w t.2.id) : ∑ a, den3 (fuse u v w) a r * den3 (fuse u v w) a t =
    ∑ J ∈ range (spin t.1.id + spin t.2.id + 1), fuseCount u t.1.id t.2.id J * chan J r t := by
  obtain ⟨⟨b', c'⟩, b, c⟩ := r, t
  --> b' c' b c : Ix;  hv : InSpan v (b, c).1.id;  hw : InSpan w (b, c).2.id
  --> ⊢ ∑ a, den3 (fuse u v w) a (b', c') * den3 (fuse u v w) a (b, c) = ∑ J ∈ range (spin (b, c).1.id + spin (b, c).2.id + 1), ↑(fuseCount u (b, c).1.id (b, c).2.id J) * chan J (b', c') (b, c)
  simp only [den3_fuse, ite_zero_mul_ite_zero, chan] at hv hw ⊢
  --> hv : InSpan v b.id;  hw : InSpan w c.id  ⊢ (long)
  by_cases H : b'.id = b.id ∧ c'.id = c.id
  swap; rw [sum_eq_zero fun a _ => if_neg (by omega)]; /-> H : ¬(b'.id = b.id ∧ c'.id = c.id)  ⊢ 0 = ∑ x ∈ range (spin b.id + spin c.id + 1), ↑(fuseCount u b.id c.id x) * if b'.id = b.id ∧ c'.id = c.id then chanT x (spin b.id) (spin c.id) (spin b.id) (spin c.id) b'.m c'.m b.m c.m else 0 -/ simp only [if_neg H, mul_zero, sum_const_zero]
  --> H : b'.id = b.id ∧ c'.id = c.id  ⊢ (long)
  let S := (Ico (spanLo u) (spanHi u)).filter fun n => fuseL n = b.id ∧ fuseR n = c.id
  have mem (n : ℕ) : n ∈ S ↔ InSpan u n ∧ fuseL n = b.id ∧ fuseR n = c.id := by simp [S, InSpan]
  trans ∑ n ∈ S, chanT (spin n) (spin b.id) (spin c.id) (spin b.id) (spin c.id) b'.m c'.m b.m c.m
  · have := Ix.sum fun n m => if n ∈ S then (2 * spin n + 1) * (cg (spin b.id) (spin c.id) (spin n) b'.m c'.m m * cg (spin b.id) (spin c.id) (spin n) b.m c.m m) else 0
    --> this : (∑ i, if i.id ∈ S then (2 * ↑(spin i.id) + 1) * (cg (spin b.id) (spin c.id) (spin i.id) b'.m c'.m i.m * cg (spin b.id) (spin c.id) (spin i.id) b.m c.m i.m) else 0) = ∑ n ∈ range nAll, ∑ m ∈ range (2 * spin n + 1), if n ∈ S then (2 * ↑(spin n) + 1) * (cg (spin b.id) (spin c.id) (spin n) b'.m c'.m m * cg (spin b.id) (spin c.id) (spin n) b.m c.m m) else 0
    --> ⊢ (long)
    simp only [sum_ite_irrel, sum_const_zero, ← Finset.mul_sum, sum_ite_mem] at this
    --> this : … = ∑ i ∈ range nAll ∩ S, (2 * ↑(spin i) + 1) * ∑ i_1 ∈ range (2 * spin i + 1), cg (spin b.id) (spin c.id) (spin i) b'.m c'.m i_1 * cg (spin b.id) (spin c.id) (spin i) b.m c.m i_1
    --> ⊢ (long)
    rw [inter_eq_right.2 fun n hn => mem_range.2 (by have := ((mem n).1 hn).1.lt; have := le_nAll; omega)] at this
    --> this : … = ∑ i ∈ S, …  ⊢ (long)
    simpa (disch := positivity) only [H, hv, hw, mem, true_and, and_self, mul_mul_mul_comm √_ (cg ..), Real.mul_self_sqrt, chanT] using this
  --> ⊢ ∑ n ∈ S, chanT (spin n) (spin b.id) (spin c.id) (spin b.id) (spin c.id) b'.m c'.m b.m c.m = ∑ x ∈ range (spin b.id + spin c.id + 1), ↑(fuseCount u b.id c.id x) * if b'.id = b.id ∧ c'.id = c.id then chanT x (spin b.id) (spin c.id) (spin b.id) (spin c.id) b'.m c'.m b.m c.m else 0
  rw [← sum_filter_of_ne (p := (spin · ∈ range (spin b.id + spin c.id + 1))) fun n _ e => mem_range_succ_iff.2 (not_imp_comm.1 chanT_of_not e).1.2.2,
    ← sum_fiberwise_eq_sum_filter' S _ spin (chanT · _ _ _ _ b'.m c'.m b.m c.m)]
  --> ⊢ ∑ j ∈ range (spin b.id + spin c.id + 1), ∑ i ∈ S with spin i = j, chanT j (spin b.id) (spin c.id) (spin b.id) (spin c.id) b'.m c'.m b.m c.m = …
  refine sum_congr rfl fun J hJ => ?_
  --> J : ℕ;  hJ : J ∈ range (spin b.id + spin c.id + 1)
  --> ⊢ ∑ i ∈ S with spin i = J, chanT J (spin b.id) (spin c.id) (spin b.id) (spin c.id) b'.m c'.m b.m c.m = ↑(fuseCount u b.id c.id J) * if b'.id = b.id ∧ c'.id = c.id then chanT J (spin b.id) (spin c.id) (spin b.id) (spin c.id) b'.m c'.m b.m c.m else 0
  rw [sum_const, filter_filter, card_filter, sum_Ico_eq_sum_range, if_pos H]
  --> ⊢ (∑ k ∈ range (spanHi u - spanLo u), if (fuseL (spanLo u + k) = b.id ∧ fuseR (spanLo u + k) = c.id) ∧ spin (spanLo u + k) = J then 1 else 0) • … = ↑(fuseCount u b.id c.id J) * …
  simp only [and_assoc, ← fuseCount.eq_1, nsmul_eq_mul]

theorem chan_swap (J : ℕ) (r t : Ix × Ix) : chan J r.swap t.swap = chan J r t ∧ (t.1.id = t.2.id ∧ J % 2 = 1 → chan J r.swap t = -chan J r t) := by
  simp only [chan, Prod.fst_swap, Prod.snd_swap, and_comm (a := r.2.id = _)]
  refine ⟨?_, fun h => ?_⟩
  --> ⊢ (if r.1.id = t.1.id ∧ r.2.id = t.2.id then chanT J (spin t.2.id) (spin t.1.id) (spin t.2.id) (spin t.1.id) r.2.m r.1.m t.2.m t.1.m else 0) = if r.1.id = t.1.id ∧ r.2.id = t.2.id then chanT J (spin t.1.id) (spin t.2.id) (spin t.1.id) (spin t.2.id) r.1.m r.2.m t.1.m t.2.m else 0
  · rw [chanT_swap01, chanT_flip, chanT_swap01, chanT_flip, ← mul_assoc, ← mul_pow]; /-> ⊢ (if r.1.id = t.1.id ∧ r.2.id = t.2.id then (-1 * -1) ^ (spin t.2.id + spin t.1.id + J) * … else 0) = if r.1.id = t.1.id ∧ r.2.id = t.2.id then chanT J (spin t.1.id) (spin t.2.id) (spin t.1.id) (spin t.2.id) r.1.m r.2.m t.1.m t.2.m else 0 -/ simp
  --> h : t.1.id = t.2.id ∧ J % 2 = 1
  --> ⊢ (if r.1.id = t.2.id ∧ r.2.id = t.1.id then chanT J (spin t.1.id) (spin t.2.id) (spin t.1.id) (spin t.2.id) r.2.m r.1.m t.1.m t.2.m else 0) = -if r.1.id = t.1.id ∧ r.2.id = t.2.id then chanT J (spin t.1.id) (spin t.2.id) (spin t.1.id) (spin t.2.id) r.1.m r.2.m t.1.m t.2.m else 0
  · rw [h.1, chanT_swap01, Odd.neg_one_pow (Nat.odd_iff.2 (by omega))]; /-> ⊢ (if r.1.id = t.2.id ∧ r.2.id = t.2.id then -1 * chanT J (spin t.2.id) (spin t.2.id) (spin t.2.id) (spin t.2.id) r.1.m r.2.m t.1.m t.2.m else 0) = -if r.1.id = t.2.id ∧ r.2.id = t.2.id then chanT J (spin t.2.id) (spin t.2.id) (spin t.2.id) (spin t.2.id) r.1.m r.2.m t.1.m t.2.m else 0 -/ split <;> simp

theorem chan_sum (r t : Ix × Ix) : ∑ J ∈ range (spin t.1.id + spin t.2.id + 1), chan J r t = if r = t then 1 else 0 := by
  simp only [chan, sum_ite_irrel, sum_const_zero, chanT_flip (k := r.1.m), chanT_complete (Nat.le_of_lt_succ t.1.m_lt) (Nat.le_of_lt_succ t.2.m_lt), ← ite_and]
  --> ⊢ (if (r.1.id = t.1.id ∧ r.2.id = t.2.id) ∧ t.2.m = r.2.m ∧ t.1.m = r.1.m then 1 else 0) = if r = t then 1 else 0
  exact if_congr (by simp only [Prod.ext_iff, Ix.ext_iff]; omega) rfl rfl

theorem span_all {u n : ℕ} (h : InSpan u n) {f : ℕ → ℕ} (e : ∑ i ∈ range (spanHi u - spanLo u), f i = 0) : f (n - spanLo u) = 0 :=
  sum_eq_zero_iff.1 e _ (mem_range.2 (Nat.sub_lt_sub_right h.1 h.2))

theorem split_fuse {α : Type} {s v w : ℕ} (ok : bxBad s v w = 0) (P : Matrix α (Ix × Ix) ℝ) (sym : s ≠ 0 → v = w ∧ ∀ a r, P a r.swap = P a r) :
    P * (den3 (bxFuse s v w))ᵀ * den3 (bxSplit s v w) = P * proj v ⊗ₖ proj w := by
  ext ξ t
  --> ξ : α;  t : Ix × Ix  ⊢ (P * (den3 (bxFuse s v w))ᵀ * den3 (bxSplit s v w)) ξ t = (P * …) ξ t
  have off (a : Ix) (r : Ix × Ix) : den3 (fuse (bxTwice s v w) v w) a r = 0 ∨ s ≠ 0 ∧ InSpan (bxPairs s v w) a.id ∧ InSpan (bxTwice s v w) a.id := by
    by_cases h : InSpan (bxTwice s v w) a.id
    --> h : InSpan (bxTwice s v w) a.id
    · exact .inr ⟨by rintro rfl; simp [bxTwice] at h, (inSpan_meet.1 (bxTwice.eq_1 .. ▸ h)).1, h⟩
    --> h : ¬InSpan (bxTwice s v w) a.id
    · exact .inl ((den3_fuse ..).trans (if_neg (h ·.1)))
  have f (a : Ix) : den3 (bxSplit s v w) a t = den3 (fuse (bxPairs s v w) v w) a t + den3 (fuse (bxTwice s v w) v w) a t.swap := by
    rw [bxSplit, bxFuse, den3_add]; /-> ⊢ (den3 (fuse (bxPairs s v w) v w) + den3 (swap12 (fuse (bxTwice s v w) v w))) a t = … -/ exact congrArg _ (den3_swap12 ..)
  rw [proj, proj, diagonal_kronecker_diagonal, mul_diagonal, Matrix.mul_assoc, ite_zero_mul_ite_zero]
  --> ⊢ (P * ((den3 (bxFuse s v w))ᵀ * den3 (bxSplit s v w))) ξ t = P ξ t * if InSpan v t.1.id ∧ InSpan w t.2.id then 1 * 1 else 0
  simp only [mul_apply, f, transpose_apply, bxFuse]
  --> ⊢ ∑ x, P ξ x * ∑ j, den3 (fuse (bxPairs s v w) v w) j x * (den3 (fuse (bxPairs s v w) v w) j t + den3 (fuse (bxTwice s v w) v w) j t.swap) = …
  split; swap
  --> h✝ : ¬(InSpan v t.1.id ∧ InSpan w t.2.id)  ⊢ … = P ξ t * 0
  next h =>
    --> h : ¬(InSpan v t.1.id ∧ InSpan w t.2.id)
    have (a : Ix) := (off a t.swap).elim id fun e => (den3_fuse ..).trans (if_neg fun k => h ⟨(sym e.1).1 ▸ k.2.2.1, (sym e.1).1 ▸ k.2.1⟩)
    --> this : ∀ (a : Ix), den3 (fuse (bxTwice s v w) v w) a t.swap = 0
    simp [this, show ∀ u a, den3 (fuse u v w) a t = 0 from fun _ _ => (den3_fuse ..).trans (if_neg fun k => h ⟨k.2.1, k.2.2.1⟩)]
  --> h✝ : InSpan v t.1.id ∧ InSpan w t.2.id  ⊢ … = P ξ t * (1 * 1)
  next h =>
  --> h : InSpan v t.1.id ∧ InSpan w t.2.id
  have B : ∑ r, P ξ r * ∑ a, den3 (fuse (bxPairs s v w) v w) a r * den3 (fuse (bxTwice s v w) v w) a t.swap =
      ∑ r, P ξ r * ∑ J ∈ range (spin t.1.id + spin t.2.id + 1), fuseCount (bxTwice s v w) t.2.id t.1.id J * chan J r t := by
    by_cases e : s = 0
    --> e : s = 0
    · simp only [fun a => (off a t.swap).resolve_right (·.1 e)]; /-> ⊢ ∑ x, P ξ x * ∑ x_1, den3 (fuse (bxPairs s v w) v w) x_1 x * 0 = … -/ simp [e, fuseCount, bxTwice, meet, spanHi]
    --> e : ¬s = 0
    obtain ⟨rfl, p⟩ := sym e
    --> p : ∀ (a : α) (r : Ix × Ix), P a r.swap = P a r;  ok : bxBad s v v = 0
    --> sym : s ≠ 0 → v = v ∧ ∀ (a : α) (r : Ix × Ix), P a r.swap = P a r
    --> off : ∀ (a : Ix) (r : Ix × Ix), den3 (fuse (bxTwice s v v) v v) a r = 0 ∨ s ≠ 0 ∧ InSpan (bxPairs s v v) a.id ∧ InSpan (bxTwice s v v) a.id
    --> f : ∀ (a : Ix), den3 (bxSplit s v v) a t = den3 (fuse (bxPairs s v v) v v) a t + den3 (fuse (bxTwice s v v) v v) a t.swap
    --> h : InSpan v t.1.id ∧ InSpan v t.2.id
    --> ⊢ ∑ r, P ξ r * ∑ a, den3 (fuse (bxPairs s v v) v v) a r * den3 (fuse (bxTwice s v v) v v) a t.swap = ∑ r, P ξ r * ∑ J ∈ …, ↑(fuseCount (bxTwice s v v) t.2.id t.1.id J) * chan J r t
    refine (Fintype.sum_equiv (Equiv.prodComm _ _) _ _ fun r => congrArg₂ _ (p ξ r).symm ?_).symm
    --> r : Ix × Ix
    --> ⊢ … = ∑ a, den3 (fuse (bxPairs s v v) v v) a ((Equiv.prodComm Ix Ix) r) * den3 (fuse (bxTwice s v v) v v) a t.swap
    simp only [← (chan_swap _ r t).1, add_comm (spin t.1.id)]
    --> ⊢ ∑ x ∈ range (spin t.2.id + spin t.1.id + 1), ↑(fuseCount (bxTwice s v v) t.2.id t.1.id x) * chan x r.swap t.swap = …
    refine (fuse_gram _ v v r.swap t.swap h.2 h.1).symm.trans (sum_congr rfl fun a _ => ?_)
    --> a : Ix;  x✝ : a ∈ univ
    --> ⊢ den3 (fuse (bxTwice s v v) v v) a r.swap * … = den3 (fuse (bxPairs s v v) v v) a ((Equiv.prodComm Ix Ix) r) * den3 (fuse (bxTwice s v v) v v) a t.swap
    obtain e | e := off a t.swap
    --> e : den3 (fuse (bxTwice s v v) v v) a t.swap = 0
    · rw [e, mul_zero, mul_zero]
    --> e : s ≠ 0 ∧ InSpan (bxPairs s v v) a.id ∧ InSpan (bxTwice s v v) a.id
    · congr 1; /-> ⊢ den3 (fuse (bxTwice s v v) v v) a r.swap = den3 (fuse (bxPairs s v v) v v) a ((Equiv.prodComm Ix Ix) r) -/ simp only [Equiv.prodComm_apply, Prod.swap, den3_fuse, e.2]
  simp only [mul_add, sum_add_distrib, B, fuse_gram _ v w _ t h.1 h.2]
  --> ⊢ ∑ x, P ξ x * ∑ J ∈ range (spin t.1.id + spin t.2.id + 1), ↑(fuseCount (bxPairs s v w) t.1.id t.2.id J) * chan J x t + ∑ r, P ξ r * ∑ J ∈ range (spin t.1.id + spin t.2.id + 1), ↑(fuseCount (bxTwice s v w) t.2.id t.1.id J) * chan J r t = P ξ t * (1 * 1)
  trans ∑ r, P ξ r * ∑ J ∈ range (spin t.1.id + spin t.2.id + 1), chan J r t
  swap; /-> ⊢ ∑ r, P ξ r * ∑ J ∈ range (spin t.1.id + spin t.2.id + 1), chan J r t = P ξ t * (1 * 1) -/ simp [chan_sum]
  --> ⊢ … = ∑ r, P ξ r * ∑ J ∈ range (spin t.1.id + spin t.2.id + 1), chan J r t
  simp only [Finset.mul_sum, ← sum_add_distrib, sum_comm (s := (univ : Finset (Ix × Ix)))]
  --> ⊢ ∑ x ∈ …, ∑ x_1, (P ξ x_1 * (↑(fuseCount (bxPairs s v w) t.1.id t.2.id x) * chan x x_1 t) + P ξ x_1 * (↑(fuseCount (bxTwice s v w) t.2.id t.1.id x) * chan x x_1 t)) = ∑ y ∈ …, ∑ x, P ξ x * chan y x t
  refine sum_congr rfl fun J hJ => ?_
  --> J : ℕ;  hJ : J ∈ range (spin t.1.id + spin t.2.id + 1)
  --> ⊢ ∑ x, (P ξ x * (↑(fuseCount (bxPairs s v w) t.1.id t.2.id J) * chan J x t) + P ξ x * (↑(fuseCount (bxTwice s v w) t.2.id t.1.id J) * chan J x t)) = ∑ x, P ξ x * chan J x t
  simp only [mul_left_comm (P ξ _), ← add_mul, ← Finset.mul_sum, ← Nat.cast_add]
  --> ⊢ ↑(fuseCount (bxPairs s v w) t.1.id t.2.id J + fuseCount (bxTwice s v w) t.2.id t.1.id J) * ∑ i, P ξ i * chan J i t = ∑ x, P ξ x * chan J x t
  rw [bxBad, Nat.add_eq_zero_iff] at ok
  --> ok : ∑ b ∈ range (spanHi v - spanLo v), ∑ c ∈ range (spanHi w - spanLo w), bxMiss s (bxPairs s v w) (bxTwice s v w) (spanLo v + b) (spanLo w + c) = 0 ∧ ∑ i ∈ range (spanHi (bxPairs s v w) - spanLo (bxPairs s v w)), (parity (spanLo (bxPairs s v w) + i) + parity (fuseL (spanLo (bxPairs s v w) + i)) + parity (fuseR (spanLo (bxPairs s v w) + i))) % 2 = 0
  have := span_all h.2 (span_all h.1 ok.1)
  --> this : bxMiss s (bxPairs s v w) (bxTwice s v w) (spanLo v + (t.1.id - spanLo v)) (spanLo w + (t.2.id - spanLo w)) = 0
  simp only [Nat.add_sub_cancel' h.1.1, Nat.add_sub_cancel' h.2.1, bxMiss, sum_eq_zero_iff, ite_eq_left_iff, one_ne_zero, imp_false, not_not, ← or_assoc] at this
  --> this : ∀ i ∈ range (spin t.1.id + spin t.2.id + 1), ((i + spin t.1.id < spin t.2.id ∨ i + spin t.2.id < spin t.1.id) ∨ s ≠ 0 ∧ t.1.id = t.2.id ∧ i % 2 = 1) ∨ fuseCount (bxPairs s v w) t.1.id t.2.id i + fuseCount (bxTwice s v w) t.2.id t.1.id i = 1
  obtain e | e := this J hJ
  swap; /-> e : fuseCount (bxPairs s v w) t.1.id t.2.id J + fuseCount (bxTwice s v w) t.2.id t.1.id J = 1 -/ rw [e, Nat.cast_one, one_mul]
  --> e : (J + spin t.1.id < spin t.2.id ∨ J + spin t.2.id < spin t.1.id) ∨ s ≠ 0 ∧ t.1.id = t.2.id ∧ J % 2 = 1
  suffices ∑ r, P ξ r * chan J r t = 0 by rw [this, mul_zero]
  obtain e | e := e
  --> e : J + spin t.1.id < spin t.2.id ∨ J + spin t.2.id < spin t.1.id
  · exact sum_eq_zero fun r _ => by rw [chan, chanT_of_not (by unfold Tri; omega), ite_self, mul_zero]
  --> e : s ≠ 0 ∧ t.1.id = t.2.id ∧ J % 2 = 1
  refine self_eq_neg.1 (Eq.trans (Fintype.sum_equiv (Equiv.prodComm _ _) _ _ fun r => ?_).symm (sum_neg_distrib ..))
  --> r : Ix × Ix
  --> ⊢ -(P ξ r * chan J r t) = P ξ ((Equiv.prodComm Ix Ix) r) * chan J ((Equiv.prodComm Ix Ix) r) t
  rw [Equiv.prodComm_apply, (sym e.1).2, (chan_swap ..).2 e.2, mul_neg]

end
end Kag.Box

end

section -- Box.Tower



/-! The operators between the trees, and the recursion over levels. -/
namespace Kag.Box
open Finset Matrix Kronecker Numerics Phys
set_option maxHeartbeats 200000
noncomputable section
variable {l : ℕ} {ι κ : Type} [Fintype ι] [Fintype κ]

abbrev Opers (l : ℕ) (ι : Type := Ix) := Matrix ι (Om l × Om l) ℝ

def kr2 (U : Opers l ι) : Opers (l + 1) (ι × ι) := of fun r s => U r.1 (s.1.1, s.2.1) * U r.2 (s.1.2, s.2.2)

omit [Fintype ι] in
theorem kr2_mul (U : Opers l ι) (F G : Matrix (Om l) Ix ℝ) : kr2 U * dbl F ⊗ₖ dbl G = kr (U * F ⊗ₖ G) (U * F ⊗ₖ G) := (kr_mul_kron U U F G).symm

theorem den3_bxBox {c x : ℕ} (U : ∀ l, ℕ → Opers l) (par : ∀ o, Par (den3 (bxOp c o)))
    (step : ∀ l o, U (l + 1) o = den3 (bxOp c o) * kr2 (U l (treeSub o))) (sym : c ≠ 1 → ∀ l o, tau c * flp (U l o) = U l o)
    (base : ∀ o, den3 x = U 0 o * treeAt 0 0 ⊗ₖ treeAt 0 0) (l o f g : ℕ) :
    den3 (bxBox l c x o f g) = U l o * treeAt l f ⊗ₖ treeAt l g := by
  induction l generalizing o f g with
  --> ⊢ den3 (bxBox 0 c x o f g) = U 0 o * kroneckerMap (fun x1 x2 => x1 * x2) (treeAt 0 f) (treeAt 0 g)
  | zero => rw [bxBox, if_pos rfl]; /-> ⊢ den3 x = U 0 o * kroneckerMap (fun x1 x2 => x1 * x2) (treeAt 0 f) (treeAt 0 g) -/ exact base o
  | succ l ih =>
    --> ih : ∀ (o f g : ℕ), den3 (bxBox l c x o f g) = U l o * kroneckerMap (fun x1 x2 => x1 * x2) (treeAt l f) (treeAt l g)
    --> ⊢ den3 (bxBox (l + 1) c x o f g) = U (l + 1) o * kroneckerMap (fun x1 x2 => x1 * x2) (treeAt (l + 1) f) (treeAt (l + 1) g)
    have h (f g : ℕ) : den3 (bxStep c (bxOp c o) (bxBox l c x (treeSub o) (treeSub f) (treeSub g)) f g) =
        U (l + 1) o * treeAt (l + 1) f ⊗ₖ treeAt (l + 1) g := by
      rw [den3_bxStep _ _ _ (par o)] <;> rw [ih, ← kr2_mul, ← Matrix.mul_assoc, ← step]
      --> ⊢ U (l + 1) o * kroneckerMap (fun x1 x2 => x1 * x2) (dbl (treeAt l (treeSub f))) (dbl (treeAt l (treeSub g))) * kroneckerMap (fun x1 x2 => x1 * x2) (symT (den3 (treeNode f)))ᵀ (symT (den3 (treeNode g)))ᵀ = …
      · rw [treeAt, treeAt, mul_kronecker_mul, Matrix.mul_assoc]
      --> ⊢ c ≠ 1 → treeSub f = treeSub g → tau c * flp (U (l + 1) o * kroneckerMap (fun x1 x2 => x1 * x2) (dbl (treeAt l (treeSub f))) (dbl (treeAt l (treeSub g)))) = U (l + 1) o * kroneckerMap (fun x1 x2 => x1 * x2) (dbl (treeAt l (treeSub f))) (dbl (treeAt l (treeSub g)))
      · intro h e; /-> h : c ≠ 1;  e : treeSub f = treeSub g -/ rw [e, flp_mul_kron, ← Matrix.mul_assoc, sym h]
    rw [bxBox, if_neg l.succ_ne_zero, Nat.add_sub_cancel]
    --> ⊢ den3 (if c = 1 ∨ f ≤ g then bxStep c (bxOp c o) (bxBox l c x (treeSub o) (treeSub f) (treeSub g)) f g else bxFlip c (bxStep c (bxOp c o) (bxBox l c x (treeSub o) (treeSub g) (treeSub f)) g f)) = …
    split
    --> h✝ : c = 1 ∨ f ≤ g  ⊢ den3 (bxStep c (bxOp c o) … f g) = …
    · exact h f g
    --> h✝ : ¬(c = 1 ∨ f ≤ g)  ⊢ den3 (bxFlip c …) = …
    · rw [den3_bxFlip, h, flp_mul_kron, ← Matrix.mul_assoc, sym (by omega)]

theorem vec_zero (i : Ix) : vec i 0 = if i = i0 then 1 else 0 := by simp [vec, ite_apply, Ix.id_eq_zero]

theorem den3_bxGramAt (l w f g : ℕ) : slice (den3 (bxGramAt l w f g)) i0 = (treeAt l f)ᵀ * mehler w l * treeAt l g := by
  let U (l : ℕ) : Opers l := of fun o s => vec o 0 * mehler w l s.1 s.2
  have e (l : ℕ) (o : Ix) : slice (U l) o = vec o 0 • mehler w l := rfl
  rw [bxGramAt, den3_bxBox fun l _ => U l]
  --> ⊢ slice (U l * kroneckerMap (fun x1 x2 => x1 * x2) (treeAt l f) (treeAt l g)) i0 = …
  · simp [slice_mul, e, vec_zero]
  --> ⊢ ∀ (o : ℕ), Par (den3 (bxOp 0 o))
  · intro _ o ⟨a, b⟩; /-> o a b : Ix  ⊢ den3 (bxOp 0 o✝) o (a, b).swap = sgn o * den3 (bxOp 0 o✝) o (a, b) -/ by_cases h : o = i0 <;> simp only [bxOp, if_true, Prod.swap, den3_bxOne, vec_zero o] <;> simp [h, mul_comm]
  --> ⊢ ∀ (l o : ℕ), U (l + 1) = den3 (bxOp 0 o) * kr2 (U l)
  · intro l _; ext; /-> i✝ : Ix;  j✝ : Om (l + 1) × Om (l + 1)  ⊢ U (l + 1) i✝ j✝ = (den3 (bxOp 0 o✝) * kr2 (U l)) i✝ j✝ -/ simp [U, mul_apply, Fintype.sum_prod_type, bxOp, den3_bxOne, vec_zero, kr2, mehler, tpow, twin]
  --> ⊢ 0 ≠ 1 → ∀ (l o : ℕ), tau 0 * flp (U l) = U l
  · intro _ l _; /-> a✝ : 0 ≠ 1 -/ exact slice_ext fun o => by simp [tau, slice_flp, e, mehler_transpose]
  --> ⊢ ∀ (o : ℕ), den3 (bxQuat 0 0 (bxTimes w bxVec) 0) = U 0 * kroneckerMap (fun x1 x2 => x1 * x2) (treeAt 0 0) (treeAt 0 0)
  · intro _
    rw [den3_bxQuat 0 0 w 0 (by simp [den3_bxTimes])]
    --> ⊢ formT 0 0 (↑w) 0 = U 0 * kroneckerMap (fun x1 x2 => x1 * x2) (treeAt 0 0) (treeAt 0 0)
    refine slice_ext fun o => ?_
    --> o : Ix
    --> ⊢ slice (formT 0 0 (↑w) 0) o = slice (U 0 * kroneckerMap (fun x1 x2 => x1 * x2) (treeAt 0 0) (treeAt 0 0)) o
    simp only [slice_mul, e, treeAt_zero, transpose_mul, Matrix.mul_smul, Matrix.smul_mul, ← Matrix.mul_assoc]
    --> ⊢ slice (formT 0 0 (↑w) 0) o = vec o 0 • (vecᵀᵀ * (Bm 1)ᵀ * mehler (↑w) 0 * Bm 1 * vecᵀ)
    rw [Matrix.mul_assoc _ (mehler _ _), mehler_Bm, Matrix.mul_assoc _ (Bm _)ᵀ, Bm_gram]
    --> ⊢ slice (formT 0 0 (↑w) 0) o = vec o 0 • (vecᵀᵀ * diagonal ![1, 1 * (↑w * 1), 1 * (↑w * 1), 1 * (↑w * 1)] * vecᵀ)
    ext; simp [slice, formT, form, vdot, mul_apply, Fin.sum_univ_four]; /-> ⊢ vec o 0 * vec i✝ 0 * vec j✝ 0 + ↑w * (vec i✝ 1 * vec j✝ 1 + vec i✝ 2 * vec j✝ 2 + vec i✝ 3 * vec j✝ 3) * vec o 0 = vec o 0 * (vec i✝ 0 * vec j✝ 0 + vec i✝ 1 * ↑w * vec j✝ 1 + vec i✝ 2 * ↑w * vec j✝ 2 + vec i✝ 3 * ↑w * vec j✝ 3) -/ ring

def holOp (γ γ' : ℝ) (l : ℕ) : Opers l := of fun o s => coord (hol γ γ' l s.1 s.2) o / Fintype.card (Om l)

theorem holOp_succ (γ γ' : ℝ) (l : ℕ) : holOp γ γ' (l + 1) = den3 bxMul * kr2 (holOp γ γ' l) := by
  ext o s
  --> o : Ix;  s : Om (l + 1) × Om (l + 1)
  --> ⊢ holOp γ γ' (l + 1) o s = (den3 bxMul * kr2 (holOp γ γ' l)) o s
  rw [holOp, of_apply, hol, coord_mul, sum_div]
  --> ⊢ ∑ i, den3 bxMul o i * (coord (hol γ γ' l s.1.1 s.2.1) i.1 * coord (hol γ γ' l s.1.2 s.2.2) i.2) / ↑(Fintype.card (Om (l + 1))) = …
  refine sum_congr rfl fun p _ => ?_
  --> p : Ix × Ix;  x✝ : p ∈ univ
  --> ⊢ den3 bxMul o p * (coord (hol γ γ' l s.1.1 s.2.1) p.1 * coord (hol γ γ' l s.1.2 s.2.2) p.2) / ↑(Fintype.card (Om (l + 1))) = (fun j => den3 bxMul o j) p * (fun j => kr2 (holOp γ γ' l) j s) p
  rw [mul_div_assoc, card_Om_succ, Nat.cast_mul, mul_div_mul_comm]; /-> ⊢ den3 bxMul o p * (coord (hol γ γ' l s.1.1 s.2.1) p.1 / ↑(Fintype.card (Om l)) * (coord (hol γ γ' l s.1.2 s.2.2) p.2 / ↑(Fintype.card (Om l)))) = … -/ rfl

def Hm (x : Fin 4 → ℝ) : Matrix (Fin 4) (Fin 4) ℝ := !![x 0, x 1, x 2, x 3; x 1, -x 0, -x 3, x 2; x 2, x 3, -x 0, -x 1; x 3, -x 2, x 1, -x 0]

theorem holOp_zero (γ γ' : ℝ) (o : Ix) : slice (holOp γ γ' 0) o = Bm γ * Hm (vec o) * (Bm γ')ᵀ := by
  simp only [Bm, transpose_smul, Matrix.smul_mul, Matrix.mul_smul, smul_smul, twelve]
  --> ⊢ slice (holOp γ γ' 0) o = 12⁻¹ • ((of fun ξ => quat (kick γ ξ)) * Hm (vec o) * (of fun ξ => quat (kick γ' ξ))ᵀ)
  ext
  --> i✝ j✝ : Om 0  ⊢ slice (holOp γ γ' 0) o i✝ j✝ = (12⁻¹ • …) i✝ j✝
  simp only [slice, holOp, of_apply, hol, coord_eq, quat_mul, quat_kick, dotProduct, Fin.sum_univ_four, Matrix.smul_apply, mul_apply,
    transpose_apply, Hm, Matrix.cons_val, card_Om_zero, smul_eq_mul]
  ring

theorem holOp_tpow {A B : Matrix (Om 0) (Om 0) ℝ} {a b a' b' : ℝ} (hA : A * Bm a = Bm a') (hB : B * Bm b = Bm b') (l : ℕ) (o : Ix) :
    tpow A l * slice (holOp a b l) o * (tpow B l)ᵀ = slice (holOp a' b' l) o := by
  suffices holOp a b l * (tpow A l)ᵀ ⊗ₖ (tpow B l)ᵀ = holOp a' b' l by rw [← this, slice_mul, transpose_transpose]
  induction l with
  --> ⊢ holOp a b 0 * kroneckerMap (fun x1 x2 => x1 * x2) (tpow A 0)ᵀ (tpow B 0)ᵀ = holOp a' b' 0
  | zero => exact slice_ext fun o => by simp [slice_mul, holOp_zero, ← hA, ← hB, tpow, Matrix.mul_assoc]
  --> ih : holOp a b l * kroneckerMap (fun x1 x2 => x1 * x2) (tpow A l)ᵀ (tpow B l)ᵀ = holOp a' b' l
  --> ⊢ holOp a b (l + 1) * kroneckerMap (fun x1 x2 => x1 * x2) (tpow A (l + 1))ᵀ (tpow B (l + 1))ᵀ = holOp a' b' (l + 1)
  | succ l ih => rw [holOp_succ, holOp_succ, ← ih, Matrix.mul_assoc]; /-> ⊢ den3 bxMul * (kr2 (holOp a b l) * …) = den3 bxMul * kr2 (holOp a b l * kroneckerMap (fun x1 x2 => x1 * x2) (tpow A l)ᵀ (tpow B l)ᵀ) -/ exact congrArg (den3 bxMul * ·) (kr_mul_kron _ _ (tpow A l)ᵀ (tpow B l)ᵀ).symm

theorem holOp_mehler (v w a b : ℝ) (l : ℕ) (o : Ix) : slice (holOp (v * a) (w * b) l) o = mehler v l * slice (holOp a b l) o * mehler w l := by
  rw [← mehler_transpose w]; /-> ⊢ slice (holOp (v * a) (w * b) l) o = mehler v l * slice (holOp a b l) o * (mehler w l)ᵀ -/ exact (holOp_tpow (mehler_Bm v a) (mehler_Bm w b) l o).symm

theorem holOp_base (v w : ℕ) : den3 (bxHol v w) = holOp (v * cst 2) (w * cst 3) 0 * treeAt 0 0 ⊗ₖ treeAt 0 0 := by
  refine slice_ext fun o => ?_
  --> o : Ix  ⊢ slice (den3 (bxHol v w)) o = slice (holOp (↑v * cst 2) (↑w * cst 3) 0 * …) o
  simp only [slice_mul, holOp_zero, treeAt_zero, transpose_mul, ← Matrix.mul_assoc, den3_bxHol]
  --> ⊢ slice (formT (↑v * cst 2) (↑w * cst 3) (-(↑v * cst 2 * (↑w * cst 3))) (↑v * cst 2 * (↑w * cst 3))) o = vecᵀᵀ * (Bm 1)ᵀ * Bm (↑v * cst 2) * Hm (vec o) * (Bm (↑w * cst 3))ᵀ * Bm 1 * vecᵀ
  simp only [Matrix.mul_assoc _ (Bm _)ᵀ, Bm_gram]
  --> ⊢ … = vecᵀᵀ * diagonal ![1, 1 * (↑v * cst 2), 1 * (↑v * cst 2), 1 * (↑v * cst 2)] * Hm (vec o) * diagonal ![1, ↑w * cst 3 * 1, ↑w * cst 3 * 1, ↑w * cst 3 * 1] * vecᵀ
  ext
  --> ⊢ slice … o i✝ j✝ = (… * vecᵀ) i✝ j✝
  simp only [mul_apply (N := vecᵀ), mul_apply (N := Hm _), mul_diagonal]
  --> ⊢ … = ∑ x, (∑ x_1, vecᵀᵀ i✝ x_1 * … x_1 * Hm (vec o) x_1 x) * … x * vecᵀ x j✝
  simp only [slice, formT, form, vdot, det3, of_apply, Fin.sum_univ_four, transpose_apply, Hm, Matrix.cons_val]; ring

theorem par_bxMul : Par (den3 bxMul) := fun o p => by
  --> ⊢ den3 bxMul o p.swap = sgn o * den3 bxMul o p
  simp only [den3_bxMul, formT, of_apply, Prod.swap, form, vdot, det3]
  generalize vec p.1 = x, vec p.2 = y
  --> x y : Fin 4 → ℝ  ⊢ (long)
  obtain h | h | h | h | h := ix_cases o <;> simp [vec, sgn, h] <;> ring

def side (s : ℕ) (w : ℝ) (l : ℕ) : Opers l := if s = 0 then holOp (w * cst 2) (1 * cst 3) l else flp (holOp (1 * cst 2) (w * cst 3) l)

theorem side_succ (s : ℕ) (w : ℝ) (l : ℕ) : side s w (l + 1) = den3 bxMul * kr2 (side s w l) := by
  simp only [side, holOp_succ]; /-> ⊢ (if s = 0 then den3 bxMul * kr2 (holOp (w * cst 2) (1 * cst 3) l) else flp (den3 bxMul * kr2 (holOp (1 * cst 2) (w * cst 3) l))) = den3 bxMul * kr2 (if s = 0 then holOp (w * cst 2) (1 * cst 3) l else flp (holOp (1 * cst 2) (w * cst 3) l)) -/ split <;> rfl

theorem side_mehler (s : ℕ) (w : ℝ) (l : ℕ) (o : Ix) : slice (side s w l) o = mehler w l * slice (side s 1 l) o := by
  unfold side; /-> ⊢ slice (if s = 0 then holOp (w * cst 2) (1 * cst 3) l else flp (holOp (1 * cst 2) (w * cst 3) l)) o = mehler w l * slice (if s = 0 then holOp (1 * cst 2) (1 * cst 3) l else flp (holOp (1 * cst 2) (1 * cst 3) l)) o -/ split <;> simp only [slice_flp, holOp_mehler] <;> simp [mehler_one, mehler_transpose]

theorem Kmat_eq : Kmat nLev = slice (holOp (cst 2) (cst 3) nLev) i0 := by simp [Kmat, slice, holOp, coord, cst_gamma]

theorem side_Kside (s : ℕ) : slice (side s 1 nLev) i0 = Kside nLev s := by unfold side Kside; /-> ⊢ slice (if s = 0 then holOp (1 * cst 2) (1 * cst 3) nLev else flp (holOp (1 * cst 2) (1 * cst 3) nLev)) i0 = if s = 0 then Kmat nLev else (Kmat nLev)ᵀ -/ split <;> simp [slice_flp, Kmat_eq]

theorem den3_bxKAt (l s w f g : ℕ) : den3 (bxKAt l s w f g) = side s w l * treeAt l f ⊗ₖ treeAt l g := by
  have (v w : ℕ) := den3_bxBox (c := 1) (fun l _ => holOp (v * cst 2) (w * cst 3) l) (by simp [bxOp, par_bxMul]) (by simp [bxOp, holOp_succ])
    (by simp) fun _ => holOp_base v w
  --> this : ∀ (v w l o f g : ℕ), den3 (bxBox l 1 (bxHol v w) o f g) = holOp (↑v * cst 2) (↑w * cst 3) l * kroneckerMap (fun x1 x2 => x1 * x2) (treeAt l f) (treeAt l g)
  unfold bxKAt side; /-> ⊢ den3 (if s = 0 then bxBox l 1 (bxHol w 1) 0 f g else swap12 (bxBox l 1 (bxHol 1 w) 0 g f)) = (if s = 0 then holOp (↑w * cst 2) (1 * cst 3) l else flp (holOp (1 * cst 2) (↑w * cst 3) l)) * … -/ split <;> simp only [den3_flp, this, flp_mul_kron, Nat.cast_one]

theorem side_base (s w : ℕ) : oprod (den3 (bxSide s 1)) (den3 (bxSide s w)) = oprod (side s 1 0) (side s w 0) * treeAt 0 0 ⊗ₖ treeAt 0 0 := by
  have h1 (w : ℕ) : den3 (bxSide s w) = side s w 0 * treeAt 0 0 ⊗ₖ treeAt 0 0 := by simp [← den3_bxKAt, bxSide, bxKAt, bxBox]
  have h2 : vecᵀ * vec = 1 := by
    ext i j; refine (sum_vec (fun x => x i * x j) (by simp)).trans ?_
    --> i j : Fin 4
    --> ⊢ ![1, 0, 0, 0] i * ![1, 0, 0, 0] j + (![0, 1, 0, 0] i * ![0, 1, 0, 0] j + ![0, 0, 1, 0] i * ![0, 0, 1, 0] j + ![0, 0, 0, 1] i * ![0, 0, 0, 1] j) = 1 i j
    fin_cases i <;> fin_cases j <;> simp
  have h3 (o : Ix) : Bm 1 * (Bm 1)ᵀ * slice (side s w 0) o = slice (side s w 0) o := by
    unfold side; /-> ⊢ Bm 1 * (Bm 1)ᵀ * slice (if s = 0 then holOp (↑w * cst 2) (1 * cst 3) 0 else flp (holOp (1 * cst 2) (↑w * cst 3) 0)) o = slice (if s = 0 then holOp (↑w * cst 2) (1 * cst 3) 0 else flp (holOp (1 * cst 2) (↑w * cst 3) 0)) o -/ split <;> simp [slice_flp, holOp_zero, ← Matrix.mul_assoc, Bm_mul]
  refine slice_ext fun r => ?_
  --> r : Ix × Ix
  --> ⊢ slice (oprod (den3 (bxSide s 1)) (den3 (bxSide s w))) r = slice (oprod (side s 1 0) (side s (↑w) 0) * …) r
  simp only [slice_oprod, h1, slice_mul, Nat.cast_one]
  --> ⊢ ((treeAt 0 0)ᵀ * slice (side s 1 0) r.1 * treeAt 0 0)ᵀ * ((treeAt 0 0)ᵀ * slice (side s (↑w) 0) r.2 * treeAt 0 0) = (treeAt 0 0)ᵀ * ((slice (side s 1 0) r.1)ᵀ * slice (side s (↑w) 0) r.2) * treeAt 0 0
  conv_rhs => rw [← h3]
  --> ⊢ … = (treeAt 0 0)ᵀ * ((slice (side s 1 0) r.1)ᵀ * (Bm 1 * (Bm 1)ᵀ * slice (side s (↑w) 0) r.2)) * treeAt 0 0
  simp only [treeAt_zero, transpose_mul, transpose_transpose, ← Matrix.mul_assoc]
  --> ⊢ vec * (Bm 1)ᵀ * (slice (side s 1 0) r.1)ᵀ * Bm 1 * vecᵀ * vec * (Bm 1)ᵀ * slice (side s (↑w) 0) r.2 * Bm 1 * vecᵀ = vec * (Bm 1)ᵀ * (slice (side s 1 0) r.1)ᵀ * Bm 1 * (Bm 1)ᵀ * slice (side s (↑w) 0) r.2 * Bm 1 * vecᵀ
  rw [Matrix.mul_assoc _ vecᵀ vec, h2, Matrix.mul_one]

def gOp (s w l : ℕ) : Opers l (Ix × Ix) := oprod (side s 1 l) (side s w l)

theorem gOp_swap (s w l : ℕ) (a : Ix × Ix) : (slice (gOp s w l) a)ᵀ = slice (gOp s w l) a.swap := by
  simp [gOp, slice_oprod, side_mehler s w, mehler_transpose, Matrix.mul_assoc]

theorem gOp_fuse (h : Facts.Box) (s w l : ℕ) : (den3 bxFu)ᵀ * (den3 bxFu * gOp s w l) = gOp s w l := by
  have p0 (a b : ℝ) (l : ℕ) : proj 2 * holOp a b l = holOp a b l := by
    ext i; simp only [proj, diagonal_mul, inSpan_iff]
    --> i : Ix;  j✝ : Om l × Om l
    --> ⊢ (if 2 / 65536 ≤ i.id ∧ i.id < 2 % 65536 then 1 else 0) * holOp a b l i j✝ = holOp a b l i j✝
    split; simp; /-> h✝ : ¬(2 / 65536 ≤ i.id ∧ i.id < 2 % 65536)  ⊢ 0 * holOp a b l i j✝ = holOp a b l i j✝ -/ simp [holOp, coord, show i.id ≠ 0 ∧ i.id ≠ 1 by omega]
  rw [gOp, ← Matrix.mul_assoc, bxFu, fuse_mul_fuse h.fuse_ok, ← oprod_mul]
  --> ⊢ oprod (proj 2 * side s 1 l) (proj 2 * side s (↑w) l) = oprod (side s 1 l) (side s (↑w) l)
  unfold side; /-> ⊢ oprod (proj 2 * if s = 0 then holOp (1 * cst 2) (1 * cst 3) l else flp (holOp (1 * cst 2) (1 * cst 3) l)) (proj 2 * if s = 0 then holOp (↑w * cst 2) (1 * cst 3) l else flp (holOp (1 * cst 2) (↑w * cst 3) l)) = oprod (if s = 0 then holOp (1 * cst 2) (1 * cst 3) l else flp (holOp (1 * cst 2) (1 * cst 3) l)) (if s = 0 then holOp (↑w * cst 2) (1 * cst 3) l else flp (holOp (1 * cst 2) (↑w * cst 3) l)) -/ split <;> simp only [← flp_mul, p0]

theorem Par.fused {A B : T3 Ix} (p : Par A) (q : Par B) {u : ℕ} (h : ∀ n, InSpan u n → parity n = (parity (fuseL n) + parity (fuseR n)) % 2)
    (v w : ℕ) (F : Matrix (Ix × Ix) Ix ℝ) : Par (den3 (fuse u v w) * (Box.kr A B * F ⊗ₖ F)) := fun o r => by
  --> ⊢ (den3 (fuse u v w) * (Box.kr A B * kroneckerMap (fun x1 x2 => x1 * x2) F F)) o r.swap = sgn o * (den3 (fuse u v w) * (Box.kr A B * kroneckerMap (fun x1 x2 => x1 * x2) F F)) o r
  simp only [mul_apply, Finset.mul_sum]
  --> ⊢ ∑ x, ∑ i, den3 (fuse u v w) o x * (Box.kr A B x i * kroneckerMap (fun x1 x2 => x1 * x2) F F i r.swap) = ∑ x, ∑ i, sgn o * (den3 (fuse u v w) o x * (Box.kr A B x i * kroneckerMap (fun x1 x2 => x1 * x2) F F i r))
  refine sum_congr rfl fun ⟨a, b⟩ _ => (Fintype.sum_equiv (Equiv.prodComm _ _) _ _ fun v => ?_).symm
  --> a b : Ix;  x✝ : (a, b) ∈ univ;  v : (Ix × Ix) × Ix × Ix
  --> ⊢ sgn o * (den3 (fuse u v✝ w) o (a, b) * (Box.kr A B (a, b) v * kroneckerMap (fun x1 x2 => x1 * x2) F F v r)) = den3 (fuse u v✝ w) o (a, b) * (Box.kr A B (a, b) ((Equiv.prodComm (Ix × Ix) (Ix × Ix)) v) * kroneckerMap (fun x1 x2 => x1 * x2) F F ((Equiv.prodComm (Ix × Ix) (Ix × Ix)) v) r.swap)
  rw [den3_fuse]; split; swap; /-> h✝ : ¬(InSpan u o.id ∧ InSpan v✝ a.id ∧ InSpan w b.id ∧ fuseL o.id = a.id ∧ fuseR o.id = b.id)  ⊢ sgn o * (0 * …) = 0 * … -/ simp
  --> h✝ : InSpan u o.id ∧ InSpan v✝ a.id ∧ InSpan w b.id ∧ fuseL o.id = a.id ∧ fuseR o.id = b.id
  --> ⊢ sgn o * (√(2 * ↑(spin o.id) + 1) * cg (spin a.id) (spin b.id) (spin o.id) a.m b.m o.m * …) = √(2 * ↑(spin o.id) + 1) * cg (spin a.id) (spin b.id) (spin o.id) a.m b.m o.m * …
  next c =>
  --> c : InSpan u o.id ∧ InSpan v✝ a.id ∧ InSpan w b.id ∧ fuseL o.id = a.id ∧ fuseR o.id = b.id
  have := congr($(p a (v.1.1, v.2.1)) * $(q b (v.1.2, v.2.2)))
  --> this : A a (v.1.1, v.2.1).swap * B b (v.1.2, v.2.2).swap = sgn a * A a (v.1.1, v.2.1) * (sgn b * B b (v.1.2, v.2.2))
  rw [sgn, h _ c.1, ← neg_one_pow_eq_pow_mod_two, show Box.kr A B (a, b) (Equiv.prodComm _ _ v) = _ from this]
  --> ⊢ (-1) ^ (parity (fuseL o.id) + parity (fuseR o.id)) * … = … * (sgn a * A a (v.1.1, v.2.1) * (sgn b * B b (v.1.2, v.2.2)) * …)
  simp [c, Box.kr, sgn]; /-> ⊢ (-1) ^ (parity a.id + parity b.id) * (… * (A a (v.1.1, v.2.1) * B b (v.1.2, v.2.2) * (F v.1 r.1 * F v.2 r.2))) = … * ((-1) ^ parity a.id * A a (v.1.1, v.2.1) * ((-1) ^ parity b.id * B b (v.1.2, v.2.2)) * (F v.2 r.2 * F v.1 r.1)) -/ ring

theorem par_bxMul2 (h : Facts.Box) : Par (den3 bxMul2) := by
  rw [bxMul2, den3_mul, den_fused, bxFu]
  --> ⊢ Par (den3 (fuse bxPair 2 2) * (kr (den3 bxMul) (den3 bxMul) * kroneckerMap (fun x1 x2 => x1 * x2) (den3 (fuse bxPair 2 2))ᵀ (den3 (fuse bxPair 2 2))ᵀ))
  exact par_bxMul.fused par_bxMul (fun n c => (h.fuse_par n c.2).resolve_left (not_lt.2 c.1)) _ _ _

theorem gOp_succ (h : Facts.Box) (s w l : ℕ) : den3 bxFu * gOp s w (l + 1) = den3 bxMul2 * kr2 (den3 bxFu * gOp s w l) := by
  simp only [gOp.eq_1 _ _ (l + 1), side_succ, bxMul2, den3_mul, den_fused, Matrix.mul_assoc]
  --> ⊢ den3 bxFu * oprod (den3 bxMul * kr2 (side s 1 l)) (den3 bxMul * kr2 (side s (↑w) l)) = den3 bxFu * (kr (den3 bxMul) (den3 bxMul) * (kroneckerMap (fun x1 x2 => x1 * x2) (den3 bxFu)ᵀ (den3 bxFu)ᵀ * kr2 (den3 bxFu * gOp s w l)))
  refine congrArg (den3 bxFu * ·) ((oprod_kr _ (side s 1 l) (side s w l)).trans (congrArg (_ * ·) ?_))
  --> ⊢ kr (oprod (side s 1 l) (side s (↑w) l)) (oprod (side s 1 l) (side s (↑w) l)) = … * kr2 (den3 bxFu * gOp s w l)
  exact Eq.trans (by rw [gOp_fuse h, gOp]) (kr_mul _ _ (den3 bxFu * gOp s w l) _)

theorem den3_bxGAt (h : Facts.Box) (l s w f g : ℕ) : den3 (bxGAt l s w f g) = den3 bxFu * gOp s w l * treeAt l f ⊗ₖ treeAt l g := by
  rw [bxGAt, den3_bxBox (fun l _ => den3 bxFu * gOp s w l) (by simp [bxOp, par_bxMul2 h]) (by simp [bxOp, gOp_succ h])]
  --> ⊢ 2 ≠ 1 → ∀ (l o : ℕ), tau 2 * flp (den3 bxFu * gOp s w l) = den3 bxFu * gOp s w l
  · intro _ l _
    --> a✝ : 2 ≠ 1
    rw [tau, if_pos rfl, Matrix.mul_assoc, ← flp_mul, gOp_fuse h]
    --> ⊢ flp (den3 bxFu) * flp (gOp s w l) = den3 bxFu * gOp s w l
    ext o r
    --> o : Ix;  r : Om l × Om l  ⊢ (flp (den3 bxFu) * flp (gOp s w l)) o r = (den3 bxFu * gOp s w l) o r
    exact Fintype.sum_equiv (Equiv.prodComm _ _) _ _ fun a => congrArg _ congr($(gOp_swap s w l a) r.1 r.2)
  --> ⊢ ∀ (o : ℕ), den3 (mul bxFu (perm (bxZ (bxSide s 1) (bxSide s w)) 0 3 1 2)) = den3 bxFu * gOp s w 0 * kroneckerMap (fun x1 x2 => x1 * x2) (treeAt 0 0) (treeAt 0 0)
  · intro _
    rw [Matrix.mul_assoc, gOp, ← side_base, den3_mul]; congr 1
    --> ⊢ den (perm (bxZ (bxSide s 1) (bxSide s w)) 0 3 1 2) = oprod (den3 (bxSide s 1)) (den3 (bxSide s w))
    ext; /-> i✝ j✝ : Ix × Ix  ⊢ den (perm (bxZ (bxSide s 1) (bxSide s w)) 0 3 1 2) i✝ j✝ = oprod (den3 (bxSide s 1)) (den3 (bxSide s w)) i✝ j✝ -/ simp [bxZ, mul_apply, Fintype.sum_prod_type, Ix.id_eq_zero, den3, oprod]

theorem den3_bxTop2 (h : Facts.Box) (l s w f g : ℕ) : slice (den3 (bxStep 0 bxTop2 (bxGAt l s w (treeSub f) (treeSub g)) f g)) i0 =
    slice (gOp s w (l + 1) * treeAt (l + 1) f ⊗ₖ treeAt (l + 1) g) (i0, i0) := by
  let E : T3 Ix := single i0 (i0, i0) 1
  have e : den3 bxTop2 = E * ((den3 bxFu)ᵀ * den3 bxMul2) := by
    ext o r
    --> o : Ix;  r : Ix × Ix  ⊢ den3 bxTop2 o r = (E * ((den3 bxFu)ᵀ * den3 bxMul2)) o r
    rw [bxTop2, den3, of_apply, den_join, den3_cut3]
    --> ⊢ ((blk (fun a => InSpan 65535 a.id) (fun s => InSpan 1 s.1.id ∧ InSpan 1 s.2.id) (den3 bxFu))ᵀ * den3 bxMul2) (o, i0) r = …
    by_cases e : o = i0 <;> simp only [E, e, single_mul_apply_same, single_mul_apply_of_ne, ne_eq, not_false_eq_true] <;> simp [mul_apply, blk_apply, e, Ix.id_eq_zero]
    --> e : o = i0
    --> ⊢ (∑ x, if InSpan 65535 x.id then den3 bxFu x (i0, i0) * den3 bxMul2 x r else 0) = ∑ j, den3 bxFu j (i0, i0) * den3 bxMul2 j r
    exact sum_congr rfl fun a _ => ite_eq_left_iff.2 fun h => (mul_eq_zero_of_left (not_not.1 fun e => h (inSpan_all.2 (den_supp e).1.lt)) _).symm
  have m : den3 bxTop2 * kr2 (den3 bxFu * gOp s w l) = E * gOp s w (l + 1) := by simp only [e, Matrix.mul_assoc, ← gOp_succ h, gOp_fuse h]
  have sl {α : Type} (U : Matrix (Ix × Ix) (α × α) ℝ) (o : Ix) : slice (E * U) o = if o = i0 then slice U (i0, i0) else 0 := by
    ext; /-> i✝ j✝ : α  ⊢ slice (E * U) o i✝ j✝ = (if o = i0 then slice U (i0, i0) else 0) i✝ j✝ -/ split <;> simp [slice, E, *]
  rw [den3_bxStep] <;> try rw [den3_bxGAt h, ← kr2_mul, ← Matrix.mul_assoc, m]
  --> ⊢ slice (E * gOp s w (l + 1) * kroneckerMap (fun x1 x2 => x1 * x2) (dbl (treeAt l (treeSub f))) (dbl (treeAt l (treeSub g))) * kroneckerMap (fun x1 x2 => x1 * x2) (symT (den3 (treeNode f)))ᵀ (symT (den3 (treeNode g)))ᵀ) i0 = …
  · simp only [Matrix.mul_assoc, sl, if_true, treeAt, mul_kronecker_mul]
  --> ⊢ Par (den3 bxTop2)
  · intro o r
    --> o : Ix;  r : Ix × Ix  ⊢ den3 bxTop2 o r.swap = sgn o * den3 bxTop2 o r
    rw [e]; by_cases e : o = i0; swap; /-> e : ¬o = i0  ⊢ (E * ((den3 bxFu)ᵀ * den3 bxMul2)) o r.swap = sgn o * (E * ((den3 bxFu)ᵀ * den3 bxMul2)) o r -/ simp [E, e]
    --> e : o = i0
    --> ⊢ (E * ((den3 bxFu)ᵀ * den3 bxMul2)) o r.swap = sgn o * (E * ((den3 bxFu)ᵀ * den3 bxMul2)) o r
    simp only [E, e, single_mul_apply_same, sgn_i0, one_mul]
    --> ⊢ ((den3 bxFu)ᵀ * den3 bxMul2) (i0, i0) r.swap = ((den3 bxFu)ᵀ * den3 bxMul2) (i0, i0) r
    refine sum_congr rfl fun a _ => ?_
    --> a : Ix;  x✝ : a ∈ univ
    --> ⊢ (fun j => (den3 bxFu)ᵀ (i0, i0) j) a * (fun j => den3 bxMul2 j r.swap) a = (fun j => (den3 bxFu)ᵀ (i0, i0) j) a * (fun j => den3 bxMul2 j r) a
    simp only [transpose_apply, par_bxMul2 h a r, bxFu, den3_fuse]; split; swap; /-> h✝ : ¬(InSpan bxPair a.id ∧ InSpan 2 i0.id ∧ InSpan 2 i0.id ∧ fuseL a.id = i0.id ∧ fuseR a.id = i0.id)  ⊢ 0 * (sgn a * den3 bxMul2 a r) = 0 * den3 bxMul2 a r -/ simp
    --> h✝ : InSpan bxPair a.id ∧ InSpan 2 i0.id ∧ InSpan 2 i0.id ∧ fuseL a.id = i0.id ∧ fuseR a.id = i0.id
    --> ⊢ √(2 * ↑(spin a.id) + 1) * cg (spin i0.id) (spin i0.id) (spin a.id) i0.m i0.m a.m * (sgn a * den3 bxMul2 a r) = √(2 * ↑(spin a.id) + 1) * cg (spin i0.id) (spin i0.id) (spin a.id) i0.m i0.m a.m * den3 bxMul2 a r
    next c => simp [sgn, (h.fuse_par _ c.1.2).resolve_left (not_lt.2 c.1.1), c]
  --> ⊢ 0 ≠ 1 → treeSub f = treeSub g → tau 0 * flp (E * gOp s w (l + 1) * kroneckerMap (fun x1 x2 => x1 * x2) (dbl (treeAt l (treeSub f))) (dbl (treeAt l (treeSub g)))) = E * gOp s w (l + 1) * kroneckerMap (fun x1 x2 => x1 * x2) (dbl (treeAt l (treeSub f))) (dbl (treeAt l (treeSub g)))
  · intro _ e
    --> a✝ : 0 ≠ 1;  e : treeSub f = treeSub g
    rw [e, tau, if_neg (by omega), Matrix.one_mul, flp_mul_kron]; congr 1
    --> ⊢ flp (E * gOp s w (l + 1)) = E * gOp s w (l + 1)
    exact slice_ext fun o => by rw [slice_flp, sl]; /-> o : Ix  ⊢ (if o = i0 then slice (gOp s w (l + 1)) (i0, i0) else 0)ᵀ = if o = i0 then slice (gOp s w (l + 1)) (i0, i0) else 0 -/ split <;> simp [gOp_swap]

theorem sum_base (a b c d : Ix) : ((pmul (treeAt 0 0) (treeAt 0 0))ᵀ * pmul (treeAt 0 0) (treeAt 0 0)) (a, b) (c, d) =
    12⁻¹ * ∑ ξ, aff (vec a) ξ * aff (vec b) ξ * aff (vec c) ξ * aff (vec d) ξ ∧
    vertex (treeAt 0 0) a (b, c) = 12⁻¹ * ∑ ξ, aff (vec a) ξ * aff (vec b) ξ * aff (vec c) ξ * aff ![1, 0, 0, 0] ξ := by
  simp only [vertex, mul_apply, transpose_apply, pmul, of_apply, treeAt_aff, card_Om_zero, Nat.cast_ofNat, ← twelve, Finset.mul_sum,
    show ∀ ξ, aff ![1, 0, 0, 0] ξ = 1 by simp [aff]]
  --> ⊢ ∑ j, √12 * ((√12)⁻¹ * aff (vec a) j * ((√12)⁻¹ * aff (vec b) j)) * (√12 * ((√12)⁻¹ * aff (vec c) j * ((√12)⁻¹ * aff (vec d) j))) = ∑ i, (√12)⁻¹ * (√12)⁻¹ * (aff (vec a) i * aff (vec b) i * aff (vec c) i * aff (vec d) i) ∧ ∑ j, (√12)⁻¹ * aff (vec a) j * (√12 * ((√12)⁻¹ * aff (vec b) j * ((√12)⁻¹ * aff (vec c) j))) = ∑ i, (√12)⁻¹ * (√12)⁻¹ * (aff (vec a) i * aff (vec b) i * aff (vec c) i * 1)
  constructor <;> exact sum_congr rfl fun _ _ => by field_simp

theorem den3_bxTriAt (l o f g : ℕ) : den3 (bxTriAt l o f g) = (treeAt l o)ᵀ * pmul (treeAt l f) (treeAt l g) := by
  refine (sorted_bxSorted ?_ l o f g).unsort |> (congrArg den3 (bxTriAt.eq_1 ..)).trans
  --> ⊢ den3 bxCube = tri 0 0 0 0
  rw [den3_bxCube]; ext a ⟨b, c⟩
  --> a b c : Ix  ⊢ formT 1 1 1 0 a (b, c) = tri 0 0 0 0 a (b, c)
  refine Eq.trans ?_ (sum_base a b c c).2.symm
  --> ⊢ formT 1 1 1 0 a (b, c) = 12⁻¹ * ∑ ξ, aff (vec a) ξ * aff (vec b) ξ * aff (vec c) ξ * aff ![1, 0, 0, 0] ξ
  simp only [sum_aff4, formT, of_apply, form, vdot, Matrix.cons_val]; ring

theorem den_bxQuartic : den bxQuartic = (pmul (treeAt 0 0) (treeAt 0 0))ᵀ * pmul (treeAt 0 0) (treeAt 0 0) := by
  have h (a b : Ix) : den2 bxVec a b = vdot (vec a) (vec b) := (den3_bxVec a b i0).trans (by simp [vec])
  ext ⟨a, b⟩ ⟨c, d⟩
  --> a b c d : Ix
  --> ⊢ den bxQuartic (a, b) (c, d) = ((pmul (treeAt 0 0) (treeAt 0 0))ᵀ * pmul (treeAt 0 0) (treeAt 0 0)) (a, b) (c, d)
  rw [(sum_base a b c d).1, sum_aff4]
  simp [bxQuartic, den_bxTimes, swap12, h, cst, den3_bxCube, formT, mul_apply]
  rw [sum_vec (fun x => form 1 1 1 0 x _ _ * form 1 1 1 0 x _ _) (by simp [form, vdot])]
  simp only [form, vdot, Matrix.cons_val]; ring

theorem den3_hull (a : ℕ) (I : Ix) (s : Ix × Ix) : den3 a I s = 0 ∧ den3 a I s.swap = 0 ∨ InSpan (bxHull a) s.1.id ∧ InSpan (bxHull a) s.2.id := by
  by_contra h
  --> h : ¬(den3 a I s = 0 ∧ den3 a I s.swap = 0 ∨ InSpan (bxHull a) s.1.id ∧ InSpan (bxHull a) s.2.id)
  --> ⊢ False
  have {n : ℕ} (h : InSpan (supp a 2) n ∨ InSpan (supp a 3) n) : InSpan (bxHull a) n := by
    obtain h | h := h <;> simp [bxHull, inSpan_span, h.1, h.2, h.lt]
  rw [not_or, not_and_or] at h
  --> h : (¬den3 a I s = 0 ∨ ¬den3 a I s.swap = 0) ∧ ¬(InSpan (bxHull a) s.1.id ∧ InSpan (bxHull a) s.2.id)
  obtain ⟨e | e, h⟩ := h <;> obtain ⟨-, -, c, d⟩ := den_supp e
  --> h : ¬(InSpan (bxHull a) s.1.id ∧ InSpan (bxHull a) s.2.id);  e : ¬den3 a I s = 0
  --> c : InSpan (supp a 2) s.1.id;  d : InSpan (supp a 3) s.2.id
  exacts [h ⟨this (.inl c), this (.inr d)⟩, h ⟨this (.inr d), this (.inl c)⟩]

theorem den_bxQuadStep {s q c d : ℕ} (a b : ℕ) (ok : bxQuadBad s c d = 0) (ab : treeSub a = treeSub b → ∀ r t, den q r.swap t = den q r t)
    (cd : s ≠ 0 → c = d ∧ ∀ r t, den q r t.swap = den q r t) :
    (den3 (bxStep 0 (bxProd s c d) (mulT (bxFuse s (bxHull c) (bxHull d)) q) a b))ᵀ = kr (symT (den3 (treeNode a))) (symT (den3 (treeNode b))) *
      (den q ⊗ₖ den q * (kr (symT (den3 c)) (symT (den3 d)))ᵀ) * (den3 (bxFuse s (supp c 0) (supp d 0)))ᵀ := by
  rw [bxQuadBad, Nat.add_eq_zero_iff] at ok
  --> ok : bxBad s (supp c 0) (supp d 0) = 0 ∧ bxBad s (bxHull c) (bxHull d) = 0
  have hull : (proj (bxHull c) ⊗ₖ proj (bxHull d)) ⊗ₖ (proj (bxHull c) ⊗ₖ proj (bxHull d)) * (kr (symT (den3 c)) (symT (den3 d)))ᵀ =
      (kr (symT (den3 c)) (symT (den3 d)))ᵀ := by
    ext ⟨⟨i, j⟩, i', j'⟩ r
    --> i j i' j' : Ix;  r : Ix × Ix  ⊢ (… * …) ((i, j), i', j') r = … ((i, j), i', j') r
    simp only [proj, diagonal_kronecker_diagonal, diagonal_mul]
    --> ⊢ ((if InSpan (bxHull c) i.id then 1 else 0) * if InSpan (bxHull d) j.id then 1 else 0) * ((if InSpan (bxHull c) i'.id then 1 else 0) * if InSpan (bxHull d) j'.id then 1 else 0) * … = (kr (symT (den3 c)) (symT (den3 d)))ᵀ ((i, j), i', j') r
    obtain e | e := den3_hull c r.1 (i, i') <;> obtain f | f := den3_hull d r.2 (j, j') <;> dsimp at e f <;> simp [kr, symT, e, f]
  have k (X A B : T3 Ix) : kr X X * Aᵀ ⊗ₖ Bᵀ = X ⊗ₖ X * (kr A B)ᵀ := by ext; /-> i✝ j✝ : Ix × Ix  ⊢ (kr X X * …) i✝ j✝ = (… * (kr A B)ᵀ) i✝ j✝ -/ exact Fintype.sum_equiv (Equiv.prodProdProdComm _ _ _ _) _ _ fun _ => rfl
  rw [den3_bxStep] <;> rw [bxProd, den3_mul, den_fused, den3_bxSym, den3_bxSym]
  --> ⊢ (den3 (bxFuse s (supp c 0) (supp d 0)) * (kr (symT (den3 c)) (symT (den3 d)) * kroneckerMap (fun x1 x2 => x1 * x2) (den3 (bxSplit s (bxHull c) (bxHull d)))ᵀ (den3 (bxSplit s (bxHull c) (bxHull d)))ᵀ) * kr (den3 …) (den3 (mulT (bxFuse s (bxHull c) (bxHull d)) q)) * kroneckerMap (fun x1 x2 => x1 * x2) (symT (den3 (treeNode a)))ᵀ (symT (den3 (treeNode b)))ᵀ)ᵀ = …
  · rw [← hull, ← Matrix.mul_assoc (den q ⊗ₖ _), ← mul_kronecker_mul, ← split_fuse ok.2 _ fun h => (cd h).imp_left (congrArg _), mul_kronecker_mul,
      Matrix.mul_assoc _ (kr _ _), k, den3_mulT]
    simp only [transpose_mul, kron_transpose, transpose_transpose, Matrix.mul_assoc]
  --> ⊢ Par (den3 (bxFuse s (supp c 0) (supp d 0)) * (kr (symT (den3 c)) (symT (den3 d)) * kroneckerMap (fun x1 x2 => x1 * x2) (den3 (bxSplit s (bxHull c) (bxHull d)))ᵀ (den3 (bxSplit s (bxHull c) (bxHull d)))ᵀ))
  · rw [bxFuse]; refine (par_symT _).fused (par_symT _) (fun n h => ?_) _ _ _
    --> n : ℕ;  h : InSpan (bxPairs s (supp c 0) (supp d 0)) n
    --> ⊢ parity n = (parity (fuseL n) + parity (fuseR n)) % 2
    have e := span_all h (Nat.add_eq_zero_iff.1 (bxBad.eq_1 .. ▸ ok.1)).2
    --> e : (parity (spanLo (bxPairs s (supp c 0) (supp d 0)) + (n - spanLo (bxPairs s (supp c 0) (supp d 0)))) + parity (fuseL (spanLo (bxPairs s (supp c 0) (supp d 0)) + (n - spanLo (bxPairs s (supp c 0) (supp d 0))))) + parity (fuseR (spanLo (bxPairs s (supp c 0) (supp d 0)) + (n - spanLo (bxPairs s (supp c 0) (supp d 0)))))) % 2 = 0
    have := parity_lt n
    --> this : parity n < 2
    rw [Nat.add_sub_cancel' h.1] at e; /-> e : (parity n + parity (fuseL n) + parity (fuseR n)) % 2 = 0 -/ omega
  · intro _ e
    --> a✝ : 0 ≠ 1;  e : treeSub a = treeSub b  ⊢ (long)
    have (y : ℕ) : flp (den3 (mulT y q)) = den3 (mulT y q) := by rw [den3_mulT, flp_mul]; /-> ⊢ den3 y * flp (den q)ᵀ = den3 y * (den q)ᵀ -/ exact congrArg _ (ext fun t r => ab e r t)
    rw [tau, if_neg (by omega), Matrix.one_mul, flp_mul, flp_kr, this]

theorem den_bxQuadAt (l a b c d : ℕ) (h : bxQuadOKAt l c d = 1) :
    den (bxQuadAt l a b c d) = (pmul (treeAt l a) (treeAt l b))ᵀ * pmul (treeAt l c) (treeAt l d) := by
  induction l generalizing a b c d with
  --> h : bxQuadOKAt 0 c d = 1
  --> ⊢ den (bxQuadAt 0 a b c d) = (pmul (treeAt 0 a) (treeAt 0 b))ᵀ * pmul (treeAt 0 c) (treeAt 0 d)
  | zero => rw [bxQuadAt, if_pos rfl]; /-> ⊢ den bxQuartic = (pmul (treeAt 0 a) (treeAt 0 b))ᵀ * pmul (treeAt 0 c) (treeAt 0 d) -/ exact den_bxQuartic
  | succ l ih =>
    --> ih : ∀ (a b c d : ℕ), bxQuadOKAt l c d = 1 → den (bxQuadAt l a b c d) = (pmul (treeAt l a) (treeAt l b))ᵀ * pmul (treeAt l c) (treeAt l d)
    --> h : bxQuadOKAt (l + 1) c d = 1
    --> ⊢ den (bxQuadAt (l + 1) a b c d) = (pmul (treeAt (l + 1) a) (treeAt (l + 1) b))ᵀ * pmul (treeAt (l + 1) c) (treeAt (l + 1) d)
    rw [bxQuadOKAt, if_neg l.succ_ne_zero, Nat.add_sub_cancel] at h
    --> h : (if bxQuadBad (if c = d then 1 else 0) (treeNode c) (treeNode d) = 0 then bxQuadOKAt l (treeSub c) (treeSub d) else 0) = 1
    rw [bxQuadAt, if_neg l.succ_ne_zero, Nat.add_sub_cancel, bxQuadStep, den_join]
    --> ⊢ (den3 (bxStep 0 (bxProd (if c = d then 1 else 0) (treeNode c) (treeNode d)) (mulT (bxFuse (if c = d then 1 else 0) (bxHull (treeNode c)) (bxHull (treeNode d))) (bxQuadAt l (treeSub a) (treeSub b) (treeSub c) (treeSub d))) a b))ᵀ * den3 (bxSplit (if c = d then 1 else 0) (supp (treeNode c) 0) (supp (treeNode d) 0)) = …
    have cd : (if c = d then 1 else 0) ≠ 0 → c = d := by simp
    generalize (if c = d then 1 else 0) = s at h cd
    --> s : ℕ
    --> h : (if bxQuadBad s (treeNode c) (treeNode d) = 0 then bxQuadOKAt l (treeSub c) (treeSub d) else 0) = 1
    --> cd : s ≠ 0 → c = d
    --> ⊢ (den3 (bxStep 0 (bxProd s (treeNode c) (treeNode d)) (mulT (bxFuse s (bxHull (treeNode c)) (bxHull (treeNode d))) …) a b))ᵀ * den3 (bxSplit s (supp (treeNode c) 0) (supp (treeNode d) 0)) = …
    split_ifs at h with ok
    --> ok : bxQuadBad s (treeNode c) (treeNode d) = 0;  h : bxQuadOKAt l (treeSub c) (treeSub d) = 1
    have p (F G : Matrix (Om l) Ix ℝ) (A B : T3 Ix) : pmul (dbl F * Aᵀ) (dbl G * Bᵀ) = dbl (pmul F G) * (kr A B)ᵀ := pmul_kron F G A B
    have g (F G : Matrix (Om l) (Ix × Ix) ℝ) : (dbl F)ᵀ * dbl G = (Fᵀ * G) ⊗ₖ (Fᵀ * G) := (mul_kronecker_mul Fᵀ G Fᵀ G).symm
    have w {l : ℕ} (F : Matrix (Om l) Ix ℝ) (ξ : Om l) (r : Ix × Ix) : pmul F F ξ r.swap = pmul F F ξ r := congrArg₂ (· * ·) rfl (mul_comm (F ξ r.2) (F ξ r.1))
    have r (t : ℕ) : treeAt (l + 1) t * proj (supp (treeNode t) 0) = treeAt (l + 1) t := by
      refine (Matrix.mul_assoc ..).trans (congrArg _ (ext fun i I => ?_))
      --> i : Ix × Ix;  I : Ix
      --> ⊢ ((symT (den3 (treeNode t)))ᵀ * proj (supp (treeNode t) 0)) i I = (symT (den3 (treeNode t)))ᵀ i I
      rw [proj, mul_diagonal]; split; /-> h✝ : InSpan (supp (treeNode t) 0) I.id  ⊢ (symT (den3 (treeNode t)))ᵀ i I * 1 = (symT (den3 (treeNode t)))ᵀ i I -/ · exact mul_one _
      --> h✝ : ¬InSpan (supp (treeNode t) 0) I.id
      --> ⊢ (symT (den3 (treeNode t)))ᵀ i I * 0 = (symT (den3 (treeNode t)))ᵀ i I
      next h => simp [symT, show ∀ i, den3 (treeNode t) I i = 0 from fun _ => not_not.1 fun e => h (den_supp e).1]
    rw [den_bxQuadStep a b ok] <;> rw [ih _ _ _ _ h]
    · rw [← r c, ← r d, pmul_mul, ← Matrix.mul_assoc (pmul _ _)ᵀ, ← split_fuse (Nat.add_eq_zero_iff.1 (bxQuadBad.eq_1 .. ▸ ok)).1]
      · simp only [treeAt, p, ← g, transpose_mul, transpose_transpose, Matrix.mul_assoc]
      --> ⊢ s ≠ 0 → supp (treeNode c) 0 = supp (treeNode d) 0 ∧ ∀ (a_2 r : Ix × Ix), (… * …) a_2 r.swap = ((pmul (treeAt (l + 1) a) (treeAt (l + 1) b))ᵀ * pmul (treeAt (l + 1) c) (treeAt (l + 1) d)) a_2 r
      · intro e; /-> e : s ≠ 0  ⊢ … ∧ ∀ (a_1 r : Ix × Ix), … a_1 r.swap = … a_1 r -/ simp only [cd e, mul_apply, w, implies_true, and_self]
    --> ⊢ treeSub a = treeSub b → ∀ (r t : Ix × Ix), ((pmul (treeAt l (treeSub a)) (treeAt l (treeSub b)))ᵀ * pmul (treeAt l (treeSub c)) (treeAt l (treeSub d))) r.swap t = ((pmul (treeAt l (treeSub a)) (treeAt l (treeSub b)))ᵀ * pmul (treeAt l (treeSub c)) (treeAt l (treeSub d))) r t
    · intro e; /-> e : treeSub a = treeSub b -/ simp only [e, mul_apply, transpose_apply, w, implies_true]
    --> ⊢ s ≠ 0 → treeNode c = treeNode d ∧ ∀ (r t : Ix × Ix), ((pmul (treeAt l (treeSub a)) (treeAt l (treeSub b)))ᵀ * pmul (treeAt l (treeSub c)) (treeAt l (treeSub d))) r t.swap = ((pmul (treeAt l (treeSub a)) (treeAt l (treeSub b)))ᵀ * pmul (treeAt l (treeSub c)) (treeAt l (treeSub d))) r t
    · intro e; /-> e : s ≠ 0 -/ simp only [cd e, mul_apply, w, implies_true, and_self]

end
end Kag.Box

end

section -- Box.Bonami

/-! Bonami's inequality. -/
namespace Kag.Box
open Finset Matrix Kronecker Phys
set_option maxHeartbeats 200000
variable {Ω κ : Type} [Fintype Ω] [Fintype κ]

structure Hyper (X Y : Matrix Ω κ ℝ) : Prop where
  pos : ∀ r s : κ × κ, 0 ≤ ∑ ξ, X ξ r.1 * Y ξ r.2 * (X ξ s.1 * Y ξ s.2)
  le : ∀ f g, Fintype.card Ω * ∑ ξ, ((X *ᵥ f) ξ * (Y *ᵥ g) ξ) ^ 2 ≤ (l2 f * l2 g) ^ 2

theorem Hyper.kron {X Y : Matrix Ω κ ℝ} (h : Hyper X Y) : Hyper (X ⊗ₖ X) (Y ⊗ₖ Y) where
  pos r s := (mul_nonneg (h.pos (r.1.1, r.2.1) (s.1.1, s.2.1)) (h.pos (r.1.2, r.2.2) (s.1.2, s.2.2))).trans_eq <| by
    --> ⊢ (∑ ξ, X ξ (r.1.1, r.2.1).1 * Y ξ (r.1.1, r.2.1).2 * (X ξ (s.1.1, s.2.1).1 * Y ξ (s.1.1, s.2.1).2)) * ∑ ξ, X ξ (r.1.2, r.2.2).1 * Y ξ (r.1.2, r.2.2).2 * (X ξ (s.1.2, s.2.2).1 * Y ξ (s.1.2, s.2.2).2) = ∑ ξ, kroneckerMap (fun x1 x2 => x1 * x2) X X ξ r.1 * kroneckerMap (fun x1 x2 => x1 * x2) Y Y ξ r.2 * (kroneckerMap (fun x1 x2 => x1 * x2) X X ξ s.1 * kroneckerMap (fun x1 x2 => x1 * x2) Y Y ξ s.2)
    rw [sum_mul_sum, ← Fintype.sum_prod_type']
    --> ⊢ ∑ x, X x.1 (r.1.1, r.2.1).1 * Y x.1 (r.1.1, r.2.1).2 * (X x.1 (s.1.1, s.2.1).1 * Y x.1 (s.1.1, s.2.1).2) * (X x.2 (r.1.2, r.2.2).1 * Y x.2 (r.1.2, r.2.2).2 * (X x.2 (s.1.2, s.2.2).1 * Y x.2 (s.1.2, s.2.2).2)) = …
    exact sum_congr rfl fun _ _ => by simp only [kroneckerMap_apply]; /-> x✝¹ : Ω × Ω;  x✝ : x✝¹ ∈ univ  ⊢ X x✝¹.1 r.1.1 * Y x✝¹.1 r.2.1 * (X x✝¹.1 s.1.1 * Y x✝¹.1 s.2.1) * (X x✝¹.2 r.1.2 * Y x✝¹.2 r.2.2 * (X x✝¹.2 s.1.2 * Y x✝¹.2 s.2.2)) = X x✝¹.1 r.1.1 * X x✝¹.2 r.1.2 * (Y x✝¹.1 r.2.1 * Y x✝¹.2 r.2.2) * (X x✝¹.1 s.1.1 * X x✝¹.2 s.1.2 * (Y x✝¹.1 s.2.1 * Y x✝¹.2 s.2.2)) -/ ring
  le f g := by
    --> ⊢ ↑(Fintype.card (Ω × Ω)) * ∑ ξ, ((kroneckerMap (fun x1 x2 => x1 * x2) X X *ᵥ f) ξ * (kroneckerMap (fun x1 x2 => x1 * x2) Y Y *ᵥ g) ξ) ^ 2 ≤ (l2 f * l2 g) ^ 2
    have e (X : Matrix Ω κ ℝ) (f : κ × κ → ℝ) (ξ η : Ω) : (X ⊗ₖ X *ᵥ f) (ξ, η) = (X *ᵥ fun a => (X *ᵥ fun b => f (a, b)) η) ξ := by
      simp [mulVec, dotProduct, Fintype.sum_prod_type, Finset.mul_sum, mul_assoc]
    have q (f g : κ → ℝ) : ∑ ξ, ((X *ᵥ f) ξ * (Y *ᵥ g) ξ) ^ 2 =
        ∑ r : (κ × κ) × κ × κ, (∑ ξ, X ξ r.1.1 * Y ξ r.1.2 * (X ξ r.2.1 * Y ξ r.2.2)) * (f r.1.1 * g r.1.2 * (f r.2.1 * g r.2.2)) := by
      simp only [sq, mulVec, dotProduct, sum_mul_sum]
      --> ⊢ ∑ x, ∑ x_1, ∑ x_2, ∑ i, ∑ j, X x x_1 * f x_1 * (Y x i * g i) * (X x x_2 * f x_2 * (Y x j * g j)) = …
      simp only [Finset.sum_mul]; conv_rhs => rw [sum_comm]
      --> ⊢ … = ∑ y, ∑ x, X y x.1.1 * Y y x.1.2 * (X y x.2.1 * Y y x.2.2) * (f x.1.1 * g x.1.2 * (f x.2.1 * g x.2.2))
      refine sum_congr rfl fun _ _ => ?_
      --> x✝¹ : Ω;  x✝ : x✝¹ ∈ univ
      --> ⊢ ∑ x, ∑ x_1, ∑ i, ∑ j, X x✝¹ x * f x * (Y x✝¹ i * g i) * (X x✝¹ x_1 * f x_1 * (Y x✝¹ j * g j)) = ∑ x, X x✝¹ x.1.1 * Y x✝¹ x.1.2 * (X x✝¹ x.2.1 * Y x✝¹ x.2.2) * …
      simp only [← Fintype.sum_prod_type']
      --> ⊢ ∑ x, X x✝¹ x.1 * f x.1 * (Y x✝¹ x.2.2.1 * g x.2.2.1) * (X x✝¹ x.2.1 * f x.2.1 * (Y x✝¹ x.2.2.2 * g x.2.2.2)) = …
      exact Fintype.sum_equiv ((Equiv.prodAssoc ..).symm.trans (Equiv.prodProdProdComm ..)) _ _ fun _ => by simp; /-> x✝¹ : x✝² ∈ univ;  x✝ : κ × κ × κ × κ  ⊢ X x✝² x✝.1 * f x✝.1 * (Y x✝² x✝.2.2.1 * g x✝.2.2.1) * (X x✝² x✝.2.1 * f x✝.2.1 * (Y x✝² x✝.2.2.2 * g x✝.2.2.2)) = X x✝² x✝.1 * Y x✝² x✝.2.2.1 * (X x✝² x✝.2.1 * Y x✝² x✝.2.2.2) * (f x✝.1 * g x✝.2.2.1 * (f x✝.2.1 * g x✝.2.2.2)) -/ ring
    have n (f : κ × κ → ℝ) : l2 (fun a => l2 fun b => f (a, b)) = l2 f := by rw [l2, l2]; /-> ⊢ √(∑ i, (l2 fun b => f (i, b)) ^ 2) = √(∑ i, f i ^ 2) -/ simp only [l2_sq, Fintype.sum_prod_type]
    have b (f g : κ → ℝ) : l2 (fun ξ => √(Fintype.card Ω) * ((X *ᵥ f) ξ * (Y *ᵥ g) ξ)) ≤ l2 f * l2 g :=
      (l2_le_iff (by positivity)).2 (by simpa [mul_pow √_, Finset.mul_sum] using h.le f g)
    grw [← n f, ← n g, ← h.le, Fintype.card_prod, Nat.cast_mul, mul_assoc]
    --> ⊢ ↑(Fintype.card Ω) * (↑(Fintype.card Ω) * …) ≤ ↑(Fintype.card Ω) * ∑ ξ, ((X *ᵥ fun a => l2 fun b => f (a, b)) ξ * (Y *ᵥ fun a => l2 fun b => g (a, b)) ξ) ^ 2
    refine mul_le_mul_of_nonneg_left ?_ (by positivity)
    --> ⊢ ↑(Fintype.card Ω) * … ≤ …
    rw [Fintype.sum_prod_type_right]; simp only [e, q]
    --> ⊢ ↑(Fintype.card Ω) * ∑ x, ∑ r, (∑ ξ, X ξ r.1.1 * Y ξ r.1.2 * (X ξ r.2.1 * Y ξ r.2.2)) * ((X *ᵥ fun b => f (r.1.1, b)) x * (Y *ᵥ fun b => g (r.1.2, b)) x * ((X *ᵥ fun b => f (r.2.1, b)) x * (Y *ᵥ fun b => g (r.2.2, b)) x)) ≤ ∑ r, (∑ ξ, X ξ r.1.1 * Y ξ r.1.2 * (X ξ r.2.1 * Y ξ r.2.2)) * (((l2 fun b => f (r.1.1, b)) * l2 fun b => g (r.1.2, b)) * ((l2 fun b => f (r.2.1, b)) * l2 fun b => g (r.2.2, b)))
    rw [sum_comm, Finset.mul_sum]
    --> ⊢ ∑ i, ↑(Fintype.card Ω) * ∑ x, (∑ ξ, X ξ i.1.1 * Y ξ i.1.2 * (X ξ i.2.1 * Y ξ i.2.2)) * ((X *ᵥ fun b => f (i.1.1, b)) x * (Y *ᵥ fun b => g (i.1.2, b)) x * ((X *ᵥ fun b => f (i.2.1, b)) x * (Y *ᵥ fun b => g (i.2.2, b)) x)) ≤ …
    refine sum_le_sum fun r _ => ?_
    --> r : (κ × κ) × κ × κ;  x✝ : r ∈ univ
    --> ⊢ ↑(Fintype.card Ω) * ∑ x, … * ((X *ᵥ fun b => f (r.1.1, b)) x * (Y *ᵥ fun b => g (r.1.2, b)) x * ((X *ᵥ fun b => f (r.2.1, b)) x * (Y *ᵥ fun b => g (r.2.2, b)) x)) ≤ (∑ ξ, X ξ r.1.1 * Y ξ r.1.2 * (X ξ r.2.1 * Y ξ r.2.2)) * …
    rw [← Finset.mul_sum, mul_left_comm]
    --> ⊢ … * (↑(Fintype.card Ω) * ∑ i, (X *ᵥ fun b => f (r.1.1, b)) i * (Y *ᵥ fun b => g (r.1.2, b)) i * ((X *ᵥ fun b => f (r.2.1, b)) i * (Y *ᵥ fun b => g (r.2.2, b)) i)) ≤ …
    refine mul_le_mul_of_nonneg_left (le_trans ?_ (mul_le_mul (b _ _) (b _ _) (by positivity) (by positivity))) (h.pos _ _)
    --> ⊢ ↑(Fintype.card Ω) * … ≤ (l2 fun ξ => √↑(Fintype.card Ω) * ((X *ᵥ fun b => f (r.1.1, b)) ξ * (Y *ᵥ fun b => g (r.1.2, b)) ξ)) * l2 fun ξ => √↑(Fintype.card Ω) * ((X *ᵥ fun b => f (r.2.1, b)) ξ * (Y *ᵥ fun b => g (r.2.2, b)) ξ)
    grw [← abs_dot_le, ← le_abs_self]
    --> ⊢ … ≤ (fun ξ => …) ⬝ᵥ …
    simp [dotProduct, mul_mul_mul_comm √_, Finset.mul_sum]

theorem hyper_Bm {v w a b : ℝ} (ha : 0 < a) (hb : 0 < b) (hv : v * a ^ 2 = 1) (hw : w * b ^ 2 = 1) (h1 : 1 < v) (h : 4 ≤ (v - 1) * (w - 1)) :
    Hyper (Bm a) (Bm b) := by
  let D (a : ℝ) (f : Fin 4 → ℝ) := ![f 0, a * f 1, a * f 2, a * f 3]
  have e (f g f' g' : Fin 4 → ℝ) : ∑ ξ, (Bm a *ᵥ f) ξ * (Bm b *ᵥ g) ξ * ((Bm a *ᵥ f') ξ * (Bm b *ᵥ g') ξ) =
      12⁻¹ * 12⁻¹ * ∑ ξ, aff (D a f) ξ * aff (D b g) ξ * aff (D a f') ξ * aff (D b g') ξ := by
    have (a : ℝ) (f : Fin 4 → ℝ) (ξ : Om 0) : (Bm a *ᵥ f) ξ = (√12)⁻¹ * aff (D a f) ξ := by
      simp [mulVec, dotProduct, Bm, quat_kick, Fin.sum_univ_four, aff, D]; /-> ⊢ (√12)⁻¹ * f 0 + (√12)⁻¹ * (a * ico ξ 0) * f 1 + (√12)⁻¹ * (a * ico ξ 1) * f 2 + (√12)⁻¹ * (a * ico ξ 2) * f 3 = (√12)⁻¹ * (f 0 + a * f 1 * ico ξ 0 + a * f 2 * ico ξ 1 + a * f 3 * ico ξ 2) -/ ring
    simp only [this, ← twelve, Finset.mul_sum]; /-> ⊢ ∑ x, (√12)⁻¹ * aff (D a f) x * ((√12)⁻¹ * aff (D b g) x) * ((√12)⁻¹ * aff (D a f') x * ((√12)⁻¹ * aff (D b g') x)) = ∑ i, (√12)⁻¹ * (√12)⁻¹ * ((√12)⁻¹ * (√12)⁻¹) * (aff (D a f) i * aff (D b g) i * aff (D a f') i * aff (D b g') i) -/ exact sum_congr rfl fun _ _ => by ring
  refine ⟨fun r s => ?_, fun f g => ?_⟩
  --> r s : Fin 4 × Fin 4  ⊢ 0 ≤ ∑ ξ, Bm a ξ r.1 * Bm b ξ r.2 * (Bm a ξ s.1 * Bm b ξ s.2)
  · have (a : ℝ) (ξ : Om 0) (k : Fin 4) : Bm a ξ k = (Bm a *ᵥ fun i => (if i = k then 1 else 0) ^ 2) ξ := by simp [mulVec, dotProduct]
    simp only [this, e, sum_aff4]; simp only [vdot, D, Matrix.cons_val]; positivity
  --> f g : Fin 4 → ℝ
  --> ⊢ ↑(Fintype.card (Om 0)) * ∑ ξ, ((Bm a *ᵥ f) ξ * (Bm b *ᵥ g) ξ) ^ 2 ≤ (l2 f * l2 g) ^ 2
  have n {v a : ℝ} (h : v * a ^ 2 = 1) (f : Fin 4 → ℝ) : l2 f ^ 2 = D a f 0 ^ 2 + v * vdot (D a f) (D a f) := by
    simp only [l2_sq, Fin.sum_univ_four, vdot, D, Matrix.cons_val]; /-> ⊢ f 0 ^ 2 + f 1 ^ 2 + f 2 ^ 2 + f 3 ^ 2 = f 0 ^ 2 + v * (a * f 1 * (a * f 1) + a * f 2 * (a * f 2) + a * f 3 * (a * f 3)) -/ linear_combination -(f 1 ^ 2 + f 2 ^ 2 + f 3 ^ 2) * h
  rw [mul_pow, n hv f, n hw g]; simp only [sq (_ * _), e, sum_aff4, card_Om_zero]
  generalize D a f = x, D b g = y
  --> x y : Fin (Nat.succ 0).succ.succ.succ → ℝ
  --> ⊢ ↑12 * (12⁻¹ * 12⁻¹ * (12 * (x 0 * y 0 * x 0 * y 0 + x 0 * y 0 * vdot x y + x 0 * x 0 * vdot y y + x 0 * y 0 * vdot y x + y 0 * x 0 * vdot x y + y 0 * y 0 * vdot x x + x 0 * y 0 * vdot x y + 3 / 5 * (vdot x y * vdot x y + vdot x x * vdot y y + vdot x y * vdot y x)))) ≤ (x 0 ^ 2 + v * vdot x x) * (y 0 ^ 2 + w * vdot y y)
  have p (x : Fin 4 → ℝ) : 0 ≤ vdot x x := by simp only [vdot, ← sq]; /-> ⊢ 0 ≤ x 1 ^ 2 + x 2 ^ 2 + x 3 ^ 2 -/ positivity
  have c1 := p ![0, x 1 * y 2 - x 2 * y 1, x 2 * y 3 - x 3 * y 2, x 3 * y 1 - x 1 * y 3]
  --> c1 : 0 ≤ vdot ![0, x 1 * y 2 - x 2 * y 1, x 2 * y 3 - x 3 * y 2, x 3 * y 1 - x 1 * y 3] ![0, x 1 * y 2 - x 2 * y 1, x 2 * y 3 - x 3 * y 2, x 3 * y 1 - x 1 * y 3]
  have c2 := p fun k => (v - 1) * y 0 * x k - 2 * x 0 * y k
  --> c2 : 0 ≤ vdot (fun k => (v - 1) * y 0 * x k - 2 * x 0 * y k) fun k => (v - 1) * y 0 * x k - 2 * x 0 * y k
  have c3 := mul_nonneg (mul_nonneg (p y) (sq_nonneg (x 0))) (sub_nonneg.2 h)
  --> c3 : 0 ≤ vdot y y * x 0 ^ 2 * ((v - 1) * (w - 1) - 4)
  have c4 := mul_nonneg (mul_nonneg (p x) (p y)) (show 0 ≤ v * w - 9 / 5 by
    linarith [pos_of_mul_pos_right (four_pos.trans_le h) (by linarith)])
  --> c4 : 0 ≤ vdot x x * vdot y y * (v * w - 9 / 5)
  have c5 : 4 * x 0 * y 0 * vdot x y ≤ (v - 1) * y 0 ^ 2 * vdot x x + (w - 1) * x 0 ^ 2 * vdot y y :=
    le_of_mul_le_mul_left (by simp only [vdot] at c2 c3 ⊢; linear_combination c2 + c3) (sub_pos.2 h1)
  simp only [vdot, Matrix.cons_val] at c1 c4 c5 ⊢
  --> c1 : 0 ≤ (x 1 * y 2 - x 2 * y 1) * (x 1 * y 2 - x 2 * y 1) + (x 2 * y 3 - x 3 * y 2) * (x 2 * y 3 - x 3 * y 2) + (x 3 * y 1 - x 1 * y 3) * (x 3 * y 1 - x 1 * y 3)
  --> c4 : 0 ≤ (x 1 * x 1 + x 2 * x 2 + x 3 * x 3) * (y 1 * y 1 + y 2 * y 2 + y 3 * y 3) * (v * w - 9 / 5)
  --> c5 : 4 * x 0 * y 0 * (x 1 * y 1 + x 2 * y 2 + x 3 * y 3) ≤ (v - 1) * y 0 ^ 2 * (x 1 * x 1 + x 2 * x 2 + x 3 * x 3) + (w - 1) * x 0 ^ 2 * (y 1 * y 1 + y 2 * y 2 + y 3 * y 3)
  --> ⊢ (long)
  linear_combination 6 / 5 * c1 + c4 + c5

theorem bonami {v w : ℕ} (h : 4 ≤ (v - 1) * (w - 1)) {l : ℕ} {f g : Om l → ℝ} (hf : tpow (P0 + P1) l *ᵥ f = f) (hg : tpow (P0 + P1) l *ᵥ g = g) :
    Fintype.card (Om l) * ∑ ξ, (f ξ * g ξ) ^ 2 ≤ (l2 (mehler √v l *ᵥ f) * l2 (mehler √w l *ᵥ g)) ^ 2 := by
  obtain ⟨hv, hw⟩ : 1 < v ∧ 1 < w := by simpa using four_pos.trans_le h
  obtain ⟨κ, _, X, Y, H, hX, hY⟩ : ∃ (κ : Type) (_ : Fintype κ) (X Y : Matrix (Om l) κ ℝ),
      Hyper X Y ∧ X * (mehler v l * X)ᵀ = tpow (P0 + P1) l ∧ Y * (mehler w l * Y)ᵀ = tpow (P0 + P1) l := by
    clear hf hg f g
    induction l with
    | zero =>
      --> ⊢ ∃ κ x X Y, Hyper X Y ∧ X * (mehler (↑v) 0 * X)ᵀ = tpow (P0 + P1) 0 ∧ Y * (mehler (↑w) 0 * Y)ᵀ = tpow (P0 + P1) 0
      have e {v : ℕ} (h : 1 < v) : v * (√v)⁻¹ ^ 2 = 1 := by field_simp; /-> ⊢ ↑v = √↑v ^ 2 -/ simp
      refine ⟨_, _, _, _, hyper_Bm (by positivity) (by positivity) (e hv) (e hw) (mod_cast hv) (by rify [hv, hw] at h; exact h), ?_⟩
      --> ⊢ Bm (√↑v)⁻¹ * (mehler (↑v) 0 * Bm (√↑v)⁻¹)ᵀ = tpow (P0 + P1) 0 ∧ Bm (√↑w)⁻¹ * (mehler (↑w) 0 * Bm (√↑w)⁻¹)ᵀ = tpow (P0 + P1) 0
      simp only [mehler_Bm, Bm_mulT, mul_left_comm _⁻¹, ← sq, e hv, e hw, one_smul, tpow, and_self]
    | succ l ih =>
      --> ih : ∃ κ x X Y, Hyper X Y ∧ X * (mehler (↑v) l * X)ᵀ = tpow (P0 + P1) l ∧ Y * (mehler (↑w) l * Y)ᵀ = tpow (P0 + P1) l
      --> ⊢ ∃ κ x X Y, Hyper X Y ∧ X * (mehler (↑v) (l + 1) * X)ᵀ = tpow (P0 + P1) (l + 1) ∧ Y * (mehler (↑w) (l + 1) * Y)ᵀ = tpow (P0 + P1) (l + 1)
      obtain ⟨κ, _, X, Y, H, hX, hY⟩ := ih
      --> κ : Type;  w✝ : Fintype κ;  X Y : Matrix (Om l) κ ℝ;  H : Hyper X Y
      --> hX : X * (mehler (↑v) l * X)ᵀ = tpow (P0 + P1) l;  hY : Y * (mehler (↑w) l * Y)ᵀ = tpow (P0 + P1) l
      have e {X : Matrix (Om l) κ ℝ} {M P : Matrix (Om l) (Om l) ℝ} (h : X * (M * X)ᵀ = P) : X ⊗ₖ X * (M ⊗ₖ M * X ⊗ₖ X)ᵀ = P ⊗ₖ P := by
        rw [← mul_kronecker_mul, kron_transpose, ← mul_kronecker_mul, h]
      exact ⟨_, _, X ⊗ₖ X, Y ⊗ₖ Y, H.kron, e hX, e hY⟩
  --> κ : Type;  w✝ : Fintype κ;  X Y : Matrix (Om l) κ ℝ;  H : Hyper X Y
  --> hX : X * (mehler (↑v) l * X)ᵀ = tpow (P0 + P1) l;  hY : Y * (mehler (↑w) l * Y)ᵀ = tpow (P0 + P1) l
  have e {v : ℕ} {X : Matrix (Om l) κ ℝ} {f : Om l → ℝ} (hX : X * (mehler v l * X)ᵀ = tpow (P0 + P1) l) (hf : tpow (P0 + P1) l *ᵥ f = f) :
      ∃ c, X *ᵥ c = f ∧ l2 (mehler √v l *ᵥ f) = l2 c := by
    rw [← hX, ← mulVec_mulVec] at hf
    --> hf : X *ᵥ (mehler (↑v) l * X)ᵀ *ᵥ f = f
    refine ⟨_, hf, (sq_eq_sq₀ (by positivity) (by positivity)).1 ?_⟩
    --> ⊢ l2 (mehler (√↑v) l *ᵥ f) ^ 2 = l2 ((mehler (↑v) l * X)ᵀ *ᵥ f) ^ 2
    rw [l2_sq_dot, l2_sq_dot, dotProduct_mulVec, dotProduct_mulVec, ← mulVec_transpose, ← mulVec_transpose, transpose_transpose,
      ← mulVec_mulVec _ _ X, hf, mulVec_mulVec, mehler_transpose, mehler_mul, Real.mul_self_sqrt v.cast_nonneg]
  obtain ⟨c, rfl, e1⟩ := e hX hf
  --> c : κ → ℝ;  hf : tpow (P0 + P1) l *ᵥ X *ᵥ c = X *ᵥ c;  e1 : l2 (mehler (√↑v) l *ᵥ X *ᵥ c) = l2 c
  --> ⊢ ↑(Fintype.card (Om l)) * ∑ ξ, ((X *ᵥ c) ξ * g ξ) ^ 2 ≤ (l2 (mehler (√↑v) l *ᵥ X *ᵥ c) * l2 (mehler (√↑w) l *ᵥ g)) ^ 2
  obtain ⟨d, rfl, e2⟩ := e hY hg
  --> d : κ → ℝ;  hg : tpow (P0 + P1) l *ᵥ Y *ᵥ d = Y *ᵥ d;  e2 : l2 (mehler (√↑w) l *ᵥ Y *ᵥ d) = l2 d
  --> ⊢ ↑(Fintype.card (Om l)) * ∑ ξ, ((X *ᵥ c) ξ * (Y *ᵥ d) ξ) ^ 2 ≤ (l2 (mehler (√↑v) l *ᵥ X *ᵥ c) * l2 (mehler (√↑w) l *ᵥ Y *ᵥ d)) ^ 2
  rw [e1, e2]; /-> ⊢ ↑(Fintype.card (Om l)) * ∑ ξ, ((X *ᵥ c) ξ * (Y *ᵥ d) ξ) ^ 2 ≤ (l2 c * l2 d) ^ 2 -/ exact H.le c d

end Kag.Box

end

section -- Box.Ring



/-! Traces of powers of `Kᵀ K`. -/
namespace Kag.Box
open Finset Matrix Numerics Phys
set_option maxHeartbeats 200000
noncomputable section

def cfg (n a : ℕ) (i : Fin n) : Bool := a.testBit i

theorem sum_cfg (n : ℕ) (f : (Fin n → Bool) → ℝ) : ∑ s, f s = ∑ a ∈ range (2 ^ n), f (cfg n a) := by
  rw [sum_range]
  --> ⊢ ∑ s, f s = ∑ i, f (cfg n ↑i)
  exact (((Fintype.bijective_iff_surjective_and_card fun a : Fin (2 ^ n) => cfg n a).2
    ⟨fun s => ⟨⟨Nat.ofBits s, Nat.ofBits_lt_two_pow s⟩, funext fun i => by simp [cfg]⟩, by simp⟩).sum_comp f).symm

def bond (γ : ℝ) : Op (Fin 2) := of fun s t => dl (s 0) (t 0) * dl (s 1) (t 1) + cov γ (s 0) (t 0) (s 1) (t 1)

theorem isGate_bond (γ : ℝ) : IsGate γ (bond γ) := fun s t => by
  --> ⊢ ∑ ξ, spins (fun x => kick γ ξ) s t = 12 * ↑(bond γ s t)
  simp only [spins, Fin.prod_univ_two, (sum_rep γ _ _ _ _).1, bond, of_apply]

theorem lay_bond {k n : ℕ} (e : Fin k × Fin 2 ≃ Fin n) (γ : ℝ) (a b : ℕ) :
    lay e (fun _ => bond γ) (cfg n a) (cfg n b) = ∏ i, bxBond (γ ^ 2) a b (e (i, 0)) (e (i, 1)) := by
  have h (i j : ℕ) (t : ℝ) : (if bxBit a i = bxBit b j then t else 0) = dl (a.testBit i) (b.testBit j) * t := by
    simp only [bxBit, ← Nat.toNat_testBit]; /-> ⊢ (if (a.testBit i).toNat = (b.testBit j).toNat then t else 0) = dl (a.testBit i) (b.testBit j) * t -/ cases a.testBit i <;> cases b.testBit j <;> simp [dl]
  rw [lay, of_apply]
  --> ⊢ (∏ x, bond γ (fun d => cfg n a (e (x, d))) fun d => cfg n b (e (x, d))) = …
  refine prod_congr rfl fun i _ => ?_
  --> i : Fin k;  x✝ : i ∈ univ  ⊢ (bond γ (fun d => cfg n a (e (i, d))) fun d => cfg n b (e (i, d))) = …
  simp only [bxBond, ite_and, h, bond, of_apply, cfg, cov]; ring

theorem bxRing_hol (k v w : ℕ) {γ γ' : ℝ} (h : v * cst 2 ^ 2 = γ ^ 2) (h' : w * cst 3 ^ 2 = γ' ^ 2) {K : Matrix (Om nLev) (Om nLev) ℝ}
    (hK : ∀ ξ η, K ξ η = (hol γ γ' nLev ξ η).re / Fintype.card (Om nLev)) : bxRing (k + 1) v w = ((Kᵀ * K) ^ (k + 1)).trace := by
  let e : Fin (k + 1) × Fin 2 ≃ _ := finProdFinEquiv
  let f := (Equiv.prodCongrLeft ![.addRight 1, .refl _]).trans e
  have s (l a b : ℕ) : bxRing.sq (2 ^ ((k + 1) * 2)) (fun a b => ∏ i ∈ range (k + 1), bxBond (γ ^ 2) a b (2 * i) (1 + 2 * i))
      (fun a b => ∏ i ∈ range (k + 1), bxBond (γ' ^ 2) a b (2 * ((i + 1) % (k + 1))) (1 + 2 * i)) l a b =
      sqr (lay f (fun _ => bond γ') * lay e fun _ => bond γ) l (cfg _ a) (cfg _ b) := by
    induction l generalizing a b with
    --> ⊢ bxRing.sq (2 ^ ((k + 1) * 2)) … … 0 a b = sqr … 0 (cfg ((k + 1) * 2) a) (cfg ((k + 1) * 2) b)
    | zero => rw [bxRing.sq]; simp [sqr, mul_apply, sum_cfg, lay_bond, prod_range, e, f, Fin.val_add]
    --> ih : ∀ (a b : ℕ), bxRing.sq (2 ^ ((k + 1) * 2)) (fun a b => ∏ i ∈ range (k + 1), bxBond (γ ^ 2) a b (2 * i) (1 + 2 * i)) (fun a b => ∏ i ∈ range (k + 1), bxBond (γ' ^ 2) a b (2 * ((i + 1) % (k + 1))) (1 + 2 * i)) l a b = sqr ((lay f fun x => bond γ') * lay e fun x => bond γ) l (cfg ((k + 1) * 2) a) (cfg ((k + 1) * 2) b)
    --> ⊢ bxRing.sq (2 ^ ((k + 1) * 2)) … … (l + 1) a b = sqr … (l + 1) (cfg ((k + 1) * 2) a) (cfg ((k + 1) * 2) b)
    | succ l ih => rw [bxRing.sq]; simp [sqr, mul_apply, sum_cfg, ih]
  --> s : ∀ (l a b : ℕ), bxRing.sq (2 ^ ((k + 1) * 2)) (fun a b => ∏ i ∈ range (k + 1), bxBond (γ ^ 2) a b (2 * i) (1 + 2 * i)) (fun a b => ∏ i ∈ range (k + 1), bxBond (γ' ^ 2) a b (2 * ((i + 1) % (k + 1))) (1 + 2 * i)) l a b = sqr ((lay f fun x => bond γ') * lay e fun x => bond γ) l (cfg ((k + 1) * 2) a) (cfg ((k + 1) * 2) b)
  have t := trace_sqr (isGate_bond γ) (isGate_bond γ') e f nLev
  --> t : (sqr ((lay f fun x => bond γ') * lay e fun x => bond γ) nLev).trace = 2 ^ Fintype.card (Fin ((k + 1) * 2)) * net γ γ' nLev (fun i => (e.symm i).1) fun i => (f.symm i).1
  simp only [trace, diag_apply, sum_cfg, Fintype.card_fin] at t
  --> t : ∑ a ∈ range (2 ^ ((k + 1) * 2)), sqr … nLev (cfg ((k + 1) * 2) a) (cfg ((k + 1) * 2) a) = 2 ^ ((k + 1) * 2) * …
  simp only [bxRing, h, h', s, t]
  --> ⊢ (2 ^ ((k + 1) * 2) * net γ γ' nLev (fun i => (e.symm i).1) fun i => (f.symm i).1) / ↑(2 ^ ((k + 1) * 2)) = ((Kᵀ * K) ^ (k + 1)).trace
  push_cast
  --> ⊢ … / 2 ^ ((k + 1) * 2) = ((Kᵀ * K) ^ (k + 1)).trace
  rw [mul_div_cancel_left₀ _ (by positivity), ← List.prod_replicate, ← List.ofFn_const, Thermo.trace_ofFn, net, sum_comm]
  --> ⊢ (∑ y, ∑ x, ∏ i, (hol γ γ' nLev (x (e.symm i).1) (y (f.symm i).1)).re) / (↑(Fintype.card (Om nLev)) ^ Fintype.card (Fin (k + 1))) ^ 2 = ∑ h, ∏ i, (Kᵀ * K) (h i) (h (i + 1))
  simp only [mul_apply, Fintype.prod_sum, sum_div]
  --> ⊢ ∑ x, ∑ i, (∏ i_1, (hol γ γ' nLev (i (e.symm i_1).1) (x (f.symm i_1).1)).re) / … = ∑ x, ∑ x_1, ∏ i, Kᵀ (x i) (x_1 i) * K (x_1 i) (x (i + 1))
  refine Fintype.sum_equiv ((Equiv.addRight 1).arrowCongr (.refl _)) _ _ fun η => sum_congr rfl fun ξ _ => ?_
  --> η ξ : Fin (k + 1) → Om nLev;  x✝ : ξ ∈ univ
  --> ⊢ (∏ i, (hol γ γ' nLev (ξ (e.symm i).1) (η (f.symm i).1)).re) / … = ∏ i, Kᵀ ((Equiv.arrowCongr (Equiv.addRight 1) (Equiv.refl (Om nLev))) η i) (ξ i) * K (ξ i) ((Equiv.arrowCongr (Equiv.addRight 1) (Equiv.refl (Om nLev))) η (i + 1))
  simp [← e.prod_comp, Fintype.prod_prod_type, f, hK, prod_mul_distrib]; /-> ⊢ ((∏ x, (hol γ γ' nLev (ξ x) (η (x + -1))).re) * ∏ x, (hol γ γ' nLev (ξ x) (η x)).re) / (↑(Fintype.card (Om nLev)) ^ (k + 1)) ^ 2 = (∏ x, (hol γ γ' nLev (ξ x) (η (x + -1))).re) / ↑(Fintype.card (Om nLev)) ^ (k + 1) * ((∏ x, (hol γ γ' nLev (ξ x) (η x)).re) / ↑(Fintype.card (Om nLev)) ^ (k + 1)) -/ ring

end
end Kag.Box

end

section -- Box.Main



/-! Trees and boxes. Every number is a tree. Treat `tree`, `boost` and `Lin` as black boxes. Owner: helper1. -/
namespace Kag
open Numerics Matrix Box

section
variable (t x y k u s v w o f g : ℕ) {ι κ : Type} {X X' : Matrix (Om nLev) ι ℝ} {Y : Matrix (Om nLev) κ ℝ}

theorem Box.tree_eq : ∃ F : Matrix (Om nLev) (Ix × Ix) ℝ, ∀ x, tree (treeWith t x) = F * (symT (den3 x))ᵀ := by
  unfold tree; cases nLev with
  --> ⊢ ∃ F, ∀ (x : ℕ), (if 0 = 0 then 0 else treeAt 0 (treeWith t x)) = F * (symT (den3 x))ᵀ
  | zero => exact ⟨0, by simp⟩
  --> l : ℕ
  --> ⊢ ∃ F, ∀ (x : ℕ), (if l + 1 = 0 then 0 else treeAt (l + 1) (treeWith t x)) = F * (symT (den3 x))ᵀ
  | succ l => exact ⟨dbl (treeAt l (treeSub t)), by simp [treeAt, treeWith, treeSub, treeNode, Nat.mul_add_div]⟩

theorem Box.den2_bxTurn : den2 (bxTurn x) = slice (den3 x) i0 := by ext; /-> i✝ j✝ : Ix  ⊢ den2 (bxTurn x) i✝ j✝ = slice (den3 x) i0 i✝ j✝ -/ simp [den2, den3, slice, bxTurn]

/-! Families with the same child tree are linear in their top expression. -/
@[simp] theorem treeWith_self : treeWith t (treeNode t) = t := by rw [treeWith, treeNode]; /-> ⊢ 4096 * (t / 4096) + t % 4096 = t -/ omega
@[simp] theorem treeNode_with : treeNode (treeWith t x) = x := by rw [treeWith, treeNode]; /-> ⊢ (4096 * x + t % 4096) / 4096 = x -/ omega
@[simp] theorem treeWith_with : treeWith (treeWith t x) y = treeWith t y := by simp [treeWith]
@[simp] theorem tree_zero : tree 0 = 0 := by
  obtain ⟨F, h⟩ := tree_eq 0; /-> F : Matrix (Om nLev) (Ix × Ix) ℝ;  h : ∀ (x : ℕ), tree (treeWith 0 x) = F * (symT (den3 x))ᵀ -/ simpa [treeWith, show symT 0 = 0 by ext; simp [symT]] using h 0
@[simp] theorem tree_with_zero : tree (treeWith t 0) = 0 := by
  obtain ⟨F, h⟩ := tree_eq t; /-> F : Matrix (Om nLev) (Ix × Ix) ℝ;  h : ∀ (x : ℕ), tree (treeWith t x) = F * (symT (den3 x))ᵀ -/ simp [h, show symT 0 = 0 by ext; /-> i✝ : Ix;  j✝ : Ix × Ix  ⊢ symT 0 i✝ j✝ = 0 i✝ j✝ -/ simp [symT]]
theorem tree_add : tree (treeWith t (add x y)) = tree (treeWith t x) + tree (treeWith t y) := by
  obtain ⟨F, h⟩ := tree_eq t; simp only [h, ← Matrix.mul_add]; congr 1; ext; simp [symT]; /-> F : Matrix (Om nLev) (Ix × Ix) ℝ;  h : ∀ (x : ℕ), tree (treeWith t x) = F * (symT (den3 x))ᵀ;  i✝ : Ix × Ix;  j✝ : Ix  ⊢ den3 x j✝ i✝ + den3 y j✝ i✝ + sgn j✝ * (den3 x j✝ i✝.swap + den3 y j✝ i✝.swap) = den3 x j✝ i✝ + sgn j✝ * den3 x j✝ i✝.swap + (den3 y j✝ i✝ + sgn j✝ * den3 y j✝ i✝.swap) -/ ring
theorem tree_neg : tree (treeWith t (neg x)) = -tree (treeWith t x) := by
  obtain ⟨F, h⟩ := tree_eq t; simp only [h, ← Matrix.mul_neg]; congr 1; ext; simp [symT]; /-> F : Matrix (Om nLev) (Ix × Ix) ℝ;  h : ∀ (x : ℕ), tree (treeWith t x) = F * (symT (den3 x))ᵀ;  i✝ : Ix × Ix;  j✝ : Ix  ⊢ -den3 x j✝ i✝ + -(sgn j✝ * den3 x j✝ i✝.swap) = -(sgn j✝ * den3 x j✝ i✝.swap) + -den3 x j✝ i✝ -/ ring
theorem tree_sub : tree (treeWith t (sub x y)) = tree (treeWith t x) - tree (treeWith t y) := by
  rw [Numerics.sub, tree_add, tree_neg, sub_eq_add_neg]
theorem tree_scale : tree (treeWith t (scale k x)) = cst k • tree (treeWith t x) := by
  obtain ⟨F, h⟩ := tree_eq t; simp only [h, ← Matrix.mul_smul]; congr 1; ext; simp [symT]; /-> F : Matrix (Om nLev) (Ix × Ix) ℝ;  h : ∀ (x : ℕ), tree (treeWith t x) = F * (symT (den3 x))ᵀ;  i✝ : Ix × Ix;  j✝ : Ix  ⊢ cst k * den3 x j✝ i✝ + sgn j✝ * (cst k * den3 x j✝ i✝.swap) = cst k * (den3 x j✝ i✝ + sgn j✝ * den3 x j✝ i✝.swap) -/ ring
theorem tree_cut : tree (treeWith t (cut x 0 u)) = tree (treeWith t x) * proj u := by
  obtain ⟨F, h⟩ := tree_eq t; simp only [h, Matrix.mul_assoc]; congr 1; ext; /-> F : Matrix (Om nLev) (Ix × Ix) ℝ;  h : ∀ (x : ℕ), tree (treeWith t x) = F * (symT (den3 x))ᵀ;  i✝ : Ix × Ix;  j✝ : Ix  ⊢ (symT (den3 (cut x 0 u)))ᵀ i✝ j✝ = ((symT (den3 x))ᵀ * proj u) i✝ j✝ -/ simp [symT, proj, den3, ite_add_ite]
/-- The matrix must preserve parity. -/
theorem tree_mm : tree (treeWith t (mm (keep y 0x9669) x)) = tree (treeWith t x) * (den2 (keep y 0x9669))ᵀ := by
  obtain ⟨F, h⟩ := tree_eq t; simp only [h, Matrix.mul_assoc, ← transpose_mul]; congr 2; ext a r
  --> F : Matrix (Om nLev) (Ix × Ix) ℝ;  h : ∀ (x : ℕ), tree (treeWith t x) = F * (symT (den3 x))ᵀ;  a : Ix
  --> r : Ix × Ix  ⊢ symT (den3 (mm (keep y 38505) x)) a r = (den2 (keep y 38505) * symT (den3 x)) a r
  simp only [symT, den3_mm, of_apply, mul_apply, Finset.mul_sum, ← Finset.sum_add_distrib, den2, den_even, sgn_i0]
  --> ⊢ ∑ x_1, ((1 + sgn a * 1 * sgn x_1 * 1) / 2 * den y (a, i0) (x_1, i0) * den3 x x_1 r + sgn a * ((1 + sgn a * 1 * sgn x_1 * 1) / 2 * den y (a, i0) (x_1, i0) * den3 x x_1 r.swap)) = ∑ j, (1 + sgn a * 1 * sgn j * 1) / 2 * den y (a, i0) (j, i0) * (den3 x j r + sgn j * den3 x j r.swap)
  refine Finset.sum_congr rfl fun b _ => ?_
  --> b : Ix;  x✝ : b ∈ Finset.univ
  --> ⊢ (1 + sgn a * 1 * sgn b * 1) / 2 * den y (a, i0) (b, i0) * den3 x b r + sgn a * ((1 + sgn a * 1 * sgn b * 1) / 2 * den y (a, i0) (b, i0) * den3 x b r.swap) = (1 + sgn a * 1 * sgn b * 1) / 2 * den y (a, i0) (b, i0) * (den3 x b r + sgn b * den3 x b r.swap)
  obtain h | h := sgn_cases a <;> obtain h' | h' := sgn_cases b <;> rw [h.2, h'.2] <;> ring
theorem tree_supp : tree t * proj (supp (treeNode t) 0) = tree t := by
  obtain ⟨F, h⟩ := tree_eq t
  --> F : Matrix (Om nLev) (Ix × Ix) ℝ;  h : ∀ (x : ℕ), tree (treeWith t x) = F * (symT (den3 x))ᵀ
  suffices tree (treeWith t (cut (treeNode t) 0 (supp (treeNode t) 0))) = tree (treeWith t (treeNode t)) by simpa [tree_cut]
  rw [h, h]; congr 3; ext
  --> i✝ : Ix;  j✝ : Ix × Ix
  --> ⊢ den3 (cut (treeNode t) 0 (supp (treeNode t) 0)) i✝ j✝ = den3 (treeNode t) i✝ j✝
  exact (den_cut ..).trans (ite_eq_left_iff.2 fun h => (not_not.1 fun e => h (den_supp e).1).symm)

@[simp] theorem boost_one : boost 1 = 1 := by simp [boost, mehler_one]
@[simp] theorem boost_transpose : (boost w)ᵀ = boost w := mehler_transpose ..

theorem den2_bxGram (h : Facts.Box) : den2 (bxGram w f g) = (boost w * tree f)ᵀ * (boost w * tree g) := by
  simp only [bxGram, den2_bxTurn, den3_bxGramAt, boost, mehler_sq, tree, if_neg h.lev_ne]
theorem den2_bxK (h : Facts.Box) : den2 (bxK s w f g) = (boost w * tree f)ᵀ * (boost w * (Kside nLev s * tree g)) := by
  rw [bxK, den2_bxTurn, show ∀ x, slice (den3 (cut x 0 1)) i0 = slice (den3 x) i0 by simp [slice, den3], den3_bxKAt, slice_mul, side_mehler]
  --> ⊢ (treeAt nLev f)ᵀ * (mehler (↑w) nLev * slice (side s 1 nLev) i0) * treeAt nLev g = …
  simp only [side_Kside, boost, mehler_sq, tree, if_neg h.lev_ne, Matrix.mul_assoc]
theorem den2_bxG (h : Facts.Box) :
    den2 (bxG s w f g) = (boost w * (Kside nLev s * tree f))ᵀ * (boost w * (Kside nLev s * tree g)) := by
  suffices ∀ f g, den2 (bxGTop s w f g) = (boost w * (Kside nLev s * tree f))ᵀ * (boost w * (Kside nLev s * tree g)) by
    --> this : ∀ (f g : ℕ), den2 (bxGTop s w f g) = (boost w * (Kside nLev s * tree f))ᵀ * (boost w * (Kside nLev s * tree g))
    rw [bxG]; split; /-> h✝ : f ≤ g  ⊢ den2 (bxGTop s w f g) = (boost w * (Kside nLev s * tree f))ᵀ * (boost w * (Kside nLev s * tree g)) -/ exact this ..
    --> h✝ : ¬f ≤ g
    --> ⊢ den2 (tp (bxGTop s w g f)) = (boost w * (Kside nLev s * tree f))ᵀ * (boost w * (Kside nLev s * tree g))
    rw [den2_tp, this, transpose_mul, transpose_transpose]
  intro f g
  have := den3_bxTop2 h (nLev - 1) s w f g
  --> this : slice (den3 (bxStep 0 bxTop2 (bxGAt (nLev - 1) s w (treeSub f) (treeSub g)) f g)) i0 = slice (gOp s w (nLev - 1 + 1) * kroneckerMap (fun x1 x2 => x1 * x2) (treeAt (nLev - 1 + 1) f) (treeAt (nLev - 1 + 1) g)) (i0, i0)
  rw [Nat.sub_one_add_one h.lev_ne] at this
  --> this : … = slice (gOp s w nLev * kroneckerMap (fun x1 x2 => x1 * x2) (treeAt nLev f) (treeAt nLev g)) (i0, i0)
  rw [bxGTop, den2_bxTurn, this, gOp, slice_mul, slice_oprod, side_mehler s w, boost, mehler_sq]
  --> ⊢ (treeAt nLev f)ᵀ * ((slice (side s 1 nLev) (i0, i0).1)ᵀ * (mehler (↑w) nLev * slice (side s 1 nLev) (i0, i0).2)) * treeAt nLev g = (Kside nLev s * tree f)ᵀ * mehler (↑w) nLev * (Kside nLev s * tree g)
  simp only [side_Kside, tree, if_neg h.lev_ne, Matrix.mul_assoc, transpose_mul]
/-- The cost is proportional to the rank of `o`. -/
theorem den3_bxTri (h : Facts.Box) : den3 (bxTri o f g) = (tree o)ᵀ * pmul (tree f) (tree g) := by
  simp only [bxTri, den3_bxTriAt, tree, if_neg h.lev_ne]
/-- Only for small trees (not prefixes of big ones). The cost is like rank⁸. -/
theorem den_bxQuad (h : Facts.Box) (a b : ℕ) {c d : ℕ} (ok : bxQuadOK c d = 1) :
    den (bxQuad a b c d) = (pmul (tree a) (tree b))ᵀ * pmul (tree c) (tree d) := by
  rw [bxQuadOK] at ok; /-> ok : bxQuadOKAt nLev c d = 1 -/ simp only [bxQuad, den_bxQuadAt _ _ _ _ _ ok, tree, if_neg h.lev_ne]
theorem bxRing_eq (hk : k ≠ 0) :
    bxRing k v w = (((boost v * Kmat nLev * boost w)ᵀ * (boost v * Kmat nLev * boost w)) ^ k).trace := by
  obtain ⟨k, rfl⟩ := Nat.exists_eq_add_one_of_ne_zero hk
  --> hk : k + 1 ≠ 0
  --> ⊢ bxRing (k + 1) v w = (((boost v * Kmat nLev * boost w)ᵀ * (boost v * Kmat nLev * boost w)) ^ (k + 1)).trace
  refine bxRing_hol k v w (γ := √v * cst 2) (γ' := √w * cst 3) (by simp [mul_pow]) (by simp [mul_pow]) ?_
  --> ⊢ ∀ (ξ η : Om nLev), (boost v * Kmat nLev * boost w) ξ η = (hol (√↑v * cst 2) (√↑w * cst 3) nLev ξ η).re / ↑(Fintype.card (Om nLev))
  rw [boost, boost, Kmat_eq, ← holOp_mehler]; /-> ⊢ ∀ (ξ η : Om nLev), slice (holOp (√↑v * cst 2) (√↑w * cst 3) nLev) i0 ξ η = … -/ simp [slice, holOp, coord]

theorem Box.lin_Bm (γ : ℝ) : (P0 + P1) * Bm γ = Bm γ := by simpa [Bm_mulT] using Bm_mul 1 1 γ

theorem lin_tree : Lin (tree t) := by
  unfold Lin tree; split; /-> h✝ : nLev = 0  ⊢ tpow (P0 + P1) nLev * 0 = 0 -/ simp
  --> h✝ : ¬nLev = 0  ⊢ tpow (P0 + P1) nLev * treeAt nLev t = treeAt nLev t
  next h =>
  --> h : ¬nLev = 0
  clear h
  induction nLev generalizing t with
  --> ⊢ tpow (P0 + P1) 0 * treeAt 0 t = treeAt 0 t
  | zero => rw [tpow, treeAt_zero, ← Matrix.mul_assoc, lin_Bm]
  | succ l ih =>
    --> l : ℕ;  ih : ∀ (t : ℕ), tpow (P0 + P1) l * treeAt l t = treeAt l t
    --> ⊢ tpow (P0 + P1) (l + 1) * treeAt (l + 1) t = treeAt (l + 1) t
    rw [treeAt, ← Matrix.mul_assoc]; congr 1
    --> ⊢ tpow (P0 + P1) (l + 1) * dbl (treeAt l (treeSub t)) = dbl (treeAt l (treeSub t))
    exact (mul_kronecker_mul (tpow _ l) (treeAt l _) (tpow _ l) (treeAt l _)).symm.trans (congrArg dbl (ih _))
theorem lin_Kside : Lin (Kside nLev s) := by
  have e := mehler_one nLev
  --> e : mehler 1 nLev = 1
  rw [mehler, sub_self, zero_smul, add_zero] at e
  --> e : tpow 1 nLev = 1
  rw [Lin, Kside, Kmat_eq]; split
  --> h✝ : s = 0
  --> ⊢ tpow (P0 + P1) nLev * slice (holOp (cst 2) (cst 3) nLev) i0 = slice (holOp (cst 2) (cst 3) nLev) i0
  · simpa [e] using holOp_tpow (lin_Bm _) (Matrix.one_mul _) nLev i0
  --> h✝ : ¬s = 0
  --> ⊢ tpow (P0 + P1) nLev * (slice (holOp (cst 2) (cst 3) nLev) i0)ᵀ = (slice (holOp (cst 2) (cst 3) nLev) i0)ᵀ
  · simpa [e] using congrArg transpose (holOp_tpow (Matrix.one_mul _) (lin_Bm _) nLev i0)
protected theorem Lin.zero : Lin (0 : Matrix (Om nLev) ι ℝ) := Matrix.mul_zero _
protected theorem Lin.add (h : Lin X) (h' : Lin X') : Lin (X + X') := by rw [Lin, Matrix.mul_add, h, h']
protected theorem Lin.sub (h : Lin X) (h' : Lin X') : Lin (X - X') := by rw [Lin, Matrix.mul_sub, h, h']
protected theorem Lin.neg (h : Lin X) : Lin (-X) := by rw [Lin, Matrix.mul_neg, h]
protected theorem Lin.smul (h : Lin X) (c : ℝ) : Lin (c • X) := by rw [Lin, Matrix.mul_smul, h]
protected theorem Lin.mul [Fintype ι] (h : Lin X) (A : Matrix ι κ ℝ) : Lin (X * A) := by rw [Lin, ← Matrix.mul_assoc, h]
protected theorem Lin.blk (h : Lin X) (P : ι → Prop) : Lin (blk (fun _ => True) P X) := by
  ext ξ i; by_cases p : P i <;> simp [mul_apply, blk, p]; /-> ξ : Om nLev;  i : ι;  p : P i  ⊢ ∑ x, tpow (P0 + P1) nLev ξ x * X x i = X ξ i -/ exact congr($h ξ i)

/-- Bonami's inequality, for weights (3, 3), (2, 5) or (5, 2). -/
theorem Lin.pmul_le [Fintype ι] [Fintype κ] (hX : Lin X) (hY : Lin Y) (v w p : ℕ)
    (h : 4 ≤ (v - 1) * (w - 1) := by decide) (hp : p ≠ 1 := by omega) :
    sch p (pmul X Y) ≤ sch 2 (boost v * X) * sch p (boost w * Y) := by
  refine le_of_sq_le_sq ?_ (by positivity)
  --> ⊢ sch p (pmul X Y) ^ 2 ≤ (sch 2 (boost v * X) * sch p (boost w * Y)) ^ 2
  grw [sch_sq_le_sum_blk _ (fun _ => ()) Prod.fst {()} .univ p (by simp), Finset.sum_singleton, mul_pow, hs_sq, Finset.sum_comm, Finset.sum_mul]
  --> ⊢ ∑ b, sch p (blk (fun x => () = ()) (fun x => x.1 = b) (pmul X Y)) ^ 2 ≤ ∑ i, (∑ x, (boost v * X) x i ^ 2) * sch p (boost w * Y) ^ 2
  refine Finset.sum_le_sum fun a _ => ?_
  --> a : ι;  x✝ : a ∈ Finset.univ
  --> ⊢ sch p (blk (fun x => () = ()) (fun x => x.1 = a) (pmul X Y)) ^ 2 ≤ (∑ x, (boost v * X) x a ^ 2) * sch p (boost w * Y) ^ 2
  rw [← l2_sq, ← mul_pow, ← abs_of_nonneg (l2_nonneg _), ← sch_smul]
  --> ⊢ … ≤ sch p ((l2 fun x => (boost v * X) x a) • (boost w * Y)) ^ 2
  gcongr 1
  --> ⊢ sch p (blk (fun x => () = ()) (fun x => x.1 = a) (pmul X Y)) ≤ sch p ((l2 fun x => (boost v * X) x a) • (boost w * Y))
  refine (sch_le_of_injOn (Y := of fun ξ b => pmul X Y ξ (a, b)) (fun _ => True) (·.1 = a) id Prod.snd (by simp) (by grind)
    (by simp +contextual [blk]) (by simp +contextual [blk])).trans (sch_le_of_l2 p fun c => (l2_le_iff (l2_nonneg _)).2 ?_)
  --> c : κ → ℝ  ⊢ ∑ i, ((of fun ξ b => pmul X Y ξ (a, b)) *ᵥ c) i ^ 2 ≤ l2 (… *ᵥ c) ^ 2
  rw [smul_mulVec, l2_smul, abs_of_nonneg (l2_nonneg _), ← mulVec_mulVec]
  --> ⊢ … ≤ ((l2 fun x => (boost v * X) x a) * l2 (boost w *ᵥ Y *ᵥ c)) ^ 2
  refine le_of_eq_of_le ?_ (bonami h (f := (X · a)) (funext fun ξ => congr($hX ξ a)) (by rw [mulVec_mulVec, hY]))
  --> ⊢ … = ↑(Fintype.card (Om nLev)) * ∑ ξ, (X ξ a * (Y *ᵥ c) ξ) ^ 2
  simp [mulVec, dotProduct, pmul, mul_assoc, ← Finset.mul_sum, mul_pow √_]
end

end Kag

end

section -- Box.Api

/-! Trees and boxes, all proved in `Box.Main`. Every number is a tree. Treat `tree`, `boost` and `Lin` as black boxes. Owner: helper1.

variable (t x y k u s v w o f g : ℕ) {ι κ : Type} {X X' : Matrix (Om nLev) ι ℝ} {Y : Matrix (Om nLev) κ ℝ}

Families with the same child tree are linear in their top expression.
@[simp] theorem treeWith_self : treeWith t (treeNode t) = t
@[simp] theorem treeNode_with : treeNode (treeWith t x) = x
@[simp] theorem treeWith_with : treeWith (treeWith t x) y = treeWith t y
@[simp] theorem tree_zero : tree 0 = 0
@[simp] theorem tree_with_zero : tree (treeWith t 0) = 0
theorem tree_add : tree (treeWith t (add x y)) = tree (treeWith t x) + tree (treeWith t y)
theorem tree_neg : tree (treeWith t (neg x)) = -tree (treeWith t x)
theorem tree_sub : tree (treeWith t (sub x y)) = tree (treeWith t x) - tree (treeWith t y)
theorem tree_scale : tree (treeWith t (scale k x)) = cst k • tree (treeWith t x)
theorem tree_cut : tree (treeWith t (cut x 0 u)) = tree (treeWith t x) * proj u
The matrix must preserve parity.
theorem tree_mm : tree (treeWith t (mm (keep y 0x9669) x)) = tree (treeWith t x) * (den2 (keep y 0x9669))ᵀ
theorem tree_supp : tree t * proj (supp (treeNode t) 0) = tree t

@[simp] theorem boost_one : boost 1 = 1
@[simp] theorem boost_transpose : (boost w)ᵀ = boost w

theorem den2_bxGram (h : Facts.Box) : den2 (bxGram w f g) = (boost w * tree f)ᵀ * (boost w * tree g)
theorem den2_bxK (h : Facts.Box) : den2 (bxK s w f g) = (boost w * tree f)ᵀ * (boost w * (Kside nLev s * tree g))
theorem den2_bxG (h : Facts.Box) :
    den2 (bxG s w f g) = (boost w * (Kside nLev s * tree f))ᵀ * (boost w * (Kside nLev s * tree g))
The cost is proportional to the rank of `o`.
theorem den3_bxTri (h : Facts.Box) : den3 (bxTri o f g) = (tree o)ᵀ * pmul (tree f) (tree g)
Only for small trees (not prefixes of big ones). The cost is like rank⁸.
theorem den_bxQuad (h : Facts.Box) (a b : ℕ) {c d : ℕ} (ok : bxQuadOK c d = 1) :
    den (bxQuad a b c d) = (pmul (tree a) (tree b))ᵀ * pmul (tree c) (tree d)
theorem bxRing_eq (hk : k ≠ 0) :
    bxRing k v w = (((boost v * Kmat nLev * boost w)ᵀ * (boost v * Kmat nLev * boost w)) ^ k).trace

theorem lin_tree : Lin (tree t)
theorem lin_Kside : Lin (Kside nLev s)
protected theorem Lin.zero : Lin (0 : Matrix (Om nLev) ι ℝ)
protected theorem Lin.add (h : Lin X) (h' : Lin X') : Lin (X + X')
protected theorem Lin.sub (h : Lin X) (h' : Lin X') : Lin (X - X')
protected theorem Lin.neg (h : Lin X) : Lin (-X)
protected theorem Lin.smul (h : Lin X) (c : ℝ) : Lin (c • X)
protected theorem Lin.mul [Fintype ι] (h : Lin X) (A : Matrix ι κ ℝ) : Lin (X * A)
protected theorem Lin.blk (h : Lin X) (P : ι → Prop) : Lin (blk (fun _ => True) P X)

Bonami's inequality, for weights (3, 3), (2, 5) or (5, 2).
theorem Lin.pmul_le [Fintype ι] [Fintype κ] (hX : Lin X) (hY : Lin Y) (v w p : ℕ)
    (h : 4 ≤ (v - 1) * (w - 1) := by decide) (hp : p ≠ 1 := by omega) :
    sch p (pmul X Y) ≤ sch 2 (boost v * X) * sch p (boost w * Y)
-/

end

section -- Trunc.Fam




/-! Masks, families and the tail. -/
namespace Kag.Trunc
open Matrix Finset Kronecker Lib Numerics
noncomputable section
variable {m n o s f g h k x y : ℕ} {i : Ix} {α : Type}

theorem ite_one {P : Prop} [Decidable P] : (if P then 1 else 0) = 1 ↔ P := by simp
theorem ite_yes {P : Prop} {_ : Decidable P} (h : (if P then 1 else 0) = 1) : P := ite_one.1 h

def InM (m : ℕ) (i : Ix) : Prop := trLo m ≤ min i.id 65535 ∧ min i.id 65535 < trHi m
instance : Decidable (InM m i) := by unfold InM; /-> ⊢ Decidable (trLo m ≤ min i.id 65535 ∧ min i.id 65535 < trHi m) -/ infer_instance
def wt (k n : ℕ) : ℝ := if k = 0 then 1 else trWeight k n
def wm (m : ℕ) (i : Ix) : ℝ := if InM m i then wt (trWt m) (min i.id 65535) else 0
def ind (m : ℕ) (i : Ix) : ℝ := if InM m i then 1 else 0
abbrev D (m : ℕ) : Matrix Ix Ix ℝ := diagonal (wm m)
abbrev DD (m n : ℕ) : Ten := diagonal fun r => wm m r.1 * wm n r.2

theorem wm_ind : wm m i * ind m i = wm m i := by simp +contextual [wm, ind]
theorem reg_iff : trReg m = 1 ↔ trHi m < 65536 := by rw [trReg, ite_one]
theorem inM_iff (h : i.id < 65535 ∨ trReg m = 1) : InM m i ↔ InSpan (trSpan m) i.id := by
  rw [reg_iff] at h; rw [InM, trSpan, inSpan_span]; /-> h : i.id < 65535 ∨ trHi m < 65536  ⊢ trLo m ≤ min i.id 65535 ∧ min i.id 65535 < trHi m ↔ trLo m ≤ i.id ∧ i.id < trHi m ∧ i.id < 65535 -/ omega
theorem wm_eq (h : i.id < 65535 ∨ trReg m = 1) : wm m i = if InSpan (trSpan m) i.id then wt (trWt m) i.id else 0 :=
  ite_congr (propext (inM_iff h)) (fun h => by rw [min_eq_left h.lt.le]) fun _ => rfl
theorem wm_mk (hx : x ≤ 65536) (hy : y ≤ 65536) : wm (trMk x y) i = if x ≤ min i.id 65535 ∧ min i.id 65535 < y then 1 else 0 := by
  have : trWt (trMk x y) = 0 ∧ trLo (trMk x y) = x ∧ trHi (trMk x y) = y := by simp only [trWt, trLo, trHi, trMk]; /-> ⊢ (131072 * x + y) / 131072 / 131072 = 0 ∧ (131072 * x + y) / 131072 % 131072 = x ∧ (131072 * x + y) % 131072 = y -/ omega
  simp only [wm, InM, wt, this, if_true]
theorem wm_small (hy : y ≤ 65535) : wm y i = if i.id < y then 1 else 0 := by
  simpa [trMk, hy.not_gt] using wm_mk (x := 0) (y := y) (i := i) (by omega) (by omega)
@[simp] theorem wm_one : wm 1 i = if i = i0 then 1 else 0 := by simp [wm_small, Ix.id_eq_zero]

theorem sum_ind (h : trReg m = 1) : ∑ i, ind m i ≤ trDim m := by
  simp only [ind, inM_iff (.inr h)]
  --> ⊢ (∑ i, if InSpan (trSpan m) i.id then 1 else 0) ≤ ↑(trDim m)
  rw [Ix.sum fun n _ => if InSpan (trSpan m) n then 1 else 0]
  --> ⊢ (∑ n ∈ range nAll, ∑ m_1 ∈ range (2 * spin n + 1), if InSpan (trSpan m) n then 1 else 0) ≤ ↑(trDim m)
  simp only [sum_const, card_range, smul_ite, nsmul_one, smul_zero, ← sum_filter, ← Nat.cast_sum, Nat.cast_le, trDim]
  --> ⊢ ∑ x ∈ range nAll with InSpan (trSpan m) x, (2 * spin x + 1) ≤ max 1 (∑ i ∈ range (trHi m - trLo m), (2 * spin (trLo m + i) + 1))
  rw [← sum_Ico_eq_sum_range (2 * spin · + 1)]
  --> ⊢ … ≤ max 1 (∑ k ∈ Ico (trLo m) (trHi m), (2 * spin k + 1))
  exact le_max_of_le_right (sum_le_sum_of_subset fun n => by simp +contextual [trSpan, inSpan_span])
theorem seq_ind (h : k = 0 ∨ trReg m = 1) : SeqLe (k / 24) (ind m) (trRoot m k) := by
  have p (i) : 0 ≤ ind m i := by unfold ind; /-> ⊢ 0 ≤ if InM m i then 1 else 0 -/ positivity
  unfold trRoot; split
  --> h✝ : k = 0  ⊢ SeqLe (↑k / 24) (ind m) 1
  next e => simpa [e, seqLe_zero p] using fun i => by unfold ind; /-> e : k = 0;  i : Ix  ⊢ (if InM m i then 1 else 0) ≤ 1 -/ split <;> simp
  --> h✝ : ¬k = 0  ⊢ SeqLe (↑k / 24) (ind m) (Real.exp (Real.log ↑(trDim m) * (↑k / 24)))
  next e =>
    --> e : ¬k = 0
    have d : (0 : ℝ) < trDim m := by simp [trDim]
    refine ⟨by positivity, by positivity, (ind m · / trDim m), fun i => div_nonneg (p i) d.le, fun S => ?_, fun i => ⟨p i, ?_⟩⟩
    --> S : Finset Ix  ⊢ ∑ i ∈ S, (fun x => ind m x / ↑(trDim m)) i ≤ 1
    · rw [← sum_div, div_le_one d]; /-> ⊢ ∑ i ∈ S, ind m i ≤ ↑(trDim m) -/ exact (sum_le_univ_sum_of_nonneg p).trans (sum_ind (h.resolve_left e))
    --> i : Ix
    --> ⊢ ind m i ≤ Real.exp (Real.log ↑(trDim m) * (↑k / 24)) * (fun x => ind m x / ↑(trDim m)) i ^ (↑k / 24)
    · rw [← Real.rpow_def_of_pos d, ← Real.mul_rpow d.le (div_nonneg (p i) d.le), mul_div_cancel₀ _ d.ne', ind]; /-> ⊢ (if InM m i then 1 else 0) ≤ (if InM m i then 1 else 0) ^ (↑k / 24) -/ split <;> simp [e]

theorem den2_wtNode (k : ℕ) : den2 (trWtNode k) = diagonal (trWeight k ·.id) := by
  induction k using Nat.strong_induction_on with | _ k ih => ?_
  --> ih : ∀ m < k, den2 (trWtNode m) = diagonal fun x => trWeight m x.id
  rw [trWtNode]; conv_rhs => unfold trWeight
  --> ⊢ den2 (if k = 0 ∨ trWtData k 0 = 0 then 0 else Numerics.add (cut (trWtNode (k - 1)) 0 (span 0 (spanLo (trWtData k 1)))) (scale (trWtData k 0) (ident (trWtData k 1)))) = diagonal fun x => if k = 0 ∨ trWtData k 0 = 0 then 0 else if x.id < min (spanLo (trWtData k 1)) 65535 then trWeight (k - 1) x.id else if x.id < spanHi (trWtData k 1) then cst (trWtData k 0) else 0
  split_ifs with h
  --> h : k = 0 ∨ trWtData k 0 = 0  ⊢ den2 0 = diagonal fun x => 0
  · simp
  --> h : ¬(k = 0 ∨ trWtData k 0 = 0)  ⊢ den2 (Numerics.add … …) = diagonal fun x => …
  · have E (x u a b) : den2 (cut x 0 u) a b = if InSpan u a.id then den2 x a b else 0 := by simp [den2]
    ext; simp only [den2_add, Matrix.add_apply, E, ih (k - 1) (by omega), inSpan_span]
    --> i✝ j✝ : Ix
    --> ⊢ (if 0 ≤ i✝.id ∧ i✝.id < spanLo (trWtData k 1) ∧ i✝.id < 65535 then diagonal (fun x => trWeight (k - 1) x.id) i✝ j✝ else 0) + den2 … i✝ j✝ = diagonal (fun x => …) i✝ j✝
    have : spanHi (trWtData k 1) < 65536 := by unfold spanHi; /-> ⊢ trWtData k 1 % 65536 < 65536 -/ omega
    simp [proj, diagonal_apply, InSpan]; /-> ⊢ ((if … then if i✝ = j✝ then trWeight (k - 1) i✝.id else 0 else 0) + if i✝ = j✝ then cst (trWtData k 0) * if spanLo (trWtData k 1) ≤ i✝.id ∧ i✝.id < spanHi (trWtData k 1) then 1 else 0 else 0) = if i✝ = j✝ then if i✝.id < spanLo (trWtData k 1) ∧ i✝.id < 65535 then trWeight (k - 1) i✝.id else if i✝.id < spanHi (trWtData k 1) then cst (trWtData k 0) else 0 else 0 -/ grind
theorem den3_W0 (r : Ix × Ix) : den3 (trW0 x k) i r = wt k i.id * den3 x i r := by
  unfold trW0 wt; /-> ⊢ den3 (if k = 0 then x else mm (trWtNode k) x) i r = (if k = 0 then 1 else trWeight k i.id) * den3 x i r -/ split <;> simp [den2_wtNode]
theorem den3_mask : den3 (trMask x m n o) = D m * den3 x * DD n o := by
  ext a ⟨b, c⟩
  --> a b c : Ix  ⊢ den3 (trMask x m n o) a (b, c) = (D m * den3 x * DD n o) a (b, c)
  have h1 (x k) : den3 (trW1 x k) a (b, c) = wt k b.id * den3 x a (b, c) := by unfold trW1; /-> ⊢ den3 (if k = 0 then x else swap01 (trW0 (swap01 x) k)) a (b, c) = wt k b.id * den3 x a (b, c) -/ split <;> simp [den3_W0, wt, *]
  have h2 (x k) : den3 (trW2 x k) a (b, c) = wt k c.id * den3 x a (b, c) := by unfold trW2; /-> ⊢ den3 (if k = 0 then x else swap02 (trW0 (swap02 x) k)) a (b, c) = wt k c.id * den3 x a (b, c) -/ split <;> simp [den3_W0, wt, *]
  rw [trMask, den3_cut3, blk_apply, den3_W0, h1, h2, mul_diagonal, diagonal_mul]
  --> ⊢ (if InSpan (trSpan m) a.id ∧ InSpan (trSpan n) (b, c).1.id ∧ InSpan (trSpan o) (b, c).2.id then wt (trWt m) a.id * (wt (trWt n) b.id * (wt (trWt o) c.id * den3 x a (b, c))) else 0) = wm m a * den3 x a (b, c) * (wm n (b, c).1 * wm o (b, c).2)
  by_cases e : den3 x a (b, c) = 0
  --> e : den3 x a (b, c) = 0
  · simp [e]
  --> e : ¬den3 x a (b, c) = 0
  obtain ⟨ha, -, hb, hc⟩ := den_supp e
  --> ha : InSpan (supp x 0) (a, i0).1.id;  hb : InSpan (supp x 2) (b, c).1.id
  --> hc : InSpan (supp x 3) (b, c).2.id
  rw [wm_eq (.inl ha.lt), wm_eq (.inl hb.lt), wm_eq (.inl hc.lt)]; simp only [ite_and]; /-> ⊢ (if InSpan (trSpan m) a.id then if InSpan (trSpan n) b.id then if InSpan (trSpan o) c.id then … else 0 else 0 else 0) = (if InSpan (trSpan m) a.id then wt (trWt m) a.id else 0) * den3 x a (b, c) * ((if InSpan (trSpan n) b.id then wt (trWt n) b.id else 0) * if InSpan (trSpan o) c.id then wt (trWt o) c.id else 0) -/ split_ifs <;> ring
theorem den2_mask : den2 (trMask x m n 1) = D m * den2 x * D n := by
  ext a b; /-> a b : Ix  ⊢ den2 (trMask x m n 1) a b = (D m * den2 x * D n) a b -/ simpa [den3, den2] using congr($(den3_mask (x := x) (m := m) (n := n) (o := 1)) a (b, i0))
theorem den3_mask_full (r : Ix × Ix) : den3 (trMask x 65535 65535 n) i r = den3 x i r * wm n r.2 := by
  by_cases e : den3 x i r = 0
  --> e : den3 x i r = 0
  · simp [den3_mask, e]
  --> e : ¬den3 x i r = 0
  · simp [den3_mask, wm_small, (den_supp e).1.lt, (den_supp e).2.2.1.lt]

theorem den_ident : den (ident x) = diagonal fun r => if InSpan x r.1.id then if r.2 = i0 then 1 else 0 else 0 := by
  ext ⟨a, b⟩ ⟨c, d⟩
  --> a b c d : Ix  ⊢ den (ident x) (a, b) (c, d) = diagonal (fun r => …) (a, b) (c, d)
  by_cases h : b = i0 ∧ d = i0
  --> h : b = i0 ∧ d = i0
  · simpa [h, den2, proj, diagonal_apply] using congr($(den2_ident x) a c)
  --> h : ¬(b = i0 ∧ d = i0)
  · simp only [ident, cut2, den_cut4, blk_apply, diagonal_apply, inSpan_one, Ix.id_eq_zero]; /-> ⊢ (if (InSpan x a.id ∧ b = i0) ∧ InSpan x c.id ∧ d = i0 then den (leaf 0) (a, b) (c, d) else 0) = if (a, b) = (c, d) then if InSpan x a.id then if b = i0 then 1 else 0 else 0 else 0 -/ grind
def sg (x : ℕ) : ℝ := if trAbs x = x then 1 else -1
theorem den_abs (x : ℕ) : den x = sg x • den (trAbs x) := by
  unfold sg; split_ifs with h
  --> h : trAbs x = x  ⊢ den x = 1 • den (trAbs x)
  · simp [h]
  --> h : ¬trAbs x = x  ⊢ den x = -1 • den (trAbs x)
  · unfold trAbs at *; split_ifs at h ⊢ with e
    --> e : nodeOp x = 6 ∧ x = Numerics.neg (nodeArg 0 x);  h : ¬nodeArg 0 x = x
    --> ⊢ den x = -1 • den (nodeArg 0 x)
    · simpa using congr(den $(e.2))
    --> e : ¬(nodeOp x = 6 ∧ x = Numerics.neg (nodeArg 0 x));  h : ¬x = x  ⊢ den x = -1 • den x
    · contradiction
theorem den_trNeg : den (trNeg x) = -den x := by
  unfold trNeg; split_ifs with h; simp; rw [den_abs x]; /-> h : ¬trAbs x = x  ⊢ den (trAbs x) = -(sg x • den (trAbs x)) -/ simp [sg, h]
theorem den_sign : den (trSign x y) = sg x • den y := by unfold trSign sg; /-> ⊢ den (if trAbs x = x then y else trNeg y) = (if trAbs x = x then 1 else -1) • den y -/ split <;> simp [den_trNeg]
theorem den_trAdd : den (trAdd x y) = den x + den y := by
  unfold trAdd; split_ifs with h
  --> h : x ≠ y ∧ (trAbs x = y ∨ trAbs y = x)  ⊢ den 0 = den x + den y
  · obtain ⟨h, e | e⟩ := h
    --> h : x ≠ y;  e : trAbs x = y
    · rw [den_abs x]; /-> ⊢ den 0 = sg x • den (trAbs x) + den y -/ simp [sg, e, h.symm]
    --> h : x ≠ y;  e : trAbs y = x
    · rw [den_abs y]; /-> ⊢ den 0 = den x + sg y • den (trAbs y) -/ simp [sg, e, h]
  --> h : ¬(x ≠ y ∧ (trAbs x = y ∨ trAbs y = x))  ⊢ den (Numerics.add x y) = den x + den y
  · simp
theorem den_isId (h : trIsId x = 1) : den x = den (ident (supp x 0)) := by
  rw [trIsId, ite_one] at h; /-> h : supp x 0 = supp x 2 ∧ x = ident (supp x 0) -/ rw [← h.2]
theorem den_trMul : den (trMul x y) = den x * den y := by
  have H (x y) : den (trMul0 x y) = den x * den y := by
    unfold trMul0; split_ifs with a b b
    --> a : trIsId x = 1;  b : trIsId y = 1  ⊢ den (ident (meet (supp x 0) (supp y 0))) = den x * den y
    · rw [den_isId a, den_isId b]; simp only [den_ident, diagonal_mul_diagonal, inSpan_meet]; congr; /-> ⊢ (fun r => if InSpan (supp x 0) r.1.id ∧ InSpan (supp y 0) r.1.id then if r.2 = i0 then 1 else 0 else 0) = fun i => (if InSpan (supp x 0) i.1.id then if i.2 = i0 then 1 else 0 else 0) * if InSpan (supp y 0) i.1.id then if i.2 = i0 then 1 else 0 else 0 -/ grind
    --> a : trIsId x = 1;  b : ¬trIsId y = 1  ⊢ den (cut (cut y 1 1) 0 (supp x 0)) = den x * den y
    · ext; /-> i✝ j✝ : Ix × Ix  ⊢ den (cut (cut y 1 1) 0 (supp x 0)) i✝ j✝ = (den x * den y) i✝ j✝ -/ simp [den_isId a, den_ident, Ix.id_eq_zero]
    --> a : ¬trIsId x = 1;  b : trIsId y = 1  ⊢ den (cut (cut x 3 1) 2 (supp y 0)) = den x * den y
    · ext; /-> i✝ j✝ : Ix × Ix  ⊢ den (cut (cut x 3 1) 2 (supp y 0)) i✝ j✝ = (den x * den y) i✝ j✝ -/ simp [den_isId b, den_ident, Ix.id_eq_zero]
    --> a : ¬trIsId x = 1;  b : ¬trIsId y = 1  ⊢ den (mul x y) = den x * den y
    · simp
  rw [trMul, den_sign, den_sign, H, den_abs x, den_abs y, Matrix.smul_mul, Matrix.mul_smul]
theorem den_trMul2 (r c : Ix × Ix) : den (trMul2 x y) r c = ∑ e, den x r (e, c.2) * den2 y e c.1 := by
  have z (e) (h : ¬InSpan (supp x 3) c.2.id) : den x r (e, c.2) = 0 := not_not.1 fun e => h (den_supp e).2.2.2
  unfold trMul2; split_ifs with a b
  --> a : supp x 3 = 1  ⊢ den (trMul x (trMat y)) r c = ∑ e, den x r (e, c.2) * den2 y e c.1
  · simp [a, Ix.id_eq_zero] at z
    --> z : ∀ (e : Ix), ¬c.2 = i0 → den x r (e, c.2) = 0
    by_cases h : c.2 = i0 <;> simp [den_trMul, trMat, Matrix.mul_apply, Fintype.sum_prod_type, Ix.id_eq_zero, den2, h, z]
    --> h : c.2 = i0
    --> ⊢ ∑ x_1, den x r (x_1, i0) * den y (x_1, i0) c = ∑ e, den x r (e, i0) * den y (e, i0) (c.1, i0)
    simp [← h]
  --> a : ¬supp x 3 = 1;  b : trIsId (trAbs y) = 1
  --> ⊢ den (trSign y (cut x 2 (supp (trAbs y) 0))) r c = ∑ e, den x r (e, c.2) * den2 y e c.1
  · simp [den_sign, den2, den_abs y, den_isId b, den_ident, diagonal_apply, mul_comm]
  --> a : ¬supp x 3 = 1;  b : ¬trIsId (trAbs y) = 1
  --> ⊢ den (mul x (kron y (ident (supp x 3)))) r c = ∑ e, den x r (e, c.2) * den2 y e c.1
  · by_cases h : InSpan (supp x 3) c.2.id <;> simp [Matrix.mul_apply, Fintype.sum_prod_type, proj, diagonal_apply, h, z]

abbrev Ω := Om nLev
def Jm : T3 Ix := of fun a r => if r.2 = i0 then if a = r.1 then 1 else 0 else 0
def col1 (A : Matrix α (Ix × Ix) ℝ) : Matrix α Ix ℝ := of fun ξ a => A ξ (a, i0)
def Kc (s : ℕ) : Matrix Ω Ω ℝ := cst 0 • Kside nLev s
def lin (l : ℕ) : Matrix Ω (Ix × Ix) ℝ :=
  if 1 < l then lin (trPrev l) + tree (trTree l) * den3 (trList l 2) else of fun _ r => if r = (i0, i0) then l / √(Fintype.card Ω) else 0
decreasing_by unfold trPrev; /-> ⊢ min (trList l 0) (l - 1) < l -/ omega
@[irreducible] def fam (s f : ℕ) : Matrix Ω (Ix × Ix) ℝ := lin (f % 65536) + Kc s * lin (f / 65536)
def f1 (s f : ℕ) : Matrix Ω Ix ℝ := col1 (fam s f)

@[simp] theorem lin_zero : lin 0 = 0 := by rw [lin]; ext; /-> i✝ : Ω;  j✝ : Ix × Ix  ⊢ (if 1 < 0 then lin (trPrev 0) + tree (trTree 0) * den3 (trList 0 2) else of fun x r => if r = (i0, i0) then ↑0 / √↑(Fintype.card Ω) else 0) i✝ j✝ = 0 i✝ j✝ -/ simp
@[simp] theorem fam_zero : fam s 0 = 0 := by simp [fam]
@[simp] theorem f1_zero : f1 s 0 = 0 := by rw [f1, fam_zero]; /-> ⊢ col1 0 = 0 -/ rfl
theorem fam_pure (h : f < 65536) : fam s f = lin f := by simp [fam, Nat.mod_eq_of_lt h, Nat.div_eq_of_lt h]
theorem fam_K (h : f < 65536) (r : ℕ) : fam s (trK f) = Kc s * fam r f := by rw [fam_pure h]; /-> ⊢ fam s (trK f) = Kc s * lin f -/ simp [fam, trK]
theorem f1_K (h : f < 65536) (r : ℕ) : f1 s (trK f) = Kc s * f1 r f := by rw [f1, fam_K h r]; /-> ⊢ col1 (Kc s * fam r f) = Kc s * f1 r f -/ rfl
theorem f1_one (ξ : Ω) : f1 s 1 ξ i = if i = i0 then (√(Fintype.card Ω))⁻¹ else 0 := by rw [f1, fam_pure (by omega), lin]; /-> ⊢ col1 (if 1 < 1 then lin (trPrev 1) + tree (trTree 1) * den3 (trList 1 2) else of fun x r => if r = (i0, i0) then ↑1 / √↑(Fintype.card Ω) else 0) ξ i = … -/ simp [col1]
theorem lin_split (l t : ℕ) : lin l = lin (trRest l t) + tree t * den3 (trHead l t) := by
  unfold trRest trHead; split_ifs with h
  --> h : 1 < l ∧ trTree l = t  ⊢ lin l = lin (trPrev l) + tree t * den3 (trList l 2)
  · rw [lin, if_pos h.1, h.2]
  --> h : ¬(1 < l ∧ trTree l = t)  ⊢ lin l = lin l + tree t * den3 0
  · simp
theorem lin_pad (l : ℕ) (ξ : Ω) (h : ¬i.id < 65535) : lin l ξ (i, i0) = 0 := by
  have z (x a) : den3 x a (i, i0) = 0 := not_not.1 fun e => h (den_supp e).2.2.1.lt
  fun_induction lin l <;> simp [Matrix.mul_apply, *]
  --> h✝ : ¬1 < x✝  ⊢ i = i0 → x✝ = 0 ∨ Fintype.card Ω = 0
  rintro rfl; /-> h : ¬i0.id < 65535;  z : ∀ (x : ℕ) (a : Ix), den3 x a (i0, i0) = 0 -/ simp at h

def mulBy (k x : ℕ) : Ten := if k = 0 then den x else if k = 1 then 1 else if k = 2 then -1 else of fun r c => if r = (c.2, c.1) then 1 else 0
theorem lin_merge (H : trMerge n f g h k x = 1) : lin f = lin g + lin h * mulBy k x := by
  have E (a c) : den3 (trAdd a (trTimes c k x)) = den3 a + den3 c * mulBy k x := by
    have : den (trTimes c k x) = den c * mulBy k x := by
      unfold trTimes mulBy; split_ifs <;> simp [den_trMul, den_trNeg, swap12]
      --> h✝² : ¬k = 0;  h✝¹ : ¬k = 1;  h✝ : ¬k = 2
      --> ⊢ den (perm c 0 1 3 2) = den c * of fun r c => if r = (c.2, c.1) then 1 else 0
      ext; /-> i✝ j✝ : Ix × Ix  ⊢ den (perm c 0 1 3 2) i✝ j✝ = (den c * of fun r c => if r = (c.2, c.1) then 1 else 0) i✝ j✝ -/ simp [Matrix.mul_apply]
    rw [den3, den_trAdd, this]; /-> ⊢ (of fun a_1 s => (den a + den c * mulBy k x) (a_1, i0) s) = den3 a + den3 c * mulBy k x -/ rfl
  induction n generalizing f g h with rw [trMerge] at H
  | zero => simp at H
  | succ n ih =>
    --> ih : ∀ {f g h : ℕ}, trMerge n f g h k x = 1 → lin f = lin g + lin h * mulBy k x
    generalize max (trTree f) _ = t at H
    --> t : ℕ
    --> H : (if n + 1 = 0 then 0 else if f = g ∧ h = 0 then 1 else if trHead f t = trAdd (trHead g t) (trTimes (trHead h t) k x) then trMerge (n + 1 - 1) (trRest f t) (trRest g t) (trRest h t) k x else 0) = 1
    simp only [n.succ_ne_zero, if_false] at H; split_ifs at H with a b
    --> a : f = g ∧ h = 0;  H : 1 = 1
    · simp [a]
    --> a : ¬(f = g ∧ h = 0);  b : trHead f t = trAdd (trHead g t) (trTimes (trHead h t) k x)
    --> H : trMerge (n + 1 - 1) (trRest f t) (trRest g t) (trRest h t) k x = 1
    · rw [lin_split f t, lin_split g t, lin_split h t, ih H, b, E, Matrix.mul_add, Matrix.add_mul, Matrix.mul_assoc]; /-> ⊢ lin (trRest g t) + lin (trRest h t) * mulBy k x + (tree t * den3 (trHead g t) + tree t * (den3 (trHead h t) * mulBy k x)) = lin (trRest g t) + tree t * den3 (trHead g t) + (lin (trRest h t) * mulBy k x + tree t * (den3 (trHead h t) * mulBy k x)) -/ abel
theorem fam_comb (H : trComb f g h k x = 1) (s : ℕ) : fam s f = fam s g + fam s h * mulBy k x := by
  rw [trComb, ite_one] at H
  --> H : trMerge 200 (f % 65536) (g % 65536) (h % 65536) k x = 1 ∧ trMerge 200 (f / 65536) (g / 65536) (h / 65536) k x = 1
  unfold fam; rw [lin_merge H.1, lin_merge H.2, Matrix.mul_add, Matrix.add_mul, Matrix.mul_assoc]; /-> ⊢ lin (g % 65536) + lin (h % 65536) * mulBy k x + (Kc s * lin (g / 65536) + Kc s * (lin (h / 65536) * mulBy k x)) = lin (g % 65536) + Kc s * lin (g / 65536) + (lin (h % 65536) * mulBy k x + Kc s * (lin (h / 65536) * mulBy k x)) -/ abel
theorem fam_rel (H : trRel f g h x = 1) (s : ℕ) : fam s f = fam s g + fam s h * den x := fam_comb (trRel.eq_1 .. ▸ H) s
theorem mul_cut (A : Matrix α (Ix × Ix) ℝ) : A * den (cut x 1 1) = col1 A * den3 x := by
  ext; /-> i✝ : α;  j✝ : Ix × Ix  ⊢ (A * den (cut x 1 1)) i✝ j✝ = (col1 A * den3 x) i✝ j✝ -/ simp [Matrix.mul_apply, Fintype.sum_prod_type, Ix.id_eq_zero, col1, den3]
theorem f1_cut (H : trRel f 0 h (ident x) = 1) (s : ℕ) : f1 s f = f1 s h * proj x := by
  ext; rw [f1, fam_rel H]; /-> i✝ : Ω;  j✝ : Ix  ⊢ col1 (fam s 0 + fam s h * den (ident x)) i✝ j✝ = (f1 s h * proj x) i✝ j✝ -/ simp [f1, col1, den_ident, proj]
theorem fam_sum (H : trSum f g h = 1) (s : ℕ) : fam s f = fam s g + fam s h := by
  rw [trSum, ite_one] at H
  --> H : trComb f g h 1 0 = 1 ∨ trComb f h g 1 0 = 1 ∨ trComb g f h 2 0 = 1 ∨ trComb h f g 2 0 = 1
  rcases H with H | H | H | H <;> rw [fam_comb H] <;> simp [mulBy, add_comm]
theorem fam_swap (H : trFlip f g = 1) (ξ : Ω) (r : Ix × Ix) : fam s f ξ r = fam s g ξ (r.2, r.1) := by
  rw [trFlip, ite_one] at H
  --> H : trComb f 0 g 3 0 = 1 ∨ trComb g 0 f 3 0 = 1
  rcases H with H | H <;> rw [fam_comb H] <;> simp [mulBy, Matrix.mul_apply]
theorem fam_atom (H : trAtom f = 1) : f < 65536 ∧ ∀ s, fam s f = tree (trTree f) * Jm := by
  rw [trAtom, ite_one] at H
  --> H : f < 65536 ∧ trRest f (trTree f) = 0 ∧ trHead f (trTree f) = ident (supp (treeNode (trTree f)) 0)
  refine ⟨H.1, fun s => ?_⟩
  --> s : ℕ
  rw [← tree_supp, fam_pure H.1, lin_split f (trTree f), H.2.1, H.2.2, lin_zero, zero_add, Matrix.mul_assoc]
  --> ⊢ tree (trTree f) * den3 (ident (supp (treeNode (trTree f)) 0)) = tree (trTree f) * (proj (supp (treeNode (trTree f)) 0) * Jm)
  congr 1; ext; simp [den3, den_ident, proj, Jm, diagonal_apply]; /-> i✝ : Ix;  j✝ : Ix × Ix  ⊢ (if (i✝, i0) = j✝ then if InSpan (supp (treeNode (trTree f)) 0) i✝.id then 1 else 0 else 0) = if j✝.2 = i0 then if i✝ = j✝.1 then if InSpan (supp (treeNode (trTree f)) 0) i✝.id then 1 else 0 else 0 else 0 -/ grind
theorem f1_atom (H : trAtom f = 1) : f1 s f = tree (trTree f) := by ext; /-> i✝ : Ω;  j✝ : Ix  ⊢ f1 s f i✝ j✝ = tree (trTree f) i✝ j✝ -/ simp [f1, (fam_atom H).2, col1, Jm, Matrix.mul_apply]
theorem den_trMat : den (trMat x) = Jmᵀ * den2 x * Jm := by
  ext ⟨a, b⟩ ⟨c, d⟩; /-> a b c d : Ix  ⊢ den (trMat x) (a, b) (c, d) = (Jmᵀ * den2 x * Jm) (a, b) (c, d) -/ simp +contextual [trMat, Jm, Matrix.mul_apply, Ix.id_eq_zero, den2]

structure Ctx : Prop where
  cl : Claims
  base : Facts.Base
  box : Facts.Box
  vx : Facts.Vertex
  fn : Facts.TruncFn

def phi (s : ℕ) : Matrix Ω Ix ℝ := f1 s (trPhi s)
def Rs (s : ℕ) : Matrix Ω Ω ℝ := Kc s - phi s * (phi (1 - s))ᵀ
theorem Kc_tp (s : ℕ) : Kc (1 - s) = (Kc s)ᵀ := by cases s <;> simp [Kc, Kside]
theorem fam_flip (s f : ℕ) : fam (1 - (1 - s)) f = fam s f := by simp only [fam, Kc_tp, transpose_transpose]
theorem f1_flip (s f : ℕ) : f1 (1 - (1 - s)) f = f1 s f := by simp only [f1, fam_flip]
theorem Rs_tp (s : ℕ) : Rs (1 - s) = (Rs s)ᵀ := by
  simp [Rs, Kc_tp, phi, f1_flip, show trPhi (1 - (1 - s)) = trPhi s by unfold trPhi; congr 1; /-> ⊢ min (1 - (1 - s)) 1 = min s 1 -/ omega]

theorem exists_tail : ∃ T : ℕ → Matrix Ω Ix ℝ, ∀ s, T s * (T (1 - s))ᵀ = Rs s ∧ (T s)ᵀ * T s = (T (1 - s))ᵀ * T (1 - s) ∧
    ∀ ξ i, i.id < 65535 → T s ξ i = 0 := by
  let ι (ξ : Ω) : Ix := ⟨65536 + Fintype.equivFin Ω ξ, 0, by unfold nAll; exact Nat.add_lt_add_left (Fin.is_lt _) _, by omega⟩
  have hι : Function.Injective ι := fun a b h => (Fintype.equivFin Ω).injective (Fin.ext (Nat.add_left_cancel congr(Ix.id $h)))
  obtain ⟨E, h1, h2⟩ : ∃ E : Matrix Ω Ix ℝ, E * Eᵀ = 1 ∧ ∀ ξ i, i.id < 65535 → E ξ i = 0 :=
    ⟨(1 : Matrix Ix Ix ℝ).submatrix ι id, by ext; /-> i✝ j✝ : Ω  ⊢ (submatrix 1 ι id * (submatrix 1 ι id)ᵀ) i✝ j✝ = 1 i✝ j✝ -/ simp [Matrix.mul_apply, Matrix.one_apply, hι.eq_iff],
      fun ξ i h => one_apply_ne fun e => by have : 65536 + _ = i.id := congr(Ix.id $e); /-> ξ : Ω;  i : Ix;  h : i.id < 65535;  e : ι ξ = id i;  this : 65536 + ↑((Fintype.equivFin Ω) ξ) = i.id  ⊢ False -/ omega⟩
  obtain ⟨A, B, e1, e2, -⟩ := exists_balanced (Rs 0)
  --> A B : Matrix Ω Ω ℝ;  e1 : A * Bᵀ = Rs 0;  e2 : Aᵀ * A = Bᵀ * B
  have e3 := Rs_tp 0
  --> e3 : Rs (1 - 0) = (Rs 0)ᵀ
  refine ⟨fun s => (if s = 0 then A else B) * E, fun s => ⟨?_, ?_, by simp +contextual [Matrix.mul_apply, h2]⟩⟩
  --> s : ℕ
  --> ⊢ (fun s => (if s = 0 then A else B) * E) s * ((fun s => (if s = 0 then A else B) * E) (1 - s))ᵀ = Rs s
  · cases s <;> simp [Matrix.mul_assoc, mul_cancel' h1, e1]
    --> ⊢ B * Aᵀ = Rs (n✝ + 1)
    rw [← e1] at e3; /-> e3 : Rs (1 - 0) = (A * Bᵀ)ᵀ -/ simpa [Rs, phi, f1, fam, Kc, Kside, trPhi] using e3.symm
  --> s : ℕ
  --> ⊢ ((fun s => (if s = 0 then A else B) * E) s)ᵀ * (fun s => (if s = 0 then A else B) * E) s = ((fun s => (if s = 0 then A else B) * E) (1 - s))ᵀ * (fun s => (if s = 0 then A else B) * E) (1 - s)
  · cases s <;> simp [← Matrix.mul_assoc _ _ E, Matrix.mul_assoc Eᵀ _ A, Matrix.mul_assoc Eᵀ _ B, e2]
def tail : ℕ → Matrix Ω Ix ℝ := exists_tail.choose
theorem tail_mul (s : ℕ) : tail s * (tail (1 - s))ᵀ = Rs s := (exists_tail.choose_spec s).1
theorem tail_zero (h : i.id < 65535) (ξ : Ω) : tail s ξ i = 0 := (exists_tail.choose_spec s).2.2 ξ i h
theorem tail_sq (s : ℕ) : (tail s * (tail s)ᵀ)ᵀ * (tail s * (tail s)ᵀ) = (Rs s)ᵀᵀ * (Rs s)ᵀ := by
  have : (tail s)ᵀ * tail s = (tail (1 - s))ᵀ * tail (1 - s) := (exists_tail.choose_spec s).2.1
  simpa [← tail_mul, Matrix.mul_assoc] using congr(tail s * $this * (tail s)ᵀ)

/-- Every nonzero family has the tail on the padding ids, where only masks that are not `trReg` see it. -/
def full (s f : ℕ) : Matrix Ω Ix ℝ := f1 s f + if f = 0 then 0 else tail s
def leg (s f m : ℕ) : Matrix Ω Ix ℝ := full s f * D m

@[simp] theorem leg_zero : leg s 0 m = 0 := by simp [leg, full]
theorem leg_reg (h : trReg m = 1) : leg s f m = f1 s f * D m := by
  ext ξ i; rw [leg, mul_diagonal, mul_diagonal, full, wm_eq (.inr h)]
  --> ξ : Ω;  i : Ix
  --> ⊢ ((f1 s f + if f = 0 then 0 else tail s) ξ i * if InSpan (trSpan m) i.id then wt (trWt m) i.id else 0) = f1 s f ξ i * if InSpan (trSpan m) i.id then wt (trWt m) i.id else 0
  split_ifs with a b b <;> simp
  --> a : ¬f = 0;  b : InSpan (trSpan m) i.id  ⊢ tail s ξ i = 0 ∨ wt (trWt m) i.id = 0
  exact .inl (tail_zero b.lt ξ)
theorem leg_full : leg s f 65535 = f1 s f := by
  rw [leg_reg (by simp [reg_iff, trHi])]; ext ξ i; rw [mul_diagonal, wm_small le_rfl]
  --> ξ : Ω;  i : Ix  ⊢ (f1 s f ξ i * if i.id < 65535 then 1 else 0) = f1 s f ξ i
  split_ifs with h
  --> h : i.id < 65535  ⊢ f1 s f ξ i * 1 = f1 s f ξ i
  · simp
  --> h : ¬i.id < 65535  ⊢ f1 s f ξ i * 0 = f1 s f ξ i
  · simp [f1, col1, fam, Matrix.mul_apply, lin_pad _ _ h]
theorem leg_sum (H : trSumOn f g h m = 1) (s : ℕ) : leg s f m = leg s g m + leg s h m := by
  rw [trSumOn, ite_one] at H
  --> H : trReg m = 1 ∧ (trSum f g h = 1 ∨ h = 0 ∧ (trRel g 0 f (ident (trSpan m)) = 1 ∨ trRel f 0 g (ident (trSpan m)) = 1))
  have : proj (trSpan m) * D m = D m := by simp +contextual [proj, wm_eq (.inr H.1)]
  simp only [leg_reg H.1]
  --> ⊢ f1 s f * D m = f1 s g * D m + f1 s h * D m
  obtain H | ⟨rfl, H | H⟩ := H.2
  --> H : trSum f g h = 1
  · rw [← Matrix.add_mul, f1, fam_sum H]; /-> ⊢ col1 (fam s g + fam s h) * D m = (f1 s g + f1 s h) * D m -/ rfl
  --> H✝ : trReg m = 1 ∧ (trSum f g 0 = 1 ∨ 0 = 0 ∧ (trRel g 0 f (ident (trSpan m)) = 1 ∨ trRel f 0 g (ident (trSpan m)) = 1))
  --> H : trRel g 0 f (ident (trSpan m)) = 1  ⊢ f1 s f * D m = f1 s g * D m + f1 s 0 * D m
  all_goals rw [f1_cut H]; simp [Matrix.mul_assoc, this]

theorem phi_ok (H : Ctx) (s : ℕ) : trPhi s ≠ 0 ∧ phi s = phi s * proj clsAll := by
  unfold phi trPhi; /-> ⊢ trPhiData (min s 1) ≠ 0 ∧ f1 s (trPhiData (min s 1)) = f1 s (trPhiData (min s 1)) * proj clsAll -/ exact (H.fn.phi_ok _ (by omega)).imp_right (f1_cut · s)
theorem phi_zero (H : Ctx) (h : ¬InSpan clsAll i.id) (ξ : Ω) : phi s ξ i = 0 := by rw [(phi_ok H s).2]; /-> ⊢ (phi s * proj clsAll) ξ i = 0 -/ simp [proj, h]
theorem full_phi (H : Ctx) : full s (trPhi s) = phi s + tail s := by rw [full, if_neg (phi_ok H s).1, phi]
theorem wm_cls (H : Ctx) (hx : x ≤ nCls) (hy : x ≤ y) (h : clsStart 0 ≤ i.id) : wm (trCls x y) i = if x ≤ cls i ∧ cls i < y then 1 else 0 := by
  have le {x} (h : x ≤ nCls) := (clsStart_mono H.vx h le_rfl).trans H.vx.cls_ok.2.1
  --> le : ∀ {x : ℕ}, x ≤ nCls → clsStart x ≤ 65535
  have lt {x} (h : x ≤ nCls) := (inSpan_cls H.vx h).symm.trans (inSpan_iff_cls H.vx x.zero_le h i)
  --> lt : ∀ {x : ℕ}, x ≤ nCls → (clsStart 0 ≤ i.id ∧ i.id < clsStart x ↔ 0 ≤ cls i ∧ cls i < x)
  have := le hx; have := lt hx; have := cls_le i
  --> this✝¹ : clsStart x ≤ 65535;  this✝ : clsStart 0 ≤ i.id ∧ i.id < clsStart x ↔ 0 ≤ cls i ∧ cls i < x
  --> this : cls i ≤ nCls
  unfold trCls; by_cases e : y ≤ nCls <;> simp only [e, if_true, if_false]
  --> e : y ≤ nCls  ⊢ wm (trMk (clsStart x) (clsStart y)) i = if x ≤ cls i ∧ cls i < y then 1 else 0
  have := le e; have := lt e
  --> this✝ : clsStart y ≤ 65535;  this : clsStart 0 ≤ i.id ∧ i.id < clsStart y ↔ 0 ≤ cls i ∧ cls i < y
  all_goals rw [wm_mk (by omega) (by omega)]; exact if_congr (by omega) rfl rfl
theorem inAll_iff (H : Ctx) : InSpan clsAll i.id ↔ clsStart 0 ≤ i.id ∧ i.id < clsStart nCls := by rw [clsAll, inSpan_cls H.vx le_rfl]
theorem lt_of_low (H : Ctx) (h : ¬clsStart 0 ≤ i.id) : i.id < 65535 := by
  have := (clsStart_mono H.vx nCls.zero_le le_rfl).trans H.vx.cls_ok.2.1; /-> this : clsStart 0 ≤ 65535 -/ omega
theorem phi_cls (H : Ctx) : phi s * D (trCls 0 nCls) = phi s ∧ phi s * D trTail = 0 := by
  constructor <;> ext ξ i <;> by_cases h : InSpan clsAll i.id <;> first
    | simp [phi_zero H h]
    | simp [trTail, wm_cls H, ((inAll_iff H).1 h).1, (cls_lt_iff H.vx i).2 h, ((cls_lt_iff H.vx i).2 h).not_ge]
theorem leg_tail (H : Ctx) : leg s (trPhi s) trTail = tail s := by
  rw [leg, full_phi H, Matrix.add_mul, (phi_cls H).2, zero_add]; ext ξ i
  --> ξ : Ω;  i : Ix  ⊢ (tail s * D trTail) ξ i = tail s ξ i
  by_cases h : i.id < 65535
  --> h : i.id < 65535
  · simp [tail_zero h]
  --> h : ¬i.id < 65535
  · simp [trTail, wm_cls H, not_imp_comm.1 (lt_of_low H) h, cls_le, not_lt.1 fun e => h ((cls_lt_iff H.vx i).1 e).lt]

end
end Kag.Trunc

end

section -- Trunc.Judge

/-! The judgements, and the exact and generic rules. The statements come from gen/trrules.py. -/
namespace Kag.Trunc
open Matrix Finset Kronecker Lib Numerics
noncomputable section

def sqs {k : Type} [Fintype k] (X : Matrix Ω k ℝ) (ξ : Ω) : ℝ := √(Fintype.card Ω) * ∑ a, X ξ a ^ 2
def c00 (A : Matrix Ω (Ix × Ix) ℝ) (ξ : Ω) : ℝ := A ξ (i0, i0)
def mix (x y : ℝ) : Matrix Ω Ω ℝ := Box.mehler x nLev + (y - 1) • Box.mehler 0 nLev
def bst (w : ℕ) : Matrix Ω Ω ℝ := mix √(trWgt w) √(1 + trMu w)
def Qm (s u : ℕ) : Matrix Ω Ω ℝ := 1 - f1 s u * (f1 s u)ᵀ
def objP (s y x g m n : ℕ) := pmul (leg s y m) (leg s x n) - fam s g * DD m n
def objT (s y z x m n o X : ℕ) := (leg s y m)ᵀ * pmul (leg s z n) (leg s x o) - D m * den3 X * DD n o

def JI (s w f g X : ℕ) := den X = (bst w * fam s f)ᵀ * (bst w * fam s g)
def JE (s a b c d X : ℕ) := den X = (pmul (f1 s a) (f1 s b))ᵀ * pmul (f1 s c) (f1 s d)
def JG (s y x g h n X : ℕ) := ∀ b c, den2 X b c = ∑ a, wm n a ^ 2 * ((fam s h)ᵀ * (fam s g - (2 : ℝ) • pmul (f1 s y) (f1 s x))) (b, a) (c, a)
def JA (s f g : ℕ) := fam s f = Rs s * fam (1 - s) g
def JB (s f u g : ℕ) := f1 s f = Qm s u * f1 s g
def JC (m n o : ℕ) (e : ℝ) := ∀ i, wm m i ^ 2 ≤ e ^ 2 * (wm n i ^ 2 + wm o i ^ 2)
def JN (s w t y m : ℕ) (e : ℝ) := sn t (bst w * leg s y m) ≤ e
def JS (s y m : ℕ) (e : ℝ) := SupLe (leg s y m) e
def JQ (s y m g : ℕ) (e : ℝ) := l2 (sqs (leg s y m) - c00 (fam s g)) ≤ e
def JP (s t y x g m n : ℕ) (e : ℝ) := sn t (flat2 (objP s y x g m n)) ≤ e
def JT (s t y z x m n o X : ℕ) (e : ℝ) := sn t (objT s y z x m n o X) ≤ e
def JV (s u : ℕ) (e : ℝ) := 0 ≤ e ∧ Con (Qm s u) ∧ ∀ v, l2 v ^ 2 ≤ l2 (Qm s u *ᵥ v) ^ 2 + (1 + e) * l2 ((f1 s u)ᵀ *ᵥ v) ^ 2
def JO (s t u : ℕ) (e : ℝ) := sn t (Qm s u * Kc s) ≤ e
def JW (s t f g : ℕ) (e : ℝ) := sn t (f1 s f * (f1 (1 - s) g)ᵀ) ≤ e
def JR (s t u v : ℕ) (e : ℝ) := sn t (Qm s u * Rs s * Qm (1 - s) v) ≤ e
def JY (s k g m o t : ℕ) (e : ℝ) := (k = 1 → sn t (flat2 ((tail s)ᵀ * (fam s g * DD m o))) ≤ e) ∧
  (k = 2 → sn t (flat2 (tail s * (tail s)ᵀ * (fam s g * DD m o))) ≤ e)
def JU (s f g : ℕ) (e : ℝ) := SupLe (f1 s f * (f1 (1 - s) g)ᵀ) e
def JD (s y m : ℕ) (e : ℝ) := SupLe (leg s y m * (leg s y m)ᵀ) e
def JZ (s m : ℕ) (e : ℝ) := SupLe (Kc s - phi s * D m * (phi (1 - s) * D m)ᵀ) e

section
variable {s t y z x f g m n o X X' : ℕ} {e : ℝ} {α β γ : Type}
theorem trVal_nonneg (i : ℕ) : 0 ≤ trVal i := by
  induction i using Nat.strong_induction_on with | _ i ih => ?_
  --> ih : ∀ m < i, 0 ≤ trVal m
  rw [trVal]; split; exact ih _ (by omega); /-> h✝ : ¬(i ≠ 0 ∧ trValData 0 i + 256 * trValData 1 i = 0)  ⊢ 0 ≤ ↑(trValData 0 i + 256 * trValData 1 i - 1) * 2 ^ trValData 2 i / 2 ^ 240 -/ positivity
theorem mix_mul (a b c d : ℝ) : mix a b * mix c d = mix (a * c) (b * d) := by simp [mix, add_mul, mul_add, Box.mehler_mul]; /-> ⊢ Box.mehler (a * c) nLev + (b - 1) • Box.mehler 0 nLev + ((d - 1) • Box.mehler 0 nLev + (d - 1) • (b - 1) • Box.mehler 0 nLev) = Box.mehler (a * c) nLev + (b * d - 1) • Box.mehler 0 nLev -/ module
theorem mix_tp (a b : ℝ) : (mix a b)ᵀ = mix a b := by simp [mix, Box.mehler_transpose]
theorem mu_nonneg (w : ℕ) : 0 ≤ trMu w := by rw [trMu]; /-> ⊢ 0 ≤ if w < 65536 then 0 else cst (w / 65536) ^ 2 -/ positivity
theorem bst_lt (h : m < 16) : bst m = boost m := by simp [bst, mix, trWgt, trMu, h, show m < 65536 by omega, boost]
@[simp] theorem bst_one : bst 1 = 1 := by simp [bst_lt]
open Box in
theorem den2_trBox (H : Ctx) : den2 (trBox m f g) = (tree f)ᵀ * (mehler (trWgt m) nLev * tree g) := by
  let U (l : ℕ) : Opers l := of fun o s => Box.vec o 0 * mehler (trWgt m) l s.1 s.2
  have e (l : ℕ) (o : Ix) : slice (U l) o = Box.vec o 0 • mehler (trWgt m) l := rfl
  rw [trBox, den2_bxTurn, den3_bxBox fun l _ => U l]
  --> ⊢ slice (U nLev * kroneckerMap (fun x1 x2 => x1 * x2) (treeAt nLev f) (treeAt nLev g)) i0 = …
  · simp [slice_mul, e, Box.vec_zero, tree, H.box.lev_ne, Matrix.mul_assoc _ᵀ]
  --> ⊢ ∀ (o : ℕ), Par (den3 (bxOp 0 o))
  · intro _ o ⟨a, b⟩; by_cases h : o = i0 <;> simp only [bxOp, if_true, Prod.swap, den3_bxOne, Box.vec_zero o] <;> simp [h, mul_comm]
  --> ⊢ ∀ (l o : ℕ), U (l + 1) = den3 (bxOp 0 o) * kr2 (U l)
  · intro l _; ext; /-> l : ℕ;  i✝ : Ix;  j✝ : Om (l + 1) × Om (l + 1)  ⊢ U (l + 1) i✝ j✝ = (den3 (bxOp 0 o✝) * kr2 (U l)) i✝ j✝ -/ simp [U, mul_apply, Fintype.sum_prod_type, bxOp, den3_bxOne, Box.vec_zero, kr2, mehler, tpow, twin]
  --> ⊢ 0 ≠ 1 → ∀ (l o : ℕ), Box.tau 0 * flp (U l) = U l
  · intro _ l _; /-> a✝ : 0 ≠ 1;  l : ℕ -/ exact slice_ext fun o => by simp [Box.tau, slice_flp, e, mehler_transpose]
  --> ⊢ ∀ (o : ℕ), den3 (bxQuat 0 0 (if m < 16 then bxTimes m bxVec else scale (m % 65536 - 16) bxVec) 0) = U 0 * kroneckerMap (fun x1 x2 => x1 * x2) (treeAt 0 0) (treeAt 0 0)
  · intro _
    rw [den3_bxQuat 0 0 (trWgt m) 0 (by rw [trWgt]; /-> ⊢ den3 0 = 0 • den3 bxVec ∧ den3 0 = 0 • den3 bxVec ∧ den3 … = (if m < 16 then ↑m else cst (m % 65536 - 16)) • den3 bxVec ∧ den3 0 = 0 • den3 bxEps -/ split <;> simp [den3_bxTimes])]
    --> ⊢ formT 0 0 (trWgt m) 0 = U 0 * kroneckerMap (fun x1 x2 => x1 * x2) (treeAt 0 0) (treeAt 0 0)
    refine slice_ext fun o => ?_
    --> o : Ix  ⊢ slice (formT 0 0 (trWgt m) 0) o = slice (U 0 * …) o
    simp only [slice_mul, e, treeAt_zero, transpose_mul, Matrix.mul_smul, Matrix.smul_mul, ← Matrix.mul_assoc]
    --> ⊢ slice (formT 0 0 (trWgt m) 0) o = Box.vec o 0 • (Box.vecᵀᵀ * (Bm 1)ᵀ * mehler (trWgt m) 0 * Bm 1 * Box.vecᵀ)
    rw [Matrix.mul_assoc _ (mehler _ _), mehler_Bm, Matrix.mul_assoc _ (Bm _)ᵀ, Bm_gram]
    --> ⊢ slice (formT 0 0 (trWgt m) 0) o = Box.vec o 0 • (Box.vecᵀᵀ * diagonal ![1, 1 * (trWgt m * 1), 1 * (trWgt m * 1), 1 * (trWgt m * 1)] * Box.vecᵀ)
    ext; simp [slice, formT, form, Phys.vdot, mul_apply, Fin.sum_univ_four]; /-> ⊢ Box.vec o 0 * Box.vec i✝ 0 * Box.vec j✝ 0 + trWgt m * (Box.vec i✝ 1 * Box.vec j✝ 1 + Box.vec i✝ 2 * Box.vec j✝ 2 + Box.vec i✝ 3 * Box.vec j✝ 3) * Box.vec o 0 = Box.vec o 0 * (Box.vec i✝ 0 * Box.vec j✝ 0 + Box.vec i✝ 1 * trWgt m * Box.vec j✝ 1 + Box.vec i✝ 2 * trWgt m * Box.vec j✝ 2 + Box.vec i✝ 3 * trWgt m * Box.vec j✝ 3) -/ ring
theorem JN.le (h : JN s 1 t y m e) : sn t (leg s y m) ≤ e := by simpa [JN] using h
theorem JI.eq (h : JI s 1 f g X) : den X = (fam s f)ᵀ * fam s g := by simpa [JI] using h
theorem JI.eq3 (h : JI s 1 f g X) : den3 X = (f1 s f)ᵀ * fam s g := by rw [den3, h.eq]; /-> ⊢ (of fun a s_1 => ((fam s f)ᵀ * fam s g) (a, i0) s_1) = (f1 s f)ᵀ * fam s g -/ rfl
theorem JI.eq2 (h : JI s 1 f g X) : den2 X = (f1 s f)ᵀ * f1 s g := by rw [den2, h.eq]; /-> ⊢ (of fun a b => ((fam s f)ᵀ * fam s g) (a, i0) (b, i0)) = (f1 s f)ᵀ * f1 s g -/ rfl
theorem pmul_one (Y : Matrix Ω Ix ℝ) : col1 (pmul Y (f1 s 1)) = Y := by
  ext ξ a; have : Nonempty Ω := ⟨ξ⟩; /-> ξ : Ω;  a : Ix  ⊢ col1 (pmul Y (f1 s 1)) ξ a = Y ξ a -/ simp [col1, pmul, f1_one, mul_left_comm]
theorem JE.eq3 (h : JE s y 1 z x X) : den3 X = (f1 s y)ᵀ * pmul (f1 s z) (f1 s x) := by
  conv_rhs => rw [← pmul_one (s := s) (f1 s y)]
  --> ⊢ den3 X = (col1 (pmul (f1 s y) (f1 s 1)))ᵀ * pmul (f1 s z) (f1 s x)
  rw [den3, h]; /-> ⊢ (of fun a s_1 => ((pmul (f1 s y) (f1 s 1))ᵀ * pmul (f1 s z) (f1 s x)) (a, i0) s_1) = … -/ rfl
theorem pmul_D (Y X : Matrix Ω Ix ℝ) : pmul (Y * D m) (X * D n) = pmul Y X * DD m n := by rw [pmul_mul, diagonal_kronecker_diagonal]
theorem objP_eq : objP s y x g m n = (pmul (full s y) (full s x) - fam s g) * DD m n := by simp only [objP, leg, pmul_D, Matrix.sub_mul]
theorem objT_eq : objT s y z x m n o X = D m * ((full s y)ᵀ * pmul (full s z) (full s x) - den3 X) * DD n o := by
  simp only [objT, leg, pmul_D, Matrix.sub_mul, Matrix.mul_sub, transpose_mul, diagonal_transpose, Matrix.mul_assoc]
theorem flat2_add (A B : Matrix α (β × γ) ℝ) : flat2 (A + B) = flat2 A + flat2 B := rfl
theorem flat2_DD (A : Matrix Ω (Ix × Ix) ℝ) : flat2 (A * DD m n) = D m * flat2 A * diagonal fun r : Ω × Ix => wm n r.2 := by
  ext; simp [flat2]; /-> i✝ : Ix;  j✝ : Ω × Ix  ⊢ A j✝.1 (i✝, j✝.2) * (wm m i✝ * wm n j✝.2) = wm m i✝ * A j✝.1 (i✝, j✝.2) * wm n j✝.2 -/ ring
theorem wm_split (h : trSplit m n o = 1) (i : Ix) : wm m i ^ 2 = wm n i ^ 2 + wm o i ^ 2 := by
  rw [trSplit, ite_one] at h
  --> h : trWt n = trWt m ∧ trWt o = trWt m ∧ trLo n = trLo m ∧ trLo o = trHi n ∧ trHi o = trHi m ∧ trLo m ≤ trHi n ∧ trHi n ≤ trHi m
  have : (InM m i ↔ InM n i ∨ InM o i) ∧ (InM n i → ¬InM o i) := by unfold InM; /-> ⊢ (trLo m ≤ min i.id 65535 ∧ min i.id 65535 < trHi m ↔ trLo n ≤ min i.id 65535 ∧ min i.id 65535 < trHi n ∨ trLo o ≤ min i.id 65535 ∧ min i.id 65535 < trHi o) ∧ (trLo n ≤ min i.id 65535 ∧ min i.id 65535 < trHi n → ¬(trLo o ≤ min i.id 65535 ∧ min i.id 65535 < trHi o)) -/ omega
  by_cases e : InM n i <;> simp [wm, this.1, this.2, e, h]
theorem jt_turn (h : JT s t y z x m n o X e) (c : t = 12 ∨ trReg o = 1 ∧ t < 12 ∧ (t = 0 ∨ 24 % t = 0)) :
    sn t (flat2 (objT s y z x m n o X)) ≤ if t = 12 then e else trRoot o (12 - t) * e := by
  obtain rfl | ⟨a, b⟩ := c
  --> h : JT s 12 y z x m n o X e
  --> ⊢ sn 12 (flat2 (objT s y z x m n o X)) ≤ if 12 = 12 then e else trRoot o (12 - 12) * e
  · simpa [JT, sn_12] using h
  --> a : trReg o = 1;  b : t < 12 ∧ (t = 0 ∨ 24 % t = 0)
  · rw [if_neg b.1.ne]; /-> ⊢ sn t (flat2 (objT s y z x m n o X)) ≤ trRoot o (12 - t) * e -/ exact sn_turn h (seq_ind (.inr a)) b (by simp [objT_eq, mul_assoc, wm_ind])
theorem objT_turn (h : ∀ a b c, den3 X' a (b, c) = den3 X b (a, c)) : objT s z y x n m o X' = flat2 (objT s y z x m n o X) := by
  rw [objT, ← flat2_tri]; ext a ⟨b, c⟩; simp only [flat2, objT, Matrix.sub_apply, of_apply, mul_diagonal, diagonal_mul, h]; /-> a b c : Ix  ⊢ ((leg s y m)ᵀ * pmul (leg s z n) (leg s x o)) b (a, c) - wm n a * den3 X b (a, c) * (wm m b * wm o c) = ((leg s y m)ᵀ * pmul (leg s z n) (leg s x o)) b (a, c) - wm m b * den3 X b (a, c) * (wm n a * wm o c) -/ ring
end

theorem r_iZero (H : Ctx) {s w f : ℕ} :
    JI s w f 0 0 := by simp [JI]
theorem r_iTp (H : Ctx) {s w g f X : ℕ}
    (h1 : JI s w f g X) :
    JI s w g f (tp X) := by rw [JI, den_tp, h1, transpose_mul, transpose_transpose]
theorem r_iLin (H : Ctx) {s w f g X Y M x y : ℕ}
    (h1 : JI s w f x X)
    (h2 : JI s w f y Y)
    (c1 : (trRel g x y M) = 1) :
    JI s w f g (add X (trMul Y M)) := by
  rw [JI, den_add, den_trMul, h1, h2, fam_rel c1]; /-> ⊢ (bst w * fam s f)ᵀ * (bst w * fam s x) + (bst w * fam s f)ᵀ * (bst w * fam s y) * den M = (bst w * fam s f)ᵀ * (bst w * (fam s x + fam s y * den M)) -/ simp only [Matrix.mul_add, Matrix.mul_assoc]
theorem r_iGram (H : Ctx) {s w f g : ℕ}
    (c1 : (trAtom f) = 1)
    (c2 : (trAtom g) = 1)
    (c3 : (0 : ℝ) ≤ (trWgt w)) :
    JI s w f g (trMat (trBoost w (trTree f) (trTree g))) := by
  have (f g : ℕ) : den2 (trBoost w f g) = (bst w * tree f)ᵀ * (bst w * tree g) := by
    rw [transpose_mul, Matrix.mul_assoc, ← Matrix.mul_assoc (bst w)ᵀ, bst, mix_tp, mix_mul, Real.mul_self_sqrt c3, Real.mul_self_sqrt (by linarith [mu_nonneg w]), trBoost, trMu]
    --> ⊢ den2 (if w < 65536 then trBox w f g else Numerics.add (trBox w f g) (scale (w / 65536) (scale (w / 65536) (trBox 0 f g)))) = (tree f)ᵀ * (mix (trWgt w) (1 + if w < 65536 then 0 else cst (w / 65536) ^ 2) * tree g)
    split <;> simp [mix, den2_trBox H, Matrix.add_mul, Matrix.mul_add, sq, smul_smul, trWgt.eq_1 0]
  simp only [JI, den_trMat, this, fam_atom c1, fam_atom c2, transpose_mul, Matrix.mul_assoc]
theorem r_iK (H : Ctx) {s w f g : ℕ}
    (c1 : (trAtom f) = 1)
    (c2 : (trAtom g) = 1)
    (c3 : w < 16) :
    JI s w f (trK g) (trMat (scale 0 (bxK s w (trTree f) (trTree g)))) := by
  simp [JI, bst_lt c3, den_trMat, den2_bxK _ _ _ _ H.box, fam_K _ s, fam_atom c1, fam_atom c2, Kc, Matrix.mul_assoc]
theorem r_iG (H : Ctx) {s w f g : ℕ}
    (c1 : (trAtom f) = 1)
    (c2 : (trAtom g) = 1)
    (c3 : w < 16) :
    JI s w (trK f) (trK g) (trMat (scale 0 (scale 0 (bxG s w (trTree f) (trTree g))))) := by
  simp [JI, bst_lt c3, den_trMat, den2_bxG _ _ _ _ H.box, fam_K _ s, fam_atom c1, fam_atom c2, Kc, Matrix.mul_assoc]
theorem r_eZero (H : Ctx) {s a b c d : ℕ}
    (c1 : (a = 0) ∨ ((b = 0) ∨ ((c = 0) ∨ (d = 0)))) :
    JE s a b c d 0 := by rcases c1 with rfl | rfl | rfl | rfl <;> simp [JE]
abbrev pick (a b c d h : ℕ) := if h = 0 then a else if h = 1 then b else if h = 2 then c else d
theorem quad_perm {α : Type} [Fintype α] (F : ℕ → Matrix α Ix ℝ) {a b c d X h j k l : ℕ}
    (h1 : den X = (pmul (F (pick a b c d h)) (F (pick a b c d j)))ᵀ * pmul (F (pick a b c d k)) (F (pick a b c d l)))
    (c1 : 2 ^ h + 2 ^ j + 2 ^ k + 2 ^ l = 15) : den (perm X h j k l) = (pmul (F a) (F b))ᵀ * pmul (F c) (F d) := by
  have lt {h : ℕ} (e : 2 ^ h ≤ 15) : h ∈ List.range 4 := List.mem_range.2 ((Nat.pow_lt_pow_iff_right one_lt_two).1 (by omega))
  have P : ∀ h ∈ List.range 4, ∀ j ∈ List.range 4, ∀ k ∈ List.range 4, ∀ l ∈ List.range 4,
    2 ^ h + 2 ^ j + 2 ^ k + 2 ^ l = 15 → [h, j, k, l].Perm [0, 1, 2, 3] := by decide
  replace P := P h (lt (by lia)) j (lt (by lia)) k (lt (by lia)) l (lt (by lia)) c1
  --> P : [h, j, k, l].Perm [0, 1, 2, 3]
  ext r t; rw [den_perm _ c1, h1]; simp only [Matrix.mul_apply, transpose_apply, pmul, of_apply]
  --> r t : Ix × Ix
  --> ⊢ ∑ j_1, √↑(Fintype.card α) * (F (pick a b c d h) j_1 (legOf r t h) * F (pick a b c d j) j_1 (legOf r t j)) * (√↑(Fintype.card α) * (F (pick a b c d k) j_1 (legOf r t k) * F (pick a b c d l) j_1 (legOf r t l))) = ∑ j, √↑(Fintype.card α) * (F a j r.1 * F b j r.2) * (√↑(Fintype.card α) * (F c j t.1 * F d j t.2))
  refine sum_congr rfl fun ξ _ => ?_
  --> ξ : α;  x✝ : ξ ∈ univ
  --> ⊢ √↑(Fintype.card α) * (F (pick a b c d h) ξ (legOf r t h) * F (pick a b c d j) ξ (legOf r t j)) * (√↑(Fintype.card α) * (F (pick a b c d k) ξ (legOf r t k) * F (pick a b c d l) ξ (legOf r t l))) = √↑(Fintype.card α) * (F a ξ r.1 * F b ξ r.2) * (√↑(Fintype.card α) * (F c ξ t.1 * F d ξ t.2))
  have := (P.map fun g => F (legOf (a, b) (c, d) g) ξ (legOf r t g)).prod_eq
  --> this : (List.map (fun g => F (legOf (a, b) (c, d) g) ξ (legOf r t g)) [h, j, k, l]).prod = (List.map (fun g => F (legOf (a, b) (c, d) g) ξ (legOf r t g)) [0, 1, 2, 3]).prod
  simp only [List.map, List.prod_cons, List.prod_nil, mul_one] at this
  --> this : F (legOf (a, b) (c, d) h) ξ (legOf r t h) * (F (legOf (a, b) (c, d) j) ξ (legOf r t j) * (F (legOf (a, b) (c, d) k) ξ (legOf r t k) * F (legOf (a, b) (c, d) l) ξ (legOf r t l))) = F (legOf (a, b) (c, d) 0) ξ (legOf r t 0) * (F (legOf (a, b) (c, d) 1) ξ (legOf r t 1) * (F (legOf (a, b) (c, d) 2) ξ (legOf r t 2) * F (legOf (a, b) (c, d) 3) ξ (legOf r t 3)))
  simp only [mul_mul_mul_comm √_ _ √_, mul_assoc (F ..)]; /-> ⊢ √↑(Fintype.card α) * √↑(Fintype.card α) * (F (pick a b c d h) ξ (legOf r t h) * (F (pick a b c d j) ξ (legOf r t j) * …)) = √↑(Fintype.card α) * √↑(Fintype.card α) * (F a ξ r.1 * (F b ξ r.2 * (F c ξ t.1 * F d ξ t.2))) -/ exact congrArg _ this
theorem r_ePerm (H : Ctx) {s a b c d X h j k l : ℕ}
    (h1 : JE s (if (h = 0) then a else (if (h = 1) then b else (if (h = 2) then c else d))) (if (j = 0) then a else (if (j = 1) then b else (if (j = 2) then c else d))) (if (k = 0) then a else (if (k = 1) then b else (if (k = 2) then c else d))) (if (l = 0) then a else (if (l = 1) then b else (if (l = 2) then c else d))) X)
    (c1 : ((((2 ^ h) + (2 ^ j)) + (2 ^ k)) + (2 ^ l)) = 15) :
    JE s a b c d (perm X h j k l) := quad_perm (f1 s) h1 c1
theorem r_eLin (H : Ctx) {s a b c d X Y M x y : ℕ}
    (h1 : JE s a b x d X)
    (h2 : JE s a b y d Y)
    (c1 : (trRel c x y (cut M 1 1)) = 1) :
    JE s a b c d (add X (trMul2 Y M)) := by
  have : f1 s c = f1 s x + f1 s y * den2 M := by rw [f1, fam_rel c1, mul_cut]; /-> ⊢ col1 (fam s x + col1 (fam s y) * den3 M) = f1 s x + f1 s y * den2 M -/ rfl
  have e := pmul_mul (f1 s y) (f1 s d) (den2 M) (1 : Matrix Ix Ix ℝ)
  --> e : pmul (f1 s y * den2 M) (f1 s d * 1) = pmul (f1 s y) (f1 s d) * kroneckerMap (fun x1 x2 => x1 * x2) (den2 M) 1
  rw [Matrix.mul_one] at e
  --> e : pmul (f1 s y * den2 M) (f1 s d) = pmul (f1 s y) (f1 s d) * kroneckerMap (fun x1 x2 => x1 * x2) (den2 M) 1
  rw [JE, this, add_pmul, e, Matrix.mul_add, ← Matrix.mul_assoc, ← h1, ← h2]
  --> ⊢ den (Numerics.add X (trMul2 Y M)) = den X + den Y * kroneckerMap (fun x1 x2 => x1 * x2) (den2 M) 1
  ext; /-> i✝ j✝ : Ix × Ix  ⊢ den (Numerics.add X (trMul2 Y M)) i✝ j✝ = (den X + …) i✝ j✝ -/ simp [den_trMul2, Matrix.mul_apply, Fintype.sum_prod_type, Matrix.one_apply]
theorem r_eTri (H : Ctx) {s a b c : ℕ}
    (c1 : (trAtom a) = 1)
    (c2 : (trAtom b) = 1)
    (c3 : (trAtom c) = 1) :
    JE s a 1 b c (cut (bxTri (trTree a) (trTree b) (trTree c)) 1 1) := by
  rw [JE]; ext ⟨i, j⟩ r
  --> i j : Ix;  r : Ix × Ix
  --> ⊢ den … (i, j) r = ((pmul (f1 s a) (f1 s 1))ᵀ * pmul (f1 s b) (f1 s c)) (i, j) r
  by_cases e : j = i0
  --> e : j = i0
  · have := den3_bxTri (trTree a) (trTree b) (trTree c) H.box
    --> this : den3 (bxTri (trTree a) (trTree b) (trTree c)) = (tree (trTree a))ᵀ * pmul (tree (trTree b)) (tree (trTree c))
    rw [← f1_atom (s := s) c1, ← f1_atom (s := s) c2, ← f1_atom (s := s) c3, ← pmul_one (s := s) (f1 s a)] at this
    --> this : den3 (bxTri (trTree a) (trTree b) (trTree c)) = (col1 (pmul (f1 s a) (f1 s 1)))ᵀ * pmul (f1 s b) (f1 s c)
    simp [e]; /-> ⊢ den … (i, i0) r = … (i, i0) r -/ exact congr($this i r)
  --> e : ¬j = i0
  · simp [e, Ix.id_eq_zero, Matrix.mul_apply, pmul, f1_one]
theorem r_gZero (H : Ctx) {s y x g n : ℕ} :
    JG s y x g 0 n 0 := by simp [JG]
theorem r_gLin (H : Ctx) {s y x g f n X M Y Z a h : ℕ}
    (h1 : JG s y x g a n X)
    (h2 : JI s 1 h g Y)
    (h3 : JE s h 1 y x Z)
    (c1 : (trRel f a h (cut M 1 1)) = 1) :
    JG s y x g f n (add X (trGam M Y Z n)) := fun b c => by
  --> ⊢ den2 (Numerics.add X (trGam M Y Z n)) b c = ∑ a, wm n a ^ 2 * ((fam s f)ᵀ * (fam s g - 2 • pmul (f1 s y) (f1 s x))) (b, a) (c, a)
  have : den3 (Numerics.sub Y (trTwo Z)) = (col1 (fam s h))ᵀ * (fam s g - (2 : ℝ) • pmul (f1 s y) (f1 s x)) := by
    simp [trTwo, h2.eq3, h3.eq3, two_smul, Matrix.mul_sub, Matrix.mul_add, f1]
  rw [fam_rel c1, mul_cut, transpose_add, Matrix.add_mul, transpose_mul, Matrix.mul_assoc, ← this, den2_add]
  --> ⊢ (den2 X + den2 (trGam M Y Z n)) b c = ∑ a_1, wm n a_1 ^ 2 * ((fam s a)ᵀ * … + (den3 M)ᵀ * den3 (Numerics.sub Y (trTwo Z))) (b, a_1) (c, a_1)
  simp only [Matrix.add_apply, mul_add, sum_add_distrib, ← h1 b c]
  --> ⊢ den2 X b c + den2 (trGam M Y Z n) b c = den2 X b c + ∑ x, wm n x ^ 2 * ((den3 M)ᵀ * den3 (Numerics.sub Y (trTwo Z))) (b, x) (c, x)
  simp only [trGam, den2_mulT, Matrix.mul_apply, Fintype.sum_prod_type_right, transpose_apply, den3_swap01, den3_mask_full, Finset.mul_sum]
  --> ⊢ den2 X b c + ∑ x, ∑ x_1, den3 M x_1 (b, x) * wm n x * (den3 (Numerics.sub Y (trTwo Z)) x_1 (c, x) * wm n x) = den2 X b c + ∑ x, ∑ i, wm n x ^ 2 * (den3 M i (b, x) * den3 (Numerics.sub Y (trTwo Z)) i (c, x))
  exact congrArg _ (sum_congr rfl fun _ _ => sum_congr rfl fun _ _ => by ring)
theorem r_aDef (H : Ctx) {s f g X : ℕ}
    (h1 : JI (1 - s) 1 (trPhi (1 - s)) g X)
    (c1 : g < 65536)
    (c2 : (trRel f (trK g) (trPhi s) (neg (cut X 1 1))) = 1) :
    JA s f g := by
  rw [JA, fam_rel c2, fam_K c1 (1 - s), den_neg, Matrix.mul_neg, mul_cut, h1.eq3, Rs, Matrix.sub_mul, Matrix.mul_assoc, sub_eq_add_neg]; /-> ⊢ Kc s * fam (1 - s) g + -(col1 (fam s (trPhi s)) * ((f1 (1 - s) (trPhi (1 - s)))ᵀ * fam (1 - s) g)) = Kc s * fam (1 - s) g + -(phi s * ((phi (1 - s))ᵀ * fam (1 - s) g)) -/ rfl
theorem r_bDef (H : Ctx) {s f u g X : ℕ}
    (h1 : JI s 1 u g X)
    (c1 : (trRel f g u (neg (cut X 1 1))) = 1) :
    JB s f u g := by
  rw [JB, f1, fam_rel c1, den_neg, Matrix.mul_neg, mul_cut, h1.eq3, Qm, Matrix.sub_mul, Matrix.mul_assoc, Matrix.one_mul, sub_eq_add_neg]; /-> ⊢ col1 (fam s g + -(col1 (fam s u) * ((f1 s u)ᵀ * fam s g))) = f1 s g + -(f1 s u * ((f1 s u)ᵀ * f1 s g)) -/ rfl
theorem r_cSpan (H : Ctx) {m n o : ℕ} {e : ℝ} (h0 : 0 ≤ e)
    (c1 : (trCover m n o) = 1)
    (he : (if (n = o) then (0.5 : ℝ) else (1 : ℝ)) ≤ (e ^ 2)) :
    JC m n o e := fun i => by
  --> ⊢ wm m i ^ 2 ≤ e ^ 2 * (wm n i ^ 2 + wm o i ^ 2)
  rw [trCover, ite_one] at c1
  --> c1 : trWt n = trWt m ∧ trWt o = trWt m ∧ trLo n ≤ trLo m ∧ trLo o ≤ trHi n ∧ trHi m ≤ trHi o
  by_cases h : InM m i
  swap; rw [wm, if_neg h, zero_pow two_ne_zero]; /-> h : ¬InM m i  ⊢ 0 ≤ e ^ 2 * (wm n i ^ 2 + wm o i ^ 2) -/ positivity
  --> h : InM m i
  have : wm n i = wm m i ∨ wm o i = wm m i := by
    obtain e | e : InM n i ∨ InM o i := by unfold InM at *; /-> h : trLo m ≤ min i.id 65535 ∧ min i.id 65535 < trHi m  ⊢ trLo n ≤ min i.id 65535 ∧ min i.id 65535 < trHi n ∨ trLo o ≤ min i.id 65535 ∧ min i.id 65535 < trHi o -/ omega
    all_goals simp [wm, e, h, c1]
  grw [← he]; split_ifs with e
  --> h0 : 0 ≤ e✝;  he : (if n = o then 0.5 else 1) ≤ e✝ ^ 2;  e : n = o
  --> ⊢ wm m i ^ 2 ≤ 0.5 * (wm n i ^ 2 + wm o i ^ 2)
  · subst e; rw [or_self_iff.1 this]; /-> e : ℝ;  h0 : 0 ≤ e;  c1 : trWt n = trWt m ∧ trWt n = trWt m ∧ trLo n ≤ trLo m ∧ trLo n ≤ trHi n ∧ trHi m ≤ trHi n;  he : (if n = n then 0.5 else 1) ≤ e ^ 2;  this : wm n i = wm m i ∨ wm n i = wm m i  ⊢ wm m i ^ 2 ≤ 0.5 * (wm m i ^ 2 + wm m i ^ 2) -/ linarith
  --> h0 : 0 ≤ e✝;  he : (if n = o then 0.5 else 1) ≤ e✝ ^ 2;  e : ¬n = o
  --> ⊢ wm m i ^ 2 ≤ 1 * (wm n i ^ 2 + wm o i ^ 2)
  · rcases this with e | e <;> simp [e, sq_nonneg]
theorem r_cAll (H : Ctx) {m n o : ℕ} {e : ℝ} (h0 : 0 ≤ e)
    (c1 : (trCoverAll m n o e) = 1) :
    JC m n o e := fun i => by
  --> ⊢ wm m i ^ 2 ≤ e ^ 2 * (wm n i ^ 2 + wm o i ^ 2)
  rw [trCoverAll, ite_one] at c1
  --> c1 : ∀ i < trHi m, i < trLo m ∨ trW m i ^ 2 ≤ e ^ 2 * (trW n i ^ 2 + trW o i ^ 2)
  by_cases h : InM m i
  --> h : InM m i
  · have E (m) : trW m (min i.id 65535) = wm m i := by rw [trW]; /-> ⊢ (if trLo m ≤ min i.id 65535 ∧ min i.id 65535 < trHi m then if trWt m = 0 then 1 else trWeight (trWt m) (min i.id 65535) else 0) = wm m i -/ exact if_congr .rfl (by simp [wt]) (by simp)
    simpa only [E] using (c1 _ h.2).resolve_left h.1.not_gt
  --> h : ¬InM m i
  · rw [wm, if_neg h, zero_pow two_ne_zero]; /-> ⊢ 0 ≤ e ^ 2 * (wm n i ^ 2 + wm o i ^ 2) -/ positivity

theorem r_nAdd0 (H : Ctx) {s w t y m a b : ℕ} {e e1 e2 : ℝ} (h0 : 0 ≤ e)
    (h1 : JN s w t a m e1)
    (h2 : JN s w t b m e2)
    (c1 : (trSumOn y a b m) = 1)
    (he : (e1 + e2) ≤ e) :
    JN s w t y m e := sn_add h1 h2 he (by rw [leg_sum c1, Matrix.mul_add])
theorem r_nCover0 (H : Ctx) {s w t y m a b : ℕ} {e e1 e2 e3 : ℝ} (h0 : 0 ≤ e)
    (h1 : JN s w t y a e1)
    (h2 : JN s w t y b e2)
    (h3 : JC m a b e3)
    (he : ((e3 ^ 2) * ((e1 ^ 2) + (e2 ^ 2))) ≤ (e ^ 2)) :
    JN s w t y m e := by rw [JN, leg, ← Matrix.mul_assoc] at *; /-> h1 : sn t (bst w * full s y * D a) ≤ e1;  h2 : sn t (bst w * full s y * D b) ≤ e2  ⊢ sn t (bst w * full s y * D m) ≤ e -/ exact sn_cover' h0 h1 h2 h3 he
theorem r_nInterp (H : Ctx) {s w t y m p q j k : ℕ} {e e1 e2 : ℝ} (h0 : 0 ≤ e)
    (h1 : JN s w p y m e1)
    (h2 : JN s w q y m e2)
    (c1 : ((j + k) ≠ 0) ∧ (((j + k) * t) ≤ ((j * (min p 12)) + (k * (min q 12)))))
    (he : ((e1 ^ j) * (e2 ^ k)) ≤ (e ^ (j + k))) :
    JN s w t y m e := sn_interp h0 h1 h2 c1 he
theorem r_sAdd0 (H : Ctx) {s y m a b : ℕ} {e e1 e2 : ℝ} (h0 : 0 ≤ e)
    (h1 : JS s a m e1)
    (h2 : JS s b m e2)
    (c1 : (trSumOn y a b m) = 1)
    (he : (e1 + e2) ≤ e) :
    JS s y m e := by rw [JS, leg_sum c1]; /-> ⊢ SupLe (leg s a m + leg s b m) e -/ exact (SupLe.add h1 h2).mono he
theorem r_sCover0 (H : Ctx) {s y m a b : ℕ} {e e1 e2 e3 : ℝ} (h0 : 0 ≤ e)
    (h1 : JS s y a e1)
    (h2 : JS s y b e2)
    (h3 : JC m a b e3)
    (he : ((e3 ^ 2) * ((e1 ^ 2) + (e2 ^ 2))) ≤ (e ^ 2)) :
    JS s y m e := ⟨h0, fun ξ => by
  --> ⊢ ↑(Fintype.card Ω) * ∑ a, leg s y m ξ a ^ 2 ≤ e ^ 2
  grw [← he, ← h1.2 ξ, ← h2.2 ξ, ← mul_add, mul_left_comm, ← sum_add_distrib, Finset.mul_sum _ _ (e3 ^ 2)]
  --> ⊢ … ≤ ↑(Fintype.card Ω) * ∑ i, e3 ^ 2 * (leg s y a ξ i ^ 2 + leg s y b ξ i ^ 2)
  gcongr with i; simp only [leg, mul_diagonal, mul_pow]; grw [h3 i]; /-> i : Ix;  a✝ : i ∈ univ  ⊢ full s y ξ i ^ 2 * (e3 ^ 2 * (wm a i ^ 2 + wm b i ^ 2)) ≤ e3 ^ 2 * (full s y ξ i ^ 2 * wm a i ^ 2 + full s y ξ i ^ 2 * wm b i ^ 2) -/ linarith⟩
theorem r_pAdd0 (H : Ctx) {s t y x g m n a f b h : ℕ} {e e1 e2 : ℝ} (h0 : 0 ≤ e)
    (h1 : JP s t a x f m n e1)
    (h2 : JP s t b x h m n e2)
    (c1 : (trSumOn y a b m) = 1)
    (c2 : (trSum g f h) = 1)
    (he : (e1 + e2) ≤ e) :
    JP s t y x g m n e := sn_add h1 h2 he <| by
  --> ⊢ flat2 (objP s y x g m n) = flat2 (objP s a x f m n) + flat2 (objP s b x h m n)
  simp only [← flat2_add, objP, leg_sum c1, fam_sum c2, add_pmul, Matrix.add_mul, add_sub_add_comm]
theorem r_pAdd1 (H : Ctx) {s t y x g m n a f b h : ℕ} {e e1 e2 : ℝ} (h0 : 0 ≤ e)
    (h1 : JP s t y a f m n e1)
    (h2 : JP s t y b h m n e2)
    (c1 : (trSumOn x a b n) = 1)
    (c2 : (trSum g f h) = 1)
    (he : (e1 + e2) ≤ e) :
    JP s t y x g m n e := sn_add h1 h2 he <| by
  --> ⊢ flat2 (objP s y x g m n) = flat2 (objP s y a f m n) + flat2 (objP s y b h m n)
  simp only [← flat2_add, objP, leg_sum c1, fam_sum c2, pmul_add, Matrix.add_mul, add_sub_add_comm]
theorem r_pCover0 (H : Ctx) {s t y x g m n a b : ℕ} {e e1 e2 e3 : ℝ} (h0 : 0 ≤ e)
    (h1 : JP s t y x g a n e1)
    (h2 : JP s t y x g b n e2)
    (h3 : JC m a b e3)
    (he : ((e3 ^ 2) * ((e1 ^ 2) + (e2 ^ 2))) ≤ (e ^ 2)) :
    JP s t y x g m n e := by rw [JP, objP_eq, flat2_DD, Matrix.mul_assoc] at *; /-> h1 : sn t (D a * (flat2 (pmul (full s y) (full s x) - fam s g) * diagonal fun r => wm n r.2)) ≤ e1;  h2 : sn t (D b * (flat2 (pmul (full s y) (full s x) - fam s g) * diagonal fun r => wm n r.2)) ≤ e2  ⊢ sn t (D m * (flat2 (pmul (full s y) (full s x) - fam s g) * diagonal fun r => wm n r.2)) ≤ e -/ exact sn_cover h0 h1 h2 h3 he
theorem r_pCover1 (H : Ctx) {s t y x g m n a b : ℕ} {e e1 e2 e3 : ℝ} (h0 : 0 ≤ e)
    (h1 : JP s t y x g m a e1)
    (h2 : JP s t y x g m b e2)
    (h3 : JC n a b e3)
    (he : ((e3 ^ 2) * ((e1 ^ 2) + (e2 ^ 2))) ≤ (e ^ 2)) :
    JP s t y x g m n e := by rw [JP, objP_eq, flat2_DD] at *; /-> h1 : sn t (D m * flat2 (pmul (full s y) (full s x) - fam s g) * diagonal fun r => wm a r.2) ≤ e1;  h2 : sn t (D m * flat2 (pmul (full s y) (full s x) - fam s g) * diagonal fun r => wm b r.2) ≤ e2  ⊢ sn t (D m * flat2 (pmul (full s y) (full s x) - fam s g) * diagonal fun r => wm n r.2) ≤ e -/ exact sn_cover' h0 h1 h2 (h3 ·.2) he
theorem r_pInterp (H : Ctx) {s t y x g m n p q j k : ℕ} {e e1 e2 : ℝ} (h0 : 0 ≤ e)
    (h1 : JP s p y x g m n e1)
    (h2 : JP s q y x g m n e2)
    (c1 : ((j + k) ≠ 0) ∧ (((j + k) * t) ≤ ((j * (min p 12)) + (k * (min q 12)))))
    (he : ((e1 ^ j) * (e2 ^ k)) ≤ (e ^ (j + k))) :
    JP s t y x g m n e := sn_interp h0 h1 h2 c1 he

theorem r_tExact (H : Ctx) {s t y z x m n o X : ℕ} {e : ℝ} (h0 : 0 ≤ e)
    (h1 : JE s y 1 z x X)
    (c1 : (y = 0) ∨ ((z = 0) ∨ ((x = 0) ∨ (((trReg m) = 1) ∧ (((trReg n) = 1) ∧ ((trReg o) = 1))))))
    (he : (0 : ℝ) ≤ e) :
    JT s t y z x m n o X e := by
  rcases c1 with c | c | c | c <;> simp [JT, objT, h1.eq3, c, leg_reg, pmul_D, Matrix.mul_assoc, h0]
theorem r_tNrm (H : Ctx) {s t m n o X : ℕ} {e : ℝ} (h0 : 0 ≤ e)
    (c1 : t ≤ 12)
    (he : (nrm3 (trMask X m n o) (24 / t)) ≤ e) :
    JT s t 0 0 0 m n o X e := by
  refine (sn_le_sch (p := 24 / t) ⟨Nat.mul_div_le .., by simp; omega⟩).trans (le_trans ?_ he)
  --> ⊢ sch (24 / t) (objT s 0 0 0 m n o X) ≤ nrm3 (trMask X m n o) (24 / t)
  simpa [objT, den3_mask] using H.cl.le3 (trMask X m n o) (24 / t) (by interval_cases t <;> decide)
theorem r_tSwap (H : Ctx) {s t y x z m o n X h : ℕ} {e e1 : ℝ} (h0 : 0 ≤ e)
    (h1 : JT s t y z x m n o X e1)
    (he : e1 ≤ e) :
    JT s t y x z m o n (if ((h = 1) ∧ (X = (vxHat s))) then X else (swap12 X)) e := by
  have : ∀ a b c, den3 (if h = 1 ∧ X = vxHat s then X else swap12 X) a (b, c) = den3 X a (c, b) := fun a b c => by
    --> a b c : Ix  ⊢ den3 (if h = 1 ∧ X = vxHat s then X else swap12 X) a (b, c) = den3 X a (c, b)
    split_ifs with e; exact e.2 ▸ (sym3_vxHat s a b c).2; /-> h0 : 0 ≤ e✝;  he : e1 ≤ e✝;  e : ¬(h = 1 ∧ X = vxHat s)  ⊢ den3 (swap12 X) a (b, c) = den3 X a (c, b) -/ simp
  rw [JT, ← sn_tp] at *
  --> h1 : sn t (objT s y z x m n o X)ᵀ ≤ e1
  --> ⊢ sn t (objT s y x z m o n (if h = 1 ∧ X = vxHat s then X else swap12 X))ᵀ ≤ e
  refine sn_of_gram (h1.trans he) (Matrix.ext fun i j => Fintype.sum_equiv (.prodComm ..) _ _ fun ⟨b, c⟩ => ?_)
  --> i j : Ix;  x✝ : Ix × Ix;  b c : Ix
  --> ⊢ (fun j => …ᵀ i j) (b, c) * (fun j_1 => (objT s y x z m o n (if h = 1 ∧ X = vxHat s then X else swap12 X))ᵀ j_1 j) (b, c) = (fun j => (objT s y z x m n o X)ᵀᵀ i j) ((Equiv.prodComm Ix Ix) (b, c)) * (fun j_1 => (objT s y z x m n o X)ᵀ j_1 j) ((Equiv.prodComm Ix Ix) (b, c))
  simp only [transpose_apply]; /-> ⊢ objT s y x z m o n … i (b, c) * objT s y x z m o n … j (b, c) = objT s y z x m n o X i ((Equiv.prodComm Ix Ix) (b, c)) * objT s y z x m n o X j ((Equiv.prodComm Ix Ix) (b, c)) -/ simp [objT, this, tri_apply, mul_comm (wm o b), mul_right_comm _ (leg s x o _ b)]
theorem r_tTurn (H : Ctx) {s t z y x n m o X h : ℕ} {e e1 : ℝ} (h0 : 0 ≤ e)
    (h1 : JT s t y z x m n o X e1)
    (c1 : (t = 12) ∨ (((trReg o) = 1) ∧ ((t < 12) ∧ ((t = 0) ∨ ((24 % t) = 0)))))
    (he : (if (t = 12) then e1 else ((trRoot o (12 - t)) * e1)) ≤ e) :
    JT s t z y x n m o (if ((h = 1) ∧ (X = (vxHat s))) then X else (swap01 X)) e := by
  rw [JT, objT_turn (X := X)]; /-> ⊢ sn t (flat2 (objT s y z x m n o X)) ≤ e -/ exact (jt_turn h1 c1).trans he
  --> ⊢ ∀ (a b c : Ix), den3 (if h = 1 ∧ X = vxHat s then X else swap01 X) a (b, c) = den3 X b (a, c)
  intro a b c; split_ifs with e; exact e.2 ▸ (sym3_vxHat s a b c).1; /-> h0 : 0 ≤ e✝;  he : (if t = 12 then e1 else trRoot o (12 - t) * e1) ≤ e✝;  a b c : Ix;  e : ¬(h = 1 ∧ X = vxHat s)  ⊢ den3 (swap01 X) a (b, c) = den3 X b (a, c) -/ simp
theorem r_tAdd0 (H : Ctx) {s t y z x m n o X Y a b : ℕ} {e e1 e2 : ℝ} (h0 : 0 ≤ e)
    (h1 : JT s t a z x m n o X e1)
    (h2 : JT s t b z x m n o Y e2)
    (c1 : (trSumOn y a b m) = 1)
    (he : (e1 + e2) ≤ e) :
    JT s t y z x m n o (add X Y) e := sn_add h1 h2 he <| by
  --> ⊢ objT s y z x m n o (Numerics.add X Y) = objT s a z x m n o X + objT s b z x m n o Y
  simp only [objT, leg_sum c1, den3_add, transpose_add, Matrix.add_mul, Matrix.mul_add, add_sub_add_comm]
theorem r_tAdd1 (H : Ctx) {s t y z x m n o X Y a b : ℕ} {e e1 e2 : ℝ} (h0 : 0 ≤ e)
    (h1 : JT s t y a x m n o X e1)
    (h2 : JT s t y b x m n o Y e2)
    (c1 : (trSumOn z a b n) = 1)
    (he : (e1 + e2) ≤ e) :
    JT s t y z x m n o (add X Y) e := sn_add h1 h2 he <| by
  --> ⊢ objT s y z x m n o (Numerics.add X Y) = objT s y a x m n o X + objT s y b x m n o Y
  simp only [objT, leg_sum c1, den3_add, add_pmul, Matrix.add_mul, Matrix.mul_add, add_sub_add_comm]
theorem r_tAdd2 (H : Ctx) {s t y z x m n o X Y a b : ℕ} {e e1 e2 : ℝ} (h0 : 0 ≤ e)
    (h1 : JT s t y z a m n o X e1)
    (h2 : JT s t y z b m n o Y e2)
    (c1 : (trSumOn x a b o) = 1)
    (he : (e1 + e2) ≤ e) :
    JT s t y z x m n o (add X Y) e := sn_add h1 h2 he <| by
  --> ⊢ objT s y z x m n o (Numerics.add X Y) = objT s y z a m n o X + objT s y z b m n o Y
  simp only [objT, leg_sum c1, den3_add, pmul_add, Matrix.add_mul, Matrix.mul_add, add_sub_add_comm]
theorem r_tEdit (H : Ctx) {s t y z x m n o Y X p : ℕ} {e e1 e2 : ℝ} (h0 : 0 ≤ e)
    (h1 : JT s t y z x m n o X e1)
    (h2 : JT s p 0 0 0 m n o (Numerics.sub Y X) e2)
    (c1 : t ≤ p)
    (he : (e1 + e2) ≤ e) :
    JT s t y z x m n o Y e := sn_add h1 ((sn_anti _ (by omega)).trans h2) he <| by simp [objT, Matrix.sub_mul, Matrix.mul_sub]
theorem r_tCover0 (H : Ctx) {s t y z x m n o X a b : ℕ} {e e1 e2 e3 : ℝ} (h0 : 0 ≤ e)
    (h1 : JT s t y z x a n o X e1)
    (h2 : JT s t y z x b n o X e2)
    (h3 : JC m a b e3)
    (he : ((e3 ^ 2) * ((e1 ^ 2) + (e2 ^ 2))) ≤ (e ^ 2)) :
    JT s t y z x m n o X e := by rw [JT, objT_eq, Matrix.mul_assoc] at *; /-> h1 : sn t (D a * (((full s y)ᵀ * pmul (full s z) (full s x) - den3 X) * DD n o)) ≤ e1;  h2 : sn t (D b * (((full s y)ᵀ * pmul (full s z) (full s x) - den3 X) * DD n o)) ≤ e2  ⊢ sn t (D m * (((full s y)ᵀ * pmul (full s z) (full s x) - den3 X) * DD n o)) ≤ e -/ exact sn_cover h0 h1 h2 h3 he
theorem r_tCover1 (H : Ctx) {s t y z x m n o X a b : ℕ} {e e1 e2 e3 : ℝ} (h0 : 0 ≤ e)
    (h1 : JT s t y z x m a o X e1)
    (h2 : JT s t y z x m b o X e2)
    (h3 : JC n a b e3)
    (he : ((e3 ^ 2) * ((e1 ^ 2) + (e2 ^ 2))) ≤ (e ^ 2)) :
    JT s t y z x m n o X e := by
  simp only [JT, objT_eq, DD, mul_comm _ (wm o _)] at *
  --> h1 : sn t (D m * ((full s y)ᵀ * pmul (full s z) (full s x) - den3 X) * diagonal fun r => wm o r.2 * wm a r.1) ≤ e1
  --> h2 : sn t (D m * ((full s y)ᵀ * pmul (full s z) (full s x) - den3 X) * diagonal fun r => wm o r.2 * wm b r.1) ≤ e2
  --> ⊢ sn t (D m * ((full s y)ᵀ * pmul (full s z) (full s x) - den3 X) * diagonal fun r => wm o r.2 * wm n r.1) ≤ e
  rw [← diagonal_mul_diagonal, ← Matrix.mul_assoc] at *; /-> h1 : sn t ((… * diagonal fun r => wm o r.2) * diagonal fun r => wm a r.1) ≤ e1;  h2 : sn t ((… * diagonal fun r => wm o r.2) * diagonal fun r => wm b r.1) ≤ e2  ⊢ sn t ((… * diagonal fun r => wm o r.2) * diagonal fun r => wm n r.1) ≤ e -/ exact sn_cover' h0 h1 h2 (h3 ·.1) he
theorem r_tCover2 (H : Ctx) {s t y z x m n o X a b : ℕ} {e e1 e2 e3 : ℝ} (h0 : 0 ≤ e)
    (h1 : JT s t y z x m n a X e1)
    (h2 : JT s t y z x m n b X e2)
    (h3 : JC o a b e3)
    (he : ((e3 ^ 2) * ((e1 ^ 2) + (e2 ^ 2))) ≤ (e ^ 2)) :
    JT s t y z x m n o X e := by
  rw [JT, objT_eq, DD, ← diagonal_mul_diagonal, ← Matrix.mul_assoc] at *; /-> h1 : sn t ((D m * ((full s y)ᵀ * pmul (full s z) (full s x) - den3 X) * diagonal fun r => wm n r.1) * diagonal fun r => wm a r.2) ≤ e1;  h2 : sn t ((D m * ((full s y)ᵀ * pmul (full s z) (full s x) - den3 X) * diagonal fun r => wm n r.1) * diagonal fun r => wm b r.2) ≤ e2  ⊢ sn t ((D m * ((full s y)ᵀ * pmul (full s z) (full s x) - den3 X) * diagonal fun r => wm n r.1) * diagonal fun r => wm o r.2) ≤ e -/ exact sn_cover' h0 h1 h2 (h3 ·.2) he
theorem r_tInterp (H : Ctx) {s t y z x m n o X p q j k : ℕ} {e e1 e2 : ℝ} (h0 : 0 ≤ e)
    (h1 : JT s p y z x m n o X e1)
    (h2 : JT s q y z x m n o X e2)
    (c1 : ((j + k) ≠ 0) ∧ (((j + k) * t) ≤ ((j * (min p 12)) + (k * (min q 12)))))
    (he : ((e1 ^ j) * (e2 ^ k)) ≤ (e ^ (j + k))) :
    JT s t y z x m n o X e := sn_interp h0 h1 h2 c1 he
theorem r_tRank (H : Ctx) {s p q y z x m n o X : ℕ} {e e1 : ℝ} (h0 : 0 ≤ e)
    (h1 : JT s p y z x m n o X e1)
    (c1 : (trReg m) = 1)
    (he : ((trRoot m q) * e1) ≤ e) :
    JT s (p + q) y z x m n o X e := by
  rw [JT, objT_eq, Matrix.mul_assoc] at *
  --> h1 : sn p (D m * (((full s y)ᵀ * pmul (full s z) (full s x) - den3 X) * DD n o)) ≤ e1
  --> ⊢ sn (p + q) (D m * (((full s y)ᵀ * pmul (full s z) (full s x) - den3 X) * DD n o)) ≤ e
  simpa only [diag_mul_diag, mul_comm (ind ..), wm_ind] using (sn_mul (sn_diagonal (seq_ind (.inr c1))) h1 (add_comm p q).le).trans he

end
end Kag.Trunc

end

section -- Trunc.Prod

/-! Rules for squares, products and triples. -/
namespace Kag.Trunc
open Matrix Finset Kronecker Lib Numerics
noncomputable section

section
variable {k l : Type} [Fintype k] [Fintype l] (X : Matrix Ω k ℝ) (Y : Matrix Ω l ℝ) (ρ : Ω → ℝ) (v : l → ℝ)

theorem hs_pmul : sch 2 (pmul X Y) ^ 2 = sqs X ⬝ᵥ sqs Y := by
  simp only [hs_sq, sum_pmul_sq, dotProduct, sqs, mul_mul_mul_comm √_, Real.mul_self_sqrt (Nat.cast_nonneg _)]
theorem l2_sqs : l2 (sqs X) = sch 2 (pmul X X) := by rw [← sq_eq_sq₀ (by simp) (by simp), hs_pmul, l2_sq_dot]
theorem hs_col : sch 2 (Y * replicateCol Unit v) = l2 (Y *ᵥ v) := sch_of_col 2 () (by simp)
def wg : Matrix l l ℝ := Yᵀ * (diagonal (fun ξ => √(Fintype.card Ω) * ρ ξ) * Y)
theorem quad_wg : v ⬝ᵥ wg Y ρ *ᵥ v = ρ ⬝ᵥ sqs (Y * replicateCol Unit v) := by
  rw [wg, ← mulVec_mulVec, dotProduct_mulVec, vecMul_transpose, ← mulVec_mulVec, ← replicateCol_mulVec]
  --> ⊢ Y *ᵥ v ⬝ᵥ (diagonal fun ξ => √↑(Fintype.card Ω) * ρ ξ) *ᵥ Y *ᵥ v = ρ ⬝ᵥ sqs (replicateCol Unit (Y *ᵥ v))
  exact sum_congr rfl fun _ _ => by rw [mulVec_diagonal]; simp [sqs]; /-> x✝¹ : Ω;  x✝ : x✝¹ ∈ univ  ⊢ (Y *ᵥ v) x✝¹ * (√↑(Fintype.card Ω) * ρ x✝¹ * (Y *ᵥ v) x✝¹) = ρ x✝¹ * (√↑(Fintype.card Ω) * (Y *ᵥ v) x✝¹ ^ 2) -/ ring
theorem wg_apply (a b : l) : wg Y ρ a b = ∑ ξ, ρ ξ * pmul Y Y ξ (a, b) := by
  rw [wg, Matrix.mul_apply]; /-> ⊢ ∑ j, Yᵀ a j * ((diagonal fun ξ => √↑(Fintype.card Ω) * ρ ξ) * Y) j b = ∑ ξ, ρ ξ * pmul Y Y ξ (a, b) -/ exact sum_congr rfl fun _ _ => by simp [pmul]; /-> x✝¹ : Ω;  x✝ : x✝¹ ∈ univ  ⊢ Y x✝¹ a * (√↑(Fintype.card Ω) * ρ x✝¹ * Y x✝¹ b) = ρ x✝¹ * (√↑(Fintype.card Ω) * (Y x✝¹ a * Y x✝¹ b)) -/ ring
theorem gram_flat : flat2 (pmul Y X) * (flat2 (pmul Y X))ᵀ = wg Y (sqs X) := by
  ext; simp only [wg_apply, Matrix.mul_apply, Fintype.sum_prod_type, sqs, Finset.mul_sum, Finset.sum_mul]
  --> i✝ j✝ : l
  --> ⊢ ∑ x, ∑ y, flat2 (pmul Y X) i✝ (x, y) * (flat2 (pmul Y X))ᵀ (x, y) j✝ = ∑ x, ∑ i, √↑(Fintype.card Ω) * X x i ^ 2 * pmul Y Y x (i✝, j✝)
  exact sum_congr rfl fun _ _ => sum_congr rfl fun _ _ => by simp [flat2, pmul]; /-> x✝³ : Ω;  x✝² : x✝³ ∈ univ;  x✝¹ : k;  x✝ : x✝¹ ∈ univ  ⊢ √↑(Fintype.card Ω) * (Y x✝³ i✝ * X x✝³ x✝¹) * (√↑(Fintype.card Ω) * (Y x✝³ j✝ * X x✝³ x✝¹)) = √↑(Fintype.card Ω) * X x✝³ x✝¹ ^ 2 * (√↑(Fintype.card Ω) * (Y x✝³ i✝ * Y x✝³ j✝)) -/ ring
theorem l2_flat : l2 ((flat2 (pmul Y X))ᵀ *ᵥ v) = sch 2 (pmul X (Y * replicateCol Unit v)) := by
  rw [← sq_eq_sq₀ (by simp) (by simp), l2_mulVec_sq, transpose_transpose, gram_flat, quad_wg, hs_pmul]
theorem quad_tp (A : Matrix l l ℝ) : v ⬝ᵥ Aᵀ *ᵥ v = v ⬝ᵥ A *ᵥ v := by rw [dotProduct_mulVec, vecMul_transpose, dotProduct_comm]
theorem flat2_mul {α : Type} (Z : Matrix α Ω ℝ) (M : Matrix Ω (Ix × Ix) ℝ) : (flat2 (Z * M))ᵀ = Z ⊗ₖ (1 : Matrix Ix Ix ℝ) * (flat2 M)ᵀ := by
  ext; /-> i✝ : α × Ix;  j✝ : Ix  ⊢ (flat2 (Z * M))ᵀ i✝ j✝ = (kroneckerMap (fun x1 x2 => x1 * x2) Z 1 * (flat2 M)ᵀ) i✝ j✝ -/ simp [flat2, Matrix.mul_apply, Fintype.sum_prod_type, Matrix.one_apply]
theorem l2_sqs_add (A B : Matrix Ω l ℝ) : l2 (sqs (A + B) - sqs A) ≤ 2 * sch 2 (pmul A B) + l2 (sqs B) := by
  have : l2 (fun ξ => √(Fintype.card Ω) * ∑ i, A ξ i * B ξ i) ≤ sch 2 (pmul A B) := by
    rw [l2_le_iff (by simp), hs_sq]; refine sum_le_sum fun ξ _ => ?_
    --> ξ : Ω;  x✝ : ξ ∈ univ  ⊢ (√↑(Fintype.card Ω) * ∑ i, A ξ i * B ξ i) ^ 2 ≤ ∑ j, pmul A B ξ j ^ 2
    grw [sum_pmul_sq, mul_pow, sum_mul_sq_le_sq_mul_sq]; /-> ⊢ √↑(Fintype.card Ω) ^ 2 * ((∑ i, A ξ i ^ 2) * ∑ i, B ξ i ^ 2) ≤ ↑(Fintype.card Ω) * ((∑ a, A ξ a ^ 2) * ∑ b, B ξ b ^ 2) -/ simp
  grw [← this, two_mul, ← l2_add_le, ← l2_add_le]
  --> ⊢ l2 (sqs (A + B) - sqs A) ≤ l2 (((fun ξ => √↑(Fintype.card Ω) * ∑ i, A ξ i * B ξ i) + fun ξ => √↑(Fintype.card Ω) * ∑ i, A ξ i * B ξ i) + sqs B)
  refine le_of_eq (congrArg _ ?_); ext; simp [sqs, add_sq, sum_add_distrib, mul_assoc, ← Finset.mul_sum]; /-> x✝ : Ω  ⊢ √↑(Fintype.card Ω) * (∑ x, A x✝ x ^ 2 + 2 * ∑ i, A x✝ i * B x✝ i + ∑ x, B x✝ x ^ 2) - √↑(Fintype.card Ω) * ∑ a, A x✝ a ^ 2 = √↑(Fintype.card Ω) * ∑ i, A x✝ i * B x✝ i + √↑(Fintype.card Ω) * ∑ i, A x✝ i * B x✝ i + √↑(Fintype.card Ω) * ∑ a, B x✝ a ^ 2 -/ ring
theorem sn_half {t p q : ℕ} {a b c : ℝ} {A B : Matrix Ω (Ix × Ix) ℝ} (h1 : sn t (flat2 (Xᵀ * A)) ≤ a) (h2 : sn p (flat2 (A + A + B)) ≤ b)
    (h3 : sn q (flat2 (X * Xᵀ * B)) ≤ c) (ht : 2 * t ≤ min p 12 + min q 12) : sn t (flat2 (Xᵀ * (A + B))) ≤ √(a ^ 2 + b * c) := by
  rw [← sn_tp] at h1 h3 ⊢
  --> h1 : sn t (flat2 (Xᵀ * A))ᵀ ≤ a;  h3 : sn q (flat2 (X * Xᵀ * B))ᵀ ≤ c
  --> ⊢ sn t (flat2 (Xᵀ * (A + B)))ᵀ ≤ √(a ^ 2 + b * c)
  refine sn_of_quad (by simp) ((sle_gram h1).add ((sn_le_iff.1 h2).mul (sn_le_iff.1 h3) (sle_gram h1).1 (tau_half t) ?_) (tau_half t))
    (by simp [Real.sq_sqrt']) fun v => ?_
  --> ⊢ 2 * tau t ≤ tau p + tau q
  · grw [tau_le t]; simp only [tau, ← add_div, ← mul_div_assoc]; gcongr; /-> ⊢ 2 * ↑t ≤ ↑(min p 12) + ↑(min q 12) -/ exact mod_cast ht
  --> v : Ix → ℝ
  --> ⊢ l2 ((flat2 (Xᵀ * (A + B)))ᵀ *ᵥ v) ^ 2 ≤ v ⬝ᵥ ((flat2 (Xᵀ * A))ᵀᵀ * (flat2 (Xᵀ * A))ᵀ + flat2 (A + A + B) * (flat2 (X * Xᵀ * B))ᵀ) *ᵥ v
  have E : (X * Xᵀ) ⊗ₖ (1 : Matrix Ix Ix ℝ) = (Xᵀ ⊗ₖ (1 : Matrix Ix Ix ℝ))ᵀ * Xᵀ ⊗ₖ (1 : Matrix Ix Ix ℝ) := by
    simp [← kroneckerMap_transpose, ← mul_kronecker_mul]
  simp only [flat2_mul, E, flat2_add, l2_mulVec_sq]
  --> ⊢ v ⬝ᵥ ((kroneckerMap (fun x1 x2 => x1 * x2) Xᵀ 1 * (flat2 A + flat2 B)ᵀ)ᵀ * (kroneckerMap (fun x1 x2 => x1 * x2) Xᵀ 1 * (flat2 A + flat2 B)ᵀ)) *ᵥ v ≤ v ⬝ᵥ ((kroneckerMap (fun x1 x2 => x1 * x2) Xᵀ 1 * (flat2 A)ᵀ)ᵀ * (kroneckerMap (fun x1 x2 => x1 * x2) Xᵀ 1 * (flat2 A)ᵀ) + (flat2 A + flat2 A + flat2 B) * ((kroneckerMap (fun x1 x2 => x1 * x2) Xᵀ 1)ᵀ * kroneckerMap (fun x1 x2 => x1 * x2) Xᵀ 1 * (flat2 B)ᵀ)) *ᵥ v
  generalize Xᵀ ⊗ₖ (1 : Matrix Ix Ix ℝ) = Z
  --> Z : Matrix (k × Ix) (Ω × Ix) ℝ
  --> ⊢ v ⬝ᵥ ((Z * (flat2 A + flat2 B)ᵀ)ᵀ * (Z * (flat2 A + flat2 B)ᵀ)) *ᵥ v ≤ v ⬝ᵥ ((Z * (flat2 A)ᵀ)ᵀ * (Z * (flat2 A)ᵀ) + (flat2 A + flat2 A + flat2 B) * (Zᵀ * Z * (flat2 B)ᵀ)) *ᵥ v
  have := quad_tp v (flat2 A * Zᵀ * Z * (flat2 B)ᵀ)
  --> this : v ⬝ᵥ (flat2 A * Zᵀ * Z * (flat2 B)ᵀ)ᵀ *ᵥ v = v ⬝ᵥ (flat2 A * Zᵀ * Z * (flat2 B)ᵀ) *ᵥ v
  simp only [transpose_mul, transpose_add, transpose_transpose, Matrix.mul_add, Matrix.add_mul, add_mulVec, dotProduct_add, Matrix.mul_assoc] at this ⊢; linarith
end

section
variable {s t y x g r m n X : ℕ} {a c k e : ℝ}
theorem lin_leg (h : trReg m = 1) : Lin (leg s y m) := by
  have L (l) : Lin (lin l) := by
    fun_induction lin l
    --> h✝ : 1 < x✝;  ih1✝ : Lin (lin (trPrev x✝))
    --> ⊢ Lin (lin (trPrev x✝) + tree (trTree x✝) * den3 (trList x✝ 2))
    · exact .add ‹_› ((lin_tree _).mul _)
    --> h✝ : ¬1 < x✝  ⊢ Lin (of fun x r => if r = (i0, i0) then ↑x✝ / √↑(Fintype.card Ω) else 0)
    · have E (l) (ξ : Om l) : ∑ η, Box.tpow (Box.P0 + Box.P1) l ξ η = 1 := by
        induction l with
        | zero =>
          --> ξ : Om 0  ⊢ ∑ η, Box.tpow (Box.P0 + Box.P1) 0 ξ η = 1
          have z (a) : ∑ η : Om 0, ico η a = 0 := by
            show ∑ η : Fin 3 × Bool × Bool, ico η a = 0
            simp only [Fintype.sum_prod_type, ico]; refine sum_eq_zero fun b _ => ?_
            --> h✝ : ¬1 < x✝¹;  b : Fin 3;  x✝ : b ∈ univ
            --> ⊢ ∑ x, ∑ x_1, ![0, (if x = true then 1 else -1) * √((3 + 3 / √5) / 2), (if x_1 = true then 1 else -1) * √((3 - 3 / √5) / 2)] (a + b) = 0
            generalize a + b = c; /-> c : Fin 3  ⊢ ∑ x, ∑ x_1, … c = 0 -/ fin_cases c <;> simp
          simp [Box.tpow, Box.P0, Box.P1, sum_add_distrib, ← sum_div, sum_comm (α := Fin 3), ← Finset.mul_sum, z, show Fintype.card (Om 0) = 12 from rfl]
        --> ih : ∀ (ξ : Om l), ∑ η, Box.tpow (Box.P0 + Box.P1) l ξ η = 1;  ξ : Om (l + 1)
        --> ⊢ ∑ η, Box.tpow (Box.P0 + Box.P1) (l + 1) ξ η = 1
        | succ l ih => exact (Fintype.sum_prod_type _).trans ((sum_mul_sum ..).symm.trans (congr($(ih ξ.1) * $(ih ξ.2)).trans (mul_one _)))
      rw [Lin]; ext; /-> i✝ : Om nLev;  j✝ : Ix × Ix  ⊢ (Box.tpow (Box.P0 + Box.P1) nLev * of …) i✝ j✝ = of (fun x r => if r = (i0, i0) then ↑x✝ / √↑(Fintype.card Ω) else 0) i✝ j✝ -/ simp only [Matrix.mul_apply, of_apply, ← Finset.sum_mul, E, one_mul]
  have : Lin (fam s y) := by unfold fam; /-> ⊢ Lin (lin (y % 65536) + Kc s * lin (y / 65536)) -/ exact (L _).add (((lin_Kside s).smul _).mul _)
  rw [leg_reg h]; /-> ⊢ Lin (f1 s y * D m) -/ exact .mul (X := f1 s y) congr(col1 $this) _

theorem mul_vec (hm : trReg m = 1) {α : Type} (A : Matrix α (Ix × Ix) ℝ) (ξ : α) : (A * (den (trVec m))ᵀ) ξ (i0, i0) = ∑ a, A ξ (a, a) * wm m a ^ 2 := by
  have (a b : Ix) : den (trVec m) (i0, i0) (a, b) = if b = a then wm m a ^ 2 else 0 := by
    show den3 _ i0 _ = _
    --> ⊢ den3 (trVec m) i0 (a, b) = if b = a then wm m a ^ 2 else 0
    rw [trVec, den3_swap02, den3_mask]; simp [den3, den_ident, diagonal_apply, wm_eq (.inr hm)]; /-> ⊢ (if InSpan (trSpan m) a.id then if b = a then if InSpan (trSpan m) b.id then if InSpan (trSpan m) b.id then wt (trWt m) b.id * wt (trWt m) a.id else 0 else 0 else 0 else 0) = if b = a then if InSpan (trSpan m) a.id then wt (trWt m) a.id ^ 2 else 0 else 0 -/ grind
  simp [Matrix.mul_apply, Fintype.sum_prod_type, this]
def dts (m : ℕ) (Y Z : Matrix Ω Ix ℝ) := c00 (pmul Y Z * (den (trVec m))ᵀ)
theorem dts_eq (hm : trReg m = 1) (Y Z : Matrix Ω Ix ℝ) (ξ : Ω) : dts m Y Z ξ = √(Fintype.card Ω) * ∑ a, (Y * D m) ξ a * (Z * D m) ξ a := by
  rw [dts, c00, mul_vec hm, Finset.mul_sum]; /-> ⊢ ∑ a, pmul Y Z ξ (a, a) * wm m a ^ 2 = ∑ i, √↑(Fintype.card Ω) * ((Y * D m) ξ i * (Z * D m) ξ i) -/ exact sum_congr rfl fun _ _ => by simp [pmul]; /-> x✝¹ : Ix;  x✝ : x✝¹ ∈ univ  ⊢ √↑(Fintype.card Ω) * (Y ξ x✝¹ * Z ξ x✝¹) * wm m x✝¹ ^ 2 = √↑(Fintype.card Ω) * (Y ξ x✝¹ * wm m x✝¹ * (Z ξ x✝¹ * wm m x✝¹)) -/ ring
theorem dts_self (hm : trReg m = 1) (Y : Matrix Ω Ix ℝ) : dts m Y Y = sqs (Y * D m) := by ext; /-> x✝ : Ω  ⊢ dts m Y Y x✝ = sqs (Y * D m) x✝ -/ simp only [dts_eq hm, sqs, sq]
theorem den0_num : den0 (trNum X) = den0 X := by simp [den0, trNum, cut2, cut4]
theorem den0_tr (hm : trReg m = 1) : den0 (trTr (swap02 X) m) = trace (D m * den2 X * D m) := by
  rw [trTr, den0_num, den0, den_mulT, mul_vec hm]; /-> ⊢ ∑ a, den (swap02 X) (i0, i0) (a, a) * wm m a ^ 2 = (D m * den2 X * D m).trace -/ exact sum_congr rfl fun _ _ => by simp [swap02, den2]; /-> x✝¹ : Ix;  x✝ : x✝¹ ∈ univ  ⊢ den X (x✝¹, i0) (x✝¹, i0) * wm m x✝¹ ^ 2 = wm m x✝¹ * den X (x✝¹, i0) (x✝¹, i0) * wm m x✝¹ -/ ring
theorem JE.tr' (h : JE s r 1 y x X) : den0 (trTr X m) = c00 (fam s r) ⬝ᵥ dts m (f1 s y) (f1 s x) := by
  rw [trTr, den0_num]; show den3 _ i0 _ = _; rw [den3_mulT, h.eq3, Matrix.mul_assoc]; /-> ⊢ ((f1 s r)ᵀ * (pmul (f1 s y) (f1 s x) * (den (trVec m))ᵀ)) i0 (i0, i0) = … -/ rfl
theorem JE.tr (h : JE s r 1 y y X) (hm : trReg m = 1) : den0 (trTr X m) = c00 (fam s r) ⬝ᵥ sqs (f1 s y * D m) := by rw [h.tr', dts_self hm]
theorem JI.num (h : JI s 1 g r X) : den0 (trNum X) = c00 (fam s g) ⬝ᵥ c00 (fam s r) := by rw [den0_num, den0, h.eq]; /-> ⊢ ((fam s g)ᵀ * fam s r) (i0, i0) (i0, i0) = c00 (fam s g) ⬝ᵥ c00 (fam s r) -/ rfl
theorem Ctx.le0 (H : Ctx) (x : ℕ) : den0 x ≤ nrm0 x := (le_abs_self _).trans (H.cl.le0 x)

def Dom (t : ℕ) (q : (Ix → ℝ) → ℝ) (c : ℝ) := (∃ G, SLe (2 * tau t) G c ∧ ∀ v, q v = v ⬝ᵥ G *ᵥ v) ∧ (t = 12 → ∑ i, q (Pi.single i 1) ≤ c)
theorem Dom.add {p q} (h : Dom t p a) (k : Dom t q c) : Dom t (fun v => p v + q v) (a + c) :=
  have ⟨_, s, e⟩ := h.1
  have ⟨_, s', e'⟩ := k.1
  ⟨⟨_, s.add s' (tau_half t), fun v => by simp only [e, e', add_mulVec, dotProduct_add]⟩, fun e => sum_add_distrib.trans_le (add_le_add (h.2 e) (k.2 e))⟩
theorem dom_sn {Y : Matrix Ω Ix ℝ} (h : sn t Y ≤ a) (hc : 0 ≤ c) : Dom t (fun v => c * l2 (Y *ᵥ v) ^ 2) (c * a ^ 2) := by
  refine ⟨⟨_, sle_smul (sle_gram h) (tau_half t) hc, fun v => by simp only [smul_mulVec, dotProduct_smul, l2_mulVec_sq, smul_eq_mul]⟩, ?_⟩
  --> ⊢ t = 12 → ∑ i, (fun v => c * l2 (Y *ᵥ v) ^ 2) (Pi.single i 1) ≤ c * a ^ 2
  rintro rfl; grw [← h, sn_12, hs_sq, sum_comm, Finset.mul_sum]; /-> h : sn 12 Y ≤ a  ⊢ ∑ i, (fun v => c * l2 (Y *ᵥ v) ^ 2) (Pi.single i 1) ≤ ∑ i, c * ∑ x, Y x i ^ 2 -/ simp [l2_sq]
theorem gram_dom (H : Ctx) {α : Type} [Fintype α] {A : Matrix α Ix ℝ} {q} (h0 : 0 ≤ e) (hq : Dom t q c) (hk : 0 ≤ k)
    (hm : trReg m = 1) (ht : t ≤ 6 ∨ t = 12) (he : k * trGram X m t + c ≤ e ^ 2)
    (h : ∀ v, l2 (A *ᵥ v) ^ 2 ≤ k * (v ⬝ᵥ (D m * den2 X * D m) *ᵥ v) + q v) : sn t A ≤ e := by
  obtain ht | rfl := ht
  --> ht : t ≤ 6
  · rw [trGram, if_neg ht.not_gt] at he
    --> he : k * nrm2 (trMask X m m 1) (12 / t) + c ≤ e ^ 2
    have G := SeqLe.mono (s := 2 * tau t) (sch_le_iff.1 (H.cl.le2 (trMask X m m 1) (12 / t) (by interval_cases t <;> decide)))
      (by linarith [tau_nonneg t]) (by interval_cases t <;> norm_num [tau]) le_rfl
    --> G : SeqLe (2 * tau t) (⇑(sval (den2 (trMask X m m 1)))) (nrm2 (trMask X m m 1) (12 / t))
    have ⟨_, s, E⟩ := hq.1
    --> w✝ : Matrix Ix Ix ℝ;  s : SLe (2 * tau t) w✝ c;  E : ∀ (v : Ix → ℝ), q v = v ⬝ᵥ w✝ *ᵥ v
    refine sn_of_quad h0 ((sle_smul G (tau_half t) hk).add s (tau_half t)) he fun v => ?_
    --> v : Ix → ℝ  ⊢ l2 (A *ᵥ v) ^ 2 ≤ v ⬝ᵥ (k • den2 (trMask X m m 1) + w✝) *ᵥ v
    simpa only [add_mulVec, dotProduct_add, smul_mulVec, dotProduct_smul, den2_mask, E, smul_eq_mul] using h v
  --> hq : Dom 12 q c;  he : k * trGram X m 12 + c ≤ e ^ 2  ⊢ sn 12 A ≤ e
  · rw [trGram, if_pos (by omega)] at he
    --> he : k * nrm0 (trTr (swap02 X) m) + c ≤ e ^ 2
    refine le_of_sq_le_sq ?_ h0
    --> ⊢ sn 12 A ^ 2 ≤ e ^ 2
    grw [sn_12, ← he, ← H.le0, ← hq.2 rfl, den0_tr hm, hs_sq, sum_comm, trace, Finset.mul_sum, ← sum_add_distrib]
    --> ⊢ ∑ y, ∑ x, A x y ^ 2 ≤ ∑ x, (k * (D m * den2 X * D m).diag x + q (Pi.single x 1))
    exact sum_le_sum fun i _ => by simpa [l2_sq] using h (Pi.single i 1)

theorem JG.gram (h : JG s y x g g n X) (c1 : trReg m = 1) (c2 : trReg n = 1) : ∃ S, flat2 (objP s y x g m n) * (flat2 (objP s y x g m n))ᵀ
    = wg (leg s y m) (sqs (leg s x n)) + D m * den2 X * D m + (S - Sᵀ) := by
  rw [← gram_flat, objP, leg_reg c1, leg_reg c2, pmul_D]
  --> ⊢ ∃ S, flat2 (pmul (f1 s y) (f1 s x) * DD m n - fam s g * DD m n) * (flat2 (pmul (f1 s y) (f1 s x) * DD m n - fam s g * DD m n))ᵀ = flat2 (pmul (f1 s y) (f1 s x) * DD m n) * (flat2 (pmul (f1 s y) (f1 s x) * DD m n))ᵀ + D m * den2 X * D m + (S - Sᵀ)
  unfold JG at h; generalize pmul (f1 s y) _ = A, fam s g = B at *
  --> A B : Matrix Ω (Ix × Ix) ℝ
  --> h : ∀ (b c : Ix), den2 X b c = ∑ a, wm n a ^ 2 * (Bᵀ * (B - 2 • A)) (b, a) (c, a)
  --> ⊢ ∃ S, flat2 (A * DD m n - B * DD m n) * (flat2 (A * DD m n - B * DD m n))ᵀ = flat2 (A * DD m n) * (flat2 (A * DD m n))ᵀ + D m * den2 X * D m + (S - Sᵀ)
  have : D m * den2 X * D m = flat2 (B * DD m n) * (flat2 (B * DD m n) - (2 : ℝ) • flat2 (A * DD m n))ᵀ := by
    ext; rw [mul_diagonal, diagonal_mul, h, Matrix.mul_apply]
    --> i✝ j✝ : Ix
    --> ⊢ (wm m i✝ * ∑ a, wm n a ^ 2 * (Bᵀ * (B - 2 • A)) (i✝, a) (j✝, a)) * wm m j✝ = ∑ j, flat2 (B * DD m n) i✝ j * … j j✝
    simp only [Matrix.mul_apply (M := Bᵀ), Fintype.sum_prod_type_right, Finset.mul_sum, Finset.sum_mul]
    --> ⊢ ∑ x, ∑ i, wm m i✝ * (wm n x ^ 2 * (Bᵀ (i✝, x) i * (B - 2 • A) i (j✝, x))) * wm m j✝ = ∑ y, ∑ x, flat2 (B * DD m n) i✝ (x, y) * … (x, y) j✝
    exact sum_congr rfl fun _ _ => sum_congr rfl fun _ _ => by simp [flat2]; /-> x✝² : x✝³ ∈ univ;  x✝¹ : Ω;  x✝ : x✝¹ ∈ univ  ⊢ wm m i✝ * (wm n x✝³ ^ 2 * (B x✝¹ (i✝, x✝³) * (B x✝¹ (j✝, x✝³) - 2 * A x✝¹ (j✝, x✝³)))) * wm m j✝ = B x✝¹ (i✝, x✝³) * (wm m i✝ * wm n x✝³) * (B x✝¹ (j✝, x✝³) * (wm m j✝ * wm n x✝³) - 2 * (A x✝¹ (j✝, x✝³) * (wm m j✝ * wm n x✝³))) -/ ring
  use flat2 (B * DD m n) * (flat2 (A * DD m n))ᵀ
  --> ⊢ … = … + (flat2 (B * DD m n) * (flat2 (A * DD m n))ᵀ - (flat2 (B * DD m n) * (flat2 (A * DD m n))ᵀ)ᵀ)
  rw [this, show flat2 (A * DD m n - B * DD m n) = flat2 (A * DD m n) - flat2 (B * DD m n) from rfl]
  --> ⊢ (flat2 (A * DD m n) - flat2 (B * DD m n)) * (flat2 (A * DD m n) - flat2 (B * DD m n))ᵀ = … + flat2 (B * DD m n) * (flat2 (B * DD m n) - 2 • flat2 (A * DD m n))ᵀ + …
  simp only [two_smul, transpose_sub, transpose_add, transpose_mul, transpose_transpose, Matrix.mul_sub, Matrix.sub_mul, Matrix.mul_add]; /-> ⊢ … - … - (flat2 (A * DD m n) * (flat2 (B * DD m n))ᵀ - flat2 (B * DD m n) * (flat2 (B * DD m n))ᵀ) = flat2 (A * DD m n) * (flat2 (A * DD m n))ᵀ + (flat2 (B * DD m n) * (flat2 (B * DD m n))ᵀ - (flat2 (B * DD m n) * (flat2 (A * DD m n))ᵀ + flat2 (B * DD m n) * (flat2 (A * DD m n))ᵀ)) + (flat2 (B * DD m n) * (flat2 (A * DD m n))ᵀ - flat2 (A * DD m n) * (flat2 (B * DD m n))ᵀ) -/ abel
theorem JG.hs (h : JG s y x g g n X) (c1 : trReg m = 1) (c2 : trReg n = 1) (h0 : 0 ≤ e)
    (he : sqs (leg s x n) ⬝ᵥ sqs (leg s y m) + den0 (trTr (swap02 X) m) ≤ e ^ 2) : JP s 12 y x g m n e := by
  obtain ⟨S, h⟩ := h.gram c1 c2
  --> S : Matrix Ix Ix ℝ
  --> h : flat2 (objP s y x g m n) * (flat2 (objP s y x g m n))ᵀ = wg (leg s y m) (sqs (leg s x n)) + D m * den2 X * D m + (S - Sᵀ)
  refine le_of_sq_le_sq (le_trans (le_of_eq ?_) he) h0
  --> ⊢ sn 12 (flat2 (objP s y x g m n)) ^ 2 = sqs (leg s x n) ⬝ᵥ sqs (leg s y m) + den0 (trTr (swap02 X) m)
  rw [← hs_pmul, sch_pmul_comm, ← hs_flat2, sn_12, hs_sq_trace, hs_sq_trace, trace_mul_comm, h, trace_mul_comm _ᵀ, gram_flat, den0_tr c1]; /-> ⊢ (wg (leg s y m) (sqs (leg s x n)) + D m * den2 X * D m + (S - Sᵀ)).trace = (wg (leg s y m) (sqs (leg s x n))).trace + (D m * den2 X * D m).trace -/ simp

theorem JG.dom (H : Ctx) {q Y} (h : JG s y x g g n Y) (c1 : trReg m = 1) (c2 : trReg n = 1) (c3 : t ≤ 6 ∨ t = 12) (h0 : 0 ≤ e) (hq : Dom t q c)
    (he : trGram (trSymm (add X Y)) m t / 2 + c ≤ e ^ 2)
    (E : ∀ v, sqs (leg s x n) ⬝ᵥ sqs (leg s y m * replicateCol Unit v) ≤ v ⬝ᵥ (D m * den2 X * D m) *ᵥ v + q v) : JP s t y x g m n e := by
  obtain ⟨S, h⟩ := h.gram c1 c2
  --> S : Matrix Ix Ix ℝ
  --> h : flat2 (objP s y x g m n) * (flat2 (objP s y x g m n))ᵀ = wg (leg s y m) (sqs (leg s x n)) + D m * den2 Y * D m + (S - Sᵀ)
  rw [JP, ← sn_tp]; rw [div_eq_inv_mul] at he
  --> he : 2⁻¹ * trGram (trSymm (Numerics.add X Y)) m t + c ≤ e ^ 2  ⊢ sn t (flat2 (objP s y x g m n))ᵀ ≤ e
  refine gram_dom H h0 hq (by simp) c1 c3 he fun v => ?_
  --> v : Ix → ℝ
  --> ⊢ l2 ((flat2 (objP s y x g m n))ᵀ *ᵥ v) ^ 2 ≤ 2⁻¹ * v ⬝ᵥ (D m * den2 (trSymm (Numerics.add X Y)) * D m) *ᵥ v + q v
  have T (x) : D m * den2 (trSymm x) * D m = D m * den2 x * D m + (D m * den2 x * D m)ᵀ := by simp [trSymm, mul_add, add_mul, mul_assoc]
  rw [l2_mulVec_sq, transpose_transpose, h, T, den2_add, Matrix.mul_add, Matrix.add_mul]
  --> ⊢ v ⬝ᵥ (wg (leg s y m) (sqs (leg s x n)) + D m * den2 Y * D m + (S - Sᵀ)) *ᵥ v ≤ 2⁻¹ * v ⬝ᵥ (D m * den2 X * D m + D m * den2 Y * D m + (D m * den2 X * D m + D m * den2 Y * D m)ᵀ) *ᵥ v + q v
  simp only [add_mulVec, sub_mulVec, dotProduct_add, dotProduct_sub, quad_tp, quad_wg]; /-> ⊢ sqs (leg s x n) ⬝ᵥ sqs (leg s y m * replicateCol Unit v) + v ⬝ᵥ (D m * den2 Y * D m) *ᵥ v + (v ⬝ᵥ S *ᵥ v - v ⬝ᵥ S *ᵥ v) ≤ 2⁻¹ * (v ⬝ᵥ (D m * den2 X * D m) *ᵥ v + v ⬝ᵥ (D m * den2 Y * D m) *ᵥ v + (v ⬝ᵥ (D m * den2 X * D m) *ᵥ v + v ⬝ᵥ (D m * den2 Y * D m) *ᵥ v)) + q v -/ linarith [E v]
theorem JE.wg (h : JE s r 1 y y X) (c1 : trReg m = 1) : D m * den2 (trMat (swap02 X)) * D m = wg (leg s y m) (c00 (fam s r)) := by
  ext a b
  --> a b : Ix  ⊢ (D m * den2 (trMat (swap02 X)) * D m) a b = Trunc.wg (leg s y m) (c00 (fam s r)) a b
  have : den X (i0, i0) (b, a) = _ := congr($(h.eq3) i0 (b, a)).trans Matrix.mul_apply
  --> this : den X (i0, i0) (b, a) = ∑ j, (f1 s r)ᵀ i0 j * pmul (f1 s y) (f1 s y) j (b, a)
  simp [den2, trMat, swap02, this, wg_apply, leg_reg c1]; rw [Finset.mul_sum, Finset.sum_mul]
  --> ⊢ ∑ i, wm m a * (f1 s r i i0 * pmul (f1 s y) (f1 s y) i (b, a)) * wm m b = ∑ ξ, c00 (fam s r) ξ * pmul (f1 s y * D m) (f1 s y * D m) ξ (a, b)
  exact sum_congr rfl fun _ _ => by simp [pmul, f1, col1, c00]; /-> x✝¹ : Ω;  x✝ : x✝¹ ∈ univ  ⊢ wm m a * (fam s r x✝¹ (i0, i0) * (√↑(Fintype.card Ω) * (fam s y x✝¹ (b, i0) * fam s y x✝¹ (a, i0)))) * wm m b = fam s r x✝¹ (i0, i0) * (√↑(Fintype.card Ω) * (fam s y x✝¹ (a, i0) * wm m a * (fam s y x✝¹ (b, i0) * wm m b))) -/ ring
theorem bon_col (c1 : trReg m = 1) (v : Ix → ℝ) : sch 2 (pmul (leg s y m * replicateCol Unit v) (leg s x m * replicateCol Unit v))
    ≤ l2 ((bst 3 * leg s y m) *ᵥ v) * l2 ((bst 3 * leg s x m) *ᵥ v) := by
  grw [((lin_leg c1).mul _).pmul_le ((lin_leg c1).mul _) 3 3 2, bst_lt (by omega)]; /-> ⊢ sch 2 (boost 3 * (leg s y m * replicateCol Unit v)) * sch 2 (boost 3 * (leg s x m * replicateCol Unit v)) ≤ l2 ((boost 3 * leg s y m) *ᵥ v) * l2 ((boost 3 * leg s x m) *ᵥ v) -/ simp only [← Matrix.mul_assoc, hs_col, le_rfl]

theorem objP_zero : objP s y x 0 m n = pmul (leg s y m) (leg s x n) := by simp [objP]
theorem jq_zero : JQ s y m 0 e ↔ l2 (sqs (leg s y m)) ≤ e := by rw [JQ, fam_zero, show c00 0 = 0 from rfl, sub_zero]
theorem JQ.newton (H : Ctx) {d z Y Z} (h1 : JQ s d m 0 a) (h3 : JE s g 1 z x Y) (h4 : JI s 1 g g Z) (c1 : trSumOn y x d m = 1) (c2 : trSumOn z y d m = 1)
    (he : √(nrm0 (add (Numerics.sub X (trTwo (trTr Y m))) (trNum Z))) + a ≤ e) (h : den0 X = dts m (f1 s z) (f1 s x) ⬝ᵥ dts m (f1 s z) (f1 s x)) : JQ s y m g e := by
  have c := (ite_yes (trSumOn.eq_1 .. ▸ c1)).1
  --> c : trReg m = 1
  have : l2 (dts m (f1 s z) (f1 s x) - c00 (fam s g)) ^ 2 = den0 (add (Numerics.sub X (trTwo (trTr Y m))) (trNum Z)) := by
    simp [trTwo, h, h3.tr', h4.num, l2_sq_dot, dotProduct_comm]; /-> ⊢ dts m (f1 s z) (f1 s x) ⬝ᵥ dts m (f1 s z) (f1 s x) - dts m (f1 s z) (f1 s x) ⬝ᵥ c00 (fam s g) - (dts m (f1 s z) (f1 s x) ⬝ᵥ c00 (fam s g) - c00 (fam s g) ⬝ᵥ c00 (fam s g)) = dts m (f1 s z) (f1 s x) ⬝ᵥ dts m (f1 s z) (f1 s x) - (dts m (f1 s z) (f1 s x) ⬝ᵥ c00 (fam s g) + dts m (f1 s z) (f1 s x) ⬝ᵥ c00 (fam s g)) + c00 (fam s g) ⬝ᵥ c00 (fam s g) -/ ring
  grw [JQ, ← he, ← H.le0, ← this, Real.sqrt_sq (by simp), ← jq_zero.1 h1, ← l2_add_le]
  --> ⊢ l2 (sqs (leg s y m) - c00 (fam s g)) ≤ l2 (dts m (f1 s z) (f1 s x) - c00 (fam s g) + sqs (leg s d m))
  refine le_of_eq (congrArg _ (funext fun ξ => ?_))
  --> ξ : Ω
  --> ⊢ (sqs (leg s y m) - c00 (fam s g)) ξ = (dts m (f1 s z) (f1 s x) - c00 (fam s g) + sqs (leg s d m)) ξ
  simp only [Pi.sub_apply, Pi.add_apply, sub_add_eq_add_sub, dts_eq c, ← leg_reg c, sqs, leg_sum c2, leg_sum c1, ← mul_add, ← sum_add_distrib, Matrix.add_apply]
  --> ⊢ √↑(Fintype.card Ω) * ∑ a, (leg s x m ξ a + leg s d m ξ a) ^ 2 - c00 (fam s g) ξ = √↑(Fintype.card Ω) * ∑ x_1, ((leg s x m ξ x_1 + leg s d m ξ x_1 + leg s d m ξ x_1) * leg s x m ξ x_1 + leg s d m ξ x_1 ^ 2) - c00 (fam s g) ξ
  congr! 3; /-> x✝ : Ix;  a✝ : x✝ ∈ univ  ⊢ (leg s x m ξ x✝ + leg s d m ξ x✝) ^ 2 = (leg s x m ξ x✝ + leg s d m ξ x✝ + leg s d m ξ x✝) * leg s x m ξ x✝ + leg s d m ξ x✝ ^ 2 -/ ring
theorem JP.fam (h : JP s t 0 0 g m n e) : sn t (flat2 (fam s g * DD m n)) ≤ e :=
  sn_of_gram h (by simp [objP, show ∀ A : Matrix Ω (Ix × Ix) ℝ, flat2 (-A) = -flat2 A from fun _ => rfl])
theorem objP_ind (ξ : Ω) (r : Ix × Ix) : objP s y x g m n ξ r * ind n r.2 = objP s y x g m n ξ r := by simp [objP_eq, mul_assoc, wm_ind]
end

theorem r_nGram (H : Ctx) {s w t y m X : ℕ} {e : ℝ} (h0 : 0 ≤ e)
    (h1 : JI s w y y X)
    (c1 : (trReg m) = 1)
    (c2 : (t ≤ 6) ∨ (t = 12))
    (he : (trGram X m t) ≤ (e ^ 2)) :
    JN s w t y m e := gram_dom H (X := X) (m := m) h0 (dom_sn sn_zero.le le_rfl) zero_le_one c1 c2 (by simpa) fun v => by
  --> ⊢ l2 ((bst w * leg s y m) *ᵥ v) ^ 2 ≤ 1 * v ⬝ᵥ (D m * den2 X * D m) *ᵥ v + 0 * l2 (0 *ᵥ v) ^ 2
  have : den2 X = (bst w * f1 s y)ᵀ * (bst w * f1 s y) := by rw [den2, h1]; /-> ⊢ (of fun a b => ((bst w * fam s y)ᵀ * (bst w * fam s y)) (a, i0) (b, i0)) = … -/ rfl
  simp [l2_mulVec_sq, leg_reg c1, this, Matrix.mul_assoc]
theorem r_qOfP (H : Ctx) {s y m : ℕ} {e e1 : ℝ} (h0 : 0 ≤ e)
    (h1 : JP s 12 y y 0 m m e1)
    (he : e1 ≤ e) :
    JQ s y m 0 e := by simpa [jq_zero, sn_12, objP_zero, l2_sqs] using h1.trans he
theorem r_qSplit (H : Ctx) {s y m g n f o h : ℕ} {e e1 e2 : ℝ} (h0 : 0 ≤ e)
    (h1 : JQ s y n f e1)
    (h2 : JQ s y o h e2)
    (c1 : (trSplit m n o) = 1)
    (c2 : (trSum g f h) = 1)
    (he : (e1 + e2) ≤ e) :
    JQ s y m g e := by
  refine le_trans (le_of_eq (congrArg _ ?_)) ((l2_add_le ..).trans ((add_le_add h1 h2).trans he))
  --> ⊢ sqs (leg s y m) - c00 (fam s g) = sqs (leg s y n) - c00 (fam s f) + (sqs (leg s y o) - c00 (fam s h))
  ext; simp [sqs, leg, mul_pow, wm_split c1, c00, fam_sum c2, mul_add, sum_add_distrib]; /-> x✝ : Ω  ⊢ √↑(Fintype.card Ω) * ∑ x, full s y x✝ x ^ 2 * wm n x ^ 2 + √↑(Fintype.card Ω) * ∑ x, full s y x✝ x ^ 2 * wm o x ^ 2 - (fam s f x✝ (i0, i0) + fam s h x✝ (i0, i0)) = √↑(Fintype.card Ω) * ∑ x, full s y x✝ x ^ 2 * wm n x ^ 2 - fam s f x✝ (i0, i0) + (√↑(Fintype.card Ω) * ∑ x, full s y x✝ x ^ 2 * wm o x ^ 2 - fam s h x✝ (i0, i0)) -/ ring
theorem r_qEdit (H : Ctx) {s y m g f h : ℕ} {e e1 e2 : ℝ} (h0 : 0 ≤ e)
    (h1 : JQ s y m f e1)
    (h2 : JN s 1 12 h 1 e2)
    (c1 : (trSum g f h) = 1)
    (he : (e1 + e2) ≤ e) :
    JQ s y m g e := by
  have := h2.le
  --> this : sn 12 (leg s h 1) ≤ e2
  rw [sn_12, leg_reg (by simp [reg_iff, trHi]), sch_of_col 2 i0 (by simp +contextual)] at this
  --> this : (l2 fun x => (f1 s h * D 1) x i0) ≤ e2
  refine le_trans (le_of_eq (congrArg _ ?_)) ((l2_sub_le ..).trans ((add_le_add h1 this).trans he))
  --> ⊢ sqs (leg s y m) - c00 (fam s g) = sqs (leg s y m) - c00 (fam s f) - fun x => (f1 s h * D 1) x i0
  ext; /-> x✝ : Ω  ⊢ (sqs (leg s y m) - c00 (fam s g)) x✝ = (sqs (leg s y m) - c00 (fam s f) - fun x => (f1 s h * D 1) x i0) x✝ -/ simp [c00, fam_sum c1, f1, col1, sub_sub]
theorem r_qAdd (H : Ctx) {s y m g a b : ℕ} {e e1 e2 e3 : ℝ} (h0 : 0 ≤ e)
    (h1 : JQ s a m g e1)
    (h2 : JP s 12 a b 0 m m e2)
    (h3 : JQ s b m 0 e3)
    (c1 : (trSumOn y a b m) = 1)
    (he : ((e1 + ((2 : ℝ) * e2)) + e3) ≤ e) :
    JQ s y m g e := by
  rw [jq_zero] at h3; rw [JP, objP_zero, sn_12, hs_flat2] at h2; rw [JQ] at *
  --> h1 : l2 (sqs (leg s a m) - c00 (fam s g)) ≤ e1;  h2 : sch 2 (pmul (leg s a m) (leg s b m)) ≤ e2
  --> h3 : l2 (sqs (leg s b m)) ≤ e3  ⊢ l2 (sqs (leg s y m) - c00 (fam s g)) ≤ e
  grw [leg_sum c1, ← sub_add_sub_cancel _ (sqs (leg s a m)), l2_add_le, l2_sqs_add]; /-> ⊢ 2 * sch 2 (pmul (leg s a m) (leg s b m)) + l2 (sqs (leg s b m)) + l2 (sqs (leg s a m) - c00 (fam s g)) ≤ e -/ linarith
theorem r_pZero (H : Ctx) {s t y x m n : ℕ} {e : ℝ} (h0 : 0 ≤ e)
    (c1 : (y = 0) ∨ (x = 0))
    (he : (0 : ℝ) ≤ e) :
    JP s t y x 0 m n e := by
  grw [JP, sn_le_hs]; /-> ⊢ sch 2 (flat2 (objP s y x 0 m n)) ≤ e -/ rcases c1 with rfl | rfl <;> simp [objP, h0]
theorem r_pGram (H : Ctx) {s t y x g m n r X Y : ℕ} {e e1 e2 : ℝ} (h0 : 0 ≤ e)
    (h1 : JQ s x n r e1)
    (h2 : JN s 3 t y m e2)
    (h3 : JE s r 1 y y X)
    (h4 : JG s y x g g n Y)
    (c1 : (trReg m) = 1)
    (c2 : (trReg n) = 1)
    (c3 : (t ≤ 6) ∨ (t = 12))
    (he : (((trGram (trSymm (add (trMat (swap02 X)) Y)) m t) / (2 : ℝ)) + (e1 * (e2 ^ 2))) ≤ (e ^ 2)) :
    JP s t y x g m n e := by
  have e0 := (l2_nonneg _).trans h1
  --> e0 : 0 ≤ e1
  refine h4.dom H c1 c2 c3 h0 (dom_sn h2 e0) he fun v => ?_
  --> v : Ix → ℝ
  --> ⊢ sqs (leg s x n) ⬝ᵥ sqs (leg s y m * replicateCol Unit v) ≤ v ⬝ᵥ (D m * den2 (trMat (swap02 X)) * D m) *ᵥ v + e1 * l2 ((bst 3 * leg s y m) *ᵥ v) ^ 2
  have := (dot_le_l2 ..).trans (mul_le_mul h1 ((l2_sqs _).trans_le (bon_col (s := s) (y := y) c1 v)) (by simp) e0)
  --> this : (sqs (leg s x n) - c00 (fam s r)) ⬝ᵥ sqs (leg s y m * replicateCol Unit v) ≤ e1 * (l2 ((bst 3 * leg s y m) *ᵥ v) * l2 ((bst 3 * leg s y m) *ᵥ v))
  rw [sub_dotProduct] at this; rw [h3.wg c1, quad_wg]; /-> this : sqs (leg s x n) ⬝ᵥ … - c00 (fam s r) ⬝ᵥ sqs (leg s y m * replicateCol Unit v) ≤ …  ⊢ … ≤ c00 (fam s r) ⬝ᵥ sqs (leg s y m * replicateCol Unit v) + … -/ linarith
theorem r_pCross (H : Ctx) {s y x g m n f r X Y Z M : ℕ} {e e1 e2 : ℝ} (h0 : 0 ≤ e)
    (h1 : JQ s y m f e1)
    (h2 : JQ s x n r e2)
    (h3 : JE s r 1 y y X)
    (h4 : JE s f 1 x x Y)
    (h5 : JI s 1 f r Z)
    (h6 : JG s y x g g n M)
    (c1 : (trReg m) = 1)
    (c2 : (trReg n) = 1)
    (he : ((nrm0 (add (Numerics.sub (add (trTr X m) (trTr Y n)) (trNum Z)) (trTr (swap02 M) m))) + (e1 * e2)) ≤ (e ^ 2)) :
    JP s 12 y x g m n e := h6.hs c1 c2 h0 <| by
  --> ⊢ sqs (leg s x n) ⬝ᵥ sqs (leg s y m) + den0 (trTr (swap02 M) m) ≤ e ^ 2
  have := (dot_le_l2 ..).trans (mul_le_mul h1 h2 (by simp) ((l2_nonneg _).trans h1))
  --> this : (sqs (leg s y m) - c00 (fam s f)) ⬝ᵥ (sqs (leg s x n) - c00 (fam s r)) ≤ e1 * e2
  grw [← he, ← H.le0]
  --> ⊢ … ≤ den0 (Numerics.add (Numerics.sub (Numerics.add (trTr X m) (trTr Y n)) (trNum Z)) (trTr (swap02 M) m)) + e1 * e2
  simp [h3.tr c1, h4.tr c2, h5.num, leg_reg c1, leg_reg c2, dotProduct_comm] at this ⊢; /-> this : sqs (f1 s y * D m) ⬝ᵥ sqs (f1 s x * D n) ≤ e1 * e2 + (c00 (fam s r) ⬝ᵥ sqs (f1 s y * D m) - c00 (fam s f) ⬝ᵥ c00 (fam s r)) + c00 (fam s f) ⬝ᵥ sqs (f1 s x * D n)  ⊢ sqs (f1 s y * D m) ⬝ᵥ sqs (f1 s x * D n) + den0 (trTr (swap02 M) m) ≤ c00 (fam s r) ⬝ᵥ sqs (f1 s y * D m) + c00 (fam s f) ⬝ᵥ sqs (f1 s x * D n) - c00 (fam s f) ⬝ᵥ c00 (fam s r) + den0 (trTr (swap02 M) m) + e1 * e2 -/ linarith
theorem r_pSup (H : Ctx) {s t y x m n : ℕ} {e e1 e2 : ℝ} (h0 : 0 ≤ e)
    (h1 : JS s x n e1)
    (h2 : JN s 1 t y m e2)
    (he : (e1 * e2) ≤ e) :
    JP s t y x 0 m n e := by
  rw [JP, objP_zero, ← sn_tp]
  --> ⊢ sn t (flat2 (pmul (leg s y m) (leg s x n)))ᵀ ≤ e
  exact (sn_of_l2 h2.le h1.1 fun v => by grw [l2_flat, SupLe.pmul_le h1 2, hs_col]).trans he
theorem r_pBon (H : Ctx) {s t y x m n v w : ℕ} {e e1 e2 : ℝ} (h0 : 0 ≤ e)
    (h1 : JN s v 12 x n e1)
    (h2 : JN s w t y m e2)
    (c1 : (trReg m) = 1)
    (c2 : (trReg n) = 1)
    (c3 : (v < 16) ∧ ((w < 16) ∧ (4 ≤ ((v - 1) * (w - 1)))))
    (he : (e1 * e2) ≤ e) :
    JP s t y x 0 m n e := by
  rw [JP, objP_zero, ← sn_tp]; rw [JN, bst_lt (by omega)] at h1 h2; rw [sn_12] at h1
  --> h1 : sch 2 (boost v * leg s x n) ≤ e1;  h2 : sn t (boost w * leg s y m) ≤ e2
  --> ⊢ sn t (flat2 (pmul (leg s y m) (leg s x n)))ᵀ ≤ e
  refine (sn_of_l2 h2 ((sch_nonneg ..).trans h1) fun u => ?_).trans he
  --> u : Ix → ℝ
  --> ⊢ l2 ((flat2 (pmul (leg s y m) (leg s x n)))ᵀ *ᵥ u) ≤ e1 * l2 ((boost w * leg s y m) *ᵥ u)
  grw [l2_flat, (lin_leg c2).pmul_le ((lin_leg c1).mul _) v w 2 c3.2.2, h1, ← Matrix.mul_assoc, hs_col]
theorem r_pSwap (H : Ctx) {s y x g m n f : ℕ} {e e1 : ℝ} (h0 : 0 ≤ e)
    (h1 : JP s 12 x y f n m e1)
    (c1 : (trFlip g f) = 1)
    (he : e1 ≤ e) :
    JP s 12 y x g m n e := by
  rw [JP, sn_12, hs_flat2] at *
  --> h1 : sch 2 (objP s x y f n m) ≤ e1  ⊢ sch 2 (objP s y x g m n) ≤ e
  exact (sch_congr (.refl _) (.prodComm ..) fun _ ⟨_, _⟩ => by simp [objP, pmul, fam_swap c1, mul_comm]).trans_le (h1.trans he)

theorem r_tHolder (H : Ctx) {s t y z x m n o p q : ℕ} {e e1 e2 e3 : ℝ} (h0 : 0 ≤ e)
    (h1 : JN s 1 p y m e1)
    (h2 : JN s 1 q z n e2)
    (h3 : JS s x o e3)
    (c1 : t ≤ (p + q))
    (he : (e1 * (e3 * e2)) ≤ e) :
    JT s t y z x m n o 0 e := by
  simpa [JT, objT] using (sn_mul ((sn_tp ..).trans_le h1.le) (sn_pmul h2.le h3) c1).trans he
theorem r_dTail (H : Ctx) {s : ℕ} {e e1 : ℝ} (h0 : 0 ≤ e)
    (h1 : JZ s (trCls 0 (nCls)) e1)
    (he : e1 ≤ e) :
    JD s (trPhi s) (trTail) e := by
  rw [JZ, (phi_cls H).1, (phi_cls H).1, ← Rs] at h1
  --> h1 : SupLe (Rs s) e1
  refine ⟨h0, fun ξ => le_trans (le_of_eq (congrArg _ ?_)) ((h1.mono he).2 ξ)⟩
  --> ξ : Ω  ⊢ ∑ a, (leg s (trPhi s) trTail * (leg s (trPhi s) trTail)ᵀ) ξ a ^ 2 = ∑ a, Rs s ξ a ^ 2
  simp only [sq, leg_tail H]
  --> ⊢ ∑ x, (tail s * (tail s)ᵀ) ξ x * (tail s * (tail s)ᵀ) ξ x = ∑ x, Rs s ξ x * Rs s ξ x
  have := tail_sq s
  --> this : (tail s * (tail s)ᵀ)ᵀ * (tail s * (tail s)ᵀ) = (Rs s)ᵀᵀ * (Rs s)ᵀ
  nth_rw 2 [← show (tail s * (tail s)ᵀ)ᵀ = tail s * (tail s)ᵀ by simp] at this
  --> this : (tail s * (tail s)ᵀ)ᵀ * (tail s * (tail s)ᵀ)ᵀ = (Rs s)ᵀᵀ * (Rs s)ᵀ
  nth_rw 1 [transpose_mul] at this
  --> this : (tail s)ᵀᵀ * (tail s)ᵀ * (tail s * (tail s)ᵀ)ᵀ = (Rs s)ᵀᵀ * (Rs s)ᵀ
  exact congr($this ξ ξ)
theorem r_tSchur (H : Ctx) {s t y z x m n o : ℕ} {e e1 e2 e3 : ℝ} (h0 : 0 ≤ e)
    (h1 : JN s 1 t y m e1)
    (h2 : JD s z n e2)
    (h3 : JD s x o e3)
    (he : (e1 * (Real.sqrt (e2 * e3))) ≤ e) :
    JT s t y z x m n o 0 e := by
  rw [JD] at h2 h3
  --> h2 : SupLe (leg s z n * (leg s z n)ᵀ) e2;  h3 : SupLe (leg s x o * (leg s x o)ᵀ) e3
  suffices h : sch 0 (pmul (leg s z n) (leg s x o)) ≤ √(e2 * e3) by
    --> h : sch 0 (pmul (leg s z n) (leg s x o)) ≤ √(e2 * e3)
    simpa [JT, objT] using (sn_mul ((sn_tp ..).trans_le h1.le) ((sn_0 _).trans_le h) le_rfl).trans he
  generalize leg s z n = A, leg s x o = B at *
  --> A B : Matrix Ω Ix ℝ;  h2 : SupLe (A * Aᵀ) e2;  h3 : SupLe (B * Bᵀ) e3
  --> ⊢ sch 0 (pmul A B) ≤ √(e2 * e3)
  have p := mul_nonneg h2.1 h3.1
  --> p : 0 ≤ e2 * e3
  have E (ξ η) : (pmul A B * (pmul A B)ᵀ) ξ η = Fintype.card Ω * ((A * Aᵀ) ξ η * (B * Bᵀ) ξ η) := by
    simp only [Matrix.mul_apply, sum_mul_sum]; simp only [Fintype.sum_prod_type, Finset.mul_sum]
    --> ⊢ ∑ x, ∑ y, pmul A B ξ (x, y) * (pmul A B)ᵀ (x, y) η = ∑ x, ∑ i, ↑(Fintype.card Ω) * (A ξ x * Aᵀ x η * (B ξ i * Bᵀ i η))
    exact sum_congr rfl fun _ _ => sum_congr rfl fun _ _ => by simp [pmul, mul_mul_mul_comm √_]; ring_nf; simp; /-> x✝³ : Ix;  x✝² : x✝³ ∈ univ;  x✝¹ : Ix;  x✝ : x✝¹ ∈ univ  ⊢ ↑(Fintype.card Ω) * A ξ x✝³ * B ξ x✝¹ * A η x✝³ * B η x✝¹ = A ξ x✝³ * B ξ x✝¹ * A η x✝³ * B η x✝¹ * ↑(Fintype.card Ω) -/ ring
  have S (ξ) : ∑ η, |(pmul A B * (pmul A B)ᵀ) ξ η| ≤ e2 * e3 := by
    simp only [E, abs_mul, Nat.abs_cast, ← Finset.mul_sum]
    --> ⊢ ↑(Fintype.card Ω) * ∑ i, |(A * Aᵀ) ξ i| * |(B * Bᵀ) ξ i| ≤ e2 * e3
    refine le_of_sq_le_sq ?_ p
    --> ⊢ (↑(Fintype.card Ω) * ∑ i, |(A * Aᵀ) ξ i| * |(B * Bᵀ) ξ i|) ^ 2 ≤ (e2 * e3) ^ 2
    grw [mul_pow, sum_mul_sq_le_sq_mul_sq, mul_pow, ← h2.2 ξ, ← h3.2 ξ]; simp only [sq_abs]; /-> ⊢ ↑(Fintype.card Ω) ^ 2 * ((∑ x, (A * Aᵀ) ξ x ^ 2) * ∑ x, (B * Bᵀ) ξ x ^ 2) ≤ (↑(Fintype.card Ω) * ∑ a, (A * Aᵀ) ξ a ^ 2) * (↑(Fintype.card Ω) * ∑ a, (B * Bᵀ) ξ a ^ 2) -/ linarith
  refine Real.le_sqrt_of_sq_le ?_
  --> ⊢ sch 0 (pmul A B) ^ 2 ≤ e2 * e3
  rw [← sch_gramT 0 0]
  --> ⊢ sch 0 (pmul A B * (pmul A B)ᵀ) ≤ e2 * e3
  refine op_le_schur (u := fun _ => e2 * e3) (v := 1) p (by simp) (by simpa using S) fun η => ?_
  --> η : Ω  ⊢ ∑ i, |(pmul A B * (pmul A B)ᵀ) i η| * (e2 * e3) ≤ (e2 * e3) ^ 2 * 1 η
  rw [← Finset.sum_mul, Pi.one_apply, mul_one, sq]
  --> ⊢ (∑ i, |(pmul A B * (pmul A B)ᵀ) i η|) * (e2 * e3) ≤ e2 * e3 * (e2 * e3)
  exact mul_le_mul_of_nonneg_right (by simpa [Matrix.mul_apply, mul_comm] using S η) p
theorem r_tProd (H : Ctx) {s t y z x m n o X p g q : ℕ} {e e1 e2 : ℝ} (h0 : 0 ≤ e)
    (h1 : JP s p y x g m o e1)
    (h2 : JN s 1 q z n e2)
    (h3 : JI s 1 z g X)
    (c1 : t ≤ (p + q))
    (c2 : (g = 0) ∨ ((trReg n) = 1))
    (c3 : (q = 0) ∨ ((trReg o) = 1))
    (he : (e1 * (e2 * (trRoot o q))) ≤ e) :
    JT s t y z x m n o (swap01 X) e := by
  have : (leg s z n)ᵀ * fam s g = D n * den3 X := by rcases c2 with c | c <;> simp [h3.eq3, c, leg_reg, Matrix.mul_assoc]
  rw [JT, objT_turn (den3_swap01 X), objT, ← this, Matrix.mul_assoc, ← Matrix.mul_sub]
  --> ⊢ sn t (flat2 ((leg s z n)ᵀ * (pmul (leg s y m) (leg s x o) - fam s g * DD m o))) ≤ e
  exact (sn_flat2_mul h1 h2.le (seq_ind c3) c1 objP_ind).trans he
theorem r_yTwo (H : Ctx) {s g m o t h : ℕ} {e e1 : ℝ} (h0 : 0 ≤ e)
    (h1 : JA (1 - s) h g)
    (h2 : JP (1 - s) t 0 0 h m o e1)
    (he : e1 ≤ e) :
    JY s 2 g m o t e := by
  rw [JA, fam_flip, Rs_tp] at h1
  --> h1 : fam (1 - s) h = (Rs s)ᵀ * fam s g
  refine ⟨by omega, fun _ => ?_⟩
  --> x✝ : 2 = 2  ⊢ sn t (flat2 (tail s * (tail s)ᵀ * (fam s g * DD m o))) ≤ e
  have := h2.fam.trans he
  --> this : sn t (flat2 (fam (1 - s) h * DD m o)) ≤ e
  rw [h1, Matrix.mul_assoc] at this; generalize fam s g * DD m o = G at *
  --> G : Matrix Ω (Ix × Ix) ℝ;  this : sn t (flat2 ((Rs s)ᵀ * G)) ≤ e
  --> ⊢ sn t (flat2 (tail s * (tail s)ᵀ * G)) ≤ e
  rw [← sn_tp, flat2_mul] at this ⊢
  --> this : sn t (kroneckerMap (fun x1 x2 => x1 * x2) (Rs s)ᵀ 1 * (flat2 G)ᵀ) ≤ e
  --> ⊢ sn t (kroneckerMap (fun x1 x2 => x1 * x2) (tail s * (tail s)ᵀ) 1 * (flat2 G)ᵀ) ≤ e
  refine sn_of_gram this ?_
  --> ⊢ …ᵀ * (kroneckerMap (fun x1 x2 => x1 * x2) (tail s * (tail s)ᵀ) 1 * (flat2 G)ᵀ) = (kroneckerMap (fun x1 x2 => x1 * x2) (Rs s)ᵀ 1 * (flat2 G)ᵀ)ᵀ * (kroneckerMap (fun x1 x2 => x1 * x2) (Rs s)ᵀ 1 * (flat2 G)ᵀ)
  simp only [transpose_mul _ (flat2 G)ᵀ, Matrix.mul_assoc (flat2 G)ᵀᵀ, ← Matrix.mul_assoc (_ ⊗ₖ _), ← kroneckerMap_transpose, ← mul_kronecker_mul, tail_sq]

end
end Kag.Trunc

end

section -- Trunc.Four

/-! Four-point functions with two legs traced. -/
namespace Kag.Trunc
open Matrix Finset Lib Numerics
noncomputable section

def four {α : Type} [Fintype α] (A B C E : Matrix α Ix ℝ) : Matrix Ix Ix ℝ := Aᵀ * of fun ξ j => Fintype.card α * (C * Eᵀ) ξ ξ * B ξ j
def JM (s a b c d X : ℕ) := den2 X = four (f1 s a) (f1 s b) (f1 s c) (f1 s d)

section
variable {s a b c d q u x y m n X : ℕ}
open Box in
theorem four_dbl {l : ℕ} {A B C E : Matrix (Om l) Ix ℝ} {P Q R S : Matrix (Ix × Ix) Ix ℝ} (hq : den q = (pmul A B)ᵀ * pmul C E) (hx : den x = R * Sᵀ) :
    Pᵀ * den (bxCross (mulT (mul q (bxCross x)) q)) * Q = four (dbl A * P) (dbl B * Q) (dbl C * R) (dbl E * S) := by
  have cr (x r t) : den (bxCross x) r t = den x (r.1, t.1) (r.2, t.2) := by simp [bxCross]
  have e (ξ : Om (l + 1)) : Fintype.card (Om l) * (dbl C * R * (dbl E * S)ᵀ) ξ ξ = (pmul C E * den (bxCross x) * (pmul C E)ᵀ) ξ.1 ξ.2 := by
    rw [transpose_mul, ← Matrix.mul_assoc, Matrix.mul_assoc _ R, ← hx]
    --> ⊢ ↑(Fintype.card (Om l)) * (dbl C * den x * (dbl E)ᵀ) ξ ξ = (pmul C E * den (bxCross x) * (pmul C E)ᵀ) ξ.1 ξ.2
    simp only [Matrix.mul_apply, Finset.sum_mul, Finset.mul_sum]; rw [← Fintype.sum_prod_type', ← Fintype.sum_prod_type']
    --> ⊢ ∑ x_1, ↑(Fintype.card (Om l)) * (dbl C ξ x_1.2 * den x x_1.2 x_1.1 * (dbl E)ᵀ x_1.1 ξ) = ∑ x_1, pmul C E ξ.1 x_1.2 * den (bxCross x) x_1.2 x_1.1 * (pmul C E)ᵀ x_1.1 ξ.2
    refine Fintype.sum_equiv ⟨fun r => ((r.2.2, r.1.2), r.2.1, r.1.1), fun r => ((r.2.2, r.1.2), r.2.1, r.1.1), fun _ => rfl, fun _ => rfl⟩ _ _ fun _ => ?_
    --> x✝ : (Ix × Ix) × Ix × Ix  ⊢ (long)
    have := Real.mul_self_sqrt (Nat.cast_nonneg (Fintype.card (Om l)))
    --> this : √↑(Fintype.card (Om l)) * √↑(Fintype.card (Om l)) = ↑(Fintype.card (Om l))  ⊢ (long)
    simp only [cr, dbl, pmul, of_apply, transpose_apply, Equiv.coe_fn_mk]; /-> ⊢ ↑(Fintype.card (Om l)) * (C ξ.1 x✝.2.1 * C ξ.2 x✝.2.2 * den x x✝.2 x✝.1 * (E ξ.1 x✝.1.1 * E ξ.2 x✝.1.2)) = √↑(Fintype.card (Om l)) * (C ξ.1 x✝.2.1 * E ξ.1 x✝.1.1) * den x (x✝.2.1, x✝.2.2) (x✝.1.1, x✝.1.2) * (√↑(Fintype.card (Om l)) * (C ξ.2 x✝.2.2 * E ξ.2 x✝.1.2)) -/ grind
  have f : den (mulT (mul q (bxCross x)) q) = (pmul A B)ᵀ * (pmul C E * den (bxCross x) * (pmul C E)ᵀ * pmul A B) := by simp [hq, Matrix.mul_assoc]
  simp only [four, Phys.card_Om_succ, Nat.cast_mul, mul_assoc (Nat.cast _ : ℝ) (Nat.cast _), e]
  --> ⊢ … = (dbl A * P)ᵀ * of fun ξ j => ↑(Fintype.card (Om l)) * (pmul C E * den (bxCross x) * (pmul C E)ᵀ) ξ.1 ξ.2 * (dbl B * Q) ξ j
  generalize pmul C E * den (bxCross x) * (pmul C E)ᵀ = G at f
  --> G : Matrix (Om l) (Om l) ℝ;  f : den (mulT (mul q (bxCross x)) q) = (pmul A B)ᵀ * (G * pmul A B)
  --> ⊢ … = (dbl A * P)ᵀ * of fun ξ j => ↑(Fintype.card (Om l)) * G ξ.1 ξ.2 * (dbl B * Q) ξ j
  have : den (bxCross (mulT (mul q (bxCross x)) q)) = (dbl A)ᵀ * (diagonal (fun ξ : Om (l + 1) => (Fintype.card (Om l) : ℝ) * G ξ.1 ξ.2) * dbl B) := by
    ext; rw [cr, f, Matrix.mul_apply, Matrix.mul_apply]; simp only [diagonal_mul]
    --> i✝ j✝ : Ix × Ix
    --> ⊢ ∑ j, (pmul A B)ᵀ (i✝.1, j✝.1) j * (G * pmul A B) j (i✝.2, j✝.2) = ∑ x, (dbl A)ᵀ i✝ x * (↑(Fintype.card (Om l)) * G x.1 x.2 * dbl B x j✝)
    rw [Phys.sum_Om_succ]; simp only [Matrix.mul_apply, Finset.mul_sum]
    --> ⊢ ∑ j, ∑ i, (pmul A B)ᵀ (i✝.1, j✝.1) j * (G j i * pmul A B i (i✝.2, j✝.2)) = ∑ x, ∑ x_1, (dbl A)ᵀ i✝ (x, x_1) * (↑(Fintype.card (Om l)) * G x x_1 * dbl B (x, x_1) j✝)
    exact sum_congr rfl fun ξ _ => sum_congr rfl fun η _ => by
      --> ξ : Om l;  x✝¹ : ξ ∈ univ;  η : Om l;  x✝ : η ∈ univ
      --> ⊢ (pmul A B)ᵀ (i✝.1, j✝.1) ξ * (G ξ η * pmul A B η (i✝.2, j✝.2)) = (dbl A)ᵀ i✝ (ξ, η) * (↑(Fintype.card (Om l)) * G ξ η * dbl B (ξ, η) j✝)
      show _ = A ξ _ * A η _ * (_ * G ξ η * (B ξ _ * B η _)); simp [pmul]; ring_nf; simp; /-> ⊢ ↑(Fintype.card (Om l)) * A ξ i✝.1 * B ξ j✝.1 * G ξ η * A η i✝.2 * B η j✝.2 = A ξ i✝.1 * B ξ j✝.1 * G ξ η * A η i✝.2 * B η j✝.2 * ↑(Fintype.card (Om l)) -/ ring
  rw [this, transpose_mul]; simp only [Matrix.mul_assoc]; congr 2; ext; /-> i✝ : Om (l + 1);  j✝ : Ix  ⊢ ((diagonal fun ξ => ↑(Fintype.card (Om l)) * G ξ.1 ξ.2) * (dbl B * Q)) i✝ j✝ = of (fun ξ j => …) i✝ j✝ -/ simp
theorem f1_term (h : trTerm a = 1) : f1 s a = tree (trTree a) * den2 (trList a 2) := by
  rw [trTerm, ite_one] at h; rw [f1, fam_pure h.2.1, lin, if_pos h.1, h.2.2]; simp; /-> h : 1 < a ∧ a < 65536 ∧ trPrev a = 0  ⊢ col1 (tree (trTree a) * den3 (trList a 2)) = tree (trTree a) * den2 (trList a 2) -/ rfl
theorem den_trTop : den (trTop a) = (Box.symT (den3 (treeNode (trTree a))))ᵀ * den2 (trList a 2) * Jm := by
  rw [trTop, den_trMul, den_trMat, ← Box.den3_bxSym]; simp only [← Matrix.mul_assoc]
  --> ⊢ den (tp (cut (bxSym (treeNode (trTree a))) 1 1)) * Jmᵀ * den2 (trList a 2) * Jm = (den3 (bxSym (treeNode (trTree a))))ᵀ * den2 (trList a 2) * Jm
  congr 2; ext; /-> i✝ : Ix × Ix;  j✝ : Ix  ⊢ (den (tp (cut (bxSym (treeNode (trTree a))) 1 1)) * Jmᵀ) i✝ j✝ = (den3 (bxSym (treeNode (trTree a))))ᵀ i✝ j✝ -/ simp [Jm, Matrix.mul_apply, den3, Fintype.sum_prod_type]
theorem f1_diag (hn : trReg n = 1) (c : trRel u 0 x (trDiag n) = 1) : f1 s u = leg s x n := by
  have e : den (trDiag n) = den (cut (trDiag n) 1 1) := by ext r; /-> r j✝ : Ix × Ix  ⊢ den (trDiag n) r j✝ = den (cut (trDiag n) 1 1) r j✝ -/ by_cases e : r.2.id = 0 <;> simp [e, trDiag, trMask, cut3, cut4]
  rw [f1, fam_rel c, fam_zero, zero_add, e, mul_cut, leg_reg hn]; show f1 s x * den2 _ = _
  --> ⊢ f1 s x * den2 (trDiag n) = f1 s x * D n
  rw [trDiag, den2_mask, den2_ident, proj]; simp only [diagonal_mul_diagonal]; congr 2; ext i
  --> i : Ix  ⊢ (wm n i * if InSpan (trSpan n) i.id then 1 else 0) * wm 65535 i = wm n i
  by_cases h : InSpan (trSpan n) i.id
  --> h : InSpan (trSpan n) i.id
  · simp [h, wm_small, h.lt]
  --> h : ¬InSpan (trSpan n) i.id
  · simp [h, wm_eq (.inr hn)]
theorem JM.wg (h : JM s y y u u X) (hm : trReg m = 1) (hn : trReg n = 1) (c : trRel u 0 x (trDiag n) = 1) :
    D m * den2 X * D m = wg (leg s y m) (sqs (leg s x n)) := by
  rw [h, f1_diag hn c, leg_reg hm]; ext; rw [mul_diagonal, diagonal_mul, wg_apply, four, Matrix.mul_apply, Finset.mul_sum, Finset.sum_mul]
  --> i✝ j✝ : Ix
  --> ⊢ ∑ i, wm m i✝ * ((f1 s y)ᵀ i✝ i * of (fun ξ j => ↑(Fintype.card Ω) * (leg s x n * (leg s x n)ᵀ) ξ ξ * f1 s y ξ j) i j✝) * wm m j✝ = ∑ ξ, sqs (leg s x n) ξ * pmul (f1 s y * D m) (f1 s y * D m) ξ (i✝, j✝)
  exact sum_congr rfl fun _ _ => by simp [pmul, sqs, Matrix.mul_apply (M := leg s x n)]; ring_nf; simp; /-> x✝¹ : Ω;  x✝ : x✝¹ ∈ univ  ⊢ (wm m i✝ * f1 s y x✝¹ i✝ * ↑(Fintype.card Ω) * ∑ x_1, leg s x n x✝¹ x_1 ^ 2) * f1 s y x✝¹ j✝ * wm m j✝ = (wm m i✝ * f1 s y x✝¹ i✝ * ∑ x_1, leg s x n x✝¹ x_1 ^ 2) * f1 s y x✝¹ j✝ * wm m j✝ * ↑(Fintype.card Ω) -/ ring
end

theorem r_mZero (H : Ctx) {s a b c d : ℕ}
    (c1 : (a = 0) ∨ ((b = 0) ∨ ((c = 0) ∨ (d = 0)))) :
    JM s a b c d 0 := by rw [JM]; ext; /-> i✝ j✝ : Ix  ⊢ den2 0 i✝ j✝ = four (f1 s a) (f1 s b) (f1 s c) (f1 s d) i✝ j✝ -/ rcases c1 with rfl | rfl | rfl | rfl <;> simp [four, Matrix.mul_apply]
theorem r_mTp (H : Ctx) {s b a c d X : ℕ}
    (h1 : JM s a b c d X) :
    JM s b a c d (tp X) := by rw [JM, den2_tp, h1]; ext; /-> i✝ j✝ : Ix  ⊢ (four (f1 s a) (f1 s b) (f1 s c) (f1 s d))ᵀ i✝ j✝ = four (f1 s b) (f1 s a) (f1 s c) (f1 s d) i✝ j✝ -/ exact sum_congr rfl fun _ _ => by simp; /-> x✝¹ : Ω;  x✝ : x✝¹ ∈ univ  ⊢ f1 s a x✝¹ j✝ * (↑(Fintype.card Ω) * (f1 s c * (f1 s d)ᵀ) x✝¹ x✝¹ * f1 s b x✝¹ i✝) = f1 s b x✝¹ i✝ * (↑(Fintype.card Ω) * (f1 s c * (f1 s d)ᵀ) x✝¹ x✝¹ * f1 s a x✝¹ j✝) -/ ring
theorem r_mFlip (H : Ctx) {s a b d c X : ℕ}
    (h1 : JM s a b c d X) :
    JM s a b d c X := by rw [JM, h1]; /-> ⊢ four (f1 s a) (f1 s b) (f1 s c) (f1 s d) = four (f1 s a) (f1 s b) (f1 s d) (f1 s c) -/ simp only [four, Matrix.mul_apply, transpose_apply, mul_comm (f1 s c ..)]
theorem r_mAdd0 (H : Ctx) {s a b c d X Y x y : ℕ}
    (h1 : JM s x b c d X)
    (h2 : JM s y b c d Y)
    (c1 : (trSum a x y) = 1) :
    JM s a b c d (add X Y) := by rw [JM, den2_add, h1, h2, show f1 s a = f1 s x + f1 s y from congr(col1 $(fam_sum c1 s))]; /-> ⊢ four (f1 s x) (f1 s b) (f1 s c) (f1 s d) + four (f1 s y) (f1 s b) (f1 s c) (f1 s d) = four (f1 s x + f1 s y) (f1 s b) (f1 s c) (f1 s d) -/ simp [four, Matrix.add_mul]
theorem r_mAdd2 (H : Ctx) {s a b c d X Y x y : ℕ}
    (h1 : JM s a b x d X)
    (h2 : JM s a b y d Y)
    (c1 : (trSum c x y) = 1) :
    JM s a b c d (add X Y) := by
  rw [JM, den2_add, h1, h2, show f1 s c = f1 s x + f1 s y from congr(col1 $(fam_sum c1 s))]
  --> ⊢ four (f1 s a) (f1 s b) (f1 s x) (f1 s d) + four (f1 s a) (f1 s b) (f1 s y) (f1 s d) = four (f1 s a) (f1 s b) (f1 s x + f1 s y) (f1 s d)
  simp only [four, ← Matrix.mul_add]; congr 1; ext; simp [Matrix.add_mul]; /-> i✝ : Ω;  j✝ : Ix  ⊢ ↑(Fintype.card Ω) * (f1 s x * (f1 s d)ᵀ) i✝ i✝ * f1 s b i✝ j✝ + ↑(Fintype.card Ω) * (f1 s y * (f1 s d)ᵀ) i✝ i✝ * f1 s b i✝ j✝ = ↑(Fintype.card Ω) * ((f1 s x * (f1 s d)ᵀ) i✝ i✝ + (f1 s y * (f1 s d)ᵀ) i✝ i✝) * f1 s b i✝ j✝ -/ ring
theorem r_mQuad (H : Ctx) {s a b c d h j k l : ℕ}
    (c1 : (trTerm a) = 1)
    (c2 : (trTerm b) = 1)
    (c3 : (trTerm c) = 1)
    (c4 : (trTerm d) = 1)
    (c5 : ((((2 ^ h) + (2 ^ j)) + (2 ^ k)) + (2 ^ l)) = 15)
    (c6 : (bxQuadOKAt ((nLev) - 1) (trKid (if (k = 0) then a else (if (k = 1) then b else (if (k = 2) then c else d)))) (trKid (if (l = 0) then a else (if (l = 1) then b else (if (l = 2) then c else d))))) = 1) :
    JM s a b c d (trFour (perm (bxQuadAt ((nLev) - 1) (trKid (if (h = 0) then a else (if (h = 1) then b else (if (h = 2) then c else d)))) (trKid (if (j = 0) then a else (if (j = 1) then b else (if (j = 2) then c else d)))) (trKid (if (k = 0) then a else (if (k = 1) then b else (if (k = 2) then c else d)))) (trKid (if (l = 0) then a else (if (l = 1) then b else (if (l = 2) then c else d))))) h j k l) a b c d) := by
  have e := quad_perm (fun f => Box.treeAt (nLev - 1) (trKid f)) (Box.den_bxQuadAt _ _ _ _ _ c6) c5
  --> e : den (perm (bxQuadAt (nLev - 1) (trKid (pick a b c d h)) (trKid (pick a b c d j)) (trKid (pick a b c d k)) (trKid (pick a b c d l))) h j k l) = (pmul (Box.treeAt (nLev - 1) (trKid a)) (Box.treeAt (nLev - 1) (trKid b)))ᵀ * pmul (Box.treeAt (nLev - 1) (trKid c)) (Box.treeAt (nLev - 1) (trKid d))
  generalize perm _ h j k l = q at e
  --> q : ℕ
  --> e : den q = (pmul (Box.treeAt (nLev - 1) (trKid a)) (Box.treeAt (nLev - 1) (trKid b)))ᵀ * pmul (Box.treeAt (nLev - 1) (trKid c)) (Box.treeAt (nLev - 1) (trKid d))
  --> ⊢ JM s a b c d (trFour q a b c d)
  have (P Q : Matrix (Ix × Ix) Ix ℝ) (A : Matrix (Ix × Ix) (Ix × Ix) ℝ) (x) (h : den x = (P * Jm)ᵀ * A * (Q * Jm)) : den2 x = Pᵀ * A * Q := by
    ext; /-> i✝ j✝ : Ix  ⊢ den2 x i✝ j✝ = (Pᵀ * A * Q) i✝ j✝ -/ simp [den2, h, Matrix.mul_apply, Jm]
  rw [JM, trFour, this _ _ _ _ (by rw [den_mul, den_mul, den_tp, den_trTop, den_trTop]), f1_term c1, f1_term c2, f1_term c3, f1_term c4]
  --> ⊢ ((Box.symT (den3 (treeNode (trTree a))))ᵀ * den2 (trList a 2))ᵀ * den (bxCross (mulT (mul q (bxCross (mulT (trTop c) (trTop d)))) q)) * ((Box.symT (den3 (treeNode (trTree b))))ᵀ * den2 (trList b 2)) = four (tree (trTree a) * den2 (trList a 2)) (tree (trTree b) * den2 (trList b 2)) (tree (trTree c) * den2 (trList c 2)) (tree (trTree d) * den2 (trList d 2))
  simp only [tree, if_neg H.box.lev_ne, Ω]
  --> ⊢ … = four (Box.treeAt nLev (trTree a) * den2 (trList a 2)) (Box.treeAt nLev (trTree b) * den2 (trList b 2)) (Box.treeAt nLev (trTree c) * den2 (trList c 2)) (Box.treeAt nLev (trTree d) * den2 (trList d 2))
  obtain ⟨n, hn⟩ := Nat.exists_eq_add_one_of_ne_zero H.box.lev_ne
  --> n : ℕ;  hn : nLev = n + 1
  revert e; rw [hn]; simp only [Box.treeAt, Matrix.mul_assoc (Box.dbl _), trKid]
  refine fun e => four_dbl e ?_
  --> e : den q = (pmul (Box.treeAt (n + 1 - 1) (treeSub (trTree a))) (Box.treeAt (n + 1 - 1) (treeSub (trTree b))))ᵀ * pmul (Box.treeAt (n + 1 - 1) (treeSub (trTree c))) (Box.treeAt (n + 1 - 1) (treeSub (trTree d)))
  --> ⊢ den (mulT (trTop c) (trTop d)) = (Box.symT (den3 (treeNode (trTree c))))ᵀ * den2 (trList c 2) * ((Box.symT (den3 (treeNode (trTree d))))ᵀ * den2 (trList d 2))ᵀ
  rw [den_mulT, den_trTop, den_trTop, transpose_mul, ← Matrix.mul_assoc, Matrix.mul_assoc _ Jm, show Jm * Jmᵀ = 1 by
    ext; simp [Jm, Matrix.mul_apply, Matrix.one_apply, Fintype.sum_prod_type], Matrix.mul_one]
theorem r_qFour (H : Ctx) {s y m g u X Y Z : ℕ} {e : ℝ} (h0 : 0 ≤ e)
    (h1 : JM s y y u u X)
    (h2 : JE s g 1 y y Y)
    (h3 : JI s 1 g g Z)
    (c1 : (trReg m) = 1)
    (c2 : (trRel u 0 y (trDiag m)) = 1)
    (he : (nrm0 (add (Numerics.sub (trTr (swap02 X) m) (trTwo (trTr Y m))) (trNum Z))) ≤ (e ^ 2)) :
    JQ s y m g e := by
  refine le_of_sq_le_sq (le_trans (le_of_eq ?_) ((H.le0 _).trans he)) h0
  --> ⊢ l2 (sqs (leg s y m) - c00 (fam s g)) ^ 2 = den0 (Numerics.add (Numerics.sub (trTr (swap02 X) m) (trTwo (trTr Y m))) (trNum Z))
  have := den0_tr (X := X) c1
  --> this : den0 (trTr (swap02 X) m) = (D m * den2 X * D m).trace
  rw [h1.wg c1 c1 c2, ← gram_flat, trace_mul_comm, ← hs_sq_trace, hs_flat2, hs_pmul] at this
  --> this : den0 (trTr (swap02 X) m) = sqs (leg s y m) ⬝ᵥ sqs (leg s y m)
  simp [trTwo, this, h2.tr c1, h3.num, l2_sq_dot, leg_reg c1, dotProduct_comm]; /-> ⊢ sqs (f1 s y * D m) ⬝ᵥ sqs (f1 s y * D m) - c00 (fam s g) ⬝ᵥ sqs (f1 s y * D m) - (c00 (fam s g) ⬝ᵥ sqs (f1 s y * D m) - c00 (fam s g) ⬝ᵥ c00 (fam s g)) = sqs (f1 s y * D m) ⬝ᵥ sqs (f1 s y * D m) - (c00 (fam s g) ⬝ᵥ sqs (f1 s y * D m) + c00 (fam s g) ⬝ᵥ sqs (f1 s y * D m)) + c00 (fam s g) ⬝ᵥ c00 (fam s g) -/ ring
theorem r_qTwo (H : Ctx) {s y m g d z x u v X Y Z : ℕ} {e e1 : ℝ} (h0 : 0 ≤ e)
    (h1 : JQ s d m 0 e1)
    (h2 : JM s z x u v X)
    (h3 : JE s g 1 z x Y)
    (h4 : JI s 1 g g Z)
    (c1 : (trSumOn y x d m) = 1)
    (c2 : (trSumOn z y d m) = 1)
    (c3 : (trRel u 0 z (trDiag m)) = 1)
    (c4 : (trRel v 0 x (trDiag m)) = 1)
    (he : ((Real.sqrt (nrm0 (add (Numerics.sub (trTr (swap02 X) m) (trTwo (trTr Y m))) (trNum Z)))) + e1) ≤ e) :
    JQ s y m g e := by
  have c := (ite_yes (trSumOn.eq_1 .. ▸ c1)).1
  --> c : trReg m = 1
  refine h1.newton H h3 h4 c1 c2 he ?_
  --> ⊢ den0 (trTr (swap02 X) m) = dts m (f1 s z) (f1 s x) ⬝ᵥ dts m (f1 s z) (f1 s x)
  rw [den0_tr c, h2, f1_diag c c3, f1_diag c c4, leg_reg c, leg_reg c]
  --> ⊢ (D m * four (f1 s z) (f1 s x) (f1 s z * D m) (f1 s x * D m) * D m).trace = …
  simp only [trace, Matrix.diag, mul_diagonal, diagonal_mul, four, dotProduct, dts_eq c, mul_mul_mul_comm √_, Real.mul_self_sqrt (Nat.cast_nonneg _)]
  --> ⊢ ∑ i, wm m i * ((f1 s z)ᵀ * of fun ξ j => ↑(Fintype.card Ω) * (f1 s z * D m * (f1 s x * D m)ᵀ) ξ ξ * f1 s x ξ j) i i * wm m i = ∑ x_1, ↑(Fintype.card Ω) * ((∑ x_2, f1 s z x_1 x_2 * wm m x_2 * (f1 s x x_1 x_2 * wm m x_2)) * ∑ x_2, f1 s z x_1 x_2 * wm m x_2 * (f1 s x x_1 x_2 * wm m x_2))
  simp only [Matrix.mul_apply (M := _ᵀ), Matrix.mul_apply (N := _ᵀ), of_apply, transpose_apply, mul_diagonal, Finset.mul_sum, Finset.sum_mul]
  --> ⊢ ∑ x_1, ∑ x_2, ∑ i, wm m x_1 * (f1 s z x_2 x_1 * (↑(Fintype.card Ω) * (f1 s z x_2 i * wm m i * (f1 s x x_2 i * wm m i)) * f1 s x x_2 x_1)) * wm m x_1 = ∑ x_1, ∑ x_2, ∑ i, ↑(Fintype.card Ω) * (f1 s z x_1 i * wm m i * (f1 s x x_1 i * wm m i) * (f1 s z x_1 x_2 * wm m x_2 * (f1 s x x_1 x_2 * wm m x_2)))
  rw [sum_comm]; congr! 3; /-> x✝² : Ω;  a✝² : x✝² ∈ univ;  x✝¹ : Ix;  a✝¹ : x✝¹ ∈ univ;  x✝ : Ix;  a✝ : x✝ ∈ univ  ⊢ wm m x✝¹ * (f1 s z x✝² x✝¹ * (↑(Fintype.card Ω) * (f1 s z x✝² x✝ * wm m x✝ * (f1 s x x✝² x✝ * wm m x✝)) * f1 s x x✝² x✝¹)) * wm m x✝¹ = ↑(Fintype.card Ω) * (f1 s z x✝² x✝ * wm m x✝ * (f1 s x x✝² x✝ * wm m x✝) * (f1 s z x✝² x✝¹ * wm m x✝¹ * (f1 s x x✝² x✝¹ * wm m x✝¹))) -/ ring

end
end Kag.Trunc

end

section -- Trunc.Sup


/-! The norm of `K` into the bounded functions. -/
namespace Kag.Trunc
open Matrix Finset Lib Numerics Quaternion Phys Box

/-- `H` and `G` have constant norms, and their second moments are proportional up to a scalar. -/
def Mix {α : Type} [Fintype α] (H G : α → ℍ) (n a m : ℝ) : Prop := (∀ η, normSq (H η) = a * n) ∧ (∀ η, normSq (G η) = a) ∧
  ∀ p, ∑ η, (H η * p).re ^ 2 = m * ∑ η, (G η * p).re ^ 2 + Fintype.card α * (a * (n - m) / 4 * normSq p)
section
variable {α : Type} [Fintype α] {H G : α → ℍ} {n a b m u : ℝ}
theorem Mix.mul : Mix H G n a m → ∀ u v : ℍ, Mix (fun η => u * H η * v) (fun η => u * G η * v) n (normSq u * normSq v * a) m
  | ⟨a, b, c⟩, u, v => ⟨fun _ => by simp [a]; ring, fun _ => by simp [b]; ring, fun p => by
    --> ⊢ ∑ η, ((fun η => u * H η * v) η * p).re ^ 2 = m * ∑ η, ((fun η => u * G η * v) η * p).re ^ 2 + ↑(Fintype.card α) * (normSq u * normSq v * a✝ * (n - m) / 4 * normSq p)
    simp only [mul_assoc u, re_comm u]; simp only [mul_assoc, c, map_mul]; /-> ⊢ m * ∑ η, (G η * (v * (p * u))).re ^ 2 + ↑(Fintype.card α) * (a✝ * (n - m) / 4 * (normSq v * (normSq p * normSq u))) = m * ∑ x, (G x * (v * (p * u))).re ^ 2 + ↑(Fintype.card α) * (normSq u * (normSq v * (a✝ * (n - m))) / 4 * normSq p) -/ ring⟩
theorem Mix.sq {l : ℕ} {H H' G G' : Om l → ℍ} {X Y : Om (l + 1) → ℍ} : Mix H G n a m → Mix H' G' n a m →
    (∀ ξ η, X (ξ, η) = H ξ * star (H' η) ∧ Y (ξ, η) = G ξ * star (G' η)) → Mix X Y (n ^ 2) (a ^ 2) (m ^ 2)
  | ⟨a, b, c⟩, ⟨a', b', c'⟩, g => ⟨fun (_, _) => by simp [g, a, a']; ring, fun (_, _) => by simp [g, b, b']; ring, fun p => by
    --> ⊢ ∑ η, (X η * p).re ^ 2 = m ^ 2 * ∑ η, (Y η * p).re ^ 2 + ↑(Fintype.card (Om (l + 1))) * (a✝ ^ 2 * (n ^ 2 - m ^ 2) / 4 * normSq p)
    have e (h q : ℍ) : (h * (star q * p)).re = (q * star (p * h)).re := by
      rw [← re_star (q * _), star_mul, star_star, mul_assoc, re_comm p, mul_assoc]
    rw [sum_Om_succ, sum_Om_succ, sum_comm]
    --> ⊢ ∑ y, ∑ x, (X (x, y) * p).re ^ 2 = m ^ 2 * ∑ ξ, ∑ η, (Y (ξ, η) * p).re ^ 2 + …
    simp only [g, mul_assoc, c, ← Finset.mul_sum, sum_add_distrib]; rw [sum_comm]
    --> ⊢ m * ∑ y, ∑ x, (G y * (star (H' x) * p)).re ^ 2 + ↑(Fintype.card (Om l)) * (a✝ * (n - m) / 4 * ∑ i, normSq (star (H' i) * p)) = m ^ 2 * ∑ x, ∑ x_1, (G x * (star (G' x_1) * p)).re ^ 2 + …
    simp only [e, c', ← Finset.mul_sum, sum_add_distrib, map_mul, normSq_star, a', b, sum_const, card_univ, nsmul_eq_mul, card_Om_succ, Nat.cast_mul]
    --> ⊢ m * (m * ∑ i, ∑ η, (G' η * star (p * G i)).re ^ 2 + ↑(Fintype.card (Om l)) * (a✝ * (n - m) / 4 * (normSq p * (↑(Fintype.card (Om l)) * a✝)))) + ↑(Fintype.card (Om l)) * (a✝ * (n - m) / 4 * (a✝ * n * (↑(Fintype.card (Om l)) * normSq p))) = m ^ 2 * ∑ i, ∑ η, (G' η * star (p * G i)).re ^ 2 + ↑(Fintype.card (Om l)) * ↑(Fintype.card (Om l)) * …
    ring⟩
theorem mix_kick (γ : ℝ) : Mix (kick γ) (kick 0) (1 + 3 * γ ^ 2) 1 (1 - γ ^ 2) := by
  refine ⟨by simp [normSq_kick], by simp [normSq_kick], fun p => ?_⟩
  --> p : ℍ
  --> ⊢ ∑ η, (kick γ η * p).re ^ 2 = (1 - γ ^ 2) * ∑ η, (kick 0 η * p).re ^ 2 + ↑(Fintype.card (Om 0)) * (1 * (1 + 3 * γ ^ 2 - (1 - γ ^ 2)) / 4 * normSq p)
  have (γ : ℝ) (ξ : Om 0) : (kick γ ξ * p).re = aff ![p.re, -γ * p.imI, -γ * p.imJ, -γ * p.imK] ξ := by rw [re_mul]; simp [aff, kick]; ring
  simp only [this, pow_two (aff _ _), sum_aff2]
  --> ⊢ 12 * (![p.re, -γ * p.imI, -γ * p.imJ, -γ * p.imK] 0 * ![p.re, -γ * p.imI, -γ * p.imJ, -γ * p.imK] 0 + vdot ![p.re, -γ * p.imI, -γ * p.imJ, -γ * p.imK] ![p.re, -γ * p.imI, -γ * p.imJ, -γ * p.imK]) = (1 - γ ^ 2) * (12 * (![p.re, -0 * p.imI, -0 * p.imJ, -0 * p.imK] 0 * ![p.re, -0 * p.imI, -0 * p.imJ, -0 * p.imK] 0 + vdot ![p.re, -0 * p.imI, -0 * p.imJ, -0 * p.imK] ![p.re, -0 * p.imI, -0 * p.imJ, -0 * p.imK])) + …
  simp [vdot, card_Om_zero, normSq_def']; /-> ⊢ 12 * (p.re * p.re + (γ * p.imI * (γ * p.imI) + γ * p.imJ * (γ * p.imJ) + γ * p.imK * (γ * p.imK))) = (1 - γ ^ 2) * (12 * (p.re * p.re)) + 12 * ((3 * γ ^ 2 + γ ^ 2) / 4 * (p.re ^ 2 + p.imI ^ 2 + p.imJ ^ 2 + p.imK ^ 2)) -/ ring
theorem mix_hol (a b : ℝ) : ∀ l ξ, Mix (hol a b l ξ) (hol a 0 l ξ) ((1 + 3 * b ^ 2) ^ 2 ^ l) ((1 + 3 * a ^ 2) ^ 2 ^ l) ((1 - b ^ 2) ^ 2 ^ l) ∧
    Mix (hol b a l · ξ) (hol 0 a l · ξ) ((1 + 3 * b ^ 2) ^ 2 ^ l) ((1 + 3 * a ^ 2) ^ 2 ^ l) ((1 - b ^ 2) ^ 2 ^ l)
  | 0, ξ => ⟨by simpa [normSq_kick, fun b => funext (hol.eq_1 a b ξ)] using (mix_kick b).mul 1 (kick a ξ),
      by simpa [hol, normSq_kick] using (mix_kick b).mul (kick a ξ) 1⟩
  | l + 1, ξ => by
    --> ⊢ Mix (hol a b (l + 1) ξ) (hol a 0 (l + 1) ξ) ((1 + 3 * b ^ 2) ^ 2 ^ (l + 1)) ((1 + 3 * a ^ 2) ^ 2 ^ (l + 1)) ((1 - b ^ 2) ^ 2 ^ (l + 1)) ∧ Mix (fun x => hol b a (l + 1) x ξ) (fun x => hol 0 a (l + 1) x ξ) ((1 + 3 * b ^ 2) ^ 2 ^ (l + 1)) ((1 + 3 * a ^ 2) ^ 2 ^ (l + 1)) ((1 - b ^ 2) ^ 2 ^ (l + 1))
    simp only [pow_succ 2 l, pow_mul]
    --> ⊢ Mix (hol a b (l + 1) ξ) (hol a 0 (l + 1) ξ) (((1 + 3 * b ^ 2) ^ 2 ^ l) ^ 2) (((1 + 3 * a ^ 2) ^ 2 ^ l) ^ 2) (((1 - b ^ 2) ^ 2 ^ l) ^ 2) ∧ Mix (fun x => hol b a (l + 1) x ξ) (fun x => hol 0 a (l + 1) x ξ) (((1 + 3 * b ^ 2) ^ 2 ^ l) ^ 2) (((1 + 3 * a ^ 2) ^ 2 ^ l) ^ 2) (((1 - b ^ 2) ^ 2 ^ l) ^ 2)
    exact ⟨(mix_hol a b l ξ.1).1.sq (mix_hol a b l ξ.2).1 fun _ _ => ⟨rfl, rfl⟩, (mix_hol a b l ξ.1).2.sq (mix_hol a b l ξ.2).2 fun _ _ => ⟨rfl, rfl⟩⟩
theorem Mix.supLe {K : Matrix Ω Ω ℝ} {H G : Ω → Ω → ℍ} (h : ∀ ξ, Mix (H ξ) (G ξ) ((1 + 3 * b) ^ 2 ^ nLev) ((1 + 3 * a) ^ 2 ^ nLev) ((1 - b) ^ 2 ^ nLev))
    (ha : 0 ≤ a) (b0 : 0 ≤ b) (b1 : b ≤ 1) (hu : 0 ≤ u) (e : ∀ ξ η, K ξ η = (H ξ η).re / Fintype.card Ω ∧ (K * mehler 0 nLev) ξ η = (G ξ η).re / Fintype.card Ω) :
    SupLe (K * mix 1 (√(1 + u))⁻¹) (trSup a b u) := by
  have E {x : ℝ} (h : 0 ≤ 1 + x) : (1 + x) ^ 2 ^ nLev ≤ trExp x :=
    (pow_le_pow_left₀ h (add_comm x 1 ▸ Real.add_one_le_exp x) _).trans (by simp [trExp, ← Real.exp_nat_mul])
  have A := E (x := 3 * a) (by positivity)
  --> A : (1 + 3 * a) ^ 2 ^ nLev ≤ trExp (3 * a)
  have P := E (x := 3 * b) (by positivity)
  --> P : (1 + 3 * b) ^ 2 ^ nLev ≤ trExp (3 * b)
  have M : (1 - b) ^ 2 ^ nLev ≤ _ := E (x := -b) (by linarith)
  --> M : (1 - b) ^ 2 ^ nLev ≤ trExp (-b)
  have b2 := sub_nonneg.2 b1
  --> b2 : 0 ≤ 1 - b
  rw [trSup]; refine ⟨by positivity, fun ξ => ?_⟩
  --> ξ : Ω
  --> ⊢ ↑(Fintype.card Ω) * ∑ a, (K * mix 1 (√(1 + u))⁻¹) ξ a ^ 2 ≤ √(trExp (3 * a) * (trExp (3 * b) + if b < 1 ∧ trExp (-b) * (1 + u) < u then -trExp (-b / (1 - b)) else 3 * trExp (-b)) / 4) ^ 2
  obtain ⟨-, g, h⟩ := h ξ
  --> g : ∀ (η : Ω), normSq (G ξ η) = (1 + 3 * a) ^ 2 ^ nLev
  --> h : ∀ (p : ℍ), ∑ η, (H ξ η * p).re ^ 2 = (1 - b) ^ 2 ^ nLev * ∑ η, (G ξ η * p).re ^ 2 + ↑(Fintype.card Ω) * ((1 + 3 * a) ^ 2 ^ nLev * ((1 + 3 * b) ^ 2 ^ nLev - (1 - b) ^ 2 ^ nLev) / 4 * normSq p)
  have : Nonempty Ω := ⟨ξ⟩
  have row (X : Matrix Ω Ω ℝ) : ∑ η, (K * X) ξ η ^ 2 = (K * (X * Xᵀ) * Kᵀ) ξ ξ := by
    rw [← mul_assoc, mul_assoc, ← transpose_mul]; simp only [pow_two]; /-> ⊢ ∑ x, (K * X) ξ x * (K * X) ξ x = (K * X * (K * X)ᵀ) ξ ξ -/ rfl
  have S : ∑ η, (K * mix 1 (√(1 + u))⁻¹) ξ η ^ 2 = ∑ η, (K * (1 : Matrix Ω Ω ℝ)) ξ η ^ 2 + ((1 + u)⁻¹ - 1) * ∑ η, (K * mehler 0 nLev) ξ η ^ 2 := by
    rw [row, row, row, mix_tp, mix_mul, ← mul_inv, Real.mul_self_sqrt (by positivity)]
    --> ⊢ (K * mix (1 * 1) (1 + u)⁻¹ * Kᵀ) ξ ξ = (K * (1 * 1ᵀ) * Kᵀ) ξ ξ + ((1 + u)⁻¹ - 1) * (K * (mehler 0 nLev * (mehler 0 nLev)ᵀ) * Kᵀ) ξ ξ
    simp [mix, mehler_transpose, mehler_mul, mehler_one, mul_add, add_mul]
  have c1 : (∑ η, (G ξ η).re ^ 2) / Fintype.card Ω ≤ (1 + 3 * a) ^ 2 ^ nLev := by
    rw [div_le_iff₀' (by positivity), ← nsmul_eq_mul]
    --> ⊢ ∑ η, (G ξ η).re ^ 2 ≤ Fintype.card Ω • (1 + 3 * a) ^ 2 ^ nLev
    exact sum_le_card_nsmul _ _ _ fun η _ => by rw [← g η, normSq_def', add_assoc, add_assoc]; /-> η : Ω;  x✝ : η ∈ univ  ⊢ (G ξ η).re ^ 2 ≤ (G ξ η).re ^ 2 + ((G ξ η).imI ^ 2 + ((G ξ η).imJ ^ 2 + (G ξ η).imK ^ 2)) -/ exact le_add_of_nonneg_right (by positivity)
  replace h := h 1
  --> h : ∑ η, (H ξ η * 1).re ^ 2 = (1 - b) ^ 2 ^ nLev * ∑ η, (G ξ η * 1).re ^ 2 + ↑(Fintype.card Ω) * (… * normSq 1)
  simp only [mul_one, map_one, e, div_pow, ← sum_div] at h S
  --> h : ∑ x, (H ξ x).re ^ 2 = (1 - b) ^ 2 ^ nLev * ∑ x, (G ξ x).re ^ 2 + ↑(Fintype.card Ω) * (… / 4)
  --> S : … = (∑ i, (H ξ i).re ^ 2) / ↑(Fintype.card Ω) ^ 2 + ((1 + u)⁻¹ - 1) * ((∑ i, (G ξ i).re ^ 2) / ↑(Fintype.card Ω) ^ 2)
  trans (1 + 3 * a) ^ 2 ^ nLev * ((1 + 3 * b) ^ 2 ^ nLev - (1 - b) ^ 2 ^ nLev) / 4 + ((1 - b) ^ 2 ^ nLev - u / (1 + u)) * ((∑ η, (G ξ η).re ^ 2) / Fintype.card Ω)
  --> ⊢ … ≤ (1 + 3 * a) ^ 2 ^ nLev * ((1 + 3 * b) ^ 2 ^ nLev - (1 - b) ^ 2 ^ nLev) / 4 + ((1 - b) ^ 2 ^ nLev - u / (1 + u)) * ((∑ η, (G ξ η).re ^ 2) / ↑(Fintype.card Ω))
  · rw [S, h]; generalize (1 + 3 * a) ^ 2 ^ nLev = x, (1 + 3 * b) ^ 2 ^ nLev = y; apply le_of_eq; field_simp; /-> x y : ℝ  ⊢ (((1 - b) ^ 2 ^ nLev * ∑ x, (G ξ x).re ^ 2) * 4 + ↑(Fintype.card Ω) * x * (y - (1 - b) ^ 2 ^ nLev)) * (1 + u) + (∑ x, (G ξ x).re ^ 2) * 4 * (1 - (1 + u)) = ↑(Fintype.card Ω) * x * (y - (1 - b) ^ 2 ^ nLev) * (1 + u) + (∑ x, (G ξ x).re ^ 2) * 4 * ((1 - b) ^ 2 ^ nLev * (1 + u) - u) -/ ring
  --> ⊢ (1 + 3 * a) ^ 2 ^ nLev * ((1 + 3 * b) ^ 2 ^ nLev - (1 - b) ^ 2 ^ nLev) / 4 + ((1 - b) ^ 2 ^ nLev - u / (1 + u)) * ((∑ η, (G ξ η).re ^ 2) / ↑(Fintype.card Ω)) ≤ …
  grw [Real.sq_sqrt', ← le_max_left]; split_ifs with c
  --> c : b < 1 ∧ trExp (-b) * (1 + u) < u
  --> ⊢ … ≤ trExp (3 * a) * (trExp (3 * b) + -trExp (-b / (1 - b))) / 4
  · have L : trExp (-b / (1 - b)) ≤ (1 - b) ^ 2 ^ nLev := by
      have p := sub_pos.2 c.1
      --> p : 0 < 1 - b
      grw [trExp, ← Real.le_log_iff_exp_le (by positivity), Real.log_pow, ← Real.one_sub_inv_le_log_of_pos p]
      --> ⊢ 2 ^ nLev * (-b / (1 - b)) ≤ ↑(2 ^ nLev) * (1 - (1 - b)⁻¹)
      apply le_of_eq; push_cast; field_simp; /-> ⊢ -b = 1 - b - 1 -/ ring
    have : 0 ≤ (1 + 3 * b) ^ 2 ^ nLev - (1 - b) ^ 2 ^ nLev := sub_nonneg.2 (pow_le_pow_left₀ b2 (by linarith) _)
    have := A.trans' (by positivity : 0 ≤ (1 + 3 * a) ^ 2 ^ nLev)
    --> this : 0 ≤ trExp (3 * a)
    grw [sub_nonpos.2 (M.trans ((le_div_iff₀ (by positivity)).2 c.2.le)), A, P, ← L]; /-> ⊢ trExp (3 * a) * (trExp (3 * b) - trExp (-b / (1 - b))) / 4 + 0 * … ≤ … -/ linarith
  --> c : ¬(b < 1 ∧ trExp (-b) * (1 + u) < u)  ⊢ … ≤ trExp (3 * a) * (trExp (3 * b) + 3 * trExp (-b)) / 4
  · have := M.trans' (pow_nonneg b2 _)
    --> this : 0 ≤ trExp (-b)
    have := P.trans' (by positivity : 0 ≤ (1 + 3 * b) ^ 2 ^ nLev)
    --> this : 0 ≤ trExp (3 * b)
    grw [sub_le_self _ (by positivity : 0 ≤ u / (1 + u)), c1, ← A, ← P, ← M]; /-> ⊢ … + (1 - b) ^ 2 ^ nLev * (1 + 3 * a) ^ 2 ^ nLev ≤ (1 + 3 * a) ^ 2 ^ nLev * ((1 + 3 * b) ^ 2 ^ nLev + 3 * (1 - b) ^ 2 ^ nLev) / 4 -/ linarith
end
theorem supLe_Kw (H : Ctx) {u : ℕ} {m : Type} [Fintype m] (s : ℕ) (h : trWgtOK u = 1) {Y : Matrix Ω m ℝ} {e : ℝ} (he : sch 0 (bst u * Y) ≤ e) : SupLe (Kc s * Y) (trC s u * e) := by
  have g0 := cst_gamma.1 ▸ (Phys.gamma_dn H.base.nLev_ge 0).1
  --> g0 : cst 2 ^ 2 ≤ 1
  have g1 := cst_gamma.2 ▸ (Phys.gamma_dn H.base.nLev_ge 1).1
  --> g1 : cst 3 ^ 2 ≤ 1
  obtain ⟨p, w0, w1⟩ : 0 < trWgt u ∧ cst 2 ^ 2 ≤ trWgt u ∧ cst 3 ^ 2 ≤ trWgt u := by
    rw [trWgtOK, ite_one] at h; obtain rfl | h := h
    --> he : sch 0 (bst 1 * Y) ≤ e  ⊢ 0 < trWgt 1 ∧ cst 2 ^ 2 ≤ trWgt 1 ∧ cst 3 ^ 2 ≤ trWgt 1
    · rw [show trWgt 1 = 1 by simp [trWgt]]; /-> ⊢ 0 < 1 ∧ cst 2 ^ 2 ≤ 1 ∧ cst 3 ^ 2 ≤ 1 -/ exact ⟨one_pos, g0, g1⟩
    --> h : cst 2 ^ 2 + cst 3 ^ 2 < trWgt u
    · and_intros <;> linarith [sq_nonneg (cst 2), sq_nonneg (cst 3)]
  have E (x : ℝ) : x ^ 2 / trWgt u = ((√(trWgt u))⁻¹ * x) ^ 2 := by rw [inv_mul_eq_div, div_pow, Real.sq_sqrt p.le]
  rw [← div_le_one p, E] at w0 w1
  --> w0 : ((√(trWgt u))⁻¹ * cst 2) ^ 2 ≤ 1;  w1 : ((√(trWgt u))⁻¹ * cst 3) ^ 2 ≤ 1
  have q := mu_nonneg u
  --> q : 0 ≤ trMu u
  suffices h : SupLe (Kc s * mehler (√(trWgt u))⁻¹ nLev * mix 1 (√(1 + trMu u))⁻¹) (trC s u) by
    --> h : SupLe (Kc s * mehler (√(trWgt u))⁻¹ nLev * mix 1 (√(1 + trMu u))⁻¹) (trC s u)
    have E (x) : mix x 1 = mehler x nLev := by simp [mix]
    have := h.mul he
    --> this : SupLe (Kc s * mehler (√(trWgt u))⁻¹ nLev * mix 1 (√(1 + trMu u))⁻¹ * (bst u * Y)) (trC s u * e)
    rw [← Matrix.mul_assoc, mul_assoc, bst, mix_mul, inv_mul_cancel₀ (by positivity), E, mul_assoc, mehler_mul] at this
    --> this : SupLe (Kc s * mehler ((√(trWgt u))⁻¹ * (1 * √(trWgt u))) nLev * Y) (trC s u * e)
    simpa [(Real.sqrt_pos.2 p).ne', mehler_one] using this
  have L (w a b : ℝ) : slice (holOp a b nLev) i0 * mehler w nLev = slice (holOp a (w * b) nLev) i0 := by simpa [mehler_one] using (holOp_mehler 1 w a b nLev i0).symm
  have R (w a b : ℝ) : (slice (holOp a b nLev) i0)ᵀ * mehler w nLev = (slice (holOp (w * a) b nLev) i0)ᵀ := by
    simpa [mehler_one, mehler_transpose] using congr($(holOp_mehler w 1 a b nLev i0)ᵀ).symm
  rw [trC, E, Kc, Matrix.smul_mul, Matrix.smul_mul, Kside, Kmat_eq]; refine .smul ?_ _; split
  --> h✝ : s = 0
  --> ⊢ SupLe (slice (holOp (cst 2) (cst 3) nLev) i0 * mehler (√(trWgt u))⁻¹ nLev * mix 1 (√(1 + trMu u))⁻¹) (trSup (cst 2 ^ 2) (((√(trWgt u))⁻¹ * cst 3) ^ 2) (trMu u))
  · exact Mix.supLe (fun ξ => (mix_hol _ _ _ ξ).1) (sq_nonneg _) (sq_nonneg _) w1 q fun _ _ => by simp only [L]; /-> x✝¹ x✝ : Ω  ⊢ slice (holOp (cst 2) ((√(trWgt u))⁻¹ * cst 3) nLev) i0 x✝¹ x✝ = (hol (cst 2) ((√(trWgt u))⁻¹ * cst 3) nLev x✝¹ x✝).re / ↑(Fintype.card Ω) ∧ slice (holOp (cst 2) (0 * ((√(trWgt u))⁻¹ * cst 3)) nLev) i0 x✝¹ x✝ = (hol (cst 2) 0 nLev x✝¹ x✝).re / ↑(Fintype.card Ω) -/ simp [slice, holOp, coord]
  --> h✝ : ¬s = 0
  --> ⊢ SupLe ((slice (holOp (cst 2) (cst 3) nLev) i0)ᵀ * mehler (√(trWgt u))⁻¹ nLev * mix 1 (√(1 + trMu u))⁻¹) (trSup (cst 3 ^ 2) (((√(trWgt u))⁻¹ * cst 2) ^ 2) (trMu u))
  · exact Mix.supLe (fun ξ => (mix_hol _ _ _ ξ).2) (sq_nonneg _) (sq_nonneg _) w0 q fun _ _ => by simp only [R]; /-> x✝¹ x✝ : Ω  ⊢ (slice (holOp ((√(trWgt u))⁻¹ * cst 2) (cst 3) nLev) i0)ᵀ x✝¹ x✝ = (hol ((√(trWgt u))⁻¹ * cst 2) (cst 3) nLev x✝ x✝¹).re / ↑(Fintype.card Ω) ∧ (slice (holOp (0 * ((√(trWgt u))⁻¹ * cst 2)) (cst 3) nLev) i0)ᵀ x✝¹ x✝ = (hol 0 (cst 3) nLev x✝ x✝¹).re / ↑(Fintype.card Ω) -/ simp [slice, holOp, coord]

end Kag.Trunc

end

section -- Trunc.Rules


/-! Rules for the tail. -/
namespace Kag.Trunc
open Matrix Finset Kronecker Lib Numerics

section
variable {m n : Type} [Fintype m] [Fintype n] [DecidableEq m] [DecidableEq n] {s u : ℕ}
theorem trace_pow_comm (A : Matrix m n ℝ) (B : Matrix n m ℝ) (q : ℕ) : trace ((A * B) ^ (q + 1)) = trace ((B * A) ^ (q + 1)) := by
  have : (A * B) ^ q * A = A * (B * A) ^ q := by induction q <;> simp [pow_succ, ← Matrix.mul_assoc, *]
  rw [pow_succ, ← Matrix.mul_assoc, this, trace_mul_cycle, pow_succ']
theorem trace_add_cube (A B : Matrix m m ℝ) : trace ((A + B) ^ 3) = trace (A ^ 3) + 3 * trace (A * B * A) + 3 * trace (B * A * B) + trace (B ^ 3) := by
  simp only [pow_three', add_mul, mul_add, trace_add]
  --> ⊢ (A * A * A).trace + (B * A * A).trace + ((A * B * A).trace + (B * B * A).trace) + ((A * A * B).trace + (B * A * B).trace + ((A * B * B).trace + (B * B * B).trace)) = (A * A * A).trace + 3 * (A * B * A).trace + 3 * (B * A * B).trace + (B * B * B).trace
  linarith [trace_mul_cycle A B A, trace_mul_cycle A A B, trace_mul_cycle B A B, trace_mul_cycle B B A]
theorem deficit {K Q : Matrix m m ℝ} {U : Matrix m n ℝ} {X : Matrix n n ℝ} (hQ : Con Q) (T : Matrix m n ℝ)
    (h : Kᵀ * K = U * (X * Uᵀ) + (Q * K)ᵀ * (Q * K)) : sch 6 (Q * K) ^ 6 + trace ((X * Uᵀ * U) ^ 3)
      + 6 * trace (Tᵀ * Q * K * U * X * Uᵀ * U) - 3 * trace (Tᵀ * T * Uᵀ * U) ≤ trace ((Kᵀ * K) ^ 3) := by
  have e := eq_sub_of_add_eq h.symm
  --> e : U * (X * Uᵀ) = Kᵀ * K - (Q * K)ᵀ * (Q * K)
  have hA : (U * (X * Uᵀ))ᵀ = U * (X * Uᵀ) := by simp [e]
  have h1 := pow_le_pow_left₀ (by simp) (hQ.sch_le 2 (K * ((Q * K)ᵀ * (Q * K)))) 2
  --> h1 : sch 2 (Q * (K * ((Q * K)ᵀ * (Q * K)))) ^ 2 ≤ sch 2 (K * ((Q * K)ᵀ * (Q * K))) ^ 2
  have h2 := sq_nonneg (sch 2 (Q * K * (U * (X * Uᵀ)) - T * Uᵀ))
  --> h2 : 0 ≤ sch 2 (Q * K * (U * (X * Uᵀ)) - T * Uᵀ) ^ 2
  have h3 := congr(trace ((Q * K)ᵀ * (Q * K) * $e * ((Q * K)ᵀ * (Q * K))))
  --> h3 : ((Q * K)ᵀ * (Q * K) * (U * (X * Uᵀ)) * ((Q * K)ᵀ * (Q * K))).trace = ((Q * K)ᵀ * (Q * K) * (Kᵀ * K - (Q * K)ᵀ * (Q * K)) * ((Q * K)ᵀ * (Q * K))).trace
  have h4 := trace_transpose ((T * Uᵀ)ᵀ * (Q * K * (U * (X * Uᵀ))))
  --> h4 : ((T * Uᵀ)ᵀ * (Q * K * (U * (X * Uᵀ))))ᵀ.trace = ((T * Uᵀ)ᵀ * (Q * K * (U * (X * Uᵀ)))).trace
  rw [h, trace_add_cube, sch_pow_eq_trace 6 3, trace_pow_comm U, trace_mul_comm _ U, trace_mul_comm _ U]
  --> ⊢ (((Q * K)ᵀ * (Q * K)) ^ 3).trace + ((X * Uᵀ * U) ^ 3).trace + 6 * (U * (Tᵀ * Q * K * U * X * Uᵀ)).trace - 3 * (U * (Tᵀ * T * Uᵀ)).trace ≤ ((X * Uᵀ * U) ^ (2 + 1)).trace + 3 * (U * (X * Uᵀ) * ((Q * K)ᵀ * (Q * K)) * (U * (X * Uᵀ))).trace + 3 * ((Q * K)ᵀ * (Q * K) * (U * (X * Uᵀ)) * ((Q * K)ᵀ * (Q * K))).trace + (((Q * K)ᵀ * (Q * K)) ^ 3).trace
  simp only [hs_sq_trace, ↓hA, transpose_mul, transpose_sub, transpose_transpose, Matrix.sub_mul, Matrix.mul_sub, trace_sub] at h1 h2 h3 h4 ⊢
  --> h1 : (Kᵀ * Qᵀ * (Q * K) * Kᵀ * Qᵀ * (Q * (K * (Kᵀ * Qᵀ * (Q * K))))).trace ≤ (Kᵀ * Qᵀ * (Q * K) * Kᵀ * (K * (Kᵀ * Qᵀ * (Q * K)))).trace
  --> h2 : 0 ≤ (U * (X * Uᵀ) * (Kᵀ * Qᵀ) * (Q * K * (U * (X * Uᵀ)))).trace - (U * Tᵀ * (Q * K * (U * (X * Uᵀ)))).trace - ((U * (X * Uᵀ) * (Kᵀ * Qᵀ) * (T * Uᵀ)).trace - (U * Tᵀ * (T * Uᵀ)).trace)
  --> h3 : (Kᵀ * Qᵀ * (Q * K) * (U * (X * Uᵀ)) * (Kᵀ * Qᵀ * (Q * K))).trace = (Kᵀ * Qᵀ * (Q * K) * (Kᵀ * K) * (Kᵀ * Qᵀ * (Q * K))).trace - (Kᵀ * Qᵀ * (Q * K) * (Kᵀ * Qᵀ * (Q * K)) * (Kᵀ * Qᵀ * (Q * K))).trace
  --> h4 : (U * (X * Uᵀ) * (Kᵀ * Qᵀ) * (T * Uᵀ)).trace = (U * Tᵀ * (Q * K * (U * (X * Uᵀ)))).trace
  --> ⊢ ((Kᵀ * Qᵀ * (Q * K)) ^ 3).trace + ((X * Uᵀ * U) ^ 3).trace + … - 3 * (U * (Tᵀ * T * Uᵀ)).trace ≤ ((X * Uᵀ * U) ^ (2 + 1)).trace + 3 * (U * (X * Uᵀ) * (Kᵀ * Qᵀ * (Q * K)) * (U * (X * Uᵀ))).trace + 3 * (Kᵀ * Qᵀ * (Q * K) * (U * (X * Uᵀ)) * (Kᵀ * Qᵀ * (Q * K))).trace + ((Kᵀ * Qᵀ * (Q * K)) ^ 3).trace
  simp only [Matrix.mul_assoc] at h1 h2 h3 h4 ⊢
  --> h1 : (Kᵀ * (Qᵀ * (Q * (K * (Kᵀ * (Qᵀ * (Q * (K * (Kᵀ * (Qᵀ * (Q * K))))))))))).trace ≤ (Kᵀ * (Qᵀ * (Q * (K * (Kᵀ * (K * (Kᵀ * (Qᵀ * (Q * K))))))))).trace
  --> h2 : 0 ≤ (U * (X * (Uᵀ * (Kᵀ * (Qᵀ * (Q * (K * (U * (X * Uᵀ))))))))).trace - (U * (Tᵀ * (Q * (K * (U * (X * Uᵀ)))))).trace - ((U * (X * (Uᵀ * (Kᵀ * (Qᵀ * (T * Uᵀ)))))).trace - (U * (Tᵀ * (T * Uᵀ))).trace)
  --> h3 : (Kᵀ * (Qᵀ * (Q * (K * (U * (X * (Uᵀ * (Kᵀ * (Qᵀ * (Q * K)))))))))).trace = (Kᵀ * (Qᵀ * (Q * (K * (Kᵀ * (K * (Kᵀ * (Qᵀ * (Q * K))))))))).trace - (Kᵀ * (Qᵀ * (Q * (K * (Kᵀ * (Qᵀ * (Q * (K * (Kᵀ * (Qᵀ * (Q * K))))))))))).trace
  --> h4 : (U * (X * (Uᵀ * (Kᵀ * (Qᵀ * (T * Uᵀ)))))).trace = (U * (Tᵀ * (Q * (K * (U * (X * Uᵀ)))))).trace
  --> ⊢ ((Kᵀ * (Qᵀ * (Q * K))) ^ 3).trace + ((X * (Uᵀ * U)) ^ 3).trace + 6 * (U * (Tᵀ * (Q * (K * (U * (X * Uᵀ)))))).trace - 3 * (U * (Tᵀ * (T * Uᵀ))).trace ≤ ((X * (Uᵀ * U)) ^ (2 + 1)).trace + 3 * (U * (X * (Uᵀ * (Kᵀ * (Qᵀ * (Q * (K * (U * (X * Uᵀ))))))))).trace + 3 * (Kᵀ * (Qᵀ * (Q * (K * (U * (X * (Uᵀ * (Kᵀ * (Qᵀ * (Q * K)))))))))).trace + ((Kᵀ * (Qᵀ * (Q * K))) ^ 3).trace
  linarith

@[simp] theorem Qm_tp : (Qm s u)ᵀ = Qm s u := by simp [Qm]
theorem Qm_sq (K : Matrix Ω m ℝ) :
    Kᵀ * K = Kᵀ * f1 s u * ((1 + 1 - (f1 s u)ᵀ * f1 s u) * (Kᵀ * f1 s u)ᵀ) + (Qm s u * K)ᵀ * (Qm s u * K) := by
  simp [Qm, Matrix.sub_mul, Matrix.mul_sub, Matrix.add_mul, Matrix.mul_add, Matrix.mul_assoc]; /-> ⊢ Kᵀ * K = Kᵀ * (f1 s u * ((f1 s u)ᵀ * K)) + Kᵀ * (f1 s u * ((f1 s u)ᵀ * K)) - Kᵀ * (f1 s u * ((f1 s u)ᵀ * (f1 s u * ((f1 s u)ᵀ * K)))) + (Kᵀ * K - Kᵀ * (f1 s u * ((f1 s u)ᵀ * K)) - (Kᵀ * (f1 s u * ((f1 s u)ᵀ * K)) - Kᵀ * (f1 s u * ((f1 s u)ᵀ * (f1 s u * ((f1 s u)ᵀ * K)))))) -/ abel
theorem ring_eq (s q : ℕ) : cst 0 ^ (2 * (q + 1)) * bxRing (q + 1) 1 1 = trace (((Kc s)ᵀ * Kc s) ^ (q + 1)) := by
  cases s <;> simp [bxRing_eq, Kc, Kside, smul_smul, smul_pow, pow_mul, sq, trace_pow_comm (Kmat nLev)]
theorem Ctx.off (H : Ctx) (x k : ℕ) : -den0 x ≤ trOff x k := by
  grw [trOff, ← H.cl.le0, ← neg_le_abs]; /-> ⊢ -den0 x ≤ -den0 (Numerics.sub x (scale k (ident 1))) - cst k -/ simp
theorem supLe_Kc (H : Ctx) (s : ℕ) : SupLe (Kc s) (trC s 1) := by
  simpa using supLe_Kw H s (u := 1) (e := 1) (Y := (1 : Matrix Ω Ω ℝ)) (by simp [trWgtOK]) (by simpa using op_one_le)
end

theorem r_nTail (H : Ctx) {s t : ℕ} {e e1 : ℝ} (h0 : 0 ≤ e)
    (h1 : JR s (2 * t) 0 0 e1)
    (c1 : t ≤ 6)
    (he : e1 ≤ (e ^ 2)) :
    JN s 1 t (trPhi s) (trTail) e := by
  have : tau (2 * t) = 2 * tau t := by rw [tau, tau, min_eq_left (by omega), min_eq_left (by omega)]; push_cast; /-> ⊢ 2 * ↑t / 24 = 2 * (↑t / 24) -/ ring
  rw [JN, leg_tail H, bst_one, Matrix.one_mul, ← sn_tp, sn_le_iff, ← SLe.of_gram h0, ← this, ← sn_le_iff]
  --> ⊢ sn (2 * t) ((tail s)ᵀᵀ * (tail s)ᵀ) ≤ e ^ 2
  exact sn_of_gram (by simpa [Qm] using h1.trans he) (tail_sq s)
theorem r_nNeg (H : Ctx) {s w t y m a : ℕ} {e e1 : ℝ} (h0 : 0 ≤ e)
    (h1 : JN s w t a m e1)
    (c1 : (trSumOn 0 y a m) = 1)
    (he : e1 ≤ e) :
    JN s w t y m e := sn_of_gram (h1.trans he) (by simp [eq_neg_of_add_eq_zero_left ((leg_sum c1 s).symm.trans leg_zero)])
theorem r_nK (H : Ctx) {s t f m : ℕ} {e e1 : ℝ} (h0 : 0 ≤ e)
    (h1 : JN (1 - s) 1 t f m e1)
    (c1 : f < 65536)
    (c2 : (trReg m) = 1)
    (he : (((cst 0) * (Real.sqrt (if (s = 0) then (bxRing 1 3 1) else (bxRing 1 1 3)))) * e1) ≤ e) :
    JN s 3 t (trK f) m e := by
  have : sch 2 (bst 3 * Kc s) = cst 0 * √(if s = 0 then bxRing 1 3 1 else bxRing 1 1 3) := by
    rw [Kc, Matrix.mul_smul, sch_smul, abs_of_pos H.base.cst_pos, ← Real.sqrt_sq (sch_nonneg ..), hs_sq_trace, bst_lt (by omega), Kside]
    --> ⊢ cst 0 * √((boost 3 * if s = 0 then Kmat nLev else (Kmat nLev)ᵀ)ᵀ * (boost 3 * if s = 0 then Kmat nLev else (Kmat nLev)ᵀ)).trace = …
    split; swap; rw [trace_mul_comm]
    --> h✝ : ¬s = 0
    --> ⊢ cst 0 * √(boost 3 * (Kmat nLev)ᵀ * (boost 3 * (Kmat nLev)ᵀ)ᵀ).trace = cst 0 * √(bxRing 1 1 3)
    all_goals simp [bxRing_eq]
  rw [JN, leg_reg c2, f1_K c1 (1 - s), Matrix.mul_assoc, ← leg_reg c2, ← Matrix.mul_assoc]
  --> ⊢ sn t (bst 3 * Kc s * leg (1 - s) f m) ≤ e
  exact (sn_mul ((sn_le_hs 0 _).trans this.le) h1.le (by omega)).trans he
def JL (s t y x g m o : ℕ) (e : ℝ) := sn t (flat2 ((tail s)ᵀ * objP s y x g m o)) ≤ e
theorem r_lProd (H : Ctx) {s t y x g m o p q : ℕ} {e e1 e2 : ℝ} (h0 : 0 ≤ e)
    (h1 : JP s p y x g m o e1)
    (h2 : JN s 1 q (trPhi s) (trTail) e2)
    (c1 : t ≤ (p + q))
    (c2 : (trReg o) = 1)
    (he : (e1 * (e2 * (trRoot o q))) ≤ e) :
    JL s t y x g m o e := (sn_flat2_mul h1 (leg_tail H ▸ h2.le) (seq_ind (.inr c2)) c1 objP_ind).trans he
theorem r_lMove (H : Ctx) {s t y x f m o g j u h k : ℕ} {e e1 e2 e3 : ℝ} (h0 : 0 ≤ e)
    (h1 : JL s t y x g m o e1)
    (h2 : JP s j y x u m o e2)
    (h3 : JY s 2 h m o k e3)
    (c1 : (2 * t) ≤ ((min j 12) + (min k 12)))
    (c2 : (trSum u f h) = 1)
    (c3 : (trSum g u h) = 1)
    (he : (Real.sqrt ((e1 ^ 2) + ((e2 + e2) * (e3 + e3)))) ≤ e) :
    JL s t y x f m o e := by
  have E {a b} (c : trSum a b h = 1) : objP s y x b m o = objP s y x a m o + fam s h * DD m o := by simp [objP, fam_sum c, Matrix.add_mul, ← sub_sub]
  rw [JL, E c2, E c3, add_assoc]
  --> ⊢ sn t (flat2 ((tail s)ᵀ * (objP s y x g m o + (fam s h * DD m o + fam s h * DD m o)))) ≤ e
  refine (sn_half _ h1 (sn_add h2 h2 le_rfl ?_) (sn_add (h3.2 rfl) (h3.2 rfl) le_rfl ?_) c1).trans he
  --> ⊢ flat2 (objP s y x g m o + objP s y x g m o + …) = flat2 (objP s y x u m o) + flat2 (objP s y x u m o)
  · simp only [E c3, flat2_add]; /-> ⊢ flat2 (objP s y x g m o) + flat2 (objP s y x g m o) + (flat2 (fam s h * DD m o) + flat2 (fam s h * DD m o)) = flat2 (objP s y x g m o) + flat2 (fam s h * DD m o) + (flat2 (objP s y x g m o) + flat2 (fam s h * DD m o)) -/ abel
  --> ⊢ flat2 (tail s * (tail s)ᵀ * …) = flat2 (tail s * (tail s)ᵀ * (fam s h * DD m o)) + flat2 (tail s * (tail s)ᵀ * (fam s h * DD m o))
  · rw [Matrix.mul_add, flat2_add]
theorem r_tLeak (H : Ctx) {s t y x m o : ℕ} {e e1 : ℝ} (h0 : 0 ≤ e)
    (h1 : JL s t y x 0 m o e1)
    (he : e1 ≤ e) :
    JT s t y (trPhi s) x m (trTail) o 0 e := by
  rw [JT, objT_turn (X := 0) (by simp)]; /-> ⊢ sn t (flat2 (objT s (trPhi s) y x trTail m o 0)) ≤ e -/ simpa [objT, objP, leg_tail H] using h1.trans he
theorem r_sK (H : Ctx) {s y m w : ℕ} {e e1 : ℝ} (h0 : 0 ≤ e)
    (h1 : JN (1 - s) w 0 y m e1)
    (c1 : y < 65536)
    (c2 : (trReg m) = 1)
    (c3 : (trWgtOK w) = 1)
    (he : ((trC s w) * e1) ≤ e) :
    JS s (trK y) m e := by
  rw [JS, leg_reg c2, f1_K c1 (1 - s), Matrix.mul_assoc, ← leg_reg c2]
  --> ⊢ SupLe (Kc s * leg (1 - s) y m) e
  exact (supLe_Kw H s c3 ((sn_0 _).ge.trans h1)).mono he
theorem r_vGram (H : Ctx) {s u X p : ℕ} {e : ℝ} (h0 : 0 ≤ e)
    (h1 : JI s 1 u u X)
    (c1 : p ≠ 1)
    (c2 : e ≤ (1 : ℝ))
    (he : (nrm2 (Numerics.sub (ident (supp X 0)) X) p) ≤ e) :
    JV s u e := by
  have hP : f1 s u * proj (supp X 0) = f1 s u := by
    ext ξ i; by_cases h : InSpan (supp X 0) i.id <;> simp [proj, h]
    --> ξ : Ω;  i : Ix;  h : ¬InSpan (supp X 0) i.id  ⊢ 0 = f1 s u ξ i
    have : den2 X i i = 0 := not_not.1 fun e => h (den_supp e).1
    rw [h1.eq2] at this; /-> this : ((f1 s u)ᵀ * f1 s u) i i = 0 -/ exact congr($(dotProduct_self_eq_zero.1 this) ξ).symm
  have hE := ((op_le_sch ..).trans (H.cl.le2 _ p c1)).trans he
  --> hE : sch 0 (den2 (Numerics.sub (ident (supp X 0)) X)) ≤ e
  rw [den2_sub, den2_ident, h1.eq2] at hE
  --> hE : sch 0 (proj (supp X 0) - (f1 s u)ᵀ * f1 s u) ≤ e
  have E : (Qm s u)ᵀ * Qm s u = 1 - f1 s u * (f1 s u)ᵀ - f1 s u * (proj (supp X 0) - (f1 s u)ᵀ * f1 s u) * (f1 s u)ᵀ := by
    simp [Qm, Matrix.sub_mul, Matrix.mul_sub, hP, ← Matrix.mul_assoc]
  generalize proj _ - _ = M at *
  --> M : Matrix Ix Ix ℝ;  hE : sch 0 M ≤ e
  --> E : (Qm s u)ᵀ * Qm s u = 1 - f1 s u * (f1 s u)ᵀ - f1 s u * M * (f1 s u)ᵀ
  have (v : Ω → ℝ) : |l2 v ^ 2 - l2 ((f1 s u)ᵀ *ᵥ v) ^ 2 - l2 (Qm s u *ᵥ v) ^ 2| ≤ e * l2 ((f1 s u)ᵀ *ᵥ v) * l2 ((f1 s u)ᵀ *ᵥ v) := by
    grw [← hE, ← abs_bilin_le, l2_mulVec_sq, l2_mulVec_sq, l2_sq_dot, E]
    --> ⊢ |v ⬝ᵥ v - v ⬝ᵥ ((f1 s u)ᵀᵀ * (f1 s u)ᵀ) *ᵥ v - v ⬝ᵥ (1 - f1 s u * (f1 s u)ᵀ - f1 s u * M * (f1 s u)ᵀ) *ᵥ v| ≤ |(f1 s u)ᵀ *ᵥ v ⬝ᵥ M *ᵥ (f1 s u)ᵀ *ᵥ v|
    simp [sub_mulVec]; /-> ⊢ |v ⬝ᵥ (f1 s u * M * (f1 s u)ᵀ) *ᵥ v| ≤ |(f1 s u)ᵀ *ᵥ v ⬝ᵥ (M * (f1 s u)ᵀ) *ᵥ v| -/ simp [mulVec_transpose, dotProduct_mulVec, Matrix.mul_assoc]
  exact ⟨h0, fun v => le_of_sq_le_sq (by have := this v; grw [c2] at this; linarith [(abs_le.1 this).1]) (by simp),
    fun v => by linarith [(abs_le.1 (this v)).2]⟩
theorem den0_dot (x y : ℕ) : den0 (trDot x y) = trace (den2 x * den2 y) := by
  simp [trDot, den0, den2, trace, Matrix.mul_apply, Fintype.sum_prod_type]
theorem r_oTwo (H : Ctx) {s u M X k : ℕ} {e : ℝ} (h0 : 0 ≤ e)
    (h1 : JI s 1 u u M)
    (h2 : JI (1 - s) 1 (trK u) (trK u) X)
    (c1 : u < 65536)
    (he : ((((cst 0) ^ 2) * (bxRing 1 1 1)) + (trOff (Numerics.sub (trTwo (trc X)) (trDot M X)) k)) ≤ (e ^ 2)) :
    JO s 12 u e := by
  refine le_of_sq_le_sq ?_ h0
  --> ⊢ sn 12 (Qm s u * Kc s) ^ 2 ≤ e ^ 2
  grw [← he, ← H.off, ring_eq s 0, Qm_sq (s := s) (u := u), pow_one, trace_add, trace_mul_comm, sn_12, hs_sq_trace]
  --> ⊢ ((Qm s u * Kc s)ᵀ * (Qm s u * Kc s)).trace ≤ ((1 + 1 - (f1 s u)ᵀ * f1 s u) * ((Kc s)ᵀ * f1 s u)ᵀ * ((Kc s)ᵀ * f1 s u)).trace + ((Qm s u * Kc s)ᵀ * (Qm s u * Kc s)).trace + -den0 (Numerics.sub (trTwo (trc X)) (trDot M X))
  simp [trTwo, den0_dot, h1.eq2, h2.eq2, f1_K c1 s, Kc_tp, Matrix.sub_mul, Matrix.add_mul, Matrix.mul_assoc]; linarith
theorem r_oSix (H : Ctx) {s u M X f g Y Z k : ℕ} {e e1 : ℝ} (h0 : 0 ≤ e)
    (h1 : JI s 1 u u M)
    (h2 : JI (1 - s) 1 (trK u) (trK u) X)
    (h3 : JV s u e1)
    (h4 : JB s f u g)
    (h5 : JI (1 - s) 1 (trK f) (trK u) Y)
    (h6 : JI s 1 g g Z)
    (c1 : u < 65536)
    (c2 : f < 65536)
    (he : ((((cst 0) ^ 6) * (bxRing 3 1 1)) + (trOff (trDeficit M X Y Z) k)) ≤ (e ^ 6)) :
    JO s 4 u e := by
  refine le_of_pow_le_pow_left₀ (n := 6) (by omega) h0 ?_
  --> ⊢ sn 4 (Qm s u * Kc s) ^ 6 ≤ e ^ 6
  grw [← he, ← H.off, ring_eq s 2, ← deficit h3.2.1 (f1 s g) (Qm_sq _), sn_eq 4 6]
  --> ⊢ sch 6 (Qm s u * Kc s) ^ 6 ≤ sch 6 (Qm s u * Kc s) ^ 6 + (((1 + 1 - (f1 s u)ᵀ * f1 s u) * ((Kc s)ᵀ * f1 s u)ᵀ * ((Kc s)ᵀ * f1 s u)) ^ 3).trace + 6 * ((f1 s g)ᵀ * Qm s u * Kc s * ((Kc s)ᵀ * f1 s u) * (1 + 1 - (f1 s u)ᵀ * f1 s u) * ((Kc s)ᵀ * f1 s u)ᵀ * ((Kc s)ᵀ * f1 s u)).trace - 3 * ((f1 s g)ᵀ * f1 s g * ((Kc s)ᵀ * f1 s u)ᵀ * ((Kc s)ᵀ * f1 s u)).trace + -den0 (trDeficit M X Y Z)
  have : den2 (Numerics.sub (trTwo X) (mm M X)) = (1 + 1 - den2 M) * den2 X := by simp [trTwo, sub_mul, add_mul]
  rw [trDeficit]; generalize Numerics.sub (trTwo X) _ = W at this
  --> W : ℕ;  this : den2 W = (1 + 1 - den2 M) * den2 X
  --> ⊢ sch 6 (Qm s u * Kc s) ^ 6 ≤ … + -den0 (Numerics.add (trDot (mm W W) W) (Numerics.add (Numerics.sub (trTwo (trDot Y W)) (trDot Z X)) (trTwo (Numerics.sub (trTwo (trDot Y W)) (trDot Z X)))))
  simp [trTwo, den0_dot, this, h1.eq2, h2.eq2, h5.eq2, h6.eq2, f1_K c1 s, f1_K c2 s, show _ = _ from h4, Kc_tp, pow_three, Matrix.mul_assoc]; linarith
theorem Ctx.ring (H : Ctx) {A B : Matrix Ω Ix ℝ} {X Y : ℕ} (h1 : den2 X = Aᵀ * A) (h2 : den2 Y = Bᵀ * B) (q : ℕ) :
    sch (2 * (q + 1)) (A * Bᵀ) ^ (2 * (q + 1)) ≤ nrm0 (trRing X Y q) := by
  have P (x q) : den2 (trPow x q) = den2 x ^ (q + 1) := by
    fun_induction trPow x q
    --> ⊢ den2 x = den2 x ^ (0 + 1)
    · simp
    --> h✝¹ : ¬x✝ = 0;  h✝ : x✝ < 5;  ih1✝ : den2 (trPow x (x✝ - 1)) = den2 x ^ (x✝ - 1 + 1)
    --> ⊢ den2 (mm (trPow x (x✝ - 1)) x) = den2 x ^ (x✝ + 1)
    all_goals simp only [den2_mm, *, ← pow_succ, ← pow_add]; congr 1; omega
  grw [← H.le0, sch_pow_eq_trace _ (q + 1), transpose_mul, Matrix.mul_assoc, trace_pow_comm]
  --> ⊢ ((Aᵀ * (A * Bᵀ) * Bᵀᵀ) ^ (q + 1)).trace ≤ den0 (trRing X Y q)
  cases q <;> simp [trRing, den0_dot, P, h1, h2, pow_succ, Matrix.mul_assoc]
theorem Ctx.sup (H : Ctx) {A B : Matrix Ω Ix ℝ} {s w X Y q : ℕ} {e : ℝ} (h0 : 0 ≤ e) (h1 : den2 X = (bst w * A)ᵀ * (bst w * A)) (h2 : den2 Y = Bᵀ * B) (c : trWgtOK w = 1)
    (he : trC s w ^ (2 * (q + 1)) * nrm0 (trRing X Y q) ≤ e ^ (2 * (q + 1))) : SupLe (Kc s * A * Bᵀ) e := by
  have p : 0 ≤ trC s w := by rw [trC, trSup]; positivity
  rw [Matrix.mul_assoc]
  --> ⊢ SupLe (Kc s * (A * Bᵀ)) e
  refine (supLe_Kw H s c (op_le_sch (2 * (q + 1)) _)).mono (le_of_pow_le_pow_left₀ (by omega) h0 (le_trans ?_ he))
  --> ⊢ (trC s w * sch (2 * (q + 1)) (bst w * (A * Bᵀ))) ^ (2 * (q + 1)) ≤ trC s w ^ (2 * (q + 1)) * nrm0 (trRing X Y q)
  grw [mul_pow, ← Matrix.mul_assoc, H.ring h1 h2]
theorem r_uRing (H : Ctx) {s f g w X Y q : ℕ} {e : ℝ} (h0 : 0 ≤ e)
    (h1 : JI (1 - s) w f f X)
    (h2 : JI (1 - s) 1 g g Y)
    (c1 : f < 65536)
    (c2 : (trWgtOK w) = 1)
    (he : (((trC s w) ^ (2 * (q + 1))) * (nrm0 (trRing X Y q))) ≤ (e ^ (2 * (q + 1)))) :
    JU s (trK f) g e := by rw [JU, f1_K c1 (1 - s)]; /-> ⊢ SupLe (Kc s * f1 (1 - s) f * (f1 (1 - s) g)ᵀ) e -/ exact H.sup h0 (by rw [den2, h1]; rfl) h2.eq2 c2 he
theorem r_dRing (H : Ctx) {s f m w X Y q : ℕ} {e : ℝ} (h0 : 0 ≤ e)
    (h1 : JI (1 - s) w f f X)
    (h2 : JI s 1 (trK f) (trK f) Y)
    (c1 : f < 65536)
    (c2 : (trReg m) = 1)
    (c3 : (trWgtOK w) = 1)
    (he : (((trC s w) ^ (2 * (q + 1))) * (nrm0 (trRing (trMask X m m 1) (trMask Y m m 1) q))) ≤ (e ^ (2 * (q + 1)))) :
    JD s (trK f) m e := by
  rw [JD, leg_reg c2]; nth_rw 1 [f1_K c1 (1 - s), Matrix.mul_assoc (Kc s)]
  --> ⊢ SupLe (Kc s * (f1 (1 - s) f * D m) * (f1 s (trK f) * D m)ᵀ) e
  have : den2 X = (bst w * f1 (1 - s) f)ᵀ * (bst w * f1 (1 - s) f) := by rw [den2, h1]; /-> ⊢ (of fun a b => ((bst w * fam (1 - s) f)ᵀ * (bst w * fam (1 - s) f)) (a, i0) (b, i0)) = … -/ rfl
  refine H.sup h0 ?_ ?_ c3 he <;> simp [den2_mask, this, h2.eq2, Matrix.mul_assoc]
theorem r_wTrace (H : Ctx) {s t f g X Y q : ℕ} {e : ℝ} (h0 : 0 ≤ e)
    (h1 : JI s 1 f f X)
    (h2 : JI (1 - s) 1 g g Y)
    (c1 : (t * (q + 1)) ≤ 12)
    (he : (nrm0 (trRing X Y q)) ≤ (e ^ (2 * (q + 1)))) :
    JW s t f g e :=
  (sn_le_sch (p := 2 * (q + 1)) ⟨by linarith, by omega⟩).trans (le_of_pow_le_pow_left₀ (by omega) h0 ((H.ring h1.eq2 h2.eq2 q).trans he))
theorem r_rCore (H : Ctx) {s t u v f g : ℕ} {e e1 e2 e3 : ℝ} (h0 : 0 ≤ e)
    (h1 : JO s t u e1)
    (h2 : JV (1 - s) v e2)
    (h3 : JB s f u (trPhi s))
    (h4 : JB (1 - s) g v (trPhi (1 - s)))
    (h5 : JW s t f g e3)
    (he : (e1 + e3) ≤ e) :
    JR s t u v e := by
  refine sn_add (sn_mul h1 ((sn_0 _).trans_le (con_iff.1 h2.2.1)) le_rfl)
    (sn_of_gram (X := -(f1 s f * (f1 (1 - s) g)ᵀ)) h5 (by simp)) (by rwa [mul_one]) ?_
  --> ⊢ Qm s u * Rs s * Qm (1 - s) v = Qm s u * Kc s * Qm (1 - s) v + -(f1 s f * (f1 (1 - s) g)ᵀ)
  rw [h3, h4]; /-> ⊢ Qm s u * Rs s * Qm (1 - s) v = Qm s u * Kc s * Qm (1 - s) v + -(Qm s u * f1 s (trPhi s) * (Qm (1 - s) v * f1 (1 - s) (trPhi (1 - s)))ᵀ) -/ simp [Rs, phi, Matrix.mul_sub, Matrix.sub_mul, Matrix.mul_assoc, ← sub_eq_add_neg]
theorem r_rPeel (H : Ctx) {s t u v g f : ℕ} {e e1 e2 e3 : ℝ} (h0 : 0 ≤ e)
    (h1 : JR s t u v e1)
    (h2 : JV (1 - s) v e2)
    (h3 : JA s g v)
    (h4 : JB s f u g)
    (h5 : JN s 1 t f 65535 e3)
    (he : ((e1 ^ 2) + (((1 : ℝ) + e2) * (e3 ^ 2))) ≤ (e ^ 2)) :
    JR s t u 0 e := by
  have h := h5.le
  --> h : sn t (leg s f 65535) ≤ e3
  rw [leg_full, h4, show f1 s g = Rs s * f1 (1 - s) v from congr(col1 $h3), ← Matrix.mul_assoc, ← sn_tp] at h
  --> h : sn t (Qm s u * Rs s * f1 (1 - s) v)ᵀ ≤ e3
  rw [JR, ← sn_tp] at h1 ⊢
  --> h1 : sn t (Qm s u * Rs s * Qm (1 - s) v)ᵀ ≤ e1  ⊢ sn t (Qm s u * Rs s * Qm (1 - s) 0)ᵀ ≤ e
  refine sn_of_quad h0 ((sle_gram h1).add (sle_smul (sle_gram h) (tau_half t) (by linarith [h2.1])) (tau_half t)) he fun x => ?_
  --> x : Ω → ℝ
  --> ⊢ l2 ((Qm s u * Rs s * Qm (1 - s) 0)ᵀ *ᵥ x) ^ 2 ≤ x ⬝ᵥ ((Qm s u * Rs s * Qm (1 - s) v)ᵀᵀ * (Qm s u * Rs s * Qm (1 - s) v)ᵀ + (1 + e2) • ((Qm s u * Rs s * f1 (1 - s) v)ᵀᵀ * (Qm s u * Rs s * f1 (1 - s) v)ᵀ)) *ᵥ x
  simp only [smul_mulVec, dotProduct_smul, add_mulVec, dotProduct_add, ← l2_mulVec_sq]
  --> ⊢ … ≤ l2 ((Qm s u * Rs s * Qm (1 - s) v)ᵀ *ᵥ x) ^ 2 + (1 + e2) • l2 ((Qm s u * Rs s * f1 (1 - s) v)ᵀ *ᵥ x) ^ 2
  simpa [Qm.eq_1 _ 0] using h2.2.2 ((Qm s u * Rs s)ᵀ *ᵥ x)
theorem r_rTp (H : Ctx) {s t v u : ℕ} {e e1 : ℝ} (h0 : 0 ≤ e)
    (h1 : JR s t u v e1)
    (he : e1 ≤ e) :
    JR (1 - s) t v u e := by
  rw [JR, ← sn_tp]; /-> ⊢ sn t (Qm (1 - s) v * Rs (1 - s) * Qm (1 - (1 - s)) u)ᵀ ≤ e -/ simpa [Qm, f1_flip, Rs_tp, mul_assoc] using h1.trans he
theorem r_zSup (H : Ctx) {s : ℕ} {e e1 : ℝ} (h0 : 0 ≤ e)
    (h1 : JU s (trPhi s) (trPhi (1 - s)) e1)
    (he : ((trC s 1) + e1) ≤ e) :
    JZ s (trCls 0 (nCls)) e := by rw [JZ, (phi_cls H).1, (phi_cls H).1]; /-> ⊢ SupLe (Kc s - phi s * (phi (1 - s))ᵀ) e -/ exact ((supLe_Kc H s).sub h1).mono he

end Kag.Trunc

end

section -- Trunc.Joint

/-! Bounds on Gram matrices, which are added before a norm is taken. -/
namespace Kag.Trunc
open Matrix Finset Kronecker Lib Numerics

noncomputable def qf (m X : ℕ) (v : Ix → ℝ) : ℝ := v ⬝ᵥ (D m * den2 X * D m) *ᵥ v
def Maj (A : Matrix Ω (Ix × Ix) ℝ) (m X : ℕ) (e : ℝ) := ∀ v, 0 ≤ e ∧ 0 ≤ qf m X v ∧ 2 * l2 ((flat2 A)ᵀ *ᵥ v) ^ 2 ≤ e * qf m X v
def JH (s y x g m n X : ℕ) (e : ℝ) := Maj (objP s y x g m n) m X e
section
variable {s w y m k l X Y : ℕ} {v : Ix → ℝ} {A B C : Matrix Ω (Ix × Ix) ℝ} {p q e : ℝ}
theorem qf_add : qf m (add X Y) v = qf m X v + qf m Y v := by simp only [qf, den2_add, Matrix.mul_add, Matrix.add_mul, add_mulVec, dotProduct_add]
theorem qf_scale : qf m (scale k X) v = cst k * qf m X v := by simp only [qf, den2_scale, Matrix.mul_smul, Matrix.smul_mul, smul_mulVec, dotProduct_smul, smul_eq_mul]
theorem qf_tp : qf m (tp X) v = qf m X v := by
  rw [qf, ← quad_tp]; /-> ⊢ v ⬝ᵥ (D m * den2 (tp X) * D m)ᵀ *ᵥ v = qf m X v -/ simp only [qf, den2_tp, transpose_mul, transpose_transpose, diagonal_transpose, Matrix.mul_assoc]
theorem JI.sq (h : JI s w y y X) (c : trReg m = 1) : qf m X v = l2 ((bst w * leg s y m) *ᵥ v) ^ 2 := by
  have : den2 X = (bst w * f1 s y)ᵀ * (bst w * f1 s y) := by rw [den2, h]; rfl
  simp only [qf, l2_mulVec_sq, leg_reg c, this, transpose_mul, diagonal_transpose, Matrix.mul_assoc]
theorem Maj.smul (h : Maj A m X p) (c : 0 < cst k) (he : p / cst k ≤ e) : Maj A m (scale k X) e := fun v => by
  --> ⊢ 0 ≤ e ∧ 0 ≤ qf m (scale k X) v ∧ 2 * l2 ((flat2 A)ᵀ *ᵥ v) ^ 2 ≤ e * qf m (scale k X) v
  obtain ⟨a, b, h⟩ := h v
  --> a : 0 ≤ p;  b : 0 ≤ qf m X v;  h : 2 * l2 ((flat2 A)ᵀ *ᵥ v) ^ 2 ≤ p * qf m X v
  rw [qf_scale, ← mul_assoc]
  --> ⊢ 0 ≤ e ∧ 0 ≤ cst k * qf m X v ∧ 2 * l2 ((flat2 A)ᵀ *ᵥ v) ^ 2 ≤ e * cst k * qf m X v
  exact ⟨(div_nonneg a c.le).trans he, mul_nonneg c.le b, h.trans (mul_le_mul_of_nonneg_right ((div_le_iff₀ c).1 he) b)⟩
theorem cross_le {a b x y u w : ℝ} (h : 2 * a ^ 2 ≤ x) (k : 2 * b ^ 2 ≤ y) (hu : 0 ≤ u) (hw : 0 ≤ w) (e : x * y ≤ u * w) : 2 * (2 * a * b) ≤ u + w :=
  two_mul_le_add_of_sq_le_mul hu hw (by linarith [mul_le_mul h k (by positivity) (h.trans' (by positivity))])
theorem Maj.sum (h : Maj A m X p) (k : Maj B m Y q) (he : p + q ≤ e) (E : C = A + B) : Maj C m (add X Y) e := fun v => by
  --> ⊢ 0 ≤ e ∧ 0 ≤ qf m (Numerics.add X Y) v ∧ 2 * l2 ((flat2 C)ᵀ *ᵥ v) ^ 2 ≤ e * qf m (Numerics.add X Y) v
  obtain ⟨a, b, h⟩ := h v
  --> a : 0 ≤ p;  b : 0 ≤ qf m X v;  h : 2 * l2 ((flat2 A)ᵀ *ᵥ v) ^ 2 ≤ p * qf m X v
  obtain ⟨c, d, k⟩ := k v
  --> c : 0 ≤ q;  d : 0 ≤ qf m Y v;  k : 2 * l2 ((flat2 B)ᵀ *ᵥ v) ^ 2 ≤ q * qf m Y v
  rw [qf_add]; refine ⟨(add_nonneg a c).trans he, add_nonneg b d, ?_⟩
  --> ⊢ 2 * l2 ((flat2 C)ᵀ *ᵥ v) ^ 2 ≤ e * (qf m X v + qf m Y v)
  grw [← he, E, flat2_add, transpose_add, add_mulVec, l2_add_le]
  --> ⊢ 2 * (l2 ((flat2 A)ᵀ *ᵥ v) + l2 ((flat2 B)ᵀ *ᵥ v)) ^ 2 ≤ (p + q) * (qf m X v + qf m Y v)
  linarith [cross_le h k (mul_nonneg a d) (mul_nonneg c b) (le_of_eq (by ring))]
theorem kron_dot {α : Type} [Fintype α] (Z : Matrix α Ω ℝ) (a b : Ω × Ix → ℝ) :
    (Z ⊗ₖ (1 : Matrix Ix Ix ℝ)) *ᵥ a ⬝ᵥ (Z ⊗ₖ (1 : Matrix Ix Ix ℝ)) *ᵥ b = a ⬝ᵥ ((Zᵀ * Z) ⊗ₖ (1 : Matrix Ix Ix ℝ)) *ᵥ b := by
  rw [← vecMul_transpose, ← dotProduct_mulVec, mulVec_mulVec, ← kroneckerMap_transpose, ← mul_kronecker_mul, transpose_one, Matrix.mul_one]
theorem leak_le (h : sn 0 (tail s) ≤ e) (a c : Ω × Ix → ℝ) :
    l2 (((tail s)ᵀ ⊗ₖ (1 : Matrix Ix Ix ℝ)) *ᵥ (a + c + c)) ^ 2 ≤ e ^ 2 * l2 a ^ 2 + 4 * (l2 (a + c) * l2 (((Rs s)ᵀ ⊗ₖ (1 : Matrix Ix Ix ℝ)) *ᵥ c)) := by
  have E : l2 (((Rs s)ᵀ ⊗ₖ (1 : Matrix Ix Ix ℝ)) *ᵥ c) = l2 ((((tail s)ᵀᵀ * (tail s)ᵀ) ⊗ₖ (1 : Matrix Ix Ix ℝ)) *ᵥ c) := by
    rw [← sq_eq_sq₀ (l2_nonneg _) (l2_nonneg _), l2_sq_dot, l2_sq_dot, kron_dot, kron_dot, ← tail_sq, transpose_transpose]
  have N := sn_kron ((sn_tp ..).trans_le h) ((sn_0 (1 : Matrix Ix Ix ℝ)).trans_le op_one_le)
  --> N : sn 0 (kroneckerMap (fun x1 x2 => x1 * x2) (tail s)ᵀ 1) ≤ e * 1
  rw [sn_0, mul_one] at N
  --> N : sch 0 (kroneckerMap (fun x1 x2 => x1 * x2) (tail s)ᵀ 1) ≤ e
  grw [E, ← dot_le_l2, ← kron_dot, ← N, ← mul_pow, ← l2_mulVec_le]
  --> ⊢ … ≤ l2 (kroneckerMap (fun x1 x2 => x1 * x2) (tail s)ᵀ 1 *ᵥ a) ^ 2 + 4 * kroneckerMap (fun x1 x2 => x1 * x2) (tail s)ᵀ 1 *ᵥ (a + c) ⬝ᵥ kroneckerMap (fun x1 x2 => x1 * x2) (tail s)ᵀ 1 *ᵥ c
  generalize (tail s)ᵀ ⊗ₖ (1 : Matrix Ix Ix ℝ) = Z
  --> Z : Matrix (Ix × Ix) (Ω × Ix) ℝ
  --> ⊢ l2 (Z *ᵥ (a + c + c)) ^ 2 ≤ l2 (Z *ᵥ a) ^ 2 + 4 * Z *ᵥ (a + c) ⬝ᵥ Z *ᵥ c
  simp only [l2_sq_dot, mulVec_add, dotProduct_add, add_dotProduct, dotProduct_comm (Z *ᵥ c) (Z *ᵥ a)]; /-> ⊢ Z *ᵥ a ⬝ᵥ Z *ᵥ a + Z *ᵥ a ⬝ᵥ Z *ᵥ c + Z *ᵥ a ⬝ᵥ Z *ᵥ c + (Z *ᵥ a ⬝ᵥ Z *ᵥ c + Z *ᵥ c ⬝ᵥ Z *ᵥ c + Z *ᵥ c ⬝ᵥ Z *ᵥ c) + (Z *ᵥ a ⬝ᵥ Z *ᵥ c + Z *ᵥ c ⬝ᵥ Z *ᵥ c + Z *ᵥ c ⬝ᵥ Z *ᵥ c) ≤ Z *ᵥ a ⬝ᵥ Z *ᵥ a + 4 * (Z *ᵥ a ⬝ᵥ Z *ᵥ c + Z *ᵥ c ⬝ᵥ Z *ᵥ c) -/ linarith
end

theorem r_hGram (H : Ctx) {s y x g m n X Y k Z r : ℕ} {e e1 : ℝ} (h0 : 0 ≤ e)
    (h1 : JQ s x n r e1)
    (h2 : JI s 3 y y Z)
    (h3 : JE s r 1 y y X)
    (h4 : JG s y x g g n Y)
    (c1 : (trReg m) = 1)
    (c2 : (trReg n) = 1)
    (c3 : (e1 + e1) ≤ (cst k))
    (he : (1 : ℝ) ≤ e) :
    JH s y x g m n (add (trSymm (add (trMat (swap02 X)) Y)) (scale k Z)) e := fun v => by
  --> ⊢ 0 ≤ e ∧ 0 ≤ qf m (Numerics.add (trSymm (Numerics.add (trMat (swap02 X)) Y)) (scale k Z)) v ∧ 2 * l2 ((flat2 (objP s y x g m n))ᵀ *ᵥ v) ^ 2 ≤ e * qf m (Numerics.add (trSymm (Numerics.add (trMat (swap02 X)) Y)) (scale k Z)) v
  obtain ⟨S, h⟩ := h4.gram c1 c2
  --> S : Matrix Ix Ix ℝ
  --> h : flat2 (objP s y x g m n) * (flat2 (objP s y x g m n))ᵀ = wg (leg s y m) (sqs (leg s x n)) + D m * den2 Y * D m + (S - Sᵀ)
  have := (dot_le_l2 ..).trans (mul_le_mul h1 ((l2_sqs _).trans_le (bon_col (s := s) (y := y) c1 v)) (l2_nonneg _) ((l2_nonneg _).trans h1))
  --> this : (sqs (leg s x n) - c00 (fam s r)) ⬝ᵥ sqs (leg s y m * replicateCol Unit v) ≤ e1 * (l2 ((bst 3 * leg s y m) *ᵥ v) * l2 ((bst 3 * leg s y m) *ᵥ v))
  rw [sub_dotProduct] at this
  --> this : sqs (leg s x n) ⬝ᵥ … - c00 (fam s r) ⬝ᵥ sqs (leg s y m * replicateCol Unit v) ≤ …
  suffices h : 2 * l2 ((flat2 (objP s y x g m n))ᵀ *ᵥ v) ^ 2 ≤ qf m (add (trSymm (add (trMat (swap02 X)) Y)) (scale k Z)) v from
    ⟨h0, le_trans (by positivity) h, h.trans (le_mul_of_one_le_left (le_trans (by positivity) h) he)⟩
  grw [trSymm, qf_add, qf_add, qf_tp, qf_add, qf_scale, h2.sq c1, ← c3, l2_mulVec_sq, transpose_transpose, h, qf, qf, h3.wg c1]
  --> ⊢ 2 * v ⬝ᵥ (wg (leg s y m) (sqs (leg s x n)) + D m * den2 Y * D m + (S - Sᵀ)) *ᵥ v ≤ v ⬝ᵥ wg (leg s y m) (c00 (fam s r)) *ᵥ v + v ⬝ᵥ (D m * den2 Y * D m) *ᵥ v + (v ⬝ᵥ wg (leg s y m) (c00 (fam s r)) *ᵥ v + v ⬝ᵥ (D m * den2 Y * D m) *ᵥ v) + (e1 + e1) * l2 ((bst 3 * leg s y m) *ᵥ v) ^ 2
  simp only [add_mulVec, sub_mulVec, dotProduct_add, dotProduct_sub, quad_tp, quad_wg]; /-> ⊢ 2 * (sqs (leg s x n) ⬝ᵥ sqs (leg s y m * replicateCol Unit v) + v ⬝ᵥ (D m * den2 Y * D m) *ᵥ v + (v ⬝ᵥ S *ᵥ v - v ⬝ᵥ S *ᵥ v)) ≤ c00 (fam s r) ⬝ᵥ sqs (leg s y m * replicateCol Unit v) + v ⬝ᵥ (D m * den2 Y * D m) *ᵥ v + (c00 (fam s r) ⬝ᵥ sqs (leg s y m * replicateCol Unit v) + v ⬝ᵥ (D m * den2 Y * D m) *ᵥ v) + … -/ linarith
theorem r_hSup (H : Ctx) {s y x m n k Z : ℕ} {e e1 : ℝ} (h0 : 0 ≤ e)
    (h1 : JS s x n e1)
    (h2 : JI s 1 y y Z)
    (c1 : (trReg m) = 1)
    (c2 : (0 : ℝ) < (cst k))
    (he : (((2 : ℝ) * (e1 ^ 2)) / (cst k)) ≤ e) :
    JH s y x 0 m n (scale k Z) e := Maj.smul (c := c2) (he := he) fun v => by
  --> ⊢ 0 ≤ 2 * e1 ^ 2 ∧ 0 ≤ qf m Z v ∧ 2 * l2 ((flat2 (objP s y x 0 m n))ᵀ *ᵥ v) ^ 2 ≤ 2 * e1 ^ 2 * qf m Z v
  rw [h2.sq c1]; refine ⟨by positivity, sq_nonneg _, ?_⟩
  --> ⊢ 2 * l2 ((flat2 (objP s y x 0 m n))ᵀ *ᵥ v) ^ 2 ≤ 2 * e1 ^ 2 * l2 ((bst 1 * leg s y m) *ᵥ v) ^ 2
  grw [objP_zero, l2_flat, bst_one, Matrix.one_mul, SupLe.pmul_le h1 2, hs_col, mul_pow, mul_assoc]
theorem r_hAdd0 (H : Ctx) {s y x g m n k X l Y a b : ℕ} {e e1 e2 : ℝ} (h0 : 0 ≤ e)
    (h1 : JH s a x g m n X e1)
    (h2 : JH s b x 0 m n Y e2)
    (c1 : (trSumOn y a b m) = 1)
    (c2 : (0 : ℝ) < (cst k))
    (c3 : (0 : ℝ) < (cst l))
    (he : ((e1 / (cst k)) + (e2 / (cst l))) ≤ e) :
    JH s y x g m n (add (scale k X) (scale l Y)) e := (Maj.smul h1 c2 le_rfl).sum (Maj.smul h2 c3 le_rfl) he <| by
  --> ⊢ objP s y x g m n = objP s a x g m n + objP s b x 0 m n
  rw [objP_zero, objP, objP, leg_sum c1, add_pmul, sub_add_eq_add_sub]
theorem r_hAdd1 (H : Ctx) {s y x g m n k X l Y a b : ℕ} {e e1 e2 : ℝ} (h0 : 0 ≤ e)
    (h1 : JH s y a g m n X e1)
    (h2 : JH s y b 0 m n Y e2)
    (c1 : (trSumOn x a b n) = 1)
    (c2 : (0 : ℝ) < (cst k))
    (c3 : (0 : ℝ) < (cst l))
    (he : ((e1 / (cst k)) + (e2 / (cst l))) ≤ e) :
    JH s y x g m n (add (scale k X) (scale l Y)) e := (Maj.smul h1 c2 le_rfl).sum (Maj.smul h2 c3 le_rfl) he <| by
  --> ⊢ objP s y x g m n = objP s y a g m n + objP s y b 0 m n
  rw [objP_zero, objP, objP, leg_sum c1, pmul_add, sub_add_eq_add_sub]
theorem r_pOfH (H : Ctx) {s t y x g m n X : ℕ} {e e1 : ℝ} (h0 : 0 ≤ e)
    (h1 : JH s y x g m n X e1)
    (c1 : (trReg m) = 1)
    (c2 : t ≤ 6)
    (he : ((e1 / (2 : ℝ)) * (trGram X m t)) ≤ (e ^ 2)) :
    JP s t y x g m n e := (sn_tp ..).ge.trans <|
  gram_dom H h0 (dom_sn sn_zero.le le_rfl) (div_nonneg (h1 0).1 two_pos.le) c1 (.inl c2) (by rw [zero_mul, add_zero]; exact he) fun v => by rw [← qf]; /-> ⊢ l2 ((flat2 (objP s y x g m n))ᵀ *ᵥ v) ^ 2 ≤ e1 / 2 * qf m X v + 0 * l2 (0 *ᵥ v) ^ 2 -/ linarith [(h1 v).2.2]
theorem r_lJoint (H : Ctx) {s y x f m o g X u Y a h Z j k l : ℕ} {e e1 e2 e3 e4 : ℝ} (h0 : 0 ≤ e)
    (h1 : JH s y x g m o X e1)
    (h2 : JH s y x u m o Y e2)
    (h3 : JA (1 - s) a h)
    (h4 : JH (1 - s) 0 0 a m o Z e3)
    (h5 : JN s 1 0 (trPhi s) (trTail) e4)
    (c1 : (trReg m) = 1)
    (c2 : (trSum u f h) = 1)
    (c3 : (trSum g u h) = 1)
    (c4 : (0 : ℝ) < (cst j))
    (c5 : (0 : ℝ) < (cst k))
    (c6 : (0 : ℝ) < (cst l))
    (he : ((max (((e4 ^ 2) * (e1 / (cst j))) / (2 : ℝ)) (Real.sqrt ((e2 / (cst k)) * (e3 / (cst l))))) * (trGram (add (add (scale j X) (scale k Y)) (scale l Z)) m 0)) ≤ (e ^ 2)) :
    JL s 0 y x f m o e := by
  obtain ⟨p, q⟩ := max_le_iff.1 (le_refl (max (e4 ^ 2 * (e1 / cst j) / 2) √(e2 / cst k * (e3 / cst l))))
  --> p : e4 ^ 2 * (e1 / cst j) / 2 ≤ max (e4 ^ 2 * (e1 / cst j) / 2) √(e2 / cst k * (e3 / cst l))
  --> q : √(e2 / cst k * (e3 / cst l)) ≤ max (e4 ^ 2 * (e1 / cst j) / 2) √(e2 / cst k * (e3 / cst l))
  generalize max (e4 ^ 2 * _ / 2) _ = c at p q he
  --> c : ℝ;  p : e4 ^ 2 * (e1 / cst j) / 2 ≤ c;  q : √(e2 / cst k * (e3 / cst l)) ≤ c
  --> he : c * trGram (Numerics.add (Numerics.add (scale j X) (scale k Y)) (scale l Z)) m 0 ≤ e ^ 2
  obtain ⟨c0, q⟩ := Real.sqrt_le_iff.1 q
  --> c0 : 0 ≤ c;  q : e2 / cst k * (e3 / cst l) ≤ c ^ 2
  have E {a b} (c : trSum a b h = 1) : (flat2 (objP s y x b m o))ᵀ = (flat2 (objP s y x a m o))ᵀ + (flat2 (fam s h * DD m o))ᵀ := by
    rw [← transpose_add, ← flat2_add, objP, objP, fam_sum c, Matrix.add_mul, ← sub_sub, sub_add_cancel]
  have F : (flat2 (objP (1 - s) 0 0 a m o))ᵀ = -(flat2 ((Rs s)ᵀ * (fam s h * DD m o)))ᵀ := by
    rw [objP, h3, fam_flip, Rs_tp, Matrix.mul_assoc]; ext; /-> i✝ : Ω × Ix;  j✝ : Ix  ⊢ (flat2 (pmul (leg (1 - s) 0 m) (leg (1 - s) 0 o) - (Rs s)ᵀ * (fam s h * DD m o)))ᵀ i✝ j✝ = (-…) i✝ j✝ -/ simp [flat2]
  refine (sn_tp ..).ge.trans <| gram_dom H h0 (dom_sn sn_zero.le le_rfl) c0 c1 (by omega) (by rw [zero_mul, add_zero]; exact he) fun v => ?_
  --> v : Ix → ℝ
  --> ⊢ l2 ((flat2 ((tail s)ᵀ * objP s y x f m o))ᵀ *ᵥ v) ^ 2 ≤ c * v ⬝ᵥ (D m * den2 (Numerics.add (Numerics.add (scale j X) (scale k Y)) (scale l Z)) * D m) *ᵥ v + 0 * l2 (0 *ᵥ v) ^ 2
  obtain ⟨-, x1, h1⟩ := Maj.smul h1 c4 le_rfl v
  --> x1 : 0 ≤ qf m (scale j X) v
  --> h1 : 2 * l2 ((flat2 (objP s y x g m o))ᵀ *ᵥ v) ^ 2 ≤ e1 / cst j * qf m (scale j X) v
  obtain ⟨-, x2, h2⟩ := Maj.smul h2 c5 le_rfl v
  --> x2 : 0 ≤ qf m (scale k Y) v
  --> h2 : 2 * l2 ((flat2 (objP s y x u m o))ᵀ *ᵥ v) ^ 2 ≤ e2 / cst k * qf m (scale k Y) v
  obtain ⟨-, x4, h4⟩ := Maj.smul h4 c6 le_rfl v
  --> x4 : 0 ≤ qf m (scale l Z) v
  --> h4 : 2 * l2 ((flat2 (objP (1 - s) 0 0 a m o))ᵀ *ᵥ v) ^ 2 ≤ e3 / cst l * qf m (scale l Z) v
  rw [F, neg_mulVec, l2_neg, flat2_mul, ← mulVec_mulVec] at h4; rw [E c3, add_mulVec] at h2
  --> h2 : 2 * l2 ((flat2 (objP s y x g m o))ᵀ *ᵥ v + (flat2 (fam s h * DD m o))ᵀ *ᵥ v) ^ 2 ≤ e2 / cst k * qf m (scale k Y) v
  --> h4 : 2 * l2 (kroneckerMap (fun x1 x2 => x1 * x2) (Rs s)ᵀ 1 *ᵥ (flat2 (fam s h * DD m o))ᵀ *ᵥ v) ^ 2 ≤ e3 / cst l * qf m (scale l Z) v
  have := cross_le h2 h4 (mul_nonneg c0 x2) (mul_nonneg c0 x4) (by linarith only [mul_le_mul_of_nonneg_right q (mul_nonneg x2 x4)])
  --> this : 2 * (2 * l2 ((flat2 (objP s y x g m o))ᵀ *ᵥ v + (flat2 (fam s h * DD m o))ᵀ *ᵥ v) * l2 (kroneckerMap (fun x1 x2 => x1 * x2) (Rs s)ᵀ 1 *ᵥ (flat2 (fam s h * DD m o))ᵀ *ᵥ v)) ≤ c * qf m (scale k Y) v + c * qf m (scale l Z) v
  grw [← qf, qf_add, qf_add, flat2_mul, E c2, E c3, ← mulVec_mulVec, add_mulVec, add_mulVec, leak_le (leg_tail H ▸ h5.le)]
  --> ⊢ e4 ^ 2 * l2 ((flat2 (objP s y x g m o))ᵀ *ᵥ v) ^ 2 + 4 * (l2 ((flat2 (objP s y x g m o))ᵀ *ᵥ v + (flat2 (fam s h * DD m o))ᵀ *ᵥ v) * l2 (kroneckerMap (fun x1 x2 => x1 * x2) (Rs s)ᵀ 1 *ᵥ (flat2 (fam s h * DD m o))ᵀ *ᵥ v)) ≤ c * (qf m (scale j X) v + qf m (scale k Y) v + qf m (scale l Z) v) + 0 * l2 (0 *ᵥ v) ^ 2
  linarith only [this, mul_le_mul_of_nonneg_right p x1, mul_le_mul_of_nonneg_left h1 (sq_nonneg e4)]

end Kag.Trunc

end

section -- Trunc.Glue


/-! Generated by gen/trrules.py. -/
namespace Kag.Trunc
open Numerics

def Holds (i : ℕ) : Prop := match trKind i with
  | 0 => JI (trFld i 0) (trFld i 1) (trFld i 2) (trFld i 3) (trFld i 4)
  | 1 => JE (trFld i 0) (trFld i 1) (trFld i 2) (trFld i 3) (trFld i 4) (trFld i 5)
  | 2 => JG (trFld i 0) (trFld i 1) (trFld i 2) (trFld i 3) (trFld i 4) (trFld i 5) (trFld i 6)
  | 3 => JA (trFld i 0) (trFld i 1) (trFld i 2)
  | 4 => JB (trFld i 0) (trFld i 1) (trFld i 2) (trFld i 3)
  | 5 => JC (trFld i 0) (trFld i 1) (trFld i 2) (trVal i)
  | 6 => JN (trFld i 0) (trFld i 1) (trFld i 2) (trFld i 3) (trFld i 4) (trVal i)
  | 7 => JS (trFld i 0) (trFld i 1) (trFld i 2) (trVal i)
  | 8 => JQ (trFld i 0) (trFld i 1) (trFld i 2) (trFld i 3) (trVal i)
  | 9 => JP (trFld i 0) (trFld i 1) (trFld i 2) (trFld i 3) (trFld i 4) (trFld i 5) (trFld i 6) (trVal i)
  | 10 => JT (trFld i 0) (trFld i 1) (trFld i 2) (trFld i 3) (trFld i 4) (trFld i 5) (trFld i 6) (trFld i 7) (trFld i 8) (trVal i)
  | 11 => JV (trFld i 0) (trFld i 1) (trVal i)
  | 12 => JO (trFld i 0) (trFld i 1) (trFld i 2) (trVal i)
  | 13 => JW (trFld i 0) (trFld i 1) (trFld i 2) (trFld i 3) (trVal i)
  | 14 => JR (trFld i 0) (trFld i 1) (trFld i 2) (trFld i 3) (trVal i)
  | 15 => JZ (trFld i 0) (trFld i 1) (trVal i)
  | 16 => JY (trFld i 0) (trFld i 1) (trFld i 2) (trFld i 3) (trFld i 4) (trFld i 5) (trVal i)
  | 17 => JU (trFld i 0) (trFld i 1) (trFld i 2) (trVal i)
  | 18 => JM (trFld i 0) (trFld i 1) (trFld i 2) (trFld i 3) (trFld i 4) (trFld i 5)
  | 19 => JL (trFld i 0) (trFld i 1) (trFld i 2) (trFld i 3) (trFld i 4) (trFld i 5) (trFld i 6) (trVal i)
  | 20 => JD (trFld i 0) (trFld i 1) (trFld i 2) (trVal i)
  | 21 => JH (trFld i 0) (trFld i 1) (trFld i 2) (trFld i 3) (trFld i 4) (trFld i 5) (trFld i 6) (trVal i)
  | _ => True
theorem isI {i j s w f g X : ℕ} (H : trIsI i j s w f g X = 1) : i < j ∧ (Holds i ↔ JI s w f g X) := by
  rw [trIsI, ite_one] at H; obtain ⟨H, H', rfl, rfl, rfl, rfl, rfl⟩ := H; /-> H : i < j;  H' : trKind i = 0  ⊢ i < j ∧ (Holds i ↔ JI (trFld i 0) (trFld i 1) (trFld i 2) (trFld i 3) (trFld i 4)) -/ exact ⟨H, by rw [Holds, H']; rfl⟩
theorem isE {i j s a b c d X : ℕ} (H : trIsE i j s a b c d X = 1) : i < j ∧ (Holds i ↔ JE s a b c d X) := by
  rw [trIsE, ite_one] at H; obtain ⟨H, H', rfl, rfl, rfl, rfl, rfl, rfl⟩ := H; /-> H : i < j;  H' : trKind i = 1  ⊢ i < j ∧ (Holds i ↔ JE (trFld i 0) (trFld i 1) (trFld i 2) (trFld i 3) (trFld i 4) (trFld i 5)) -/ exact ⟨H, by rw [Holds, H']; rfl⟩
theorem isG {i j s y x g h n X : ℕ} (H : trIsG i j s y x g h n X = 1) : i < j ∧ (Holds i ↔ JG s y x g h n X) := by
  rw [trIsG, ite_one] at H; obtain ⟨H, H', rfl, rfl, rfl, rfl, rfl, rfl, rfl⟩ := H; /-> H : i < j;  H' : trKind i = 2  ⊢ i < j ∧ (Holds i ↔ JG (trFld i 0) (trFld i 1) (trFld i 2) (trFld i 3) (trFld i 4) (trFld i 5) (trFld i 6)) -/ exact ⟨H, by rw [Holds, H']; rfl⟩
theorem isA {i j s f g : ℕ} (H : trIsA i j s f g = 1) : i < j ∧ (Holds i ↔ JA s f g) := by
  rw [trIsA, ite_one] at H; obtain ⟨H, H', rfl, rfl, rfl⟩ := H; /-> H : i < j;  H' : trKind i = 3  ⊢ i < j ∧ (Holds i ↔ JA (trFld i 0) (trFld i 1) (trFld i 2)) -/ exact ⟨H, by rw [Holds, H']; rfl⟩
theorem isB {i j s f u g : ℕ} (H : trIsB i j s f u g = 1) : i < j ∧ (Holds i ↔ JB s f u g) := by
  rw [trIsB, ite_one] at H; obtain ⟨H, H', rfl, rfl, rfl, rfl⟩ := H; /-> H : i < j;  H' : trKind i = 4  ⊢ i < j ∧ (Holds i ↔ JB (trFld i 0) (trFld i 1) (trFld i 2) (trFld i 3)) -/ exact ⟨H, by rw [Holds, H']; rfl⟩
theorem isC {i j m n o : ℕ} (H : trIsC i j m n o = 1) : i < j ∧ (Holds i ↔ JC m n o (trVal i)) := by
  rw [trIsC, ite_one] at H; obtain ⟨H, H', rfl, rfl, rfl⟩ := H; /-> H : i < j;  H' : trKind i = 5  ⊢ i < j ∧ (Holds i ↔ JC (trFld i 0) (trFld i 1) (trFld i 2) (trVal i)) -/ exact ⟨H, by rw [Holds, H']; rfl⟩
theorem isN {i j s w t y m : ℕ} (H : trIsN i j s w t y m = 1) : i < j ∧ (Holds i ↔ JN s w t y m (trVal i)) := by
  rw [trIsN, ite_one] at H; obtain ⟨H, H', rfl, rfl, rfl, rfl, rfl⟩ := H; /-> H : i < j;  H' : trKind i = 6  ⊢ i < j ∧ (Holds i ↔ JN (trFld i 0) (trFld i 1) (trFld i 2) (trFld i 3) (trFld i 4) (trVal i)) -/ exact ⟨H, by rw [Holds, H']; rfl⟩
theorem isS {i j s y m : ℕ} (H : trIsS i j s y m = 1) : i < j ∧ (Holds i ↔ JS s y m (trVal i)) := by
  rw [trIsS, ite_one] at H; obtain ⟨H, H', rfl, rfl, rfl⟩ := H; /-> H : i < j;  H' : trKind i = 7  ⊢ i < j ∧ (Holds i ↔ JS (trFld i 0) (trFld i 1) (trFld i 2) (trVal i)) -/ exact ⟨H, by rw [Holds, H']; rfl⟩
theorem isQ {i j s y m g : ℕ} (H : trIsQ i j s y m g = 1) : i < j ∧ (Holds i ↔ JQ s y m g (trVal i)) := by
  rw [trIsQ, ite_one] at H; obtain ⟨H, H', rfl, rfl, rfl, rfl⟩ := H; /-> H : i < j;  H' : trKind i = 8  ⊢ i < j ∧ (Holds i ↔ JQ (trFld i 0) (trFld i 1) (trFld i 2) (trFld i 3) (trVal i)) -/ exact ⟨H, by rw [Holds, H']; rfl⟩
theorem isP {i j s t y x g m n : ℕ} (H : trIsP i j s t y x g m n = 1) : i < j ∧ (Holds i ↔ JP s t y x g m n (trVal i)) := by
  rw [trIsP, ite_one] at H; obtain ⟨H, H', rfl, rfl, rfl, rfl, rfl, rfl, rfl⟩ := H; /-> H : i < j;  H' : trKind i = 9  ⊢ i < j ∧ (Holds i ↔ JP (trFld i 0) (trFld i 1) (trFld i 2) (trFld i 3) (trFld i 4) (trFld i 5) (trFld i 6) (trVal i)) -/ exact ⟨H, by rw [Holds, H']; rfl⟩
theorem isT {i j s t y z x m n o X : ℕ} (H : trIsT i j s t y z x m n o X = 1) : i < j ∧ (Holds i ↔ JT s t y z x m n o X (trVal i)) := by
  rw [trIsT, ite_one] at H; obtain ⟨H, H', rfl, rfl, rfl, rfl, rfl, rfl, rfl, rfl, rfl⟩ := H; /-> H : i < j;  H' : trKind i = 10  ⊢ i < j ∧ (Holds i ↔ JT (trFld i 0) (trFld i 1) (trFld i 2) (trFld i 3) (trFld i 4) (trFld i 5) (trFld i 6) (trFld i 7) (trFld i 8) (trVal i)) -/ exact ⟨H, by rw [Holds, H']; rfl⟩
theorem isV {i j s u : ℕ} (H : trIsV i j s u = 1) : i < j ∧ (Holds i ↔ JV s u (trVal i)) := by
  rw [trIsV, ite_one] at H; obtain ⟨H, H', rfl, rfl⟩ := H; /-> H : i < j;  H' : trKind i = 11  ⊢ i < j ∧ (Holds i ↔ JV (trFld i 0) (trFld i 1) (trVal i)) -/ exact ⟨H, by rw [Holds, H']; rfl⟩
theorem isO {i j s t u : ℕ} (H : trIsO i j s t u = 1) : i < j ∧ (Holds i ↔ JO s t u (trVal i)) := by
  rw [trIsO, ite_one] at H; obtain ⟨H, H', rfl, rfl, rfl⟩ := H; /-> H : i < j;  H' : trKind i = 12  ⊢ i < j ∧ (Holds i ↔ JO (trFld i 0) (trFld i 1) (trFld i 2) (trVal i)) -/ exact ⟨H, by rw [Holds, H']; rfl⟩
theorem isW {i j s t f g : ℕ} (H : trIsW i j s t f g = 1) : i < j ∧ (Holds i ↔ JW s t f g (trVal i)) := by
  rw [trIsW, ite_one] at H; obtain ⟨H, H', rfl, rfl, rfl, rfl⟩ := H; /-> H : i < j;  H' : trKind i = 13  ⊢ i < j ∧ (Holds i ↔ JW (trFld i 0) (trFld i 1) (trFld i 2) (trFld i 3) (trVal i)) -/ exact ⟨H, by rw [Holds, H']; rfl⟩
theorem isR {i j s t u v : ℕ} (H : trIsR i j s t u v = 1) : i < j ∧ (Holds i ↔ JR s t u v (trVal i)) := by
  rw [trIsR, ite_one] at H; obtain ⟨H, H', rfl, rfl, rfl, rfl⟩ := H; /-> H : i < j;  H' : trKind i = 14  ⊢ i < j ∧ (Holds i ↔ JR (trFld i 0) (trFld i 1) (trFld i 2) (trFld i 3) (trVal i)) -/ exact ⟨H, by rw [Holds, H']; rfl⟩
theorem isZ {i j s m : ℕ} (H : trIsZ i j s m = 1) : i < j ∧ (Holds i ↔ JZ s m (trVal i)) := by
  rw [trIsZ, ite_one] at H; obtain ⟨H, H', rfl, rfl⟩ := H; /-> H : i < j;  H' : trKind i = 15  ⊢ i < j ∧ (Holds i ↔ JZ (trFld i 0) (trFld i 1) (trVal i)) -/ exact ⟨H, by rw [Holds, H']; rfl⟩
theorem isY {i j s k g m o t : ℕ} (H : trIsY i j s k g m o t = 1) : i < j ∧ (Holds i ↔ JY s k g m o t (trVal i)) := by
  rw [trIsY, ite_one] at H; obtain ⟨H, H', rfl, rfl, rfl, rfl, rfl, rfl⟩ := H; /-> H : i < j;  H' : trKind i = 16  ⊢ i < j ∧ (Holds i ↔ JY (trFld i 0) (trFld i 1) (trFld i 2) (trFld i 3) (trFld i 4) (trFld i 5) (trVal i)) -/ exact ⟨H, by rw [Holds, H']; rfl⟩
theorem isU {i j s f g : ℕ} (H : trIsU i j s f g = 1) : i < j ∧ (Holds i ↔ JU s f g (trVal i)) := by
  rw [trIsU, ite_one] at H; obtain ⟨H, H', rfl, rfl, rfl⟩ := H; /-> H : i < j;  H' : trKind i = 17  ⊢ i < j ∧ (Holds i ↔ JU (trFld i 0) (trFld i 1) (trFld i 2) (trVal i)) -/ exact ⟨H, by rw [Holds, H']; rfl⟩
theorem isM {i j s a b c d X : ℕ} (H : trIsM i j s a b c d X = 1) : i < j ∧ (Holds i ↔ JM s a b c d X) := by
  rw [trIsM, ite_one] at H; obtain ⟨H, H', rfl, rfl, rfl, rfl, rfl, rfl⟩ := H; /-> H : i < j;  H' : trKind i = 18  ⊢ i < j ∧ (Holds i ↔ JM (trFld i 0) (trFld i 1) (trFld i 2) (trFld i 3) (trFld i 4) (trFld i 5)) -/ exact ⟨H, by rw [Holds, H']; rfl⟩
theorem isL {i j s t y x g m o : ℕ} (H : trIsL i j s t y x g m o = 1) : i < j ∧ (Holds i ↔ JL s t y x g m o (trVal i)) := by
  rw [trIsL, ite_one] at H; obtain ⟨H, H', rfl, rfl, rfl, rfl, rfl, rfl, rfl⟩ := H; /-> H : i < j;  H' : trKind i = 19  ⊢ i < j ∧ (Holds i ↔ JL (trFld i 0) (trFld i 1) (trFld i 2) (trFld i 3) (trFld i 4) (trFld i 5) (trFld i 6) (trVal i)) -/ exact ⟨H, by rw [Holds, H']; rfl⟩
theorem isD {i j s y m : ℕ} (H : trIsD i j s y m = 1) : i < j ∧ (Holds i ↔ JD s y m (trVal i)) := by
  rw [trIsD, ite_one] at H; obtain ⟨H, H', rfl, rfl, rfl⟩ := H; /-> H : i < j;  H' : trKind i = 20  ⊢ i < j ∧ (Holds i ↔ JD (trFld i 0) (trFld i 1) (trFld i 2) (trVal i)) -/ exact ⟨H, by rw [Holds, H']; rfl⟩
theorem isH {i j s y x g m n X : ℕ} (H : trIsH i j s y x g m n X = 1) : i < j ∧ (Holds i ↔ JH s y x g m n X (trVal i)) := by
  rw [trIsH, ite_one] at H; obtain ⟨H, H', rfl, rfl, rfl, rfl, rfl, rfl, rfl⟩ := H; /-> H : i < j;  H' : trKind i = 21  ⊢ i < j ∧ (Holds i ↔ JH (trFld i 0) (trFld i 1) (trFld i 2) (trFld i 3) (trFld i 4) (trFld i 5) (trFld i 6) (trVal i)) -/ exact ⟨H, by rw [Holds, H']; rfl⟩

theorem prem {i j : ℕ} {P : Prop} (ih : ∀ j < i, Holds j) (h : j < i ∧ (Holds j ↔ P)) : P := h.2.1 (ih j h.1)
def Upto (n : ℕ) : Prop := ∀ i < trSteps, (∀ j < i, Holds j) → trRuleData i < n → Holds i
theorem step {n : ℕ} {P : ℕ → Prop} (F : ∀ i < trSteps, trRuleData i ≠ n ∨ P i) (h : ∀ i, (∀ j < i, Holds j) → P i → Holds i) (u : Upto n) : Upto (n + 1) :=
  fun i hi ih e => (F i hi).elim (fun _ => u i hi ih (by omega)) (h i ih)
theorem upto (H : Ctx) (F : Facts.Trunc) : Upto 86 := (((((((((((((((((((((((((((((((((((((((((((((((((((((((((((((((((((((((((((((((((((((((fun _ _ _ h => absurd h (Nat.not_lt_zero _))
    |> step F.iZero fun i ih h => (isI h).2.2 <| r_iZero H)
    |> step F.iTp fun i ih h => (isI h.1).2.2 <| r_iTp H (prem ih (isI h.2)))
    |> step F.iLin fun i ih h => (isI h.1).2.2 <| r_iLin H (prem ih (isI h.2.1)) (prem ih (isI h.2.2.1)) h.2.2.2)
    |> step F.iGram fun i ih h => (isI h.1).2.2 <| r_iGram H h.2.1 h.2.2.1 h.2.2.2)
    |> step F.iK fun i ih h => (isI h.1).2.2 <| r_iK H h.2.1 h.2.2.1 h.2.2.2)
    |> step F.iG fun i ih h => (isI h.1).2.2 <| r_iG H h.2.1 h.2.2.1 h.2.2.2)
    |> step F.eZero fun i ih h => (isE h.1).2.2 <| r_eZero H h.2)
    |> step F.ePerm fun i ih h => (isE h.1).2.2 <| r_ePerm H (prem ih (isE h.2.1)) h.2.2)
    |> step F.eLin fun i ih h => (isE h.1).2.2 <| r_eLin H (prem ih (isE h.2.1)) (prem ih (isE h.2.2.1)) h.2.2.2)
    |> step F.eTri fun i ih h => (isE h.1).2.2 <| r_eTri H h.2.1 h.2.2.1 h.2.2.2)
    |> step F.mZero fun i ih h => (isM h.1).2.2 <| r_mZero H h.2)
    |> step F.mTp fun i ih h => (isM h.1).2.2 <| r_mTp H (prem ih (isM h.2)))
    |> step F.mFlip fun i ih h => (isM h.1).2.2 <| r_mFlip H (prem ih (isM h.2)))
    |> step F.mAdd0 fun i ih h => (isM h.1).2.2 <| r_mAdd0 H (prem ih (isM h.2.1)) (prem ih (isM h.2.2.1)) h.2.2.2)
    |> step F.mAdd2 fun i ih h => (isM h.1).2.2 <| r_mAdd2 H (prem ih (isM h.2.1)) (prem ih (isM h.2.2.1)) h.2.2.2)
    |> step F.mQuad fun i ih h => (isM h.1).2.2 <| r_mQuad H h.2.1 h.2.2.1 h.2.2.2.1 h.2.2.2.2.1 h.2.2.2.2.2.1 h.2.2.2.2.2.2)
    |> step F.gZero fun i ih h => (isG h).2.2 <| r_gZero H)
    |> step F.gLin fun i ih h => (isG h.1).2.2 <| r_gLin H (prem ih (isG h.2.1)) (prem ih (isI h.2.2.1)) (prem ih (isE h.2.2.2.1)) h.2.2.2.2)
    |> step F.aDef fun i ih h => (isA h.1).2.2 <| r_aDef H (prem ih (isI h.2.1)) h.2.2.1 h.2.2.2)
    |> step F.bDef fun i ih h => (isB h.1).2.2 <| r_bDef H (prem ih (isI h.2.1)) h.2.2)
    |> step F.cSpan fun i ih h => (isC h.1).2.2 <| r_cSpan H (trVal_nonneg i) h.2.1 h.2.2)
    |> step F.cAll fun i ih h => (isC h.1).2.2 <| r_cAll H (trVal_nonneg i) h.2)
    |> step F.nGram fun i ih h => (isN h.1).2.2 <| r_nGram H (trVal_nonneg i) (prem ih (isI h.2.1)) h.2.2.1 h.2.2.2.1 h.2.2.2.2)
    |> step F.nAdd0 fun i ih h => (isN h.1).2.2 <| r_nAdd0 H (trVal_nonneg i) (prem ih (isN h.2.1)) (prem ih (isN h.2.2.1)) h.2.2.2.1 h.2.2.2.2)
    |> step F.nNeg fun i ih h => (isN h.1).2.2 <| r_nNeg H (trVal_nonneg i) (prem ih (isN h.2.1)) h.2.2.1 h.2.2.2)
    |> step F.nK fun i ih h => (isN h.1).2.2 <| r_nK H (trVal_nonneg i) (prem ih (isN h.2.1)) h.2.2.1 h.2.2.2.1 h.2.2.2.2)
    |> step F.nCover0 fun i ih h => (isN h.1).2.2 <| r_nCover0 H (trVal_nonneg i) (prem ih (isN h.2.1)) (prem ih (isN h.2.2.1)) (prem ih (isC h.2.2.2.1)) h.2.2.2.2)
    |> step F.nInterp fun i ih h => (isN h.1).2.2 <| r_nInterp H (trVal_nonneg i) (prem ih (isN h.2.1)) (prem ih (isN h.2.2.1)) h.2.2.2.1 h.2.2.2.2)
    |> step F.nTail fun i ih h => (isN h.1).2.2 <| r_nTail H (trVal_nonneg i) (prem ih (isR h.2.1)) h.2.2.1 h.2.2.2)
    |> step F.sK fun i ih h => (isS h.1).2.2 <| r_sK H (trVal_nonneg i) (prem ih (isN h.2.1)) h.2.2.1 h.2.2.2.1 h.2.2.2.2.1 h.2.2.2.2.2)
    |> step F.sCover0 fun i ih h => (isS h.1).2.2 <| r_sCover0 H (trVal_nonneg i) (prem ih (isS h.2.1)) (prem ih (isS h.2.2.1)) (prem ih (isC h.2.2.2.1)) h.2.2.2.2)
    |> step F.sAdd0 fun i ih h => (isS h.1).2.2 <| r_sAdd0 H (trVal_nonneg i) (prem ih (isS h.2.1)) (prem ih (isS h.2.2.1)) h.2.2.2.1 h.2.2.2.2)
    |> step F.qFour fun i ih h => (isQ h.1).2.2 <| r_qFour H (trVal_nonneg i) (prem ih (isM h.2.1)) (prem ih (isE h.2.2.1)) (prem ih (isI h.2.2.2.1)) h.2.2.2.2.1 h.2.2.2.2.2.1 h.2.2.2.2.2.2)
    |> step F.qTwo fun i ih h => (isQ h.1).2.2 <| r_qTwo H (trVal_nonneg i) (prem ih (isQ h.2.1)) (prem ih (isM h.2.2.1)) (prem ih (isE h.2.2.2.1)) (prem ih (isI h.2.2.2.2.1)) h.2.2.2.2.2.1 h.2.2.2.2.2.2.1 h.2.2.2.2.2.2.2.1 h.2.2.2.2.2.2.2.2.1 h.2.2.2.2.2.2.2.2.2)
    |> step F.qOfP fun i ih h => (isQ h.1).2.2 <| r_qOfP H (trVal_nonneg i) (prem ih (isP h.2.1)) h.2.2)
    |> step F.qSplit fun i ih h => (isQ h.1).2.2 <| r_qSplit H (trVal_nonneg i) (prem ih (isQ h.2.1)) (prem ih (isQ h.2.2.1)) h.2.2.2.1 h.2.2.2.2.1 h.2.2.2.2.2)
    |> step F.qEdit fun i ih h => (isQ h.1).2.2 <| r_qEdit H (trVal_nonneg i) (prem ih (isQ h.2.1)) (prem ih (isN h.2.2.1)) h.2.2.2.1 h.2.2.2.2)
    |> step F.qAdd fun i ih h => (isQ h.1).2.2 <| r_qAdd H (trVal_nonneg i) (prem ih (isQ h.2.1)) (prem ih (isP h.2.2.1)) (prem ih (isQ h.2.2.2.1)) h.2.2.2.2.1 h.2.2.2.2.2)
    |> step F.pZero fun i ih h => (isP h.1).2.2 <| r_pZero H (trVal_nonneg i) h.2.1 h.2.2)
    |> step F.pGram fun i ih h => (isP h.1).2.2 <| r_pGram H (trVal_nonneg i) (prem ih (isQ h.2.1)) (prem ih (isN h.2.2.1)) (prem ih (isE h.2.2.2.1)) (prem ih (isG h.2.2.2.2.1)) h.2.2.2.2.2.1 h.2.2.2.2.2.2.1 h.2.2.2.2.2.2.2.1 h.2.2.2.2.2.2.2.2)
    |> step F.pCross fun i ih h => (isP h.1).2.2 <| r_pCross H (trVal_nonneg i) (prem ih (isQ h.2.1)) (prem ih (isQ h.2.2.1)) (prem ih (isE h.2.2.2.1)) (prem ih (isE h.2.2.2.2.1)) (prem ih (isI h.2.2.2.2.2.1)) (prem ih (isG h.2.2.2.2.2.2.1)) h.2.2.2.2.2.2.2.1 h.2.2.2.2.2.2.2.2.1 h.2.2.2.2.2.2.2.2.2)
    |> step F.pSup fun i ih h => (isP h.1).2.2 <| r_pSup H (trVal_nonneg i) (prem ih (isS h.2.1)) (prem ih (isN h.2.2.1)) h.2.2.2)
    |> step F.pBon fun i ih h => (isP h.1).2.2 <| r_pBon H (trVal_nonneg i) (prem ih (isN h.2.1)) (prem ih (isN h.2.2.1)) h.2.2.2.1 h.2.2.2.2.1 h.2.2.2.2.2.1 h.2.2.2.2.2.2)
    |> step F.pSwap fun i ih h => (isP h.1).2.2 <| r_pSwap H (trVal_nonneg i) (prem ih (isP h.2.1)) h.2.2.1 h.2.2.2)
    |> step F.pAdd0 fun i ih h => (isP h.1).2.2 <| r_pAdd0 H (trVal_nonneg i) (prem ih (isP h.2.1)) (prem ih (isP h.2.2.1)) h.2.2.2.1 h.2.2.2.2.1 h.2.2.2.2.2)
    |> step F.pAdd1 fun i ih h => (isP h.1).2.2 <| r_pAdd1 H (trVal_nonneg i) (prem ih (isP h.2.1)) (prem ih (isP h.2.2.1)) h.2.2.2.1 h.2.2.2.2.1 h.2.2.2.2.2)
    |> step F.pCover0 fun i ih h => (isP h.1).2.2 <| r_pCover0 H (trVal_nonneg i) (prem ih (isP h.2.1)) (prem ih (isP h.2.2.1)) (prem ih (isC h.2.2.2.1)) h.2.2.2.2)
    |> step F.pCover1 fun i ih h => (isP h.1).2.2 <| r_pCover1 H (trVal_nonneg i) (prem ih (isP h.2.1)) (prem ih (isP h.2.2.1)) (prem ih (isC h.2.2.2.1)) h.2.2.2.2)
    |> step F.pInterp fun i ih h => (isP h.1).2.2 <| r_pInterp H (trVal_nonneg i) (prem ih (isP h.2.1)) (prem ih (isP h.2.2.1)) h.2.2.2.1 h.2.2.2.2)
    |> step F.tExact fun i ih h => (isT h.1).2.2 <| r_tExact H (trVal_nonneg i) (prem ih (isE h.2.1)) h.2.2.1 h.2.2.2)
    |> step F.tNrm fun i ih h => (isT h.1).2.2 <| r_tNrm H (trVal_nonneg i) h.2.1 h.2.2)
    |> step F.tHolder fun i ih h => (isT h.1).2.2 <| r_tHolder H (trVal_nonneg i) (prem ih (isN h.2.1)) (prem ih (isN h.2.2.1)) (prem ih (isS h.2.2.2.1)) h.2.2.2.2.1 h.2.2.2.2.2)
    |> step F.tProd fun i ih h => (isT h.1).2.2 <| r_tProd H (trVal_nonneg i) (prem ih (isP h.2.1)) (prem ih (isN h.2.2.1)) (prem ih (isI h.2.2.2.1)) h.2.2.2.2.1 h.2.2.2.2.2.1 h.2.2.2.2.2.2.1 h.2.2.2.2.2.2.2)
    |> step F.yTwo fun i ih h => (isY h.1).2.2 <| r_yTwo H (trVal_nonneg i) (prem ih (isA h.2.1)) (prem ih (isP h.2.2.1)) h.2.2.2)
    |> step F.lProd fun i ih h => (isL h.1).2.2 <| r_lProd H (trVal_nonneg i) (prem ih (isP h.2.1)) (prem ih (isN h.2.2.1)) h.2.2.2.1 h.2.2.2.2.1 h.2.2.2.2.2)
    |> step F.lMove fun i ih h => (isL h.1).2.2 <| r_lMove H (trVal_nonneg i) (prem ih (isL h.2.1)) (prem ih (isP h.2.2.1)) (prem ih (isY h.2.2.2.1)) h.2.2.2.2.1 h.2.2.2.2.2.1 h.2.2.2.2.2.2.1 h.2.2.2.2.2.2.2)
    |> step F.tLeak fun i ih h => (isT h.1).2.2 <| r_tLeak H (trVal_nonneg i) (prem ih (isL h.2.1)) h.2.2)
    |> step F.tSwap fun i ih h => (isT h.1).2.2 <| r_tSwap H (trVal_nonneg i) (prem ih (isT h.2.1)) h.2.2)
    |> step F.tTurn fun i ih h => (isT h.1).2.2 <| r_tTurn H (trVal_nonneg i) (prem ih (isT h.2.1)) h.2.2.1 h.2.2.2)
    |> step F.tAdd0 fun i ih h => (isT h.1).2.2 <| r_tAdd0 H (trVal_nonneg i) (prem ih (isT h.2.1)) (prem ih (isT h.2.2.1)) h.2.2.2.1 h.2.2.2.2)
    |> step F.tAdd1 fun i ih h => (isT h.1).2.2 <| r_tAdd1 H (trVal_nonneg i) (prem ih (isT h.2.1)) (prem ih (isT h.2.2.1)) h.2.2.2.1 h.2.2.2.2)
    |> step F.tAdd2 fun i ih h => (isT h.1).2.2 <| r_tAdd2 H (trVal_nonneg i) (prem ih (isT h.2.1)) (prem ih (isT h.2.2.1)) h.2.2.2.1 h.2.2.2.2)
    |> step F.tEdit fun i ih h => (isT h.1).2.2 <| r_tEdit H (trVal_nonneg i) (prem ih (isT h.2.1)) (prem ih (isT h.2.2.1)) h.2.2.2.1 h.2.2.2.2)
    |> step F.tCover0 fun i ih h => (isT h.1).2.2 <| r_tCover0 H (trVal_nonneg i) (prem ih (isT h.2.1)) (prem ih (isT h.2.2.1)) (prem ih (isC h.2.2.2.1)) h.2.2.2.2)
    |> step F.tCover1 fun i ih h => (isT h.1).2.2 <| r_tCover1 H (trVal_nonneg i) (prem ih (isT h.2.1)) (prem ih (isT h.2.2.1)) (prem ih (isC h.2.2.2.1)) h.2.2.2.2)
    |> step F.tCover2 fun i ih h => (isT h.1).2.2 <| r_tCover2 H (trVal_nonneg i) (prem ih (isT h.2.1)) (prem ih (isT h.2.2.1)) (prem ih (isC h.2.2.2.1)) h.2.2.2.2)
    |> step F.tInterp fun i ih h => (isT h.1).2.2 <| r_tInterp H (trVal_nonneg i) (prem ih (isT h.2.1)) (prem ih (isT h.2.2.1)) h.2.2.2.1 h.2.2.2.2)
    |> step F.tRank fun i ih h => (isT h.1).2.2 <| r_tRank H (trVal_nonneg i) (prem ih (isT h.2.1)) h.2.2.1 h.2.2.2)
    |> step F.vGram fun i ih h => (isV h.1).2.2 <| r_vGram H (trVal_nonneg i) (prem ih (isI h.2.1)) h.2.2.1 h.2.2.2.1 h.2.2.2.2)
    |> step F.oTwo fun i ih h => (isO h.1).2.2 <| r_oTwo H (trVal_nonneg i) (prem ih (isI h.2.1)) (prem ih (isI h.2.2.1)) h.2.2.2.1 h.2.2.2.2)
    |> step F.oSix fun i ih h => (isO h.1).2.2 <| r_oSix H (trVal_nonneg i) (prem ih (isI h.2.1)) (prem ih (isI h.2.2.1)) (prem ih (isV h.2.2.2.1)) (prem ih (isB h.2.2.2.2.1)) (prem ih (isI h.2.2.2.2.2.1)) (prem ih (isI h.2.2.2.2.2.2.1)) h.2.2.2.2.2.2.2.1 h.2.2.2.2.2.2.2.2.1 h.2.2.2.2.2.2.2.2.2)
    |> step F.wTrace fun i ih h => (isW h.1).2.2 <| r_wTrace H (trVal_nonneg i) (prem ih (isI h.2.1)) (prem ih (isI h.2.2.1)) h.2.2.2.1 h.2.2.2.2)
    |> step F.rCore fun i ih h => (isR h.1).2.2 <| r_rCore H (trVal_nonneg i) (prem ih (isO h.2.1)) (prem ih (isV h.2.2.1)) (prem ih (isB h.2.2.2.1)) (prem ih (isB h.2.2.2.2.1)) (prem ih (isW h.2.2.2.2.2.1)) h.2.2.2.2.2.2)
    |> step F.rPeel fun i ih h => (isR h.1).2.2 <| r_rPeel H (trVal_nonneg i) (prem ih (isR h.2.1)) (prem ih (isV h.2.2.1)) (prem ih (isA h.2.2.2.1)) (prem ih (isB h.2.2.2.2.1)) (prem ih (isN h.2.2.2.2.2.1)) h.2.2.2.2.2.2)
    |> step F.rTp fun i ih h => (isR h.1).2.2 <| r_rTp H (trVal_nonneg i) (prem ih (isR h.2.1)) h.2.2)
    |> step F.uRing fun i ih h => (isU h.1).2.2 <| r_uRing H (trVal_nonneg i) (prem ih (isI h.2.1)) (prem ih (isI h.2.2.1)) h.2.2.2.1 h.2.2.2.2.1 h.2.2.2.2.2)
    |> step F.dRing fun i ih h => (isD h.1).2.2 <| r_dRing H (trVal_nonneg i) (prem ih (isI h.2.1)) (prem ih (isI h.2.2.1)) h.2.2.2.1 h.2.2.2.2.1 h.2.2.2.2.2.1 h.2.2.2.2.2.2)
    |> step F.dTail fun i ih h => (isD h.1).2.2 <| r_dTail H (trVal_nonneg i) (prem ih (isZ h.2.1)) h.2.2)
    |> step F.tSchur fun i ih h => (isT h.1).2.2 <| r_tSchur H (trVal_nonneg i) (prem ih (isN h.2.1)) (prem ih (isD h.2.2.1)) (prem ih (isD h.2.2.2.1)) h.2.2.2.2)
    |> step F.zSup fun i ih h => (isZ h.1).2.2 <| r_zSup H (trVal_nonneg i) (prem ih (isU h.2.1)) h.2.2)
    |> step F.hGram fun i ih h => (isH h.1).2.2 <| r_hGram H (trVal_nonneg i) (prem ih (isQ h.2.1)) (prem ih (isI h.2.2.1)) (prem ih (isE h.2.2.2.1)) (prem ih (isG h.2.2.2.2.1)) h.2.2.2.2.2.1 h.2.2.2.2.2.2.1 h.2.2.2.2.2.2.2.1 h.2.2.2.2.2.2.2.2)
    |> step F.hSup fun i ih h => (isH h.1).2.2 <| r_hSup H (trVal_nonneg i) (prem ih (isS h.2.1)) (prem ih (isI h.2.2.1)) h.2.2.2.1 h.2.2.2.2.1 h.2.2.2.2.2)
    |> step F.hAdd0 fun i ih h => (isH h.1).2.2 <| r_hAdd0 H (trVal_nonneg i) (prem ih (isH h.2.1)) (prem ih (isH h.2.2.1)) h.2.2.2.1 h.2.2.2.2.1 h.2.2.2.2.2.1 h.2.2.2.2.2.2)
    |> step F.hAdd1 fun i ih h => (isH h.1).2.2 <| r_hAdd1 H (trVal_nonneg i) (prem ih (isH h.2.1)) (prem ih (isH h.2.2.1)) h.2.2.2.1 h.2.2.2.2.1 h.2.2.2.2.2.1 h.2.2.2.2.2.2)
    |> step F.pOfH fun i ih h => (isP h.1).2.2 <| r_pOfH H (trVal_nonneg i) (prem ih (isH h.2.1)) h.2.2.1 h.2.2.2.1 h.2.2.2.2)
    |> step F.lJoint fun i ih h => (isL h.1).2.2 <| r_lJoint H (trVal_nonneg i) (prem ih (isH h.2.1)) (prem ih (isH h.2.2.1)) (prem ih (isA h.2.2.2.1)) (prem ih (isH h.2.2.2.2.1)) (prem ih (isN h.2.2.2.2.2.1)) h.2.2.2.2.2.2.1 h.2.2.2.2.2.2.2.1 h.2.2.2.2.2.2.2.2.1 h.2.2.2.2.2.2.2.2.2.1 h.2.2.2.2.2.2.2.2.2.2.1 h.2.2.2.2.2.2.2.2.2.2.2.1 h.2.2.2.2.2.2.2.2.2.2.2.2)
theorem holds (H : Ctx) (F : Facts.Trunc) (i : ℕ) (hi : i < trSteps) : Holds i :=
  upto H F i hi (fun j hj => holds H F j (hj.trans hi)) (F.rule_lt i hi)

end Kag.Trunc

end

section -- Trunc.Api

/-! Owner: helper3. -/
namespace Kag.Trunc
open Matrix Numerics

theorem leg_cls (H : Ctx) (s : ℕ) {a b : ℕ} {P : Ix → Prop} (ha : a ≤ nCls) (hb : a ≤ b) (hP : ∀ i, P i ↔ a ≤ cls i ∧ cls i < b) :
    leg s (trPhi s) (trCls a b) = blk (fun _ => True) P (phi s + tail s) := by
  classical
  ext ξ i; rw [leg, full_phi H, mul_diagonal, blk_apply]
  --> ξ : Ω;  i : Ix
  --> ⊢ (phi s + tail s) ξ i * wm (trCls a b) i = if True ∧ P i then (phi s + tail s) ξ i else 0
  by_cases h : clsStart 0 ≤ i.id
  --> h : clsStart 0 ≤ i.id
  · simp [wm_cls H ha hb h, hP]
  --> h : ¬clsStart 0 ≤ i.id
  · simp [tail_zero (lt_of_low H h), phi_zero H fun e => h ((inAll_iff H).1 e).1]

theorem sideOK (H : Ctx) (F : Facts.Trunc) {s : ℕ} (hs : s < 2) : SideOK s (phi s + tail s) where
  leg p c hc hp := by
    --> ⊢ sch p (blk (fun x => True) (fun x => c ≤ cls x) (phi s + tail s)) ≤ vxLeg s p c
    obtain ⟨k, hk, rfl⟩ : ∃ k < 2, p = 4 * k := ⟨p / 4, by omega⟩
    --> ⊢ sch (4 * k) (blk (fun x => True) (fun x => c ≤ cls x) (phi s + tail s)) ≤ vxLeg s (4 * k) c
    obtain ⟨h, e⟩ := F.leg s hs k hk c (by omega)
    --> h : trIsN (trLegStep s k c) trSteps s 1 (6 * k) (trPhi s) (trCls c (nCls + 1)) = 1
    --> e : trVal (trLegStep s k c) ≤ vxLeg s (4 * k) c
    have := (prem (holds H F) (isN h)).le.trans e
    --> this : sn (6 * k) (leg s (trPhi s) (trCls c (nCls + 1))) ≤ vxLeg s (4 * k) c
    rwa [sn_eq _ (4 * k) _ (by interval_cases k <;> norm_num [tau]), leg_cls H s (P := (c ≤ cls ·)) hc (by omega) (by simp [cls_le])] at this
  err p a b c ha hb hc hp := by
    --> ⊢ sch p (blk (fun x => cls x = a) (fun r => cls r.1 = b ∧ cls r.2 = c) (vertex (phi s + tail s) - den3 (vxHat s))) ≤ vxErr s p a b c
    obtain ⟨k, hk, rfl, h1⟩ : ∃ k < 3, p = k * (k + 1) ∧ ¬(k = 1 ∧ nCls ≤ min a (min b c)) := by
      rcases hp with h | h | h; /-> h : p = 0 -/ exacts [⟨0, by omega⟩, ⟨2, by omega⟩, ⟨1, by omega⟩]
    --> ⊢ sch (k * (k + 1)) … ≤ vxErr s (k * (k + 1)) a b c
    obtain ⟨h, e⟩ := (F.err s hs k hk a (by omega) b (by omega) c (by omega)).resolve_left h1
    --> h : trIsT (trErrStep s k a b c) trSteps s (if k = 0 then 0 else if k = 1 then 12 else 4) (trPhi s) (trPhi s) (trPhi s) (trCls a (a + 1)) (trCls b (b + 1)) (trCls c (c + 1)) (vxHat s) = 1
    --> e : trVal (trErrStep s k a b c) ≤ vxErr s (k * (k + 1)) a b c
    refine le_trans (le_of_eq ?_) (le_trans (prem (holds H F) (isT h)) e)
    --> ⊢ … = sn (if k = 0 then 0 else if k = 1 then 12 else 4) (objT s (trPhi s) (trPhi s) (trPhi s) (trCls a (a + 1)) (trCls b (b + 1)) (trCls c (c + 1)) (vxHat s))
    have L {a} (h : a ≤ nCls) := leg_cls H s (P := (cls · = a)) h (Nat.le_add_right a 1) fun i => by omega
    --> L : ∀ {a : ℕ}, a ≤ nCls → leg s (trPhi s) (trCls a (a + 1)) = blk (fun x => True) (fun x => cls x = a) (phi s + tail s)
    have W {a} (h : a ≤ nCls) {i : Ix} (e : InSpan clsAll i.id) : wm (trCls a (a + 1)) i = if cls i = a then 1 else 0 :=
      (wm_cls H h (by omega) ((inAll_iff H).1 e).1).trans (if_congr (by omega) rfl rfl)
    rw [sn_eq _ (k * (k + 1)) _ (by interval_cases k <;> norm_num [tau]), objT, L ha, L hb, L hc, pmul_blk, blk_transpose, ← blk_mul, blk_sub, vertex]
    --> ⊢ sch (k * (k + 1)) (blk (fun x => cls x = a) … ((phi s + tail s)ᵀ * pmul (phi s + tail s) (phi s + tail s)) - blk (fun x => cls x = a) (fun r => cls r.1 = b ∧ cls r.2 = c) (den3 (vxHat s))) = sch (k * (k + 1)) (blk (fun x => cls x = a) (fun r => cls r.1 = b ∧ cls r.2 = c) ((phi s + tail s)ᵀ * pmul (phi s + tail s) (phi s + tail s)) - D (trCls a (a + 1)) * den3 (vxHat s) * DD (trCls b (b + 1)) (trCls c (c + 1)))
    congr 2; ext i ⟨j, l⟩; rw [mul_diagonal, diagonal_mul, blk_apply]
    --> i j l : Ix
    --> ⊢ (if cls i = a ∧ cls (j, l).1 = b ∧ cls (j, l).2 = c then den3 (vxHat s) i (j, l) else 0) = wm (trCls a (a + 1)) i * den3 (vxHat s) i (j, l) * (wm (trCls b (b + 1)) (j, l).1 * wm (trCls c (c + 1)) (j, l).2)
    by_cases e : InSpan clsAll i.id ∧ InSpan clsAll j.id ∧ InSpan clsAll l.id
    --> e : InSpan clsAll i.id ∧ InSpan clsAll j.id ∧ InSpan clsAll l.id
    · simp only [W ha e.1, W hb e.2.1, W hc e.2.2, ite_and]; /-> ⊢ (if cls i = a then if cls j = b then if cls l = c then den3 (vxHat s) i (j, l) else 0 else 0 else 0) = (if cls i = a then 1 else 0) * den3 (vxHat s) i (j, l) * ((if cls j = b then 1 else 0) * if cls l = c then 1 else 0) -/ split_ifs <;> simp
    --> e : ¬(InSpan clsAll i.id ∧ InSpan clsAll j.id ∧ InSpan clsAll l.id)
    · simp only [not_and_or] at e
      --> e : ¬InSpan clsAll i.id ∨ ¬InSpan clsAll j.id ∨ ¬InSpan clsAll l.id
      rcases e with e | e | e <;> simp [vxHat, den3_cut3, blk_apply, e]

theorem _root_.Kag.truncOK (cl : Claims) (base : Facts.Base) (box : Facts.Box) (vx : Facts.Vertex) (fn : Facts.TruncFn) (F : Facts.Trunc) : TruncOK := by
  have H : Ctx := ⟨cl, base, box, vx, fn⟩
  refine ⟨_, _, ?_, sideOK H F two_pos, sideOK H F one_lt_two⟩
  --> ⊢ (phi 0 + tail 0) * (phi 1 + tail 1)ᵀ = cst 0 • Kmat nLev
  have z (s r) : phi s * (tail r)ᵀ = 0 := Matrix.ext fun ξ η => Finset.sum_eq_zero fun i _ => by
    --> s r : ℕ;  ξ η : Ω;  i : Ix;  x✝ : i ∈ Finset.univ
    --> ⊢ (fun j => phi s ξ j) i * (fun j => (tail r)ᵀ j η) i = 0
    by_cases h : InSpan clsAll i.id
    --> h : InSpan clsAll i.id
    · simp [tail_zero h.lt]
    --> h : ¬InSpan clsAll i.id
    · simp [phi_zero H h]
  have z' : tail 0 * (phi 1)ᵀ = 0 := by simpa using congr($(z 1 0)ᵀ)
  simp [Matrix.add_mul, Matrix.mul_add, z, z', tail_mul 0, Rs, Kc, Kside]

end Kag.Trunc

end

section -- Top.In



/-! Facts from Trunc. -/
namespace Kag.Tp
open Numerics Matrix Kag.Trunc

@[reducible] noncomputable def legs (H : Ctx) : Legs :=
  by refine ⟨fun s => phi s + tail s, ?_, ?_⟩ <;> intros <;> rw [Matrix.add_apply, phi_zero H (by rw [clsAll, inSpan_span]; omega), tail_zero (by omega), add_zero]

theorem _root_.Kag.findOK (H : Ctx) (F : Facts.Trunc) (T : Facts.Top) (I : Facts.TopIn) : @FindOK (legs H) := by
  let _ := legs H
  refine findOK_of T H.cl (fun s l => le_of_eq_of_le (by simp; rfl) ((sideOK H F l).leg 0 0 (by simp) (by simp))) fun j l k => ?_
  --> j : ℕ;  l : j < tpFacts;  k : 2 ≤ tpFact 6 j  ⊢ Fct j
  obtain ⟨m, d, h⟩ := (I.given j l).resolve_left (by omega)
  --> m : ∀ g < 4, tpLeg 0 g j % 2 = g / 2 ∧ tpLeg 1 g j ≠ 0;  d : tpLeg 1 1 j = 1
  --> h : tpFact 6 j = 2 ∧ tpExpl (tpNode j) = 1 ∧ tpFact 5 j ≤ 12 ∧ nrm3 (trMask (tpNode j) (tpLeg 1 0 j) (tpLeg 1 2 j) (tpLeg 1 3 j)) (24 / tpFact 5 j) ≤ tpVal j ∨ tpFromT (tpFact 7 j) (trFld (tpFact 7 j) 0) (trFld (tpFact 7 j) 8) j = 1
  have W g (l : g < 4) i : |tpM (tpLeg 0 g j) i| ≤ |wm (tpLeg 1 g j) i| := by
    have := (m g l).2
    --> this : tpLeg 1 g j ≠ 0
    simp only [tpLeg, tpM] at *; split; swap; simp
    --> m : ∀ g < 4, tpDict 0 (min (tpFact g j) tpDicts) % 2 = g / 2 ∧ tpDict 1 (min (tpFact g j) tpDicts) ≠ 0
    --> d : tpDict 1 (min (tpFact 1 j) tpDicts) = 1
    --> h : tpFact 6 j = 2 ∧ tpExpl (tpNode j) = 1 ∧ tpFact 5 j ≤ 12 ∧ nrm3 (trMask (tpNode j) (tpDict 1 (min (tpFact 0 j) tpDicts)) (tpDict 1 (min (tpFact 2 j) tpDicts)) (tpDict 1 (min (tpFact 3 j) tpDicts))) (24 / tpFact 5 j) ≤ tpVal j ∨ …
    --> this : tpDict 1 (min (tpFact g j) tpDicts) ≠ 0
    --> h✝ : InT (tpDict 0 (min (tpFact g j) tpDicts) / 1024) i
    --> ⊢ |tpW (tpDict 0 (min (tpFact g j) tpDicts) / 2) i| ≤ |wm (tpDict 1 (min (tpFact g j) tpDicts)) i|
    rename_i e; unfold InT InSpan at e
    --> e : spanLo (tpDict 0 (min (tpFact g j) tpDicts) / 1024) ≤ min i.id 65534 ∧ min i.id 65534 < spanHi (tpDict 0 (min (tpFact g j) tpDicts) / 1024)
    have := (((I.dict _ (by omega)).resolve_left this (min i.id 65535) (by omega)).resolve_left (by omega)).resolve_left (by omega)
    --> this : tpExp (4096 + tpLog (tpDict 0 (min (tpFact g j) tpDicts) / 2) (tpPiece (min (min i.id 65535) 65534))) ≤ trW (tpDict 1 (min (tpFact g j) tpDicts)) (min i.id 65535)
    refine abs_le_abs_of_nonneg (tpW_pos ..).le (le_of_eq_of_le ?_ (this.trans_eq (by rw [trW]; /-> ⊢ (if trLo … ≤ min i.id 65535 ∧ min i.id 65535 < trHi (tpDict 1 (min (tpFact g j) tpDicts)) then if trWt (tpDict 1 (min (tpFact g j) tpDicts)) = 0 then 1 else trWeight (trWt (tpDict 1 (min (tpFact g j) tpDicts))) (min i.id 65535) else 0) = wm (tpDict 1 (min (tpFact g j) tpDicts)) i -/ rfl)))
    --> ⊢ … = tpExp (4096 + tpLog (tpDict 0 (min (tpFact g j) tpDicts) / 2) (tpPiece (min (min i.id 65535) 65534)))
    simp [tpExp, tpW]; /-> ⊢ ↑(tpLog … (tpPiece (min i.id 65534))) - 4096 = 4096 + ↑(tpLog … (tpPiece (min i.id 65534))) - 8192 -/ ring
  have K {X : Ten} : NN (tpFact 5 j) (tpLeg 0 · j) X ≤ sn (tpFact 5 j) (D (tpLeg 1 0 j) * X.submatrix (·, i0) id * DD (tpLeg 1 2 j) (tpLeg 1 3 j)) := by
    have L g (l : g < 3) (X : Ten) : sn (tpFact 5 j) (MM (tpLeg 0 g j) (tpLeg 0 (g + 1) j) * X) ≤ sn (tpFact 5 j) (DD (tpLeg 1 g j) (tpLeg 1 (g + 1) j) * X) :=
      (sn_of_l2 le_rfl zero_le_one fun v => (l2_mono fun r => by simp only [← mulVec_mulVec, mulVec_diagonal, abs_mul]; grw [W g (by omega), W (g + 1) (by omega)]).trans (one_mul _).ge).trans_eq (one_mul _)
    grw [nn_std (m · · |>.1), ← sn_tp, transpose_mul, diagonal_transpose, L 2 (by decide), ← sn_tp, transpose_mul, transpose_transpose, diagonal_transpose, Matrix.mul_assoc, L 0 three_pos]
    --> ⊢ sn (tpFact 5 j) (DD (tpLeg 1 0 j) (tpLeg 1 (0 + 1) j) * (X * diagonal fun r => wm (tpLeg 1 2 j) r.1 * wm (tpLeg 1 (2 + 1) j) r.2)) ≤ …
    refine sn_of_gram le_rfl ?_; ext; rw [mul_apply, mul_apply]; /-> i✝ j✝ : Ix × Ix  ⊢ ∑ j_1, …ᵀ i✝ j_1 * (DD (tpLeg 1 0 j) (tpLeg 1 (0 + 1) j) * (X * diagonal fun r => wm (tpLeg 1 2 j) r.1 * wm (tpLeg 1 (2 + 1) j) r.2)) j_1 j✝ = ∑ j_1, …ᵀ i✝ j_1 * (D (tpLeg 1 0 j) * submatrix X (fun x => (x, i0)) id * DD (tpLeg 1 2 j) (tpLeg 1 3 j)) j_1 j✝ -/ simp [Fintype.sum_prod_type, d, mul_assoc]
  refine K.trans ?_
  --> ⊢ sn (tpFact 5 j) (D (tpLeg 1 0 j) * submatrix (tden (tpNode j)) (fun x => (x, i0)) id * DD (tpLeg 1 2 j) (tpLeg 1 3 j)) ≤ tpVal j
  obtain ⟨-, x, t, h⟩ | h := h
  --> x : tpExpl (tpNode j) = 1;  t : tpFact 5 j ≤ 12
  --> h : nrm3 (trMask (tpNode j) (tpLeg 1 0 j) (tpLeg 1 2 j) (tpLeg 1 3 j)) (24 / tpFact 5 j) ≤ tpVal j
  · generalize tpFact 5 j = k at *
    --> k : ℕ;  K : ∀ {X : Ten}, NN k (fun x => tpLeg 0 x j) X ≤ sn k …;  t : k ≤ 12
    --> h : nrm3 (trMask (tpNode j) (tpLeg 1 0 j) (tpLeg 1 2 j) (tpLeg 1 3 j)) (24 / k) ≤ tpVal j
    --> ⊢ sn k … ≤ tpVal j
    grw [← h, ← H.cl.le3 _ _ (by interval_cases k <;> decide), ← sn_le_sch (t := k) (by interval_cases k <;> decide), den3_mask, tden_expl x]; /-> ⊢ sn k (D (tpLeg 1 0 j) * submatrix (den (tpNode j)) (fun x => (x, i0)) id * DD (tpLeg 1 2 j) (tpLeg 1 3 j)) ≤ sn k (D (tpLeg 1 0 j) * den3 (tpNode j) * DD (tpLeg 1 2 j) (tpLeg 1 3 j)) -/ rfl
  --> h : tpFromT (tpFact 7 j) (trFld (tpFact 7 j) 0) (trFld (tpFact 7 j) 8) j = 1
  rw [tpFromT, ite_one] at h
  --> h : trIsT (tpFact 7 j) trSteps (trFld (tpFact 7 j) 0) (tpFact 5 j) (trPhi (trFld (tpFact 7 j) 0)) (trPhi (trFld (tpFact 7 j) 0)) (trPhi (trFld (tpFact 7 j) 0)) (tpLeg 1 0 j) (tpLeg 1 2 j) (tpLeg 1 3 j) (trFld (tpFact 7 j) 8) = 1 ∧ trFld (tpFact 7 j) 0 < 2 ∧ tpNode j = Numerics.sub (tpV (trFld (tpFact 7 j) 0)) (trFld (tpFact 7 j) 8) ∧ tpExpl (trFld (tpFact 7 j) 8) = 1 ∧ trVal (tpFact 7 j) ≤ tpVal j
  obtain ⟨h, s, e, x, v⟩ := h
  --> h : trIsT (tpFact 7 j) trSteps (trFld (tpFact 7 j) 0) (tpFact 5 j) (trPhi (trFld (tpFact 7 j) 0)) (trPhi (trFld (tpFact 7 j) 0)) (trPhi (trFld (tpFact 7 j) 0)) (tpLeg 1 0 j) (tpLeg 1 2 j) (tpLeg 1 3 j) (trFld (tpFact 7 j) 8) = 1
  --> s : trFld (tpFact 7 j) 0 < 2
  --> e : tpNode j = Numerics.sub (tpV (trFld (tpFact 7 j) 0)) (trFld (tpFact 7 j) 8)
  --> x : tpExpl (trFld (tpFact 7 j) 8) = 1;  v : trVal (tpFact 7 j) ≤ tpVal j
  refine (Eq.le (congrArg _ ?_)).trans ((prem (holds H F) (isT h)).trans v)
  --> ⊢ … * DD (tpLeg 1 2 j) (tpLeg 1 3 j) = objT (trFld (tpFact 7 j) 0) (trPhi (trFld (tpFact 7 j) 0)) (trPhi (trFld (tpFact 7 j) 0)) (trPhi (trFld (tpFact 7 j) 0)) (tpLeg 1 0 j) (tpLeg 1 2 j) (tpLeg 1 3 j) (trFld (tpFact 7 j) 8)
  rw [objT_eq, full_phi H, e, tden_sub, tden_expl x, tden_V, Nat.mod_eq_of_lt s]; congr 2; ext; simp [vertex, den3]; /-> i✝ : Ix;  j✝ : Ix × Ix  ⊢ ((Legs.Φ (trFld (tpFact 7 j) 0))ᵀ * pmul (Legs.Φ (trFld (tpFact 7 j) 0)) (Legs.Φ (trFld (tpFact 7 j) 0))) i✝ j✝ = (((phi (trFld (tpFact 7 j) 0))ᵀ + (tail (trFld (tpFact 7 j) 0))ᵀ) * pmul (phi (trFld (tpFact 7 j) 0) + tail (trFld (tpFact 7 j) 0)) (phi (trFld (tpFact 7 j) 0) + tail (trFld (tpFact 7 j) 0))) i✝ j✝ -/ rfl
theorem _root_.Kag.topOK (H : Ctx) (F : Facts.Trunc) (T : Facts.Top) (I : Facts.TopIn) : @TopOK (legs H) := @FindOK.top (legs H) (findOK H F T I)

end Kag.Tp

end

section -- Top.Ring

/-! Two periodic MPS that differ by a switch on each bond, dominated by a small nonnegative MPS. Owner: helper2. -/
namespace Kag.Rs
open Matrix Finset Thermo
noncomputable section
set_option maxHeartbeats 200000
variable {ι τ κ β Λ σ : Type} [Fintype ι] [Fintype τ] [Fintype κ] [Fintype β] [Fintype Λ] [Fintype σ] [DecidableEq β] [DecidableEq Λ] [DecidableEq σ]

theorem l2_le_comp {f : ι → ℝ} {g : τ → ℝ} {e : ι → τ} (he : e.Injective) (h : ∀ i, f i = g (e i)) : l2 f ≤ l2 g :=
  Real.sqrt_le_sqrt (le_of_eq_of_le (by simp [h]) (sum_le_univ_sum_of_nonneg (s := univ.map ⟨e, he⟩) fun _ => sq_nonneg _))
def stack (Y : ι → Matrix τ κ ℝ) : Matrix τ (κ × ι) ℝ := of fun a r => Y r.2 a r.1
theorem hs_stack (Y : ι → Matrix τ κ ℝ) : l2 (fun t => sch 2 (Y t)) = sch 2 (stack Y) := by
  rw [l2, hs_eq]; /-> ⊢ √(∑ i, sch 2 (Y i) ^ 2) = √(∑ i, ∑ j, stack Y i j ^ 2) -/ simp [hs_sq, stack, Fintype.sum_prod_type, sum_comm (s := (univ : Finset ι))]
def Le (A B : Matrix ι τ ℝ) := ∀ i j, A i j ≤ B i j
theorem Le.mul {A B : Matrix ι τ ℝ} {K : Matrix κ ι ℝ} (k : Le 0 K) (h : Le A B) : Le (K * A) (K * B) :=
  fun _ _ => sum_le_sum fun _ _ => mul_le_mul_of_nonneg_left (h ..) (k ..)
theorem Le.pos {B : Matrix ι τ ℝ} {K : Matrix κ ι ℝ} (k : Le 0 K) (h : Le 0 B) : Le 0 (K * B) := by simpa using k.mul h
theorem Le.trace {A B : Matrix ι ι ℝ} (h : Le A B) : A.trace ≤ B.trace := sum_le_sum fun _ _ => h ..

/-- Bond classes, their weights in direction `d`, and the matrices 4, 6, 5, 7 of num/Res.py. -/
structure Frame (β Λ σ : Type) where
  (f : β → Λ) (o : Λ) (w : ℕ → β → ℝ) (L L' : Matrix Λ σ ℝ) (R R' : Matrix σ Λ ℝ) (ne : ∀ d i, w d i ≠ 0)
  (L0 : Le 0 L) (L1 : Le 0 L') (R0 : Le 0 R') (R1 : Le R' R) (vac : ∀ j, L' o j ≤ L o j)
namespace Frame
variable (F : Frame β Λ σ) (d : ℕ) (U V X X' : Matrix β β ℝ) (Y : ι → Matrix β β ℝ) (C : τ → Matrix β β ℝ) (y N N' : Matrix Λ Λ ℝ)
def far (a : Λ) := diagonal fun i => if F.f i = a then F.w d i else 0
def near (a : Λ) := diagonal fun i => if F.f i = a then (F.w d i)⁻¹ else 0
theorem resolve (V : Matrix β τ ℝ) : U * V = ∑ a, U * F.far d a * (F.near d a * V) := by
  ext; simp only [Matrix.sum_apply, mul_apply (M := U * _)]; rw [sum_comm, mul_apply]; /-> i✝ : β;  j✝ : τ  ⊢ ∑ j, U i✝ j * V j j✝ = ∑ y, ∑ x, (U * F.far d x) i✝ y * (F.near d x * V) y j✝ -/ simp [far, near, ← mul_assoc, F.ne]
def nu : Matrix Λ Λ ℝ := of fun a b => sch 2 (F.far 1 a * V * F.far 0 b)
def Flow := ∀ a b, sch 0 (F.near d a * stack (Y · * F.far d b)) ≤ y a b
def Sink := Le 0 N ∧ ∀ V, l2 (fun t => (V * C t).trace) ≤ (F.nu V * N).trace
structure Site (m : Matrix σ σ ℝ) : Prop where
  pos : Le 0 m
  cap : ∀ a b, sch 2 (F.near 0 a * X * F.near 1 b) ≤ min ((F.L * F.R) a b) ((F.L' * F.R') a b)
  left : ∃ y, F.Flow 1 (fun t => (Y t * X')ᵀ) y ∧ Le (F.R' * yᵀ) (m * F.R')
  right : ∃ y, F.Flow 0 (X * Y ·) y ∧ ∀ a ≠ F.o, ∀ i, (y * F.L) a i ≤ (F.L * m) a i

variable {F d X Y C y N N'}
theorem Flow.pos (h : F.Flow d Y y) : Le 0 y := fun _ _ => (sch_nonneg ..).trans (h ..)
theorem Flow.diag (h : F.Flow d Y y) {k : β → ℝ} (c : Λ → ℝ) (c0 : ∀ a, 0 ≤ c a) (hk : ∀ i, |k i| ≤ c (F.f i)) : F.Flow d (diagonal k * Y ·) (of fun a b => c a * y a b) := fun a b => by
  --> ⊢ sch 0 (F.near d a * stack fun x => (fun x => diagonal k * Y x) x * F.far d b) ≤ of (fun a b => c a * y a b) a b
  refine le_of_eq_of_le (congrArg _ ?_) (sch_mul_le' (op_diagonal_le (d := fun i => if F.f i = a then k i else 0) (c0 a) fun i => ?_) (h a b))
  --> ⊢ … = (diagonal fun i => if F.f i = a then k i else 0) * (F.near d a * stack fun x => Y x * F.far d b)
  · ext; simp only [near, stack, diagonal_mul, of_apply, mul_assoc]; /-> i✝ : β;  j✝ : β × ι  ⊢ (if F.f i✝ = a then (F.w d i✝)⁻¹ else 0) * (k i✝ * (Y j✝.2 * F.far d b) i✝ j✝.1) = (if F.f i✝ = a then k i✝ else 0) * ((if F.f i✝ = a then (F.w d i✝)⁻¹ else 0) * (Y j✝.2 * F.far d b) i✝ j✝.1) -/ split <;> ring
  --> i : β  ⊢ |if F.f i = a then k i else 0| ≤ c a
  · split_ifs with e; /-> e : F.f i = a  ⊢ |k i| ≤ c a -/ exacts [e ▸ hk i, abs_zero.trans_le (c0 a)]
theorem Flow.le (h : F.Flow d Y y) (b : Λ) : l2 (fun t => sch 2 (U * (Y t * F.far d b))) ≤ ∑ a, sch 2 (U * F.far d a) * y a b := by
  rw [hs_stack]; /-> ⊢ sch 2 (stack fun t => U * (Y t * F.far d b)) ≤ ∑ a, sch 2 (U * F.far d a) * y a b -/ exact (congrArg _ (F.resolve d U (stack (Y · * F.far d b)))).trans_le (sch_sum_le' fun a _ => sch_mul_le' le_rfl (h a b))

theorem Sink.fam (h : F.Sink C N) (k : ∀ a b, l2 (fun t => F.nu (Y t) a b) ≤ y a b) : l2 (fun p : ι × τ => (Y p.1 * C p.2).trace) ≤ (y * N).trace := by
  trans l2 fun i => l2 fun t => (Y i * C t).trace
  --> ⊢ (l2 fun p => (Y p.1 * C p.2).trace) ≤ l2 fun i => l2 fun t => (Y i * C t).trace
  · rw [l2, l2]; /-> ⊢ √(∑ i, (Y i.1 * C i.2).trace ^ 2) ≤ √(∑ i, (l2 fun t => (Y i * C t).trace) ^ 2) -/ simp [l2_sq, Fintype.sum_prod_type]
  --> ⊢ (l2 fun i => l2 fun t => (Y i * C t).trace) ≤ (y * N).trace
  refine (l2_mono (v := ∑ a, ∑ b, N b a • fun t => F.nu (Y t) a b) fun i => abs_le_abs_of_nonneg (l2_nonneg _) ((h.2 _).trans ?_)).trans
    ((l2_sum_le ..).trans (sum_le_sum fun a _ => (l2_sum_le ..).trans (sum_le_sum fun b _ => ?_)))
  --> i : ι  ⊢ (F.nu (Y i) * N).trace ≤ (∑ a, ∑ b, N b a • fun t => F.nu (Y t) a b) i
  · simp [trace, mul_apply, mul_comm]
  --> a : Λ;  x✝¹ : a ∈ univ;  b : Λ;  x✝ : b ∈ univ
  --> ⊢ l2 (N b a • fun t => F.nu (Y t) a b) ≤ (fun j => y a j) b * (fun j => N j a) b
  · rw [l2_smul, abs_of_nonneg (h.1 b a), mul_comm]; /-> ⊢ (l2 fun t => F.nu (Y t) a b) * N b a ≤ (fun j => y a j) b * (fun j => N j a) b -/ exact mul_le_mul_of_nonneg_right (k a b) (h.1 b a)
theorem Sink.cons (h : F.Sink C N) (k : F.Flow 0 Y y) : F.Sink (fun p : ι × τ => Y p.1 * C p.2) (y * N) := ⟨k.pos.pos h.1, fun V => by
  --> ⊢ (l2 fun t => (V * (fun p => Y p.1 * C p.2) t).trace) ≤ (F.nu V * (y * N)).trace
  simp only [← mul_assoc]; /-> ⊢ (l2 fun t => (V * Y t.1 * C t.2).trace) ≤ (F.nu V * y * N).trace -/ exact h.fam (Y := (V * Y ·)) fun a b => le_of_eq_of_le (by simp [nu, mul_assoc]) (k.le (F.far 1 a * V) b)⟩
theorem Sink.snoc (h : F.Sink C N) (k : F.Flow 1 (fun t => (Y t)ᵀ) y) : F.Sink (fun p : ι × τ => C p.2 * Y p.1) (N * yᵀ) := by
  refine ⟨h.1.pos fun a b => k.pos b a, fun V => ?_⟩
  --> V : Matrix β β ℝ  ⊢ (l2 fun t => (V * (fun p => C p.2 * Y p.1) t).trace) ≤ (F.nu V * (N * yᵀ)).trace
  simp only [← mul_assoc, trace_mul_cycle V, trace_mul_cycle _ N]
  --> ⊢ (l2 fun t => (Y t.1 * V * C t.2).trace) ≤ (yᵀ * F.nu V * N).trace
  have t (V a b) : F.nu V a b = sch 2 (F.far 0 b * Vᵀ * F.far 1 a) := by rw [← sch_transpose]; /-> ⊢ F.nu V a b = sch 2 (F.far 0 b * Vᵀ * F.far 1 a)ᵀ -/ simp [-sch_transpose, nu, far, mul_assoc]
  exact h.fam (Y := (Y · * V)) fun a b => by simpa [t, mul_apply, mul_assoc, mul_comm (y _ _)] using k.le (F.far 0 b * Vᵀ) a
theorem Sink.mono (h : F.Sink C N) (k : Le N N') : F.Sink C N' :=
  ⟨fun _ _ => (h.1 ..).trans (k ..), fun V => (h.2 V).trans (Le.mul (fun _ _ => sch_nonneg ..) k).trace⟩
theorem Sink.congr {C' : κ → Matrix β β ℝ} (h : F.Sink C N) (e : τ ≃ κ) (k : ∀ t, C' (e t) = C t) : F.Sink C' N :=
  ⟨h.1, fun V => (l2_le_comp e.symm.injective (by simp [← k])).trans (h.2 V)⟩
theorem Sink.mix (h : F.Sink C N) (k : F.Sink C N') : F.Sink C (of fun b a => if b = F.o then N b a else N' b a) := by
  refine ⟨fun _ _ => ite_nonneg (h.1 ..) (k.1 ..), fun V => ?_⟩
  --> V : Matrix β β ℝ
  --> ⊢ (l2 fun t => (V * C t).trace) ≤ (F.nu V * of fun b a => if b = F.o then N b a else N' b a).trace
  have e (P : Λ → Prop) [DecidablePred P] (a b) : F.nu (blk (fun _ => True) (P <| F.f ·) V) a b = if P b then F.nu V a b else 0 := by
    split; apply congrArg (sch 2); swap; apply sch_eq_zero.2
    --> h✝ : ¬P b  ⊢ F.far 1 a * blk (fun x => True) (fun x => P (F.f x)) V * F.far 0 b = 0
    all_goals ext; simp +contextual [far, blk_apply, *]
  --> e : ∀ (P : Λ → Prop) [inst : DecidablePred P] (a b : Λ), F.nu (blk (fun x => True) (fun x => P (F.f x)) V) a b = if P b then F.nu V a b else 0
  refine le_of_eq_of_le (congrArg _ (funext fun t => ?_)) ((l2_add_le ..).trans
    ((add_le_add (h.2 (blk (fun _ => True) (F.f · = F.o) V)) (k.2 (blk (fun _ => True) (¬F.f · = F.o) V))).trans_eq ?_))
  --> t : τ
  --> ⊢ (V * C t).trace = ((fun t => (blk (fun x => True) (fun x => F.f x = F.o) V * C t).trace) + fun t => (blk (fun x => True) (fun x => ¬F.f x = F.o) V * C t).trace) t
  · rw [Pi.add_apply, ← trace_add, ← add_mul]; congr 2; ext; /-> i✝ j✝ : β  ⊢ V i✝ j✝ = (blk (fun x => True) (fun x => F.f x = F.o) V + blk (fun x => True) (fun x => ¬F.f x = F.o) V) i✝ j✝ -/ simp [blk_apply, ite_add_ite]
  --> ⊢ (F.nu (blk (fun x => True) (fun x => F.f x = F.o) V) * N).trace + (F.nu (blk (fun x => True) (fun x => ¬F.f x = F.o) V) * N').trace = …
  · simp [trace, mul_apply, e (· = F.o), e (¬· = F.o), ← sum_add_distrib, ite_add_ite, -sum_ite_eq']
theorem sink_cap [Unique τ] (h : ∀ a b, sch 2 (F.near 0 a * X * F.near 1 b) ≤ N a b) : F.Sink (fun _ : τ => X) N := by
  refine ⟨fun _ _ => (sch_nonneg ..).trans (h ..), fun V => ?_⟩
  --> V : Matrix β β ℝ  ⊢ (l2 fun t => (V * (fun x => X) t).trace) ≤ (F.nu V * N).trace
  grw [l2, Fintype.sum_unique, Real.sqrt_sq_eq_abs, trace_mul_comm, F.resolve 1, trace_sum, abs_sum_le_sum_abs]
  --> ⊢ ∑ i, |((fun x => X) default * F.far 1 i * (F.near 1 i * V)).trace| ≤ (F.nu V * N).trace
  refine sum_le_sum fun a _ => ?_
  --> a : Λ;  x✝ : a ∈ univ
  --> ⊢ |((fun x => X) default * F.far 1 a * (F.near 1 a * V)).trace| ≤ (F.nu V * N).diag a
  have : F.far 1 a * F.near 1 a = F.near 1 a * F.far 1 a := commute_diagonal ..
  grw [mul_assoc, ← mul_assoc _ _ V, this, mul_assoc, ← mul_assoc, trace_mul_comm, F.resolve 0, trace_sum, abs_sum_le_sum_abs]
  --> ⊢ ∑ i, |(F.far 1 a * V * F.far 0 i * (F.near 0 i * ((fun x => X) default * F.near 1 a))).trace| ≤ (F.nu V * N).diag a
  exact sum_le_sum fun b _ => (abs_trace_mul_le 2 2 _ _).trans (mul_le_mul_of_nonneg_left (mul_assoc _ X _ ▸ h b a) (sch_nonneg ..))

section
variable {X : ℕ → Matrix β β ℝ} {Z : ℕ → ι → Matrix β β ℝ} {m : ℕ → Matrix σ σ ℝ} (h : ∀ i, F.Site (X i) (X (i + 1)) (Z i) (m i)) (n : ℕ)
include h
theorem prod_pos : Le 0 (List.ofFn fun i : Fin n => m i).prod :=
  List.prod_induction _ (fun _ _ => Le.pos) (fun _ _ => ite_nonneg zero_le_one le_rfl) (List.forall_mem_ofFn_iff.2 fun _ => (h _).pos)
theorem sink_left : F.Sink (fun t : Fin n → ι => X 0 * (List.ofFn fun i : Fin n => Z i (t i) * X (i + 1)).prod) (F.L' * (List.ofFn fun i : Fin n => m i).prod * F.R') := by
  induction n with
  | zero => simpa using sink_cap fun a b => ((h 0).cap a b).trans (min_le_right ..)
  | succ n ih =>
    --> ih : F.Sink (fun t => X 0 * (List.ofFn fun i => Z (↑i) (t i) * X (↑i + 1)).prod) (F.L' * (List.ofFn fun i => m ↑i).prod * F.R')
    obtain ⟨y, k, l⟩ := (h n).left
    --> y : Matrix Λ Λ ℝ;  k : F.Flow 1 (fun t => (Z n t * X (n + 1))ᵀ) y;  l : Le (F.R' * yᵀ) (m n * F.R')
    simp only [List.ofFn_succ', List.prod_concat]
    --> ⊢ F.Sink (fun t => X 0 * ((List.ofFn fun i => Z (↑i.castSucc) (t i.castSucc) * X (↑i.castSucc + 1)).prod * (Z (↑(Fin.last n)) (t (Fin.last n)) * X (↑(Fin.last n) + 1)))) (F.L' * ((List.ofFn fun i => m ↑i.castSucc).prod * m ↑(Fin.last n)) * F.R')
    exact ((ih.snoc k).congr (Fin.snocEquiv fun _ => ι) (by simp [mul_assoc])).mono (by simpa [Matrix.mul_assoc] using (F.L1.pos (prod_pos h n)).mul l)
theorem sink : F.Sink (fun t : Fin n → ι => X 0 * (List.ofFn fun i : Fin n => Z i (t i) * X (i + 1)).prod) (F.L * (List.ofFn fun i : Fin n => m i).prod * F.R) := by
  induction n generalizing X Z m with
  | zero => simpa using sink_cap fun a b => ((h 0).cap a b).trans (min_le_left ..)
  | succ n ih =>
    --> ih : ∀ {X : ℕ → Matrix β β ℝ} {Z : ℕ → ι → Matrix β β ℝ} {m : ℕ → Matrix σ σ ℝ}, (∀ (i : ℕ), F.Site (X i) (X (i + 1)) (Z i) (m i)) → F.Sink (fun t => X 0 * (List.ofFn fun i => Z (↑i) (t i) * X (↑i + 1)).prod) (F.L * (List.ofFn fun i => m ↑i).prod * F.R)
    obtain ⟨y, k, l⟩ := (h 0).right
    --> y : Matrix Λ Λ ℝ;  k : F.Flow 0 (fun x => X 0 * Z 0 x) y
    --> l : ∀ (a : Λ), a ≠ F.o → ∀ (i : σ), (y * F.L) a i ≤ (F.L * m 0) a i
    have h' i := h (i + 1)
    --> h' : ∀ (i : ℕ), F.Site (X (i + 1)) (X (i + 1 + 1)) (Z (i + 1)) (m (i + 1))
    refine ((sink_left h _).mix (((ih h').cons k).congr (Fin.consEquiv fun _ => ι) (by simp [mul_assoc]))).mono fun a b => ?_
    --> a b : Λ
    --> ⊢ of (fun b a => if b = F.o then (F.L' * (List.ofFn fun i => m ↑i).prod * F.R') b a else (y * (F.L * (List.ofFn fun i => m (↑i + 1)).prod * F.R)) b a) a b ≤ … a b
    rw [of_apply]; split_ifs with e
    --> e : a = F.o
    --> ⊢ (F.L' * (List.ofFn fun i => m ↑i).prod * F.R') a b ≤ (F.L * (List.ofFn fun i => m ↑i).prod * F.R) a b
    · grw [e, ← (F.L0.pos (prod_pos h _)).mul F.R1 _ b, Matrix.mul_assoc, Matrix.mul_assoc]
      --> ⊢ (F.L' * ((List.ofFn fun i => m ↑i).prod * F.R')) F.o b ≤ (F.L * ((List.ofFn fun i => m ↑i).prod * F.R')) F.o b
      exact sum_le_sum fun j _ => mul_le_mul_of_nonneg_right (F.vac j) ((prod_pos h _).pos F.R0 ..)
    --> e : ¬a = F.o
    --> ⊢ (y * (F.L * (List.ofFn fun i => m (↑i + 1)).prod * F.R)) a b ≤ (F.L * (List.ofFn fun i => m ↑i).prod * F.R) a b
    · rw [List.ofFn_succ, List.prod_cons, ← Matrix.mul_assoc F.L, Matrix.mul_assoc, Matrix.mul_assoc, ← Matrix.mul_assoc y]
      --> ⊢ (y * F.L * (… * F.R)) a b ≤ (F.L * m ↑0 * ((List.ofFn fun i => m ↑i.succ).prod * F.R)) a b
      exact sum_le_sum fun j _ => mul_le_mul_of_nonneg_right (l a e j) ((prod_pos h' _).pos (fun _ _ => (F.R0 ..).trans (F.R1 ..)) ..)
theorem sink_last (k : F.Flow 1 (fun t => (Z n t * X (n + 1))ᵀ) y) :
    F.Sink (fun t : Fin (n + 1) → ι => X 0 * (List.ofFn fun i : Fin (n + 1) => Z i (t i) * X (i + 1)).prod) (F.L * (List.ofFn fun i : Fin n => m i).prod * F.R * yᵀ) := by
  simp only [List.ofFn_succ', List.prod_concat]
  --> ⊢ F.Sink (fun t => X 0 * ((List.ofFn fun i => Z (↑i.castSucc) (t i.castSucc) * X (↑i.castSucc + 1)).prod * (Z (↑(Fin.last n)) (t (Fin.last n)) * X (↑(Fin.last n) + 1)))) …
  exact ((sink h n).snoc k).congr (Fin.snocEquiv fun _ => ι) (by simp [mul_assoc])
end

open unitInterval Function
variable {W : ℕ} [NeZero W]

/-- Switch the bonds on from right to left. Only the last one has a neighbour on its left. -/
theorem telescope (P : (ZMod W → I) → ι → ℝ) (a b : ZMod W → ℝ) (h : ∀ s j, l2 (P (update s j 1) - P (update s j 0)) ≤ a j + s (j - 1) * b j) :
    l2 (P 1 - P 0) ≤ ∑ j, (a j + 1 / W * b j) := by
  let Q (S : Finset _) := l2 (P (S.piecewise 1 0) - P 0)
  have step (S j) (m : j ∈ S) : Q S ≤ a j + (if j - 1 ∈ S then b j else 0) + Q (S.erase j) := by
    refine le_of_eq_of_le (congrArg l2 (sub_add_sub_cancel _ (P ((S.erase j).piecewise 1 0)) (P 0)).symm) ((l2_add_le ..).trans (add_le_add (le_of_eq_of_le ?_ ((h (S.piecewise 1 0) j).trans_eq ?_)) le_rfl))
    --> ⊢ l2 (P (S.piecewise 1 0) - P ((S.erase j).piecewise 1 0)) = l2 (P (update (S.piecewise 1 0) j 1) - P (update (S.piecewise 1 0) j 0))
    · congr 3 <;> funext i <;> by_cases e : i = j <;> simp [piecewise, e, m]
    --> ⊢ a j + ↑(S.piecewise 1 0 (j - 1)) * b j = a j + if j - 1 ∈ S then b j else 0
    · rw [piecewise]; /-> ⊢ a j + ↑(if j - 1 ∈ S then 1 (j - 1) else 0 (j - 1)) * b j = a j + if j - 1 ∈ S then b j else 0 -/ split <;> simp
  obtain ⟨k, -, l⟩ := exists_le_of_sum_le (f := b) (g := fun _ => 1 / W * ∑ j, b j) univ_nonempty (by simp [NeZero.ne W])
  --> k : ZMod W;  l : b k ≤ 1 / ↑W * ∑ j, b j
  have key (S) (n : k ∉ S) : Q S ≤ ∑ j ∈ S, a j := by
    induction S using eraseInduction with | _ S ih => ?_
    --> ih : ∀ s ∈ S, k ∉ S.erase s → Q (S.erase s) ≤ ∑ j ∈ S.erase s, a j
    by_cases! e : ∃ j ∈ S, j - 1 ∉ S
    --> e : ∃ j ∈ S, j - 1 ∉ S
    · obtain ⟨j, m, e⟩ := e
      --> j : ZMod W;  m : j ∈ S;  e : j - 1 ∉ S
      grw [step S j m, ih j m (mt mem_of_mem_erase n), if_neg e, add_zero, add_sum_erase _ _ m]
    --> e : ∀ j ∈ S, j - 1 ∈ S
    have (j) (m : j ∈ S) (i : ℕ) : j - i ∈ S := i.rec (by simpa) fun _ m => by simpa [sub_sub] using e _ m
    rw [eq_empty_of_forall_notMem (s := S) fun j m => n (by simpa using this j m (j - k).val)]; /-> ⊢ Q ∅ ≤ ∑ j ∈ ∅, a j -/ simp [Q]
  have := step univ k (mem_univ _)
  --> this : Q univ ≤ (a k + if k - 1 ∈ univ then b k else 0) + Q (univ.erase k)
  grw [key (erase ..) (notMem_erase _ _), if_pos (mem_univ _), add_right_comm, add_sum_erase _ _ (mem_univ _), l, Finset.mul_sum, ← sum_add_distrib] at this
  --> this : Q univ ≤ ∑ x, (a x + 1 / ↑W * b x)
  simpa only [Q, piecewise_univ] using this

theorem cyc_update {m D : ZMod W → Matrix κ κ ℝ} (m0 : ∀ i, Le 0 (m i)) (D0 : ∀ i, Le 0 (D i)) : ∑ j, cyc (update m j (D j)) ≤ cyc (fun i => m i + D i) - cyc m := by
  simp only [cyc, ← sum_sub_distrib]; rw [sum_comm]
  --> ⊢ ∑ y, ∑ x, ∏ i, update m x (D x) i (y i) (y (i + 1)) ≤ ∑ x, (∏ x_1, (m x_1 + D x_1) (x x_1) (x (x_1 + 1)) - ∏ i, m i (x i) (x (i + 1)))
  refine sum_le_sum fun h _ => ?_
  --> h : ZMod W → κ;  x✝ : h ∈ univ
  --> ⊢ ∑ x, ∏ i, update m x (D x) i (h i) (h (i + 1)) ≤ ∏ x, (m x + D x) (h x) (h (x + 1)) - ∏ i, m i (h i) (h (i + 1))
  simp only [Matrix.add_apply, add_comm (m ..)]
  --> ⊢ … ≤ ∏ x, (D x (h x) (h (x + 1)) + m x (h x) (h (x + 1))) - ∏ i, m i (h i) (h (i + 1))
  rw [Fintype.prod_add, le_sub_iff_add_le']
  --> ⊢ ∏ i, m i (h i) (h (i + 1)) + … ≤ ∑ t, (∏ a ∈ t, D a (h a) (h (a + 1))) * ∏ a ∈ tᶜ, m a (h a) (h (a + 1))
  refine le_of_eq_of_le ?_ (sum_le_univ_sum_of_nonneg (s := insert ∅ (univ.map ⟨_, singleton_injective⟩)) fun _ => mul_nonneg (prod_nonneg fun _ _ => D0 ..) (prod_nonneg fun _ _ => m0 ..))
  --> ⊢ … = ∑ x ∈ insert ∅ (Finset.map { toFun := singleton, inj' := ⋯ } univ), (∏ a ∈ x, D a (h a) (h (a + 1))) * ∏ a ∈ xᶜ, m a (h a) (h (a + 1))
  rw [sum_insert (by simp), sum_map]
  --> ⊢ … = (∏ a ∈ ∅, D a (h a) (h (a + 1))) * ∏ a ∈ ∅ᶜ, m a (h a) (h (a + 1)) + ∑ x, (∏ a ∈ { toFun := singleton, inj' := ⋯ } x, D a (h a) (h (a + 1))) * ∏ a ∈ ({ toFun := singleton, inj' := ⋯ } x)ᶜ, m a (h a) (h (a + 1))
  refine congrArg₂ _ (by simp) (sum_congr rfl fun j _ => ?_)
  --> j : ZMod W;  x✝ : j ∈ univ
  --> ⊢ ∏ i, update m j (D j) i (h i) (h (i + 1)) = (∏ a ∈ { toFun := singleton, inj' := ⋯ } j, D a (h a) (h (a + 1))) * ∏ a ∈ ({ toFun := singleton, inj' := ⋯ } j)ᶜ, m a (h a) (h (a + 1))
  rw [← prod_mul_prod_compl {j}]
  --> ⊢ (∏ i ∈ {j}, …) * ∏ i ∈ {j}ᶜ, update m j (D j) i (h i) (h (i + 1)) = …
  congr 1 <;> exact prod_congr rfl (by simp +contextual)

theorem ring (hW : 3 ≤ W) {ε : ℝ} (e0 : 0 ≤ ε) {X : I → Matrix β β ℝ} {Z : ZMod W → I → I → ι → Matrix β β ℝ} {m D : ZMod W → _}
    (h : ∀ i u v, F.Site (X u) (X v) (Z i u v) (m i)) (D0 : ∀ i, Le 0 (D i)) (g : ZMod W → ℝ → Matrix Λ Λ ℝ) (y : ZMod W → ZMod W → Matrix Λ Λ ℝ)
    (aff : ∀ i u, g i u = g i 0 + u • (g i 1 - g i 0)) (f : ∀ i u v, F.Flow 1 (fun t => (Z i u v t * X v)ᵀ) (g i v))
    (k : ∀ i j u v a b, l2 (fun t : ι × ι => F.nu (Z i u 1 t.1 * X 1 * Z j 1 v t.2 - Z i u 0 t.1 * X 0 * Z j 0 v t.2) a b) ≤ y i j a b)
    (l : ∀ z i j, Le (ε • (F.R * (g z (1 / W))ᵀ * (y i j * F.L))) (m z * (D i * m j))) :
    ε * l2 (fun t : ZMod W → ι => cyc (fun i => Z i 1 1 (t i) * X 1) - cyc fun i => Z i 0 0 (t i) * X 0) ≤ cyc (fun i => m i + D i) - cyc m := by
  obtain ⟨n, e⟩ := Nat.exists_eq_add_of_le' hW
  --> n : ℕ;  e : W = n + 3
  have last (j : ZMod W) : j - 1 = j + (n + 1 + 1 : ℕ) := by have := congr(($e : ZMod W)); simp at this ⊢; /-> this : 0 = ↑n + 3  ⊢ j - 1 = j + (↑n + 1 + 1) -/ linear_combination this
  have ne (i : ℕ) (l : i ≤ n + 1) : (i + 1 : ZMod W) ≠ 0 := mod_cast mt (ZMod.natCast_eq_zero_iff (i + 1) W).1 (Nat.not_dvd_of_pos_of_lt (by omega) (by omega))
  have n0 := ne 0 bot_le; have n1 (i : Fin (n + 1)) := ne _ i.2
  --> n0 : ↑0 + 1 ≠ 0;  n1 : ∀ (i : Fin (n + 1)), ↑(↑i).succ + 1 ≠ 0
  simp at n0 n1
  --> n0 : ¬1 = 0;  n1 : ∀ (i : Fin (n + 1)), ¬↑↑i + 1 + 1 = 0
  have c (j) {β} [Fintype β] [DecidableEq β] (X : ZMod W → Matrix β β ℝ) : cyc X = (X j * (X (j + 1) * (List.ofFn fun i : Fin (n + 1) => X (j + (i.1 + 1 + 1))).prod)).trace := by
    trans (List.ofFn fun i : Fin (n + 3) => X (j + i.1)).prod.trace; swap; /-> ⊢ (List.ofFn fun i => X (j + ↑↑i)).prod.trace = … -/ simp only [List.ofFn_succ (n := _ + 1), List.prod_cons, Fin.val_succ, Fin.val_zero, Nat.cast_succ, Nat.cast_zero, add_zero, zero_add]
    --> ⊢ cyc X = (List.ofFn fun i => X (j + ↑↑i)).prod.trace
    rw [← cyc_rot X j, cyc_eq_range]; congr 2; /-> ⊢ List.map (fun i => X (↑i + j)) (List.range W) = List.ofFn fun i => X (j + ↑↑i) -/ exact List.ext_getElem (by simp [e]) fun i _ _ => by rw [List.getElem_ofFn]; /-> i : ℕ;  x✝¹ : i < (List.map (fun i => X (↑i + j)) (List.range W)).length;  x✝ : i < (List.ofFn fun i => X (j + ↑↑i)).length  ⊢ (List.map (fun i => X (↑i + j)) (List.range W))[i] = X (j + ↑↑⟨i, ⋯⟩) -/ simp [add_comm]
  let p (j) (Y : Matrix Λ Λ ℝ) := (y j (j + 1) * (F.L * (List.ofFn fun i : Fin n => m (j + (i + 1 + 1 : ℕ))).prod * F.R * Yᵀ)).trace
  have A j i (u : ℝ) : p j (g i 0) + u * p j (g i 1 - g i 0) = p j (g i u) := by rw [aff i u]; /-> ⊢ p j (g i 0) + u * p j (g i 1 - g i 0) = p j (g i 0 + u • (g i 1 - g i 0)) -/ simp [p, mul_add]
  refine (mul_le_mul_of_nonneg_left (telescope (fun s (t : ZMod W → ι) => cyc fun i => Z i (s (i - 1)) (s i) (t i) * X (s i))
    (fun j => p j (g (j - 1) 0)) (fun j => p j (g (j - 1) 1 - g (j - 1) 0)) fun s j => ?_) e0).trans (le_trans ?_ (cyc_update (h · 0 0 |>.pos) D0))
  swap
  --> ⊢ ε * ∑ j, (p j (g (j - 1) 0) + 1 / ↑W * p j (g (j - 1) 1 - g (j - 1) 0)) ≤ ∑ j, cyc (update m j (D j))
  · simp only [A, Finset.mul_sum]
    --> ⊢ ∑ i, ε * p i (g (i - 1) (1 / ↑W)) ≤ ∑ j, cyc (update m j (D j))
    refine sum_le_sum fun j _ => ?_
    --> j : ZMod W;  x✝ : j ∈ univ  ⊢ ε * p j (g (j - 1) (1 / ↑W)) ≤ cyc (update m j (D j))
    have := ((prod_pos (X := fun _ => X 0) (fun i => h (j + (i + 1 + 1 : ℕ)) 0 0) n).mul (l (j - 1) j (j + 1))).trace
    --> this : ((List.ofFn fun i => m (j + ↑(↑i + 1 + 1))).prod * ε • (F.R * (g (j - 1) (1 / ↑W))ᵀ * (y j (j + 1) * F.L))).trace ≤ ((List.ofFn fun i => m (j + ↑(↑i + 1 + 1))).prod * (m (j - 1) * (D j * m (j + 1)))).trace
    rw [Matrix.mul_smul, trace_smul, ← mul_assoc _ (m _), trace_mul_comm _ (D _ * _), ← Matrix.mul_assoc, trace_mul_comm] at this
    --> this : ε • (y j (j + 1) * F.L * (… * (F.R * (g (j - 1) (1 / ↑W))ᵀ))).trace ≤ (D j * m (j + 1) * (… * m (j - 1))).trace
    simp [c j, n0, n1, -List.ofFn_succ]
    --> ⊢ ε * p j (g (j - 1) (↑W)⁻¹) ≤ (D j * (m (j + 1) * (List.ofFn fun i => m (j + (↑↑i + 1 + 1))).prod)).trace
    simpa [p, last, List.ofFn_succ', -List.ofFn_succ, Matrix.mul_assoc] using this
  --> s : ZMod W → ↑I;  j : ZMod W
  --> ⊢ l2 ((fun t => cyc fun i => Z i (update s j 1 (i - 1)) (update s j 1 i) (t i) * X (update s j 1 i)) - fun t => cyc fun i => Z i (update s j 0 (i - 1)) (update s j 0 i) (t i) * X (update s j 0 i)) ≤ p j (g (j - 1) 0) + ↑(s (j - 1)) * p j (g (j - 1) 1 - g (j - 1) 0)
  have H i := h (j + (i + 1 + 1 : ℕ)) (s (j + (i + 1 : ℕ))) (s (j + (i + 1 + 1 : ℕ)))
  --> H : ∀ (i : ℕ), F.Site (X (s (j + ↑(i + 1)))) (X (s (j + ↑(i + 1 + 1)))) (Z (j + ↑(i + 1 + 1)) (s (j + ↑(i + 1))) (s (j + ↑(i + 1 + 1)))) (m (j + ↑(i + 1 + 1)))
  rw [A, last]
  --> ⊢ … ≤ p j (g (j + ↑(n + 1 + 1)) ↑(s (j + ↑(n + 1 + 1))))
  refine (l2_le_comp (e := fun t => ((t j, t (j + 1)), fun i : Fin (n + 1) => t (j + (i.1 + 1 + 1)))) ?_ ?_).trans ((sink_last H n (f _ _ _)).fam (k j (j + 1) (s (j - 1)) (s (j + 1))))
  --> ⊢ Injective fun t => ((t j, t (j + 1)), fun i => t (j + (↑↑i + 1 + 1)))
  · intro t t' E; ext i
    --> t t' : ZMod W → ι
    --> E : (fun t => ((t j, t (j + 1)), fun i => t (j + (↑↑i + 1 + 1)))) t = (fun t => ((t j, t (j + 1)), fun i => t (j + (↑↑i + 1 + 1)))) t'
    --> i : ZMod W  ⊢ t i = t' i
    simp only [Prod.ext_iff] at E
    --> E : (t j = t' j ∧ t (j + 1) = t' (j + 1)) ∧ (fun i => t (j + (↑↑i + 1 + 1))) = fun i => t' (j + (↑↑i + 1 + 1))
    rw [← add_sub_cancel j i, ← (i - j).natCast_zmod_val]
    --> ⊢ t (j + ↑(i - j).val) = t' (j + ↑(i - j).val)
    have := (i - j).val_lt
    --> this : (i - j).val < W
    rcases c : (i - j).val with _ | _ | k
    --> c : (i - j).val = 0  ⊢ t (j + ↑0) = t' (j + ↑0)
    exacts [by simp [E], by simp [E], by simpa using congrFun E.2 ⟨k, by omega⟩]
  · simp [c j, -List.ofFn_succ, n0, n1, sub_mul, mul_assoc, add_sub_assoc j, ← sub_eq_add_neg, fun i : Fin (n + 1) => ne _ i.2.le]

end Frame
end
end Kag.Rs

end

section -- Top.Res




/-! The meaning of num/Res.py. Owner: helper2. -/
namespace Kag.Rs
open Matrix Finset Numerics Thermo Kronecker unitInterval
open Kag.Trunc (sn_0 sn_12)
noncomputable section
set_option maxHeartbeats 400000

section
variable {ι m n m' n' k l : Type} [Fintype k] {p : ℕ} {a b c d : ℝ} (t : ι)
def rowAt (X : Matrix (m × ι) n ℝ) : Matrix m n ℝ := of fun i j => X (i, t) j
def colAt (X : Matrix m (n × ι) ℝ) : Matrix m n ℝ := of fun i j => X i (j, t)
@[simp] theorem rowAt_mul (X : Matrix (m × ι) k ℝ) (Y : Matrix k n ℝ) : rowAt t (X * Y) = rowAt t X * Y := rfl
@[simp] theorem colAt_mul (X : Matrix m k ℝ) (Y : Matrix k (n × ι) ℝ) : colAt t (X * Y) = X * colAt t Y := rfl
@[simp] theorem rowAt_add (X Y : Matrix (m × ι) n ℝ) : rowAt t (X + Y) = rowAt t X + rowAt t Y := rfl
@[simp] theorem colAt_add (X Y : Matrix m (n × ι) ℝ) : colAt t (X + Y) = colAt t X + colAt t Y := rfl
@[simp] theorem rowAt_tp (X : Matrix m (n × ι) ℝ) : rowAt t Xᵀ = (colAt t X)ᵀ := rfl
@[simp] theorem colAt_tp (X : Matrix (m × ι) n ℝ) : colAt t Xᵀ = (rowAt t X)ᵀ := rfl
@[simp] theorem colAt_stack (X : ι → Matrix m n ℝ) : colAt t (stack X) = X t := rfl
variable [Fintype m] [Fintype n] [Fintype m'] [Fintype n'] [Fintype l]
theorem three (u v : I) {z : ℝ} (l : v ≤ z) {X : ℕ → Matrix m n ℝ} {e : ℕ → ℝ} (h : ∀ i, sch p (X i) ≤ e i) : sch p (u.1 • X 0 + v.1 • X 1 + X 2) ≤ ∑ i ∈ range 3, e i - (1 - z) * e 1 := by
  have := v.2.1.trans l
  --> this : 0 ≤ z
  grw [sch_add_le, sch_add_le, sch_smul, sch_smul, abs_of_nonneg u.2.1, abs_of_nonneg v.2.1, u.2.2, l, h, h, h]; simp only [sum_range_succ, sum_range_zero]; /-> ⊢ 1 * e 0 + z * e 1 + e 2 ≤ 0 + e 0 + e 1 + e 2 - (1 - z) * e 1 -/ linarith
theorem four {X : Matrix k l ℝ} (P Q : Prop) [Decidable P] [Decidable Q] (e : m ⊕ m' ≃ k) (f : n ⊕ n' ≃ l) {A B C D}
    (h1 : sch p A ≤ a) (h2 : sch p B ≤ b) (h3 : sch p C ≤ c) (h4 : sch p D ≤ d)
    (h : ∀ i j, X (e i) (f j) = if (i.isLeft ↔ P) ∧ (j.isLeft ↔ Q) then fromBlocks A B C D i j else 0) :
    sch p X ≤ if P then if Q then a else b else if Q then c else d := by
  have K {α γ} [Fintype α] [Fintype γ] {u : α → _} {v : γ → _} (hu : u.Injective) (hv : v.Injective) {Y c} (h : sch p Y ≤ c) (z : _ ∧ _) : sch p X ≤ c :=
    ((sch_submatrix_eq p X (e.injective.comp hu) (f.injective.comp hv) z.1).symm.trans (congrArg _ (Matrix.ext z.2))).trans_le h
  have l := @Sum.inl_injective.{0, 0}; have r := @Sum.inr_injective.{0, 0}
  --> X : Matrix k l✝ ℝ;  f : n ⊕ n' ≃ l✝
  --> K : ∀ {α γ : Type} [inst : Fintype α] [inst_1 : Fintype γ] {u : α → m ⊕ m'} {v : γ → n ⊕ n'}, Function.Injective u → Function.Injective v → ∀ {Y : Matrix α γ ℝ} {c : ℝ}, sch p Y ≤ c → ((∀ (i : k) (j : l✝), …) ∧ …) → sch p X ≤ c
  --> l : ∀ {α β : Type}, Function.Injective Sum.inl;  r : ∀ {α β : Type}, Function.Injective Sum.inr
  split_ifs with x y y <;> [apply K l l h1; apply K l r h2; apply K r l h3; apply K r r h4] <;> simp [h, x, y, e.surjective.forall, f.surjective.forall]
theorem tp3 [DecidableEq m] [DecidableEq n] {u : m → ℝ} {v : n → ℝ} {X : Matrix m n ℝ} (h : sch p (diagonal u * X * diagonal v) ≤ c) :
    sch p (diagonal v * Xᵀ * diagonal u) ≤ c := by rwa [← sch_transpose, transpose_mul, transpose_mul, diagonal_transpose, diagonal_transpose, ← Matrix.mul_assoc]
end

def mat {m n : ℕ} (f : ℕ → ℕ → ℝ) : Matrix (Fin m) (Fin n) ℝ := of fun i j => f i j
def dom (s x : ℕ) (u : ℝ) : Matrix (Fin rsN) (Fin rsN) ℝ := mat (rsData s (8 + 2 * x)) + u • mat (rsData s (9 + 2 * x))
def damped (e s x : ℕ) (u : ℝ) := (thWt e (rsEnd x))⁻¹ • dom s x u
theorem mat_mul {m n : ℕ} (s k l : ℕ) : mat (m := m) (n := rsN) (rsData s k) * mat (m := rsN) (n := n) (rsData s l) = mat (rsMul s k l) := by
  ext; /-> i✝ : Fin m;  j✝ : Fin n  ⊢ (mat (rsData s k) * mat (rsData s l)) i✝ j✝ = mat (rsMul s k l) i✝ j✝ -/ simp [mat, mul_apply, rsMul, sum_range]
/-- Nonnegative, increasing and supermodular in two bits. -/
def sm : Subsemiring (ℕ → ℝ) where
  carrier := {a | 0 ≤ a 0 ∧ 0 ≤ a 1 - a 0 ∧ 0 ≤ a 2 - a 0 ∧ 0 ≤ a 3 - a 2 - a 1 + a 0}
  zero_mem' := by simp
  one_mem' := by simp
  add_mem' := fun ⟨_, _, _, _⟩ ⟨_, _, _, _⟩ => by refine ⟨?_, ?_, ?_, ?_⟩ <;> dsimp only [Pi.add_apply] <;> linarith
  mul_mem' := fun ⟨a, b, c, d⟩ ⟨e, f, g, h⟩ => by
    --> ⊢ a✝ * b✝ ∈ {a | 0 ≤ a 0 ∧ 0 ≤ a 1 - a 0 ∧ 0 ≤ a 2 - a 0 ∧ 0 ≤ a 3 - a 2 - a 1 + a 0}
    have M {x y : ℝ} : 0 ≤ x → 0 ≤ y → 0 ≤ x * y := mul_nonneg
    refine ⟨M a e, ?_, ?_, ?_⟩ <;> dsimp only [Pi.mul_apply]
    --> ⊢ 0 ≤ a✝ 1 * b✝ 1 - a✝ 0 * b✝ 0
    · linear_combination M a f + M b e + M b f
    --> ⊢ 0 ≤ a✝ 2 * b✝ 2 - a✝ 0 * b✝ 0
    · linear_combination M a g + M c e + M c g
    --> ⊢ 0 ≤ a✝ 3 * b✝ 3 - a✝ 2 * b✝ 2 - a✝ 1 * b✝ 1 + a✝ 0 * b✝ 0
    · linear_combination M a h + M b g + M b h + M c f + M c h + M d e + M d f + M d g + M d h
def off (m : ℕ) (f : ℕ → ℕ → ℝ) : Matrix (Fin m) (Fin m) ℝ := mat fun r c => if c = 0 then 0 else f r c
theorem deflate {m : ℕ} [NeZero m] {f : ℕ → ℕ → ℝ} {v : ℕ → ℕ → ℕ → ℝ} (W : ℕ) (E : ∀ k h r, v k h r = if k = 0 then if h = 0 then f r 0 else ((h - 1 : ℕ) : ℝ)
    else (if h = 1 then v (k - 1) 0 r else 0) + ∑ c ∈ range m, if c = 0 ∧ h ≠ 0 then 0 else f r c * v (k - 1) h c) :
    v W 1 0 + ∑ r ∈ range m, v W 2 r = (mat (m := m) (n := m) f ^ W).trace + ∑ r, ∑ c ∈ univ.erase r, (off m f ^ W) r c := by
  have Y k : ∀ r : Fin m, v k 0 r = (mat (m := m) (n := m) f ^ (k + 1)) r 0 ∧ v k 2 r = ∑ c, (off m f ^ k) r c := by
    induction k with intro r
    --> r : Fin m  ⊢ v 0 0 ↑r = (mat f ^ (0 + 1)) r 0 ∧ v 0 2 ↑r = ∑ c, (off m f ^ 0) r c
    | zero => simp [E 0, mat, one_apply]
    --> ih : ∀ (r : Fin m), v k 0 ↑r = (mat f ^ (k + 1)) r 0 ∧ v k 2 ↑r = ∑ c, (off m f ^ k) r c;  r : Fin m
    --> ⊢ v (k + 1) 0 ↑r = (mat f ^ (k + 1 + 1)) r 0 ∧ v (k + 1) 2 ↑r = ∑ c, (off m f ^ (k + 1)) r c
    | succ k ih => rw [E, E _ 2, pow_succ', pow_succ' (off m f)]; simp only [mul_apply]; rw [sum_comm]; simp [sum_range, ih, ← Finset.mul_sum]; /-> ⊢ ∑ x, f ↑r ↑x * (mat f ^ (k + 1)) x 0 = ∑ j, mat f r j * (mat f ^ (k + 1)) j 0 ∧ (∑ x, if x = 0 then 0 else f ↑r ↑x * ∑ c, (off m f ^ k) x c) = ∑ x, off m f r x * ∑ i, (off m f ^ k) x i -/ simp [off, mat]
  have K (X : Matrix (Fin m) (Fin m) ℝ) : (X * mat f).trace = (X * mat (m := m) (n := m) f) 0 0 + (off m f * X).trace := by
    rw [trace_mul_comm (off m f), trace, trace, ← Finset.add_sum_erase _ _ (mem_univ 0), ← filter_ne', sum_filter]; /-> ⊢ ((X * mat f).diag 0 + ∑ a, if a ≠ 0 then (X * mat f).diag a else 0) = (X * mat f) 0 0 + ∑ i, (X * off m f).diag i -/ simp [mul_apply, off, mat]
  have Z k : ∀ j, ∑ c, (off m f ^ j) 0 c * v k 1 c = (off m f ^ j * mat f ^ k).trace - (off m f ^ (j + k)).trace := by
    induction k with intro j
    --> j : ℕ
    --> ⊢ ∑ c, (off m f ^ j) 0 c * v 0 1 ↑c = (off m f ^ j * mat f ^ 0).trace - (off m f ^ (j + 0)).trace
    | zero => simp [E 0]
    | succ k ih =>
      --> ih : ∀ (j : ℕ), ∑ c, (off m f ^ j) 0 c * v k 1 ↑c = (off m f ^ j * mat f ^ k).trace - (off m f ^ (j + k)).trace
      --> j : ℕ
      --> ⊢ ∑ c, (off m f ^ j) 0 c * v (k + 1) 1 ↑c = (off m f ^ j * mat f ^ (k + 1)).trace - (off m f ^ (j + (k + 1))).trace
      rw [pow_succ, ← mul_assoc, K, ← mul_assoc, ← pow_succ', add_sub_assoc, ← add_assoc, add_right_comm, ← ih, mul_assoc, ← pow_succ, pow_succ (off m f)]
      --> ⊢ … = (off m f ^ j * mat f ^ (k + 1)) 0 0 + ∑ c, (off m f ^ j * off m f) 0 c * v k 1 ↑c
      simp only [mul_apply, Finset.sum_mul, mul_assoc]; rw [sum_comm]; simp only [← sum_add_distrib, ← Finset.mul_sum, ← mul_add, ← (Y ..).1]
      --> ⊢ ∑ c, (off m f ^ j) 0 c * v (k + 1) 1 ↑c = ∑ x, (off m f ^ j) 0 x * (v k 0 ↑x + ∑ i, off m f x i * v k 1 ↑i)
      congr! 2; rw [E]; /-> x✝ : Fin m;  a✝ : x✝ ∈ univ  ⊢ (if k + 1 = 0 then if 1 = 0 then f (↑x✝) 0 else ↑(1 - 1) else (if 1 = 1 then v (k + 1 - 1) 0 ↑x✝ else 0) + ∑ c ∈ range m, if c = 0 ∧ 1 ≠ 0 then 0 else f (↑x✝) c * v (k + 1 - 1) 1 c) = v k 0 ↑x✝ + ∑ i, off m f x✝ i * v k 1 ↑i -/ simp [sum_range, off, mat]
  have := Z W 0; simp [one_apply] at this
  --> this : v W 1 0 = (mat f ^ W).trace - (off m f ^ W).trace
  simp [this, sum_range, Y, trace]; /-> ⊢ ∑ i, (mat f ^ W) i i - ∑ i, (off m f ^ W) i i + ∑ x, ∑ c, (off m f ^ W) x c = ∑ i, (mat f ^ W) i i + (∑ x, ∑ c, (off m f ^ W) x c - ∑ i, (off m f ^ W) i i) -/ ring
theorem z_le (H : Facts.Res) (e : ℕ) {s : ℕ} (hs : s < 2) :
    ∑ x : ZMod thW → Fin rsB, (cyc (fun i => damped e s (x i) 1) - cyc fun i => damped e s (x i) 0) ^ 2 ≤ rsZ e s 3 - rsZ e s 2 - rsZ e s 1 + rsZ e s 0 := by
  have : NeZero rsN := ⟨H.size.1.ne'⟩
  have T u : (mat (m := rsN * rsN) (n := rsN * rsN) (rsT e s u) ^ thW).trace = ∑ x : ZMod thW → Fin rsB, cyc (fun i => damped e s (x i) (u / 2 : ℕ)) * cyc fun i => damped e s (x i) (u % 2 : ℕ) := by
    simp only [← cyc_const, ← cyc_kron]
    --> ⊢ (cyc fun x => mat (rsT e s u)) = ∑ x, cyc fun i => kroneckerMap (fun x1 x2 => x1 * x2) (damped e s ↑(x i) ↑(u / 2)) (damped e s ↑(x i) ↑(u % 2))
    refine .trans (Fintype.sum_equiv (.arrowCongr (.refl _) finProdFinEquiv.symm) _ _ fun h => prod_congr rfl fun i _ => ?_) (cyc_sum fun _ (x : Fin rsB) => damped e s x _ ⊗ₖ damped e s x _)
    --> h : ZMod thW → Fin (rsN * rsN);  i : ZMod thW;  x✝ : i ∈ univ
    --> ⊢ (fun x => mat (rsT e s u)) i (h i) (h (i + 1)) = (fun i => ∑ a, kroneckerMap (fun x1 x2 => x1 * x2) (damped e s ↑a ↑(u / 2)) (damped e s ↑a ↑(u % 2))) i (((Equiv.refl (ZMod thW)).arrowCongr finProdFinEquiv.symm) h i) (((Equiv.refl (ZMod thW)).arrowCongr finProdFinEquiv.symm) h (i + 1))
    simp [damped, dom, div_eq_inv_mul, mul_add, mat, rsT, rsDom, sum_range, Matrix.sum_apply]
  have P (r c : Fin (rsN * rsN)) : (rsT e s · r c) ∈ sm := by
    simp only [rsT]; rw [← sum_fn]; refine sum_mem fun x l => ?_
    --> x : ℕ;  l : x ∈ range rsB
    --> ⊢ (fun x_1 => rsDom e s (x_1 / 2) x (↑r / rsN) (↑c / rsN) * rsDom e s (x_1 % 2) x (↑r % rsN) (↑c % rsN)) ∈ sm
    have p k (h : k < 10) (i j : Fin rsN) := (H.pos s hs (k + 2 * x) (by have := mem_range.1 l; omega) i (by omega) j (by omega)).1
    --> p : ∀ k < 10, ∀ (i j : Fin rsN), 0 ≤ rsData s (k + 2 * x) ↑i ↑j
    have D (i j : Fin rsN) : (fun u => rsDom e s (u / 2) x i j) ∈ sm ∧ (fun u => rsDom e s (u % 2) x i j) ∈ sm := by simp [sm, rsDom, add_div, div_nonneg, thWt_pos.le, p]
    exact mul_mem (D r.divNat c.divNat).1 (D r.modNat c.modNat).2
  have Q k : ∀ r c, (fun u => (off (rsN * rsN) (rsT e s u) ^ k) r c) ∈ sm := by
    induction k with intro r c
    --> r c : Fin (rsN * rsN)  ⊢ (fun u => (off (rsN * rsN) (rsT e s u) ^ 0) r c) ∈ sm
    | zero => simp only [pow_zero, one_apply]; split_ifs; /-> h✝ : r = c  ⊢ (fun u => 1) ∈ sm -/ exacts [one_mem _, zero_mem _]
    | succ k ih =>
      --> ih : ∀ (r c : Fin (rsN * rsN)), (fun u => (off (rsN * rsN) (rsT e s u) ^ k) r c) ∈ sm
      --> r c : Fin (rsN * rsN)  ⊢ (fun u => (off (rsN * rsN) (rsT e s u) ^ (k + 1)) r c) ∈ sm
      simp only [pow_succ, mul_apply]; rw [← sum_fn]; refine sum_mem fun x _ => mul_mem (ih r x) ?_
      --> x : Fin (rsN * rsN);  x✝ : x ∈ univ  ⊢ (fun u => off (rsN * rsN) (rsT e s u) x c) ∈ sm
      simp only [off, mat, of_apply]; split_ifs; /-> h✝ : ↑c = 0  ⊢ (fun u => 0) ∈ sm -/ exacts [zero_mem _, P ..]
  have Z u : rsZ e s u = _ := (rsZ.eq_1 e s u).trans (deflate (m := rsN * rsN) (f := rsT e s u) thW fun _ _ _ => rsZ.v.eq_1 ..)
  --> Z : ∀ (u : ℕ), rsZ e s u = (mat (rsT e s u) ^ thW).trace + ∑ r, ∑ c ∈ univ.erase r, (off (rsN * rsN) (rsT e s u) ^ thW) r c
  have := (sum_mem (t := univ) fun r _ => sum_mem (t := univ.erase r) fun c _ => Q thW r c).2.2.2
  --> this : 0 ≤ (∑ c, ∑ c_1 ∈ univ.erase c, fun u => (off (rsN * rsN) (rsT e s u) ^ thW) c c_1) 3 - (∑ c, ∑ c_1 ∈ univ.erase c, fun u => (off (rsN * rsN) (rsT e s u) ^ thW) c c_1) 2 - (∑ c, ∑ c_1 ∈ univ.erase c, fun u => (off (rsN * rsN) (rsT e s u) ^ thW) c c_1) 1 + (∑ c, ∑ c_1 ∈ univ.erase c, fun u => (off (rsN * rsN) (rsT e s u) ^ thW) c c_1) 0
  simp only [Finset.sum_apply] at this
  --> this : 0 ≤ ∑ x, ∑ c ∈ univ.erase x, (off (rsN * rsN) (rsT e s 3) ^ thW) x c - ∑ x, ∑ c ∈ univ.erase x, (off (rsN * rsN) (rsT e s 2) ^ thW) x c - ∑ x, ∑ c ∈ univ.erase x, (off (rsN * rsN) (rsT e s 1) ^ thW) x c + ∑ x, ∑ c ∈ univ.erase x, (off (rsN * rsN) (rsT e s 0) ^ thW) x c
  simp only [Z, T, sq, sub_mul, mul_sub, sum_sub_distrib, Nat.reduceDiv, Nat.reduceMod, Nat.cast_one, Nat.cast_zero]; linear_combination this

class Ctx extends Tp.Legs where
  top : TopOK
  find : ∀ x t (m : ℕ → ℕ), Tp.NN t m (tden x) ≤ tpFind tpFacts x t (m 0) (m 1) (m 2) (m 3)
  h : Facts.Res
  lab : Ix → ℕ
  lt : ∀ i, lab i < rsB
  spec : ∀ i a, InT (rsSpan a) i ↔ lab i = a
variable [C : Ctx] (s d x y : ℕ) (t t' : Ix) (u v w : I) (hs : s < 2)

def S : Ten := (1 : Matrix Ix Ix ℝ) ⊗ₖ slice (tden3 (mpA s)) t
def E : Ten := tden (if d = 0 then rsE s else tp (rsE s))
def site := fromBlocks (u.1 • colAt t (tden3 (rsSite s d 0)) + v.1 • colAt t (tden3 (rsSite s d 1)) + colAt t (tden3 (rsSite s d 2)))
  (tden3 (rsY s d) * S s t) (S s t * (tden3 (rsY s (1 - d)))ᵀ) (S s t)
def bond := fromBlocks (proj mpBond) 0 0 (u.1 • E s d)

theorem sym_A : Sym3 (tden3 (mpA s)) := by
  rw [mpA]; split <;> simp
  --> h✝ : s = 0  ⊢ Sym3 (cst thMuIx • vertex (Tp.Legs.Φ 0))
  exacts [fun a b c => (sym3_vertex _ a b c).imp (congrArg (cst thMuIx * ·)) (congrArg (cst thMuIx * ·)), sym3_vertex _]
@[simp] theorem S_tp : (S s t)ᵀ = S s t := by ext a b; /-> a b : Ix × Ix  ⊢ (S s t)ᵀ a b = S s t a b -/ simp [S, slice, one_apply, eq_comm, (sym_A s t a.2 b.2).2]
@[simp] theorem arm_eq : rowAt t (tden (rsArm s d)) = tden3 (rsY s d) * S s t := by
  ext; simp [rowAt, rsArm, pairM, Matrix.sum_apply, mul_apply, Fintype.sum_prod_type, S, one_apply, slice, fun a b => (sym_A s t a b).1]; /-> j✝ : Ix × Ix  ⊢ ∑ c, tden3 (rsTurn (rsY s d)) c (i✝, j✝.1) * tden3 (mpA s) c (t, j✝.2) = ∑ x, tden3 (rsY s d) i✝ (j✝.1, x) * tden3 (mpA s) x (t, j✝.2) -/ simp [rsTurn, tden3]
@[simp] theorem half_eq : rowAt t (tden (rsHalf s d)) = tden3 (rsY s (1 - d)) * S s t * (E s d)ᵀ := by simp [rsHalf, E]
@[simp] theorem site_one : colAt t (tden3 (rsSite s 1 x)) = (colAt t (tden3 (rsSite s 0 x)))ᵀ := by ext; /-> ⊢ colAt t (tden3 (rsSite s 1 x)) i✝ j✝ = (colAt t (tden3 (rsSite s 0 x)))ᵀ i✝ j✝ -/ simp [colAt, rsSite]
theorem site_two : colAt t (tden3 (rsSite s 0 2)) = slice (tden3 (mpF s)) t := by ext; /-> ⊢ colAt t (tden3 (rsSite s 0 2)) i✝ j✝ = slice (tden3 (mpF s)) t i✝ j✝ -/ simp [colAt, rsSite, slice]
theorem cut_apply (a r) : tden3 (cut x d y) a r = if InT y (legOf (a, i0) r (d % 4)) then tden3 x a r else 0 := tden_cut ..
theorem site_err (h : x < 2) (a b) : colAt t (tden3 (rsSite s 0 x)) a b =
    if InT (rsCls x) b then (tden3 (rsY s 0) * S s t * (tden3 (rsY s 1))ᵀ - slice (tden3 (mpF s)) t) a b else 0 := by
  rw [← arm_eq]; /-> ⊢ colAt t (tden3 (rsSite s 0 x)) a b = if InT (rsCls x) b then (rowAt t (tden (rsArm s 0)) * (tden3 (rsY s 1))ᵀ - slice (tden3 (mpF s)) t) a b else 0 -/ simp [colAt, rsSite, h, cut_apply, slice, mul_apply, rowAt, rsArm, mul_comm]
theorem site_full : site s 0 t 1 1 = fromRows (tden3 (rsY s 0)) (1 : Ten) * (S s t * fromCols (tden3 (rsY s 1))ᵀ (1 : Ten)) := by
  rw [mul_fromCols, fromRows_mul_fromCols]; simp [site]
  --> ⊢ colAt t (tden3 (rsSite s 0 0)) + colAt t (tden3 (rsSite s 0 1)) + colAt t (tden3 (rsSite s 0 2)) = tden3 (rsY s 0) * (S s t * (tden3 (rsY s 1))ᵀ)
  ext; /-> ⊢ (… + colAt t (tden3 (rsSite s 0 2))) i✝ j✝ = (tden3 (rsY s 0) * (S s t * (tden3 (rsY s 1))ᵀ)) i✝ j✝ -/ simp [site_err, site_two, rsCls, Tp.half_iff, ite_add_ite, Matrix.mul_assoc]
theorem in_bond (i : Ix) : InT mpBond i ↔ InSpan mpBond i.id := by simp only [InT, mpBond, inSpan_span]; /-> ⊢ clsStart 0 ≤ min i.id 65534 ∧ min i.id 65534 < min mpHi 65534 ∧ min i.id 65534 < 65535 ↔ clsStart 0 ≤ i.id ∧ i.id < min mpHi 65534 ∧ i.id < 65535 -/ omega
@[simp] theorem y_proj : (tden3 (rsY s d))ᵀ * proj mpBond = (tden3 (rsY s d))ᵀ := by ext; /-> i✝ : Ix × Ix;  j✝ : Ix  ⊢ ((tden3 (rsY s d))ᵀ * proj mpBond) i✝ j✝ = (tden3 (rsY s d))ᵀ i✝ j✝ -/ simp +contextual [proj, rsY, cut_apply, in_bond]
@[simp] theorem site_proj : colAt t (tden3 (rsSite s 0 x)) * proj mpBond = colAt t (tden3 (rsSite s 0 x)) := by
  ext; simp [proj, colAt, rsSite]; /-> ⊢ ¬InSpan mpBond j✝.id → 0 = tden3 (if x ≤ 1 then cut (Numerics.sub (tpTri (rsY s 1) (rsTurn (rsY s 0)) (mpA s)) (swap02 (mpF s))) 0 (rsCls x) else swap02 (mpF s)) j✝ (i✝, t) -/ split <;> simp +contextual [cut_apply, mpF, rsY, mul_apply, in_bond]
theorem site_bond : site s 0 t u v * bond s 0 w = site s 0 t u v * fromBlocks 1 0 0 (w.1 • E s 0) := by
  simp [site, bond, fromBlocks_multiply, add_mul, Matrix.mul_assoc]

theorem le0 {x a b c d} : sch 0 (MM a b * tden x * MM c d) ≤ tpNrm x 0 a b c d := (sn_0 _).ge.trans (C.top ..)
theorem le2 {x a b c d} : sch 2 (MM a b * tden x * MM c d) ≤ tpNrm x 12 a b c d := (sn_12 _).ge.trans (C.top ..)
theorem le3 {x a c d} : sch 0 (diagonal (tpM a) * tden3 x * MM c d) ≤ tpNrm3 x 0 a c d := (sn_0 _).ge.trans (C.top.le3 ..)
abbrev em (a : ℕ) (r : Ix × Ix) := tpM (rsOne a) r.1 * tpM (rsTwo a) r.2
theorem mul_op (b : ℕ) {p α} [Fintype α] [DecidableEq α] {m : α → ℝ} {V : Matrix α (Ix × Ix) ℝ} {e : ℕ → ℝ} (h : ∀ c, sch p (diagonal m * V * diagonal (em (rsVia b c))) ≤ e c) :
    sch p (diagonal m * (V * stack (S s)) * diagonal fun r : (Ix × Ix) × Ix => em b r.1 * tpM (rsOut x) r.2) ≤ ∑ c ∈ range rsB, e c * rsOp s x c (b % rsB) := by
  simp only [rsOp]
  --> ⊢ … ≤ ∑ x_1 ∈ range rsB, e x_1 * tpNrm3 (mpA s) 0 (rsOut x_1) (rsOut (b % rsB)) (rsOut x)
  refine le_of_eq_of_le (congrArg _ ?_) (sch_sum_le' fun c _ => sch_mul_le' (h c)
    ((sch_submatrix_equiv 0 _ (.refl _) (.prodAssoc Ix Ix Ix)).trans_le ((op_one_kron_le _).trans le3)))
  --> ⊢ … = ∑ a ∈ range rsB, diagonal m * V * diagonal (em (rsVia b a)) * (kroneckerMap (fun x1 x2 => x1 * x2) 1 (diagonal (tpM (rsOut a)) * tden3 (mpA s) * MM (rsOut (b % rsB)) (rsOut x))).submatrix ⇑(Equiv.refl (Ix × Ix)) ⇑(Equiv.prodAssoc Ix Ix Ix)
  simp only [Matrix.mul_assoc, ← Matrix.mul_sum]; congr 2; ext a r
  --> a : Ix × Ix;  r : (Ix × Ix) × Ix
  --> ⊢ (stack (S s) * …) a r = (∑ a ∈ range rsB, diagonal (em (rsVia b a)) * (kroneckerMap (fun x1 x2 => x1 * x2) 1 (diagonal (tpM (rsOut a)) * (tden3 (mpA s) * MM (rsOut (b % rsB)) (rsOut x)))).submatrix ⇑(Equiv.refl (Ix × Ix)) ⇑(Equiv.prodAssoc Ix Ix Ix)) a r
  have l := C.lt a.2
  --> l : Ctx.lab a.2 < rsB
  rw [Matrix.sum_apply, sum_eq_single_of_mem _ (mem_range.2 l) fun c _ h => by simp [rsOut, C.spec, h.symm]]
  --> ⊢ … = (diagonal (em (rsVia b (Ctx.lab a.2))) * (kroneckerMap (fun x1 x2 => x1 * x2) 1 (diagonal (tpM (rsOut (Ctx.lab a.2))) * …)).submatrix ⇑(Equiv.refl (Ix × Ix)) ⇑(Equiv.prodAssoc Ix Ix Ix)) a r
  simp [stack, S, slice, one_apply, (sym_A s r.2 _ _).1, (sym_A s _ r.2 _).2, em, rsOne, rsTwo, rsVia, Nat.mul_add_div l.pos, Nat.div_eq_of_lt l, Nat.mod_eq_of_lt l]
  --> ⊢ (if a.1 = r.1.1 then tden3 (mpA s) a.2 (r.1.2, r.2) * (tpM (rsOut (b / rsB - 1)) r.1.1 * tpM (rsOut (b % rsB)) r.1.2 * tpM (rsOut x) r.2) else 0) = if a.1 = r.1.1 then tpM (rsOut (b / rsB - 1)) a.1 * tpM (rsOut (Ctx.lab a.2)) a.2 * (tpM (rsOut (Ctx.lab a.2)) a.2 * (tden3 (mpA s) a.2 (r.1.2, r.2) * (tpM (rsOut (b % rsB)) r.1.2 * tpM (rsOut x) r.2))) else 0
  simp [rsOut, C.spec]; /-> ⊢ (if a.1 = r.1.1 then if Ctx.lab r.2 = x then if Ctx.lab r.1.2 = b % rsB then if Ctx.lab r.1.1 = b / rsB - 1 then tden3 (mpA s) a.2 (r.1.2, r.2) else 0 else 0 else 0 else 0) = if a.1 = r.1.1 then if Ctx.lab r.2 = x then if Ctx.lab r.1.2 = b % rsB then if Ctx.lab a.1 = b / rsB - 1 then tden3 (mpA s) a.2 (r.1.2, r.2) else 0 else 0 else 0 else 0 -/ grind
theorem arm_le {x a b c} : sch 0 (of fun i (r : (Ix × Ix) × Ix) => tpM (rsNear s d a) i * tpM (rsOut b) r.2 * tpM (rsOne c) r.1.1 * tpM (rsTwo c) r.1.2 * tden x (i, r.2) r.1) ≤
    tpFind tpFacts x 0 (rsNear s d a) (rsOut b + 1) (rsOne c + 1) (rsTwo c + 1) := by
  rw [rsNear, rsOne, rsTwo]
  --> ⊢ sch 0 (of fun i r => tpM (tpMask (rsSpan a) (tpInv (rsWt s d))) i * tpM (rsOut b) r.2 * tpM (rsOut (c / rsB - 1)) r.1.1 * tpM (rsOut (c % rsB)) r.1.2 * tden x (i, r.2) r.1) ≤ tpFind tpFacts x 0 (tpMask (rsSpan a) (tpInv (rsWt s d))) (rsOut b + 1) (rsOut (c / rsB - 1) + 1) (rsOut (c % rsB) + 1)
  have e (a k) : tpMask a k % 2 = 0 ∧ (tpMask a k + 1) % 2 = 1 ∧ tpM (tpMask a k + 1) = tpM (tpMask a k) := by
    rw [tpMask]; /-> ⊢ (1024 * a + 2 * (k % 512)) % 2 = 0 ∧ (1024 * a + 2 * (k % 512) + 1) % 2 = 1 ∧ tpM (1024 * a + 2 * (k % 512) + 1) = tpM (1024 * a + 2 * (k % 512)) -/ exact ⟨by omega, by omega, Tp.m_congr (by omega)⟩
  refine (Eq.ge ?_).trans (C.find x 0 (legOf (_, _) (_, _)))
  --> ⊢ Tp.NN 0 (legOf (tpMask (rsSpan a) (tpInv (rsWt s d)), rsOut b + 1) (rsOut (c / rsB - 1) + 1, rsOut (c % rsB) + 1)) (tden x) = …
  refine (Tp.pm_congr (·.1.1) (fun s => (s.2, s.1.2)) (by simp [Tp.pin_eq, VM.all4, e, rsOut]; simp [and_comm])).trans ((sn_0 _).trans (congrArg _ ?_))
  --> ⊢ Tp.pm (fun x => x.1.1) (fun s => (s.2, s.1.2)) (Tp.val … (tden x)) = of …
  ext i ⟨r, t⟩; rw [Tp.pm_apply, Fintype.sum_eq_single ((i, t), r) fun _ _ => if_neg (by grind)]
  --> i : Ix;  r : Ix × Ix;  t : Ix
  --> ⊢ (if ((i, t), r).1.1 = i ∧ (((i, t), r).2, ((i, t), r).1.2) = (r, t) then Tp.val … (tden x) ((i, t), r) else 0) = of (fun i r => …) i (r, t)
  simp [Tp.val, Tp.prod4, e, rsOut]

include hs
theorem mat_pos {m n : ℕ} (k : ℕ) (h : k < 8 + 2 * rsB ∧ max m n ≤ max rsN rsK := by omega) : Le 0 (mat (m := m) (n := n) (rsData s k)) :=
  fun i j => (C.h.pos s hs k h.1 i (by omega) j (by omega)).1
def frame : Frame (Ix ⊕ Ix × Ix) (Fin rsK) (Fin rsN) :=
  have l : rsB * rsB + rsB = rsK := by rw [rsK]; /-> ⊢ rsB * rsB + rsB = rsB * (rsB + 1) -/ rfl
  ⟨Sum.elim (fun i => ⟨C.lab i, by have := C.lt i; omega⟩) fun r => ⟨rsB * (C.lab r.1 + 1) + C.lab r.2, l ▸ add_lt_add_of_le_of_lt (Nat.mul_le_mul_left _ (C.lt _)) (C.lt _)⟩,
    ⟨0, by have := C.lt i0; omega⟩, fun d => Sum.elim (tpW (rsWt s d)) 1, _, _, mat (rsData s 5), _, by simp [tpW], mat_pos s hs 4, mat_pos s hs 6, mat_pos s hs 7,
    fun i j => (C.h.pos s hs 0 (by omega) i (by omega) j (by omega)).2.1, fun j => (C.h.pos s hs 0 (by omega) 0 (by have := j.2; omega) j (by omega)).2.2⟩
theorem mask_eq {w : _ → ℝ} {a k} (h : w = Sum.elim (tpW k) 1) : diagonal (fun i => if (frame s hs).f i = a then w i else 0) =
    diagonal (if a < rsB then Sum.elim (tpM (tpMask (rsSpan a) k)) 0 else Sum.elim 0 (em a)) := by
  have B := C.h.size.2
  --> B : 0 < rsB
  congr 1; ext (i | r)
  --> i : Ix  ⊢ (if (frame s hs).f (Sum.inl i) = a then w (Sum.inl i) else 0) = … (Sum.inl i)
  · have := C.lt i; by_cases l : a < rsB <;> simp [frame, C.spec, Fin.ext_iff, h, l]; /-> this : Ctx.lab i < rsB;  l : ¬↑a < rsB  ⊢ Ctx.lab i = ↑a → tpW k i = 0 -/ omega
  --> r : Ix × Ix  ⊢ (if (frame s hs).f (Sum.inr r) = a then w (Sum.inr r) else 0) = … (Sum.inr r)
  have := @Nat.div_mod_unique _ a (C.lab r.1 + 1) (C.lab r.2) B; have := C.lt r.2; have := @Nat.div_eq_zero_iff a rsB
  --> this✝¹ : ↑a / rsB = Ctx.lab r.1 + 1 ∧ ↑a % rsB = Ctx.lab r.2 ↔ Ctx.lab r.2 + rsB * (Ctx.lab r.1 + 1) = ↑a ∧ Ctx.lab r.2 < rsB
  --> this✝ : Ctx.lab r.2 < rsB;  this : ↑a / rsB = 0 ↔ rsB = 0 ∨ ↑a < rsB
  by_cases l : a < rsB <;> simp [frame, C.spec, Fin.ext_iff, h, l, em, rsOne, rsTwo, rsOut, ← ite_and]
  --> l : ↑a < rsB  ⊢ ¬rsB * (Ctx.lab r.1 + 1) + Ctx.lab r.2 = ↑a
  exacts [by omega, if_congr (by generalize a.1 / rsB = q at *; omega) rfl rfl]
theorem far_eq (a) : (frame s hs).far d a = diagonal (if a < rsB then Sum.elim (tpM (rsFar s d a)) 0 else Sum.elim 0 (em a)) := by
  rw [rsFar]; /-> ⊢ (frame s hs).far d a = diagonal (if ↑a < rsB then tpM (tpMask (rsSpan ↑a) (rsWt s d)) ⊕ᵥ 0 else 0 ⊕ᵥ em ↑a) -/ exact mask_eq s hs rfl
theorem near_eq (a) : (frame s hs).near d a = diagonal (if a < rsB then Sum.elim (tpM (rsNear s d a)) 0 else Sum.elim 0 (em a)) := by
  rw [rsNear]; /-> ⊢ (frame s hs).near d a = diagonal (if ↑a < rsB then tpM (tpMask (rsSpan ↑a) (tpInv (rsWt s d))) ⊕ᵥ 0 else 0 ⊕ᵥ em ↑a) -/ exact mask_eq s hs (by simp [frame, funext_iff])

theorem flow (z : ℝ) (hv : v ≤ z) (hw : w ≤ z) : (frame s hs).Flow d (fun t => bond s d w * tpM (rsOut x) t • site s d t u v) (mat (rsMean s d x z)) := by
  have e t : bond s d w * tpM (rsOut x) t • site s d t u v = diagonal (Sum.elim (proj mpBond).diag fun _ => w.1) * tpM (rsOut x) t •
      fromBlocks (site s d t u v).toBlocks₁₁ (rowAt t (tden (rsArm s d))) (rowAt t (tden (rsHalf s d)))ᵀ (colAt t (E s d * stack (S s))) := by
    simp [bond, site, ← fromBlocks_diagonal, fromBlocks_multiply, proj, ← smul_eq_diagonal_mul]
  --> e : ∀ (t : Ix), bond s d w * tpM (rsOut x) t • site s d t u v = diagonal ((proj mpBond).diag ⊕ᵥ fun x => ↑w) * tpM (rsOut x) t • fromBlocks (site s d t u v).toBlocks₁₁ (rowAt t (tden (rsArm s d))) (rowAt t (tden (rsHalf s d)))ᵀ (colAt t (E s d * stack (S s)))
  simp only [e, mat, rsMean]
  --> ⊢ (frame s hs).Flow d (fun t => diagonal ((proj mpBond).diag ⊕ᵥ fun x => ↑w) * tpM (rsOut x) t • fromBlocks (site s d t u v).toBlocks₁₁ (rowAt t (tden (rsArm s d))) (rowAt t (tden (rsHalf s d)))ᵀ (colAt t (E s d * stack (S s)))) (of fun i j => (if ↑i < rsB then 1 else z) * (rsFlow s d x ↑i ↑j - (1 - z) * if ↑i < rsB ∧ ↑j < rsB then tpNrm3 (rsSite s d 1) 0 (rsNear s d ↑i) (rsFar s d ↑j) (rsOut x) else 0))
  refine .diag (F := frame s hs) (y := of fun a b => _) (fun a b => ?_) (fun a => if a < rsB then 1 else z) (fun _ => ite_nonneg zero_le_one (v.2.1.trans hv)) ?_; swap
  --> ⊢ ∀ (i : Ix ⊕ Ix × Ix), |((proj mpBond).diag ⊕ᵥ fun x => ↑w) i| ≤ if ↑((frame s hs).f i) < rsB then 1 else z
  · have (a b : ℕ) : ¬rsB * (a + 1) + b < rsB := by rw [Nat.mul_succ]; /-> ⊢ ¬rsB * a + rsB + b < rsB -/ omega
    simp [frame, C.lt, this, abs_of_nonneg w.2.1, hw]; /-> ⊢ ∀ (a : Ix), |proj mpBond a a| ≤ 1 -/ simp [proj, apply_ite, ite_le_one]
  --> a b : Fin rsK
  --> ⊢ sch 0 ((frame s hs).near d a * stack fun x_1 => tpM (rsOut x) x_1 • fromBlocks (site s d x_1 u v).toBlocks₁₁ (rowAt x_1 (tden (rsArm s d))) (rowAt x_1 (tden (rsHalf s d)))ᵀ (colAt x_1 (E s d * stack (S s))) * (frame s hs).far d b) ≤ of (fun a b => rsFlow s d x ↑a ↑b + -((1 - z) * if ↑a < rsB ∧ ↑b < rsB then tpNrm3 (rsSite s d 1) 0 (rsNear s d ↑a) (rsFar s d ↑b) (rsOut x) else 0)) a b
  rw [of_apply, rsFlow]
  refine le_of_le_of_eq (four (a < rsB) (b < rsB) (.refl _) (Equiv.sumProdDistrib ..).symm (three u v hv fun h => @le3 _ (rsSite s d h) (rsNear s d a) (rsFar s d b) (rsOut x)) (@arm_le _ s d (rsArm s d) a x b) (tp3 (@le0 _ (rsHalf s d) (rsFar s d b) (rsOut x) (rsOne a) (rsTwo a)))
    (mul_op s x b (m := em a) (V := E s d) (e := fun c => if d = 0 then rsBond s 0 a (rsVia b c) else rsBond s 0 (rsVia b c) a) fun c => by rw [E, rsBond, rsBond]; split; exact le0; rw [tden_tp]; exact tp3 le0) ?_)
    (by by_cases h : a < rsB <;> by_cases k : b < rsB <;> simp [h, k]; /-> h : ↑a < rsB;  k : ↑b < rsB  ⊢ ∑ i ∈ range 3, tpNrm3 (rsSite s d i) 0 (rsNear s d ↑a) (rsFar s d ↑b) (rsOut x) - (1 - z) * … = ∑ i ∈ range 3, tpNrm3 (rsSite s d i) 0 (rsNear s d ↑a) (rsFar s d ↑b) (rsOut x) + -((1 - z) * tpNrm3 (rsSite s d 1) 0 (rsNear s d ↑a) (rsFar s d ↑b) (rsOut x)) -/ ring)
  by_cases h : a < rsB <;> by_cases k : b < rsB <;> simp [near_eq, far_eq, h, k, stack, rowAt, colAt, site] <;> intros <;> ring
theorem cap (a b) : sch 2 ((frame s hs).near 0 a * bond s 0 u * (frame s hs).near 1 b) ≤ rsCap s a b := by
  rw [rsCap]
  --> ⊢ … ≤ if ↑a < rsB then if ↑b < rsB then tpNrm (ident mpBond) 12 (rsNear s 0 ↑a) 1024 (rsNear s 1 ↑b) 1024 else 0 else if ↑b < rsB then 0 else rsBond s 12 ↑a ↑b
  refine four _ _ (.refl _) (.refl _) (D := u.1 • (diagonal (em a) * E s 0 * diagonal (em b))) ((sch_submatrix_le _ _ (Prod.mk_left_injective i0) (Prod.mk_left_injective i0)).trans le2) (sch_zero _).le (sch_zero _).le
    (by grw [rsBond, ← le2, sch_smul, abs_of_nonneg u.2.1, u.2.2, one_mul]; rfl) ?_
  --> ⊢ ∀ (i j : Ix ⊕ Ix × Ix), … ((Equiv.refl (Ix ⊕ Ix × Ix)) i) ((Equiv.refl (Ix ⊕ Ix × Ix)) j) = if (i.isLeft = true ↔ ↑a < rsB) ∧ (j.isLeft = true ↔ ↑b < rsB) then fromBlocks ((MM (rsNear s 0 ↑a) 1024 * tden (ident mpBond) * MM (rsNear s 1 ↑b) 1024).submatrix (fun a => (a, i0)) fun a => (a, i0)) 0 0 (↑u • (diagonal (em ↑a) * E s 0 * diagonal (em ↑b))) i j else 0
  have (b c : Ix) : den (ident mpBond) (c, i0) (b, i0) = proj mpBond c b := congr($(den2_ident _) c b)
  by_cases h : a < rsB <;> by_cases k : b < rsB <;> simp [near_eq, h, k, bond, this, mul_assoc, mul_left_comm]
theorem window (a b) : l2 (fun t : Ix × Ix => (frame s hs).nu (tpM (rsOut x) t.1 • site s 0 t.1 u 1 * bond s 0 1 * tpM (rsOut y) t.2 • site s 0 t.2 1 v -
    tpM (rsOut x) t.1 • site s 0 t.1 u 0 * bond s 0 0 * tpM (rsOut y) t.2 • site s 0 t.2 0 v) a b) ≤ rsWin s x y a b := by
  let G d := tden (add (rsHalf s d) (join (rsSite s d d) (rsY s (1 - d)))) * stack (S s)
  let M t t' h := rowAt t (colAt t' (tden (rsMain s h)))
  have e t t' : site s 0 t u 1 * bond s 0 1 * site s 0 t' 1 v - site s 0 t u 0 * bond s 0 0 * site s 0 t' 0 v = fromBlocks (u.1 • M t t' 0 + v.1 • M t t' 1 + M t t' 2)
      (rowAt t (colAt t' (G 1))) (rowAt t (colAt t' (G 0)ᵀ)) (rowAt t (colAt t' ((E s 0 * stack (S s))ᵀ * stack (S s))ᵀ)) := by
    rw [site_bond, site_bond, sub_eq_iff_eq_add]
    --> ⊢ site s 0 t u 1 * fromBlocks 1 0 0 (↑1 • E s 0) * site s 0 t' 1 v = … + site s 0 t u 0 * fromBlocks 1 0 0 (↑0 • E s 0) * site s 0 t' 0 v
    simp [G, M, E, site, fromBlocks_multiply, fromBlocks_add, rsMain, rsCat, Matrix.add_mul, Matrix.mul_add, Matrix.mul_assoc]
    and_intros <;> module
  simp only [smul_mul_assoc, mul_smul_comm, ← smul_sub, e]; clear e
  --> ⊢ (l2 fun t => (frame s hs).nu (tpM (rsOut y) t.2 • tpM (rsOut x) t.1 • fromBlocks (↑u • M t.1 t.2 0 + ↑v • M t.1 t.2 1 + M t.1 t.2 2) (rowAt t.1 (colAt t.2 (G 1))) (rowAt t.1 (colAt t.2 (G 0)ᵀ)) (rowAt t.1 (colAt t.2 ((E s 0 * stack (S s))ᵀ * stack (S s))ᵀ))) a b) ≤ rsWin s x y ↑a ↑b
  have k (X : Ix × Ix → Matrix (Ix ⊕ Ix × Ix) (Ix ⊕ Ix × Ix) ℝ) : l2 (fun t => sch 2 (X t)) ≤ sch 2 (of fun r c : _ × _ => X (r.2, c.2) r.1 c.1) :=
    (hs_stack X).trans_le (hs_le_of_map (fun i r => ((i, r.2.1), r.1, r.2.2)) (fun r c => (r.1, c.1, r.2, c.2)) fun _ _ _ => ⟨rfl, le_rfl⟩)
  --> k : ∀ (X : Ix × Ix → Matrix (Ix ⊕ Ix × Ix) (Ix ⊕ Ix × Ix) ℝ), (l2 fun t => sch 2 (X t)) ≤ sch 2 (of fun r c => X (r.2, c.2) r.1 c.1)
  refine (k _).trans (le_of_le_of_eq (four (a < rsB) (b < rsB) (Equiv.sumProdDistrib ..).symm (Equiv.sumProdDistrib ..).symm
    (three u v v.2.2 fun h => @le2 _ (rsMain s h) (rsFar s 1 a) (rsOut x) (rsFar s 0 b) (rsOut y))
    (mul_op s y b fun c => le2.trans (rsEdge.eq_1 s 1 x a (rsVia b c)).ge) (tp3 (mul_op s x a fun c => le2.trans (rsEdge.eq_1 s 0 y b (rsVia a c)).ge))
    (tp3 (mul_op s x a fun c => tp3 (mul_op s y b fun k => le2.trans (rsBond.eq_1 s 12 (rsVia a c) (rsVia b k)).ge))) ?_) ?_)
  · by_cases h : a < rsB <;> by_cases k : b < rsB <;> simp [far_eq, h, k, rowAt, colAt, G, M, E, -transpose_mul] <;> intros <;> ring
  have {a c} (h : ¬a < rsB) : ¬rsVia a c < rsB := by have := Nat.mul_le_mul_left rsB (Nat.div_pos (not_lt.1 h) C.h.size.2); rw [rsVia]; /-> this : rsB * Nat.succ 0 ≤ rsB * (a / rsB)  ⊢ ¬rsB * (a / rsB) + c < rsB -/ omega
  rw [rsWin, sub_self, zero_mul, sub_zero]; split_ifs with h k k <;> try rfl
  --> h : ¬↑a < rsB;  k : ¬↑b < rsB
  --> ⊢ ∑ c ∈ range rsB, (∑ c_1 ∈ range rsB, rsBond s 12 (rsVia (↑a) c) (rsVia (↑b) c_1) * rsOp s y c_1 (↑b % rsB)) * rsOp s x c (↑a % rsB) = ∑ x_1 ∈ range rsB, (∑ k ∈ range rsB, rsCap s (rsVia (↑a) x_1) (rsVia (↑b) k) * rsOp s y k (↑b % rsB)) * rsOp s x x_1 (↑a % rsB)
  simp only [rsCap, this h, this k, if_false]

theorem flow_left (z : ℝ) (l : v ≤ z) : (frame s hs).Flow 1 (fun t => (tpM (rsOut x) t • site s 0 t u v * bond s 0 v)ᵀ) (mat (rsMean s 1 x z)) := by
  convert flow s 1 x u v v hs z l l using 2; /-> x✝ : Ix  ⊢ (tpM (rsOut x) x✝ • site s 0 x✝ u v * bond s 0 v)ᵀ = bond s 1 v * tpM (rsOut x) x✝ • site s 1 x✝ u v -/ simp [site, bond, E, fromBlocks_transpose, proj]
theorem site_ok (x : Fin rsB) : (frame s hs).Site (bond s 0 u) (bond s 0 v) (fun t => tpM (rsOut x) t • site s 0 t u v) (mat (rsData s (8 + 2 * x))) := by
  have f (a : Fin _) (i : Fin _) := C.h.flow s hs x x.2 a a.2 i i.2
  --> f : ∀ (a : Fin rsK) (i : Fin rsN), ∑ b ∈ range rsK, rsData s 7 (↑i) b * rsFlow s 1 (↑x) (↑a) b ≤ rsMul s (8 + 2 * ↑x) 7 ↑i ↑a ∧ (↑a = 0 ∨ ∑ b ∈ range rsK, rsFlow s 0 (↑x) (↑a) b * rsData s 4 b ↑i ≤ rsMul s 4 (8 + 2 * ↑x) ↑a ↑i)
  have e d : rsFlow s d x = rsMean s d x 1 := by ext; /-> ⊢ rsFlow s d (↑x) x✝¹ x✝ = rsMean s d (↑x) 1 x✝¹ x✝ -/ simp [rsMean]
  simp only [rsMul, sum_range, e] at f
  --> f : ∀ (a : Fin rsK) (i : Fin rsN), ∑ i_1, rsData s 7 ↑i ↑i_1 * rsMean s 1 (↑x) 1 ↑a ↑i_1 ≤ ∑ i_1, rsData s (8 + 2 * ↑x) ↑i ↑i_1 * rsData s 7 ↑i_1 ↑a ∧ (↑a = 0 ∨ ∑ i_1, rsMean s 0 (↑x) 1 ↑a ↑i_1 * rsData s 4 ↑i_1 ↑i ≤ ∑ i_1, rsData s 4 ↑a ↑i_1 * rsData s (8 + 2 * ↑x) ↑i_1 ↑i)
  refine ⟨mat_pos s hs _, fun a b => (cap s u hs a b).trans ?_, ⟨_, flow_left s x u v hs 1 v.2.2, fun i a => (f a i).1⟩, _, flow s 0 x u v u hs 1 v.2.2 u.2.2,
    fun a h i => (f a i).2.resolve_left (Fin.val_ne_of_ne h)⟩
  --> a b : Fin rsK
  --> ⊢ rsCap s ↑a ↑b ≤ min (((frame s hs).L * (frame s hs).R) a b) (((frame s hs).L' * (frame s hs).R') a b)
  simp only [frame, mat_mul]; /-> ⊢ rsCap s ↑a ↑b ≤ min (mat (rsMul s 4 5) a b) (mat (rsMul s 6 7) a b) -/ exact le_min_iff.2 (C.h.cap s hs a a.2 b b.2)

theorem res_le (e : ℕ) : l2 ((fun t => cyc (fun i => S s (t i) * pairM (tden3 (mpF s)) (tden3 (mpA (1 - s)))) - mps (tden3 (mpF s)) thW t) / ringWt e) ≤ rsRes e s := by
  have key (x : ZMod thW → Fin rsB) := Frame.ring C.h.wide (ε := 1e-40) (by norm_num) (fun i u v => site_ok s u v hs (x i)) (fun i => mat_pos s hs (9 + 2 * x i))
    (fun i u => mat (rsMean s 1 (x i) u)) (fun i j => mat (rsWin s (x i) (x j)))
    (fun i u => by ext a b; by_cases h : a < rsB <;> simp [mat, rsMean, h, -mul_ite]; ring) (fun i u v => flow_left s _ u v hs _ le_rfl) (fun i j u v => window s _ _ u v hs) fun z i j a b => by
      --> x : ZMod thW → Fin rsB;  z i j : ZMod thW;  a b : Fin rsN
      --> ⊢ (1e-40 • ((frame s hs).R * (mat (rsMean s 1 (↑(x z)) (1 / ↑thW)))ᵀ * (mat (rsWin s ↑(x i) ↑(x j)) * (frame s hs).L))) a b ≤ (mat (rsData s (8 + 2 * ↑(x z))) * (mat (rsData s (9 + 2 * ↑(x i))) * mat (rsData s (8 + 2 * ↑(x j))))) a b
      have := C.h.win a a.2 b b.2 s hs _ (x z).2 _ (x i).2 _ (x j).2
      --> this : 1e-40 * ∑ a_1 ∈ range rsK, rsLeft s (↑(x z)) (↑a) a_1 * rsRight s (↑(x i)) (↑(x j)) a_1 ↑b ≤ ∑ q ∈ range rsN, rsData s (8 + 2 * ↑(x z)) (↑a) q * rsRest s (↑(x i)) (↑(x j)) q ↑b
      simp only [rsLeft, rsRight, rsRest, rsFirst, rsMul, sum_range] at this
      --> this : 1e-40 * ∑ i_1, (∑ i, rsData s 5 ↑a ↑i * rsMean s 1 (↑(x z)) (1 / ↑thW) ↑i_1 ↑i) * ∑ i_2, rsWin s ↑(x i) ↑(x j) ↑i_1 ↑i_2 * rsData s 4 ↑i_2 ↑b ≤ ∑ i_1, rsData s (8 + 2 * ↑(x z)) ↑a ↑i_1 * ∑ i_2, rsData s (9 + 2 * ↑(x i)) ↑i_1 ↑i_2 * rsData s (8 + 2 * ↑(x j)) ↑i_2 ↑b
      exact this
  --> key : ∀ (x : ZMod thW → Fin rsB), (1e-40 * l2 fun t => (cyc fun i => tpM (rsOut ↑(x i)) (t i) • site s 0 (t i) 1 1 * bond s 0 1) - cyc fun i => tpM (rsOut ↑(x i)) (t i) • site s 0 (t i) 0 0 * bond s 0 0) ≤ (cyc fun i => mat (rsData s (8 + 2 * ↑(x i))) + mat (rsData s (9 + 2 * ↑(x i)))) - cyc fun i => mat (rsData s (8 + 2 * ↑(x i)))
  have e1 (t : ZMod thW → Ix) : cyc (fun i => site s 0 (t i) 1 1 * bond s 0 1) = cyc fun i => S s (t i) * pairM (tden3 (mpF s)) (tden3 (mpA (1 - s))) := by
    simp only [site_full, Matrix.mul_assoc]; rw [cyc_mul_comm]; /-> ⊢ (cyc fun i => S s (t i) * ((tden3 (rsY s 1))ᵀ.fromCols 1 * bond s 0 1) * fromRows (tden3 (rsY s 0)) 1) = … -/ simp [bond, E, rsE, fromCols_mul_fromBlocks, fromCols_mul_fromRows, Matrix.mul_assoc, mul_sub]
  have e0 (t : ZMod thW → Ix) : cyc (fun i => site s 0 (t i) 0 0 * bond s 0 0) = mps (tden3 (mpF s)) thW t := by
    have : bond s 0 0 = fromRows (proj mpBond) (0 : Matrix (Ix × Ix) Ix ℝ) * fromCols (1 : Matrix Ix Ix ℝ) (0 : T3 Ix) := by rw [fromRows_mul_fromCols]; /-> ⊢ bond s 0 0 = fromBlocks (proj mpBond * 1) (proj mpBond * 0) (0 * 1) (0 * 0) -/ simp [bond]
    simp only [this, ← Matrix.mul_assoc]; rw [cyc_mul_comm, mps, ← cyc_rot (slice _ <| t ·) 1]; /-> ⊢ (cyc fun i => fromCols 1 0 * (site s 0 (t (i + 1)) 0 0 * (proj mpBond).fromRows 0)) = cyc fun i => slice (tden3 (mpF s)) (t (i + 1)) -/ simp [site, fromBlocks_mul_fromRows, fromCols_mul_fromRows, ← site_two]
  simp only [smul_mul_assoc, cyc_smul, e0, e1, ← mul_sub] at key
  --> key : ∀ (x : ZMod thW → Fin rsB), (1e-40 * l2 fun t => (∏ i, tpM (rsOut ↑(x i)) (t i)) * ((cyc fun i => S s (t i) * pairM (tden3 (mpF s)) (tden3 (mpA (1 - s)))) - mps (tden3 (mpF s)) thW t)) ≤ …
  rw [rsRes]
  --> ⊢ … ≤ √(rsZ e s 3 - rsZ e s 2 - rsZ e s 1 + rsZ e s 0) / 1e-40
  let c x := (thWt e (rsEnd x))⁻¹
  have c0 (x : ZMod thW → ℕ) : 0 ≤ ∏ i, c (x i) := prod_nonneg fun _ _ => inv_nonneg.2 thWt_pos.le
  have le R : l2 (R / ringWt e) ≤ l2 fun t => (∏ i, c (C.lab (t i))) * R t := l2_mono fun t => by
    --> R : (ZMod thW → Ix) → ℝ;  t : ZMod thW → Ix  ⊢ |(R / ringWt e) t| ≤ |(∏ i, c (Ctx.lab (t i))) * R t|
    simp only [Pi.div_apply, div_eq_inv_mul, ringWt, ← prod_inv_distrib, abs_mul, abs_prod, c, abs_inv, abs_of_pos thWt_pos]
    --> ⊢ (∏ x, (thWt e (t x).id)⁻¹) * |R t| ≤ (∏ x, (thWt e (rsEnd (Ctx.lab (t x))))⁻¹) * |R t|
    gcongr with i
    --> ⊢ ∀ i ∈ univ, 0 ≤ (thWt e (t i).id)⁻¹
    exacts [fun _ _ => inv_nonneg.2 thWt_pos.le, thWt_pos, thWt_mono (by have := (C.spec (t i) _).2 rfl; simp only [InT, rsSpan, inSpan_span] at this; /-> i : ZMod thW;  a✝ : i ∈ univ;  this : rsEnd (Ctx.lab (t i)) ≤ min (t i).id 65534 ∧ min (t i).id 65534 < rsEnd (Ctx.lab (t i) + 1) ∧ min (t i).id 65534 < 65535  ⊢ rsEnd (Ctx.lab (t i)) ≤ (t i).id ∨ rsCut 2 + rsCut (rsB - 1) ≤ (t i).id -/ omega)]
  refine (le _).trans ((le_div_iff₀' (by norm_num)).2 (Real.le_sqrt_of_sq_le (le_of_eq_of_le ?_ ((sum_le_sum fun x _ => (pow_le_pow_left₀ (mul_nonneg (c0 _) (by positivity))
    (mul_le_mul_of_nonneg_left (key x) (c0 (x ·))) 2).trans_eq (by simp only [damped, cyc_smul]; simp [dom, c, mul_sub])).trans (z_le C.h e hs)))))
  --> ⊢ (1e-40 * l2 fun t => (∏ i, c (Ctx.lab (t i))) * (… - mps (tden3 (mpF s)) thW t)) ^ 2 = ∑ i, ((∏ i_1, c ↑(i i_1)) * (1e-40 * l2 fun t => (∏ i_1, tpM (rsOut ↑(i i_1)) (t i_1)) * ((cyc fun i => S s (t i) * pairM (tden3 (mpF s)) (tden3 (mpA (1 - s)))) - mps (tden3 (mpF s)) thW t))) ^ 2
  clear_value c
  simp only [mul_pow, mul_left_comm _ ((1e-40 : ℝ) ^ 2), ← Finset.mul_sum]; congr 1
  --> ⊢ (l2 …) ^ 2 = ∑ i, (∏ i_1, c ↑(i i_1)) ^ 2 * (l2 …) ^ 2
  simp only [l2_sq, mul_pow, Finset.mul_sum, ← prod_pow, ← mul_assoc, ← prod_mul_distrib]; rw [sum_comm]; congr! 1 with t
  --> t : ZMod thW → Ix;  a✝ : t ∈ univ
  --> ⊢ (∏ x, c (Ctx.lab (t x)) ^ 2) * … ^ 2 = ∑ x, (∏ x_1, c ↑(x x_1) ^ 2 * tpM (rsOut ↑(x x_1)) (t x_1) ^ 2) * … ^ 2
  rw [← Finset.sum_mul, ← Fintype.prod_sum fun i (x : Fin rsB) => c x ^ 2 * tpM (rsOut x) (t i) ^ 2]
  --> ⊢ … = (∏ i, ∑ j, c ↑j ^ 2 * tpM (rsOut ↑j) (t i) ^ 2) * …
  simp only [fun i => (sum_range (n := rsB) fun x => c x ^ 2 * tpM (rsOut x) i ^ 2).symm]; /-> ⊢ … = (∏ x, ∑ i ∈ range rsB, c i ^ 2 * tpM (rsOut i) (t x) ^ 2) * … -/ simp [rsOut, C.spec, C.lt]

omit C hs in
theorem _root_.Kag.Tp.residOK [Tp.Legs] (top : TopOK) (find : ∀ x t (m : ℕ → ℕ), Tp.NN t m (tden x) ≤ tpFind tpFacts x t (m 0) (m 1) (m 2) (m 3)) (h : Facts.Res) (e : ℕ) :
    ResidOK (rowT (tden3 (mpA 0)) (tden3 (mpA 1)) thW) (ringWt e) (mps (tden3 (mpF 1)) thW) (mps (tden3 (mpF 0)) thW) (rsRes e 0) (rsRes e 1) := by
  have M : Monotone rsEnd := monotone_nat_of_le_succ fun n => by rw [rsEnd.eq_1 (n + 1)]; /-> n : ℕ  ⊢ rsEnd n ≤ if n + 1 = 0 then 0 else max (rsEnd (n + 1 - 1)) (if n + 1 < rsB then rsCut (n + 1) else 65535) -/ simp
  have (i : Ix) : ∃ c < rsB, ∀ a, InT (rsSpan a) i ↔ c = a := by
    have (b) (l : min i.id 65534 < rsEnd b) : ∃ c < b, rsEnd c ≤ min i.id 65534 ∧ min i.id 65534 < rsEnd (c + 1) := by
      induction b; rw [rsEnd] at l; cases l; /-> a✝ : min i.id 65534 < rsEnd n✝ → ∃ c < n✝, rsEnd c ≤ min i.id 65534 ∧ min i.id 65534 < rsEnd (c + 1);  l : min i.id 65534 < rsEnd (n✝ + 1)  ⊢ ∃ c < n✝ + 1, rsEnd c ≤ min i.id 65534 ∧ min i.id 65534 < rsEnd (c + 1) -/ grind
    obtain ⟨c, l⟩ := this rsB (by rw [rsEnd]; /-> ⊢ min i.id 65534 < if rsB = 0 then 0 else max (rsEnd (rsB - 1)) (if rsB < rsB then rsCut rsB else 65535) -/ simp [h.size.2.ne'])
    --> c : ℕ;  l : c < rsB ∧ rsEnd c ≤ min i.id 65534 ∧ min i.id 65534 < rsEnd (c + 1)
    refine ⟨c, l.1, fun a => ?_⟩
    --> a : ℕ
    have := @M (c + 1) a; have := @M (a + 1) c
    --> this✝ : c + 1 ≤ a → rsEnd (c + 1) ≤ rsEnd a;  this : a + 1 ≤ c → rsEnd (a + 1) ≤ rsEnd c
    simp only [InT, rsSpan, inSpan_span]; /-> ⊢ rsEnd a ≤ min i.id 65534 ∧ min i.id 65534 < rsEnd (a + 1) ∧ min i.id 65534 < 65535 ↔ c = a -/ grind
  choose lab lt spec using this
  --> lab : Ix → ℕ;  lt : ∀ (i : Ix), lab i < rsB;  spec : ∀ (i : Ix) (a : ℕ), InT (rsSpan a) i ↔ lab i = a
  let _ : Ctx := ⟨top, find, h, lab, lt, spec⟩
  refine ⟨le_of_eq_of_le ?_ (res_le 0 two_pos e), le_of_eq_of_le ?_ (res_le 1 one_lt_two e)⟩ <;> congr 2 <;> ext t
  --> t : ZMod thW → Ix
  --> ⊢ (rowT (tden3 (mpA 0)) (tden3 (mpA 1)) thW *ᵥ mps (tden3 (mpF 0)) thW - mps (tden3 (mpF 0)) thW) t = (cyc fun i => S 0 (t i) * pairM (tden3 (mpF 0)) (tden3 (mpA (1 - 0)))) - mps (tden3 (mpF 0)) thW t
  rw [← cyc_mul_comm (fun _ => pairM (tden3 (mpF 0)) (tden3 (mpA (1 - 0)))) (S 0 <| t ·)]
  --> ⊢ … = (cyc fun i => … * S 0 (t i)) - mps (tden3 (mpF 0)) thW t
  all_goals simp [pairM, S, Finset.mul_sum, Finset.sum_mul, cyc_sum, ← mul_kronecker_mul, cyc_kron, mulVec, dotProduct, rowT, mps, mul_comm]

end
end Kag.Rs

end

section -- VM.Crude

/-! The fallback of `nrm`. -/
namespace Kag.VM
open Finset Numerics Matrix
noncomputable section
set_option maxHeartbeats 400000

theorem leaf_le (k m : ℕ) {S : ℝ} (h0 : 0 ≤ S) (hm : 65535 ≤ m) (hs : ∀ a < 65535, 2 * spin a < m)
    (h : ∀ a < 65535, ∀ b < 65535, ∀ c < 65535, ∀ d < 65535, ∀ J < m, |leafRed k a b c d J| ≤ S) : sch 2 (leafT k) ≤ m ^ 10 * S := by
  have m1 : (2 : ℝ) ≤ m := by norm_cast; /-> ⊢ 2 ≤ m -/ omega
  have e {N n : ℕ} {f : ℕ → ℝ} {c : ℝ} (hn : n ≤ m) (hc : 0 ≤ c) (z : ∀ a < N, ¬a < n → f a = 0) (h : ∀ a < n, f a ≤ c) : ∑ a ∈ range N, f a ≤ m * c := by
    grw [← sum_subset (inter_subset_left (s₂ := range n)) fun a l i => z a (by simpa using l) (by simp_all),
      sum_le_card_nsmul _ _ c fun a i => h a (by simp_all), nsmul_eq_mul, card_le_card inter_subset_right, card_range, hn]
  have z {a} (h : ¬a < 65535) u : ¬InSpan u a := (h ·.lt)
  refine le_of_pow_le_pow_left₀ two_ne_zero (by positivity) ?_
  --> ⊢ sch 2 (leafT k) ^ 2 ≤ (↑m ^ 10 * S) ^ 2
  rw [hs_sq, leafT, maskT_toTen, sum_sq_toTen]
  --> ⊢ (∑ a ∈ range nAll, ∑ b ∈ range nAll, ∑ c ∈ range nAll, ∑ d ∈ range nAll, ∑ J ∈ range (spin a + spin b + 1), if Adm a b c d J then (2 * ↑J + 1) * (if InBox (leafSupp k) a b c d then leafRed k a b c d J else 0) ^ 2 else 0) ≤ (↑m ^ 10 * S) ^ 2
  trans m * (m * (m * (m * (m * (2 * m * S ^ 2)))))
  --> ⊢ … ≤ ↑m * (↑m * (↑m * (↑m * (↑m * (2 * ↑m * S ^ 2)))))
  · iterate 4 refine e hm (by positivity) (fun _ _ h => by simp [InBox, z h]) fun _ _ => ?_
    --> x✝⁶ : x✝⁷ < 65535;  x✝⁴ : x✝⁵ < 65535;  x✝² : x✝³ < 65535;  x✝ : x✝¹ < 65535
    --> ⊢ (∑ J ∈ range (spin x✝⁷ + spin x✝⁵ + 1), if Adm x✝⁷ x✝⁵ x✝³ x✝¹ J then (2 * ↑J + 1) * (if InBox (leafSupp k) x✝⁷ x✝⁵ x✝³ x✝¹ then leafRed k x✝⁷ x✝⁵ x✝³ x✝¹ J else 0) ^ 2 else 0) ≤ ↑m * (2 * ↑m * S ^ 2)
    rename_i a ha b hb c hc d hd
    --> a : ℕ;  ha : a < 65535;  b : ℕ;  hb : b < 65535;  c : ℕ;  hc : c < 65535;  d : ℕ;  hd : d < 65535
    --> ⊢ (∑ J ∈ range (spin a + spin b + 1), if Adm a b c d J then (2 * ↑J + 1) * (if InBox (leafSupp k) a b c d then leafRed k a b c d J else 0) ^ 2 else 0) ≤ ↑m * (2 * ↑m * S ^ 2)
    refine e le_rfl (by positivity) (fun _ _ _ => by have := hs a ha; have := hs b hb; omega) fun J hJ => ?_
    --> J : ℕ;  hJ : J < m  ⊢ (if Adm a b c d J then … else 0) ≤ 2 * ↑m * S ^ 2
    split_ifs; rotate_left; (simp; positivity); /-> h✝ : ¬Adm a b c d J  ⊢ 0 ≤ 2 * ↑m * S ^ 2 -/ positivity
    --> h✝¹ : Adm a b c d J;  h✝ : InBox (leafSupp k) a b c d
    --> ⊢ (2 * ↑J + 1) * leafRed k a b c d J ^ 2 ≤ 2 * ↑m * S ^ 2
    rw [← sq_abs]; gcongr; /-> ⊢ 2 * ↑J + 1 ≤ 2 * ↑m -/ exacts [by norm_cast; omega, h a ha b hb c hc d hd J hJ]
  --> ⊢ ↑m * (↑m * (↑m * (↑m * (↑m * (2 * ↑m * S ^ 2))))) ≤ (↑m ^ 10 * S) ^ 2
  · calc _ = 2 * m ^ 6 * S ^ 2 := by ring
      _ ≤ m ^ 14 * m ^ 6 * S ^ 2 := by gcongr; /-> ⊢ 2 ≤ ↑m ^ 14 -/ exact m1.trans (le_self_pow₀ (by linarith) (by decide))
      _ = _ := by ring

theorem den_le {B : ℝ} (hB : 2 ≤ B) (x : ℕ) (h : ∀ y ≤ x, sch 2 (leafT ((dec y).1 / 8)) ≤ B ∧ |cst ((dec y).1 / 8)| ≤ B) :
    sch 2 (den x) ≤ B ^ 3 ^ x := by
  induction x using Nat.strong_induction_on with | _ x ih
  --> ih : ∀ m < x, (∀ y ≤ m, sch 2 (leafT ((dec y).1 / 8)) ≤ B ∧ |cst ((dec y).1 / 8)| ≤ B) → sch 2 (den m) ≤ B ^ 3 ^ m
  rw [den]; split_ifs with c; swap; /-> c : ¬((dec x).2.1 < x ∧ (dec x).2.2 < x)  ⊢ sch 2 0 ≤ B ^ 3 ^ x -/ (simp; /-> ⊢ 0 ≤ B ^ 3 ^ x -/ positivity)
  --> c : (dec x).2.1 < x ∧ (dec x).2.2 < x
  --> ⊢ sch 2 (opT ((dec x).1 % 8) ((dec x).1 / 8) (den (dec x).2.1) (den (dec x).2.2)) ≤ B ^ 3 ^ x
  obtain ⟨x, rfl⟩ := Nat.exists_eq_add_one.2 (Nat.zero_lt_of_lt c.1)
  --> ih : ∀ m < x + 1, …;  h : ∀ y ≤ x + 1, sch 2 (leafT ((dec y).1 / 8)) ≤ B ∧ |cst ((dec y).1 / 8)| ≤ B
  --> c : (dec (x + 1)).2.1 < x + 1 ∧ (dec (x + 1)).2.2 < x + 1
  --> ⊢ sch 2 (opT ((dec (x + 1)).1 % 8) ((dec (x + 1)).1 / 8) (den (dec (x + 1)).2.1) (den (dec (x + 1)).2.2)) ≤ B ^ 3 ^ (x + 1)
  have i y (l : y < x + 1) : sch 2 (den y) ≤ B ^ 3 ^ x := (ih y l fun z _ => h z (by omega)).trans (by gcongr <;> linarith)
  have X := i _ c.1; have Y := i _ c.2
  --> X : sch 2 (den (dec (x + 1)).2.1) ≤ B ^ 3 ^ x;  Y : sch 2 (den (dec (x + 1)).2.2) ≤ B ^ 3 ^ x
  obtain ⟨L, S⟩ := h _ le_rfl
  --> L : sch 2 (leafT ((dec (x + 1)).1 / 8)) ≤ B;  S : |cst ((dec (x + 1)).1 / 8)| ≤ B
  have : B ≤ B ^ 3 ^ x := le_self_pow₀ (by linarith) (by positivity)
  rw [pow_succ, pow_mul]; generalize B ^ 3 ^ x = C at *
  --> C : ℝ;  i : ∀ y < x + 1, sch 2 (den y) ≤ C;  X : sch 2 (den (dec (x + 1)).2.1) ≤ C
  --> Y : sch 2 (den (dec (x + 1)).2.2) ≤ C;  this : B ≤ C
  --> ⊢ sch 2 (opT ((dec (x + 1)).1 % 8) ((dec (x + 1)).1 / 8) (den (dec (x + 1)).2.1) (den (dec (x + 1)).2.2)) ≤ C ^ 3
  have : C + C ≤ C * C := by nlinarith
  trans C * C; swap; /-> ⊢ C * C ≤ C ^ 3 -/ nlinarith
  --> ⊢ sch 2 (opT ((dec (x + 1)).1 % 8) ((dec (x + 1)).1 / 8) (den (dec (x + 1)).2.1) (den (dec (x + 1)).2.2)) ≤ C * C
  unfold opT; split_ifs
  --> h✝ : (dec (x + 1)).1 % 8 = 0  ⊢ sch 2 (leafT ((dec (x + 1)).1 / 8)) ≤ C * C
  · linarith
  --> h✝¹ : ¬(dec (x + 1)).1 % 8 = 0;  h✝ : (dec (x + 1)).1 % 8 = 1
  --> ⊢ sch 2 (den (dec (x + 1)).2.1 + den (dec (x + 1)).2.2) ≤ C * C
  · grw [sch_add_le' X Y, this]
  --> h✝² : ¬(dec (x + 1)).1 % 8 = 0;  h✝¹ : ¬(dec (x + 1)).1 % 8 = 1;  h✝ : (dec (x + 1)).1 % 8 = 2
  --> ⊢ sch 2 (den (dec (x + 1)).2.1 * (den (dec (x + 1)).2.2)ᵀ) ≤ C * C
  · exact sch_mul_le' X ((sch_transpose ..).trans_le Y)
  --> h✝⁴ : ¬(dec (x + 1)).1 % 8 = 0;  h✝³ : ¬(dec (x + 1)).1 % 8 = 1;  h✝² : ¬(dec (x + 1)).1 % 8 = 2
  --> h✝¹ : (dec (x + 1)).1 % 8 = 3;  h✝ : permOK ((dec (x + 1)).1 / 8) = 1
  --> ⊢ sch 2 (permT ((dec (x + 1)).1 / 8) (den (dec (x + 1)).2.1)) ≤ C * C
  · rw [hs_permT (onto_of_ok ‹_›)]; /-> ⊢ sch 2 (den (dec (x + 1)).2.1) ≤ C * C -/ linarith
  --> h✝⁴ : ¬(dec (x + 1)).1 % 8 = 0;  h✝³ : ¬(dec (x + 1)).1 % 8 = 1;  h✝² : ¬(dec (x + 1)).1 % 8 = 2
  --> h✝¹ : (dec (x + 1)).1 % 8 = 3;  h✝ : ¬permOK ((dec (x + 1)).1 / 8) = 1  ⊢ sch 2 0 ≤ C * C
  · rw [sch_zero]; /-> ⊢ 0 ≤ C * C -/ linarith
  --> h✝⁴ : ¬(dec (x + 1)).1 % 8 = 0;  h✝³ : ¬(dec (x + 1)).1 % 8 = 1;  h✝² : ¬(dec (x + 1)).1 % 8 = 2
  --> h✝¹ : ¬(dec (x + 1)).1 % 8 = 3;  h✝ : (dec (x + 1)).1 % 8 = 4
  --> ⊢ sch 2 (maskT (fun a b c d => InSpan ((dec (x + 1)).1 / 8 / 4) (legOf (a, b) (c, d) ((dec (x + 1)).1 / 8 % 4))) (den (dec (x + 1)).2.1)) ≤ C * C
  · grw [hs_mask]; linarith
  --> h✝⁵ : ¬(dec (x + 1)).1 % 8 = 0;  h✝⁴ : ¬(dec (x + 1)).1 % 8 = 1;  h✝³ : ¬(dec (x + 1)).1 % 8 = 2
  --> h✝² : ¬(dec (x + 1)).1 % 8 = 3;  h✝¹ : ¬(dec (x + 1)).1 % 8 = 4;  h✝ : (dec (x + 1)).1 % 8 = 5
  --> ⊢ sch 2 (maskT (InPar ((dec (x + 1)).1 / 8)) (den (dec (x + 1)).2.1)) ≤ C * C
  · grw [hs_mask]; linarith
  --> h✝⁶ : ¬(dec (x + 1)).1 % 8 = 0;  h✝⁵ : ¬(dec (x + 1)).1 % 8 = 1;  h✝⁴ : ¬(dec (x + 1)).1 % 8 = 2
  --> h✝³ : ¬(dec (x + 1)).1 % 8 = 3;  h✝² : ¬(dec (x + 1)).1 % 8 = 4;  h✝¹ : ¬(dec (x + 1)).1 % 8 = 5
  --> h✝ : (dec (x + 1)).1 % 8 = 6  ⊢ sch 2 (-den (dec (x + 1)).2.1) ≤ C * C
  · rw [sch_neg]; linarith
  --> h✝⁶ : ¬(dec (x + 1)).1 % 8 = 0;  h✝⁵ : ¬(dec (x + 1)).1 % 8 = 1;  h✝⁴ : ¬(dec (x + 1)).1 % 8 = 2
  --> h✝³ : ¬(dec (x + 1)).1 % 8 = 3;  h✝² : ¬(dec (x + 1)).1 % 8 = 4;  h✝¹ : ¬(dec (x + 1)).1 % 8 = 5
  --> h✝ : ¬(dec (x + 1)).1 % 8 = 6  ⊢ sch 2 (cst ((dec (x + 1)).1 / 8) • den (dec (x + 1)).2.1) ≤ C * C
  · rw [sch_smul]; /-> ⊢ |cst ((dec (x + 1)).1 / 8)| * sch 2 (den (dec (x + 1)).2.1) ≤ C * C -/ exact mul_le_mul (by linarith) X (sch_nonneg ..) (by linarith)

theorem crude (x : ℕ) : sch 2 (den x) ≤ dagCrude x := by
  delta dagCrude; extract_lets n m s
  --> n m : ℕ;  s : ℝ  ⊢ sch 2 (den x) ≤ (↑(m ^ 10) * (s + ↑(2 ^ 64))) ^ 3 ^ x
  have hn : n = 2 ^ 64 + x + ∑ y ∈ range nNode, nodeOp y := rfl
  have one {n a v : ℕ} {f : ℕ → ℕ} (h : a < n) (l : v ≤ f a) : v ≤ ∑ a ∈ range n, f a := l.trans (single_le_sum (by simp) (mem_range.2 h))
  have hm : n ≤ m := le_trans (by simp) (card_nsmul_le_sum _ _ 1 (by simp))
  have hs a (h : a < 65535) : 2 * spin a < m := one (a := a) (by omega) le_rfl
  have hk k (h : k < n) : _ ≤ s := single_le_sum (fun _ _ => by positivity) (mem_range.2 h)
  --> hk : ∀ k < n, |cst k| + ↑(∑ a ∈ range n, ∑ b ∈ range n, ∑ c ∈ range n, ∑ d ∈ range n, ∑ J ∈ range m, leafInt k a b c d J) ≤ s
  have s0 : 0 ≤ s := by positivity
  clear_value s m n
  push_cast
  --> ⊢ sch 2 (den x) ≤ (↑m ^ 10 * (s + 18446744073709551616)) ^ 3 ^ x
  have B : s + 2 ^ 64 ≤ m ^ 10 * (s + 2 ^ 64) := le_mul_of_one_le_left (by positivity) (one_le_pow₀ (by norm_cast; /-> ⊢ 1 ≤ m -/ omega))
  refine den_le (by linarith) x fun y hy => ?_
  --> y : ℕ;  hy : y ≤ x
  --> ⊢ sch 2 (leafT ((dec y).1 / 8)) ≤ ↑m ^ 10 * (s + 18446744073709551616) ∧ |cst ((dec y).1 / 8)| ≤ ↑m ^ 10 * (s + 18446744073709551616)
  have : (dec y).1 < n := by
    rw [dec]; split_ifs with l
    --> l : y < nNode  ⊢ (nodeOp y, nodeArg 0 y, nodeArg 1 y).1 < n
    · have := one (f := nodeOp) l le_rfl; dsimp only; /-> this : nodeOp y ≤ ∑ a ∈ range nNode, nodeOp a  ⊢ nodeOp y < n -/ omega
    --> l : ¬y < nNode  ⊢ (Prod.map id Nat.unpair (Nat.unpair (y - (2 ^ 64 + nNode)))).1 < n
    · exact (Nat.unpair_left_le _).trans_lt (by omega)
  replace hk := hk ((dec y).1 / 8) (by omega)
  --> hk : |cst ((dec y).1 / 8)| + ↑(∑ a ∈ range n, ∑ b ∈ range n, ∑ c ∈ range n, ∑ d ∈ range n, ∑ J ∈ range m, leafInt ((dec y).1 / 8) a b c d J) ≤ s
  generalize (dec y).1 / 8 = k at *
  --> k : ℕ
  --> hk : |cst k| + ↑(∑ a ∈ range n, ∑ b ∈ range n, ∑ c ∈ range n, ∑ d ∈ range n, ∑ J ∈ range m, leafInt k a b c d J) ≤ s
  --> ⊢ sch 2 (leafT k) ≤ ↑m ^ 10 * (s + 18446744073709551616) ∧ |cst k| ≤ ↑m ^ 10 * (s + 18446744073709551616)
  refine ⟨leaf_le k m (by positivity) (by omega) hs fun a _ b _ c _ d _ J hJ => ?_, by grw [← Nat.cast_nonneg] at hk; /-> hk : |cst k| + 0 ≤ s  ⊢ |cst k| ≤ ↑m ^ 10 * (s + 18446744073709551616) -/ linarith⟩
  --> a : ℕ;  x✝³ : a < 65535;  b : ℕ;  x✝² : b < 65535;  c : ℕ;  x✝¹ : c < 65535;  d : ℕ;  x✝ : d < 65535
  --> J : ℕ;  hJ : J < m  ⊢ |leafRed k a b c d J| ≤ s + 18446744073709551616
  grw [← abs_nonneg, ← one (a := a) (by omega) <| one (a := b) (by omega) <| one (a := c) (by omega) <| one (a := d) (by omega) <| one hJ le_rfl] at hk
  --> hk : 0 + ↑(leafInt k a b c d J) ≤ s
  unfold leafRed; split_ifs <;> try (simp only [abs_one, abs_zero]; linarith)
  --> h✝² : ¬k = 0;  h✝¹ : ¬k = 1;  h✝ : ¬k < 4
  --> ⊢ |(↑(leafInt k a b c d J) - 2 ^ 62) / 2 ^ leafExp k| ≤ s + 18446744073709551616
  grw [abs_div, div_le_self (abs_nonneg _) (by simp [one_le_pow₀]), abs_sub]
  --> ⊢ |↑(leafInt k a b c d J)| + |2 ^ 62| ≤ s + 18446744073709551616
  norm_num; /-> ⊢ ↑(leafInt k a b c d J) + 4611686018427387904 ≤ s + 18446744073709551616 -/ linarith

end
end Kag.VM

end

section -- VM.Ball


/-! Error propagation, and the proof of all claims. -/
namespace Kag.VM
open Finset Numerics Matrix
noncomputable section
set_option maxHeartbeats 400000

variable {mid : ℕ → Ten} {t b c : ℕ}

theorem root (F : Facts.Ball) (h : b < nBlk) : blRoot b + 1 = blkFirst (b + 1) ∧ itLow (blRoot b) = blkFirst b ∧
    (itPerm (blRoot b) = 228 ∨ nNode ≤ itNode (blRoot b)) ∧ ∀ X, (-1 : ℝ) ^ itNeg (blRoot b) •
      maskT (fun i j k l => InBox (itBox (blRoot b)) i j k l ∧ InPar (itPar (blRoot b)) i j k l) X = maskT (InBox (blkBox b)) X := by
  have H := F.blocks b h
  --> H : blBlockOK b = 1
  rw [blBlockOK, ite1] at H
  --> H : blkFirst b < blkFirst (b + 1) ∧ itLow (blRoot b) = blkFirst b ∧ itNeg (blRoot b) = 0 ∧ itPar (blRoot b) = 65535 ∧ (itPerm (blRoot b) = 228 ∨ nNode ≤ itNode (blRoot b)) ∧ ∀ g < 4, itBox (blRoot b) g = blkBox b g
  obtain ⟨h1, h2, h3, h4, h6, h7⟩ := H
  --> h1 : blkFirst b < blkFirst (b + 1);  h2 : itLow (blRoot b) = blkFirst b;  h3 : itNeg (blRoot b) = 0
  --> h4 : itPar (blRoot b) = 65535;  h6 : itPerm (blRoot b) = 228 ∨ nNode ≤ itNode (blRoot b)
  --> h7 : ∀ g < 4, itBox (blRoot b) g = blkBox b g
  refine ⟨by rw [blRoot]; omega, h2, h6, fun X => ent_ext fun e => ?_⟩
  --> X : Ten;  e : ℕ → Ix  ⊢ ent ((-1) ^ itNeg (blRoot b) • …) e = ent (maskT (InBox (blkBox b)) X) e
  simp [h3, h4, InBox, h7, show InPar .. from inP_all e]; /-> ⊢ (if InSpan (blkBox b 0) (e 0).id ∧ InSpan (blkBox b 1) (e 1).id ∧ InSpan (blkBox b 2) (e 2).id ∧ InSpan (blkBox b 3) (e 3).id then ent X e else 0) = if InSpan (blkBox b 0) (e 0).id ∧ InSpan (blkBox b 1) (e 1).id ∧ InSpan (blkBox b 2) (e 2).id ∧ InSpan (blkBox b 3) (e 3).id then ent X e else 0 -/ congr

theorem first_le (F : Facts.Ball) (h : b ≤ nBlk) : blkFirst b ≤ blkFirst nBlk := by
  induction h using Nat.decreasingInduction with
  --> ⊢ blkFirst nBlk ≤ blkFirst nBlk
  | self => rfl
  --> h : b < nBlk;  ih : blkFirst (b + 1) ≤ blkFirst nBlk
  | of_succ b h ih => have H := F.blocks b h; rw [blBlockOK, ite1] at H; /-> H : blkFirst b < blkFirst (b + 1) ∧ itLow (blRoot b) = blkFirst b ∧ itNeg (blRoot b) = 0 ∧ itPar (blRoot b) = 65535 ∧ (itPerm (blRoot b) = 228 ∨ nNode ≤ itNode (blRoot b)) ∧ ∀ g < 4, itBox (blRoot b) g = blkBox b g -/ exact H.1.le.trans ih

theorem link (F : Facts.Ball) (M : ∀ b < nBlk, MidOK mid b) {k : ℕ} (hk : k < 2) (H : blLink b c k = 1) :
    c < nBlk ∧ ∀ p, p ≠ 1 → sch p (if k = 0 then (mid b)ᵀ else mid b * (mid b)ᵀ) ≤ sch p (mid c) + blkRnd c := by
  rw [blLink, ite1] at H
  --> H : b < c ∧ c < nBlk ∧ blRoot c = blkFirst c ∧ itKind (blRoot c) = k ∧ itA (blRoot c) = b ∧ (if k = 1 then itB (blRoot c) = b else itPerm (blRoot c) = 78) ∧ ∀ g < 4, blkBox c g = blkBox b (if k = 1 then g % 2 else (g + 2) % 4)
  obtain ⟨h1, l, h2, h3, h4, h5, h6⟩ := H
  --> h1 : b < c;  l : c < nBlk;  h2 : blRoot c = blkFirst c;  h3 : itKind (blRoot c) = k
  --> h4 : itA (blRoot c) = b;  h5 : if k = 1 then itB (blRoot c) = b else itPerm (blRoot c) = 78
  --> h6 : ∀ g < 4, blkBox c g = blkBox b (if k = 1 then g % 2 else (g + 2) % 4)
  refine ⟨l, fun p hp => ?_⟩
  --> p : ℕ;  hp : p ≠ 1
  obtain ⟨r, -, -, e⟩ := root F l
  --> r : blRoot c + 1 = blkFirst (c + 1)
  --> e : ∀ (X : Ten), (-1) ^ itNeg (blRoot c) • maskT (fun i j k l => InBox (itBox (blRoot c)) i j k l ∧ InPar (itPar (blRoot c)) i j k l) X = maskT (InBox (blkBox c)) X
  have s : Supp (blkBox b) (mid b) := (M b (h1.trans l)).box ▸ supp_mask _ _
  have : Supp (blkBox c) (if k = 0 then (mid b)ᵀ else mid b * (mid b)ᵀ) := fun e z g hg => by
    --> e : ℕ → Ix;  z : ent (if k = 0 then (mid b)ᵀ else mid b * (mid b)ᵀ) e ≠ 0;  g : ℕ;  hg : g < 4
    --> ⊢ InSpan (blkBox c g) (e g).id
    rw [h6 g hg]; interval_cases k
    --> hk : 0 < 2;  h3 : itKind (blRoot c) = 0
    --> h5 : if 0 = 1 then itB (blRoot c) = b else itPerm (blRoot c) = 78
    --> h6 : ∀ g < 4, blkBox c g = blkBox b (if 0 = 1 then g % 2 else (g + 2) % 4)
    --> z : ent (if 0 = 0 then (mid b)ᵀ else mid b * (mid b)ᵀ) e ≠ 0
    --> ⊢ InSpan (blkBox b (if 0 = 1 then g % 2 else (g + 2) % 4)) (e g).id
    · obtain ⟨_, _, _, _⟩ := s.box z; /-> left✝² : InSpan (blkBox b 0) (e 2, e 3).1.id;  left✝¹ : InSpan (blkBox b 1) (e 2, e 3).2.id;  left✝ : InSpan (blkBox b 2) (e 0, e 1).1.id;  right✝ : InSpan (blkBox b 3) (e 0, e 1).2.id -/ interval_cases g <;> assumption
    --> hk : 1 < 2;  h3 : itKind (blRoot c) = 1
    --> h5 : if 1 = 1 then itB (blRoot c) = b else itPerm (blRoot c) = 78
    --> h6 : ∀ g < 4, blkBox c g = blkBox b (if 1 = 1 then g % 2 else (g + 2) % 4)
    --> z : ent (if 1 = 0 then (mid b)ᵀ else mid b * (mid b)ᵀ) e ≠ 0
    --> ⊢ InSpan (blkBox b (if 1 = 1 then g % 2 else (g + 2) % 4)) (e g).id
    · have := s.op s (k := 2) (by decide) 0 e z g hg; /-> this : InSpan (suppOp 2 0 (blkBox b) (blkBox b) g) (e g).id -/ interval_cases g <;> exact this
  grw [sch_le_add_sub p _ (mid c), sch_le_hs p (_ - _), ← (M c l).rnd, sch_sub_comm, ← r, ← h2, Nat.Ico_succ_singleton, sum_singleton, itemT, e]
  conv_lhs => rw [← this.mask, ← this.mask]
  interval_cases k <;> simp at h5 <;> simp [h3, h4, h5, permT, permLeg]; /-> hk : 0 < 2;  h3 : itKind (blRoot c) = 0;  h6 : ∀ g < 4, blkBox c g = blkBox b (if 0 = 1 then g % 2 else (g + 2) % 4);  this : Supp (blkBox c) (if 0 = 0 then (mid b)ᵀ else mid b * (mid b)ᵀ);  h5 : itPerm (blRoot c) = 78  ⊢ sch 2 (mid c - maskT (InBox (blkBox c)) (maskT (InBox (blkBox c)) (mid b)ᵀ)) ≤ sch 2 (mid c - maskT (InBox (blkBox c)) (maskT (InBox (blkBox c)) (of fun r c => mid b c r))) -/ rfl

theorem pow_ok (F : Facts.Ball) (M : ∀ b < nBlk, MidOK mid b) (f : ℕ) (h : b < nBlk) {p : ℕ} (hp : p ≠ 1) : sch p (mid b) ≤ blPow f b p := by
  induction f using Nat.strong_induction_on generalizing b p with | _ f ih
  --> ih : ∀ m < f, ∀ {b : ℕ}, b < nBlk → ∀ {p : ℕ}, p ≠ 1 → sch p (mid b) ≤ blPow m b p
  have := (sch_le_hs p _).trans (M b h).mag
  --> this : sch p (mid b) ≤ blkMag b
  rw [blPow]; split_ifs with c l l <;> try exact this
  --> c : ¬(f = 0 ∨ 0 < p ∧ p < 4);  l : blLink b (blkNext b) 0 = 1
  --> ⊢ sch p (mid b) ≤ blPow (f - 1) (blkNext b) p + blkRnd (blkNext b)
  · obtain ⟨l, e⟩ := link F M (by decide) l
    --> l : blkNext b < nBlk
    --> e : ∀ (p : ℕ), p ≠ 1 → sch p (if 0 = 0 then (mid b)ᵀ else mid b * (mid b)ᵀ) ≤ sch p (mid (blkNext b)) + blkRnd (blkNext b)
    grw [← ih _ (by omega) l hp, ← e p hp]; /-> ⊢ sch p (mid b) ≤ sch p (if 0 = 0 then (mid b)ᵀ else mid b * (mid b)ᵀ) -/ simp
  --> c : ¬(f = 0 ∨ 0 < p ∧ p < 4);  l✝ : ¬blLink b (blkNext b) 0 = 1;  l : blLink b (blkNext b) 1 = 1
  --> ⊢ sch p (mid b) ≤ √(blPow (f - 1) (blkNext b) (p / 2) + blkRnd (blkNext b))
  · obtain ⟨l, e⟩ := link F M (by decide) l
    --> l : blkNext b < nBlk
    --> e : ∀ (p : ℕ), p ≠ 1 → sch p (if 1 = 0 then (mid b)ᵀ else mid b * (mid b)ᵀ) ≤ sch p (mid (blkNext b)) + blkRnd (blkNext b)
    apply Real.le_sqrt_of_sq_le
    --> ⊢ sch p (mid b) ^ 2 ≤ blPow (f - 1) (blkNext b) (p / 2) + blkRnd (blkNext b)
    grw [← ih _ (by omega) l (by omega), ← e _ (by omega), if_neg one_ne_zero, sch_gramT _ _ _ rfl]
    --> ⊢ sch p (mid b) ^ 2 ≤ sch (2 * (p / 2)) (mid b) ^ 2
    obtain rfl | z := eq_or_ne p 0
    --> hp : 0 ≠ 1;  this : sch 0 (mid b) ≤ blkMag b;  c : ¬(f = 0 ∨ 0 < 0 ∧ 0 < 4)
    --> ⊢ sch 0 (mid b) ^ 2 ≤ sch (2 * (0 / 2)) (mid b) ^ 2
    · rfl
    --> z : p ≠ 0
    · exact pow_le_pow_left₀ (sch_nonneg ..) (sch_anti _ _ _ (inv_anti₀ (by norm_cast; omega) (by norm_cast; omega))) _

theorem within {g : ℕ} (H : blWithin t g = 1) (hg : g < 4) {e : ℕ → Ix} (h : ¬InSpan (itBox t g) (e g).id) :
    ent (val t - ∑ s ∈ Ico (itLow t) (t + 1), itemT mid s) e = 0 := by
  rw [blWithin, ite1] at H
  --> H : ∀ i < t + 1 - itLow t, meet (itBox (itLow t + i) g) (itBox t g) = itBox (itLow t + i) g
  rw [ent_sub, val, ent_view, if_neg (h <| ·.1 g hg), zero_sub, neg_eq_zero, sum_Ico_eq_sum_range, ent, Matrix.sum_apply]
  --> ⊢ ∑ c ∈ range (t + 1 - itLow t), itemT mid (itLow t + c) (e 0, e 1) (e 2, e 3) = 0
  refine sum_eq_zero fun i hi => ?_
  --> i : ℕ;  hi : i ∈ range (t + 1 - itLow t)  ⊢ itemT mid (itLow t + i) (e 0, e 1) (e 2, e 3) = 0
  change ent (itemT mid _) e = 0
  --> ⊢ ent (itemT mid (itLow t + i)) e = 0
  rw [itemT, ent_smul, ent_mask, if_neg, mul_zero]
  --> ⊢ ¬(InBox (itBox (itLow t + i)) (e 0).id (e 1).id (e 2).id (e 3).id ∧ InPar (itPar (itLow t + i)) (e 0).id (e 1).id (e 2).id (e 3).id)
  intro b
  --> b : InBox (itBox (itLow t + i)) (e 0).id (e 1).id (e 2).id (e 3).id ∧ InPar (itPar (itLow t + i)) (e 0).id (e 1).id (e 2).id (e 3).id
  --> ⊢ False
  have := inBox_iff.1 b.1 g hg
  --> this : InSpan (itBox (itLow t + i) g) (e g).id
  rw [← H i (mem_range.1 hi), inSpan_meet] at this
  --> this : InSpan (itBox (itLow t + i) g) (e g).id ∧ InSpan (itBox t g) (e g).id
  exact h this.2

theorem hs_ortho {X Y : Ten} {r s : ℝ} (hX : sch 2 X ≤ r) (hY : sch 2 Y ≤ s) (h : ∀ e, ent X e = 0 ∨ ent Y e = 0) : sch 2 (X + Y) ≤ √(r ^ 2 + s ^ 2) := by
  refine Real.le_sqrt_of_sq_le (le_trans ?_ (add_le_add (pow_le_pow_left₀ (sch_nonneg ..) hX 2) (pow_le_pow_left₀ (sch_nonneg ..) hY 2)))
  --> ⊢ sch 2 (X + Y) ^ 2 ≤ sch 2 X ^ 2 + sch 2 Y ^ 2
  simp only [hs_sq, ← sum_add_distrib]
  --> ⊢ ∑ i, ∑ j, (X + Y) i j ^ 2 ≤ ∑ x, ∑ x_1, (X x x_1 ^ 2 + Y x x_1 ^ 2)
  refine sum_le_sum fun i _ => sum_le_sum fun j _ => ?_
  --> i : Ix × Ix;  x✝¹ : i ∈ univ;  j : Ix × Ix;  x✝ : j ∈ univ  ⊢ (X + Y) i j ^ 2 ≤ X i j ^ 2 + Y i j ^ 2
  obtain h | h : X i j = 0 ∨ Y i j = 0 := h (legOf i j) <;> simp [h]

def Inv (mid : ℕ → Ten) (t : ℕ) : Prop := itLow t ≤ t ∧ sch 2 (val t - ∑ s ∈ Ico (itLow t) (t + 1), itemT mid s) ≤ blErr t

theorem rad_of_inv (F : Facts.Ball) (M : ∀ b < nBlk, MidOK mid b) (ih : ∀ s < t, Live s → Inv mid s) (o : Old t b) :
    sch 2 (box b - mid b) ≤ blErr (blRoot b) + blkRnd b := by
  obtain ⟨r, l, p, e⟩ := root F o.1
  --> r : blRoot b + 1 = blkFirst (b + 1);  l : itLow (blRoot b) = blkFirst b
  --> p : itPerm (blRoot b) = 228 ∨ nNode ≤ itNode (blRoot b)
  --> e : ∀ (X : Ten), (-1) ^ itNeg (blRoot b) • maskT (fun i j k l => InBox (itBox (blRoot b)) i j k l ∧ InPar (itPar (blRoot b)) i j k l) X = maskT (InBox (blkBox b)) X
  replace p := p.resolve_right o.2.2.not_ge
  --> p : itPerm (blRoot b) = 228
  have i := (ih _ o.2.1 ⟨o.2.2, p ▸ onto_id⟩).2
  --> i : sch 2 (val (blRoot b) - ∑ s ∈ Ico (itLow (blRoot b)) (blRoot b + 1), itemT mid s) ≤ blErr (blRoot b)
  rw [r, l, val, view, e, p, permT_id] at i
  --> i : sch 2 (maskT (InBox (blkBox b)) (core (itNode (blRoot b)) (itBox (blRoot b) 4) (itBox (blRoot b) 5)) - ∑ s ∈ Ico (blkFirst b) (blkFirst (b + 1)), itemT mid s) ≤ blErr (blRoot b)
  have m := M b o.1
  --> m : MidOK mid b
  grw [← i, ← m.rnd, sch_sub_comm _ (mid b), ← hs_mask (InBox (blkBox b)) (maskT _ _ - _), mask_sub, (supp_mask _ _).mask]
  --> ⊢ sch 2 (box b - mid b) ≤ sch 2 (maskT (InBox (blkBox b)) (core (itNode (blRoot b)) (itBox (blRoot b) 4) (itBox (blRoot b) 5)) - maskT (InBox (blkBox b)) (∑ s ∈ Ico (blkFirst b) (blkFirst (b + 1)), itemT mid s)) + sch 2 (maskT (InBox (blkBox b)) (∑ t ∈ Ico (blkFirst b) (blkFirst (b + 1)), itemT mid t) - mid b)
  apply sch_sub_le_add

theorem item_zero (h : 4 ≤ itKind t) : itemT mid t = 0 := by
  rw [itemT, if_neg (by omega), if_neg (by omega), if_neg (by omega), if_neg (by omega)]; /-> ⊢ (-1) ^ itNeg t • maskT (fun a b c d => InBox (itBox t) a b c d ∧ InPar (itPar t) a b c d) 0 = 0 -/ exact ent_ext (by simp)

theorem Old.eq (o : Old t b) : t ≠ 0 ∧ min (blRoot b) (t - 1) = blRoot b := by have := o.2.1; /-> this : blRoot b < t -/ omega

theorem step (F : Facts.Ball) (M : ∀ b < nBlk, MidOK mid b) (ih : ∀ s < t, Live s → Inv mid s) (ht : t < blkFirst nBlk) (l : Live t) : Inv mid t := by
  have rad {b} := @rad_of_inv mid t b F M ih
  --> rad : ∀ {b : ℕ}, Old t b → sch 2 (box b - mid b) ≤ blErr (blRoot b) + blkRnd b
  have mag {b} (o : Old t b) := (sch_le_add_sub 2 (box b) _).trans (add_le_add (M b o.1).mag (rad o))
  --> mag : ∀ {b : ℕ}, Old t b → sch 2 (box b) ≤ blkMag b + (blErr (blRoot b) + blkRnd b)
  have op {b} (o : Old t b) := (sch_le_add_sub 0 (box b) _).trans (add_le_add (pow_ok F M 12 o.1 zero_ne_one) ((op_le_sch ..).trans (rad o)))
  --> op : ∀ {b : ℕ}, Old t b → sch 0 (box b) ≤ blPow 12 b 0 + (blErr (blRoot b) + blkRnd b)
  have H := F.items t ht
  --> H : blItemOK t (itKind t) (itNode t) (itLow (t - 1) - 1) = 1
  have n := l.1.not_ge
  --> n : ¬nNode ≤ itNode t
  rw [blItemOK, ite1] at H
  rw [Inv, blErr, if_neg n]
  obtain ⟨k, e, H⟩ | ⟨z, e, H⟩ | ⟨z, e, e', H⟩ := H.resolve_left n
  --> k : itKind t < 8;  e : itLow t = t;  H : blLeafOK t (itKind t) (itNode t) (nodeOp (itNode t)) = 1
  --> ⊢ (long)
  · refine ⟨e.le, ?_⟩
    rw [e, Nat.Ico_succ_singleton, sum_singleton]
    have pm (p : itPerm t = 228) X : (-1 : ℝ) ^ itNeg t • maskT (fun a b c d => InBox (itBox t) a b c d ∧ InPar (itPar t) a b c d) X = view t X := by
      rw [view, p, permT_id]
    rw [blLeafOK, ite1] at H
    obtain ⟨k, -, s⟩ | ⟨k, H⟩ | ⟨h0, h1, H⟩ := H
    --> k : itKind t = 0 ∨ itKind t = 5;  s : blCopy t = 1  ⊢ (long)
    · obtain ⟨o, s⟩ := copy s
      --> o : Old t (itA t);  s : val t = view t (box (itA t))  ⊢ (long)
      rw [s]
      obtain k | k := k
      --> k : itKind t = 0  ⊢ (long)
      · grw [itemT, if_pos k, ← view, ← view_sub, hs_view l.2, rad o]; simp [k, o.eq]
      --> k : itKind t = 5  ⊢ (long)
      · grw [item_zero (by omega), sub_zero, hs_view l.2, mag o]; simp [k, o.eq]
    --> k : itKind t = 4;  H : itPar t = 0 ∨ ∏ g ∈ range 4, (spanHi (blBox t g) - spanLo (blBox t g)) = 0
    --> ⊢ (long)
    · suffices val t = 0 by simp [this, item_zero, k]
      obtain H | H := H
      --> H : itPar t = 0
      · exact ent_ext fun e => by simp [val, ent_view, H, InP, InPar]
      --> H : ∏ g ∈ range 4, (spanHi (blBox t g) - spanLo (blBox t g)) = 0
      · obtain ⟨g, hg, H⟩ := prod_eq_zero_iff.1 H
        --> g : ℕ;  hg : g ∈ range 4;  H : spanHi (blBox t g) - spanLo (blBox t g) = 0
        exact (view_congr fun e i => by obtain ⟨_, _⟩ := i g (mem_range.1 hg); omega).trans view_zero
    --> h0 : nodeArg 0 (itNode t) < itNode t;  h1 : nodeArg 1 (itNode t) < itNode t  ⊢ (long)
    have d := den_node l.1 h0 h1
    --> d : den (itNode t) = opT (nodeOp (itNode t) % 8) (nodeOp (itNode t) / 8) (den (nodeArg 0 (itNode t))) (den (nodeArg 1 (itNode t)))
    --> ⊢ (long)
    have m {X Y} q := @val_mul t X Y ⟨l.1, q, h0, h1⟩
    --> m : ∀ {X Y : Ten}, nodeOp (itNode t) = 2 → Fits t 0 X → Fits t 1 Y → val t = view t (inner (blInner t 2) (blInner t 3) X * Yᵀ)
    --> ⊢ (long)
    obtain ⟨k, q, p, A, B⟩ | ⟨k, q, p⟩ | ⟨k, q, p, s⟩ | ⟨k, q, H⟩ | ⟨k', q, H⟩ := H
    --> k : itKind t = 1;  q : nodeOp (itNode t) = 2;  p : itPerm t = 228;  A : blOperand t (itA t) 0 = 1
    --> B : blOperand t (itB t) 1 = 1  ⊢ (long)
    · obtain ⟨⟨a, fa⟩, e, a', A⟩ := operand A
      --> a : Old t (itA t);  fa : Fits t 0 (box (itA t))
      --> e : inner (blInner t 2) (blInner t 3) (box (itA t)) = box (itA t);  a' : Old t (blkRef (itA t))
      --> A : sch 0 (box (itA t)) ≤ sch 0 (box (blkRef (itA t)))  ⊢ (long)
      obtain ⟨⟨b, fb⟩, -, b', B⟩ := operand B
      --> b : Old t (itB t);  fb : Fits t 1 (box (itB t));  b' : Old t (blkRef (itB t))
      --> B : sch 0 (box (itB t)) ≤ sch 0 (box (blkRef (itB t)))  ⊢ (long)
      have r (X Y x y : Ten) : X * Yᵀ - x * yᵀ = (X - x) * Yᵀ + x * (Y - y)ᵀ := by simp [sub_mul, mul_sub]
      grw [m q fa fb, e, itemT, pm p, if_neg (by omega), if_pos k, ← view_sub, hs_view l.2, r]
      simp only [k, a.eq, b.eq, a'.eq, b'.eq, blMulErr, blOp, if_false, if_true, Nat.reduceEqDiff, Nat.reduceLeDiff]
      --> ⊢ sch 2 ((box (itA t) - mid (itA t)) * (box (itB t))ᵀ + mid (itA t) * (box (itB t) - mid (itB t))ᵀ) ≤ (blErr (blRoot (itA t)) + blkRnd (itA t)) * (blPow 12 (blkRef (itB t)) 0 + (blErr (blRoot (blkRef (itB t))) + blkRnd (blkRef (itB t)))) + (blPow 12 (blkRef (itA t)) 0 + (blErr (blRoot (blkRef (itA t))) + blkRnd (blkRef (itA t))) + (blErr (blRoot (itA t)) + blkRnd (itA t))) * (blErr (blRoot (itB t)) + blkRnd (itB t))
      refine sch_add_le' (sch_mul_le' (q := 0) (rad a) ?_) (sch_mul_le' (p := 0) (q := 2) ?_ ?_)
      --> ⊢ sch 0 (box (itB t))ᵀ ≤ blPow 12 (blkRef (itB t)) 0 + …
      · grw [sch_transpose, B, op b']
      --> ⊢ sch 0 (mid (itA t)) ≤ … + …
      · grw [sch_le_add_sub _ _ (box (itA t)), A, op a', sch_sub_comm, op_le_sch 2, rad a]
      --> ⊢ sch 2 (box (itB t) - mid (itB t))ᵀ ≤ blErr (blRoot (itB t)) + blkRnd (itB t)
      · grw [sch_transpose, rad b]
    --> k : itKind t = 2;  q : nodeOp (itNode t) = 8 * itB t;  p : itPerm t = 228  ⊢ (long)
    · rw [val, core_plain (by omega), d, itemT, pm p]; simp [k, q, opT]
    --> k : itKind t = 3;  q : nodeOp (itNode t) = 7 + 8 * itB t;  p : itPerm t = 228
    --> s : blSource t (nodeArg 0 (itNode t)) = 1  ⊢ (long)
    · obtain ⟨o, s⟩ := source s
      --> o : Old t (itA t)
      --> s : ∀ (e : ℕ → Ix), InB (blBox t) e → ent (den (nodeArg 0 (itNode t))) e = ent (box (itA t)) e
      --> ⊢ (long)
      rw [show nodeOp (itNode t) % 8 = 7 by omega, show nodeOp (itNode t) / 8 = itB t by omega] at d
      --> d : den (itNode t) = opT 7 (itB t) (den (nodeArg 0 (itNode t))) (den (nodeArg 1 (itNode t)))
      --> ⊢ (long)
      grw [val, core_plain (by omega), view_congr (Y := cst (itB t) • box (itA t)) fun e i => by simp [d, opT, s e i], itemT, pm p, ← view_sub, hs_view l.2]
      simp [k, o.eq, ← smul_sub]; /-> ⊢ |cst (itB t)| * sch 2 (box (itA t) - mid (itA t)) ≤ |cst (itB t)| * (blErr (blRoot (itA t)) + blkRnd (itA t)) -/ grw [rad o]
    --> k : itKind t = 4;  q : nodeOp (itNode t) = 2
    --> H : spanHi (blInner t 2) ≤ spanLo (blInner t 2) ∨ spanHi (blInner t 3) ≤ spanLo (blInner t 3)
    --> ⊢ (long)
    · rw [m (X := 0) q (fun _ _ i => by unfold InSpan at i; omega) fun _ _ _ => rfl]
      simp [inner, view_zero, item_zero, k]
    --> k' : 6 ≤ itKind t;  q : nodeOp (itNode t) = 2;  H : blFactor t (itA t) (itKind t - 6) = 1  ⊢ (long)
    · obtain ⟨o, f⟩ := factor H
      --> o : Old t (itA t);  f : Fits t (itKind t - 6) (box (itA t))  ⊢ (long)
      have z := (F.zeros t ht).resolve_left (by omega)
      --> z : blkMag (itA t) + blRad (itA t) ≤ 0  ⊢ (long)
      rw [blRad] at z
      --> z : blkMag (itA t) + (blErr (blRoot (itA t)) + blkRnd (itA t)) ≤ 0  ⊢ (long)
      rw [sch_eq_zero.1 (((mag o).trans z).antisymm (sch_nonneg ..))] at f
      --> f : Fits t (itKind t - 6) 0  ⊢ (long)
      rw [item_zero (by omega)]
      interval_cases itKind t
      --> k : 6 < 8;  k' : 6 ≤ 6;  H : blFactor t (itA t) (6 - 6) = 1;  f : Fits t (6 - 6) 0  ⊢ (long)
      · rw [m q f fun _ _ _ => rfl]; simp [inner, view_zero]
      --> k : 7 < 8;  k' : 6 ≤ 7;  H : blFactor t (itA t) (7 - 6) = 1;  f : Fits t (7 - 6) 0  ⊢ (long)
      · rw [m q (fun _ _ _ => rfl) f]; simp [view_zero]
  --> z : 0 < t;  e : itLow t = itLow (t - 1)
  --> H : itKind t = 8 ∧ nodeArg 0 (itNode t) < itNode t ∧ nodeArg 1 (itNode t) < itNode t ∧ blUnaryOK t (nodeArg 0 (itNode t)) (nodeOp (itNode t) % 8) (nodeOp (itNode t) / 8) = 1 ∨ itKind t = 9 ∧ blSubstOK t (itNode (blRoot (itA t))) = 1
  --> ⊢ (long)
  · have i := ih (t - 1) (by omega)
    --> i : Live (t - 1) → Inv mid (t - 1)  ⊢ (long)
    rw [Inv, ← e, Nat.sub_add_cancel z] at i
    --> i : Live (t - 1) → itLow t ≤ t - 1 ∧ sch 2 (val (t - 1) - ∑ s ∈ Ico (itLow t) t, itemT mid s) ≤ blErr (t - 1)
    --> ⊢ (long)
    obtain ⟨k, h0, h1, H⟩ | ⟨k, H⟩ := H
    --> k : itKind t = 8;  h0 : nodeArg 0 (itNode t) < itNode t;  h1 : nodeArg 1 (itNode t) < itNode t
    --> H : blUnaryOK t (nodeArg 0 (itNode t)) (nodeOp (itNode t) % 8) (nodeOp (itNode t) / 8) = 1  ⊢ (long)
    · obtain ⟨l', v⟩ := unary l h0 h1 H
      --> l' : Live (t - 1);  v : val t = val (t - 1)  ⊢ (long)
      obtain ⟨j, i⟩ := i l'
      --> j : itLow t ≤ t - 1;  i : sch 2 (val (t - 1) - ∑ s ∈ Ico (itLow t) t, itemT mid s) ≤ blErr (t - 1)
      --> ⊢ (long)
      refine ⟨by omega, ?_⟩
      rw [sum_Ico_succ_top (by omega)]; simpa [k, item_zero, v, z.ne'] using i
    --> k : itKind t = 9;  H : blSubstOK t (itNode (blRoot (itA t))) = 1  ⊢ (long)
    · rw [blSubstOK, ite1] at H
      --> H : blIsSum (itNode (blRoot (itA t))) = 1 ∧ nodeArg 0 (itNode (blRoot (itA t))) = itNode t ∧ blFull t = 1 ∧ permOK (itPerm t) = 1 ∧ blSource t (itNode (blRoot (itA t))) = 1 ∧ blDown t (t - 1) (nodeArg 1 (itNode (blRoot (itA t)))) 228 1 4 0 = 1
      --> ⊢ (long)
      obtain ⟨a, h0, f, -, s, H⟩ := H
      --> a : blIsSum (itNode (blRoot (itA t))) = 1;  h0 : nodeArg 0 (itNode (blRoot (itA t))) = itNode t
      --> f : blFull t = 1;  s : blSource t (itNode (blRoot (itA t))) = 1
      --> H : blDown t (t - 1) (nodeArg 1 (itNode (blRoot (itA t)))) 228 1 4 0 = 1  ⊢ (long)
      obtain ⟨o, s⟩ := source s
      --> o : Old t (itA t)
      --> s : ∀ (e : ℕ → Ix), InB (blBox t) e → ent (den (itNode (blRoot (itA t)))) e = ent (box (itA t)) e
      --> ⊢ (long)
      obtain ⟨l', v⟩ := down H l.2 (den (itNode t) - den (itNode (blRoot (itA t)))) (by simp [(den_sum o.2.2 a).1, h0])
      --> l' : Live (t - 1);  v : view t (den (itNode t) - den (itNode (blRoot (itA t)))) = val (t - 1)
      --> ⊢ (long)
      obtain ⟨j, i⟩ := i l'
      --> j : itLow t ≤ t - 1;  i : sch 2 (val (t - 1) - ∑ s ∈ Ico (itLow t) t, itemT mid s) ≤ blErr (t - 1)
      --> ⊢ (long)
      refine ⟨by omega, ?_⟩
      rw [sum_Ico_succ_top (by omega)]; simp [k, item_zero, o.eq]
      --> ⊢ sch 2 (val t - ∑ k ∈ Ico (itLow t) t, itemT mid k) ≤ blkMag (itA t) + (blErr (blRoot (itA t)) + blkRnd (itA t)) + blErr (t - 1)
      grw [← i, ← mag o, ← hs_view (X := box _) l.2, ← sch_add_le, ← v, ← view_congr s, view_sub, val, core_full f, ← add_sub_assoc, add_sub_cancel]
  --> z : itLow (t - 1) - 1 + 1 < t;  e : itLow (t - 1) = itLow (t - 1) - 1 + 1
  --> e' : itLow t = itLow (itLow (t - 1) - 1)
  --> H : itKind t = 10 ∧ blIsSum (itNode t) = 1 ∧ blDown t (t - 1) (nodeArg 0 (itNode t)) 228 0 4 0 = 1 ∧ blDown t (itLow (t - 1) - 1) (nodeArg 1 (itNode t)) 228 0 4 0 = 1 ∨ itKind t = 11 ∧ (itA t < 4 ∨ itA t < 6 ∧ nodeOp (itNode t) = 2) ∧ blPart t (t - 1) (span 0 (itB t)) = 1 ∧ blPart t (itLow (t - 1) - 1) (span (itB t) 65535) = 1
  --> ⊢ (long)
  · rw [blAdd, blOrtho]
    generalize itLow (t - 1) - 1 = c at *
    --> c : ℕ;  z : c + 1 < t;  e : itLow (t - 1) = c + 1;  e' : itLow t = itLow c
    --> H : itKind t = 10 ∧ blIsSum (itNode t) = 1 ∧ … ∧ blDown t c (nodeArg 1 (itNode t)) 228 0 4 0 = 1 ∨ itKind t = 11 ∧ … ∧ … ∧ blPart t c (span (itB t) 65535) = 1
    --> ⊢ (long)
    have k : 10 ≤ itKind t ∧ itKind t ≠ 8 ∧ t ≠ 0 ∧ c ≤ t - 1 := by omega
    obtain ⟨l1, l2, v⟩ : Live (t - 1) ∧ Live c ∧ val t = val (t - 1) + val c := by
      obtain ⟨-, s, A, B⟩ | ⟨-, s, A, B⟩ := H
      swap; /-> s : itA t < 4 ∨ itA t < 6 ∧ nodeOp (itNode t) = 2;  A : blPart t (t - 1) (span 0 (itB t)) = 1;  B : blPart t c (span (itB t) 65535) = 1 -/ exact val_split l.2 s A B
      --> s : blIsSum (itNode t) = 1;  A : blDown t (t - 1) (nodeArg 0 (itNode t)) 228 0 4 0 = 1
      --> B : blDown t c (nodeArg 1 (itNode t)) 228 0 4 0 = 1
      have A := down A l.2 (den (nodeArg 0 (itNode t))) (by simp)
      --> A : Live (t - 1) ∧ view t (den (nodeArg 0 (itNode t))) = val (t - 1)
      have B := down B l.2 (den (nodeArg 1 (itNode t))) (by simp)
      --> B : Live c ∧ view t (den (nodeArg 1 (itNode t))) = val c
      exact ⟨A.1, B.1, by rw [val, core_plain (den_sum l.1 s).2, (den_sum l.1 s).1, view_add, A.2, B.2]⟩
    obtain ⟨j1, i1⟩ := ih _ (by omega) l1
    --> j1 : itLow (t - 1) ≤ t - 1
    --> i1 : sch 2 (val (t - 1) - ∑ s ∈ Ico (itLow (t - 1)) (t - 1 + 1), itemT mid s) ≤ blErr (t - 1)
    --> ⊢ (long)
    obtain ⟨j2, i2⟩ := ih _ (by omega) l2
    --> j2 : itLow c ≤ c;  i2 : sch 2 (val c - ∑ s ∈ Ico (itLow c) (c + 1), itemT mid s) ≤ blErr c  ⊢ (long)
    have w := @within mid (t - 1)
    --> w : ∀ {g : ℕ}, blWithin (t - 1) g = 1 → g < 4 → ∀ {e : ℕ → Ix}, ¬InSpan (itBox (t - 1) g) (e g).id → ent (val (t - 1) - ∑ s ∈ Ico (itLow (t - 1)) (t - 1 + 1), itemT mid s) e = 0
    --> ⊢ (long)
    rw [e, Nat.sub_add_cancel (by omega)] at i1 w
    --> i1 : sch 2 (val (t - 1) - ∑ s ∈ Ico (c + 1) t, itemT mid s) ≤ blErr (t - 1)
    --> w : ∀ {g : ℕ}, blWithin (t - 1) g = 1 → g < 4 → ∀ {e : ℕ → Ix}, ¬InSpan (itBox (t - 1) g) (e g).id → ent (val (t - 1) - ∑ s ∈ Ico (c + 1) t, itemT mid s) e = 0
    --> ⊢ (long)
    refine ⟨by omega, ?_⟩
    rw [sum_Ico_succ_top (by omega), item_zero (by omega), add_zero, e', ← sum_Ico_consecutive _ (n := c + 1) (by omega) z.le, v, add_comm (Finset.sum _ _), add_sub_add_comm]
    simp only [k, k.1.not_gt, min_eq_left, if_true, if_false]
    --> ⊢ sch 2 (val (t - 1) - ∑ i ∈ Ico (c + 1) t, itemT mid i + (val c - ∑ i ∈ Ico (itLow c) (c + 1), itemT mid i)) ≤ if ∑ g ∈ range 4, blApart (t - 1) c g = 0 then blErr (t - 1) + blErr c else √(blErr (t - 1) ^ 2 + blErr c ^ 2)
    split_ifs with a; /-> a : ∑ g ∈ range 4, blApart (t - 1) c g = 0  ⊢ … ≤ blErr (t - 1) + blErr c -/ exact sch_add_le' i1 i2
    --> a : ¬∑ g ∈ range 4, blApart (t - 1) c g = 0  ⊢ … ≤ √(blErr (t - 1) ^ 2 + blErr c ^ 2)
    obtain ⟨g, hg, a⟩ := exists_ne_zero_of_sum_ne_zero a
    --> g : ℕ;  hg : g ∈ range 4;  a : blApart (t - 1) c g ≠ 0
    rw [blApart, ite_ne_right_iff] at a; rw [mem_range] at hg
    --> hg : g < 4
    --> a : (spanHi (meet (itBox (t - 1) g) (itBox c g)) ≤ spanLo (meet (itBox (t - 1) g) (itBox c g)) ∧ blWithin (t - 1) g = 1 ∧ blWithin c g = 1) ∧ 1 ≠ 0
    obtain ⟨a, A, B⟩ := a.1
    --> a : spanHi (meet (itBox (t - 1) g) (itBox c g)) ≤ spanLo (meet (itBox (t - 1) g) (itBox c g))
    --> A : blWithin (t - 1) g = 1;  B : blWithin c g = 1
    refine hs_ortho i1 i2 fun e => (not_and_or.1 ?_).imp (w A hg) (within B hg)
    --> e : ℕ → Ix  ⊢ ¬(InSpan (itBox (t - 1) g) (e g).id ∧ InSpan (itBox c g) (e g).id)
    rw [← inSpan_meet, InSpan]; /-> ⊢ ¬(spanLo (meet (itBox (t - 1) g) (itBox c g)) ≤ (e g).id ∧ (e g).id < spanHi (meet (itBox (t - 1) g) (itBox c g))) -/ omega

theorem inv_all (F : Facts.Ball) (M : ∀ b < nBlk, MidOK mid b) (t : ℕ) : t < blkFirst nBlk → Live t → Inv mid t := by
  induction t using Nat.strong_induction_on with | _ t ih => exact fun h => step F M (fun s l => ih s l (l.trans h)) h

theorem claims (F : Facts.Ball) (M : HeapOK) : Claims := by
  obtain ⟨mid, M⟩ := M
  --> mid : ℕ → Ten;  M : ∀ b < nBlk, MidOK mid b
  intro x p hp
  --> x p : ℕ;  hp : p ≠ 1  ⊢ sch p (den x) ≤ nrm x p
  rw [nrm]; generalize claimFind 20 0 x p = c
  --> c : ℕ
  --> ⊢ sch p (den x) ≤ if x = 0 then 0 else if c < nClaim ∧ claimNode c = x ∧ claimP c = p then claimVal c else dagCrude x
  split_ifs with z h
  --> z : x = 0  ⊢ sch p (den x) ≤ 0
  · simp [z]
  swap; /-> z : ¬x = 0;  h : ¬(c < nClaim ∧ claimNode c = x ∧ claimP c = p)  ⊢ sch p (den x) ≤ dagCrude x -/ exact (sch_le_hs p _).trans (crude x)
  --> z : ¬x = 0;  h : c < nClaim ∧ claimNode c = x ∧ claimP c = p  ⊢ sch p (den x) ≤ claimVal c
  have H := F.claims c h.1
  --> H : blClaimOK (claimBlk c) (claimNode c) (claimP c) (claimVal c - blRad (claimBlk c)) = 1
  rw [h.2.1, h.2.2, blClaimOK, ite1, blRad] at H
  obtain ⟨C, v, H⟩ := H
  --> C : blCovers (blkFirst nBlk) (claimBlk c) x (supp x 0) (supp x 1) (supp x 2) (supp x 3) = 1
  --> v : 0 ≤ claimVal c - (blErr (blRoot (claimBlk c)) + blkRnd (claimBlk c))
  --> H : if 0 < p ∧ p % 3 = 0 then blPow 12 (claimBlk c) (2 * (p / 3)) * blPow 12 (claimBlk c) (4 * (p / 3)) ^ 2 ≤ (claimVal c - (blErr (blRoot (claimBlk c)) + blkRnd (claimBlk c))) ^ 3 else blPow 12 (claimBlk c) p ≤ claimVal c - (blErr (blRoot (claimBlk c)) + blkRnd (claimBlk c))
  obtain ⟨o, -, C⟩ := covers C
  --> o : Old (blkFirst nBlk) (claimBlk c)
  --> C : ∀ (r s : Ix × Ix), (den x r s ≠ 0 → InSpan (supp x 0) r.1.id ∧ InSpan (supp x 1) r.2.id ∧ InSpan (supp x 2) s.1.id ∧ InSpan (supp x 3) s.2.id) → box (claimBlk c) r s = den x r s
  grw [← Matrix.ext fun r s => C r s den_supp, sch_le_add_sub p _ (mid (claimBlk c)), sch_le_hs p (_ - _), rad_of_inv F M (inv_all F M) o, ← le_sub_iff_add_le]
  --> ⊢ sch p (mid (claimBlk c)) ≤ claimVal c - (blErr (blRoot (claimBlk c)) + blkRnd (claimBlk c))
  have P {p} := @pow_ok mid _ F M 12 o.1 p
  --> P : ∀ {p : ℕ}, p ≠ 1 → sch p (mid (claimBlk c)) ≤ blPow 12 (claimBlk c) p
  split_ifs at H with d; swap; /-> d : ¬(0 < p ∧ p % 3 = 0);  H : blPow 12 (claimBlk c) p ≤ claimVal c - (blErr (blRoot (claimBlk c)) + blkRnd (claimBlk c)) -/ exact (P hp).trans H
  --> d : 0 < p ∧ p % 3 = 0
  --> H : blPow 12 (claimBlk c) (2 * (p / 3)) * blPow 12 (claimBlk c) (4 * (p / 3)) ^ 2 ≤ (claimVal c - (blErr (blRoot (claimBlk c)) + blkRnd (claimBlk c))) ^ 3
  obtain ⟨q, rfl⟩ := Nat.dvd_of_mod_eq_zero d.2
  --> q : ℕ;  hp : 3 * q ≠ 1;  h : c < nClaim ∧ claimNode c = x ∧ claimP c = 3 * q
  --> d : 0 < 3 * q ∧ 3 * q % 3 = 0
  --> H : blPow 12 (claimBlk c) (2 * (3 * q / 3)) * blPow 12 (claimBlk c) (4 * (3 * q / 3)) ^ 2 ≤ …
  --> ⊢ sch (3 * q) (mid (claimBlk c)) ≤ claimVal c - (blErr (blRoot (claimBlk c)) + blkRnd (claimBlk c))
  rw [Nat.mul_div_cancel_left _ three_pos] at H
  --> H : blPow 12 (claimBlk c) (2 * q) * blPow 12 (claimBlk c) (4 * q) ^ 2 ≤ …
  refine le_of_pow_le_pow_left₀ three_ne_zero v <| (sch_interp _ (2 * q) (4 * q) 1 2 _ (le_of_eq (by push_cast; ring))).trans (le_trans ?_ H)
  --> ⊢ sch (2 * q) (mid (claimBlk c)) ^ 1 * sch (4 * q) (mid (claimBlk c)) ^ 2 ≤ blPow 12 (claimBlk c) (2 * q) * blPow 12 (claimBlk c) (4 * q) ^ 2
  rw [pow_one]
  --> ⊢ sch (2 * q) (mid (claimBlk c)) * sch (4 * q) (mid (claimBlk c)) ^ 2 ≤ …
  exact mul_le_mul_of_nonneg (P (by omega)) (pow_le_pow_left₀ (sch_nonneg ..) (P (by omega)) _) (sch_nonneg ..) (sq_nonneg _)

end
end Kag.VM

end

section -- Heap.Arith

/-! Approximations modulo 2^63. -/
namespace Kag.Heap
open Numerics Finset
scoped notation "MAX" => 18446744073709551615
scoped notation "P63" => 9223372036854775808
scoped notation "P32" => 4294967296
scoped notation "ZERO" => 4611686018561605632
abbrev Z63 := ZMod P63
scoped notation "P28" => 268435456

theorem ok {p : Prop} {d : Decidable p} (h : @ite ℕ p d 1 0 = 1) : p := by simpa using h
theorem divMod (a : ℕ) {b c : ℕ} (h : c < b) : (a * b + c) / b = a ∧ (a * b + c) % b = c := (Nat.div_mod_unique (by omega)).2 ⟨by ring, h⟩
theorem quot_eq (a b : ℕ) : hpQuot a b = a / b ∧ hpRem a b = a % b := by
  unfold hpQuot hpRem; split_ifs with h; /-> h : a = 0 ∨ a < b  ⊢ 0 = a / b ∧ a = a % b -/ obtain h | h := h <;> simp [h, Nat.div_eq_of_lt, Nat.mod_eq_of_lt]
  --> h : ¬(a = 0 ∨ a < b);  h✝ : b = 1  ⊢ a = a / b ∧ 0 = a % b
  all_goals simp [*, Nat.mod_one]

theorem sum_divMod {M} [AddCommMonoid M] (f : ℕ → ℕ → M) (m n : ℕ) : ∑ z ∈ range (m * n), f (z / n) (z % n) = ∑ i ∈ range m, ∑ j ∈ range n, f i j := by
  induction m with
  | zero => simp
  | succ m ih => rw [Nat.succ_mul, sum_range_add, ih, sum_range_succ]; congr! 3 with j hj <;> simp only [divMod m (mem_range.1 hj)]
theorem sum_padded (f : ℕ → Z63) {m n k : ℕ} (h : m ≤ n) : ∑ i ∈ range (k * m), f i = ∑ z ∈ range n, if z < m then ∑ c ∈ range k, f (c * m + z) else 0 := by
  rw [eventually_constant_sum (fun _ h => if_neg h.not_gt) h, sum_ite_of_true fun _ => mem_range.1, sum_comm, ← sum_divMod]; /-> ⊢ ∑ i ∈ range (k * m), f i = ∑ z ∈ range (k * m), f (z / m * m + z % m) -/ simp only [Nat.div_add_mod']
theorem sum_blocks {M} [AddCommMonoid M] (f : ℕ → M) {w g n : ℕ} (h : n ≤ w * g) : ∑ c ∈ range g, ∑ z ∈ range (min w (n - w * c)), f (w * c + z) = ∑ x ∈ range n, f x := by
  conv_rhs => rw [← min_eq_left h]
  --> ⊢ ∑ c ∈ range g, ∑ z ∈ range (min w (n - w * c)), f (w * c + z) = ∑ x ∈ range (min n (w * g)), f x
  clear h; induction g with
  --> ⊢ ∑ c ∈ range 0, ∑ z ∈ range (min w (n - w * c)), f (w * c + z) = ∑ x ∈ range (min n (w * 0)), f x
  | zero => simp
  | succ g ih =>
    --> ih : ∑ c ∈ range g, ∑ z ∈ range (min w (n - w * c)), f (w * c + z) = ∑ x ∈ range (min n (w * g)), f x
    --> ⊢ ∑ c ∈ range (g + 1), ∑ z ∈ range (min w (n - w * c)), f (w * c + z) = ∑ x ∈ range (min n (w * (g + 1))), f x
    rw [sum_range_succ, ih, mul_add_one]; obtain h | h := le_total n (w * g)
    --> ⊢ ∑ x ∈ range (min n (w * g)), f x + ∑ z ∈ range (min w (n - w * g)), f (w * g + z) = ∑ x ∈ range (min n (w * g + w)), f x
    · simp [h, h.trans le_self_add]
    --> h : w * g ≤ n
    --> ⊢ ∑ x ∈ range (min n (w * g)), f x + ∑ z ∈ range (min w (n - w * g)), f (w * g + z) = ∑ x ∈ range (min n (w * g + w)), f x
    · rw [min_eq_right h, ← sum_range_add]; congr 2; /-> ⊢ w * g + min w (n - w * g) = min n (w * g + w) -/ omega

theorem unit_pos (e : ℕ) : 0 < hpUnit e := by unfold hpUnit; generalize 4096 = n; /-> n : ℕ  ⊢ 0 < 2 ^ e / 2 ^ n -/ positivity
theorem unit_add (e k : ℕ) : hpUnit (e + k) = 2 ^ k * hpUnit e := by unfold hpUnit; generalize 4096 = n; /-> n : ℕ  ⊢ 2 ^ (e + k) / 2 ^ n = 2 ^ k * (2 ^ e / 2 ^ n) -/ ring
theorem unit_mono {e k : ℕ} (h : e ≤ k) : hpUnit e ≤ hpUnit k := by unfold hpUnit; generalize 4096 = n; gcongr; /-> n : ℕ  ⊢ 1 ≤ 2 -/ simp
theorem unit_le (e : ℕ) : hpUnit e ≤ 8 * hpUnit (e - 3) := by linarith [unit_add (e - 3) 3, @unit_mono e (e - 3 + 3) (by omega)]
noncomputable def sc (n : ℕ) : ℝ := hpUnit n / 2 ^ 256
theorem sc_add (e k : ℕ) : sc (e + k) = 2 ^ k * sc e := by rw [sc, sc, unit_add, mul_div_assoc]
theorem sc_up {e n : ℕ} (h : 256 ≤ n - e) : sc n = 2 ^ (n - e - 256) * hpUnit e := by
  rw [sc, div_eq_iff (by simp), mul_comm, ← unit_add, ← unit_add]; congr 1; /-> ⊢ n = e + (n - e - 256) + 256 -/ omega
theorem unit_mul {a b n : ℕ} (h : a + b = n + 3840) : hpUnit a * hpUnit b = sc n := by
  simp only [sc, hpUnit, div_mul_div_comm, div_div]; rw [div_eq_div_iff (by simp) (by simp)]; simp only [← pow_add]; /-> ⊢ 2 ^ (a + b + (4096 + 256)) = 2 ^ (n + (4096 + 4096)) -/ exact congrArg _ (by omega)

theorem plus_cast (x y : ℕ) : (hpPlus x y : Z63) = x + y := by unfold hpPlus; /-> ⊢ ↑(if x + y ≤ 18446744073709551615 then (x + y) % 9223372036854775808 else x + y) = ↑x + ↑y -/ split <;> simp
theorem plus_le {x y : ℕ} : hpPlus x y ≤ MAX → x ≤ MAX ∧ y ≤ MAX := by unfold hpPlus; /-> ⊢ (if x + y ≤ 18446744073709551615 then (x + y) % 9223372036854775808 else x + y) ≤ 18446744073709551615 → … -/ split <;> omega
theorem high_cast (x : ℕ) : ((P32 * (x % 2147483648) : ℕ) : Z63) = P32 * x := by rw [← Nat.mul_mod_mul_left]; /-> ⊢ ↑(4294967296 * x % (4294967296 * 2147483648)) = 4294967296 * ↑x -/ simp
theorem pow_cast {n : ℕ} (h : 63 ≤ n) : (2 : Z63) ^ n = 0 := pow_eq_zero_of_le h (.trans (by rw [Nat.cast_ofNat]; norm_num) (ZMod.natCast_self P63))
theorem minus_cast (x y : ℕ) : (hpMinus x y : Z63) = x - y := by
  rw [hpMinus, ZMod.natCast_mod, Nat.cast_add, Nat.cast_sub (by omega), ZMod.natCast_self]; /-> ⊢ ↑x + (0 - ↑(y % 9223372036854775808)) = ↑x - ↑y -/ simp [sub_eq_add_neg]

/-- `x` is, modulo 2^63, a number of units `u` that is within `ε` of `y`. -/
def Apx (u : ℝ) (x : Z63) (y ε : ℝ) : Prop := ∃ v : ℤ, x = v ∧ |v * u - y| ≤ ε
def Near (u : ℝ) (x : ℕ) (y ε m : ℝ) : Prop := x ≤ MAX → Apx u x y ε ∧ |y| ≤ m
variable {u y y' ε ε' m : ℝ} {X Y : Z63} {f : ℕ → ℕ} {s t : ℕ × Z63} {a b c e k n o p v w x z : ℕ}

theorem Apx.move (h : Apx u X y ε) (k : ε + |y - y'| ≤ ε') : Apx u X y' ε' := h.imp fun _ h => ⟨h.1, by grw [abs_sub_le _ y, h.2, k]⟩
theorem Apx.mono (h : Apx u X y ε) (e : y = y') (k : ε ≤ ε') : Apx u X y' ε' := h.move (by simpa [e])
theorem Apx.zero (h : |y| ≤ ε) : Apx u 0 y ε := ⟨0, by simpa⟩
theorem Apx.add (h : Apx u X y ε) (k : Apx u Y y' ε') : Apx u (X + Y) (y + y') (ε + ε') := by
  obtain ⟨v, a, b⟩ := h; obtain ⟨w, c, d⟩ := k; /-> v : ℤ;  a : X = ↑v;  b : |↑v * u - y| ≤ ε;  w : ℤ;  c : Y = ↑w;  d : |↑w * u - y'| ≤ ε' -/ exact ⟨v + w, by simp [a, c], by grw [Int.cast_add, add_mul, add_sub_add_comm, abs_add_le, b, d]⟩
theorem Apx.sum {X : ℕ → Z63} {y ε : ℕ → ℝ} (h : ∀ k < n, Apx u (X k) (y k) (ε k)) : Apx u (∑ k ∈ range n, X k) (∑ k ∈ range n, y k) (∑ k ∈ range n, ε k) := by
  induction n with simp only [sum_range_succ, sum_range_zero]
  --> h : ∀ k < 0, Apx u (X k) (y k) (ε k)  ⊢ Apx u 0 0 0
  | zero => exact .zero (by simp)
  --> ih : (∀ k < n, Apx u (X k) (y k) (ε k)) → Apx u (∑ k ∈ range n, X k) (∑ k ∈ range n, y k) (∑ k ∈ range n, ε k)
  --> h : ∀ k < n + 1, Apx u (X k) (y k) (ε k)
  --> ⊢ Apx u (∑ k ∈ range n, X k + X n) (∑ k ∈ range n, y k + y n) (∑ k ∈ range n, ε k + ε n)
  | succ n ih => exact (ih fun k l => h k l.step).add (h n (by simp))
theorem Apx.nudge {r ε' : ℤ} (e : x = z) (h : Apx u z y ε) (U : 0 < u) (k : |r| ≤ ε') : Apx u (x + r) y (ε + ε' * u) :=
  e ▸ (h.add ⟨r, rfl, by grw [sub_zero, abs_mul, abs_of_pos U, ← Int.cast_abs, k]⟩ : Apx _ _ _ (ε + ε' * u)).mono (add_zero y) le_rfl
theorem Near.sign (h : Near u x y ε m) (e : ℕ) : Near u (hpSign (e % 2) x) ((-1) ^ e * y) ε m := by
  rw [neg_one_pow_eq_pow_mod_two]; unfold hpSign; obtain e | e := Nat.mod_two_eq_zero_or_one e; /-> e : e✝ % 2 = 0  ⊢ Near u (if e✝ % 2 = 0 ∨ 18446744073709551615 < x then x else (9223372036854775808 - x % 9223372036854775808) % 9223372036854775808) ((-1) ^ (e✝ % 2) * y) ε m -/ simpa [e]
  --> e : e✝ % 2 = 1
  --> ⊢ Near u (if e✝ % 2 = 0 ∨ 18446744073709551615 < x then x else (9223372036854775808 - x % 9223372036854775808) % 9223372036854775808) ((-1) ^ (e✝ % 2) * y) ε m
  simp only [e, Near]; split; /-> h✝ : 1 = 0 ∨ 18446744073709551615 < x  ⊢ x ≤ 18446744073709551615 → Apx u (↑x) ((-1) ^ 1 * y) ε ∧ |(-1) ^ 1 * y| ≤ m -/ omega
  --> h✝ : ¬(1 = 0 ∨ 18446744073709551615 < x)
  --> ⊢ … ≤ 18446744073709551615 → Apx u (↑((9223372036854775808 - x % 9223372036854775808) % 9223372036854775808)) ((-1) ^ 1 * y) ε ∧ |(-1) ^ 1 * y| ≤ m
  obtain ⟨⟨v, a, b⟩, c⟩ := h (by omega); rw [ZMod.natCast_mod, Nat.cast_sub (by omega), ZMod.natCast_self]
  --> c : |y| ≤ m;  v : ℤ;  a : ↑x = ↑v;  b : |↑v * u - y| ≤ ε
  --> ⊢ … → Apx u (0 - ↑(x % 9223372036854775808)) ((-1) ^ 1 * y) ε ∧ |(-1) ^ 1 * y| ≤ m
  exact fun _ => ⟨⟨-v, by simp [a, b, neg_add_eq_sub, abs_sub_comm y]⟩, by simpa⟩
theorem Apx.exact {p} [Decidable p] (h : Apx u X y ε) (e : ε < u) (k : p → ∃ n : ℤ, y = n * u) : Apx u X y (if p then 0 else ε) := by
  split; swap; /-> h✝ : ¬p  ⊢ Apx u X y ε -/ exact h
  --> h✝ : p  ⊢ Apx u X y 0
  obtain ⟨n, rfl⟩ := k ‹_›; refine h.imp fun v => .imp_right fun h => ?_
  --> n : ℤ;  h✝ : Apx u X (↑n * u) ε;  k : p → ∃ n_1, ↑n * u = ↑n_1 * u;  v : ℤ;  h : |↑v * u - ↑n * u| ≤ ε
  --> ⊢ |↑v * u - ↑n * u| ≤ 0
  have := ((abs_nonneg _).trans h).trans_lt e; replace h := h.trans_lt e
  --> this : 0 < u;  h : |↑v * u - ↑n * u| < u
  rw [← sub_mul, abs_mul, abs_of_pos this] at h ⊢; rw [mul_lt_iff_lt_one_left this] at h; norm_cast at h ⊢; /-> h : |v - n| < 1  ⊢ ↑|v - n| * u ≤ 0 -/ simp [Int.abs_lt_one_iff.1 h]
theorem abs_sum_le {y m : ℕ → ℝ} (h : ∀ k < n, |y k| ≤ m k) : |∑ k ∈ range n, y k| ≤ ∑ k ∈ range n, m k := (abs_sum_le_sum_abs ..).trans (sum_le_sum fun k l => h k (mem_range.1 l))

@[irreducible] def tag (x : ℕ) : ℕ × Z63 := (if x ≤ MAX then 0 else 1, x)
/-- Unless `x` is poison, it is the sum `s`, and none of its terms is poison. -/
def Tot (x : ℕ) (s : ℕ × Z63) : Prop := x ≤ MAX → s = (0, (x : Z63))
theorem Tot.self : Tot x (tag x) := by simp [Tot, tag]
theorem Tot.plus (h : Tot x s) (k : Tot z t) : Tot (hpPlus x z) (t + s) := fun l => by simp [h (plus_le l).1, k (plus_le l).2, plus_cast, add_comm]
theorem Tot.get (h : Tot x (∑ k ∈ range n, tag (f k))) (l : x ≤ MAX) : (∀ k < n, f k ≤ MAX) ∧ ∑ k ∈ range n, (f k : Z63) = x := by
  simpa [Prod.ext_iff, Prod.fst_sum, Prod.snd_sum, tag] using h l
theorem Tot.sum {g : ℕ → ℕ × Z63} (h : Tot x (∑ k ∈ range n, tag (f k))) (k : ∀ k < n, Tot (f k) (g k)) : Tot x (∑ k ∈ range n, g k) := fun l =>
  (sum_congr rfl fun i hi => have := (h.get l).1 i (mem_range.1 hi); (k i (mem_range.1 hi) this).trans (self this).symm).trans (h l)

/-- `x` adds up the terms from `a` to `b` that are below `c`. -/
def Seg (f : ℕ → ℕ) (c a b x : ℕ) : Prop := a ≤ b ∧ (a < c → Tot x (∑ k ∈ Ico a (min c b), tag (f k)))
theorem Seg.one (e : x = f a) (h : b = a + 1) : Seg f c a b x := ⟨by omega, fun k => by simp [h, e, min_eq_right (Nat.add_one_le_of_lt k), Tot.self]⟩
theorem Seg.two (h : b = a + 2) (e : x = hpWrap (∑ i ∈ range (if c ≤ a + 1 then 1 else 2), f (a + i))) : Seg f c a b x := by
  refine ⟨by omega, fun k l => ?_⟩; rw [show (if c ≤ a + 1 then 1 else 2) = min c b - a by split <;> omega, ← sum_Ico_eq_sum_range, hpWrap] at e; split at e; swap; /-> k : a < c;  l : x ≤ 18446744073709551615;  h✝ : ¬∑ k ∈ Ico a (min c b), f k ≤ 18446744073709551615;  e : x = ∑ k ∈ Ico a (min c b), f k  ⊢ ∑ k ∈ Ico a (min c b), tag (f k) = (0, ↑x) -/ omega
  --> k : a < c;  l : x ≤ 18446744073709551615;  h✝ : ∑ k ∈ Ico a (min c b), f k ≤ 18446744073709551615
  --> e : x = (∑ k ∈ Ico a (min c b), f k) % 9223372036854775808
  --> ⊢ ∑ k ∈ Ico a (min c b), tag (f k) = (0, ↑x)
  rw [sum_congr rfl fun i hi => Tot.self ((single_le_sum (by simp) hi).trans ‹_›)]; /-> ⊢ ∑ i ∈ Ico a (min c b), (0, ↑(f i)) = (0, ↑x) -/ simp [e, ← prod_mk_sum]
theorem Seg.start (h : Seg f c (a + 0) b x) : Seg f c a b x := h
theorem Seg.bad : Seg f c 0 c (P63 + 9223372036854775810) := by simp [Seg, Tot]
theorem Seg.cons (h : Seg f c a b x) (k : Seg f c b n z) : Seg f c a n (hpPlus (if c ≤ b then 0 else z) x) := by
  have := h.1; have := k.1; refine ⟨by omega, fun l => ?_⟩; rw [← sum_Ico_consecutive _ (n := min c b) (by omega) (by omega)]; refine .plus ?_ (h.2 l); split_ifs with e
  --> this✝ : a ≤ b;  this : b ≤ n;  l : a < c;  e : c ≤ b
  --> ⊢ Tot 0 (∑ i ∈ Ico (min c b) (min c n), tag (f i))
  · simp [Tot, e, e.trans k.1, Prod.zero_eq_mk]
  --> this✝ : a ≤ b;  this : b ≤ n;  l : a < c;  e : ¬c ≤ b
  --> ⊢ Tot z (∑ i ∈ Ico (min c b) (min c n), tag (f i))
  · rw [min_eq_right (by omega)]; /-> ⊢ Tot z (∑ i ∈ Ico b (min c n), tag (f i)) -/ exact k.2 (by omega)
theorem Seg.ite (h : Seg f c 0 b x) (k : Seg f c 0 c z) : Seg f c 0 c (if c ≤ b then x else z) := by
  split_ifs with e; simpa [Seg, e] using h; /-> e : ¬c ≤ b  ⊢ Seg f c 0 c z -/ exact k
theorem Seg.tot (S : Seg f c 0 b x) (h : 0 < c ∧ c ≤ b := by omega) : Tot x (∑ k ∈ range c, tag (f k)) := by simpa [h.2] using S.2 h.1

theorem round_le (X : ℤ) {h : ℤ} (h0 : 0 < h) : |((X + h) / (2 * h) : ℤ) - X / (2 * h : ℝ)| ≤ 1 / 2 := by
  have a := Int.ediv_mul_le (X + h) (b := 2 * h) (by omega); have b := Int.lt_ediv_add_one_mul_self (X + h) (b := 2 * h) (by omega)
  --> a : (X + h) / (2 * h) * (2 * h) ≤ X + h;  b : X + h < ((X + h) / (2 * h) + 1) * (2 * h)
  generalize (X + h) / (2 * h) = q at *; rify at a b h0
  --> q : ℤ;  a : ↑q * (2 * ↑h) ≤ ↑X + ↑h;  b : ↑X + ↑h < (↑q + 1) * (2 * ↑h);  h0 : 0 < ↑h
  --> ⊢ |↑q - ↑X / (2 * ↑h)| ≤ 1 / 2
  rw [abs_le]; /-> ⊢ -(1 / 2) ≤ ↑q - ↑X / (2 * ↑h) ∧ ↑q - ↑X / (2 * ↑h) ≤ 1 / 2 -/ constructor <;> field_simp <;> linarith
theorem Apx.const (v : ℤ) (r : ℝ) (h : X = v) (k : y = r * hpUnit e) (l : |v - r| ≤ ε) : Apx (hpUnit e) X y (ε * hpUnit e) :=
  ⟨v, h, by have := unit_pos e; /-> this : 0 < hpUnit e  ⊢ |↑v * hpUnit e - y| ≤ ε * hpUnit e -/ grw [k, ← sub_mul, abs_mul, l, abs_of_pos this]⟩
theorem out_cast (f : ℕ) (h : x % P63 = n / P28 % P63 ∧ w = n % P28 ∧ a = b) : (hpOut f a x w : Z63) = ((n * f + 134217728) / P28 : ℕ) + b := by
  obtain ⟨h, rfl, rfl⟩ := h; rw [← ZMod.natCast_eq_natCast_iff', ← x.div_add_mod P32] at h
  --> h : ↑(4294967296 * (x / 4294967296) + x % 4294967296) = ↑(n / 268435456)
  --> ⊢ ↑(hpOut f a x (n % 268435456)) = ↑((n * f + 134217728) / 268435456) + ↑a
  have := congr($(n.div_add_mod P28) * f); rw [add_mul, mul_assoc] at this
  --> this : 268435456 * (n / 268435456 * f) + n % 268435456 * f = n * f
  rw [show (n * f + 134217728) / P28 = n / P28 * f + (134217728 + n % P28 * f) / P28 by rw [← this, add_assoc, Nat.mul_add_div (by simp), add_comm 134217728]]
  --> ⊢ ↑(hpOut f a x (n % 268435456)) = ↑(n / 268435456 * f + (134217728 + n % 268435456 * f) / 268435456) + ↑a
  simp only [hpOut, ZMod.natCast_mod, Nat.cast_add, high_cast]; push_cast [← h]; /-> ⊢ ↑a + (4294967296 * (↑(x / 4294967296) * ↑f) + ↑(x % 4294967296) * ↑f + ↑((134217728 + n % 268435456 * f) / 268435456)) = (4294967296 * ↑(x / 4294967296) + ↑(x % 4294967296)) * ↑f + ↑((134217728 + n % 268435456 * f) / 268435456) + ↑a -/ ring
theorem round_near (n : ℕ) (h : k < 28) : |((n / 2 ^ 112 * 2 ^ k + 134217728) / P28 : ℕ) - (n * 2 ^ k / 2 ^ 140 : ℝ)| ≤ 1 / 2 := by
  have : (n / 2 ^ 112 * 2 ^ k + 134217728) / P28 = (n * 2 ^ k + 2 ^ 139) / 2 ^ 140 := by interval_cases k <;> omega
  have r := round_le (n * 2 ^ k : ℕ) (h := (2 ^ 139 : ℕ)) (by simp); rw [this, ← Int.cast_natCast]; /-> r : |↑((↑(n * 2 ^ k) + ↑(2 ^ 139)) / (2 * ↑(2 ^ 139))) - ↑↑(n * 2 ^ k) / (2 * ↑↑(2 ^ 139))| ≤ 1 / 2  ⊢ |↑↑((n * 2 ^ k + 2 ^ 139) / 2 ^ 140) - ↑n * 2 ^ k / 2 ^ 140| ≤ 1 / 2 -/ refine r.trans_eq' congr(|(($(?_) : ℤ) : ℝ) - $(?_)|) <;> norm_num

variable (L : Facts.Lay)
include L
theorem Apx.shift {N : ℤ} (hz : n - e < 4096) (h : w < P28 ∧ v < P28 ∧ N ≤ 2 ^ 118 ∧ N = (2 ^ 56 * x + P28 * v + w : ℕ) - 2 ^ 118) :
    Apx (hpUnit e) (hpShift (n - e) x v w) (N * sc n) (1 / 2 * hpUnit e) := by
  obtain ⟨hf, hb⟩ := L.shifts _ hz; generalize hM : _ + w = M at h; obtain ⟨hw, hv, hN, eN⟩ := h; have U := unit_pos e; clear hz
  --> hf : hp_f 0 (n - e) = if n - e < 138 ∨ 340 ≤ n - e then 0 else 2 ^ ((n - e - 4) % 28)
  --> hb : hp_bias 0 (n - e) = if n - e < 138 ∨ 200 < n - e then 0 else 9223372036854775808 - 2 ^ (n - e - 138)
  --> M : ℕ;  hM : 2 ^ 56 * x + 268435456 * v + w = M;  hw : w < 268435456;  hv : v < 268435456
  --> hN : N ≤ 2 ^ 118;  eN : N = ↑M - 2 ^ 118;  U : 0 < hpUnit e
  have Z (h : n - e < 138 ∨ 340 ≤ n - e) : (hpShift (n - e) x v w : Z63) = 0 := by rw [if_pos (by clear * - h; omega)] at hf hb; /-> hf : hp_f 0 (n - e) = 0;  hb : hp_bias 0 (n - e) = 0 -/ simp [hpShift, hf, hb, hpOut]
  obtain l | l := lt_or_ge (n - e) 138
  --> l : n - e < 138
  · rw [Z (.inl l)]; refine .zero ?_; have : |N| ≤ 2 ^ 118 := abs_le.2 ⟨by clear * - eN; omega, hN⟩; rify at this
    --> this : |↑N| ≤ 2 ^ 118  ⊢ |↑N * sc n| ≤ 1 / 2 * hpUnit e
    grw [abs_mul, this, sc, abs_of_pos (div_pos (unit_pos _) (by simp)), @unit_mono n (e + 137) (by clear * - l; omega), unit_add]; /-> ⊢ 2 ^ 118 * (2 ^ 137 * hpUnit e / 2 ^ 256) ≤ 1 / 2 * hpUnit e -/ linarith
  --> l : 138 ≤ n - e
  obtain g | g := le_or_gt 340 (n - e)
  --> g : 340 ≤ n - e
  · refine .const (N * 2 ^ (n - e - 256)) (N * 2 ^ (n - e - 256)) ?_ (by rw [sc_up (g.trans' (by simp)), mul_assoc]) (by simp)
    --> ⊢ ↑(hpShift (n - e) x v w) = ↑(N * 2 ^ (n - e - 256))
    simp [Z (.inr g), @pow_cast (n - e - 256) (by clear * - g; /-> ⊢ 63 ≤ n - e - 256 -/ omega)]
  --> g : n - e < 340
  obtain ⟨z, rfl⟩ : ∃ z, n = e + z := Nat.exists_eq_add_of_le (by clear * - l; /-> ⊢ e ≤ n -/ omega)
  --> ⊢ Apx (hpUnit e) (↑(hpShift (e + z - e) x v w)) (↑N * sc (e + z)) (1 / 2 * hpUnit e)
  replace hN : x ≤ P63 := by clear * - hN eN hM; omega
  clear Z; simp only [Nat.add_sub_cancel_left] at *
  --> hf : hp_f 0 z = if z < 138 ∨ 340 ≤ z then 0 else 2 ^ ((z - 4) % 28)
  --> hb : hp_bias 0 z = if z < 138 ∨ 200 < z then 0 else 9223372036854775808 - 2 ^ (z - 138);  l : 138 ≤ z
  --> g : z < 340  ⊢ Apx (hpUnit e) (↑(hpShift z x v w)) (↑N * sc (e + z)) (1 / 2 * hpUnit e)
  obtain ⟨k, s, hk, hs, hz⟩ : ∃ k s, k < 8 ∧ s < 28 ∧ z = 116 + 28 * k + s := ⟨(z - 116) / 28, (z - 116) % 28, by clear * - l g; /-> ⊢ (z - 116) / 28 < 8 ∧ (z - 116) % 28 < 28 ∧ z = 116 + 28 * ((z - 116) / 28) + (z - 116) % 28 -/ omega⟩
  rw [if_neg (by clear * - l g; omega), show (z - 4) % 28 = s by clear * - hz hs; omega] at hf
  --> hf : hp_f 0 z = 2 ^ s
  refine .const (((2 ^ (28 * k) * M / 2 ^ 112 * 2 ^ s + 134217728) / P28 : ℕ) - 2 ^ (z - 138)) ((2 ^ (28 * k) * M : ℕ) * 2 ^ s / 2 ^ 140 - (2 ^ (z - 138) : ℤ)) ?_ ?_
    (by rw [Int.cast_sub, sub_sub_sub_cancel_right, Int.cast_natCast]; /-> ⊢ |↑((2 ^ (28 * k) * M / 2 ^ 112 * 2 ^ s + 134217728) / 268435456) - ↑(2 ^ (28 * k) * M) * 2 ^ s / 2 ^ 140| ≤ 1 / 2 -/ exact round_near _ hs)
  --> ⊢ ↑(hpShift z x v w) = ↑(↑((2 ^ (28 * k) * M / 2 ^ 112 * 2 ^ s + 134217728) / 268435456) - 2 ^ (z - 138))
  · have b : (hp_bias 0 z : Z63) = -(2 ^ (z - 138) : ℤ) := by
      rw [hb]; clear * - l; split; /-> h✝ : z < 138 ∨ 200 < z  ⊢ ↑0 = -↑(2 ^ (z - 138)) -/ simp [@pow_cast (z - 138) (by omega)]
      --> h✝ : ¬(z < 138 ∨ 200 < z)  ⊢ ↑(9223372036854775808 - 2 ^ (z - 138)) = -↑(2 ^ (z - 138))
      rw [Nat.cast_sub (n := P63) (Nat.pow_le_pow_right two_pos (j := 63) (by omega)), ZMod.natCast_self]; /-> ⊢ 0 - ↑(2 ^ (z - 138)) = -↑(2 ^ (z - 138)) -/ simp
    have (h : 200 < z) := hb.trans (if_pos (.inr h)); rw [Int.cast_sub, sub_eq_add_neg, ← b, Int.cast_natCast]; simp only [hpShift, hf, hpUp]
    --> this : 200 < z → hp_bias 0 z = 0  ⊢ (long)
    generalize hp_bias 0 z = c at this; clear * - this hN hM hw hv hk hs hz; /-> c : ℕ;  this : 200 < z → c = 0  ⊢ (long) -/ split_ifs <;> apply out_cast <;> interval_cases k <;> omega
  --> ⊢ ↑N * sc (e + z) = (↑(2 ^ (28 * k) * M) * 2 ^ s / 2 ^ 140 - ↑(2 ^ (z - 138))) * hpUnit e
  have : (2 : ℝ) ^ (z - 138) * 2 ^ 138 = 2 ^ (116 + 28 * k + s) := by rw [pow_sub_mul_pow _ l, hz]
  rw [eN, sc_add, sc]; generalize z - 138 = c at this; rw [hz]; push_cast; /-> c : ℕ;  this : 2 ^ c * 2 ^ 138 = 2 ^ (116 + 28 * k + s)  ⊢ (↑M - 332306998946228968225951765070086144) * (2 ^ (116 + 28 * k + s) * (hpUnit e / 2 ^ 256)) = (2 ^ (28 * k) * ↑M * 2 ^ s / 2 ^ 140 - 2 ^ c) * hpUnit e -/ linear_combination hpUnit e / 2 ^ 138 * this

omit L in
theorem bits_step {X : ℤ} (h : hpBitsOK (n + 1) v z X = 1) : letI Y : ℤ := P32 * X + hp_w2 0 (hpWindow z v)
    hpBitsOK n v (z + 32) Y = 1 ∧ |hpVal v * hpUnit (3808 + z) - Y| ≤ 1.5 := by
  simp only [hpBitsOK.eq_def (n + 1), n.add_one_ne_zero, if_false] at h; split at h; push_cast; exact ⟨h, ‹_›⟩; /-> h✝ : ¬|hpVal v * hpUnit (3808 + z) - (4294967296 * ↑X + ↑(hp_w2 0 (hpWindow z v)))| ≤ 1.5;  h : 0 = 1 -/ omega
theorem window_ok (hv : v < hpVals) (h0 : 160 ≤ z) (h1 : z ≤ hpZMax + 28) : letI u := hpWindow z v
    ∃ X : ℤ, |hpVal v * hpUnit (3872 + z) - (P32 * (P32 * (P32 * X + hp_w2 0 u) + hp_w1 0 u) + hp_w0 0 u : ℤ)| ≤ 1.5 := by
  have k (n z) (h0 : 160 ≤ z) (e : (hpZMax + 124 - z) / 32 = n + 1) : ∃ X : ℤ, hpBitsOK (n + 1) v z X = 1 := by
    induction z using Nat.strong_induction_on generalizing n with | _ z ih => ?_
    --> ih : ∀ m < z, ∀ (n : ℕ), 160 ≤ m → (hpZMax + 124 - m) / 32 = n + 1 → ∃ X, hpBitsOK (n + 1) v m ↑X = 1
    obtain h | h := lt_or_ge z 192
    --> h : z < 192
    · exact ⟨-hpNeg v, by convert L.bits.2 v hv (z - 160) (by omega) using 2; omega; omega; /-> ⊢ ↑(-↑(hpNeg v)) = -↑(hpNeg v) -/ simp⟩
    --> h : 192 ≤ z
    · obtain ⟨X, k⟩ := ih (z - 32) (by omega) (n + 1) (by omega) (by omega); /-> X : ℤ;  k : hpBitsOK (n + 1 + 1) v (z - 32) ↑X = 1 -/ exact Nat.sub_add_cancel (show 32 ≤ z by omega) ▸ ⟨_, (bits_step k).1⟩
  obtain ⟨X, k⟩ := k ((hpZMax + 28 - z) / 32 + 1 + 1) z h0 (by omega)
  --> X : ℤ;  k : hpBitsOK ((hpZMax + 28 - z) / 32 + 1 + 1 + 1) v z ↑X = 1
  use X; convert (bits_step (bits_step (bits_step k).1).1).2 using 5; /-> ⊢ 3872 + z = 3808 + (z + 32 + 32) -/ omega
  --> ⊢ … = 4294967296 * (4294967296 * (4294967296 * X + ↑(hp_w2 0 (hpWindow z v))) + ↑(hp_w2 0 (hpWindow (z + 32) v)))
  all_goals simp only [hp_w0, hp_w1, hp_w2, hpWindow]; ring_nf

noncomputable def dig (w : ℕ) : ℤ := 2 ^ 28 * (hpLimb 0 w - 2 ^ 27) + (hpLimb 1 w - 2 ^ 27)
def Good (w : ℕ) : Prop := ∃ l h, l < 2 ^ 28 ∧ (0 < h ∧ h < 2 ^ 28) ∧ w = 34359738368 * l + h
omit L in
theorem limb_eq (a : ℕ) (h : b < 2 ^ 29) {m : ℕ} (k : m < 3) : hpLimb m (34359738368 * a + b) = if m = 0 then b else if m = 1 then a else a + b := by
  rw [hpLimb, show _ % 536870912 = b by omega, show _ / 34359738368 = a by omega]; /-> ⊢ (if m = 0 then b else if m = 1 then a else if m = 2 then a + b else 34359738368 * a + b) = … -/ interval_cases m <;> simp
omit L in
theorem Good.limb (h : Good w) (hk : k < 2) : |(hpLimb k w - 2 ^ 27 : ℤ)| ≤ 134217727 + k := by
  obtain ⟨a, b, _, _, rfl⟩ := h; rw [limb_eq _ (by omega) hk.step, abs_le]; /-> a b : ℕ;  left✝¹ : a < 2 ^ 28;  left✝ : 0 < b ∧ b < 2 ^ 28  ⊢ -(134217727 + ↑k) ≤ ↑(if k = 0 then b else if k = 1 then a else a + b) - 2 ^ 27 ∧ ↑(if k = 0 then b else if k = 1 then a else a + b) - 2 ^ 27 ≤ 134217727 + ↑k -/ split_ifs <;> omega

theorem Apx.mul (hv : hpNear v y = 1) (h0 : 160 ≤ n - e) (h1 : n - e ≤ hpZMax) (hw : Good w) :
    Apx (hpUnit e) (hpMul (hpWindow (n - e) v) w) (y * dig w * sc n) (5 / 8 * hpUnit e) := by
  obtain ⟨z, rfl⟩ := Nat.exists_eq_add_of_le (show e ≤ n by omega); rw [Nat.add_sub_cancel_left] at *
  --> z : ℕ;  h0 : 160 ≤ z;  h1 : z ≤ hpZMax
  --> ⊢ Apx (hpUnit e) (↑(hpMul (hpWindow z v) w)) (y * ↑(dig w) * sc (e + z)) (5 / 8 * hpUnit e)
  unfold hpNear at hv; obtain ⟨hv, hy⟩ := ok hv
  --> hv✝ : (if v < hpVals ∧ |hpVal v - y| ≤ hpTiny then 1 else 0) = 1;  hv : v < hpVals
  --> hy : |hpVal v - y| ≤ hpTiny
  obtain ⟨X, hX⟩ := window_ok L hv h0 (by omega); obtain ⟨Y, hY⟩ := window_ok L hv (z := z + 28) (by omega) (by omega)
  --> X : ℤ
  --> hX : |hpVal v * hpUnit (3872 + z) - ↑(4294967296 * (4294967296 * (4294967296 * X + ↑(hp_w2 0 (hpWindow z v))) + ↑(hp_w1 0 (hpWindow z v))) + ↑(hp_w0 0 (hpWindow z v)))| ≤ 1.5
  --> Y : ℤ
  --> hY : |hpVal v * hpUnit (3872 + (z + 28)) - ↑(4294967296 * (4294967296 * (4294967296 * Y + ↑(hp_w2 0 (hpWindow (z + 28) v))) + ↑(hp_w1 0 (hpWindow (z + 28) v))) + ↑(hp_w0 0 (hpWindow (z + 28) v)))| ≤ 1.5
  obtain ⟨b1, b0⟩ := L.bias (z - 160) (by omega) v hv; rw [Nat.add_sub_cancel' h0] at b0 b1
  --> b1 : hpMul (hpWindow z v) 4611686018561605632 = 0
  --> b0 : (134217728 * (hp_w0 0 (hpWindow z v) + hp_v0 0 (hpWindow z v)) + hp_z0 0 (hpWindow z v)) % 4294967296 = 2147483648
  have : letI p := hpWindow (z + 28) v; letI q := hpWindow z v; hp_w2 0 p = hp_v2 0 q ∧ hp_w1 0 p = hp_v1 0 q ∧ hp_w0 0 p = hp_v0 0 q := by
    simp only [hp_w0, hp_w1, hp_w2, hp_v0, hp_v1, hp_v2, hpWindow]; /-> ⊢ hpT (0 + 0 + (36000 * (z + 28) + v)) % 4294967296 = hpT (1008000 + 0 + (36000 * z + v)) % 4294967296 ∧ hpT (1152000 + 0 + (36000 * (z + 28) + v)) % 4294967296 = hpT (2160000 + 0 + (36000 * z + v)) % 4294967296 ∧ hpT (2304000 + 0 + (36000 * (z + 28) + v)) % 4294967296 = hpT (3312000 + 0 + (36000 * z + v)) % 4294967296 -/ and_intros <;> ring_nf
  simp only [this] at hY; clear this; generalize hpWindow z v = p at *
  --> p : ℕ
  --> hX : |hpVal v * hpUnit (3872 + z) - ↑(4294967296 * (4294967296 * (4294967296 * X + ↑(hp_w2 0 p)) + ↑(hp_w1 0 p)) + ↑(hp_w0 0 p))| ≤ 1.5
  --> b1 : hpMul p 4611686018561605632 = 0
  --> b0 : (134217728 * (hp_w0 0 p + hp_v0 0 p) + hp_z0 0 p) % 4294967296 = 2147483648
  --> hY : |hpVal v * hpUnit (3872 + (z + 28)) - ↑(4294967296 * (4294967296 * (4294967296 * Y + ↑(hp_v2 0 p)) + ↑(hp_v1 0 p)) + ↑(hp_v0 0 p))| ≤ 1.5
  --> ⊢ Apx (hpUnit e) (↑(hpMul p w)) (y * ↑(dig w) * sc (e + z)) (5 / 8 * hpUnit e)
  generalize eW : (_ + hp_w0 0 p : ℤ) = W at hX; generalize eV : (_ + hp_v0 0 p : ℤ) = V at hY
  --> W : ℤ
  --> eW : 4294967296 * (4294967296 * (4294967296 * X + ↑(hp_w2 0 p)) + ↑(hp_w1 0 p)) + ↑(hp_w0 0 p) = W
  --> hX : |hpVal v * hpUnit (3872 + z) - ↑W| ≤ 1.5;  V : ℤ
  --> eV : 4294967296 * (4294967296 * (4294967296 * Y + ↑(hp_v2 0 p)) + ↑(hp_v1 0 p)) + ↑(hp_v0 0 p) = V
  --> hY : |hpVal v * hpUnit (3872 + (z + 28)) - ↑V| ≤ 1.5
  refine .const (((hpLimb 1 w - 2 ^ 27) * W + (hpLimb 0 w - 2 ^ 27) * V + 2 ^ 31) / (2 * 2 ^ 31)) (y * dig w * hpUnit (3840 + z)) ?_ (by rw [mul_assoc _ (hpUnit _), unit_mul]; omega) ?_
  --> ⊢ ↑(hpMul p w) = ↑(((↑(hpLimb 1 w) - 2 ^ 27) * W + (↑(hpLimb 0 w) - 2 ^ 27) * V + 2 ^ 31) / (2 * 2 ^ 31))
  · have O : (P63 : Z63) = 0 := ZMod.natCast_self _
    replace b1 := congr(($b1 : Z63))
    --> b1 : ↑(hpMul p 4611686018561605632) = ↑0
    simp only [hpMul, hpLimb, show w ≤ MAX by obtain ⟨_, _, _⟩ := hw; clear b0 eW eV; omega, Nat.reduceLeDiff, one_ne_zero, reduceIte, plus_cast, high_cast, Nat.reduceDiv, Nat.reduceMod] at b1 ⊢
    --> b1 : ↑(hp_z1 0 p) + ↑(134217728 * hp_w1 0 p + 134217728 * hp_v1 0 p + (134217728 * hp_w0 0 p + 134217728 * hp_v0 0 p + hp_z0 0 p) / 4294967296) + 4294967296 * ↑(134217728 * hp_w2 0 p + 134217728 * hp_v2 0 p) = ↑0
    --> ⊢ ↑(hp_z1 0 p) + ↑(w / 34359738368 * hp_w1 0 p + w % 536870912 * hp_v1 0 p + (w / 34359738368 * hp_w0 0 p + w % 536870912 * hp_v0 0 p + hp_z0 0 p) / 4294967296) + 4294967296 * ↑(w / 34359738368 * hp_w2 0 p + w % 536870912 * hp_v2 0 p) = ↑(((↑(w / 34359738368) - 2 ^ 27) * W + (↑(w % 536870912) - 2 ^ 27) * V + 2 ^ 31) / (2 * 2 ^ 31))
    generalize w / _ = l, w % _ = h; have := b0 ▸ Nat.div_add_mod _ _; rw [mul_add] at this; generalize _ / P32 = q at this b1
    --> l h q : ℕ
    --> this : 4294967296 * q + 2147483648 = 134217728 * hp_w0 0 p + 134217728 * hp_v0 0 p + hp_z0 0 p
    --> b1 : ↑(hp_z1 0 p) + ↑(… + q) + … = ↑0
    --> ⊢ ↑(hp_z1 0 p) + ↑(l * hp_w1 0 p + h * hp_v1 0 p + (l * hp_w0 0 p + h * hp_v0 0 p + hp_z0 0 p) / 4294967296) + 4294967296 * ↑(l * hp_w2 0 p + h * hp_v2 0 p) = ↑(((↑l - 2 ^ 27) * W + (↑h - 2 ^ 27) * V + 2 ^ 31) / (2 * 2 ^ 31))
    have k : ((l - 2 ^ 27) * W + (h - 2 ^ 27) * V + 2 ^ 31) / (2 * 2 ^ 31) = ((l * hp_w0 0 p + h * hp_v0 0 p + hp_z0 0 p) / P32 : ℕ)
        + ((l - 2 ^ 27) * (P32 * (P32 * X + hp_w2 0 p) + hp_w1 0 p) + (h - 2 ^ 27) * (P32 * (P32 * Y + hp_v2 0 p) + hp_v1 0 p) - q) := by
      zify at this; push_cast; rw [← Int.add_mul_ediv_left _ _ (by simp), ← eW, ← eV]; congr 1; linarith
    rw [k]; generalize (_ / P32 : ℕ) = r; push_cast at b1 ⊢; linear_combination b1 - 2 * ((l - 2 ^ 27) * X + (h - 2 ^ 27) * Y : Z63) * O
  --> ⊢ |↑(((↑(hpLimb 1 w) - 2 ^ 27) * W + (↑(hpLimb 0 w) - 2 ^ 27) * V + 2 ^ 31) / (2 * 2 ^ 31)) - y * ↑(dig w) * hpUnit (3840 + z)| ≤ 5 / 8
  have r := abs_le.1 (round_le ((hpLimb 1 w - 2 ^ 27) * W + (hpLimb 0 w - 2 ^ 27) * V) (h := 2 ^ 31) (by simp)); generalize (_ / (2 * 2 ^ 31) : ℤ) = q at r ⊢
  --> q : ℤ
  --> r : -(1 / 2) ≤ ↑q - ↑((↑(hpLimb 1 w) - 2 ^ 27) * W + (↑(hpLimb 0 w) - 2 ^ 27) * V) / (2 * ↑(2 ^ 31)) ∧ ↑q - ↑((↑(hpLimb 1 w) - 2 ^ 27) * W + (↑(hpLimb 0 w) - 2 ^ 27) * V) / (2 * ↑(2 ^ 31)) ≤ 1 / 2
  --> ⊢ |↑q - y * ↑(dig w) * hpUnit (3840 + z)| ≤ 5 / 8
  have M {a b c d : ℝ} (h : |a| ≤ b) (k : |c| ≤ d) := abs_le.1 ((abs_mul a c).trans_le (mul_le_mul h k (abs_nonneg _) ((abs_nonneg _).trans h)))
  --> M : ∀ {a b c d : ℝ}, |a| ≤ b → |c| ≤ d → -(b * d) ≤ a * c ∧ a * c ≤ b * d
  have h := hw.limb two_pos; have l := hw.limb one_lt_two
  --> h : |↑(hpLimb 0 w) - 2 ^ 27| ≤ 134217727 + ↑0;  l : |↑(hpLimb 1 w) - 2 ^ 27| ≤ 134217727 + ↑1
  have d : |dig w| ≤ 2 ^ 56 := by grw [dig, abs_add_le, abs_mul, l, h]; /-> ⊢ |2 ^ 28| * (134217727 + ↑0) + (134217727 + ↑1) ≤ 2 ^ 56 -/ simp
  have t : hpTiny * hpUnit (3840 + z) ≤ 1 / 2 ^ 61 := by
    have := unit_pos (4291 - hpZMax); have := L.bits.1
    --> this✝ : 0 < hpUnit (4291 - hpZMax);  this : hpZMax < 2000
    grw [hpTiny, @unit_mono (3840 + z) (3840 + hpZMax) (by simpa), @unit_mul _ _ (4096 + 195) (by clear * - this; omega), sc_add, sc, hpUnit, div_self (by simp)]; /-> ⊢ 2 ^ 195 * (1 / 2 ^ 256) ≤ 1 / 2 ^ 61 -/ norm_num
  rify at l h d; have := M l hX; have := M h hY; have := M d (abs_le.2 (M hy (abs_of_pos (unit_pos (3840 + z))).le))
  --> l : |↑(hpLimb 1 w) - 2 ^ 27| ≤ 134217727 + 1;  h : |↑(hpLimb 0 w) - 2 ^ 27| ≤ 134217727 + 0
  --> d : |↑(dig w)| ≤ 2 ^ 56
  --> this✝¹ : -((134217727 + 1) * 1.5) ≤ (↑(hpLimb 1 w) - 2 ^ 27) * (hpVal v * hpUnit (3872 + z) - ↑W) ∧ (↑(hpLimb 1 w) - 2 ^ 27) * (hpVal v * hpUnit (3872 + z) - ↑W) ≤ (134217727 + 1) * 1.5
  --> this✝ : -((134217727 + 0) * 1.5) ≤ (↑(hpLimb 0 w) - 2 ^ 27) * (hpVal v * hpUnit (3872 + (z + 28)) - ↑V) ∧ (↑(hpLimb 0 w) - 2 ^ 27) * (hpVal v * hpUnit (3872 + (z + 28)) - ↑V) ≤ (134217727 + 0) * 1.5
  --> this : -(2 ^ 56 * (hpTiny * hpUnit (3840 + z))) ≤ ↑(dig w) * ((hpVal v - y) * hpUnit (3840 + z)) ∧ ↑(dig w) * ((hpVal v - y) * hpUnit (3840 + z)) ≤ 2 ^ 56 * (hpTiny * hpUnit (3840 + z))
  simp only [show 3872 + z = 3840 + z + 32 by ring, show 3872 + (z + 28) = 3840 + z + 60 by ring, unit_add (3840 + z), dig] at *
  --> d : |↑(2 ^ 28 * (↑(hpLimb 0 w) - 2 ^ 27) + (↑(hpLimb 1 w) - 2 ^ 27))| ≤ 2 ^ 56
  --> this✝¹ : -(2 ^ 56 * (hpTiny * hpUnit (3840 + z))) ≤ ↑(2 ^ 28 * (↑(hpLimb 0 w) - 2 ^ 27) + (↑(hpLimb 1 w) - 2 ^ 27)) * ((hpVal v - y) * hpUnit (3840 + z)) ∧ ↑(2 ^ 28 * (↑(hpLimb 0 w) - 2 ^ 27) + (↑(hpLimb 1 w) - 2 ^ 27)) * ((hpVal v - y) * hpUnit (3840 + z)) ≤ 2 ^ 56 * (hpTiny * hpUnit (3840 + z))
  --> hX : |hpVal v * (2 ^ 32 * hpUnit (3840 + z)) - ↑W| ≤ 1.5
  --> hY : |hpVal v * (2 ^ 60 * hpUnit (3840 + z)) - ↑V| ≤ 1.5
  --> this✝ : -((134217727 + 1) * 1.5) ≤ (↑(hpLimb 1 w) - 2 ^ 27) * (hpVal v * (2 ^ 32 * hpUnit (3840 + z)) - ↑W) ∧ (↑(hpLimb 1 w) - 2 ^ 27) * (hpVal v * (2 ^ 32 * hpUnit (3840 + z)) - ↑W) ≤ (134217727 + 1) * 1.5
  --> this : -((134217727 + 0) * 1.5) ≤ (↑(hpLimb 0 w) - 2 ^ 27) * (hpVal v * (2 ^ 60 * hpUnit (3840 + z)) - ↑V) ∧ (↑(hpLimb 0 w) - 2 ^ 27) * (hpVal v * (2 ^ 60 * hpUnit (3840 + z)) - ↑V) ≤ (134217727 + 0) * 1.5
  --> ⊢ |↑q - y * ↑(2 ^ 28 * (↑(hpLimb 0 w) - 2 ^ 27) + (↑(hpLimb 1 w) - 2 ^ 27)) * hpUnit (3840 + z)| ≤ 5 / 8
  push_cast at *; rw [abs_le]; constructor <;> linarith

-- Left out here: 55 repetitive declarations (hpHits', hpDecOK', hpWide, …, hpRun).
open Numerics
noncomputable section
theorem hpChunk_0_seg {rd cnt m t f x y n} {o o'} (eq : o' = o + 1) : Seg (hpChunk rd · m t f x y n) cnt o o' (hpChunk_0 rd o m t f x y n) := by unfold hpChunk_0; /-> ⊢ Seg (fun x_1 => hpChunk rd x_1 m t f x y n) cnt o o' (hpChunk rd o m t f x y n) -/ exact .one rfl eq
theorem hpChunk_1_seg {rd cnt m t f x y n} {o o'} (eq : o' = o + 13) : Seg (hpChunk rd · m t f x y n) cnt o o' (hpChunk_1 rd o cnt m t f x y n) := by unfold hpChunk_1; subst eq; exact .start <| .cons (hpChunk_0_seg (Nat.add_assoc o 0 1).symm) <| .cons (hpChunk_0_seg (Nat.add_assoc o 1 1).symm) <| .cons (hpChunk_0_seg (Nat.add_assoc o 2 1).symm) <| .cons (hpChunk_0_seg (Nat.add_assoc o 3 1).symm) <| .cons (hpChunk_0_seg (Nat.add_assoc o 4 1).symm) <| .cons (hpChunk_0_seg (Nat.add_assoc o 5 1).symm) <| .cons (hpChunk_0_seg (Nat.add_assoc o 6 1).symm) <| .cons (hpChunk_0_seg (Nat.add_assoc o 7 1).symm) <| .cons (hpChunk_0_seg (Nat.add_assoc o 8 1).symm) <| .cons (hpChunk_0_seg (Nat.add_assoc o 9 1).symm) <| .cons (hpChunk_0_seg (Nat.add_assoc o 10 1).symm) <| .cons (hpChunk_0_seg (Nat.add_assoc o 11 1).symm) <| hpChunk_0_seg (Nat.add_assoc o 12 1).symm
theorem hpChunk_2_seg {rd cnt m t f x y n} {o o'} (eq : o' = o + 169) : Seg (hpChunk rd · m t f x y n) cnt o o' (hpChunk_2 rd o cnt m t f x y n) := …  -- left out, as it's much like another proof
theorem hpChunk_3_seg {rd cnt m t f x y n} {o o'} (eq : o' = o + 2197) : Seg (hpChunk rd · m t f x y n) cnt o o' (hpChunk_3 rd o cnt m t f x y n) := …  -- left out, as it's much like another proof
theorem hpChunk_4_seg {rd cnt m t f x y n} {o o'} (eq : o' = o + 28561) : Seg (hpChunk rd · m t f x y n) cnt o o' (hpChunk_4 rd o cnt m t f x y n) := …  -- left out, as it's much like another proof
theorem hpChunkSum_seg {rd cnt m t f x y n}  : Seg (hpChunk rd · m t f x y n) cnt 0 cnt (hpChunkSum rd cnt m t f x y n) := by unfold hpChunkSum; /-> ⊢ Seg … cnt 0 cnt (if cnt ≤ 13 then hpChunk_1 rd 0 cnt m t f x y n else if cnt ≤ 169 then hpChunk_2 rd 0 cnt m t f x y n else if cnt ≤ 2197 then hpChunk_3 rd 0 cnt m t f x y n else if cnt ≤ 28561 then hpChunk_4 rd 0 cnt m t f x y n else 9223372036854775808 + 9223372036854775810) -/ exact .ite (hpChunk_1_seg rfl) <| .ite (hpChunk_2_seg rfl) <| .ite (hpChunk_3_seg rfl) <| .ite (hpChunk_4_seg rfl) <| .bad
theorem hpLow_0_seg {rd cnt c a w d} {o o'} (eq : o' = o + 1) : Seg (hpLow rd · c a w d) cnt o o' (hpLow_0 rd o c a w d) := by unfold hpLow_0; /-> ⊢ Seg (fun x => hpLow rd x c a w d) cnt o o' (hpLow rd o c a w d) -/ exact .one rfl eq
theorem hpLow_1_seg {rd cnt c a w d} {o o'} (eq : o' = o + 4) : Seg (hpLow rd · c a w d) cnt o o' (hpLow_1 rd o cnt c a w d) := by unfold hpLow_1; subst eq; /-> ⊢ Seg (fun x => hpLow rd x c a w d) cnt o (o + 4) (hpPlus (if cnt ≤ o + 1 then 0 else hpPlus (if cnt ≤ o + 2 then 0 else hpPlus (if cnt ≤ o + 3 then 0 else hpLow_0 rd (o + 3) c a w d) (hpLow_0 rd (o + 2) c a w d)) (hpLow_0 rd (o + 1) c a w d)) (hpLow_0 rd (o + 0) c a w d)) -/ exact .start <| .cons (hpLow_0_seg (Nat.add_assoc o 0 1).symm) <| .cons (hpLow_0_seg (Nat.add_assoc o 1 1).symm) <| .cons (hpLow_0_seg (Nat.add_assoc o 2 1).symm) <| hpLow_0_seg (Nat.add_assoc o 3 1).symm
theorem hpLow_2_seg {rd cnt c a w d} {o o'} (eq : o' = o + 16) : Seg (hpLow rd · c a w d) cnt o o' (hpLow_2 rd o cnt c a w d) := …  -- left out, as it's much like another proof
theorem hpLowSum_seg {rd cnt c a w d}  : Seg (hpLow rd · c a w d) cnt 0 cnt (hpLowSum rd cnt c a w d) := by unfold hpLowSum; /-> ⊢ Seg (fun x => hpLow rd x c a w d) cnt 0 cnt (if cnt ≤ 4 then hpLow_1 rd 0 cnt c a w d else if cnt ≤ 16 then hpLow_2 rd 0 cnt c a w d else 9223372036854775808 + 9223372036854775810) -/ exact .ite (hpLow_1_seg rfl) <| .ite (hpLow_2_seg rfl) <| .bad
theorem hpLowFast_seg {rd cnt c a w d}  : Seg (hpLow rd · c a w d) cnt 0 3 (hpLowFast rd cnt c a w d) := by unfold hpLowFast; /-> ⊢ Seg (fun x => hpLow rd x c a w d) cnt 0 3 (hpPlus (if cnt ≤ 1 then 0 else hpPlus (if cnt ≤ 2 then 0 else hpLow rd 2 c a w d) (hpLow rd 1 c a w d)) (hpLow rd 0 c a w d)) -/ exact .cons (.one rfl rfl) <| .cons (.one rfl rfl) <| .one rfl rfl
theorem hpLinFast_seg {rd cnt l p u v x y z m d}  : Seg (hpLin rd · l p u v x y z m d) cnt 0 5 (hpLinFast rd cnt l p u v x y z m d) := by unfold hpLinFast; /-> ⊢ Seg … cnt 0 5 (hpPlus (if cnt ≤ 1 then 0 else hpPlus (if cnt ≤ 2 then 0 else hpPlus (if cnt ≤ 3 then 0 else hpPlus (if cnt ≤ 4 then 0 else hpLin rd 4 l p u v x y z m d) (hpLin rd 3 l p u v x y z m d)) (hpLin rd 2 l p u v x y z m d)) (hpLin rd 1 l p u v x y z m d)) (hpLin rd 0 l p u v x y z m d)) -/ exact .cons (.one rfl rfl) <| .cons (.one rfl rfl) <| .cons (.one rfl rfl) <| .cons (.one rfl rfl) <| .one rfl rfl
theorem hpChan_0_seg {rd cnt l p u v x y z m d} {o o'} (eq : o' = o + 1) : Seg (hpChan rd · l p u v x y z m d) cnt o o' (hpChan_0 rd o l p u v x y z m d) := by unfold hpChan_0; /-> ⊢ Seg (fun x_1 => hpChan rd x_1 l p u v x y z m d) cnt o o' (hpChan rd o l p u v x y z m d) -/ exact .one rfl eq
theorem hpChan_1_seg {rd cnt l p u v x y z m d} {o o'} (eq : o' = o + 4) : Seg (hpChan rd · l p u v x y z m d) cnt o o' (hpChan_1 rd o cnt l p u v x y z m d) := by unfold hpChan_1; subst eq; /-> ⊢ Seg … cnt o (o + 4) (hpPlus (if cnt ≤ o + 1 then 0 else hpPlus (if cnt ≤ o + 2 then 0 else hpPlus (if cnt ≤ o + 3 then 0 else hpChan_0 rd (o + 3) l p u v x y z m d) (hpChan_0 rd (o + 2) l p u v x y z m d)) (hpChan_0 rd (o + 1) l p u v x y z m d)) (hpChan_0 rd (o + 0) l p u v x y z m d)) -/ exact .start <| .cons (hpChan_0_seg (Nat.add_assoc o 0 1).symm) <| .cons (hpChan_0_seg (Nat.add_assoc o 1 1).symm) <| .cons (hpChan_0_seg (Nat.add_assoc o 2 1).symm) <| hpChan_0_seg (Nat.add_assoc o 3 1).symm
theorem hpChan_2_seg {rd cnt l p u v x y z m d} {o o'} (eq : o' = o + 16) : Seg (hpChan rd · l p u v x y z m d) cnt o o' (hpChan_2 rd o cnt l p u v x y z m d) := …  -- left out, as it's much like another proof
theorem hpChanSum_seg {rd cnt l p u v x y z m d}  : Seg (hpChan rd · l p u v x y z m d) cnt 0 cnt (hpChanSum rd cnt l p u v x y z m d) := by unfold hpChanSum; /-> ⊢ Seg … cnt 0 cnt (if cnt ≤ 4 then hpChan_1 rd 0 cnt l p u v x y z m d else if cnt ≤ 16 then hpChan_2 rd 0 cnt l p u v x y z m d else 9223372036854775808 + 9223372036854775810) -/ exact .ite (hpChan_1_seg rfl) <| .ite (hpChan_2_seg rfl) <| .bad
theorem hpMany_0_seg {rd cnt m t f X Y J} {o o'} (eq : o' = o + 1) : Seg (hpMany rd · m t f X Y J) cnt o o' (hpMany_0 rd o m t f X Y J) := by unfold hpMany_0; /-> ⊢ Seg (fun x => hpMany rd x m t f X Y J) cnt o o' (hpMany rd o m t f X Y J) -/ exact .one rfl eq
theorem hpMany_1_seg {rd cnt m t f X Y J} {o o'} (eq : o' = o + 15) : Seg (hpMany rd · m t f X Y J) cnt o o' (hpMany_1 rd o cnt m t f X Y J) := by unfold hpMany_1; subst eq; exact .start <| .cons (hpMany_0_seg (Nat.add_assoc o 0 1).symm) <| .cons (hpMany_0_seg (Nat.add_assoc o 1 1).symm) <| .cons (hpMany_0_seg (Nat.add_assoc o 2 1).symm) <| .cons (hpMany_0_seg (Nat.add_assoc o 3 1).symm) <| .cons (hpMany_0_seg (Nat.add_assoc o 4 1).symm) <| .cons (hpMany_0_seg (Nat.add_assoc o 5 1).symm) <| .cons (hpMany_0_seg (Nat.add_assoc o 6 1).symm) <| .cons (hpMany_0_seg (Nat.add_assoc o 7 1).symm) <| .cons (hpMany_0_seg (Nat.add_assoc o 8 1).symm) <| .cons (hpMany_0_seg (Nat.add_assoc o 9 1).symm) <| .cons (hpMany_0_seg (Nat.add_assoc o 10 1).symm) <| .cons (hpMany_0_seg (Nat.add_assoc o 11 1).symm) <| .cons (hpMany_0_seg (Nat.add_assoc o 12 1).symm) <| .cons (hpMany_0_seg (Nat.add_assoc o 13 1).symm) <| hpMany_0_seg (Nat.add_assoc o 14 1).symm
theorem hpManySum_seg {rd cnt m t f X Y J}  : Seg (hpMany rd · m t f X Y J) cnt 0 cnt (hpManySum rd cnt m t f X Y J) := by unfold hpManySum; /-> ⊢ Seg (fun x => hpMany rd x m t f X Y J) cnt 0 cnt (if cnt ≤ 15 then hpMany_1 rd 0 cnt m t f X Y J else 9223372036854775808 + 9223372036854775810) -/ exact .ite (hpMany_1_seg rfl) <| .bad
theorem hpManyLoop2_seg {rd cnt m t f X Y J} {o o'} (eq : o' = o + 2) : Seg (hpMany rd · m t f X Y J) cnt o o' (hpManyLoop2 rd o cnt m t f X Y J) := by unfold hpManyLoop2; unfold hpMany_0; /-> ⊢ Seg (fun x => hpMany rd x m t f X Y J) cnt o o' (have num := if cnt ≤ o + 1 then 1 else 2; hpWrap (∑ bit ∈ Finset.range num, hpMany rd (o + bit) m t f X Y J)) -/ exact .two eq rfl
theorem hpManyFast_seg {rd cnt m t f X Y J}  : Seg (hpMany rd · m t f X Y J) cnt 0 3 (hpManyFast rd cnt m t f X Y J) := by unfold hpManyFast; /-> ⊢ Seg (fun x => hpMany rd x m t f X Y J) cnt 0 3 (hpPlus (if cnt ≤ 1 then 0 else hpManyLoop2 rd 1 cnt m t f X Y J) (hpMany rd 0 m t f X Y J)) -/ exact .cons (.one rfl rfl) <| hpManyLoop2_seg rfl
theorem hpBatch_0_seg {rd cnt t n f X Y J} {o o'} (eq : o' = o + 1) : Seg (hpBatch rd · t n f X Y J) cnt o o' (hpBatch_0 rd o t n f X Y J) := by unfold hpBatch_0; /-> ⊢ Seg (fun x => hpBatch rd x t n f X Y J) cnt o o' (hpBatch rd o t n f X Y J) -/ exact .one rfl eq
theorem hpBatch_1_seg {rd cnt t n f X Y J} {o o'} (eq : o' = o + 9) : Seg (hpBatch rd · t n f X Y J) cnt o o' (hpBatch_1 rd o cnt t n f X Y J) := by unfold hpBatch_1; subst eq; exact .start <| .cons (hpBatch_0_seg (Nat.add_assoc o 0 1).symm) <| .cons (hpBatch_0_seg (Nat.add_assoc o 1 1).symm) <| .cons (hpBatch_0_seg (Nat.add_assoc o 2 1).symm) <| .cons (hpBatch_0_seg (Nat.add_assoc o 3 1).symm) <| .cons (hpBatch_0_seg (Nat.add_assoc o 4 1).symm) <| .cons (hpBatch_0_seg (Nat.add_assoc o 5 1).symm) <| .cons (hpBatch_0_seg (Nat.add_assoc o 6 1).symm) <| .cons (hpBatch_0_seg (Nat.add_assoc o 7 1).symm) <| hpBatch_0_seg (Nat.add_assoc o 8 1).symm
theorem hpBatchSum_seg {rd cnt t n f X Y J}  : Seg (hpBatch rd · t n f X Y J) cnt 0 cnt (hpBatchSum rd cnt t n f X Y J) := by unfold hpBatchSum; /-> ⊢ Seg (fun x => hpBatch rd x t n f X Y J) cnt 0 cnt (if cnt ≤ 9 then hpBatch_1 rd 0 cnt t n f X Y J else 9223372036854775808 + 9223372036854775810) -/ exact .ite (hpBatch_1_seg rfl) <| .bad
@[mk_iff] structure ShiftRec (s z : ℕ) : Prop where
  «f» : hp_f 0 s = (if ((«z» < (138 : ℕ)) ∨ ((340 : ℕ) ≤ «z»)) then (0 : ℕ) else ((2 : ℕ) ^ ((«z» - (4 : ℕ)) % (28 : ℕ))))
  «bias» : hp_bias 0 s = (if ((«z» < (138 : ℕ)) ∨ ((200 : ℕ) < «z»)) then (0 : ℕ) else ((9223372036854775808 : ℕ) - ((2 : ℕ) ^ («z» - (138 : ℕ)))))
@[mk_iff] structure SecRec (s s a b : ℕ) : Prop where
  «nb» : hp_nb 0 s = (hpLen «s» (1 : ℕ) «b»)
  «cls» : hp_cls 0 s = ((«a» + «b») % (hpClasses «s»))
  «srow» : hp_srow 0 s = (hpSpinRow («a» / (2 : ℕ)) («b» / (2 : ℕ)))
  «scol» : hp_scol 0 s = (hpSpinCol («a» / (2 : ℕ)) («b» / (2 : ℕ)))
@[mk_iff] structure PlaneRec (s b k : ℕ) : Prop where
  «unit» : hp_unit 0 s = (hpU «b» «k»)
  «cut» : hp_cut 0 s = (hpCut «b» «k»)
  «down» : hp_down 0 s = ((2147483648 : ℕ) - (hpU «b» «k»))
  «add» : hp_add 0 s = (hpCap «b» «k»)
  «most» : hp_most 0 s = ((2 : ℕ) * (hpCap «b» «k»))
  «mul» : … (the rest restates the numerics in Lean)
@[mk_iff] structure PanelRec (s b J p q : ℕ) : Prop where
  «beg» : hp_beg 0 s = (hpAt (hpJobOf «b») (hpPanel «b» «J» «p» «q»))
  «back» : hp_back 0 s = ((4294967296 : ℕ) - (hpAt (hpJobOf «b») (hpPanel «b» «J» «p» «q»)))
  «end» : hp_end 0 s = (hpAt (hpJobOf «b») ((hpPanel «b» «J» «p» «q») + (1 : ℕ)))
  «base» : hp_base 0 s = ((hpAt (hpJobOf «b») (hpPanel «b» «J» «p» «q»)) + ((hpX «b») * (hpWidth «b» «J» «p» «q»)))
  «plain» : hp_plain 0 s = (if ((hpHead «b») = (0 : ℕ)) then (hpLength «b» «J» «p» «q») else (128 : ℕ))
  «width» : hp_width 0 s = (hpWidth «b» «J» «p» «q»)
  «pitch» : hp_pitch 0 s = (hpPitch «b» «J» «p» «q»)
  «size» : hp_size 0 s = (hpLength «b» «J» «p» «q»)
  «rows» : hp_rows 0 s = (hpPairPtr (hpRows «b») «J» «p»)
  «cols» : hp_cols 0 s = (hpPairPtr (hpCols «b») «J» «q»)
  «chan» : hp_chan 0 s = «J»
  «plane» : hp_plane 0 s = (hpPlanePtr «b»)
@[mk_iff] structure ItemRec (s b t : ℕ) : Prop where
  «lo0» : hp_lo0 0 s = (spanLo (itBox «t» (0 : ℕ)))
  «hi0» : hp_hi0 0 s = (spanHi (itBox «t» (0 : ℕ)))
  «lo1» : hp_lo1 0 s = (spanLo (itBox «t» (1 : ℕ)))
  «hi1» : hp_hi1 0 s = (spanHi (itBox «t» (1 : ℕ)))
  «lo2» : hp_lo2 0 s = (spanLo (itBox … (the rest restates the numerics in Lean)
end
end Kag.Heap

end

section -- Heap.Link

/-! The tuned functions equal the plain ones. -/
namespace Kag.Heap
open Numerics

theorem dead (p : Prop) (d : Decidable (0 = 1 ∧ p)) (x y : ℕ) : @ite _ _ d x y = y := by simp
theorem ite_eq (p q : Prop) (d : Decidable p) (e : Decidable q) (h : p = q) : @ite ℕ p d = @ite ℕ q e := by subst h; /-> e : Decidable p  ⊢ ite p = ite p -/ congr
theorem undep (p : Prop) (d : Decidable p) (x y : ℕ) : @dite _ p d (fun _ => x) (fun _ => y) = @ite _ p d x y := rfl
theorem sum_fin (n m : ℕ) (f : Fin n → ℕ) (g : ℕ → ℕ) (e : n = m) (h : ∀ i, f i = g i) : Finset.univ.sum f = (Finset.range m).sum g := by
  rw [← e, Finset.sum_range g, funext h]
/-- Using this in place of `hpJob.heap.eq_def` spares the kernels its proof. -/
theorem unroll (h f : ℕ → ℕ) (F) (e : f = WellFounded.Nat.fix h F) (x : ℕ) : f x = F x fun y _ => f y := e ▸ WellFounded.Nat.fix_eq ..

theorem via (a b c d : ℕ) (p : a = b) (q : b = c) (r : d = c) : a = d := by omega
noncomputable def pager (o _ _ _ _ _ _ _ i : ℕ) : ℕ := hpJob.page o i
noncomputable abbrev mem (o : ℕ) : ℕ → ℕ := hpJob.heap (pager o)
noncomputable def before (o p i : ℕ) : ℕ := if i < p then hpJob.heap (pager o) i else 9223372036854775808 + 9223372036854775810

section
open Lean Meta
def headNorm : ℕ → Expr → Expr
  | 0, e => e
  | n + 1, e => if e.isLet then headNorm n (expandLet e #[]) else if e.isMData || e.isHeadBetaTarget then headNorm n e.consumeMData.headBeta else e

def same (e : Expr) : Expr × Expr := (e, mkApp2 (mkConst ``Eq.refl [1]) Nat.mkType e)
def typeOf (e : Expr) : MetaM Expr := if e.isForall then pure (.sort 0) else if e.isLambda then mkArrow Nat.mkType Nat.mkType
  else if e.getAppFn.isConst then inferType e else pure Nat.mkType
/-- The body of the call `e`, and a proof that they are equal. -/
def openCall (e : Expr) : MetaM (Expr × Expr) := e.withApp fun f xs => do
  let .const c _ := f | return same (headNorm 99 e)
  if c ∈ [``hpT, ``hpJob.heap, ``hpJob.page] then return same e
  let v := (← getConstInfo c).value!; let t ← inferType f
  return (headNorm 99 (v.beta xs), mkApp6 (mkConst ``congrArg [1, 1]) t Nat.mkType f v (.lam `f t (mkAppN (.bvar 0) (xs.map (·.liftLooseBVars 0 1))) .default) (← mkEqRefl f))
def lastBinder (n : Name) : Expr → Name
  | .lam n _ b _ => lastBinder n b
  | _ => n

/-- Proves `a = b` by congruence, visiting each function once. All bound variables are naturals, and stay loose.
Among the arguments of a call, `mode` is 2 if the function is tuned, and else 1. -/
def link : ℕ → ℕ → Expr → Expr → MonadCacheT Expr Expr MetaM Expr
  | 0, _, _, _ => failure
  | n + 1, mode, a, b => checkCache a fun _ => do
    let t ← typeOf b
    if a == b || a.isAppOfArity ``hpJob.heap 1 then return mkApp2 (mkConst ``Eq.refl [1]) t b
    let join (x y : Expr × Expr) : MonadCacheT Expr Expr MetaM Expr := return mkApp7 (mkConst ``via) a x.1 y.1 b x.2 (← link n 0 x.1 y.1) y.2
    let mut mode := mode
    if mode == 0 then
      let f := a.getAppFn; let g := b.getAppFn.constName
      mode := if b.isLambda then 2 else 1
      if f.isConstOf ``GT || f.constName.getPrefix == ``hpJob.heap then return ← join (← openCall a) (same b)
      if g != f.constName && [`Numerics, `Kag].contains g.getRoot && g ∉ [``hpT, ``before, ``hpJob.heap, ``hpJob.page] then
        let v ← if [`Numerics, `hpJob].contains f.constName.getRoot then (·.value!) <$> getConstInfo f.constName else pure f
        if (lastBinder `x v).toString.endsWith s!"_{(g.getString!.replace "'" "").drop 2}" then mode := 2 else return ← join (same a) (← openCall b)
      else if f.isLambda && mode == 1 then return ← join (← openCall a) (← openCall b)
    if mode == 3 || mode == 2 && (!b.isApp || b.appArg!.isAppOfArity ``before 2 || b.appArg!.isAppOfArity ``hpJob.heap 1) then
      let .forallE _ s r _ := t | return ← join (← openCall a) (← openCall b)
      let app (e : Expr) := mkApp (e.liftLooseBVars 0 1) (.bvar 0)
      return mkApp5 (mkConst ``funext [1, 1]) s (.lam `x s r .default) a b (.lam `x s (← link n 3 (app a) (app b)) .default)
    if let mkApp5 (.const ``dite _) N p d (.lam _ _ x _) (.lam _ _ y _) := a then
      let drop (x : Expr) := (if x.hasLooseBVar 0 then x.replace fun | mkApp2 (.lam `heap _ (.lam _ _ (.app f _) _) _) i _ => f.app i | _ => none else x).lowerLooseBVars 1 1
      let xs := #[p, d, drop x, drop y]
      return ← join (mkAppN (.app (mkConst ``ite [1]) N) xs, mkAppN (mkConst ``undep) xs) (same b)
    if let (mkApp5 (.const ``Finset.sum _) (.app fin k) _ _ _ f, mkApp2 _ (.app _ m) g) := (a, b) then
      let h ← link n 0 f.bindingBody! ((g.liftLooseBVars 0 1).beta #[mkApp2 (mkConst ``Fin.val) (k.liftLooseBVars 0 1) (.bvar 0)])
      return mkApp6 (mkConst ``sum_fin) k m f g (← link n 0 k m) (.lam `x (fin.app k) h .default)
    if let mkApp5 (.const ``ite _) _ (mkApp2 (.const ``And _) c p) d x y := a then
      if c == mkNatEq (mkNatLit 0) (mkNatLit 1) then return ← join (y, mkApp4 (mkConst ``dead) p d x y) (same b)
    match a, b with
    | mkApp3 (.const ``ite _) _ p d, mkApp2 _ q e => return mkApp5 (mkConst ``ite_eq) p q d e (← link n 0 p q)
    | .app f x, .app g y => return mkApp8 (mkConst ``congr [1, 1]) (← typeOf y) t f g x y (← link n mode f g) (← link n 0 x y)
    | .forallE _ s p _, .forallE _ _ q _ =>
      let f e := Expr.lam `x s e .default
      return mkApp4 (mkConst ``forall_congr [if s.isConst then 1 else 0]) s (f p) (f q) (f (← link n 0 p q))
    | _, _ => throwError "{a.getAppFn.constName} {a.ctorName} {b.getAppFn.constName} {mode}"

elab "heap_link" : tactic => Elab.Tactic.liftMetaFinishingTactic fun m => do
  let some (_, a, b) := (← instantiateMVars (← m.getType)).consumeMData.eq? | failure
  let mut x ← openCall a; let y ← openCall b
  if let mkApp2 c@(.const ``hpJob.heap _) g i := a then
    let v := (← getConstInfo c.constName).value!
    let mkApp2 _ h F := v.beta #[g] | failure
    let p := mkApp5 (mkConst ``unroll) h (c.app g) F (← mkCongrFun (← mkExpectedTypeHint (← mkEqRefl c) (← mkEq c v)) g) i
    let .app G (.lam _ s r _) := (← instantiateForall (← inferType p.getAppFn) (p.getAppArgs.set! 2 (.mdata {} F))).appArg! | failure
    x := (headNorm 99 (G.app (.lam `heap s r .default)), p)
  m.assign (mkAppN (mkConst ``via) #[a, x.1, y.1, b, x.2, ← (link 9999 0 x.1 y.1).run, y.2])
end

theorem decOK_eq (p u v K c q l r : ℕ) : hpDecOK p u v K c q l r = hpDecOK' p u v K c q l r := by heap_link
theorem job_eq (j o n : ℕ) : hpJob j o n = hpRun (mem o) j n := by unfold mem; /-> ⊢ hpJob j o n = hpRun (hpJob.heap (pager o)) j n -/ heap_link
noncomputable abbrev Right (x : ℕ × ℕ) : Prop := hpJob.heap (pager x.1) x.2 = hpWord (before x.1 x.2) x.2 (pager x.1 hpO hpO hpO hpO hpO hpO hpO (x.2 / 64))
/-- A counterexample, if there is one. Variables would have a different index at each depth, which destroys sharing. -/
noncomputable def worst : ℕ × ℕ := Classical.epsilon (¬Right ·)
theorem worst_eq : Right worst := by unfold Right; /-> ⊢ hpJob.heap (pager worst.1) worst.2 = hpWord (before worst.1 worst.2) worst.2 (pager worst.1 hpO hpO hpO hpO hpO hpO hpO (worst.2 / 64)) -/ heap_link
theorem heap_eq (o p : ℕ) : mem o p = hpWord (before o p) p (hpJob.page o (p / 64)) := by
  have {f : ℕ × ℕ → Prop} {x} (e : x = Classical.epsilon (¬f ·)) (h : f x) y : f y := by_contra fun k => (e ▸ Classical.epsilon_spec (p := (¬f ·)) ⟨y, k⟩) h
  exact (this worst.eq_1 worst_eq (o, p) :).trans (congrArg _ (pager.eq_1 ..))

end Kag.Heap

end

section -- Heap.Loops

/-! The unrolled loops. -/
namespace Kag.Heap
open Numerics Finset
noncomputable section
variable (L : Facts.Lay) {rd D E : ℕ → ℕ} {a b c e f g h h' k m m' n s t v x y z X Y J : ℕ}
set_option maxRecDepth 10000

@[irreducible] def term (m k v s t : ℕ) : Z63 := if k < v then hpLimb m s * hpLimb m t else 0
theorem acc_cast : (hpAcc m n x k v (if k < v then s else 0) (if k < v then t else 0) : Z63) = x + term m k v s t := by unfold hpAcc hpIs term; /-> ⊢ ↑(if k < v then (if n = 1 then x % 9223372036854775808 else x) + hpLimb m (if k < v then s else 0) * hpLimb m (if k < v then t else 0) else x) = ↑x + if k < v then ↑(hpLimb m s) * ↑(hpLimb m t) else 0 -/ split_ifs <;> simp
theorem term_one (h : 0 < v) : term m 0 1 s t = term m 0 v s t := by simp [term, h]
theorem sum_term (hv : v ≤ 64) : ∑ k ∈ range 64, term m k v (D k) (E k) = ∑ k ∈ range v, (hpLimb m (D k) * hpLimb m (E k) : Z63) := by
  unfold term; /-> ⊢ (∑ k ∈ range 64, if k < v then … else 0) = ∑ k ∈ range v, ↑(hpLimb m (D k)) * ↑(hpLimb m (E k)) -/ exact (eventually_constant_sum (fun _ h => if_neg h.not_gt) hv).trans (sum_congr rfl fun _ h => if_pos (mem_range.1 h))
/-- `x` adds up `w` terms from `n` on, or all of them. -/
def Some (m v : ℕ) (D E : ℕ → ℕ) (w n x : ℕ) : Prop := n < v → (x : Z63) = ∑ k ∈ range w, term m k (v - n) (D (n + k)) (E (n + k))
def Rest (m v : ℕ) (D E : ℕ → ℕ) (n x : ℕ) : Prop := n < v → (x : Z63) = ∑ k ∈ range (v - n), (hpLimb m (D (n + k)) * hpLimb m (E (n + k)) : Z63)
theorem Some.last (S : Some m v D E k n x) (hv : v ≤ 64) (l : 64 ≤ n + k := by decide) : Rest m v D E n x := fun h => by
  --> ⊢ ↑x = ∑ k ∈ range (v - n), ↑(hpLimb m (D (n + k))) * ↑(hpLimb m (E (n + k)))
  rw [S h]; unfold term; /-> ⊢ (∑ k ∈ range k, if k < v - n then … else 0) = ∑ k ∈ range (v - n), ↑(hpLimb m (D (n + k))) * ↑(hpLimb m (E (n + k))) -/ exact (eventually_constant_sum (fun _ h => if_neg h.not_gt) (by omega)).trans (sum_congr rfl fun _ h => if_pos (mem_range.1 h))
theorem Some.cons (S : Some m v D E k n x) (R : Rest m v D E c y) (l : c = n + k := by rfl) : Rest m v D E n ((x + if v ≤ c then 0 else y) % P63) := fun h => by
  --> ⊢ ↑((x + if v ≤ c then 0 else y) % 9223372036854775808) = ∑ k ∈ range (v - n), ↑(hpLimb m (D (n + k))) * ↑(hpLimb m (E (n + k)))
  rw [ZMod.natCast_mod, Nat.cast_add, S h]; unfold term; split_ifs with e
  --> e : v ≤ c
  --> ⊢ (∑ k ∈ range k, if k < v - n then … else 0) + ↑0 = ∑ k ∈ range (v - n), ↑(hpLimb m (D (n + k))) * ↑(hpLimb m (E (n + k)))
  · rw [eventually_constant_sum (fun _ h => if_neg h.not_gt) (show v - n ≤ k by omega), sum_ite_of_true fun _ => mem_range.1, Nat.cast_zero, add_zero]
  --> e : ¬v ≤ c
  --> ⊢ (∑ k ∈ range k, if k < v - n then … else 0) + ↑y = ∑ k ∈ range (v - n), ↑(hpLimb m (D (n + k))) * ↑(hpLimb m (E (n + k)))
  rw [R (by omega), show v - n = k + (v - c) by omega, sum_range_add, sum_ite_of_true fun _ h => (mem_range.1 h).trans_le le_self_add]; /-> ⊢ ∑ x ∈ range k, ↑(hpLimb m (D (n + x))) * ↑(hpLimb m (E (n + x))) + ∑ k ∈ range (v - c), ↑(hpLimb m (D (c + k))) * ↑(hpLimb m (E (c + k))) = ∑ x ∈ range k, ↑(hpLimb m (D (n + x))) * ↑(hpLimb m (E (n + x))) + ∑ x ∈ range (v - c), ↑(hpLimb m (D (n + (k + x)))) * ↑(hpLimb m (E (n + (k + x)))) -/ simp only [l, add_assoc]

def bias (m : ℕ) : ℕ := if m = 2 then 2 ^ 28 else 2 ^ 27
def zero (m : ℕ) : ℤ := if m = 0 then 2 ^ 61 - 2 ^ 33 else if m = 1 then 2 ^ 61 else 2 ^ 61 - 2 ^ 34
def hdr (m v : ℕ) (D : ℕ → ℕ) : Z63 := zero m + 2 * bias m ^ 2 * v - ∑ k ∈ range v, (bias m + hpLimb m (D (2 * k)) : Z63) * (bias m + hpLimb m (D (2 * k + 1)))
/-- The `v` pairs of words below `a` are `D`, and the `h` words from `a` on are their corrections. -/
def Chunk (rd : ℕ → ℕ) (a v h : ℕ) (D : ℕ → ℕ) : Prop :=
  (∀ k ∈ range v, rd (a - (2 * k + 1)) = D (2 * k) ∧ rd (a - (2 * k + 2)) = D (2 * k + 1)) ∧ ∀ m < h, (rd (a + m) : Z63) = hdr m v D

theorem good_zero : Good ZERO := ⟨2 ^ 27, 2 ^ 27, by simp⟩
theorem dig_zero : dig ZERO = 0 := by simp [dig, hpLimb]
theorem Good.add (hx : Good x) (hy : Good y) : (∀ m < 3, hpLimb m (x + y) = hpLimb m x + hpLimb m y) ∧ hpLimb 3 (hpHigh x y) = hpLimb 0 x + hpLimb 0 y := by
  obtain ⟨a, b, _, _, rfl⟩ := hx; obtain ⟨c, d, _, _, rfl⟩ := hy; constructor
  --> a b : ℕ;  left✝³ : a < 2 ^ 28;  left✝² : 0 < b ∧ b < 2 ^ 28;  c d : ℕ;  left✝¹ : c < 2 ^ 28
  --> left✝ : 0 < d ∧ d < 2 ^ 28
  --> ⊢ ∀ m < 3, hpLimb m (34359738368 * a + b + (34359738368 * c + d)) = hpLimb m (34359738368 * a + b) + hpLimb m (34359738368 * c + d)
  · intro m _; rw [add_add_add_comm, ← mul_add]; simp (disch := omega) only [limb_eq]; /-> m : ℕ;  a✝ : m < 3  ⊢ (if m = 0 then b + d else if m = 1 then a + c else a + c + (b + d)) = (if m = 0 then b else if m = 1 then a else a + b) + if m = 0 then d else if m = 1 then c else c + d -/ split_ifs <;> omega
  --> a b : ℕ;  left✝³ : a < 2 ^ 28;  left✝² : 0 < b ∧ b < 2 ^ 28;  c d : ℕ;  left✝¹ : c < 2 ^ 28
  --> left✝ : 0 < d ∧ d < 2 ^ 28
  --> ⊢ hpLimb 3 (hpHigh (34359738368 * a + b) (34359738368 * c + d)) = hpLimb 0 (34359738368 * a + b) + hpLimb 0 (34359738368 * c + d)
  · simp only [hpLimb, hpHigh, Nat.reduceEqDiff, reduceIte]; /-> ⊢ ((34359738368 * a + b) % 4294967296 + (34359738368 * c + d) % 4294967296) % 4294967296 = (34359738368 * a + b) % 536870912 + (34359738368 * c + d) % 536870912 -/ omega

theorem header_eq (hm : m < 3) (hv : 0 < v ∧ v ≤ 64) (G : ∀ z, Good (D z)) (A : Chunk rd a v 0 D) : (hpHeader rd m (a - 1) v : Z63) = hdr m v D := by
  trans zero m + 2 * bias m ^ 2 * v - ∑ k ∈ range 64, term m k v (ZERO + rd (a - (2 * k + 1))) (ZERO + rd (a - (2 * k + 2)))
  --> ⊢ ↑(hpHeader rd m (a - 1) v) = ↑(zero m) + 2 * ↑(bias m) ^ 2 * ↑v - ∑ k ∈ range 64, term m k v (4611686018561605632 + rd (a - (2 * k + 1))) (4611686018561605632 + rd (a - (2 * k + 2)))
  · have P {n c} (e : c = 2 * n) : Some m v (fun k => ZERO + rd (a - (2 * k + 1))) (fun k => ZERO + rd (a - (2 * k + 2))) 8 n (hpEight rd (m + 0) (a - 1 - c) (v - n)) := fun h => by
      --> n c : ℕ;  e : c = 2 * n;  h : n < v
      --> ⊢ ↑(hpEight rd (m + 0) (a - 1 - c) (v - n)) = ∑ k ∈ range 8, term m k (v - n) ((fun k => 4611686018561605632 + rd (a - (2 * k + 1))) (n + k)) ((fun k => 4611686018561605632 + rd (a - (2 * k + 2))) (n + k))
      have s k : a - (2 * (n + k) + 1) = a - 1 - c - 2 * k ∧ a - (2 * (n + k) + 2) = a - 1 - c - (2 * k + 1) := by omega
      simp only [s]; generalize a - 1 - c = A
      --> A : ℕ
      --> ⊢ ↑(hpEight rd (m + 0) A (v - n)) = ∑ x ∈ range 8, term m x (v - n) (4611686018561605632 + rd (A - 2 * x)) (4611686018561605632 + rd (A - (2 * x + 1)))
      simp only [hpEight, acc_cast, term_one (Nat.sub_pos_of_lt h), sum_range_succ, sum_range_zero, Nat.cast_zero, Nat.add_zero, Nat.reduceAdd, Nat.reduceMul, ZMod.natCast_mod]
    have Q n {y} R := (P (n := n) rfl).cons (y := y) R rfl
    --> Q : ∀ (n : ℕ) {y : ℕ}, Rest m v (fun k => 4611686018561605632 + rd (a - (2 * k + 1))) (fun k => 4611686018561605632 + rd (a - (2 * k + 2))) (n + 8) y → Rest m v (fun k => 4611686018561605632 + rd (a - (2 * k + 1))) (fun k => 4611686018561605632 + rd (a - (2 * k + 2))) n ((hpEight rd (m + 0) (a - 1 - 2 * n) (v - n) + if v ≤ n + 8 then 0 else y) % 9223372036854775808)
    have := Q 0 (Q 8 <| Q 16 <| Q 24 <| Q 32 <| Q 40 <| Q 48 <| (P rfl).last hv.2) hv.1
    simp only [Nat.reduceAdd, Nat.reduceMul, zero_add, Nat.sub_zero, ← sum_term hv.2] at this
    simp only [hpHeader, Nat.cast_ite, minus_cast, Nat.sub_zero, this]; rw [ZMod.natCast_mod]
    interval_cases m <;> simp only [Nat.reduceEqDiff, reduceIte, sub_left_inj] <;> norm_num [zero, bias]
  --> ⊢ ↑(zero m) + 2 * ↑(bias m) ^ 2 * ↑v - ∑ k ∈ range 64, term m k v (4611686018561605632 + rd (a - (2 * k + 1))) (4611686018561605632 + rd (a - (2 * k + 2))) = hdr m v D
  have : hpLimb m ZERO = bias m := by interval_cases m <;> simp [hpLimb, bias]
  rw [sum_term hv.2, hdr, sub_right_inj]; refine sum_congr rfl fun k hk => ?_; /-> k : ℕ;  hk : k ∈ range v  ⊢ ↑(hpLimb m …) * ↑(hpLimb m …) = (↑(bias m) + ↑(hpLimb m (D (2 * k)))) * (↑(bias m) + ↑(hpLimb m (D (2 * k + 1)))) -/ simp only [A.1 k hk, (good_zero.add (G _)).1 m hm, this, Nat.cast_add]

def dot (m m' v : ℕ) (D E : ℕ → ℕ) : ℤ := ∑ z ∈ range (2 * v), (hpLimb m (D z) - bias m : ℤ) * (hpLimb m' (E z) - bias m')
theorem Chunk.wino (A : Chunk rd a v h D) (B : Chunk rd b v h' E) (m) (g : ℕ → ℕ → ℕ) (e : ∀ i j, hpLimb m' (g (D i) (E j)) = hpLimb m (D i) + hpLimb m (E j)) (hm : m < h ∧ m < h' ∧ v ≤ 64) :
    ((2 * zero m + dot m m v D E : ℤ) : Z63) = rd (a + m) + rd (b + m) + ∑ k ∈ range 64, term m' k v (g (rd (a - (2 * k + 1))) (rd (b - (2 * k + 2)))) (g (rd (a - (2 * k + 2))) (rd (b - (2 * k + 1)))) := by
  rw [sum_term hm.2.2, sum_congr rfl fun k hk => by rw [(A.1 k hk).1, (A.1 k hk).2, (B.1 k hk).1, (B.1 k hk).2, e, e]]
  --> ⊢ ↑(2 * zero m + dot m m v D E) = ↑(rd (a + m)) + ↑(rd (b + m)) + ∑ k ∈ range v, ↑(hpLimb m (D (2 * k)) + hpLimb m (E (2 * k + 1))) * ↑(hpLimb m (D (2 * k + 1)) + hpLimb m (E (2 * k)))
  push_cast [A.2 m hm.1, B.2 m hm.2.1, hdr, dot]; clear A B hm
  induction v with
  | zero => simp; /-> ⊢ 2 * ↑(zero m) = ↑(zero m) + ↑(zero m) -/ ring
  | succ v ih => simp only [Nat.mul_succ 2, sum_range_succ]; push_cast; linear_combination ih

variable (hv : 0 < v ∧ v ≤ 64) (G : ∀ z, Good (D z)) (G' : ∀ z, Good (E z))
include hv G G' in
theorem Chunk.kernels (A : Chunk rd a v h D) (B : Chunk rd b v h' E) : letI W m := ((2 * zero m + dot m m v D E : ℤ) : Z63).val
    (2 < min h h' → hpWide rd (a + 2) (b + 2) v z = hpJoin z (W 0) (W 2) (W 1))
    ∧ (0 < min h h' → hpNarrow rd (a + 2) (b + 2) v z = hpShift z ((17179869184 + (2 * zero 0 + dot 0 0 v D E) : ℤ) : Z63).val 0 0) := by
  have s a : a + 2 - 1 = a + 1 := rfl
  constructor <;> intro _
  --> a✝ : 2 < min h h'
  --> ⊢ hpWide rd (a + 2) (b + 2) v z = hpJoin z ((fun m => ZMod.val ↑(2 * zero m + dot m m v D E)) 0) ((fun m => ZMod.val ↑(2 * zero m + dot m m v D E)) 2) ((fun m => ZMod.val ↑(2 * zero m + dot m m v D E)) 1)
  · have e m (hm : m < 3) := A.wino B m (· + ·) (fun i j => ((G i).add (G' j)).1 m hm) (by omega)
    --> e : ∀ m < 3, ↑(2 * zero m + dot m m v D E) = ↑(rd (a + m)) + ↑(rd (b + m)) + ∑ k ∈ range 64, term m k v (rd (a - (2 * k + 1)) + rd (b - (2 * k + 2))) (rd (a - (2 * k + 2)) + rd (b - (2 * k + 1)))
    simp only [sum_range_succ, sum_range_zero, Nat.reduceAdd, Nat.reduceMul] at e
    simp only [e 0 (by simp), e 1 (by simp), e 2 (by simp), hpWide, ← ZMod.val_natCast P63, Nat.cast_add, ZMod.natCast_zmod_val, acc_cast, term_one hv.1, Nat.cast_zero, s, Nat.sub_sub, Nat.reduceAdd, Nat.add_sub_cancel, add_zero]
  --> a✝ : 0 < min h h'
  --> ⊢ hpNarrow rd (a + 2) (b + 2) v z = hpShift z (ZMod.val ↑(17179869184 + (2 * zero 0 + dot 0 0 v D E))) 0 0
  · rw [Int.cast_add, A.wino B 0 hpHigh (fun i j => ((G i).add (G' j)).2) (by omega), ← add_assoc, Int.cast_ofNat]
    --> ⊢ hpNarrow rd (a + 2) (b + 2) v z = hpShift z (ZMod.val (17179869184 + (↑(rd (a + 0)) + ↑(rd (b + 0))) + ∑ k ∈ range 64, term 3 k v (hpHigh (rd (a - (2 * k + 1))) (rd (b - (2 * k + 2)))) (hpHigh (rd (a - (2 * k + 2))) (rd (b - (2 * k + 1)))))) 0 0
    have P {n c} (e : c = 2 * n + 1) : Some 3 v (fun k => hpHigh (rd (a - (2 * k + 1))) (rd (b - (2 * k + 2)))) (fun k => hpHigh (rd (a - (2 * k + 2))) (rd (b - (2 * k + 1)))) 22 n
        (hpHighs rd (a - c) (b - c) (v - n)) := fun h => by
      --> A : Chunk rd a v h✝ D;  a✝ : 0 < min h✝ h';  n c : ℕ;  e : c = 2 * n + 1;  h : n < v
      --> ⊢ ↑(hpHighs rd (a - c) (b - c) (v - n)) = ∑ k ∈ range 22, term 3 k (v - n) ((fun k => hpHigh (rd (a - (2 * k + 1))) (rd (b - (2 * k + 2)))) (n + k)) ((fun k => hpHigh (rd (a - (2 * k + 2))) (rd (b - (2 * k + 1)))) (n + k))
      have s a k : a - (2 * (n + k) + 1) = a - c - 2 * k ∧ a - (2 * (n + k) + 2) = a - c - (2 * k + 1) := by clear * - e; /-> h : ℕ -/ omega
      simp only [s]; generalize a - c = A, b - c = B
      --> A B : ℕ
      --> ⊢ ↑(hpHighs rd A B (v - n)) = ∑ x ∈ range 22, term 3 x (v - n) (hpHigh (rd (A - 2 * x)) (rd (B - (2 * x + 1)))) (hpHigh (rd (A - (2 * x + 1))) (rd (B - 2 * x)))
      simp only [hpHighs, acc_cast, term_one (Nat.sub_pos_of_lt h), sum_range_succ, sum_range_zero, Nat.cast_zero, Nat.reduceAdd, Nat.reduceMul, ZMod.natCast_mod]
    have Q n {y} R := (P (n := n) rfl).cons (y := y) R rfl
    --> Q : ∀ (n : ℕ) {y : ℕ}, Rest 3 v (fun k => hpHigh (rd (a - (2 * k + 1))) (rd (b - (2 * k + 2)))) (fun k => hpHigh (rd (a - (2 * k + 2))) (rd (b - (2 * k + 1)))) (n + 22) y → Rest 3 v (fun k => hpHigh (rd (a - (2 * k + 1))) (rd (b - (2 * k + 2)))) (fun k => hpHigh (rd (a - (2 * k + 2))) (rd (b - (2 * k + 1)))) n ((hpHighs rd (a - (2 * n + 1)) (b - (2 * n + 1)) (v - n) + if v ≤ n + 22 then 0 else y) % 9223372036854775808)
    have := Q 0 (Q 22 <| (P rfl).last hv.2) hv.1
    simp only [Nat.reduceAdd, Nat.reduceMul, zero_add, Nat.sub_zero, ← sum_term hv.2] at this
    --> this : ↑((hpHighs rd (a - 1) (b - 1) v + if v ≤ 22 then 0 else (hpHighs rd (a - 45) (b - 45) (v - 22) + if v ≤ 44 then 0 else hpHighs rd (a - 89) (b - 89) (v - 44)) % 9223372036854775808) % 9223372036854775808) = ∑ k ∈ range 64, term 3 k v (hpHigh (rd (a - (2 * k + 1))) (rd (b - (2 * k + 2)))) (hpHigh (rd (a - (2 * k + 2))) (rd (b - (2 * k + 1))))
    rw [← this]; /-> ⊢ hpNarrow rd (a + 2) (b + 2) v z = hpShift z (ZMod.val (… + ↑((hpHighs rd (a - 1) (b - 1) v + if v ≤ 22 then 0 else (hpHighs rd (a - 45) (b - 45) (v - 22) + if v ≤ 44 then 0 else hpHighs rd (a - 89) (b - 89) (v - 44)) % 9223372036854775808) % 9223372036854775808))) 0 0 -/ simp only [hpNarrow, ← ZMod.val_natCast P63, Nat.cast_add, Nat.cast_ofNat, ZMod.natCast_zmod_val, Nat.sub_zero, s, Nat.add_sub_cancel, add_zero]

def part (g w : ℕ) : ℤ := if 28 < g then dig w else dig w - (hpLimb 1 w - 2 ^ 27)
def kernel (rd : ℕ → ℕ) (g a b v z : ℕ) : ℕ := if 28 < g then hpWide rd (a + 2) (b + 2) v z else hpNarrow rd (a + 2) (b + 2) v z
include L hv G G' in
theorem Chunk.apx (A : Chunk rd a v h D) (B : Chunk rd b v h' E) (hn : n - e < 4096) (hg : (if 28 < g then 2 else 0) < min h h') :
    Apx (hpUnit e) (kernel rd g a b v (n - e)) ((∑ z ∈ range (2 * v), part g (D z) * part g (E z) : ℤ) * sc n) (1 / 2 * hpUnit e) := by
  have l m m' (hm : m < 2 ∧ m' < 2) : |dot m m' v D E| ≤ (2 * v) • ((134217727 + m) * (134217727 + m') : ℤ) := by
    simp only [dot, bias, hm.1.ne, hm.2.ne, if_false, Nat.cast_pow, Nat.cast_ofNat]; grw [abs_sum_le_sum_abs]; simp only [abs_mul]
    --> ⊢ ∑ x ∈ range (2 * v), |↑(hpLimb m (D x)) - 2 ^ 27| * |↑(hpLimb m' (E x)) - 2 ^ 27| ≤ …
    grw [(G _).limb hm.1, (G' _).limb hm.2, sum_const, card_range]
  simp only [abs_le, nsmul_eq_mul] at l; have l0 := l 0 0 (by simp); have l1 := l 1 0 (by simp); have l2 := l 0 1 (by simp); have l3 := l 1 1 (by simp)
  --> l : ∀ (m m' : ℕ), m < 2 ∧ m' < 2 → -(↑(2 * v) * …) ≤ dot m m' v D E ∧ dot m m' v D E ≤ ↑(2 * v) * ((134217727 + ↑m) * (134217727 + ↑m'))
  --> l0 : -(↑(2 * v) * ((134217727 + ↑0) * (134217727 + ↑0))) ≤ dot 0 0 v D E ∧ dot 0 0 v D E ≤ ↑(2 * v) * ((134217727 + ↑0) * (134217727 + ↑0))
  --> l1 : -(↑(2 * v) * ((134217727 + ↑1) * (134217727 + ↑0))) ≤ dot 1 0 v D E ∧ dot 1 0 v D E ≤ ↑(2 * v) * ((134217727 + ↑1) * (134217727 + ↑0))
  --> l2 : -(↑(2 * v) * ((134217727 + ↑0) * (134217727 + ↑1))) ≤ dot 0 1 v D E ∧ dot 0 1 v D E ≤ ↑(2 * v) * ((134217727 + ↑0) * (134217727 + ↑1))
  --> l3 : -(↑(2 * v) * ((134217727 + ↑1) * (134217727 + ↑1))) ≤ dot 1 1 v D E ∧ dot 1 1 v D E ≤ ↑(2 * v) * ((134217727 + ↑1) * (134217727 + ↑1))
  push_cast at l0 l1 l2 l3; have V (x : ℤ) : ∃ y : ℕ, (x : Z63).val = y ∧ y = x % P63 := ⟨_, rfl, ZMod.val_intCast x⟩
  --> l0 : -(2 * ↑v * 18014398241046529) ≤ dot 0 0 v D E ∧ dot 0 0 v D E ≤ 2 * ↑v * 18014398241046529
  --> l1 : -(2 * ↑v * 18014398375264256) ≤ dot 1 0 v D E ∧ dot 1 0 v D E ≤ 2 * ↑v * 18014398375264256
  --> l2 : -(2 * ↑v * 18014398375264256) ≤ dot 0 1 v D E ∧ dot 0 1 v D E ≤ 2 * ↑v * 18014398375264256
  --> l3 : -(2 * ↑v * 18014398509481984) ≤ dot 1 1 v D E ∧ dot 1 1 v D E ≤ 2 * ↑v * 18014398509481984
  have Z : zero 0 = 2 ^ 61 - 2 ^ 33 ∧ zero 1 = 2 ^ 61 ∧ zero 2 = 2 ^ 61 - 2 ^ 34 := by simp [zero]
  unfold kernel part; split_ifs at hg ⊢; swap
  --> h✝ : ¬28 < g;  hg : 0 < min h h'
  --> ⊢ Apx (hpUnit e) (↑(hpNarrow rd (a + 2) (b + 2) v (n - e))) (↑(∑ x ∈ range (2 * v), (dig (D x) - (↑(hpLimb 1 (D x)) - 2 ^ 27)) * (dig (E x) - (↑(hpLimb 1 (E x)) - 2 ^ 27))) * sc n) (1 / 2 * hpUnit e)
  · have : ∑ z ∈ range (2 * v), (dig (D z) - (hpLimb 1 (D z) - 2 ^ 27)) * (dig (E z) - (hpLimb 1 (E z) - 2 ^ 27)) = 2 ^ 56 * dot 0 0 v D E := by
      simp only [dot, mul_sum]; congr! 1; simp [dig, bias]; /-> a✝ : x✝ ∈ range (2 * v)  ⊢ 268435456 * (↑(hpLimb 0 (D x✝)) - 134217728) * (268435456 * (↑(hpLimb 0 (E x✝)) - 134217728)) = 72057594037927936 * ((↑(hpLimb 0 (D x✝)) - 134217728) * (↑(hpLimb 0 (E x✝)) - 134217728)) -/ ring
    obtain ⟨H, eH, hH⟩ := V (17179869184 + (2 * zero 0 + dot 0 0 v D E))
    --> H : ℕ;  eH : ZMod.val ↑(17179869184 + (2 * zero 0 + dot 0 0 v D E)) = H
    --> hH : ↑H = (17179869184 + (2 * zero 0 + dot 0 0 v D E)) % 9223372036854775808
    rw [(A.kernels hv G G' B).2 hg, this, eH]; /-> ⊢ Apx (hpUnit e) (↑(hpShift (n - e) H 0 0)) (↑(2 ^ 56 * dot 0 0 v D E) * sc n) (1 / 2 * hpUnit e) -/ exact .shift L hn (by clear * - hH l0 hv Z; /-> ⊢ 0 < 268435456 ∧ 0 < 268435456 ∧ 2 ^ 56 * dot 0 0 v D E ≤ 2 ^ 118 ∧ 2 ^ 56 * dot 0 0 v D E = ↑(2 ^ 56 * H + 268435456 * 0 + 0) - 2 ^ 118 -/ omega)
  --> h✝ : 28 < g;  hg : 2 < min h h'
  --> ⊢ Apx (hpUnit e) (↑(hpWide rd (a + 2) (b + 2) v (n - e))) (↑(∑ x ∈ range (2 * v), dig (D x) * dig (E x)) * sc n) (1 / 2 * hpUnit e)
  obtain ⟨e, k⟩ : dot 2 2 v D E = dot 1 1 v D E + dot 0 0 v D E + (dot 1 0 v D E + dot 0 1 v D E)
      ∧ ∑ z ∈ range (2 * v), dig (D z) * dig (E z) = 2 ^ 56 * dot 0 0 v D E + dot 1 1 v D E + 2 ^ 28 * (dot 1 0 v D E + dot 0 1 v D E) := by
    simp only [dot, ← sum_add_distrib, mul_sum]; constructor <;> congr! 1 <;> simp [dig, hpLimb, bias] <;> ring
  --> ⊢ Apx (hpUnit e✝) (↑(hpWide rd (a + 2) (b + 2) v (n - e✝))) … (1 / 2 * hpUnit e✝)
  choose W eW hW using fun m => V (2 * zero m + dot m m v D E); simp only [(A.kernels hv G G' B).1 hg, k, eW, hpJoin]
  --> W : ℕ → ℕ;  eW : ∀ (m : ℕ), ZMod.val ↑(2 * zero m + dot m m v D E) = W m
  --> hW : ∀ (m : ℕ), ↑(W m) = (2 * zero m + dot m m v D E) % 9223372036854775808
  --> ⊢ Apx (hpUnit e✝) (↑(hpShift (n - e✝) ((W 0 + (hpMinus (W 2) (W 0 + W 1) + W 1 / 268435456) / 268435456) % 9223372036854775808) ((hpMinus (W 2) (W 0 + W 1) + W 1 / 268435456) % 268435456) (W 1 % 268435456))) (↑(2 ^ 56 * dot 0 0 v D E + dot 1 1 v D E + 2 ^ 28 * (dot 1 0 v D E + dot 0 1 v D E)) * sc n) (1 / 2 * hpUnit e✝)
  have hH : W 0 = 2 ^ 62 - 2 ^ 34 + dot 0 0 v D E := by rw [hW]; clear * - l0 hv Z; /-> e : ℕ  ⊢ (2 * zero 0 + dot 0 0 v D E) % 9223372036854775808 = 2 ^ 62 - 2 ^ 34 + dot 0 0 v D E -/ omega
  have hL : W 1 = 2 ^ 62 + dot 1 1 v D E := by rw [hW]; clear * - l3 hv Z; /-> e : ℕ  ⊢ (2 * zero 1 + dot 1 1 v D E) % 9223372036854775808 = 2 ^ 62 + dot 1 1 v D E -/ omega
  have hM : hpMinus (W 2) (W 0 + W 1) = 2 ^ 62 - 2 ^ 34 + (dot 1 0 v D E + dot 0 1 v D E) := by have := hW 2; clear * - this hH hL l1 l2 e hv Z; unfold hpMinus; /-> this : ↑(W 2) = (2 * zero 2 + dot 2 2 v D E) % 9223372036854775808  ⊢ ↑((W 2 + (9223372036854775808 - (W 0 + W 1) % 9223372036854775808)) % 9223372036854775808) = … -/ omega
  generalize hpMinus .. = M at hM; clear * - L hn hH hL hM l0 l1 l2 l3 hv; rw [Nat.mod_eq_of_lt (b := P63) (by omega)]
  --> e : ℕ;  hn : n - e < 4096;  M : ℕ;  hM : ↑M = 2 ^ 62 - 2 ^ 34 + (dot 1 0 v D E + dot 0 1 v D E)
  --> ⊢ Apx (hpUnit e) (↑(hpShift (n - e) (W 0 + (M + W 1 / 268435456) / 268435456) ((M + W 1 / 268435456) % 268435456) (W 1 % 268435456))) … (1 / 2 * hpUnit e)
  exact .shift L hn ⟨Nat.mod_lt _ (by simp), Nat.mod_lt _ (by simp), by omega, by push_cast [Int.emod_def]; /-> ⊢ 72057594037927936 * dot 0 0 v D E + dot 1 1 v D E + 268435456 * (dot 1 0 v D E + dot 0 1 v D E) = 72057594037927936 * (↑(W 0) + (↑M + ↑(W 1) / 268435456) / 268435456) + 268435456 * (↑M + ↑(W 1) / 268435456 - 268435456 * ((↑M + ↑(W 1) / 268435456) / 268435456)) + (↑(W 1) - 268435456 * (↑(W 1) / 268435456)) - 332306998946228968225951765070086144 -/ linarith⟩

theorem chunk_eq (hz : z < m) (hc : c < (n + 63) / 64) (ha : hp_digA 0 (hp_order 0 t + z) = a) (hb : hp_digB 0 (hp_order 0 t + z) = b) (h0 : z ≠ 0 ∨ a + b = 0) :
    letI d := a * hp_sa 0 t + b * hp_sb 0 t; letI g := hp_bulk 0 t - (hp_cut 0 f + d); letI v := min 64 (n - 64 * c); letI w := 2 * n + 3 * ((n + 63) / 64)
    hpChunk rd (c * m + z) m t f x y n = if g = 0 then 0 else kernel rd g (x + 131 * c + a * w + 2 * v) (y + 131 * c + b * w + 2 * v) v (hpDiff t f d) := by
  have e {x y : ℕ} (h : n ≤ 64 → c = 0 → x = y) : (if n ≤ 64 then x else y) = y := ite_eq_right_iff.2 fun k => h k (by omega)
  have k {x} (h : x ≤ a + b) : (if c * m + z = 0 then 0 else x) = x := by split <;> omega
  simp only [hpChunk, quot_eq, divMod c hz, @e 0 c (by omega), @e (c * m + z) z (by simp +contextual), ha, hb, k le_self_add, k le_add_self, kernel]
  simp (disch := omega) only [e]; split_ifs <;> first | omega | ac_rfl
/-- `x` is the sum of `k` terms `C`, most of them rounded. -/
def Dot (C : ℕ → ℕ) (k n x : ℕ) : Prop := (n = 0 → x = 0) ∧ (n ≠ 0 → 0 < k → x ≤ MAX → ∃ r : ℕ → ℤ, ∑ i ∈ range k, (C i + r i : Z63) = x ∧ ∀ i, |r i| ≤ if i = 0 ∨ C i = 0 then 0 else 2)
theorem Seg.dot (S : Seg D k 0 k x) : Dot D k n (if n = 0 then 0 else x) :=
  ⟨(if_pos ·), fun h _ => by rw [if_neg h]; /-> ⊢ x ≤ 18446744073709551615 → ∃ r, ∑ i ∈ range k, (↑(D i) + ↑(r i)) = ↑x ∧ ∀ (i : ℕ), |r i| ≤ if i = 0 ∨ D i = 0 then 0 else 2 -/ exact fun l => ⟨0, by simp [(S.tot.get l).2], fun _ => by split <;> simp⟩⟩
theorem parts_ok : Dot (hpChunk rd · m t f (hpLine 0 a x) (hpLine 0 b y) (hpPairs a b)) ((hpPairs a b + 63) / 64 * m) (hpPairs a b) (hpParts rd m t f a b x y) := by
  simp only [hpParts]; /-> ⊢ Dot … ((hpPairs a b + 63) / 64 * m) (hpPairs a b) (if hpPairs a b = 0 then 0 else hpChunkSum rd ((hpPairs a b + 63) / 64 * m) m t f (hpLine 0 a x) (hpLine 0 b y) (hpPairs a b)) -/ exact hpChunkSum_seg.dot
theorem dot_ok : Dot (hpChunk rd · m t f x y n) ((n + 63) / 64 * m) n (hpDot rd (if n ≤ 64 then m else (n + 63) / 64 * m) m t f x y n) := by
  by_cases n0 : n = 0; /-> n0 : n = 0 -/ simp [Dot, n0, hpDot, hpZero]
  --> n0 : ¬n = 0
  rw [ite_eq_right_iff.2 fun _ => by rw [show _ / 64 = 1 by omega, one_mul], hpDot]; generalize _ * m = k
  --> k : ℕ
  --> ⊢ Dot … k n (if (if n ≠ 0 ∧ k ≤ 8 then 1 else 0) ≠ hpZero 0 then hpPlus (if k ≤ 1 then 0 else hpLoop rd (k - 1) m t f x y n) (hpChunk rd 0 m t f x y n) else if n = 0 then 0 else hpChunkSum rd k m t f x y n)
  by_cases h : k ≤ 8; swap; rw [if_neg (by simp [h, hpZero])]; /-> h : ¬k ≤ 8  ⊢ Dot (fun x_1 => hpChunk rd x_1 m t f x y n) k n (if n = 0 then 0 else hpChunkSum rd k m t f x y n) -/ exact hpChunkSum_seg.dot
  --> h : k ≤ 8
  rw [if_pos (by simp [h, n0, hpZero])]; refine ⟨(absurd · n0), fun _ k0 l => ?_⟩
  --> x✝ : n ≠ 0;  k0 : 0 < k
  --> l : hpPlus (if k ≤ 1 then 0 else hpLoop rd (k - 1) m t f x y n) (hpChunk rd 0 m t f x y n) ≤ 18446744073709551615
  --> ⊢ ∃ r, ∑ i ∈ range k, (↑(… i) + ↑(r i)) = ↑(hpPlus … (hpChunk rd 0 m t f x y n)) ∧ ∀ (i : ℕ), |r i| ≤ if i = 0 ∨ (fun x_1 => hpChunk rd x_1 m t f x y n) i = 0 then 0 else 2
  clear l; obtain ⟨C, e⟩ : ∃ C : ℕ → ℕ, ∀ i, hpChunk rd i m t f x y n = C i := ⟨_, fun _ => rfl⟩
  refine ⟨fun i => if i = 0 then 0 else (4 * ((C i % P63 + 2) / 4) : ℕ) - (C i % P63 : ℕ), ?_, fun i => by simp only [e, abs_le]; /-> i : ℕ  ⊢ ((-if i = 0 ∨ C i = 0 then 0 else 2) ≤ if i = 0 then 0 else ↑(4 * ((C i % 9223372036854775808 + 2) / 4)) - ↑(C i % 9223372036854775808)) ∧ (if i = 0 then 0 else ↑(4 * ((C i % 9223372036854775808 + 2) / 4)) - ↑(C i % 9223372036854775808)) ≤ if i = 0 ∨ C i = 0 then 0 else 2 -/ split_ifs <;> omega⟩
  --> ⊢ ∑ i ∈ range k, (… + ↑((fun i => if i = 0 then 0 else ↑(4 * ((C i % 9223372036854775808 + 2) / 4)) - ↑(C i % 9223372036854775808)) i)) = …
  rcases k with _ | k; /-> h : 0 ≤ 8;  k0 : 0 < 0  ⊢ ∑ i ∈ range 0, … = ↑(hpPlus (if 0 ≤ 1 then 0 else hpLoop rd (0 - 1) m t f x y n) (hpChunk rd 0 m t f x y n)) -/ omega
  --> h : k + 1 ≤ 8;  k0 : 0 < k + 1
  --> ⊢ ∑ i ∈ range (k + 1), … = ↑(hpPlus (if k + 1 ≤ 1 then 0 else hpLoop rd (k + 1 - 1) m t f x y n) (hpChunk rd 0 m t f x y n))
  rw [ite_eq_right_iff.2 fun h => by simp [hpLoop, show k = 0 by omega]]
  --> ⊢ … = ↑(hpPlus (hpLoop rd (k + 1 - 1) m t f x y n) (hpChunk rd 0 m t f x y n))
  simp only [plus_cast, hpLoop, hpChunk_0, e, Nat.add_sub_cancel, Nat.mod_eq_of_lt h, ← Nat.mul_mod_mul_left 4, Nat.reduceMul, ZMod.natCast_mod, sum_range_succ', mul_sum, Nat.cast_sum,
    Nat.add_one_ne_zero, reduceIte, Int.cast_sub, Int.cast_natCast, add_sub_cancel, Int.cast_zero, add_zero]

theorem move_eq {l p u : ℕ} (n0 : 0 < n) (m0 : 0 < m) : letI X := if (if n ≤ 5 ∧ m ≤ 3 then 1 else 0) ≠ hpZero 0 then hpLinFast rd n l p u v x y z m e else hpChanSum rd n l p u v x y z m e
    X ≤ MAX → ∑ i ∈ range m, ∑ k ∈ range n, (hpMul (z + hp_coef k l - i * e) (rd (hpSource k p u v x y + i * hp_width (12 * k) p)) : Z63) = X := by
  rw [sum_comm]; by_cases h : n ≤ 5 ∧ m ≤ 3 <;> simp only [h, hpZero, Nat.zero_mod, and_self, reduceIte, ne_eq, one_ne_zero, not_true, not_false_iff] <;> intro l
  --> h : n ≤ 5 ∧ m ≤ 3;  l : hpLinFast rd n l✝ p u v x y z m e ≤ 18446744073709551615
  --> ⊢ ∑ y_1 ∈ range n, ∑ x_1 ∈ range m, ↑(hpMul (z + hp_coef y_1 l✝ - x_1 * e) (rd (hpSource y_1 p u v x y + x_1 * hp_width (12 * y_1) p))) = ↑(hpLinFast rd n l✝ p u v x y z m e)
  on_goal 1 => obtain ⟨a, b⟩ := hpLinFast_seg.tot.get l
  on_goal 2 => obtain ⟨a, b⟩ := hpChanSum_seg.tot.get l
  --> a : ∀ k < n, hpLin rd k l✝ p u v x y z m e ≤ 18446744073709551615
  --> b : ∑ k ∈ range n, ↑(hpLin rd k l✝ p u v x y z m e) = ↑(hpLinFast rd n l✝ p u v x y z m e)
  all_goals rw [← b]; refine sum_congr rfl fun k hk => ?_; replace a := a k (mem_range.1 hk); simp only [hpLin, hpChan] at a ⊢
  --> k : ℕ;  hk : k ∈ range n
  --> a : hpLowFast rd m (z + hp_coef k l✝) (hpSource k p u v x y) (hp_width (12 * k) p) e ≤ 18446744073709551615
  --> ⊢ ∑ x_1 ∈ range m, ↑(hpMul (z + hp_coef k l✝ - x_1 * e) (rd (hpSource k p u v x y + x_1 * hp_width (12 * k) p))) = ↑(hpLowFast rd m (z + hp_coef k l✝) (hpSource k p u v x y) (hp_width (12 * k) p) e)
  · simp only [← (hpLowFast_seg.tot.get a).2, hpLow, hpTimes]
  --> h : ¬(n ≤ 5 ∧ m ≤ 3);  l : hpChanSum rd n l✝ p u v x y z m e ≤ 18446744073709551615
  --> b : ∑ k ∈ range n, ↑(hpChan rd k l✝ p u v x y z m e) = ↑(hpChanSum rd n l✝ p u v x y z m e);  k : ℕ
  --> hk : k ∈ range n
  --> a : hpLowSum rd m (z + hp_coef k l✝) (hpSource k p u v x y) (hp_width (12 * k) p) e ≤ 18446744073709551615
  --> ⊢ ∑ x_1 ∈ range m, ↑(hpMul (z + hp_coef k l✝ - x_1 * e) (rd (hpSource k p u v x y + x_1 * hp_width (12 * k) p))) = ↑(hpLowSum rd m (z + hp_coef k l✝) (hpSource k p u v x y) (hp_width (12 * k) p) e)
  · simp only [← (hpLowSum_seg.tot.get a).2, hpLow, hpTimes]

theorem carry_eq (h : 36 ≤ s) (e : hp_prev 0 f = P28 - 2 ^ min 28 (s - 35)) : (hpCarry f x : Z63) = -dig x * 2 ^ s := by
  have : (2 : Z63) ^ (35 + min 28 (s - 35)) = 2 ^ s := by
    obtain l | l := le_total 63 s; rw [pow_cast l, pow_cast (by omega)]; /-> l : s ≤ 63 -/ exact congrArg _ (by omega)
  rw [hpCarry, ← Nat.mul_mod_mul_left, e]; simp only [Nat.reduceMul, ZMod.natCast_mod, dig, hpLimb, one_ne_zero, reduceIte]; generalize x / _ = l, x % _ = y
  --> l y : ℕ
  --> ⊢ ↑(34359738368 * (l * (268435456 - 2 ^ min 28 (s - 35)))) = -↑(2 ^ 28 * (↑y - 2 ^ 27) + (↑l - 2 ^ 27)) * 2 ^ s
  push_cast [Nat.cast_sub (n := P28) (Nat.pow_le_pow_right two_pos (min_le_left 28 _))]
  --> ⊢ 34359738368 * (↑l * (268435456 - 2 ^ min 28 (s - 35))) = -(268435456 * (↑y - 134217728) + (↑l - 134217728)) * 2 ^ s
  linear_combination l * pow_cast le_rfl - l * this + (2 * y - 2 ^ 28 - 1) * @pow_cast (s + 27) (by omega)
theorem finish_ok (R : PlaneRec f b k) (e : hpFinish f a = y) (h : y ≤ MAX) :
    a ≤ MAX ∧ Good y ∧ |dig y| ≤ hpLim b k ∧ ∃ v : ℤ, |v| ≤ hpCap b k ∧ (a : Z63) = v ∧ |v * 2 ^ hpHint b 5 - 256 * dig y| ≤ hpTol b k * 2 ^ hpHint b 5 := by
  simp only [hpFinish, R.add, R.mul, R.low, R.most, R.rem, twoTo] at e; generalize hx : _ % P63 = x at e; generalize hz : x * _ + _ = z at e; split at e; swap; clear hx hz; /-> x z : ℕ;  h✝ : ¬(a ≤ 18446744073709551615 ∧ x ≤ 2 * hpCap b k ∧ z % 256 ≤ 2 * hpHalf b k);  e : 9223372036854775808 + 9223372036854775810 = y -/ omega
  --> x : ℕ;  hx : (a + hpCap b k) % 9223372036854775808 = x;  z : ℕ
  --> hz : (x * if k < hpX b then 0 else 2 ^ hpHint b 5) + (9223372071214514176 + hpHalf b k - if k < hpX b then 0 else hpCap b k * 2 ^ hpHint b 5) = z
  --> h✝ : a ≤ 18446744073709551615 ∧ x ≤ 2 * hpCap b k ∧ z % 256 ≤ 2 * hpHalf b k
  --> e : 34359738368 * (z / 256 % 268435456) + z / 68719476736 = y
  rename_i c; replace hx : (a : Z63) = (x - hpCap b k : ℤ) := by rw [Int.cast_sub, Int.cast_natCast, ← hx]; /-> c : a ≤ 18446744073709551615 ∧ x ≤ 2 * hpCap b k ∧ z % 256 ≤ 2 * hpHalf b k  ⊢ ↑a = ↑((a + hpCap b k) % 9223372036854775808) - ↑↑(hpCap b k) -/ simp
  --> c : a ≤ 18446744073709551615 ∧ x ≤ 2 * hpCap b k ∧ z % 256 ≤ 2 * hpHalf b k
  have l : hpLim b k ≤ 2 ^ 55 - 2 ^ 28 := by unfold hpLim; /-> ⊢ (if k < hpX b then 0 else min 36028796750528512 (twoTo (hpLimLog b (k - hpX b)))) ≤ 2 ^ 55 - 2 ^ 28 -/ split <;> simp
  suffices letI d : ℤ := z / 256 - 2 ^ 55 - 2 ^ 27; |d| ≤ hpLim b k ∧ |(x - hpCap b k) * 2 ^ hpHint b 5 - 256 * d| ≤ hpTol b k * 2 ^ hpHint b 5 by
    --> this : |↑z / 256 - 2 ^ 55 - 2 ^ 27| ≤ ↑(hpLim b k) ∧ |(↑x - ↑(hpCap b k)) * 2 ^ hpHint b 5 - 256 * (↑z / 256 - 2 ^ 55 - 2 ^ 27)| ≤ ↑(hpTol b k) * 2 ^ hpHint b 5
    have k := abs_le.1 this.1; have s : 0 < z / 68719476736 ∧ z / 68719476736 < 2 ^ 28 := by clear * - k l; /-> l : hpLim b k✝ ≤ 2 ^ 55 - 2 ^ 28;  k : -↑(hpLim b k✝) ≤ ↑z / 256 - 2 ^ 55 - 2 ^ 27 ∧ ↑z / 256 - 2 ^ 55 - 2 ^ 27 ≤ ↑(hpLim b k✝) -/ omega
    --> R : PlaneRec f b k✝
    --> hz : (x * if k✝ < hpX b then 0 else 2 ^ hpHint b 5) + (9223372071214514176 + hpHalf b k✝ - if k✝ < hpX b then 0 else hpCap b k✝ * 2 ^ hpHint b 5) = z
    --> c : a ≤ 18446744073709551615 ∧ x ≤ 2 * hpCap b k✝ ∧ z % 256 ≤ 2 * hpHalf b k✝
    --> hx : ↑a = ↑(↑x - ↑(hpCap b k✝));  l : hpLim b k✝ ≤ 2 ^ 55 - 2 ^ 28
    --> this : |↑z / 256 - 2 ^ 55 - 2 ^ 27| ≤ ↑(hpLim b k✝) ∧ |(↑x - ↑(hpCap b k✝)) * 2 ^ hpHint b 5 - 256 * (↑z / 256 - 2 ^ 55 - 2 ^ 27)| ≤ ↑(hpTol b k✝) * 2 ^ hpHint b 5
    --> k : -↑(hpLim b k✝) ≤ ↑z / 256 - 2 ^ 55 - 2 ^ 27 ∧ ↑z / 256 - 2 ^ 55 - 2 ^ 27 ≤ ↑(hpLim b k✝)
    --> ⊢ a ≤ 18446744073709551615 ∧ Good y ∧ |dig y| ≤ ↑(hpLim b k✝) ∧ ∃ v, |v| ≤ ↑(hpCap b k✝) ∧ ↑a = ↑v ∧ |v * 2 ^ hpHint b 5 - 256 * dig y| ≤ ↑(hpTol b k✝) * 2 ^ hpHint b 5
    rw [show dig y = z / 256 - 2 ^ 55 - 2 ^ 27 by clear * - e s; simp (disch := omega) only [dig, ← e, limb_eq, one_ne_zero, reduceIte]; clear e s; /-> k : ℕ  ⊢ 2 ^ 28 * (↑(z / 68719476736) - 2 ^ 27) + (↑(z / 256 % 268435456) - 2 ^ 27) = ↑z / 256 - 2 ^ 55 - 2 ^ 27 -/ omega]
    --> ⊢ a ≤ 18446744073709551615 ∧ Good y ∧ |↑z / 256 - 2 ^ 55 - 2 ^ 27| ≤ ↑(hpLim b k✝) ∧ ∃ v, |v| ≤ ↑(hpCap b k✝) ∧ ↑a = ↑v ∧ |v * 2 ^ hpHint b 5 - 256 * (↑z / 256 - 2 ^ 55 - 2 ^ 27)| ≤ ↑(hpTol b k✝) * 2 ^ hpHint b 5
    exact ⟨c.1, ⟨_, _, by clear * - z; omega, s, e.symm⟩, this.1, _, by rw [abs_le]; clear * - c; omega, hx, this.2⟩
  clear e h hx; rw [abs_le, abs_le]; by_cases X : k < hpX b
  --> X : k < hpX b
  --> ⊢ (-↑(hpLim b k) ≤ ↑z / 256 - 2 ^ 55 - 2 ^ 27 ∧ ↑z / 256 - 2 ^ 55 - 2 ^ 27 ≤ ↑(hpLim b k)) ∧ -(↑(hpTol b k) * 2 ^ hpHint b 5) ≤ … ∧ (↑x - ↑(hpCap b k)) * 2 ^ hpHint b 5 - 256 * (↑z / 256 - 2 ^ 55 - 2 ^ 27) ≤ ↑(hpTol b k) * 2 ^ hpHint b 5
  · simp only [hpHalf, hpCap, hpLim, X, true_or, if_true, mul_zero] at hz c ⊢; rw [show (z : ℤ) / 256 - 2 ^ 55 - 2 ^ 27 = 0 by clear * - hz; /-> hz : 0 + (9223372071214514176 + 0 - 0) = z -/ omega]
    --> hz : 0 + (9223372071214514176 + 0 - 0) = z
    --> c : a ≤ 18446744073709551615 ∧ x ≤ 2 * hpTol b k ∧ z % 256 ≤ 0
    --> ⊢ (-↑0 ≤ 0 ∧ 0 ≤ ↑0) ∧ -(↑(hpTol b k) * 2 ^ hpHint b 5) ≤ (↑x - ↑(hpTol b k)) * 2 ^ hpHint b 5 - 256 * 0 ∧ (↑x - ↑(hpTol b k)) * 2 ^ hpHint b 5 - 256 * 0 ≤ ↑(hpTol b k) * 2 ^ hpHint b 5
    replace c := c.2.1; zify at c; have : (0 : ℤ) < 2 ^ hpHint b 5 := by simp
    --> c : ↑x ≤ 2 * ↑(hpTol b k)
    clear * - c this; exact ⟨by simp, by nlinarith, by nlinarith⟩
  --> X : ¬k < hpX b
  --> ⊢ (-↑(hpLim b k) ≤ ↑z / 256 - 2 ^ 55 - 2 ^ 27 ∧ ↑z / 256 - 2 ^ 55 - 2 ^ 27 ≤ ↑(hpLim b k)) ∧ -(↑(hpTol b k) * 2 ^ hpHint b 5) ≤ … ∧ (↑x - ↑(hpCap b k)) * 2 ^ hpHint b 5 - 256 * (↑z / 256 - 2 ^ 55 - 2 ^ 27) ≤ ↑(hpTol b k) * 2 ^ hpHint b 5
  have t : hpTol b k * 2 ^ hpHint b 5 = hpHalf b k ∧ hpHalf b k ≤ 128 := by
    rw [hpTol, if_neg X, hpHalf, twoTo]; clear * - k; split; /-> h✝ : k < hpX b ∨ 8 ≤ hpHint b 5 ∨ hpHint b 6 % 2 = 1 ∧ k + 1 = hpC b  ⊢ 0 / 2 ^ hpHint b 5 * 2 ^ hpHint b 5 = 0 ∧ 0 ≤ 128 -/ simp
    --> h✝ : ¬(k < hpX b ∨ 8 ≤ hpHint b 5 ∨ hpHint b 6 % 2 = 1 ∧ k + 1 = hpC b)
    --> ⊢ 128 / 2 ^ hpHint b 5 * 2 ^ hpHint b 5 = 128 ∧ 128 ≤ 128
    exact ⟨Nat.div_mul_cancel (pow_dvd_pow 2 (n := 7) (by omega)), le_rfl⟩
  have u : hpCap b k * 2 ^ hpHint b 5 ≤ 256 * hpLim b k := by rw [hpCap, if_neg X, twoTo]; /-> ⊢ 256 * hpLim b k / 2 ^ hpHint b 5 * 2 ^ hpHint b 5 ≤ 256 * hpLim b k -/ apply Nat.div_mul_le_self
  have w := Nat.mul_le_mul_right (2 ^ hpHint b 5) c.2.1; simp only [X, if_false, mul_assoc] at hz w; replace c := c.2.2
  --> hz : x * 2 ^ hpHint b 5 + (9223372071214514176 + hpHalf b k - hpCap b k * 2 ^ hpHint b 5) = z
  --> w : x * 2 ^ hpHint b 5 ≤ 2 * (hpCap b k * 2 ^ hpHint b 5);  c : z % 256 ≤ 2 * hpHalf b k
  simp only [sub_mul, fun x : ℕ => show (x * 2 ^ hpHint b 5 : ℤ) = (x * 2 ^ hpHint b 5 : ℕ) by simp]
  --> ⊢ … ∧ -↑(hpTol b k * 2 ^ hpHint b 5) ≤ ↑(x * 2 ^ hpHint b 5) - ↑(hpCap b k * 2 ^ hpHint b 5) - 256 * (↑z / 256 - 2 ^ 55 - 2 ^ 27) ∧ ↑(x * 2 ^ hpHint b 5) - ↑(hpCap b k * 2 ^ hpHint b 5) - 256 * (↑z / 256 - 2 ^ 55 - 2 ^ 27) ≤ ↑(hpTol b k * 2 ^ hpHint b 5)
  generalize x * _ = p, hpCap b k * _ = q, hpTol b k * _ = r at *; /-> p q r : ℕ;  t : r = hpHalf b k ∧ hpHalf b k ≤ 128;  u : q ≤ 256 * hpLim b k;  hz : p + (9223372071214514176 + hpHalf b k - q) = z;  w : p ≤ 2 * q  ⊢ … ∧ -↑r ≤ ↑p - ↑q - 256 * (↑z / 256 - 2 ^ 55 - 2 ^ 27) ∧ ↑p - ↑q - 256 * (↑z / 256 - 2 ^ 55 - 2 ^ 27) ≤ ↑r -/ omega

def Hit (X Y s : ℕ) : Prop := hpWithin s 0 (X / 65536) (X % 65536) ≠ 0 ∧ hpWithin s 4 (Y / 65536) (Y % 65536) ≠ 0
  ∧ hp_pass0 0 (16 * hp_mask 0 s + hpOdd (X / 65536) (X % 65536) (Y / 65536) (Y % 65536)) ≠ 0
instance : Decidable (Hit X Y s) := Classical.dec _
def hits (t X Y : ℕ) : ℕ → ℕ
  | 0 => 0
  | k + 1 => if Hit X Y (t + 45 * (k + 1)) then 16 * hits t X Y k + (k + 1) else hits t X Y k
def find (t n X Y : ℕ) : ℕ := if n = 0 then 1 else if n < 16 then hits t X Y n else 4096
theorem hits_eq : hpHits' t n X Y = hits t X Y (min 15 n) ∧ hpFewHits t n X Y = hits t X Y (min 7 n) := by
  have P {k m} (h : m = hits t X Y (min k n)) : hpPush m (k + 1) n t (X / 65536) (X % 65536) (Y / 65536) (Y % 65536) (hpOdd (X / 65536) (X % 65536) (Y / 65536) (Y % 65536)) = hits t X Y (min (k + 1) n) := by
    simp only [hpPush, hpIs, hpBranch, h, hpZero, Nat.zero_mod]; obtain h | h := le_or_gt n k; /-> h : n ≤ k  ⊢ (if (if (if (if k + 1 ≤ n then hpWithin t (45 * (k + 1)) (X / 65536) (X % 65536) else 0) = 0 then 0 else hpWithin t (45 * (k + 1) + 4) (Y / 65536) (Y % 65536)) = 0 then 0 else hp_pass0 0 (16 * hp_mask (45 * (k + 1)) t + hpOdd (X / 65536) (X % 65536) (Y / 65536) (Y % 65536))) = 0 then hits t X Y (min k n) else 16 * hits t X Y (min k n) + (k + 1)) = hits t X Y (min (k + 1) n) -/ simp [h, Nat.le_add_right_of_le h, h.not_gt]
    --> h : k < n
    --> ⊢ (if (if (if (if k + 1 ≤ n then hpWithin t (45 * (k + 1)) (X / 65536) (X % 65536) else 0) = 0 then 0 else hpWithin t (45 * (k + 1) + 4) (Y / 65536) (Y % 65536)) = 0 then 0 else hp_pass0 0 (16 * hp_mask (45 * (k + 1)) t + hpOdd (X / 65536) (X % 65536) (Y / 65536) (Y % 65536))) = 0 then hits t X Y (min k n) else 16 * hits t X Y (min k n) + (k + 1)) = hits t X Y (min (k + 1) n)
    have W o i : hpWithin (t + o) i = hpWithin t (o + i) ∧ hp_mask 0 (t + o) = hp_mask o t := by unfold hpWithin hp_mask hp_lo0 hp_lo1 hp_hi0 hp_hi1; /-> ⊢ ((fun a b => if a < hpT (1 + i + (t + o)) ∧ hpT (0 + i + (t + o)) ≤ a ∧ b < hpT (3 + i + (t + o)) ∧ hpT (2 + i + (t + o)) ≤ b then 1 else 0) = fun a b => if a < hpT (1 + (o + i) + t) ∧ hpT (0 + (o + i) + t) ≤ a ∧ b < hpT (3 + (o + i) + t) ∧ hpT (2 + (o + i) + t) ≤ b then 1 else 0) ∧ hpT (8 + 0 + (t + o)) % 65536 = hpT (8 + o + t) % 65536 -/ constructor <;> ring_nf
    simp only [min_eq_left h.le, min_eq_left (Nat.add_one_le_of_lt h), Nat.add_one_le_of_lt h, hits, Hit, W, (W _ 0).2, add_zero, if_true]; /-> ⊢ (if (if (if … = 0 then 0 else …) = 0 then 0 else …) = 0 then hits t X Y k else 16 * hits t X Y k + (k + 1)) = if hpWithin t (45 * (k + 1)) (X / 65536) (X % 65536) ≠ 0 ∧ hpWithin t (45 * (k + 1) + 4) (Y / 65536) (Y % 65536) ≠ 0 ∧ hp_pass0 0 (16 * hp_mask (45 * (k + 1)) t + hpOdd (X / 65536) (X % 65536) (Y / 65536) (Y % 65536)) ≠ 0 then 16 * hits t X Y k + (k + 1) else hits t X Y k -/ simp [← ite_not (_ ∧ _), imp_iff_not_or, or_assoc]
  simp only [hpHits', hpFewHits]; have h := @P 0 0 (by simp [hits]); iterate 6 replace h := P h
  refine ⟨?_, h⟩; iterate 8 replace h := P h
  exact h
theorem hits_ok (t X Y) (h : n < 16) : ∃ c ≤ n, (∀ i, hits t X Y n < 16 ^ i ↔ c ≤ i)
    ∧ ∀ G : ℕ → ℕ, ∑ i ∈ range c, tag (G (hits t X Y n / 16 ^ i % 16)) = ∑ i ∈ range n, tag (if Hit X Y (t + 45 * (i + 1)) then G (i + 1) else 0) := by
  induction n with
  --> h : 0 < 16
  --> ⊢ ∃ c ≤ 0, (∀ (i : ℕ), hits t X Y 0 < 16 ^ i ↔ c ≤ i) ∧ ∀ (G : ℕ → ℕ), ∑ i ∈ range c, tag (G (hits t X Y 0 / 16 ^ i % 16)) = ∑ i ∈ range 0, …
  | zero => simp [hits]
  | succ n ih =>
    --> ih : n < 16 → ∃ c ≤ n, (∀ (i : ℕ), hits t X Y n < 16 ^ i ↔ c ≤ i) ∧ ∀ (G : ℕ → ℕ), ∑ i ∈ range c, tag (G (hits t X Y n / 16 ^ i % 16)) = ∑ i ∈ range n, tag (if Hit X Y (t + 45 * (i + 1)) then G (i + 1) else 0)
    --> h : n + 1 < 16
    --> ⊢ ∃ c ≤ n + 1, (∀ (i : ℕ), hits t X Y (n + 1) < 16 ^ i ↔ c ≤ i) ∧ ∀ (G : ℕ → ℕ), ∑ i ∈ range c, tag (G (hits t X Y (n + 1) / 16 ^ i % 16)) = ∑ i ∈ range (n + 1), …
    obtain ⟨c, l, a, b⟩ := ih (by omega); simp only [hits, sum_range_succ, ← b]; split; swap; exact ⟨c, by omega, a, by simp [tag]⟩
    --> c : ℕ;  l : c ≤ n;  a : ∀ (i : ℕ), hits t X Y n < 16 ^ i ↔ c ≤ i
    --> b : ∀ (G : ℕ → ℕ), ∑ i ∈ range c, tag (G (hits t X Y n / 16 ^ i % 16)) = ∑ i ∈ range n, tag (if Hit X Y (t + 45 * (i + 1)) then G (i + 1) else 0)
    --> h✝ : Hit X Y (t + 45 * (n + 1))
    --> ⊢ ∃ c_1 ≤ n + 1, (∀ (i : ℕ), 16 * hits t X Y n + (n + 1) < 16 ^ i ↔ c_1 ≤ i) ∧ ∀ (G : ℕ → ℕ), ∑ x ∈ range c_1, tag (G ((16 * hits t X Y n + (n + 1)) / 16 ^ x % 16)) = ∑ i ∈ range c, tag (G (hits t X Y n / 16 ^ i % 16)) + tag (G (n + 1))
    refine ⟨c + 1, by omega, ?_, by simp only [sum_range_succ', pow_succ', ← Nat.div_div_eq_div_mul, mul_comm 16 (hits ..), pow_zero, Nat.div_one, divMod _ h, implies_true]⟩
    --> ⊢ ∀ (i : ℕ), 16 * hits t X Y n + (n + 1) < 16 ^ i ↔ c + 1 ≤ i
    rintro (_ | i); simp; have := a i; /-> i : ℕ;  this : hits t X Y n < 16 ^ i ↔ c ≤ i  ⊢ 16 * hits t X Y n + (n + 1) < 16 ^ (i + 1) ↔ c + 1 ≤ i + 1 -/ omega
theorem hexes_eq (hc : c < 16) (h : ∀ i, m < 16 ^ i ↔ c ≤ i) : (hpHexes m = max 1 c ∧ hpThree m = min 4 (max 1 c)) ∧ ∀ i ∈ range c, hpHex m i = m / 16 ^ i % 16 := by
  have k i (_ : i < 15) := h i; simp only [Nat.forall_lt_succ_right, Nat.reducePow] at k; simp only [hpHexes, hpThree, k]; clear h k
  --> ⊢ ((if c ≤ 1 then 1 else if c ≤ 2 then 2 else if c ≤ 3 then 3 else if c ≤ 4 then 4 else if c ≤ 5 then 5 else if c ≤ 6 then 6 else if c ≤ 7 then 7 else if c ≤ 8 then 8 else if c ≤ 9 then 9 else if c ≤ 10 then 10 else if c ≤ 11 then 11 else if c ≤ 12 then 12 else if c ≤ 13 then 13 else if c ≤ 14 then 14 else 15) = max 1 c ∧ (if c ≤ 1 then 1 else if c ≤ 2 then 2 else if c ≤ 3 then 3 else 4) = min 4 (max 1 c)) ∧ …
  refine ⟨by revert c; decide +kernel, fun i hi => ?_⟩; have := (mem_range.1 hi).trans hc
  --> i : ℕ;  hi : i ∈ range c;  this : i < 16
  interval_cases i <;> simp only [hpHex, Nat.div_div_eq_div_mul, Nat.reduceLT, Nat.reduceMod, Nat.reduceMul, Nat.reducePow, Nat.div_one, one_ne_zero, reduceIte]
theorem find_eq : (if n = 0 then 1 else if n < 8 then hpFewHits t n X Y else if n < 16 then hpHits' t n X Y else 4096) = find t n X Y ∧ find t n X Y ≠ 1152921504606846976 := by
  simp only [find, hits_eq]; constructor; /-> ⊢ (if n = 0 then 1 else if n < 8 then hits t X Y (min 7 n) else if n < 16 then hits t X Y (min 15 n) else 4096) = if n = 0 then 1 else if n < 16 then hits t X Y n else 4096 -/ split_ifs <;> first | omega | rw [min_eq_right (by omega)]
  --> ⊢ (if n = 0 then 1 else if n < 16 then hits t X Y n else 4096) ≠ 1152921504606846976
  split_ifs with _ h; simp; swap; /-> _ : ¬n = 0;  h : ¬n < 16  ⊢ 4096 ≠ 1152921504606846976 -/ simp
  --> _ : ¬n = 0;  h : n < 16  ⊢ hits t X Y n ≠ 1152921504606846976
  obtain ⟨c, _, k, -⟩ := hits_ok t X Y h; have := k 15; /-> c : ℕ;  left✝ : c ≤ n;  k : ∀ (i : ℕ), hits t X Y n < 16 ^ i ↔ c ≤ i;  this : hits t X Y n < 16 ^ 15 ↔ c ≤ 15 -/ omega

def entry (rd : ℕ → ℕ) (t n f X Y J : ℕ) : ℕ := hpValue rd (hpThree (find t n X Y)) (find t n X Y) t n f X Y J
theorem entry_tot : Tot (entry rd t n f X Y J) (∑ i ∈ range (max 1 n), tag (if n = 0 ∨ Hit X Y (t + 45 * (i + 1)) then hpItem rd (t + 45 * (i + 1)) f X Y J else 0)) := by
  by_cases n0 : n = 0; simpa [entry, find, n0, hpValue, hpThree, hpMany, hpHex] using (@hpManyFast_seg rd 1 1 t f X Y J).tot
  --> n0 : ¬n = 0
  have K t n (hn : n < 16) : letI m := hits t X Y n; letI T x := Tot x (∑ i ∈ range n, tag (if Hit X Y (t + 45 * (i + 1)) then hpItem rd (t + 45 * (i + 1)) f X Y J else 0))
      T (if m = 0 then 0 else hpManySum rd (hpHexes m) m t f X Y J) ∧ ∀ x, T x → T (if m = 0 then 0 else if hpThree m ≤ 3 then hpManyFast rd (hpThree m) m t f X Y J else x) := by
    obtain ⟨c, l, a, b⟩ := hits_ok t X Y hn; obtain ⟨e, k⟩ := hexes_eq (by omega) a; have := a 0; simp only [← b fun i => hpItem rd (t + 45 * i) f X Y J, e]; split
    --> c : ℕ;  l : c ≤ n;  a : ∀ (i : ℕ), hits t X Y n < 16 ^ i ↔ c ≤ i
    --> b : ∀ (G : ℕ → ℕ), ∑ i ∈ range c, tag (G (hits t X Y n / 16 ^ i % 16)) = ∑ i ∈ range n, tag (if Hit X Y (t + 45 * (i + 1)) then G (i + 1) else 0)
    --> e : hpHexes (hits t X Y n) = max 1 c ∧ hpThree (hits t X Y n) = min 4 (max 1 c)
    --> k : ∀ i ∈ range c, hpHex (hits t X Y n) i = hits t X Y n / 16 ^ i % 16
    --> this : hits t X Y n < 16 ^ 0 ↔ c ≤ 0;  h✝ : hits t X Y n = 0
    --> ⊢ Tot 0 (∑ i ∈ range c, tag (hpItem rd (t + 45 * (hits t X Y n / 16 ^ i % 16)) f X Y J)) ∧ ∀ (x : ℕ), Tot x (∑ i ∈ range c, tag (hpItem rd (t + 45 * (hits t X Y n / 16 ^ i % 16)) f X Y J)) → Tot 0 (∑ i ∈ range c, tag (hpItem rd (t + 45 * (hits t X Y n / 16 ^ i % 16)) f X Y J))
    · simp [show c = 0 by omega, Tot, Prod.zero_eq_mk]
    --> c : ℕ;  l : c ≤ n;  a : ∀ (i : ℕ), hits t X Y n < 16 ^ i ↔ c ≤ i
    --> b : ∀ (G : ℕ → ℕ), ∑ i ∈ range c, tag (G (hits t X Y n / 16 ^ i % 16)) = ∑ i ∈ range n, tag (if Hit X Y (t + 45 * (i + 1)) then G (i + 1) else 0)
    --> e : hpHexes (hits t X Y n) = max 1 c ∧ hpThree (hits t X Y n) = min 4 (max 1 c)
    --> k : ∀ i ∈ range c, hpHex (hits t X Y n) i = hits t X Y n / 16 ^ i % 16
    --> this : hits t X Y n < 16 ^ 0 ↔ c ≤ 0;  h✝ : ¬hits t X Y n = 0
    --> ⊢ Tot (hpManySum rd (max 1 c) (hits t X Y n) t f X Y J) (∑ i ∈ range c, tag (hpItem rd (t + 45 * (hits t X Y n / 16 ^ i % 16)) f X Y J)) ∧ ∀ (x : ℕ), Tot x (∑ i ∈ range c, tag (hpItem rd (t + 45 * (hits t X Y n / 16 ^ i % 16)) f X Y J)) → Tot (if min 4 (max 1 c) ≤ 3 then hpManyFast rd (min 4 (max 1 c)) (hits t X Y n) t f X Y J else x) (∑ i ∈ range c, tag (hpItem rd (t + 45 * (hits t X Y n / 16 ^ i % 16)) f X Y J))
    rw [sum_congr rfl fun i hi => by rw [← k i hi, ← hpMany], max_eq_right (by omega)]; refine ⟨hpManySum_seg.tot, fun x h => ?_⟩; split; swap; /-> x : ℕ;  h : Tot x (∑ i ∈ range c, tag (hpMany rd i (hits t X Y n) t f X Y J));  h✝ : ¬min 4 c ≤ 3  ⊢ Tot x (∑ i ∈ range c, tag (hpMany rd i (hits t X Y n) t f X Y J)) -/ exact h
    --> x : ℕ;  h : Tot x (∑ i ∈ range c, tag (hpMany rd i (hits t X Y n) t f X Y J));  h✝ : min 4 c ≤ 3
    --> ⊢ Tot (hpManyFast rd (min 4 c) (hits t X Y n) t f X Y J) (∑ i ∈ range c, tag (hpMany rd i (hits t X Y n) t f X Y J))
    rw [min_eq_right (by omega)]; /-> ⊢ Tot (hpManyFast rd c (hits t X Y n) t f X Y J) (∑ i ∈ range c, tag (hpMany rd i (hits t X Y n) t f X Y J)) -/ exact hpManyFast_seg.tot
  simp only [entry, hpValue, find, n0, false_or, if_false, show max 1 n = n by omega]; generalize hs : (∑ _ ∈ range n, _ : ℕ × Z63) = s
  --> s : ℕ × Z63
  --> hs : ∑ x ∈ range n, tag (if Hit X Y (t + 45 * (x + 1)) then hpItem rd (t + 45 * (x + 1)) f X Y J else 0) = s
  --> ⊢ Tot (if (if n < 16 then hits t X Y n else 4096) = 0 then 0 else if hpThree (if n < 16 then hits t X Y n else 4096) ≤ 3 then hpManyFast rd (hpThree (if n < 16 then hits t X Y n else 4096)) (if n < 16 then hits t X Y n else 4096) t f X Y J else hpBatchSum rd ((14 + n) / 15) t n f X Y J) s
  have S : Tot (hpBatchSum rd ((14 + n) / 15) t n f X Y J) s := by
    rw [← hs, ← sum_blocks (w := 15) (g := (14 + n) / 15) _ (by omega)]; refine hpBatchSum_seg.tot.sum fun k _ => ?_
    --> k : ℕ;  x✝ : k < (14 + n) / 15
    --> ⊢ Tot (hpBatch rd k t n f X Y J) (∑ z ∈ range (min 15 (n - 15 * k)), tag (if Hit X Y (t + 45 * (15 * k + z + 1)) then hpItem rd (t + 45 * (15 * k + z + 1)) f X Y J else 0))
    simpa only [hpBatch, hits_eq, add_zero, fun i => show t + 15 * 45 * k + 45 * (i + 1) = t + 45 * (15 * k + i + 1) by ring] using (K (t + 15 * 45 * k) (min 15 (n - 15 * k)) (by omega)).1
  by_cases h : n < 16; swap; /-> h : ¬n < 16 -/ simpa [h, hpThree]
  --> h : n < 16
  subst hs; rw [if_pos h]; /-> S : Tot … (∑ x ∈ range n, tag (if Hit X Y (t + 45 * (x + 1)) then hpItem rd (t + 45 * (x + 1)) f X Y J else 0))  ⊢ Tot (if hits t X Y n = 0 then 0 else if hpThree (hits t X Y n) ≤ 3 then hpManyFast rd (hpThree (hits t X Y n)) (hits t X Y n) t f X Y J else …) (∑ x ∈ range n, tag (if Hit X Y (t + 45 * (x + 1)) then hpItem rd (t + 45 * (x + 1)) f X Y J else 0)) -/ exact (K t n h).2 _ S

theorem cells_eq (hv : v < 16) : hpCells rd m e (a + v) v = ∑ i ∈ range (v + 1), hpSq m e (rd (a + i)) := by
  rw [← sum_range_reflect, sum_congr (g := fun i => hpSq m e (rd (a + v - i))) rfl (by grind)]; generalize a + v = a
  --> ⊢ hpCells rd m e a v = ∑ i ∈ range (v + 1), hpSq m e (rd (a - i))
  have (p) [Decidable p] (x y : ℕ) : (if p then x + y else x) = x + if p then y else 0 := by split <;> rfl
  simp only [hpCells, this, Nat.sub_sub, Nat.reduceAdd]; interval_cases v <;> simp only [sum_range_succ, sum_range_zero, zero_add, add_zero, Nat.reduceLT, reduceIte, tsub_zero]
theorem clean_le (h : hpClean rd a = 0) : ∀ k < 16, rd (a - k) ≤ MAX := by
  rw [show hpClean = _ by delta hpClean; exact rfl] at h; simp only [ite_eq_left_iff, one_ne_zero, imp_false, not_not, max_le_iff, Nat.sub_sub, Nat.reduceAdd] at h
  intro k hk; /-> k : ℕ;  hk : k < 16 -/ interval_cases k <;> simp only [h, tsub_zero]

end
end Kag.Heap

end

section -- Heap.Space



/-! Lists of pairs, and the addresses in a panel. -/
namespace Kag.Heap
open Numerics Finset
noncomputable section
variable (L : Facts.Lay) {s K J a b c d B r k l x y n g p q : ℕ}

def sec (s a b : ℕ) : ℕ := hpSector (hpSpacePtr s) a b
def enc (s K a b : ℕ) : ℕ := hpCode (sec s a b) K a b
def In2 (s a b : ℕ) : Prop := InSpan (hpSpan s 0) a ∧ InSpan (hpSpan s 1) b
def cls (s a b : ℕ) : ℕ := (parity a + parity b) % hpClasses s
theorem classes (s : ℕ) : hpClasses s = 1 ∨ hpClasses s = 2 := by unfold hpClasses; /-> ⊢ hpSpaceData 4 s % 2 + 1 = 1 ∨ hpSpaceData 4 s % 2 + 1 = 2 -/ omega
theorem cls_lt (s a b : ℕ) : cls s a b < hpClasses s := Nat.mod_lt _ (by have := classes s; /-> this : hpClasses s = 1 ∨ hpClasses s = 2  ⊢ 0 < hpClasses s -/ omega)

structure Pair (s a b : ℕ) : Prop where
  ids : (spin a < hpS ∧ hp_odd 0 a = parity a) ∧ spin b < hpS ∧ hp_odd 0 b = parity b
  spins : spin a + spin b < hpSpins s
  few : 2 * min (spin a) (spin b) + 1 ≤ hpFew s
  sect : hp_cls 0 (sec s a b) = cls s a b ∧ hp_srow 0 (sec s a b) = hpSpinRow (spin a) (spin b) ∧ hp_scol 0 (sec s a b) = hpSpinCol (spin a) (spin b)
  enc {K : ℕ} : K < hpTop s → Tri (spin a) (spin b) K → enc s K a b < hpNum s K (cls s a b) ∧ hpPair (hpPairPtr s K (cls s a b) + enc s K a b) = 65536 * a + b

structure Pan (B J p q : ℕ) : Prop where
  blk : B < nBlk
  chan : J < hpChans B
  row : p < hpClasses (hpRows B)
  col : q < hpClasses (hpCols B)
abbrev pan (B J p q : ℕ) : ℕ := hpPanelPtr (hpPanel B J p q)
def Par (e a b c d : ℕ) : Prop := e = 2 ∨ (parity a + parity b + parity c + parity d) % 2 = e
structure Ent (B a b c d J : ℕ) : Prop where
  blk : B < nBlk
  live : hpW B ≠ 0
  box : InBox (blkBox B) a b c d
  adm : Adm a b c d J
abbrev org (B : ℕ) : ℕ := hpPanelPtr (hpJobPan (hpJobOf B))
def slot (s r k x : ℕ) : ℕ := hp_beg 0 s + (r * hp_pitch 0 s + (k * hp_width 0 s + x))
def spot (B x : ℕ) : ℕ := if hpHead B = 0 then x else x + 3 * (x / 128)
def heads (B k : ℕ) : ℕ := if k + 1 = hpC B then hpHead B else 3
def Slot (B k n c y : ℕ) : Prop := hpHead B = 0 ∧ c = 0 ∧ y < n ∨ hpHead B ≠ 0 ∧ 128 * c < n ∧ y < 2 * min 64 ((n + 1) / 2 - 64 * c) + heads B k
def word (rd : ℕ → ℕ) (p s r k c : ℕ) : ℕ := letI f := hp_plane 0 s + 11 * k
  hpFinish f (hpPlus (entry rd (hp_items 0 f) (hp_count 0 f) f (hpPair (hp_rows 0 s + r)) (hpPair (hp_cols 0 s + c)) (hp_chan 0 s)) (if k = 0 then 0 else hpCarry f (rd (p - hp_width 0 s))))

theorem live_of_lt (h : J < hpChans B) : hpW B ≠ 0 := by rintro e; /-> e : hpW B = 0  ⊢ False -/ simp [hpChans, e] at h
theorem beg_mono : Monotone hpBeg := monotone_nat_of_le_succ fun n => by simp [hpBeg.eq_def (n + 1)]
theorem at_mono (j : ℕ) (h : a ≤ b) : hpAt j a ≤ hpAt j b := by unfold hpAt; /-> ⊢ 128 + (hpBeg a - hpBeg (hpJobPan j)) ≤ 128 + (hpBeg b - hpBeg (hpJobPan j)) -/ grw [beg_mono h]
theorem radix_lt (h : a < c) (k : b < d) : a * d + b < c * d := by nlinarith
theorem slot_of_lt (h : x < n) (B k) : ∃ c y, Slot B k n c y ∧ 131 * c + y = spot B x ∧ 128 * c + y = x ∧ (hpHead B = 0 ∨ y < 128) := by
  unfold Slot spot; split; exact ⟨0, x, by omega⟩; /-> h✝ : ¬hpHead B = 0  ⊢ ∃ c y, (hpHead B = 0 ∧ c = 0 ∧ y < n ∨ hpHead B ≠ 0 ∧ 128 * c < n ∧ y < 2 * min 64 ((n + 1) / 2 - 64 * c) + heads B k) ∧ 131 * c + y = x + 3 * (x / 128) ∧ … -/ exact ⟨x / 128, x % 128, by omega⟩
theorem pan_add : pan B J p q + 12 * k = pan B (J + k) p q := by unfold pan hpPanelPtr hpPanel; /-> ⊢ hpAtPanel + 12 * (hpPan B + (hpChans B * (hpClasses (hpRows B) * q + p) + J)) + 12 * k = hpAtPanel + 12 * (hpPan B + (hpChans B * (hpClasses (hpRows B) * q + p) + (J + k))) -/ ring
theorem pan_step : pan B J p 0 + hpStepC B = pan B J p 1 := by unfold pan hpPanelPtr hpPanel hpStepC; /-> ⊢ hpAtPanel + 12 * (hpPan B + (hpChans B * (hpClasses (hpRows B) * 0 + p) + J)) + 12 * hpChans B * hpClasses (hpRows B) = hpAtPanel + 12 * (hpPan B + (hpChans B * (hpClasses (hpRows B) * 1 + p) + J)) -/ ring
theorem Pan.lt (R : Pan B J p q) (h : hpStop B ≤ n) : hpPan B ≤ hpPanel B J p q ∧ hpPanel B J p q < n := by
  have := radix_lt (radix_lt R.col R.row) R.chan; grw [← h]; simp [hpStop, hpPanels, hpPanel]; /-> this : (q * hpClasses (hpRows B) + p) * hpChans B + J < hpClasses (hpCols B) * hpClasses (hpRows B) * hpChans B  ⊢ hpChans B * (hpClasses (hpRows B) * q + p) + J < hpChans B * hpClasses (hpRows B) * hpClasses (hpCols B) -/ linarith

include L
theorem id_ok (hs : s < hpSpaces) (hk : k < 2) (h : InSpan (hpSpan s k) a) : (spin a < hpS ∧ spin a ≤ hpEnd s k 2) ∧ hp_odd 0 a = parity a
    ∧ hp_row 0 a = hpL * hp_col 0 a ∧ hp_col 0 a = hpSecLen * (2 * spin a + parity a) :=
  Nat.add_sub_cancel' h.1 ▸ L.ids s hs k hk _ (Nat.sub_lt_sub_right h.1 h.2)
abbrev codes (s K : ℕ) := (range (hpClasses s)).sigma fun q => range (hpNum s K q)
def decode (s K : ℕ) (x : (_ : ℕ) × ℕ) := letI w := hpPair (hpPairPtr s K x.1 + x.2); (w / 65536, w % 65536)
theorem dec_ok (hs : s < hpSpaces) (hK : K < hpTop s) : Set.LeftInvOn (fun p => ⟨cls s p.1 p.2, enc s K p.1 p.2⟩) (decode s K) (codes s K)
    ∧ ∀ p, p ∈ (codes s K).image (decode s K) ↔ In2 s p.1 p.2 ∧ Tri (spin p.1) (spin p.2) K := by
  have h x (h : x ∈ codes s K) : letI p := decode s K x; (In2 s p.1 p.2 ∧ Tri (spin p.1) (spin p.2) K) ∧ ⟨cls s p.1 p.2, enc s K p.1 p.2⟩ = x := by
    simp at h; have k := L.dec s hs K hK _ h.1; unfold hpListOK at k; replace k := ok k _ h.2; simp only [decOK_eq, hpDecOK'] at k
    --> h : x.fst < hpClasses s ∧ x.snd < hpNum s K x.fst
    obtain ⟨e, a, b, c, d, T, k⟩ := ok k; rw [(id_ok L hs two_pos ⟨a, b⟩).2.1, (id_ok L hs one_lt_two ⟨c, d⟩).2.1] at k
    --> e : hpCode (hpSector (hpSpacePtr s) (hpPair (hpPairPtr s K x.fst + x.snd) / 65536) (hpPair (hpPairPtr s K x.fst + x.snd) % 65536)) K (hpPair (hpPairPtr s K x.fst + x.snd) / 65536) (hpPair (hpPairPtr s K x.fst + x.snd) % 65536) = x.snd
    --> a : spanLo (hpSpan s 0) ≤ hpPair (hpPairPtr s K x.fst + x.snd) / 65536
    --> b : hpPair (hpPairPtr s K x.fst + x.snd) / 65536 < spanHi (hpSpan s 0)
    --> c : spanLo (hpSpan s 1) ≤ hpPair (hpPairPtr s K x.fst + x.snd) % 65536
    --> d : hpPair (hpPairPtr s K x.fst + x.snd) % 65536 < spanHi (hpSpan s 1)
    --> T : spin (hpPair (hpPairPtr s K x.fst + x.snd) / 65536 + 0) ≤ spin (hpPair (hpPairPtr s K x.fst + x.snd) % 65536 + 0) + K ∧ spin (hpPair (hpPairPtr s K x.fst + x.snd) % 65536 + 0) ≤ spin (hpPair (hpPairPtr s K x.fst + x.snd) / 65536 + 0) + K ∧ K ≤ spin (hpPair (hpPairPtr s K x.fst + x.snd) / 65536 + 0) + spin (hpPair (hpPairPtr s K x.fst + x.snd) % 65536 + 0)
    --> k : (parity (hpPair (hpPairPtr s K x.fst + x.snd) / 65536) + parity (hpPair (hpPairPtr s K x.fst + x.snd) % 65536)) % hpClasses s = x.fst
    exact ⟨⟨⟨⟨a, b⟩, c, d⟩, T⟩, Sigma.ext k (heq_of_eq e)⟩
  refine (and_iff_left_of_imp fun i p => ?_).2 fun x k => (h x k).2
  --> i : Set.LeftInvOn (fun p => ⟨cls s p.1 p.2, enc s K p.1 p.2⟩) (decode s K) ↑(codes s K);  p : ℕ × ℕ
  let I k := Ico (spanLo (hpSpan s k)) (spanHi (hpSpan s k))
  have m p : p ∈ {p ∈ I 0 ×ˢ I 1 | Tri (spin p.1) (spin p.2) K} ↔ In2 s p.1 p.2 ∧ Tri (spin p.1) (spin p.2) K := by rw [mem_filter, mem_product, mem_Ico, mem_Ico]; /-> ⊢ ((spanLo (hpSpan s 0) ≤ p.1 ∧ p.1 < spanHi (hpSpan s 0)) ∧ spanLo (hpSpan s 1) ≤ p.2 ∧ p.2 < spanHi (hpSpan s 1)) ∧ Tri (spin p.1) (spin p.2) K ↔ … -/ rfl
  rw [eq_of_subset_of_card_le (image_subset_iff.2 fun x k => (m _).2 (h x k).1), m]; rw [card_filter]
  --> ⊢ (∑ i ∈ I 0 ×ˢ I 1, if Tri (spin i.1) (spin i.2) K then 1 else 0) ≤ #(image (decode s K) (codes s K))
  simpa only [card_image_of_injOn (Set.LeftInvOn.injOn i), card_sigma, card_range, sum_product, I, sum_Ico_eq_sum_range, hpMates, if_pos hK, Tri] using L.count s hs K hK
theorem pair_ok (hs : s < hpSpaces) (i : In2 s a b) : Pair s a b := by
  obtain ⟨x, x1, x2, x3⟩ := id_ok L hs two_pos i.1; obtain ⟨y, y1, -, y3⟩ := id_ok L hs one_lt_two i.2
  --> x : spin a < hpS ∧ spin a ≤ hpEnd s 0 2;  x1 : hp_odd 0 a = parity a
  --> x2 : hp_row 0 a = hpL * hp_col 0 a;  x3 : hp_col 0 a = hpSecLen * (2 * spin a + parity a)
  --> y : spin b < hpS ∧ spin b ≤ hpEnd s 1 2;  y1 : hp_odd 0 b = parity b
  --> y3 : hp_col 0 b = hpSecLen * (2 * spin b + parity b)
  have l {a k} (h : spin a ≤ hpEnd s k 2) : 2 * spin a + parity a < hpLabs s k ∧ (2 * spin a + parity a) / 2 = spin a := by clear * - h; unfold hpLabs parity; /-> ⊢ (2 * spin a + if a < 2 then a else labData a % 2) < 2 * hpEnd s k 2 + 2 ∧ (2 * spin a + if a < 2 then a else labData a % 2) / 2 = spin a -/ split <;> omega
  obtain ⟨-, e⟩ := L.sectors s hs _ (l x.2).1 _ (l y.2).1; rw [← x3, ← y3, ← x2, (l x.2).2, (l y.2).2] at e
  --> e : hp_cls 0 (hpSpacePtr s + hp_row 0 a + hp_col 0 b) = (2 * spin a + parity a + (2 * spin b + parity b)) % hpClasses s ∧ hp_srow 0 (hpSpacePtr s + hp_row 0 a + hp_col 0 b) = hpSpinRow (spin a) (spin b) ∧ hp_scol 0 (hpSpacePtr s + hp_row 0 a + hp_col 0 b) = hpSpinCol (spin a) (spin b)
  refine ⟨⟨⟨x.1, x1⟩, y.1, y1⟩, by unfold hpSpins; omega, by grw [hpFew, x.2, y.2], ?_, fun hK T => ?_⟩
  --> ⊢ hp_cls 0 (sec s a b) = cls s a b ∧ hp_srow 0 (sec s a b) = hpSpinRow (spin a) (spin b) ∧ hp_scol 0 (sec s a b) = hpSpinCol (spin a) (spin b)
  · simp only [sec, hpSector, e, cls, and_true]; clear * -; /-> ⊢ (2 * spin a + parity a + (2 * spin b + parity b)) % hpClasses s = (parity a + parity b) % hpClasses s -/ obtain h | h := classes s <;> rw [h] <;> omega
  --> hK : K✝ < hpTop s;  T : Tri (spin a) (spin b) K✝
  --> ⊢ enc s K✝ a b < hpNum s K✝ (cls s a b) ∧ hpPair (hpPairPtr s K✝ (cls s a b) + enc s K✝ a b) = 65536 * a + b
  obtain ⟨z, m, e⟩ := mem_image.1 (((dec_ok L hs hK).2 (a, b)).2 ⟨i, T⟩); have k := (dec_ok L hs hK).1 m; rw [e] at k; subst k
  --> m : (fun p => ⟨cls s p.1 p.2, enc s K✝ p.1 p.2⟩) (a, b) ∈ codes s K✝
  --> e : decode s K✝ ((fun p => ⟨cls s p.1 p.2, enc s K✝ p.1 p.2⟩) (a, b)) = (a, b)
  simp only [decode, Prod.mk.injEq, mem_sigma, mem_range] at e m; clear * - e m; /-> e : hpPair (hpPairPtr s K✝ (cls s a b) + enc s K✝ a b) / 65536 = a ∧ hpPair (hpPairPtr s K✝ (cls s a b) + enc s K✝ a b) % 65536 = b;  m : cls s a b < hpClasses s ∧ enc s K✝ a b < hpNum s K✝ (cls s a b) -/ omega

open Classical in
theorem sum_enc (hs : s < hpSpaces) (hK : K < hpTop s) (F : ℕ → ℕ → ℝ) : ∑ a ∈ range nAll, ∑ b ∈ range nAll, (if In2 s a b ∧ Tri (spin a) (spin b) K then F (cls s a b) (enc s K a b) else 0)
    = ∑ q ∈ range (hpClasses s), ∑ r ∈ range (hpNum s K q), F q r := by
  obtain ⟨i, m⟩ := dec_ok L hs hK; rw [← sum_product', ← sum_filter, sum_sigma']
  --> i : Set.LeftInvOn (fun p => ⟨cls s p.1 p.2, enc s K p.1 p.2⟩) (decode s K) ↑(codes s K)
  --> m : ∀ (p : ℕ × ℕ), p ∈ image (decode s K) (codes s K) ↔ In2 s p.1 p.2 ∧ Tri (spin p.1) (spin p.2) K
  --> ⊢ ∑ a ∈ range nAll ×ˢ range nAll with In2 s a.1 a.2 ∧ Tri (spin a.1) (spin a.2) K, F (cls s a.1 a.2) (enc s K a.1 a.2) = ∑ x ∈ (range (hpClasses s)).sigma fun q => range (hpNum s K q), F x.fst x.snd
  refine (sum_congr ?_ fun _ _ => rfl).trans ((sum_image i.injOn).trans (sum_congr rfl fun x h => congr(F $(i h).1 $(i h).2)))
  --> ⊢ {a ∈ range nAll ×ˢ range nAll | In2 s a.1 a.2 ∧ Tri (spin a.1) (spin a.2) K} = image (decode s K) (codes s K)
  ext p; rw [m, mem_filter]; refine and_iff_right_of_imp fun k => ?_; have := k.1.1.lt; have := k.1.2.lt; have := le_nAll; simp; /-> p : ℕ × ℕ;  k : In2 s p.1 p.2 ∧ Tri (spin p.1) (spin p.2) K;  this✝¹ : p.1 < 65535;  this✝ : p.2 < 65535;  this : 65536 ≤ nAll  ⊢ p.1 < nAll ∧ p.2 < nAll -/ omega

theorem box_iff (hB : B < nBlk) (W : hpW B ≠ 0) : InBox (blkBox B) a b c d ↔ In2 (hpRows B) a b ∧ In2 (hpCols B) c d := by
  simp only [InBox, In2, (L.blocks B hB).resolve_left W, and_assoc]
theorem spaces (hB : B < nBlk) (hJ : J < hpChans B) : hpRows B < hpSpaces ∧ J < hpTop (hpRows B) ∧ hpCols B < hpSpaces ∧ J < hpTop (hpCols B) := by
  obtain ⟨_, _, -, -, -, -, _, _, -⟩ := (L.blocks B hB).resolve_left (live_of_lt hJ); /-> left✝³ : hpRows B < hpSpaces;  left✝² : hpCols B < hpSpaces;  left✝¹ : hpChans B ≤ hpTop (hpRows B);  left✝ : hpChans B ≤ hpTop (hpCols B) -/ omega
theorem Ent.pairs (E : Ent B a b c d J) : Pair (hpRows B) a b ∧ Pair (hpCols B) c d :=
  have k := (L.blocks B E.blk).resolve_left E.live
  ((box_iff L E.blk E.live).1 E.box).imp (pair_ok L k.1) (pair_ok L k.2.1)
theorem Ent.pan (E : Ent B a b c d J) : Pan B J (cls (hpRows B) a b) (cls (hpCols B) c d) :=
  ⟨E.blk, by rw [hpChans, if_neg E.live]; exact lt_min (E.adm.1.2.2.trans_lt (E.pairs L).1.spins) (E.adm.2.2.2.trans_lt (E.pairs L).2.spins), cls_lt .., cls_lt ..⟩
theorem Ent.row (E : Ent B a b c d J) : enc (hpRows B) J a b < hpHeight B J (cls (hpRows B) a b) := by
  rw [hpHeight]; /-> ⊢ enc (hpRows B) J a b < hpNum (hpRows B) J (cls (hpRows B) a b) -/ exact ((E.pairs L).1.enc (spaces L E.blk (E.pan L).chan).2.1 E.adm.1).1
theorem Ent.col (E : Ent B a b c d J) : enc (hpCols B) J c d < hpLength B J (cls (hpRows B) a b) (cls (hpCols B) c d) ↔ Par (hpPar B) a b c d := by
  have := ((E.pairs L).2.enc (spaces L E.blk (E.pan L).chan).2.2.2 E.adm.2).1
  --> this : enc (hpCols B) J c d < hpNum (hpCols B) J (cls (hpCols B) c d)
  rw [hpLength, apply_ite (enc _ J c d < ·)]; simp only [this]; clear this
  --> ⊢ (if hpPar B = 2 ∨ (cls (hpRows B) a b + cls (hpCols B) c d) % 2 = hpPar B then True else enc (hpCols B) J c d < 0) ↔ Par (hpPar B) a b c d
  obtain h | h := ((L.blocks B E.blk).resolve_left E.live).2.2.2.2.2.2.2.2.1 <;> simp [cls, Par, h, add_assoc]

theorem Pan.ok (R : Pan B J p q) : PanelRec (pan B J p q) B J p q := (panelRec_iff ..).2 (L.panels B R.1 J R.2 p R.3 q R.4).2.2
theorem Pan.inner (R : Pan B J p q) : hpLength B J p q ≤ hpNum (hpCols B) J q ∧ hpLength B J p q ≤ hpInner B := by
  unfold hpLength; /-> ⊢ (if hpPar B = 2 ∨ (p + q) % 2 = hpPar B then hpNum (hpCols B) J q else 0) ≤ hpNum (hpCols B) J q ∧ (if hpPar B = 2 ∨ (p + q) % 2 = hpPar B then hpNum (hpCols B) J q else 0) ≤ hpInner B -/ split <;> simp [(L.panels B R.1 J R.2 p R.3 q R.4).2.1]
theorem Pan.area (R : Pan B J p q) : hp_end 0 (pan B J p q) = hp_beg 0 (pan B J p q) + hpArea B J p q := by
  have := beg_mono ((L.jobs B R.1).2.2.1.trans (R.lt le_rfl).1)
  --> this : hpBeg (hpJobPan (hpJobOf B)) ≤ hpBeg (hpPanel B J p q)
  simp [(R.ok L).beg, (R.ok L).end, hpAt, hpBeg.eq_def (_ + 1), (L.panels B R.1 J R.2 p R.3 q R.4).1]; /-> ⊢ 128 + (hpBeg (hpPanel B J p q) + hpArea B J p q - hpBeg (hpJobPan (hpJobOf B))) = 128 + (hpBeg (hpPanel B J p q) - hpBeg (hpJobPan (hpJobOf B))) + hpArea B J p q -/ omega

theorem Pan.scan (R : Pan B J p q) (h : hp_beg 0 (pan B J p q) ≤ x ∧ x < hp_end 0 (pan B J p q)) : letI s := hpJob.page (org B) (x / 64)
    (if x < hp_end 0 s then s else hpScan hpAtItem s x) = pan B J p q := by
  obtain ⟨-, hj, j0, j1, -⟩ := L.jobs B R.1; obtain ⟨n0, n1⟩ := R.lt j1.1; have n2 := (R.lt j1.2).2; replace n0 := j0.trans n0
  --> hj : hpJobOf B < hpJobs;  j0 : hpJobPan (hpJobOf B) ≤ hpPan B
  --> j1 : hpStop B ≤ hpJobPan (hpJobOf B + 1) ∧ hpStop B ≤ hpPans nBlk
  --> n1 : hpPanel B J p q < hpJobPan (hpJobOf B + 1);  n2 : hpPanel B J p q < hpPans nBlk
  --> n0 : hpJobPan (hpJobOf B) ≤ hpPanel B J p q
  rw [(R.ok L).beg, (R.ok L).end] at h; unfold pan; generalize hpPanel B J p q = n at *
  --> n : ℕ;  h : hpAt (hpJobOf B) n ≤ x ∧ x < hpAt (hpJobOf B) (n + 1);  n1 : n < hpJobPan (hpJobOf B + 1)
  --> n2 : n < hpPans nBlk;  n0 : hpJobPan (hpJobOf B) ≤ n  ⊢ … = hpPanelPtr n
  let I s := ∃ m, s = hpPanelPtr m ∧ hpJobPan (hpJobOf B) ≤ m ∧ m ≤ n
  have E {m} (k : hpJobPan (hpJobOf B) ≤ m ∧ m ≤ n) : x < hp_end 0 (hpPanelPtr m) ↔ m = n := by
    have e := L.ends _ hj _ (Nat.sub_lt_sub_right k.1 (by omega)); rw [Nat.add_sub_cancel' k.1] at e
    --> e : hp_end 0 (hpPanelPtr m) = hpAt (hpJobOf B) (m + 1)
    have := @at_mono (m + 1) n (hpJobOf B); /-> this : m + 1 ≤ n → hpAt (hpJobOf B) (m + 1) ≤ hpAt (hpJobOf B) n -/ exact ⟨by omega, by rintro rfl; /-> h : hpAt (hpJobOf B) m ≤ x ∧ x < hpAt (hpJobOf B) (m + 1);  n1 : m < hpJobPan (hpJobOf B + 1);  n2 : m < hpPans nBlk;  n0 : hpJobPan (hpJobOf B) ≤ m;  k : hpJobPan (hpJobOf B) ≤ m ∧ m ≤ m;  this : m + 1 ≤ m → hpAt (hpJobOf B) (m + 1) ≤ hpAt (hpJobOf B) m  ⊢ x < hp_end 0 (hpPanelPtr m) -/ omega⟩
  have A f y (hy : y ≤ x) : ∀ s, I s → I (hpScan f s y) := by
    induction f with (intro s i; rw [hpScan]; split; exact i)
    --> s : ℕ;  i : I s;  h✝ : ¬(0 = 0 ∨ y < hp_end 0 s)  ⊢ I (hpScan (0 - 1) (s + 12) y)
    | zero => tauto
    --> ih : ∀ (s : ℕ), I s → I (hpScan f s y);  s : ℕ;  i : I s;  h✝ : ¬(f + 1 = 0 ∨ y < hp_end 0 s)
    --> ⊢ I (hpScan (f + 1 - 1) (s + 12) y)
    | succ f ih => obtain ⟨m, rfl, k⟩ := i; have := E k; /-> m : ℕ;  k : hpJobPan (hpJobOf B) ≤ m ∧ m ≤ n;  h✝ : ¬(f + 1 = 0 ∨ y < hp_end 0 (hpPanelPtr m));  this : x < hp_end 0 (hpPanelPtr m) ↔ m = n  ⊢ I (hpScan (f + 1 - 1) (hpPanelPtr m + 12) y) -/ exact ih _ ⟨m + 1, by unfold hpPanelPtr; ring, by omega⟩
  have P c (hc : 64 * c ≤ x) : I (hpJob.page (org B) c) := by
    induction c with rw [hpJob.page]
    --> hc : 64 * 0 ≤ x  ⊢ I (if 0 = 0 then org B else hpScan hpAtItem (hpJob.page (org B) (0 - 1)) (64 * 0))
    | zero => exact ⟨_, if_pos rfl, le_rfl, n0⟩
    --> ih : 64 * c ≤ x → I (hpJob.page (org B) c);  hc : 64 * (c + 1) ≤ x
    --> ⊢ I (if c + 1 = 0 then org B else hpScan hpAtItem (hpJob.page (org B) (c + 1 - 1)) (64 * (c + 1)))
    | succ c ih => rw [if_neg (by simp)]; /-> ⊢ I (hpScan hpAtItem (hpJob.page (org B) (c + 1 - 1)) (64 * (c + 1))) -/ exact A _ _ hc _ (ih (by omega))
  have Z f : ∀ m, hpJobPan (hpJobOf B) ≤ m ∧ m ≤ n → n ≤ m + f → hpScan f (hpPanelPtr m) x = hpPanelPtr n := by
    induction f with (intro m k _; have := E k; rw [hpScan]; split; congr 1; omega)
    --> m : ℕ;  k : hpJobPan (hpJobOf B) ≤ m ∧ m ≤ n;  a✝ : n ≤ m + 0
    --> this : x < hp_end 0 (hpPanelPtr m) ↔ m = n;  h✝ : ¬(0 = 0 ∨ x < hp_end 0 (hpPanelPtr m))
    --> ⊢ hpScan (0 - 1) (hpPanelPtr m + 12) x = hpPanelPtr n
    | zero => tauto
    --> ih : ∀ (m : ℕ), hpJobPan (hpJobOf B) ≤ m ∧ m ≤ n → n ≤ m + f → hpScan f (hpPanelPtr m) x = hpPanelPtr n
    --> m : ℕ;  k : hpJobPan (hpJobOf B) ≤ m ∧ m ≤ n;  a✝ : n ≤ m + (f + 1)
    --> this : x < hp_end 0 (hpPanelPtr m) ↔ m = n;  h✝ : ¬(f + 1 = 0 ∨ x < hp_end 0 (hpPanelPtr m))
    --> ⊢ hpScan (f + 1 - 1) (hpPanelPtr m + 12) x = hpPanelPtr n
    | succ f ih => rw [← ih (m + 1) (by omega) (by omega)]; congr 1; unfold hpPanelPtr; /-> ⊢ hpAtPanel + 12 * m + 12 = hpAtPanel + 12 * (m + 1) -/ ring
  obtain ⟨m, e, k⟩ := P (x / 64) (x.mul_div_le _); rw [e]; split; /-> m : ℕ;  e : hpJob.page (org B) (x / 64) = hpPanelPtr m;  k : hpJobPan (hpJobOf B) ≤ m ∧ m ≤ n;  h✝ : x < hp_end 0 (hpPanelPtr m)  ⊢ hpPanelPtr m = hpPanelPtr n -/ rw [(E k).1 ‹_›]
  --> m : ℕ;  e : hpJob.page (org B) (x / 64) = hpPanelPtr m;  k : hpJobPan (hpJobOf B) ≤ m ∧ m ≤ n
  --> h✝ : ¬x < hp_end 0 (hpPanelPtr m)  ⊢ hpScan hpAtItem (hpPanelPtr m) x = hpPanelPtr n
  exact Z _ m k (by unfold hpAtItem; /-> ⊢ n ≤ m + (hpAtPanel + 12 * (hpPans nBlk + 1)) -/ omega)

theorem Pan.word (R : Pan B J p q) (hr : r < hpHeight B J p) (hk : k < hpC B) (S : Slot B k (hpLength B J p q) c y) :
    letI s := pan B J p q; letI x := slot s r k (131 * c + y); letI rd := before (org B) x; letI n := hpLength B J p q
    (hpAt (hpJobOf B) (hpPan B) ≤ x ∧ 128 ≤ hp_beg 0 s ∧ 0 < hp_width 0 s) ∧ (∀ b, hpStop B ≤ b → x < hpAt (hpJobOf B) b)
    ∧ mem (org B) x = if (hpHead B = 0 ∨ y < 128) ∧ 128 * c + y < n then word rd x s r k (128 * c + y) else hpExtra rd x y (min 64 ((n + 1) / 2 - 64 * c)) := by
  have F := R.ok L; have A := R.area L; have Z x := R.scan (x := x) L; generalize pan B J p q = s at *
  --> s : ℕ;  F : PanelRec s B J p q;  A : hp_end 0 s = hp_beg 0 s + hpArea B J p q
  --> Z : ∀ (x : ℕ), hp_beg 0 s ≤ x ∧ x < hp_end 0 s → (if x < hp_end 0 (hpJob.page (org B) (x / 64)) then hpJob.page (org B) (x / 64) else hpScan hpAtItem (hpJob.page (org B) (x / 64)) x) = s
  --> ⊢ (hpAt (hpJobOf B) (hpPan B) ≤ slot s r k (131 * c + y) ∧ 128 ≤ hp_beg 0 s ∧ 0 < hp_width 0 s) ∧ (∀ (b : ℕ), hpStop B ≤ b → slot s r k (131 * c + y) < hpAt (hpJobOf B) b) ∧ mem (org B) (slot s r k (131 * c + y)) = if … then Heap.word (before (org B) (slot s r k (131 * c + y))) (slot s r k (131 * c + y)) s r k (128 * c + y) else hpExtra (before (org B) (slot s r k (131 * c + y))) (slot s r k (131 * c + y)) y …
  obtain ⟨hx, hi, hc, hy⟩ : letI x := 131 * c + y; x < hp_width 0 s ∧ k * hp_width 0 s + x < hp_pitch 0 s
      ∧ ((if x < hp_plain 0 s then 0 else x / 131) = c ∧ (if x < hp_plain 0 s then x else x % 131) = y) ∧ (y < hp_plain 0 s ↔ hpHead B = 0 ∨ y < 128) := by
    have w := F.width; rw [F.pitch, hpPitch, ← w, F.plain]; rw [hpWidth, hpWidthOf] at w; have h : hpHead B ≤ 3 := by simp [hpHead]
    --> w : hp_width 0 s = if hpHead B = 0 then hpLength B J p q else 2 * ((hpLength B J p q + 1) / 2) + 3 * ((hpLength B J p q + 127) / 128)
    --> ⊢ 131 * c + y < hp_width 0 s ∧ k * hp_width 0 s + (131 * c + y) < hpC B * hp_width 0 s - (3 - hpHead B) % 3 ∧ ((if 131 * c + y < if hpHead B = 0 then hpLength B J p q else 128 then 0 else (131 * c + y) / 131) = c ∧ (if 131 * c + y < if hpHead B = 0 then hpLength B J p q else 128 then 131 * c + y else (131 * c + y) % 131) = y) ∧ ((y < if hpHead B = 0 then hpLength B J p q else 128) ↔ hpHead B = 0 ∨ y < 128)
    unfold Slot heads at S; generalize hpLength .. = n, hp_width 0 s = W, hpHead B = H, hpC B = C at S w h hk ⊢; clear * - S w h hk
    --> n W H C : ℕ
    --> S : H = 0 ∧ c = 0 ∧ y < n ∨ H ≠ 0 ∧ 128 * c < n ∧ y < 2 * min 64 ((n + 1) / 2 - 64 * c) + if k + 1 = C then H else 3
    --> w : W = if H = 0 then n else 2 * ((n + 1) / 2) + 3 * ((n + 127) / 128);  h : H ≤ 3;  hk : k < C
    --> ⊢ 131 * c + y < W ∧ k * W + (131 * c + y) < C * W - (3 - H) % 3 ∧ ((if 131 * c + y < if H = 0 then n else 128 then 0 else (131 * c + y) / 131) = c ∧ (if 131 * c + y < if H = 0 then n else 128 then 131 * c + y else (131 * c + y) % 131) = y) ∧ ((y < if H = 0 then n else 128) ↔ H = 0 ∨ y < 128)
    have m i (h : k + i ≤ C) : k * W + i * W ≤ C * W := add_mul k i W ▸ Nat.mul_le_mul_right W h; have := m 1; have := m 2
    --> this✝ : k + 1 ≤ C → k * W + 1 * W ≤ C * W;  this : k + 2 ≤ C → k * W + 2 * W ≤ C * W
    refine ⟨?_, ?_, ?_⟩ <;> split_ifs at S w ⊢ <;> omega
  have lt : slot s r k (131 * c + y) < hp_end 0 s := by rw [A, slot, hpArea, ← F.pitch]; /-> ⊢ hp_beg 0 s + (r * hp_pitch 0 s + (k * hp_width 0 s + (131 * c + y))) < hp_beg 0 s + hpHeight B J p * hp_pitch 0 s -/ exact Nat.add_lt_add_left (radix_lt hr hi) _
  have lo : 128 ≤ hp_beg 0 s := by simp [F.beg, hpAt]
  refine ⟨⟨le_add_right (F.beg ▸ at_mono _ (R.lt le_rfl).1), lo, hx.pos⟩, fun b h => lt.trans_le (F.end ▸ at_mono _ (R.lt h).2), ?_⟩
  --> ⊢ mem (org B) (slot s r k (131 * c + y)) = if (hpHead B = 0 ∨ y < 128) ∧ 128 * c + y < hpLength B J p q then Heap.word (before (org B) (slot s r k (131 * c + y))) (slot s r k (131 * c + y)) s r k (128 * c + y) else hpExtra (before (org B) (slot s r k (131 * c + y))) (slot s r k (131 * c + y)) y (min 64 ((hpLength B J p q + 1) / 2 - 64 * c))
  have j : letI x := slot s r k (131 * c + y); 128 ≤ x ∧ (x % P32 + hp_back 0 s) % P32 = r * hp_pitch 0 s + (k * hp_width 0 s + (131 * c + y)) := by
    have := lt.trans (c := P32) (by rw [hp_end]; exact Nat.mod_lt _ (by simp)); rw [F.back, ← F.beg]; clear * - this lo; unfold slot at *; generalize r * _ + _ = j at *; /-> j : ℕ;  this : hp_beg 0 s + j < 4294967296  ⊢ 128 ≤ hp_beg 0 s + j ∧ ((hp_beg 0 s + j) % 4294967296 + (4294967296 - hp_beg 0 s)) % 4294967296 = j -/ omega
  have D a b : (if a < b then 0 else if a - b < b then 1 else a / b) = a / b ∧ (if a < b then a else if a - b < b then a - b else a % b) = a % b := by
    clear * - a; split_ifs with h k; simp [Nat.div_eq_of_lt h, Nat.mod_eq_of_lt h]; swap; /-> h : ¬a < b;  k : ¬a - b < b  ⊢ a / b = a / b ∧ a % b = a % b -/ simp
    --> h : ¬a < b;  k : a - b < b  ⊢ 1 = a / b ∧ a - b = a % b
    have := divMod 1 k; rw [show 1 * b + (a - b) = a by omega] at this; /-> this : a / b = 1 ∧ a % b = a - b -/ simp [this]
  rw [heap_eq]; simp only [hpWord, add_zero, Z _ ⟨by simp [slot], lt⟩, j, j.1.not_gt, if_false, true_and, ↓D, divMod _ hi, divMod _ hx, hc, hy, F.size, find_eq.1, hpZero, Nat.zero_mod]
  by_cases h : (hpHead B = 0 ∨ y < 128) ∧ 128 * c + y < hpLength B J p q <;> simp only [h, and_self, reduceIte, ne_eq, one_ne_zero, not_true, not_false_iff, find_eq.2, Heap.word, entry]

end
end Kag.Heap

end

section -- Heap.Mem

/-! What the heap holds. -/
namespace Kag.Heap
open Numerics Finset
noncomputable section
variable (L : Facts.Lay) (H : Facts.Heap) {J a b c d B p q r k x y i n v w : ℕ} {rd : ℕ → ℕ}

def Reads (B : ℕ) (rd : ℕ → ℕ) : Prop := ∀ i < hpAt (hpJobOf B) (hpPan B), rd i = mem (org B) i
def Src (B b : ℕ) : Prop := B < b ∧ hpJobOf B = hpJobOf b ∧ hpStop B ≤ hpPan b
@[irreducible] def cell (B k J p q r x : ℕ) : ℕ := if x < hpLength B J p q then mem (org B) (slot (pan B J p q) r k (spot B x)) else ZERO
def dg (B i J p q r x : ℕ) : ℝ := dig (cell B (hpX B + i) J p q r x) * hpUlp B i
def sqr (B J p q r x : ℕ) : ℕ := hpSq (2 ^ hpZoom B) (36028797153181696 - hpSlack B) (cell B (hpX B + 0) J p q r x)
def sumAll (B : ℕ) (F : ℕ → ℕ → ℕ → ℕ → ℕ → ℕ) : ℕ := ∑ J ∈ range (hpChans B), ∑ p ∈ range (hpClasses (hpRows B)), ∑ q ∈ range (hpClasses (hpCols B)),
  (2 * J + 1) * ∑ r ∈ range (hpHeight B J p), ∑ x ∈ range (hpLength B J p q), F J p q r x
structure Row (B J p q r : ℕ) : Prop extends Pan B J p q where
  height : r < hpHeight B J p
def Digit (B k w : ℕ) : Prop := Good w ∧ |dig w| ≤ hpLim B k

theorem Src.read (S : Src B b) (M : Reads b rd) (h : i < hpAt (hpJobOf B) (hpPan b)) : rd i = mem (org B) i := by rw [M i (S.2.1 ▸ h), org, org, S.2.1]
theorem plane_lt (h : i < hpW B) : hpX B + i < hpC B := by unfold hpC; /-> ⊢ hpX B + i < hpX B + hpW B -/ omega
theorem ulp_pos (B i : ℕ) : 0 < hpUlp B i := by rw [hpUlp]; /-> ⊢ 0 < hpUnit (hpE B - i * hpRadix B) -/ apply unit_pos
theorem Digit.abs (h : Digit B (hpX B + i) w) : |dig w * hpUlp B i| ≤ hpMax B i := by
  have := ulp_pos B i; rw [hpMax, abs_mul, abs_of_pos this]; gcongr; /-> this : 0 < hpUlp B i  ⊢ |↑(dig w)| ≤ ↑(hpLim B (hpX B + i)) -/ exact_mod_cast h.2
theorem dg_zero (h : hpLength B J p q ≤ x) : dg B i J p q r x = 0 := by simp [dg, cell, h.not_gt, dig_zero]
theorem sq_le (h : hpSlack B ≤ 36028797018963968) : |dg B 0 J p q r x| + hpSlack B * hpUlp B 0 ≤ hpScale B * √(sqr B J p q r x) := by
  have u := @unit_mono (hpE B + 39) (39 + hpE B - hpZoom B + hpZoom B) (by omega); simp only [unit_add _ 39, unit_add _ (hpZoom B), ← hpScale.eq_1] at u
  --> u : 2 ^ 39 * hpUnit (hpE B) ≤ 2 ^ hpZoom B * hpScale B
  have U : 0 < hpScale B := by rw [hpScale]; /-> ⊢ 0 < hpUnit (39 + hpE B - hpZoom B) -/ apply unit_pos
  rw [dg, abs_mul, abs_of_pos (ulp_pos ..), ← add_mul, hpUlp, zero_mul, tsub_zero, sqr]; generalize cell .. = w
  --> w : ℕ
  --> ⊢ (|↑(dig w)| + ↑(hpSlack B)) * hpUnit (hpE B) ≤ hpScale B * √↑(hpSq (2 ^ hpZoom B) (36028797153181696 - hpSlack B) w)
  simp only [hpSq, Nat.cast_mul, Real.sqrt_mul_self (Nat.cast_nonneg _)]; generalize e : max _ _ - (_ - hpSlack B) = n
  --> n : ℕ
  --> e : max (268435456 * (w % 536870912) + w / 34359738368) (72057594306363392 - (268435456 * (w % 536870912) + w / 34359738368)) - (36028797153181696 - hpSlack B) = n
  --> ⊢ (|↑(dig w)| + ↑(hpSlack B)) * hpUnit (hpE B) ≤ hpScale B * ↑(n * 2 ^ hpZoom B / 549755813888 + 1)
  replace e : |dig w| + hpSlack B = n := by simp only [dig, hpLimb, one_ne_zero, reduceIte, abs_eq_max_neg]; /-> ⊢ max (2 ^ 28 * (↑(w % 536870912) - 2 ^ 27) + (↑(w / 34359738368) - 2 ^ 27)) (-(2 ^ 28 * (↑(w % 536870912) - 2 ^ 27) + (↑(w / 34359738368) - 2 ^ 27))) + ↑(hpSlack B) = ↑n -/ omega
  have k := Nat.lt_mul_div_succ (n * 2 ^ hpZoom B) (b := 549755813888) (by simp); generalize n * _ / _ = m at k ⊢; rify at e k
  --> m : ℕ;  e : |↑(dig w)| + ↑(hpSlack B) = ↑n;  k : ↑n * 2 ^ hpZoom B < 549755813888 * (↑m + 1)
  --> ⊢ (|↑(dig w)| + ↑(hpSlack B)) * hpUnit (hpE B) ≤ hpScale B * ↑(m + 1)
  rw [e, Nat.cast_succ]; /-> ⊢ ↑n * hpUnit (hpE B) ≤ hpScale B * (↑m + 1) -/ linear_combination ((n : ℝ) * u + hpScale B * k.le) / 2 ^ 39

include L
theorem planeRec (hB : B < nBlk) (W : hpW B ≠ 0) (hk : k < hpC B) : PlaneRec (hpPlanePtr B + 11 * k) B k := (planeRec_iff ..).2 ((L.planes B hB k hk).resolve_left W).2
def stepOK (hB : B < nBlk) (W : hpW B ≠ 0) (hk : k < hpC B) := ok ((hpStepOK.eq_1 ..).symm.trans ((L.planes B hB k hk).resolve_left W).1)
def rndOK (hB : B < nBlk) (W : hpW B ≠ 0) := ok ((hpRndOK.eq_1 ..).symm.trans ((congrArg (hpRndOK B _ _) (hpLast.eq_1 B)).symm.trans ((L.rnd B hB).resolve_left W)))
theorem radix_le (hB : B < nBlk) (hi : i < hpW B) : i * hpRadix B ≤ hpE B := by have := (stepOK L hB (by omega) (plane_lt hi)).1; simp [hpV] at this; rw [mul_comm]; /-> this : 8 ≤ hpE B - hpRadix B * i  ⊢ hpRadix B * i ≤ hpE B -/ omega
theorem radix_pos (hB : B < nBlk) (W : hpW B ≠ 0) : hpW B = 1 ∨ 0 < hpRadix B := by simp only [(L.blocks B hB).resolve_left W]
theorem Ent.toRow (E : Ent B a b c d J) : Row B J (cls (hpRows B) a b) (cls (hpCols B) c d) (enc (hpRows B) J a b) := ⟨E.pan L, E.row L⟩
theorem Pan.line (R : Pan B J p q) : letI s := pan B J p q; hpLine 0 s r + x + i * hpWidth B J p q = slot s r (hpX B + i) x := by
  have F := R.ok L; rw [hpLine, slot, F.base, F.beg, F.width]; /-> F : PanelRec (pan B J p q) B J p q  ⊢ hpAt (hpJobOf B) (hpPanel B J p q) + hpX B * hpWidth B J p q + r * hp_pitch 0 (pan B J p q) + x + i * hpWidth B J p q = hpAt (hpJobOf B) (hpPanel B J p q) + (r * hp_pitch 0 (pan B J p q) + ((hpX B + i) * hpWidth B J p q + x)) -/ ring
theorem Pan.addr (R : Pan B J p q) (h : x < hpLength B J p q) : letI s := pan B J p q; hpAddr 0 s r x + i * hp_width 0 s = slot s r (hpX B + i) (spot B x) := by
  simp only [← R.line L, hpAddr, (R.ok L).width, (R.ok L).plain, spot, add_left_inj, add_right_inj]; /-> ⊢ (if x < if hpHead B = 0 then hpLength B J p q else 128 then x else x + 3 * (x / 128)) = if hpHead B = 0 then x else x + 3 * (x / 128) -/ split_ifs <;> omega

include H
theorem job_ok (hB : B < nBlk) : (∀ x, 128 ≤ x → x < hpAt (hpJobOf B) (hpJobPan (hpJobOf B + 1)) → mem (org B) x ≤ MAX)
    ∧ (hpMeasured B = 0 ∨ hpMagOK (mem (org B)) B (hpTotal (mem (org B)) B) = 1) := by
  obtain ⟨-, hj, -, -, l, -⟩ := L.jobs B hB; generalize e : hpLane _ = n at l
  --> hj : hpJobOf B < hpJobs;  n : ℕ;  e : hpLane (hpJobOf B) = n;  l : n < 196
  have h := ((H.run (n / 28) (by omega) (n % 28 / 4) (by omega) (n % 4) (by omega) _ hj).resolve_left (by omega)).resolve_left (by omega)
  --> h : hpJob (hpJobOf B) (hpPanelPtr (hpJobPan (hpJobOf B))) (hpAt (hpJobOf B) (hpJobPan (hpJobOf B + 1))) = 1
  rw [job_eq, hpRun] at h; replace ⟨h, k⟩ := ok h; refine ⟨?_, (k B hB).neg_resolve_left rfl⟩; generalize hpAt _ _ = n at h ⊢; intro x _ _
  --> e : hpLane (hpJobOf B) = n✝;  l : n✝ < 196
  --> k : ∀ b < nBlk, hpJobOf b ≠ hpJobOf B ∨ hpMeasured b = 0 ∨ hpMagOK (mem (hpPanelPtr (hpJobPan (hpJobOf B)))) b (hpTotal (mem (hpPanelPtr (hpJobPan (hpJobOf B)))) b) = 1
  --> h : ∑ i ∈ range (n / 16 - 7), hpClean (mem (hpPanelPtr (hpJobPan (hpJobOf B)))) (min (n - 1) (16 * i + 143)) = 0
  --> x : ℕ;  a✝¹ : 128 ≤ x;  a✝ : x < n  ⊢ mem (org B) x ≤ 18446744073709551615
  have := clean_le (sum_eq_zero_iff.1 h (x / 16 - 8) (mem_range.2 (by omega))) (min (n - 1) (16 * (x / 16 - 8) + 143) - x) (by omega)
  --> this : mem (hpPanelPtr (hpJobPan (hpJobOf B))) (min (n - 1) (16 * (x / 16 - 8) + 143) - (min (n - 1) (16 * (x / 16 - 8) + 143) - x)) ≤ 18446744073709551615
  rwa [Nat.sub_sub_self (by omega)] at this

theorem Row.slot (R : Row B J p q r) (hk : k < hpC B) (S : Slot B k (hpLength B J p q) c y) : letI x := slot (pan B J p q) r k (131 * c + y)
    mem (org B) x ≤ MAX ∧ ∀ {b rd}, Src B b → Reads b rd → rd x = mem (org B) x :=
  have ⟨h, k, _⟩ := R.word L R.2 hk S
  ⟨(job_ok L H R.blk).1 _ (le_add_right h.2.1) (k _ (L.jobs B R.blk).2.2.2.1.1), fun S M => S.read M (k _ S.2.2)⟩

theorem Row.entry (R : Row B J p q r) (hk : k < hpC B) (hx : x < hpLength B J p q) : cell B k J p q r x ≤ MAX
    ∧ ∃ rd z, word rd z (pan B J p q) r k x = cell B k J p q r x ∧ Reads B rd ∧ ∀ i, k = i + 1 → rd (z - hp_width 0 (pan B J p q)) = cell B i J p q r x := by
  obtain ⟨c, y, S, a, b, d⟩ := slot_of_lt hx B k; obtain ⟨h, -, e⟩ := R.word L R.2 hk S; rw [b, if_pos ⟨d, hx⟩] at e; simp only [cell, if_pos hx, ← a]; clear a b d
  --> c y : ℕ;  S : Slot B k (hpLength B J p q) c y
  --> h : hpAt (hpJobOf B) (hpPan B) ≤ Heap.slot (pan B J p q) r k (131 * c + y) ∧ 128 ≤ hp_beg 0 (pan B J p q) ∧ 0 < hp_width 0 (pan B J p q)
  --> e : mem (org B) (Heap.slot (pan B J p q) r k (131 * c + y)) = word (before (org B) (Heap.slot (pan B J p q) r k (131 * c + y))) (Heap.slot (pan B J p q) r k (131 * c + y)) (pan B J p q) r k x
  --> ⊢ mem (org B) (Heap.slot (pan B J p q) r k (131 * c + y)) ≤ 18446744073709551615 ∧ ∃ rd z, word rd z (pan B J p q) r k x = mem (org B) (Heap.slot (pan B J p q) r k (131 * c + y)) ∧ Reads B rd ∧ ∀ (i : ℕ), k = i + 1 → rd (z - hp_width 0 (pan B J p q)) = mem (org B) (Heap.slot (pan B J p q) r i (131 * c + y))
  refine ⟨(R.slot L H hk S).1, _, _, e.symm, fun i hi => by rw [before, if_pos (hi.trans_le h.1)], ?_⟩
  --> ⊢ ∀ (i : ℕ), k = i + 1 → before (org B) … (Heap.slot (pan B J p q) r k (131 * c + y) - hp_width 0 (pan B J p q)) = …
  clear e; rintro i rfl; simp only [Heap.slot, add_mul, one_mul]; rw [before, if_pos (by omega)]; exact congrArg _ (by omega)

theorem Row.digit (R : Row B J p q r) (hk : k < hpC B) (x : ℕ) : Digit B k (cell B k J p q r x) := by
  by_cases hx : x < hpLength B J p q; swap; /-> hx : ¬x < hpLength B J p q -/ simp [Digit, cell, hx, good_zero, dig_zero]
  --> hx : x < hpLength B J p q
  obtain ⟨l, _, _, e, -⟩ := R.entry L H hk hx; simp only [word, (R.ok L).plane] at e
  --> l : cell B k J p q r x ≤ 18446744073709551615;  w✝¹ : ℕ → ℕ
  --> e : hpFinish (hpPlanePtr B + 11 * k) (hpPlus (Heap.entry w✝¹ (hp_items 0 (hpPlanePtr B + 11 * k)) (hp_count 0 (hpPlanePtr B + 11 * k)) (hpPlanePtr B + 11 * k) (hpPair (hp_rows 0 (pan B J p q) + r)) (hpPair (hp_cols 0 (pan B J p q) + x)) (hp_chan 0 (pan B J p q))) (if k = 0 then 0 else hpCarry (hpPlanePtr B + 11 * k) (w✝¹ (w✝ - hp_width 0 (pan B J p q))))) = cell B k J p q r x
  exact (finish_ok (planeRec L R.blk (live_of_lt R.chan) hk) e l).2.imp_right (·.1)

theorem Row.chunk (R : Row B J p q r) (S : Src B b) (hk : k < hpC B) (h0 : hpHead B ≠ 0) (hv : min 64 ((hpLength B J p q + 1) / 2 - 64 * c) = v) (v0 : 0 < v) (M : Reads b rd) :
    Chunk rd (Heap.slot (pan B J p q) r k (131 * c) + 2 * v) v (heads B k) fun z => cell B k J p q r (128 * c + (2 * v - 1 - z)) := by
  have s y (hy : y < 2 * v + heads B k) : Slot B k (hpLength B J p q) c y := .inr (by omega)
  have W y hy := (R.word L R.2 hk (s y hy)).2.2; have E y hy := R.slot L H hk (s y hy)
  --> E : ∀ y < 2 * v + heads B k, mem (org B) (Heap.slot (pan B J p q) r k (131 * c + y)) ≤ 18446744073709551615 ∧ ∀ {b : ℕ} {rd : ℕ → ℕ}, Src B b → Reads b rd → rd (Heap.slot (pan B J p q) r k (131 * c + y)) = mem (org B) (Heap.slot (pan B J p q) r k (131 * c + y))
  generalize ha : Heap.slot _ r k (131 * c) = a
  --> a : ℕ;  ha : Heap.slot (pan B J p q) r k (131 * c) = a
  --> ⊢ Chunk rd (a + 2 * v) v (heads B k) fun z => cell B k J p q r (128 * c + (2 * v - 1 - z))
  have e y : Heap.slot (pan B J p q) r k (131 * c + y) = a + y := by simp [← ha, Heap.slot, add_assoc]
  simp only [e, hv] at W E
  --> W : ∀ y < 2 * v + heads B k, mem (org B) (a + y) = if (hpHead B = 0 ∨ y < 128) ∧ 128 * c + y < hpLength B J p q then word (before (org B) (a + y)) (a + y) (pan B J p q) r k (128 * c + y) else hpExtra (before (org B) (a + y)) (a + y) y v
  --> E : ∀ y < 2 * v + heads B k, mem (org B) (a + y) ≤ 18446744073709551615 ∧ ∀ {b : ℕ} {rd : ℕ → ℕ}, Src B b → Reads b rd → rd (a + y) = mem (org B) (a + y)
  have D y (hy : y < 2 * v) : cell B k J p q r (128 * c + y) = mem (org B) (a + y) := by
    rw [cell]; split; rw [← e, spot, if_neg h0]; exact congrArg _ (congrArg _ (by omega)); /-> h✝ : ¬128 * c + y < hpLength B J p q  ⊢ 4611686018561605632 = mem (org B) (a + y) -/ rw [W y (by omega), if_neg (by omega), hpExtra, if_pos hy]
  have C {rd} (h : ∀ y < 2 * v, rd (a + y) = mem (org B) (a + y)) : Chunk rd (a + 2 * v) v 0 fun z => cell B k J p q r (128 * c + (2 * v - 1 - z)) :=
    ⟨fun k hk => by clear hv; rw [mem_range] at hk; beta_reduce; constructor <;> rw [D _ (by omega), ← h _ (by omega)] <;> exact congrArg rd (by omega), by simp⟩
  refine ⟨(C fun y _ => (E y (by omega)).2 S M).1, fun m hm => ?_⟩
  --> m : ℕ;  hm : m < heads B k
  --> ⊢ ↑(rd (a + 2 * v + m)) = hdr m v fun z => cell B k J p q r (128 * c + (2 * v - 1 - z))
  rw [add_assoc, (E _ (by omega)).2 S M, W _ (by omega), if_neg (by omega), hpExtra, if_neg (by omega), Nat.add_sub_cancel_left, ← add_assoc, Nat.add_sub_cancel]
  --> ⊢ ↑(hpHeader (before (org B) (a + 2 * v + m)) m (a + 2 * v - 1) v) = …
  exact header_eq (by unfold heads hpHead at hm; clear * - hm; split at hm <;> omega) (by omega) (fun _ => (R.digit L H hk _).1) (C fun y _ => by rw [before, if_pos (by omega)])

theorem measured (hB : B < nBlk) (m : hpMeasured B ≠ 0) : hpScale B * √(sumAll B (sqr B)) ≤ blkMag B
    ∧ ∀ {J p q r}, Row B J p q r → ∑ x ∈ range (hpLength B J p q), sqr B J p q r x ≤ hpRowMax B * hpRowMax B := by
  obtain ⟨h, k⟩ := ok ((hpMagOK.eq_1 ..).symm.trans ((job_ok L H hB).2.resolve_left m)); simp only [hpTotal, hpPanelSq] at h k
  --> h : ∑ x ∈ range (hpChans B), ∑ x_1 ∈ range (hpClasses (hpRows B)), ∑ x_2 ∈ range (hpClasses (hpCols B)), (2 * x + 1) * ∑ r ∈ range (hpHeight B x x_1), hpMost (hpRowMax B * hpRowMax B) (∑ c ∈ range ((15 + hpLength B x x_1 x_2) / 16), hpGroup (mem (org B)) (2 ^ hpZoom B) (36028797153181696 - hpSlack B) (hpPanelPtr (hpPanel B x x_1 x_2)) r (16 * c)) ≤ 18446744073709551615
  --> k : hpScale B * √↑(∑ x ∈ range (hpChans B), ∑ x_1 ∈ range (hpClasses (hpRows B)), ∑ x_2 ∈ range (hpClasses (hpCols B)), (2 * x + 1) * ∑ r ∈ range (hpHeight B x x_1), hpMost (hpRowMax B * hpRowMax B) (∑ c ∈ range ((15 + hpLength B x x_1 x_2) / 16), hpGroup (mem (org B)) (2 ^ hpZoom B) (36028797153181696 - hpSlack B) (hpPanelPtr (hpPanel B x x_1 x_2)) r (16 * c))) ≤ blkMag B
  have f {n i} {f : ℕ → ℕ} (h : ∑ i ∈ range n, f i ≤ MAX) (hi : i < n) : f i ≤ MAX := (single_le_sum (by simp) (mem_range.2 hi)).trans h
  have g {n x y} (h : hpMost n x ≤ MAX) (e : x = y) : y ≤ n ∧ y ≤ hpMost n x := by clear * - h e; unfold hpMost at *; /-> h : (if x ≤ n then x else 9223372036854775808 + 9223372036854775810) ≤ 18446744073709551615  ⊢ y ≤ n ∧ y ≤ if x ≤ n then x else 9223372036854775808 + 9223372036854775810 -/ split_ifs at h ⊢ <;> omega
  have K {J p q r} (R : Pan B J p q) (hr : r < hpHeight B J p) := g (y := ∑ x ∈ range (hpLength B J p q), sqr B J p q r x) (f ((Nat.le_mul_of_pos_left _ (2 * J).succ_pos).trans (f (f (f h R.2) R.3) R.4 :)) hr :) (by
    --> J p q r : ℕ;  R : Pan B J p q;  hr : r < hpHeight B J p
    --> ⊢ ∑ c ∈ range ((15 + hpLength B J p q) / 16), hpGroup (mem (org B)) (2 ^ hpZoom B) (36028797153181696 - hpSlack B) (hpPanelPtr (hpPanel B J p q)) r (16 * c) = …
    clear h k; rw [← sum_blocks (w := 16) (g := (15 + hpLength B J p q) / 16) (sqr B J p q r) (by omega)]; refine sum_congr rfl fun c hc => ?_
    --> c : ℕ;  hc : c ∈ range ((15 + hpLength B J p q) / 16)
    --> ⊢ … = ∑ z ∈ range (min 16 (hpLength B J p q - 16 * c)), sqr B J p q r (16 * c + z)
    rw [mem_range] at hc; simp only [hpGroup, (R.ok L).size]; rw [cells_eq (by omega)]; refine sum_congr (congrArg _ (by omega)) fun z hz => ?_
    --> hc : c < (15 + hpLength B J p q) / 16;  z : ℕ;  hz : z ∈ range (min 16 (hpLength B J p q - 16 * c))
    --> ⊢ hpSq (2 ^ hpZoom B) (36028797153181696 - hpSlack B) (mem (org B) (hpAddr 0 (hpPanelPtr (hpPanel B J p q)) r (16 * c) + z)) = sqr B J p q r (16 * c + z)
    rw [mem_range] at hz; rw [sqr, cell, if_pos (by omega), show spot B (16 * c + z) = spot B (16 * c) + z by unfold spot; /-> hz : z < min 16 (hpLength B J p q - 16 * c)  ⊢ (if hpHead B = 0 then 16 * c + z else 16 * c + z + 3 * ((16 * c + z) / 128)) = (if hpHead B = 0 then 16 * c else 16 * c + 3 * (16 * c / 128)) + z -/ split <;> omega]
    --> hz : z < min 16 (hpLength B J p q - 16 * c)
    --> ⊢ … = hpSq (2 ^ hpZoom B) (36028797153181696 - hpSlack B) (mem (org B) (slot (pan B J p q) r (hpX B + 0) (spot B (16 * c) + z)))
    have := R.addr L (x := 16 * c) (r := r) (i := 0) (by omega); unfold slot pan at *; exact congrArg _ (congrArg _ (by omega)))
  --> K : ∀ {J p q r : ℕ}, Pan B J p q → r < hpHeight B J p → ∑ x ∈ range (hpLength B J p q), sqr B J p q r x ≤ hpRowMax B * hpRowMax B ∧ ∑ x ∈ range (hpLength B J p q), sqr B J p q r x ≤ hpMost (hpRowMax B * hpRowMax B) (∑ c ∈ range ((15 + hpLength B J p q) / 16), hpGroup (mem (org B)) (2 ^ hpZoom B) (36028797153181696 - hpSlack B) (hpPanelPtr (hpPanel B J p q)) r (16 * c))
  have U : 0 < hpScale B := by rw [hpScale]; apply unit_pos
  refine ⟨k.trans' ?_, fun R => (K R.1 R.2).1⟩; rw [sumAll]; gcongr _ * √(∑ J ∈ _, ∑ p ∈ _, ∑ q ∈ _, _ * ∑ r ∈ _, ?_ : ℕ) with J a p b q c r d
  --> J : ℕ;  a : J ∈ range (hpChans B);  p : ℕ;  b : p ∈ range (hpClasses (hpRows B));  q : ℕ
  --> c : q ∈ range (hpClasses (hpCols B));  r : ℕ;  d : r ∈ range (hpHeight B J p)
  --> ⊢ … ≤ hpMost (hpRowMax B * hpRowMax B) (∑ c ∈ range ((15 + hpLength B J p q) / 16), hpGroup (mem (org B)) (2 ^ hpZoom B) (36028797153181696 - hpSlack B) (hpPanelPtr (hpPanel B J p q)) r (16 * c))
  rw [mem_range] at a b c d; /-> a : J < hpChans B;  b : p < hpClasses (hpRows B);  c : q < hpClasses (hpCols B);  d : r < hpHeight B J p -/ exact (K ⟨hB, a, b, c⟩ d).2

theorem Row.norm (R : Row B J p q r) (m : hpMeasured B ≠ 0) (hi : i < hpW B) : √(∑ x ∈ range (hpLength B J p q), |dg B i J p q r x| ^ 2) ≤ hpNorm B i := by
  have U : 0 < hpScale B := by rw [hpScale]; apply unit_pos
  have := ulp_pos B i; rw [hpNorm]; split
  --> this : 0 < hpUlp B i;  h✝ : i = 0
  --> ⊢ √(∑ x ∈ range (hpLength B J p q), |dg B i J p q r x| ^ 2) ≤ hpScale B * ↑(hpRowMax B)
  · subst i; have h x : |dg B 0 J p q r x| ≤ _ := le_of_add_le_of_nonneg_left (sq_le ((if_neg m).mp (rndOK L R.blk hi.ne').2).1) (by positivity)
    --> hi : 0 < hpW B;  this : 0 < hpUlp B 0
    --> h : ∀ (x : ℕ), |dg B 0 J p q r x| ≤ hpScale B * √↑(sqr B J p q r x)
    --> ⊢ √(∑ x ∈ range (hpLength B J p q), |dg B 0 J p q r x| ^ 2) ≤ hpScale B * ↑(hpRowMax B)
    grw [h]; simp only [mul_pow, Real.sq_sqrt (Nat.cast_nonneg _), ← mul_sum, ← Nat.cast_sum]; grw [(measured L H R.blk m).2 R]; /-> ⊢ √(hpScale B ^ 2 * ↑(hpRowMax B * hpRowMax B)) ≤ hpScale B * ↑(hpRowMax B) -/ simp [U.le]
  --> this : 0 < hpUlp B i;  h✝ : ¬i = 0
  --> ⊢ √(∑ x ∈ range (hpLength B J p q), |dg B i J p q r x| ^ 2) ≤ ↑(hpSqrt B) * hpMax B i
  · have : 0 ≤ hpMax B i := by rw [hpMax]; /-> ⊢ 0 ≤ ↑(hpLim B (hpX B + i)) * hpUlp B i -/ positivity
    unfold dg; grw [(R.digit L H (plane_lt hi) _).abs, (R.inner L).2, (L.colours B R.blk).1]; /-> ⊢ √(∑ x ∈ range (hpSqrt B * hpSqrt B), hpMax B i ^ 2) ≤ ↑(hpSqrt B) * hpMax B i -/ simp [this]

theorem Row.fuzz (R : Row B J p q r) (hi : i < hpW B) : √(∑ x ∈ range (hpLength B J p q), |(hpLimb 1 (cell B (hpX B + i) J p q r x) - 2 ^ 27 : ℤ) * hpUlp B i| ^ 2) ≤ hpFuzz B i := by
  have := ulp_pos B i; simp only [abs_mul, abs_of_pos this, ← Int.cast_abs]
  --> this : 0 < hpUlp B i
  --> ⊢ √(∑ x ∈ range (hpLength B J p q), (↑|… - 2 ^ 27| * hpUlp B i) ^ 2) ≤ hpFuzz B i
  grw [(R.digit L H (plane_lt hi) _).1.limb one_lt_two, (R.inner L).2, (L.colours B R.blk).1]; rw [hpFuzz, Real.sqrt_le_left (by positivity)]; simp; /-> ⊢ ↑(hpSqrt B) * ↑(hpSqrt B) * (134217728 * hpUlp B i) ^ 2 ≤ (↑(hpSqrt B) * (134217728 * hpUlp B i)) ^ 2 -/ linarith

theorem Row.mag (R : Row B J p q r) (m : hpMeasured B ≠ 0) : |∑ i ∈ range (hpW B), dg B i J p q r x| ≤ hpScale B * √(sqr B J p q r x) := by
  have W := live_of_lt R.chan; obtain ⟨a, b⟩ := (if_neg m).mp (rndOK L R.blk W).2
  --> W : hpW B ≠ 0;  a : hpSlack B ≤ 36028797018963968
  --> b : ∑ i ∈ range (hpW B - 1), hpMax B (i + 1) ≤ ↑(hpSlack B) * hpUlp B 0
  grw [← sq_le a, ← b, abs_sum_le_sum_abs, ← Nat.sub_one_add_one W, sum_range_succ', add_comm, Nat.add_sub_cancel]
  --> ⊢ |dg B 0 J p q r x| + ∑ k ∈ range (hpW B - 1), |dg B (k + 1) J p q r x| ≤ |dg B 0 J p q r x| + ∑ i ∈ range (hpW B - 1), hpMax B (i + 1)
  gcongr with i hi; /-> i : ℕ;  hi : i ∈ range (hpW B - 1)  ⊢ |dg B (i + 1) J p q r x| ≤ hpMax B (i + 1) -/ exact (R.digit L H (plane_lt (Nat.add_lt_of_lt_sub (mem_range.1 hi))) _).abs

end
end Kag.Heap

end

section -- Heap.Item

/-! The midpoints, and the terms of an item. -/
namespace Kag.Heap
open Numerics Finset
noncomputable section
variable (L : Facts.Lay) {t J a b c d e f k n p q x B i j u v : ℕ} {rd : ℕ → ℕ}

abbrev atEnt {α : Type} (F : ℕ → ℕ → ℕ → ℕ → ℕ → α) (B a b c d J : ℕ) : α := F J (cls (hpRows B) a b) (cls (hpCols B) c d) (enc (hpRows B) J a b) (enc (hpCols B) J c d)
abbrev moved {α : Type} (F : ℕ → ℕ → ℕ → ℕ → α) (p a b c d : ℕ) : α :=
  F (pick4 (permLeg p 0) a b c d) (pick4 (permLeg p 1) a b c d) (pick4 (permLeg p 2) a b c d) (pick4 (permLeg p 3) a b c d)
def scal (t : ℕ) : ℝ := if itKind t = 3 then cst (itB t) else 1
def permRed (p : ℕ) (x : Red) : Red := fun a b c d J => ∑ K ∈ range (moved (fun a b _ _ => spin a + spin b + 1) p a b c d),
  if moved Adm p a b c d K then recoup p (spin a) (spin b) (spin c) (spin d) J K * moved x p a b c d K else 0
def mulRed (x y : Red) : Red := fun a b c d J => ∑ e ∈ range nAll, ∑ f ∈ range nAll, if Tri (spin e) (spin f) J then x a b e f J * y c d e f J else 0
def raw (R : ℕ → Red) (t : ℕ) : Red := if itKind t = 1 then mulRed (R (itA t)) (R (itB t))
  else if itKind t = 2 then fun a b c d J => if InBox (leafSupp (itB t)) a b c d then leafRed (itB t) a b c d J else 0 else scal t • permRed (itPerm t) (R (itA t))
def itemRed (R : ℕ → Red) (t : ℕ) : Red := fun a b c d J => (-1) ^ itNeg t * if InBox (itBox t) a b c d ∧ InPar (itPar t) a b c d then raw R t a b c d J else 0
abbrev item (B z : ℕ) : ℕ := hpNth (hpFirst B + z)
def target (R : ℕ → Red) (B : ℕ) : Red := ∑ z ∈ range (hpItems B), itemRed R (item B z)

def Supp (B a b c d J : ℕ) : Prop := Ent B a b c d J ∧ Par (hpPar B) a b c d
open Classical in
def red (B : ℕ) : Red := fun a b c d J => if Ent B a b c d J then ∑ i ∈ range (hpW B), atEnt (dg B i) B a b c d J else 0

def Live (B t : ℕ) : Prop := B < nBlk ∧ t ∈ Ico (blkFirst B) (blkFirst (B + 1)) ∧ hpLive t ≠ 0
abbrev ptr (t : ℕ) : ℕ := hpItemPtr (hpCount t)
abbrev expo (t i j : ℕ) : ℕ := hpExp t - (i * hpSA t + j * hpSB t)
/-- Item `t` is being computed for plane `k` of block `B`, whose record is `f`. -/
structure Ctx (rd : ℕ → ℕ) (f B k t : ℕ) : Prop where
  live : Live B t
  reads : Reads B rd
  plane : PlaneRec f B k
  last : hpU B (hpC B - 1) ≤ hpU B k ∧ hpCut B (hpC B - 1) ≤ hpCut B k ∧ hpCut B k < 32768
def termErr (B t e c : ℕ) : ℝ := ∑ i ∈ range (hpWA t), ∑ j ∈ range (hpWB t), hpTermErr B t e c i j
def Spec (B k t n x : ℕ) (y : ℝ) : Prop := |y| ≤ n * termErr B t 0 65536 ∧ (hpCut B k < hpBulk t → x ≤ MAX → Apx (hpUnit (hpU B k)) x y (n * termErr B t (hpU B k) (hpCut B k)))

theorem live_iff : hpLive t ≠ 0 ↔ itKind t = 2 ∨ itKind t < 4 ∧ hpW (itA t) ≠ 0 ∧ (itKind t ≠ 1 ∨ hpW (itB t) ≠ 0) := by unfold hpLive; /-> ⊢ (if … then 1 else 0) ≠ 0 ↔ itKind t = 2 ∨ itKind t < 4 ∧ hpW (itA t) ≠ 0 ∧ (itKind t ≠ 1 ∨ hpW (itB t) ≠ 0) -/ split <;> omega
theorem exp_eq : hpExp t = hpEA t + hpEB t - 3840 := by rw [show hpExp = _ by delta hpExp; /-> ⊢ (fun t => hpEA t + hpEB t - 3840) = ?m.14 -/ exact rfl]
theorem inSpan_of (e : meet u v = u) (h : InSpan u a) : InSpan v a := (inSpan_meet.1 (e.symm ▸ h)).2
theorem unpack_pair (a) (h : InSpan u b) : (65536 * a + b) / 65536 = a ∧ (65536 * a + b) % 65536 = b := by have := h.lt; /-> this : b < 65535 -/ omega
theorem err_eq : hpItemErr B t e c = hpBoth t * termErr B t e c := by rw [hpItemErr, termErr, sum_divMod]
theorem err_nonneg (B t e c n : ℕ) : 0 ≤ n * termErr B t e c := by
  unfold termErr hpTermErr hpBound hpCoarse hpFuzz hpGain hpNorm hpMax hpUlp hpScale hpUnit; generalize 4096 = n; dsimp only; positivity
theorem Spec.zero : Spec B k t n 0 0 := by simp only [Spec, Nat.cast_zero]; /-> ⊢ |0| ≤ ↑n * termErr B t 0 65536 ∧ (hpCut B k < hpBulk t → 0 ≤ 18446744073709551615 → Apx (hpUnit (hpU B k)) 0 0 (↑n * termErr B t (hpU B k) (hpCut B k))) -/ refine ⟨?_, fun _ _ => .zero ?_⟩ <;> simp only [abs_zero, err_nonneg]
theorem Spec.plus {y z} (h : Spec B k t 1 a y) (g : Spec B k t 1 b z) : Spec B k t 2 (hpPlus a b) (y + z) := by
  simp only [Spec, Nat.cast_add 1 1, add_mul, plus_cast]; /-> ⊢ |y + z| ≤ ↑1 * termErr B t 0 65536 + ↑1 * termErr B t 0 65536 ∧ (hpCut B k < hpBulk t → hpPlus a b ≤ 18446744073709551615 → Apx (hpUnit (hpU B k)) (↑a + ↑b) (y + z) (↑1 * termErr B t (hpU B k) (hpCut B k) + ↑1 * termErr B t (hpU B k) (hpCut B k))) -/ exact ⟨by grw [abs_add_le, h.1, g.1], fun c l => (h.2 c (plus_le l).1).add (g.2 c (plus_le l).2)⟩

include L
theorem red_ne (h : red B a b c d J ≠ 0) : Supp B a b c d J := by
  simp only [red, ite_ne_right_iff] at h; /-> h : Ent B a b c d J ∧ ∑ i ∈ range (hpW B), atEnt (dg B i) B a b c d J ≠ 0 -/ exact ⟨h.1, (h.1.col L).1 (not_le.1 fun n => by simp [dg_zero n] at h)⟩

theorem Live.use (l : Live B t) : hpItemOK B t = 1 ∧ (if itKind t = 1 then hpProdOK B t else if itKind t = 2 then hpLoadOK t else hpMoveOK B t) = 1 := by
  obtain ⟨a, b⟩ := mem_Ico.1 l.2.1; obtain ⟨i, rfl⟩ := Nat.exists_eq_add_of_le a; /-> i : ℕ;  l : Live B (blkFirst B + i);  a : blkFirst B ≤ blkFirst B + i;  b : blkFirst B + i < blkFirst (B + 1)  ⊢ hpItemOK B (blkFirst B + i) = 1 ∧ (if itKind (blkFirst B + i) = 1 then hpProdOK B (blkFirst B + i) else if itKind (blkFirst B + i) = 2 then hpLoadOK (blkFirst B + i) else hpMoveOK B (blkFirst B + i)) = 1 -/ exact (L.items B l.1 i (by omega)).resolve_left l.2.2
def Live.item (l : Live B t) := ok ((hpItemOK.eq_1 ..).symm.trans (l.use L).1)
def Live.prodOK (l : Live B t) (k : itKind t = 1) := ok ((hpProdOK.eq_1 B t).symm.trans (by simpa [k] using (l.use L).2))
def Live.moveOK (l : Live B t) (k : itKind t ≠ 1 ∧ itKind t ≠ 2) := ok ((hpMoveOK.eq_1 B t).symm.trans (by simpa [k] using (l.use L).2))
theorem Live.ok (l : Live B t) : ItemRec (ptr t) B t := (itemRec_iff ..).2 (l.item L).2.2.2.2
theorem Live.drop (l : Live B t) : hpTermErr B t 0 65536 i j = hpBound B t i j := by simp only [hpTermErr]; /-> ⊢ (if hpNeed t 65536 i j = 0 then hpBound B t i j else ↑(hpEighths t (i + j) (hpExp t - (0 + (i * hpSA t + j * hpSB t)))) * hpUnit (0 - 3) + hpCoarse t (hpNeed t 65536 i j) i j) = hpBound B t i j -/ exact if_pos (by rw [hpNeed, ← (l.ok L).bulk, hp_bulk]; /-> ⊢ hpT (12 + 0 + ptr t) % 65536 - (65536 + (i * hpSA t + j * hpSB t)) = 0 -/ omega)
theorem Live.case (l : Live B t) (P : Pair u a b) (Q : Pair v c d) : letI o := hpCase (ptr t) (sec u a b) (sec v c d)
    hp_pa 0 o = hpPanA t (cls u a b) (cls v c d) ∧ hp_pb 0 o = hpPanB t (cls u a b) (cls v c d) := by
  have I := l.ok L; have h u a b : cls u a b = 0 ∨ cls u a b = 1 := by have := cls_lt u a b; have := classes u; /-> I : ItemRec (ptr t) B t;  this✝ : cls u a b < hpClasses u;  this : hpClasses u = 1 ∨ hpClasses u = 2 -/ omega
  --> I : ItemRec (ptr t) B t
  obtain x | x := h u a b <;> obtain y | y := h v c d <;> simp only [hpCase, P.sect, Q.sect, x, y, ← I.pa, ← I.pa1, ← I.pa2, ← I.pa3, ← I.pb, ← I.pb1, ← I.pb2, ← I.pb3,
    hp_pa, hp_pa1, hp_pa2, hp_pa3, hp_pb, hp_pb1, hp_pb2, hp_pb3] <;> constructor <;> ring_nf

theorem Ctx.diff (C : Ctx rd f B k t) (ht : itKind t ≠ 2) (h : hpNeed t (hpCut B k) i j ≠ 0) : letI z := expo t i j - hpU B k
    hpDiff (ptr t) f (i * hpSA t + j * hpSB t) = z ∧ 0 < z ∧ z < 4096 ∧ (itKind t ≠ 1 → 160 ≤ z) := by
  have a := (C.1.item L).1; have b := C.4; have c : 254 + hpU B k ≤ hpCut B k := by simp [hpCut]
  --> a : hpExp t < 4000 + hpU B (hpC B - 1)
  --> b : hpU B (hpC B - 1) ≤ hpU B k ∧ hpCut B (hpC B - 1) ≤ hpCut B k ∧ hpCut B k < 32768
  simp only [hpNeed, hpBulk, ht, if_false] at h; simp only [hpDiff, expo, (C.1.ok L).e, C.3.down]; generalize i * _ + _ = d at *; /-> d : ℕ;  h : (hpExp t + if itKind t = 1 then 108 + 2 * min 16 (hpSqrtLog (itA t)) else 55) - (hpCut B k + d) ≠ 0  ⊢ (1073741824 + (hpExp t + (2147483648 - hpU B k)) - d) % 65536 = hpExp t - d - hpU B k ∧ 0 < hpExp t - d - hpU B k ∧ hpExp t - d - hpU B k < 4096 ∧ (itKind t ≠ 1 → 160 ≤ hpExp t - d - hpU B k) -/ split at h <;> omega

theorem Live.terms (l : Live B t) {y : ℕ → ℕ → ℝ} (h : ∀ i < hpWA t, ∀ j < hpWB t, |y i j| ≤ hpBound B t i j)
    (g : (∀ i < hpWA t, ∀ j < hpWB t, hpNeed t (hpCut B k) i j = 0 → Apx (hpUnit (hpU B k)) 0 (y i j) (hpTermErr B t (hpU B k) (hpCut B k) i j)) → hpCut B k < hpBulk t → x ≤ MAX
      → Apx (hpUnit (hpU B k)) x (∑ i ∈ range (hpWA t), ∑ j ∈ range (hpWB t), y i j) (termErr B t (hpU B k) (hpCut B k))) :
    Spec B k t 1 x (∑ i ∈ range (hpWA t), ∑ j ∈ range (hpWB t), y i j) := by
  simp only [Spec, Nat.cast_one, one_mul, termErr.eq_1 B t 0, l.drop L]
  --> ⊢ |∑ i ∈ range (hpWA t), ∑ j ∈ range (hpWB t), y i j| ≤ ∑ x ∈ range (hpWA t), ∑ x_1 ∈ range (hpWB t), hpBound B t x x_1 ∧ (hpCut B k < hpBulk t → x ≤ 18446744073709551615 → Apx (hpUnit (hpU B k)) (↑x) … (termErr B t (hpU B k) (hpCut B k)))
  exact ⟨abs_sum_le fun i hi => abs_sum_le (h i hi), g fun i hi j hj e => .zero (by simp only [hpTermErr, e, if_true, h i hi j hj])⟩

end
end Kag.Heap

end

section -- Heap.Move

/-! Permutations, scalings and leaves. -/
namespace Kag.Heap
open Numerics Finset
noncomputable section
variable (L : Facts.Lay) (H : Facts.Heap) {p t J K a b c d B k n s e f i : ℕ} {rd : ℕ → ℕ}

theorem leg_lt (p g : ℕ) : permLeg p g < 4 := by unfold permLeg; split_ifs <;> omega
theorem pick_map (f : ℕ → ℕ) : f (pick4 k a b c d) = pick4 k (f a) (f b) (f c) (f d) := by simp only [pick4, apply_ite f]
theorem in_pick {u} (h : InBox u a b c d) (hk : k < 4) : InSpan (u k) (pick4 k a b c d) := by unfold InBox at h; /-> h : InSpan (u 0) a ∧ InSpan (u 1) b ∧ InSpan (u 2) c ∧ InSpan (u 3) d -/ interval_cases k <;> simp [pick4, h]
theorem perm_cases (h : permOK p = 1) : p < 256 ∧ [permLeg p 0, permLeg p 1, permLeg p 2, permLeg p 3].Perm [0, 1, 2, 3]
    ∧ (permMate p = 1 → permLeg p 1 = permLeg p 0 ^^^ 1 ∧ permLeg p 3 = permLeg p 2 ^^^ 1) := by
  unfold permOK permMate at *
  --> h : (if p < 256 ∧ 2 ^ permLeg p 0 + 2 ^ permLeg p 1 + 2 ^ permLeg p 2 + 2 ^ permLeg p 3 = 15 then 1 else 0) = 1
  --> ⊢ p < 256 ∧ … ∧ ((if permLeg p 0 * permLeg p 1 = 0 then permLeg p 0 + permLeg p 1 else permLeg p 2 + permLeg p 3) = 1 → …)
  have : ∀ a b c d : Fin 4, 2 ^ a.1 + 2 ^ b.1 + 2 ^ c.1 + 2 ^ d.1 = 15 → [a.1, b, c, d].Perm [0, 1, 2, 3]
    ∧ ((if a.1 * b = 0 then a.1 + b else c + d) = 1 → b.1 = a.1 ^^^ 1 ∧ d.1 = c.1 ^^^ 1) := by decide +kernel
  exact ⟨(ok h).1, this ⟨_, leg_lt p 0⟩ ⟨_, leg_lt p 1⟩ ⟨_, leg_lt p 2⟩ ⟨_, leg_lt p 3⟩ (ok h).2⟩

theorem par_moved (h : permOK p = 1) : moved (Par n) p a b c d ↔ Par n a b c d := by
  have := ((perm_cases h).2.1.map fun g => parity (pick4 g a b c d)).sum_eq
  --> this : (List.map (fun g => parity (pick4 g a b c d)) [permLeg p 0, permLeg p 1, permLeg p 2, permLeg p 3]).sum = (List.map (fun g => parity (pick4 g a b c d)) [0, 1, 2, 3]).sum
  conv_rhs at this => simp [pick4]
  --> this : … = parity a + (parity b + (parity c + parity d))
  simp at this; /-> this : parity (pick4 (permLeg p 0) a b c d) + (parity (pick4 (permLeg p 1) a b c d) + (parity (pick4 (permLeg p 2) a b c d) + parity (pick4 (permLeg p 3) a b c d))) = … -/ simp only [Par, add_assoc, this]
theorem adm_moved (h : permOK p = 1) (e : permMate p = 1) (A : Adm a b c d J) : moved Adm p a b c d J := by
  have {g} (hg : g < 4) : Tri (spin (pick4 g a b c d)) (spin (pick4 (g ^^^ 1) a b c d)) J := by
    unfold Adm Tri at *; /-> A : (spin a ≤ spin b + J ∧ spin b ≤ spin a + J ∧ J ≤ spin a + spin b) ∧ spin c ≤ spin d + J ∧ spin d ≤ spin c + J ∧ J ≤ spin c + spin d  ⊢ spin (pick4 g a b c d) ≤ spin (pick4 (g ^^^ 1) a b c d) + J ∧ spin (pick4 (g ^^^ 1) a b c d) ≤ spin (pick4 g a b c d) + J ∧ J ≤ spin (pick4 g a b c d) + spin (pick4 (g ^^^ 1) a b c d) -/ interval_cases g <;> simp [pick4] <;> omega
  simp only [Adm, (perm_cases h).2.2 e, this (leg_lt ..), and_self]
theorem recoup_eq : hpRecoup p a b c d J K = recoup p a b c d J K := by
  have this c d : hpSix a b c d J K = (2 * K + 1 : ℕ) * sixJ a b c d J K := by unfold hpSix hpSixTab; /-> ⊢ (if hpSixIndex a b c d J K = 0 then ↑(2 * K + 1) * sixJ a b c d J K else if hpSixIndex a b c d J K = 0 then 0 else ↑(2 * K + 1) * sixJ a b c d J K) = ↑(2 * K + 1) * sixJ a b c d J K -/ split <;> rfl
  simp only [hpRecoup, recoup, this]

theorem unit_sub (h : e ≤ 4096) : hpUnit (4096 - e) = (2 ^ e)⁻¹ := by rw [hpUnit, ← inv_div, div_eq_mul_inv, ← pow_sub₀ _ two_ne_zero (by omega), Nat.sub_sub_self h]
theorem abs_term {x y m : ℝ} (h : |x| ≤ m) : |hpUnit n * y * x| ≤ hpUnit n * |y| * m := by have := unit_pos n; /-> this : 0 < hpUnit n -/ grw [abs_mul, abs_mul, h, abs_of_pos this]
theorem digits_ok (h : c < a) (w : n = 1 ∨ 0 < s) : i < hpDigits a c s n ↔ i < n ∧ c + i * s < a ∨ n = 0 ∧ i = 0 ∧ a ≤ c + s := by
  obtain rfl | w := w; /-> ⊢ i < hpDigits a c s 1 ↔ i < 1 ∧ c + i * s < a ∨ 1 = 0 ∧ i = 0 ∧ a ≤ c + s -/ simp +contextual [hpDigits, h]
  --> w : 0 < s
  have := @Nat.le_div_iff_mul_le s i (a - c - 1) w; unfold hpDigits; generalize _ / s = q at *; rw [Nat.sub_sub, Nat.le_sub_iff_add_le h] at this
  --> q : ℕ;  this : i ≤ q ↔ i * s + c.succ ≤ a
  --> ⊢ (i < if n = 1 ∨ a ≤ c + s then 1 else if n = 2 then 2 else min n (q + 1)) ↔ …
  have := @Nat.le_mul_of_pos_left i s; have : i ≤ 1 → i * s ≤ s ∧ (i = 0 → i * s = 0) := fun _ => by interval_cases i <;> simp
  generalize i * s = x at *; /-> x : ℕ;  this✝¹ : i ≤ q ↔ x + c.succ ≤ a;  this✝ : 0 < i → s ≤ x;  this : i ≤ 1 → x ≤ s ∧ (i = 0 → x = 0)  ⊢ … ↔ i < n ∧ c + x < a ∨ n = 0 ∧ i = 0 ∧ a ≤ c + s -/ grind

structure Coefs (t s : ℕ) (Y : ℕ → ℝ) : Prop where
  len : 0 < hp_len 0 s ∧ hp_len 0 s ≤ hpFan t
  abs : ∑ k ∈ range (hp_len 0 s), |Y k| ≤ hpGain (itPerm t) (hpChans (itA t))
  near : ∀ k < hp_len 0 s, hpNear (hp_value 0 (ptr t) + hp_coef k s) (Y k) = 1
  int k : itKind t ≠ 3 → permMate (itPerm t) = 1 → Y k = ⌊Y k⌋

variable (X : Ctx rd f B e t) (ht : itKind t ≠ 1 ∧ itKind t ≠ 2) {Y : ℕ → ℝ}
include ht
theorem Coefs.bound (C : Coefs t s Y) : ∑ k ∈ range (hp_len 0 s), hpUnit (hpEB t) * |Y k| * hpMax (itA t) i ≤ hpBound B t i 0 := by
  have := unit_pos (hpEB t); have := ulp_pos (itA t) i; simp only [hpBound, ht, if_false, ← sum_mul, ← mul_sum, hpMax]; /-> this✝ : 0 < hpUnit (hpEB t);  this : 0 < hpUlp (itA t) i  ⊢ (hpUnit (hpEB t) * ∑ i ∈ range (hp_len 0 s), |Y i|) * (↑(hpLim (itA t) (hpX (itA t) + i)) * hpUlp (itA t) i) ≤ hpUnit (hpEB t) * (hpGain (itPerm t) (hpChans (itA t)) * (↑(hpLim (itA t) (hpX (itA t) + i)) * hpUlp (itA t) i)) -/ grw [C.abs, mul_assoc]

variable (h : InBox (itBox t) a b c d) (A : Adm a b c d J) (P : Par (hpSrcPar t) a b c d)
include L X h A P
theorem Ctx.list : ∃ a' b' c' d' s Y, letI u := ptr t; letI F o := hpPick o u (65536 * a + b) (65536 * c + d)
    (F 0 = a' ∧ F 2 = b' ∧ F 4 = c' ∧ F 6 = d' ∧ hpList u (sec (hpRows (itA t)) a' b') (sec (hpCols (itA t)) c' d') J = s)
    ∧ Coefs t s Y ∧ (∀ k < hp_len 0 s, Supp (itA t) a' b' c' d' (hp_first 0 s + k))
    ∧ raw red t a b c d J = ∑ k ∈ range (hp_len 0 s), hpUnit (hpEB t) * Y k * red (itA t) a' b' c' d' (hp_first 0 s + k) := by
  have l := X.1; have I := l.ok L; obtain ⟨h4, W, -⟩ := (live_iff.1 l.2.2).resolve_left ht.2; obtain ⟨S, hp, sub, -, hc⟩ := l.moveOK L ht; have hA := S.1.trans l.1
  --> l : Live B t;  I : ItemRec (ptr t) B t;  h4 : itKind t < 4;  W : hpW (itA t) ≠ 0
  --> S : itA t < B ∧ hpJobOf (itA t) = hpJobOf B ∧ hpStop (itA t) ≤ hpPan B;  hp : permOK (itPerm t) = 1
  --> sub : ∀ g < 4, meet (itBox t (permLeg (itPerm t) g)) (blkBox (itA t) g) = itBox t (permLeg (itPerm t) g)
  --> hc : itKind t = 0 ∨ |cst (itB t)| ≤ hpUnit (hpEB t) ∧ hpNear (1 + itB t) (cst (itB t) / hpUnit (hpEB t)) = 1
  --> hA : itA t < nBlk
  have pick g (hg : g < 4) : hpPick (2 * g) (ptr t) (65536 * a + b) (65536 * c + d) = pick4 (permLeg (itPerm t) g) a b c d := by
    have : hp_l0 (2 * g) (ptr t) = hpSide t g ∧ hp_m0 (2 * g) (ptr t) = hpLift t g := by
      interval_cases g <;> simp [← I.l0, ← I.l1, ← I.l2, ← I.l3, ← I.m0, ← I.m1, ← I.m2, ← I.m3, hp_l0, hp_l1, hp_l2, hp_l3, hp_m0, hp_m1, hp_m2, hp_m3]
    simp only [hpPick, this, hpSide, hpLift, pick4]; clear * - h; have := h.1.lt; have := h.2.1.lt; have := h.2.2.1.lt; have := h.2.2.2.lt; have := leg_lt (itPerm t) g
    --> this✝³ : a < 65535;  this✝² : b < 65535;  this✝¹ : c < 65535;  this✝ : d < 65535
    --> this : permLeg (itPerm t) g < 4
    --> ⊢ ((if permLeg (itPerm t) g / 2 = 0 then 65536 * a + b else 65536 * c + d) * if permLeg (itPerm t) g % 2 = 0 then 1 else 65536) % 4294967296 / 65536 = if permLeg (itPerm t) g = 0 then a else if permLeg (itPerm t) g = 1 then b else if permLeg (itPerm t) g = 2 then c else d
    split_ifs <;> omega
  have hb : moved (InBox (blkBox (itA t))) (itPerm t) a b c d := by refine ⟨?_, ?_, ?_, ?_⟩ <;> exact inSpan_of (sub _ (by simp)) (in_pick h (leg_lt ..))
  obtain ⟨x, y, -⟩ := (L.blocks _ hA).resolve_left W; obtain ⟨Q, R⟩ := ((box_iff L hA W).1 hb).imp (pair_ok L x) (pair_ok L y); obtain ⟨lt, pm, -⟩ := perm_cases hp
  --> x : hpRows (itA t) < hpSpaces;  y : hpCols (itA t) < hpSpaces
  --> Q : Pair (hpRows (itA t)) (pick4 (permLeg (itPerm t) 0) a b c d) (pick4 (permLeg (itPerm t) 1) a b c d)
  --> R : Pair (hpCols (itA t)) (pick4 (permLeg (itPerm t) 2) a b c d) (pick4 (permLeg (itPerm t) 3) a b c d)
  --> lt : itPerm t < 256
  --> pm : [permLeg (itPerm t) 0, permLeg (itPerm t) 1, permLeg (itPerm t) 2, permLeg (itPerm t) 3].Perm [0, 1, 2, 3]
  have s g (hg : g ∈ [0, 1, 2, 3]) : spin (pick4 g a b c d) < hpS := by
    have := pm.mem_iff.2 hg; simp only [List.mem_cons, List.not_mem_nil, or_false] at this; /-> this : g = permLeg (itPerm t) 0 ∨ g = permLeg (itPerm t) 1 ∨ g = permLeg (itPerm t) 2 ∨ g = permLeg (itPerm t) 3 -/ obtain rfl | rfl | rfl | rfl := this <;> simp only [Q.ids, R.ids]
  have T {a b K} (ha : a < hpS) (hb : b < hpS) (T : Tri a b K) : K < hpL := by unfold hpL Tri at *; /-> T : a ≤ b + K ∧ b ≤ a + K ∧ K ≤ a + b  ⊢ K < 2 * hpS -/ omega
  simp [pick4] at s; have D := ((L.coefs _ lt).neg_resolve_left hp _ s.1 _ s.2.1 _ s.2.2.1 _ s.2.2.2 J (T s.1 s.2.1 A.1)).neg_resolve_left A
  --> s : spin a < hpS ∧ spin b < hpS ∧ spin c < hpS ∧ spin d < hpS
  --> D : hpCoefsOK (itPerm t) (spin a) (spin b) (spin c) (spin d) (pick4 (permLeg (itPerm t) 0) (spin a) (spin b) (spin c) (spin d)) (pick4 (permLeg (itPerm t) 1) (spin a) (spin b) (spin c) (spin d)) (pick4 (permLeg (itPerm t) 2) (spin a) (spin b) (spin c) (spin d)) (pick4 (permLeg (itPerm t) 3) (spin a) (spin b) (spin c) (spin d)) J = 1
  simp only [← pick_map spin, hpCoefsOK] at D; generalize hs : _ + 16 * J = s at D; replace ⟨n0, n1, n2, rg, ab, D⟩ := Heap.ok D; simp only [recoup_eq] at ab D
  --> s : ℕ
  --> hs : hpListPtr (itPerm t) + hpSpinRow (spin (pick4 (permLeg (itPerm t) 0) a b c d)) (spin (pick4 (permLeg (itPerm t) 1) a b c d)) + hpSpinCol (spin (pick4 (permLeg (itPerm t) 2) a b c d)) (spin (pick4 (permLeg (itPerm t) 3) a b c d)) + 16 * J = s
  --> n0 : 0 < hp_len 0 s
  --> n1 : hp_len 0 s ≤ if permMate (itPerm t) = 1 then 1 else 2 * min (min (spin (pick4 (permLeg (itPerm t) 0) a b c d)) (spin (pick4 (permLeg (itPerm t) 1) a b c d))) (min (spin (pick4 (permLeg (itPerm t) 2) a b c d)) (spin (pick4 (permLeg (itPerm t) 3) a b c d))) + 1
  --> n2 : hp_first 0 s + hp_len 0 s ≤ hpL
  --> ab : ∑ x ∈ range (hp_len 0 s), |recoup (itPerm t) (spin a) (spin b) (spin c) (spin d) J (hp_first 0 s + x)| ≤ hpGain (itPerm t) (hp_first 0 s + hp_len 0 s)
  --> D : ∀ k < hp_len 0 s, hpNear (hp_coef k s) (recoup (itPerm t) (spin a) (spin b) (spin c) (spin d) J (hp_first 0 s + k)) = 1 ∧ (itPerm t ≠ 228 ∨ hp_coef k s = 0)
  replace rg K : K ∈ Ico (hp_first 0 s) (hp_first 0 s + hp_len 0 s) ↔ moved Adm (itPerm t) a b c d K ∧ (permMate (itPerm t) ≠ 1 ∨ J = K) := by
    rw [mem_Ico]; by_cases hK : K < hpL; swap; /-> hK : ¬K < hpL  ⊢ hp_first 0 s ≤ K ∧ K < hp_first 0 s + hp_len 0 s ↔ … -/ exact iff_of_false (by omega) fun h => hK (T Q.ids.1.1 Q.ids.2.1 h.1.1)
    --> hK : K < hpL  ⊢ hp_first 0 s ≤ K ∧ K < hp_first 0 s + hp_len 0 s ↔ …
    simpa only [ite_eq_left_iff, zero_ne_one, imp_false, not_not, eq_iff_iff, Adm, Tri, and_assoc] using congr($(rg K hK) = 1)
  have U := unit_pos (hpEB t)
  --> U : 0 < hpUnit (hpEB t)
  replace n1 : hp_len 0 s ≤ hpFan t := n1.trans (by rw [hpFan]; split; rfl; grw [← Q.few, ← R.few]; clear * - t; omega)
  replace ab := ab.trans (c := hpGain (itPerm t) (hpChans (itA t))) (by
    --> ⊢ hpGain (itPerm t) (hp_first 0 s + hp_len 0 s) ≤ hpGain (itPerm t) (hpChans (itA t))
    have := (Ent.pan L ⟨hA, W, hb, ((rg (hp_first 0 s + hp_len 0 s - 1)).1 (by simp; clear * - n0; omega)).1⟩).chan
    --> this : hp_first 0 s + hp_len 0 s - 1 < hpChans (itA t)
    unfold hpGain; split; rfl; /-> h✝ : ¬permMate (itPerm t) = 1  ⊢ ↑(hp_first 0 s + hp_len 0 s) + 0.125 ≤ ↑(hpChans (itA t)) + 0.125 -/ grw [Nat.le_of_pred_lt (m := _ + _) this])
  --> ab : … ≤ hpGain (itPerm t) (hpChans (itA t))
  refine ⟨_, _, _, _, s, fun k => scal t / hpUnit (hpEB t) * recoup (itPerm t) (spin a) (spin b) (spin c) (spin d) J (hp_first 0 s + k), ?_, ?_,
    fun k hk => ⟨⟨hA, W, hb, ((rg _).1 (by simpa)).1⟩, (par_moved hp).2 (by simpa [hpSrcPar, ht] using P)⟩, ?_⟩
  --> ⊢ … = pick4 (permLeg (itPerm t) 0) a b c d ∧ … = pick4 (permLeg (itPerm t) 1) a b c d ∧ … = pick4 (permLeg (itPerm t) 2) a b c d ∧ … = pick4 (permLeg (itPerm t) 3) a b c d ∧ hpList (ptr t) (sec (hpRows (itA t)) (pick4 (permLeg (itPerm t) 0) a b c d) (pick4 (permLeg (itPerm t) 1) a b c d)) (sec (hpCols (itA t)) (pick4 (permLeg (itPerm t) 2) a b c d) (pick4 (permLeg (itPerm t) 3) a b c d)) J = s
  · simp only [pick 0 (by simp), pick 1 (by simp), pick 2 (by simp), pick 3 (by simp), hpList, I.lists, Q.sect, R.sect, hs, and_self]
  --> ⊢ Coefs t s fun k => scal t / hpUnit (hpEB t) * recoup (itPerm t) (spin a) (spin b) (spin c) (spin d) J (hp_first 0 s + k)
  · obtain k | k : itKind t = 0 ∨ itKind t = 3 := by omega
    · simp only [scal, hpEB, k, Nat.reduceEqDiff, reduceIte, show hpUnit 4096 = 1 by simpa using @unit_sub 0, div_one, one_mul]
      --> ⊢ Coefs t s fun k => recoup (itPerm t) (spin a) (spin b) (spin c) (spin d) J (hp_first 0 s + k)
      refine ⟨⟨n0, n1⟩, ab, fun i hi => by simp [I.value, k, D i hi], fun _ _ m => ?_⟩; simp only [recoup, altSign, m, if_true]; /-> x✝ : itKind t ≠ 3;  m : permMate (itPerm t) = 1  ⊢ (if permSign (itPerm t) (spin a) (spin b) (spin c) (spin d) J (hp_first 0 s + x✝¹) % 2 = 0 then 1 else -1) * ↑(if J = hp_first 0 s + x✝¹ then 1 else 0) = ↑⌊(if permSign (itPerm t) (spin a) (spin b) (spin c) (spin d) J (hp_first 0 s + x✝¹) % 2 = 0 then 1 else -1) * ↑(if J = hp_first 0 s + x✝¹ then 1 else 0)⌋ -/ split_ifs <;> norm_num
    have p := (l.item L).2.2.1.resolve_left (by omega); obtain ⟨x, y⟩ := hc.resolve_left (by omega)
    --> p : itPerm t = 228;  x : |cst (itB t)| ≤ hpUnit (hpEB t)
    --> y : hpNear (1 + itB t) (cst (itB t) / hpUnit (hpEB t)) = 1
    obtain ⟨-, e⟩ := (rg (hp_first 0 s)).1 (by simpa); have n := n1; simp [p, hpFan, permMate, permLeg] at e n; replace n := n.antisymm n0
    --> X : Ctx rd f B e✝ t;  e : J = hp_first 0 s;  n : hp_len 0 s = 1
    refine ⟨⟨n0, n1⟩, ?_, ?_, by simp [k]⟩ <;> simp [n, I.value, k, (D 0 n0).2.neg_resolve_left p, e, p, scal, hpGain, recoup, permSign, permMate, permLeg, altSign, y]
    --> ⊢ |cst (itB t) / hpUnit (hpEB t)| ≤ 1
    rwa [abs_div, abs_of_pos U, div_le_one U]
  --> ⊢ raw red t a b c d J = ∑ k ∈ range (hp_len 0 s), hpUnit (hpEB t) * (fun k => scal t / hpUnit (hpEB t) * recoup (itPerm t) (spin a) (spin b) (spin c) (spin d) J (hp_first 0 s + k)) k * red (itA t) (pick4 (permLeg (itPerm t) 0) a b c d) (pick4 (permLeg (itPerm t) 1) a b c d) (pick4 (permLeg (itPerm t) 2) a b c d) (pick4 (permLeg (itPerm t) 3) a b c d) (hp_first 0 s + k)
  simp only [raw, ht, if_false, Pi.smul_apply, smul_eq_mul]
  --> ⊢ scal t * permRed (itPerm t) (red (itA t)) a b c d J = ∑ x ∈ range (hp_len 0 s), hpUnit (hpEB t) * (scal t / hpUnit (hpEB t) * recoup (itPerm t) (spin a) (spin b) (spin c) (spin d) J (hp_first 0 s + x)) * red (itA t) … … … … (hp_first 0 s + x)
  rw [permRed, ← sum_subset (fun K hK => mem_range_succ_iff.2 ((rg K).1 hK).1.1.2.2), sum_ite_of_true fun K hK => ((rg K).1 hK).1]
  --> ⊢ scal t * ∑ x ∈ Ico (hp_first 0 s) (hp_first 0 s + hp_len 0 s), recoup (itPerm t) (spin a) (spin b) (spin c) (spin d) J x * moved (red (itA t)) (itPerm t) a b c d x = …
  · simp only [sum_Ico_eq_sum_range, Nat.add_sub_cancel_left, mul_sum, ← mul_assoc, mul_div_cancel₀ _ U.ne']
  --> ⊢ ∀ x ∈ range (spin … + spin …).succ, x ∉ Ico (hp_first 0 s) (hp_first 0 s + hp_len 0 s) → (if moved Adm (itPerm t) a b c d x then recoup (itPerm t) (spin a) (spin b) (spin c) (spin d) J x * moved (red (itA t)) (itPerm t) a b c d x else 0) = 0
  · refine fun K _ hK => ite_eq_right_iff.2 fun A => ?_
    --> K : ℕ
    --> x✝ : K ∈ range (spin (pick4 (permLeg (itPerm t) 0) a b c d) + spin (pick4 (permLeg (itPerm t) 1) a b c d)).succ
    --> hK : K ∉ Ico (hp_first 0 s) (hp_first 0 s + hp_len 0 s);  A : moved Adm (itPerm t) a b c d K
    --> ⊢ recoup (itPerm t) (spin a) (spin b) (spin c) (spin d) J K * moved (red (itA t)) (itPerm t) a b c d K = 0
    simp only [rg, A, true_and, not_or, not_not] at hK; /-> hK : permMate (itPerm t) = 1 ∧ ¬J = K -/ simp [recoup, hK]

include H in
theorem Ctx.move : Spec B e t 1 (hpMove rd (ptr t) f (65536 * a + b) (65536 * c + d) J) (raw red t a b c d J) := by
  obtain ⟨a, b, c, d, s, Y, k, C, E, y⟩ := X.list L ht h A P; have I := X.1.ok L; obtain ⟨S, -, -, z1, -⟩ := X.1.moveOK L ht; have O := (E 0 C.len.1).1
  --> h : InBox (itBox t) a✝ b✝ c✝ d✝;  A : Adm a✝ b✝ c✝ d✝ J;  P : Par (hpSrcPar t) a✝ b✝ c✝ d✝;  s : ℕ
  --> Y : ℕ → ℝ
  --> k : (fun o => hpPick o (ptr t) (65536 * a✝ + b✝) (65536 * c✝ + d✝)) 0 = a ∧ (fun o => hpPick o (ptr t) (65536 * a✝ + b✝) (65536 * c✝ + d✝)) 2 = b ∧ (fun o => hpPick o (ptr t) (65536 * a✝ + b✝) (65536 * c✝ + d✝)) 4 = c ∧ (fun o => hpPick o (ptr t) (65536 * a✝ + b✝) (65536 * c✝ + d✝)) 6 = d ∧ hpList (ptr t) (sec (hpRows (itA t)) a b) (sec (hpCols (itA t)) c d) J = s
  --> C : Coefs t s Y;  E : ∀ k < hp_len 0 s, Supp (itA t) a b c d (hp_first 0 s + k)
  --> y : raw red t a✝ b✝ c✝ d✝ J = ∑ k ∈ range (hp_len 0 s), hpUnit (hpEB t) * Y k * red (itA t) a b c d (hp_first 0 s + k)
  --> I : ItemRec (ptr t) B t;  S : itA t < B ∧ hpJobOf (itA t) = hpJobOf B ∧ hpStop (itA t) ≤ hpPan B
  --> z1 : hpExp t ≤ hpZMax + hpU B (hpC B - 1);  O : Ent (itA t) a b c d (hp_first 0 s + 0)
  --> ⊢ Spec B e t 1 (hpMove rd (ptr t) f (65536 * a✝ + b✝) (65536 * c✝ + d✝) J) (raw red t a✝ b✝ c✝ d✝ J)
  obtain ⟨W, W'⟩ : hpWA t = hpW (itA t) ∧ hpWB t = 1 := by simp [hpWA, hpWB, ht]
  have R k hk := (E k hk).1.toRow L; have D i (hi : i < hpWA t) k hk := (R k hk).digit L H (plane_lt (W ▸ hi)) (enc (hpCols (itA t)) (hp_first 0 s + k) c d)
  --> R : ∀ k < hp_len 0 s, Row (itA t) (hp_first 0 s + k) (cls (hpRows (itA t)) a b) (cls (hpCols (itA t)) c d) (enc (hpRows (itA t)) (hp_first 0 s + k) a b)
  --> D : ∀ i < hpWA t, ∀ k < hp_len 0 s, Digit (itA t) (hpX (itA t) + i) (cell (itA t) (hpX (itA t) + i) (hp_first 0 s + k) (cls (hpRows (itA t)) a b) (cls (hpCols (itA t)) c d) (enc (hpRows (itA t)) (hp_first 0 s + k) a b) (enc (hpCols (itA t)) (hp_first 0 s + k) c d))
  replace y := y.trans (c := ∑ i ∈ range (hpWA t), ∑ _ ∈ range (hpWB t), ∑ k ∈ range (hp_len 0 s), hpUnit (hpEB t) * Y k * atEnt (dg (itA t) i) (itA t) a b c d (hp_first 0 s + k)) (by
    --> ⊢ ∑ k ∈ range (hp_len 0 s), hpUnit (hpEB t) * Y k * red (itA t) a b c d (hp_first 0 s + k) = ∑ i ∈ range (hpWA t), ∑ x ∈ range (hpWB t), ∑ k ∈ range (hp_len 0 s), hpUnit (hpEB t) * Y k * atEnt (dg (itA t) i) (itA t) a b c d (hp_first 0 s + k)
    rw [sum_congr rfl fun k hk => by rw [red, if_pos (E k (mem_range.1 hk)).1, ← W, mul_sum], sum_comm]; /-> ⊢ ∑ y ∈ range (hpWA t), ∑ x ∈ range (hp_len 0 s), hpUnit (hpEB t) * Y x * atEnt (dg (itA t) y) (itA t) a b c d (hp_first 0 s + x) = … -/ simp only [W', sum_range_one])
  --> y : raw red t a✝ b✝ c✝ d✝ J = ∑ i ∈ range (hpWA t), ∑ x ∈ range (hpWB t), ∑ k ∈ range (hp_len 0 s), hpUnit (hpEB t) * Y k * atEnt (dg (itA t) i) (itA t) a b c d (hp_first 0 s + k)
  rw [y]; refine X.1.terms L (fun i hi j hj => ?_) fun Z g => ?_
  --> i : ℕ;  hi : i < hpWA t;  j : ℕ;  hj : j < hpWB t
  --> ⊢ |∑ k ∈ range (hp_len 0 s), hpUnit (hpEB t) * Y k * atEnt (dg (itA t) i) (itA t) a b c d (hp_first 0 s + k)| ≤ hpBound B t i j
  · rw [Nat.lt_one_iff.1 (hj.trans_eq W')]; /-> ⊢ … ≤ hpBound B t i 0 -/ exact (abs_sum_le fun k hk => abs_term (D i hi k hk).abs).trans (C.bound ht)
  --> Z : ∀ i < hpWA t, ∀ j < hpWB t, hpNeed t (hpCut B e) i j = 0 → Apx (hpUnit (hpU B e)) 0 (∑ k ∈ range (hp_len 0 s), hpUnit (hpEB t) * Y k * atEnt (dg (itA t) i) (itA t) a b c d (hp_first 0 s + k)) (hpTermErr B t (hpU B e) (hpCut B e) i j)
  --> g : hpCut B e < hpBulk t
  --> ⊢ hpMove rd (ptr t) f (65536 * a✝ + b✝) (65536 * c✝ + d✝) J ≤ 18446744073709551615 → Apx (hpUnit (hpU B e)) (↑…) (∑ i ∈ range (hpWA t), ∑ j ∈ range (hpWB t), ∑ k ∈ range (hp_len 0 s), hpUnit (hpEB t) * Y k * atEnt (dg (itA t) i) (itA t) a b c d (hp_first 0 s + k)) (termErr B t (hpU B e) (hpCut B e))
  simp only [hpMove, I.rs, I.cs, I.sa, I.wa, I.bulk, X.3.cut, hpA, ht, if_false, ← sec.eq_1, k, X.1.case L (O.pairs L).1 (O.pairs L).2, hpPanA, pan_add, zero_add, termErr, W', sum_range_one]
  have w0 : hpWA t ≠ 0 := W ▸ O.live
  have hm i : i < hpDigits (hpBulk t) (hpCut B e) (hpSA t) (hpWA t) ↔ i < hpWA t ∧ hpNeed t (hpCut B e) i 0 ≠ 0 := by
    rw [digits_ok g (by simpa only [W, hpSA, ht, if_false] using radix_pos L O.1 O.2), hpNeed]; clear * - w0; /-> ⊢ i < hpWA t ∧ hpCut B e + i * hpSA t < hpBulk t ∨ hpWA t = 0 ∧ i = 0 ∧ hpBulk t ≤ hpCut B e + hpSA t ↔ i < hpWA t ∧ hpBulk t - (hpCut B e + (i * hpSA t + 0 * hpSB t)) ≠ 0 -/ omega
  have n0 : hpNeed t (hpCut B e) 0 0 ≠ 0 := by rw [hpNeed]; clear * - g; /-> ⊢ hpBulk t - (hpCut B e + (0 * hpSA t + 0 * hpSB t)) ≠ 0 -/ omega
  clear k y; generalize hpDigits .. = m at hm ⊢; intro l; have U := unit_pos (hpU B e); have U' := unit_pos (hpU B e - 3)
  --> m : ℕ;  hm : ∀ (i : ℕ), i < m ↔ i < hpWA t ∧ hpNeed t (hpCut B e) i 0 ≠ 0;  U : 0 < hpUnit (hpU B e)
  --> U' : 0 < hpUnit (hpU B e - 3)  ⊢ (long)
  rw [← move_eq C.len.1 ((hm 0).2 ⟨w0.bot_lt, n0⟩) l, show range m = {i ∈ range (hpWA t) | hpNeed t (hpCut B e) i 0 ≠ 0} by ext; simp [hm], sum_filter]; clear l
  refine .sum fun i hi => ?_; split_ifs with n; swap; /-> i : ℕ;  hi : i < hpWA t;  n : ¬hpNeed t (hpCut B e) i 0 ≠ 0  ⊢ Apx (hpUnit (hpU B e)) 0 (∑ k ∈ range (hp_len 0 s), …) (hpTermErr B t (hpU B e) (hpCut B e) i 0) -/ exact Z i hi 0 (by simp [W']) (not_not.1 n)
  --> i : ℕ;  hi : i < hpWA t;  n : hpNeed t (hpCut B e) i 0 ≠ 0  ⊢ (long)
  have z0 := (X.diff L ht.2 n).2.2.2 ht.1
  --> z0 : 160 ≤ expo t i 0 - hpU B e  ⊢ (long)
  refine (Apx.sum (ε := fun _ => if itKind t ≠ 3 ∧ permMate (itPerm t) = 1 ∧ 256 ≤ expo t i 0 - hpU B e then 0 else 5 / 8 * hpUnit (hpU B e)) fun k hk => ?_).mono rfl ?_; swap
  --> ⊢ (∑ k ∈ range (hp_len 0 s), if itKind t ≠ 3 ∧ permMate (itPerm t) = 1 ∧ 256 ≤ expo t i 0 - hpU B e then 0 else 5 / 8 * hpUnit (hpU B e)) ≤ hpTermErr B t (hpU B e) (hpCut B e) i 0
  · simp only [hpTermErr, n, hpEighths, hpCoarse, ht, false_and, if_false, expo, Nat.sub_sub, add_comm (hpU B e)]; split <;> simp; grw [C.len.2, unit_le (hpU B e)]; /-> h✝ : ¬(itKind t ≠ 3 ∧ permMate (itPerm t) = 1 ∧ 256 ≤ hpExp t - (i * hpSA t + 0 * hpSB t + hpU B e))  ⊢ ↑(hpFan t) * (5 / 8 * (8 * hpUnit (hpU B e - 3))) ≤ 5 * ↑(hpFan t) * hpUnit (hpU B e - 3) -/ linarith
  --> k : ℕ;  hk : k < hp_len 0 s  ⊢ (long)
  have u : hpUlp (itA t) i * hpUnit (hpEB t) = sc (expo t i 0) := by
    have := radix_le L O.1 (W ▸ hi); unfold hpUlp; refine unit_mul ?_; simp only [expo, exp_eq, hpEA, hpSA, ht, if_false] at z0 ⊢
    --> this : i * hpRadix (itA t) ≤ hpE (itA t)
    --> z0 : 160 ≤ hpE (itA t) + hpEB t - 3840 - (i * hpRadix (itA t) + 0 * hpSB t) - hpU B e
    --> ⊢ hpE (itA t) - i * hpRadix (itA t) + hpEB t = hpE (itA t) + hpEB t - 3840 - (i * hpRadix (itA t) + 0 * hpSB t) + 3840
    generalize 3840 = m at z0 ⊢; clear * - z0 this; /-> z0 : 160 ≤ hpE (itA t) + hpEB t - m - (i * hpRadix (itA t) + 0 * hpSB t) - hpU B e  ⊢ hpE (itA t) - i * hpRadix (itA t) + hpEB t = hpE (itA t) + hpEB t - m - (i * hpRadix (itA t) + 0 * hpSB t) + m -/ omega
  have x := ((E k hk).1.col L).2 (E k hk).2; refine Eq.mp congr(Apx _ (hpMul $(?_) $(?_)) _ _) (((Apx.mul L (C.near k hk) z0 (by have := X.4.1; clear * - z1 this; unfold expo; omega) (D i hi k hk).1).exact (by linarith only [U])
    fun h : itKind t ≠ 3 ∧ permMate (itPerm t) = 1 ∧ 256 ≤ expo t i 0 - hpU B e => ?_).mono (by rw [← u, atEnt, dg]; ring) le_rfl)
  --> x : enc (hpCols (itA t)) (hp_first 0 s + k) c d < hpLength (itA t) (hp_first 0 s + k) (cls (hpRows (itA t)) a b) (cls (hpCols (itA t)) c d)
  --> ⊢ hpWindow (expo t i 0 - hpU B e) (hp_value 0 (ptr t) + hp_coef k s) = hpWindow (hpDiff (ptr t) f 0) (hp_value 0 (ptr t)) + hp_coef k s - i * (36000 * hpSA t)
  · have := (X.diff L ht.2 n0).1; simp only [expo, zero_mul, add_zero] at this z0 ⊢; rw [this, mul_left_comm]; unfold hpWindow; clear * - z0; /-> z0 : 160 ≤ hpExp t - i * hpSA t - hpU B e  ⊢ 36000 * (hpExp t - i * hpSA t - hpU B e) + (hp_value 0 (ptr t) + hp_coef k s) = 36000 * (hpExp t - 0 - hpU B e) + hp_value 0 (ptr t) + hp_coef k s - 36000 * (i * hpSA t) -/ omega
  --> x : enc (hpCols (itA t)) (hp_first 0 s + k) c d < hpLength (itA t) (hp_first 0 s + k) (cls (hpRows (itA t)) a b) (cls (hpCols (itA t)) c d)
  --> ⊢ (long)
  · obtain ⟨_, _, T, e, -⟩ := slot_of_lt x (itA t) (hpX (itA t) + i); rw [cell, if_pos x, ← e, ← ((R k hk).slot L H (plane_lt (W ▸ hi)) T).2 S X.2, e, ← (R k hk).addr L x, ← pan_add]
    --> X : Ctx rd f B e✝ t
    --> Z : ∀ i < hpWA t, ∀ j < hpWB t, hpNeed t (hpCut B e✝) i j = 0 → Apx (hpUnit (hpU B e✝)) 0 … (hpTermErr B t (hpU B e✝) (hpCut B e✝) i j)
    --> g : hpCut B e✝ < hpBulk t;  n0 : hpNeed t (hpCut B e✝) 0 0 ≠ 0
    --> hm : ∀ (i : ℕ), i < m ↔ i < hpWA t ∧ hpNeed t (hpCut B e✝) i 0 ≠ 0;  U : 0 < hpUnit (hpU B e✝)
    --> U' : 0 < hpUnit (hpU B e✝ - 3);  n : hpNeed t (hpCut B e✝) i 0 ≠ 0;  z0 : 160 ≤ expo t i 0 - hpU B e✝
    --> T : Slot (itA t) (hpX (itA t) + i) (hpLength (itA t) (hp_first 0 s + k) (cls (hpRows (itA t)) a b) (cls (hpCols (itA t)) c d)) w✝¹ w✝
    --> e : 131 * w✝¹ + w✝ = spot (itA t) (enc (hpCols (itA t)) (hp_first 0 s + k) c d)  ⊢ (long)
    refine congrArg rd ?_; simp only [hpSource, enc, hpCode, hpAddr, hpLine, hpEnc, hp_start, hp_base, hp_pitch, hp_plain, hp_width, add_zero]; ac_rfl
  --> x : enc (hpCols (itA t)) (hp_first 0 s + k) c d < hpLength (itA t) (hp_first 0 s + k) (cls (hpRows (itA t)) a b) (cls (hpCols (itA t)) c d)
  --> h : itKind t ≠ 3 ∧ permMate (itPerm t) = 1 ∧ 256 ≤ expo t i 0 - hpU B e
  --> ⊢ ∃ n, Y k * ↑(dig (cell (itA t) (hpX (itA t) + i) (hp_first 0 s + k) (cls (hpRows (itA t)) a b) (cls (hpCols (itA t)) c d) (enc (hpRows (itA t)) (hp_first 0 s + k) a b) (enc (hpCols (itA t)) (hp_first 0 s + k) c d))) * sc (expo t i 0) = ↑n * hpUnit (hpU B e)
  generalize dig _ = w; /-> w : ℤ  ⊢ ∃ n, Y k * ↑w * sc (expo t i 0) = ↑n * hpUnit (hpU B e) -/ exact ⟨⌊Y k⌋ * w * 2 ^ (expo t i 0 - hpU B e - 256), by push_cast; rw [← C.int k h.1 h.2.1, sc_up h.2.2]; /-> ⊢ Y k * ↑w * (2 ^ (expo t i 0 - hpU B e - 256) * hpUnit (hpU B e)) = Y k * ↑w * 2 ^ (expo t i 0 - hpU B e - 256) * hpUnit (hpU B e) -/ ring⟩

omit ht A P in
theorem Ctx.load (k : itKind t = 2) :
    Near (hpUnit (hpU B e)) (hpLoad' (ptr t) f (65536 * a + b) (65536 * c + d) J) (raw red t a b c d J) (termErr B t (hpU B e) (hpCut B e)) (termErr B t 0 65536) := by
  have l := X.1; have I := l.ok L; obtain ⟨ex, sub⟩ := Heap.ok ((hpLoadOK.eq_1 t).symm.trans (by simpa [k] using (l.use L).2)); obtain ⟨z, -, p, -⟩ := l.item L; have U := unit_pos (hpU B e)
  --> l : Live B t;  I : ItemRec (ptr t) B t;  ex : itB t < 4 ∨ leafExp (itB t) ≤ 4096
  --> sub : ∀ g < 4, meet (itBox t g) (leafSupp (itB t) g) = itBox t g
  --> z : hpExp t < 4000 + hpU B (hpC B - 1);  p : itKind t = 0 ∨ itPerm t = 228;  U : 0 < hpUnit (hpU B e)
  have hb : InBox (leafSupp (itB t)) a b c d := by unfold InBox at h; /-> h : InSpan (itBox t 0) a ∧ InSpan (itBox t 1) b ∧ InSpan (itBox t 2) c ∧ InSpan (itBox t 3) d -/ refine ⟨?_, ?_, ?_, ?_⟩ <;> exact inSpan_of (sub _ (by simp)) (by simp only [h])
  have u : hpExp t = hpEB t + 256 := by simp only [exp_eq, hpEA, if_pos k]; /-> ⊢ 4096 + hpEB t - 3840 = hpEB t + 256 -/ exact (Nat.sub_add_comm (by simp)).trans (add_comm ..)
  have v : hpUnit (hpEB t) = 2 ^ 56 * sc (hpEB t + 200) := by rw [sc_add, sc]; /-> ⊢ hpUnit (hpEB t) = 2 ^ 56 * (2 ^ 200 * (hpUnit (hpEB t) / 2 ^ 256)) -/ ring
  have g : hpNeed t (hpCut B e) 0 0 ≠ 0 := by have := X.4.2.2; simp only [hpNeed, hpBulk, k, Nat.reduceEqDiff, reduceIte]; /-> this : hpCut B e < 32768  ⊢ hpExp t + 32768 - (hpCut B e + (0 * hpSA t + 0 * hpSB t)) ≠ 0 -/ omega
  have y : raw red t a b c d J = (hpLeaf (itB t) a b c d J - 2 ^ 62) * hpUnit (hpEB t) := by
    simp only [raw, hpEB, hb, k, Nat.reduceEqDiff, reduceIte]; rw [unit_sub (by split <;> omega), hpLeaf, leafRed]
    --> ⊢ (if itB t = 0 then if a = c then 1 else 0 else if itB t = 1 then if fuseL a = c ∧ fuseR a = d then 1 else 0 else if itB t < 4 then 1 else (↑(leafInt (itB t) a b c d J) - 2 ^ 62) / 2 ^ leafExp (itB t)) = (↑(if 4 ≤ itB t then leafInt (itB t) a b c d J else 4611686018427387904 + if itB t = 0 ∧ a ≠ c ∨ itB t = 1 ∧ ¬(fuseL a = c ∧ fuseR a = d) then 0 else 1) - 2 ^ 62) * (2 ^ if itB t < 4 then 0 else leafExp (itB t))⁻¹
    generalize itB t = n; obtain h | h := lt_or_ge n 4
    --> n : ℕ;  h : n < 4
    --> ⊢ (if n = 0 then if a = c then 1 else 0 else if n = 1 then … else if n < 4 then 1 else (↑(leafInt n a b c d J) - 2 ^ 62) / 2 ^ leafExp n) = (↑(if 4 ≤ n then leafInt n a b c d J else 4611686018427387904 + if n = 0 ∧ a ≠ c ∨ n = 1 ∧ ¬(fuseL a = c ∧ fuseR a = d) then 0 else 1) - 2 ^ 62) * (2 ^ if n < 4 then 0 else leafExp n)⁻¹
    · interval_cases n <;> simp [-not_and] <;> (try split) <;> norm_num
    --> n : ℕ;  h : 4 ≤ n
    --> ⊢ (if n = 0 then if a = c then 1 else 0 else if n = 1 then … else if n < 4 then 1 else (↑(leafInt n a b c d J) - 2 ^ 62) / 2 ^ leafExp n) = (↑(if 4 ≤ n then leafInt n a b c d J else 4611686018427387904 + if n = 0 ∧ a ≠ c ∨ n = 1 ∧ ¬(fuseL a = c ∧ fuseR a = d) then 0 else 1) - 2 ^ 62) * (2 ^ if n < 4 then 0 else leafExp n)⁻¹
    · simp only [h, h.not_gt, show n ≠ 0 ∧ n ≠ 1 by omega, reduceIte]; /-> ⊢ (↑(leafInt n a b c d J) - 2 ^ 62) / 2 ^ leafExp n = (↑(leafInt n a b c d J) - 2 ^ 62) * (2 ^ leafExp n)⁻¹ -/ ring
  simp only [y, termErr, l.drop L, hpTermErr.eq_1 B t (hpU B e), g, hpBound, hpCoarse, hpEighths, hpWA, hpWB, hpLoad', unpack_pair _ h.2.1, unpack_pair _ h.2.2.2, I.leaf, I.lim, I.e, X.3.unit, k, Nat.reduceEqDiff,
    reduceIte, sum_range_one, zero_mul, add_zero, true_and, false_and, hpFan, show permMate (itPerm t) = 1 by simp [p.resolve_left (by omega), permMate, permLeg], ne_eq, not_false_iff]
  have : hpLeafLim B t ≤ 2 ^ 62 := by rw [hpLeafLim, twoTo]; /-> ⊢ 2 ^ min 62 (hpU B 0 + 61 - hpLog 5 0 32 (2 * hpItems B - 1) - hpEB t) ≤ 2 ^ 62 -/ exact Nat.pow_le_pow_right two_pos (by simp)
  generalize hpLeaf .. = x; rw [show hpExp t - hpU B e - 56 = hpEB t + 200 - hpU B e by omega]; replace z : hpEB t + 200 - hpU B e < 4096 := by have := X.4.1; /-> x : ℕ;  this : hpU B (hpC B - 1) ≤ hpU B e -/ omega
  --> x : ℕ
  --> ⊢ Near (hpUnit (hpU B e)) (if 4611686018427387904 ≤ x + hpLeafLim B t ∧ x ≤ 4611686018427387904 + hpLeafLim B t then hpShift (hpEB t + 200 - hpU B e) x 0 0 else 9223372036854775808 + 9223372036854775810) ((↑x - 2 ^ 62) * hpUnit (hpEB t)) (↑(if 256 ≤ hpExp t - hpU B e then 0 else 5 * 1) * hpUnit (hpU B e - 3)) (hpUnit (hpEB t) * ↑(hpLeafLim B t))
  clear * - L z this u v U; split; swap; /-> h✝ : ¬(4611686018427387904 ≤ x + hpLeafLim B t ∧ x ≤ 4611686018427387904 + hpLeafLim B t)  ⊢ Near (hpUnit (hpU B e)) (9223372036854775808 + 9223372036854775810) ((↑x - 2 ^ 62) * hpUnit (hpEB t)) … … -/ simp [Near]
  --> h✝ : 4611686018427387904 ≤ x + hpLeafLim B t ∧ x ≤ 4611686018427387904 + hpLeafLim B t
  --> ⊢ Near (hpUnit (hpU B e)) (hpShift (hpEB t + 200 - hpU B e) x 0 0) ((↑x - 2 ^ 62) * hpUnit (hpEB t)) … …
  rename_i h; refine fun _ => ⟨(((Apx.shift L z (N := 2 ^ 56 * (x - 2 ^ 62)) (by clear * - h this; omega)).mono (by rw [v]; push_cast; ring) le_rfl).exact (p := 256 ≤ hpExp t - hpU B e) (by linarith)
    fun h => ⟨(x - 2 ^ 62) * 2 ^ (hpExp t - hpU B e - 256), by push_cast; rw [mul_assoc, ← sc_up h, u, sc_add, sc]; ring⟩).mono rfl ?_, ?_⟩
  --> h : 4611686018427387904 ≤ x + hpLeafLim B t ∧ x ≤ 4611686018427387904 + hpLeafLim B t
  --> x✝ : hpShift (hpEB t + 200 - hpU B e) x 0 0 ≤ 18446744073709551615
  --> ⊢ (if 256 ≤ hpExp t - hpU B e then 0 else 1 / 2 * hpUnit (hpU B e)) ≤ … * hpUnit (hpU B e - 3)
  · split <;> push_cast <;> linarith [unit_le (hpU B e)]
  --> h : 4611686018427387904 ≤ x + hpLeafLim B t ∧ x ≤ 4611686018427387904 + hpLeafLim B t
  --> x✝ : hpShift (hpEB t + 200 - hpU B e) x 0 0 ≤ 18446744073709551615
  --> ⊢ |(↑x - 2 ^ 62) * hpUnit (hpEB t)| ≤ hpUnit (hpEB t) * ↑(hpLeafLim B t)
  have U := unit_pos (hpEB t); rw [abs_mul, abs_of_pos U, mul_comm]; gcongr; rify at h; rw [abs_le]; /-> U : 0 < hpUnit (hpEB t);  h : 4611686018427387904 ≤ ↑x + ↑(hpLeafLim B t) ∧ ↑x ≤ 4611686018427387904 + ↑(hpLeafLim B t)  ⊢ -↑(hpLeafLim B t) ≤ ↑x - 2 ^ 62 ∧ ↑x - 2 ^ 62 ≤ ↑(hpLeafLim B t) -/ constructor <;> linarith

end
end Kag.Heap

end

section -- Heap.Prod

/-! Products. -/
namespace Kag.Heap
open Numerics Finset
variable (L : Facts.Lay) (H : Facts.Heap) {t J a b c d B p p' q r s i j e f m z : ℕ} {rd : ℕ → ℕ} (C : Ctx rd f B e t) (k : itKind t = 1)

theorem cauchy {f g : ℕ → ℝ} {x y : ℝ} (h : √(∑ i ∈ range m, |f i| ^ 2) ≤ x) (k : √(∑ i ∈ range m, |g i| ^ 2) ≤ y) : |∑ i ∈ range m, f i * g i| ≤ x * y := by
  grw [abs_sum_le_sum_abs]; simp only [abs_mul]; /-> ⊢ ∑ x ∈ range m, |f x| * |g x| ≤ x * y -/ exact (Real.sum_mul_le_sqrt_mul_sqrt ..).trans (mul_le_mul h k (by simp) (h.trans' (by simp)))

include L
theorem order_ok (ha : a < 16) (hb : b < 16) : letI o := hpOrderPtr a b; letI I z := hp_digA 0 (o + z); letI J z := hp_digB 0 (o + z)
    (∀ z < a * b, I z < a ∧ J z < b ∧ (z = 0 ↔ I z + J z = 0) ∧ ∀ l < 32, hp_upto 0 (o + l) ≤ a * b ∧ (l < I z + J z ∨ z < hp_upto 0 (o + l)))
    ∧ ∀ F : ℕ → ℕ → ℝ, ∑ i ∈ range a, ∑ j ∈ range b, F i j = ∑ z ∈ range (a * b), F (I z) (J z) := by
  have := Nat.mul_lt_mul'' ha hb; have K z (hz : z < a * b) l (hl : l < 256) := (ok ((hpOrderOK.eq_1 (hpOrderPtr a b) a b z l).symm.trans (by
    --> this : a * b < 16 * 16;  z : ℕ;  hz : z < a * b;  l : ℕ;  hl : l < 256
    --> ⊢ hpOrderOK (hpOrderPtr a b) a b z l = 1
    have := L.order (4096 * a + 256 * b + z) (by omega) l hl; rwa [show _ / 4096 = a by omega, show _ % 16 = b by omega, show _ % 256 = z by omega] at this))).resolve_left hz.not_ge
  --> this : a * b < 16 * 16
  refine ⟨fun z hz => ?_, fun F => ?_⟩ <;> beta_reduce
  --> z : ℕ;  hz : z < a * b
  --> ⊢ hp_digA 0 (hpOrderPtr a b + z) < a ∧ hp_digB 0 (hpOrderPtr a b + z) < b ∧ (z = 0 ↔ hp_digA 0 (hpOrderPtr a b + z) + hp_digB 0 (hpOrderPtr a b + z) = 0) ∧ ∀ l < 32, … ∧ (l < hp_digA 0 (hpOrderPtr a b + z) + hp_digB 0 (hpOrderPtr a b + z) ∨ z < hp_upto 0 (hpOrderPtr a b + l))
  · have x := K z hz 0 (by simp); have := (K 0 hz.pos 0 (by simp)).2.2.1
    --> this : 0 ≠ 0 ∨ hp_digA 0 (hpOrderPtr a b + 0) + hp_digB 0 (hpOrderPtr a b + 0) = 0
    exact ⟨x.1, x.2.1, by omega, fun l hl => by simpa only [min_eq_right (Nat.le_of_lt_succ hl)] using (K z hz l (by omega)).2.2.2.2⟩
  --> F : ℕ → ℕ → ℝ
  --> ⊢ ∑ i ∈ range a, ∑ j ∈ range b, F i j = ∑ z ∈ range (a * b), F (hp_digA 0 (hpOrderPtr a b + z)) (hp_digB 0 (hpOrderPtr a b + z))
  have inj : Set.InjOn (fun z => (hp_digA 0 (hpOrderPtr a b + z), hp_digB 0 (hpOrderPtr a b + z))) (range (a * b)) := fun x hx y hy e => by
    --> x : ℕ;  hx : x ∈ ↑(range (a * b));  y : ℕ;  hy : y ∈ ↑(range (a * b))
    --> e : (fun z => (hp_digA 0 (hpOrderPtr a b + z), hp_digB 0 (hpOrderPtr a b + z))) x = (fun z => (hp_digA 0 (hpOrderPtr a b + z), hp_digB 0 (hpOrderPtr a b + z))) y
    --> ⊢ x = y
    simp at hx hy e; have := (K x hx y (by omega)).2.2.2.1; have := (K y hy x (by omega)).2.2.2.1; omega
  rw [← sum_product', ← eq_of_subset_of_card_le (t := range a ×ˢ range b) ?_ (le_trans (by simp) (card_image_of_injOn inj).ge), sum_image inj]
  --> ⊢ image (fun z => (hp_digA 0 (hpOrderPtr a b + z), hp_digB 0 (hpOrderPtr a b + z))) (range (a * b)) ⊆ range a ×ˢ range b
  exact image_subset_iff.2 fun z hz => by simp [K z (mem_range.1 hz) 0 (by simp)]

include C k
theorem Ctx.count (h : hpCut B e < hpBulk t) : letI o := hpOrderPtr (hpWA t) (hpWB t); letI m := hpTerms (ptr t) f
    hpWA t < 16 ∧ hpWB t < 16 ∧ (0 < m ∧ m ≤ hpWA t * hpWB t) ∧ ∀ z < hpWA t * hpWB t, m ≤ z → hpNeed t (hpCut B e) (hp_digA 0 (o + z)) (hp_digB 0 (o + z)) = 0 := by
  have I := C.1.ok L; obtain ⟨a, b⟩ : hpWA t < 16 ∧ hpWB t < 16 := by rw [← I.wa, ← I.wb, hp_wa, hp_wb]; /-> I : ItemRec (ptr t) B t  ⊢ hpT (15 + 0 + ptr t) % 16 < 16 ∧ hpT (16 + 0 + ptr t) % 16 < 16 -/ omega
  --> I : ItemRec (ptr t) B t
  obtain ⟨W, W'⟩ : hpW (itA t) ≠ 0 ∧ hpW (itB t) ≠ 0 := by simpa [k] using live_iff.1 C.1.2.2
  have K := (order_ok L a b).1; have w : 0 < hpWA t * hpWB t := by simp [hpWA, hpWB, k, Nat.pos_iff_ne_zero, W, W']
  obtain ⟨s0, sa, sb⟩ : letI s := hp_second 0 (ptr t); 0 < s ∧ (hpWA t = 1 ∨ s ≤ hpSA t) ∧ (hpWB t = 1 ∨ s ≤ hpSB t) := by
    obtain ⟨S, S', -⟩ := C.1.prodOK L k; have x := radix_pos L (S.1.trans C.1.1) W; have y := radix_pos L (S'.1.trans C.1.1) W'
    --> S : itA t < B ∧ hpJobOf (itA t) = hpJobOf B ∧ hpStop (itA t) ≤ hpPan B
    --> S' : itB t < B ∧ hpJobOf (itB t) = hpJobOf B ∧ hpStop (itB t) ≤ hpPan B
    --> x : hpW (itA t) = 1 ∨ 0 < hpRadix (itA t);  y : hpW (itB t) = 1 ∨ 0 < hpRadix (itB t)
    simp only [I.second, hpWA, hpWB, hpSA, hpSB, k, Nat.reduceEqDiff, reduceIte]; clear * - x y; /-> ⊢ 0 < min (if hpW (itA t) = 1 then 65536 else hpRadix (itA t)) (if hpW (itB t) = 1 then 65536 else hpRadix (itB t)) ∧ (hpW (itA t) = 1 ∨ min (if hpW (itA t) = 1 then 65536 else hpRadix (itA t)) (if hpW (itB t) = 1 then 65536 else hpRadix (itB t)) ≤ hpRadix (itA t)) ∧ (hpW (itB t) = 1 ∨ min (if hpW (itA t) = 1 then 65536 else hpRadix (itA t)) (if hpW (itB t) = 1 then 65536 else hpRadix (itB t)) ≤ hpRadix (itB t)) -/ split_ifs <;> omega
  simp only [hpTerms, I.bulk, C.3.cut, I.order, hpNeed]; generalize hp_second .. = s at *; rw [Nat.mod_eq_of_lt (by simp)]
  --> s : ℕ;  s0 : 0 < s;  sa : hpWA t = 1 ∨ s ≤ hpSA t;  sb : hpWB t = 1 ∨ s ≤ hpSB t  ⊢ (long)
  have D n := (@Nat.div_lt_iff_lt_mul _ (hpBulk t - hpCut B e - 1) n s0).1; generalize _ / s = d at D ⊢; beta_reduce at K
  --> d : ℕ;  D : ∀ (n : ℕ), d < n → hpBulk t - hpCut B e - 1 < n * s  ⊢ (long)
  have M {i w x} (hi : i < w) (h : w = 1 ∨ s ≤ x) : i * s ≤ i * x := by obtain rfl | h := h; simp [Nat.lt_one_iff.1 hi]; /-> h : s ≤ x -/ gcongr
  refine ⟨a, b, by have := (K 0 w).2.2.2 (min 31 d) (by simp); have := (K 0 w).2.2.1.1 rfl; split <;> omega, fun z hz l => ?_⟩
  --> z : ℕ;  hz : z < hpWA t * hpWB t
  --> l : (if hpBulk t ≤ hpCut B e + s then 1 else hp_upto 0 (hpOrderPtr (hpWA t) (hpWB t) + min 31 d)) ≤ z
  --> ⊢ hpBulk t - (hpCut B e + (hp_digA 0 (hpOrderPtr (hpWA t) (hpWB t) + z) * hpSA t + hp_digB 0 (hpOrderPtr (hpWA t) (hpWB t) + z) * hpSB t)) = 0
  obtain ⟨hi, hj, z0, K⟩ := K z hz; generalize hp_digA .. = i, hp_digB .. = j at hi hj z0 K ⊢; have := M hi sa; have := M hj sb; have := add_mul i j s
  --> i j : ℕ;  hi : i < hpWA t;  hj : j < hpWB t;  z0 : z = 0 ↔ i + j = 0
  --> K : ∀ l < 32, hp_upto 0 (hpOrderPtr (hpWA t) (hpWB t) + l) ≤ hpWA t * hpWB t ∧ (l < i + j ∨ z < hp_upto 0 (hpOrderPtr (hpWA t) (hpWB t) + l))
  --> this✝¹ : i * s ≤ i * hpSA t;  this✝ : j * s ≤ j * hpSB t;  this : (i + j) * s = i * s + j * s
  --> ⊢ hpBulk t - (hpCut B e + (i * hpSA t + j * hpSB t)) = 0
  clear sa sb; split at l; have := @Nat.le_mul_of_pos_left (i + j) s (by omega); /-> h✝ : hpBulk t ≤ hpCut B e + s;  l : 1 ≤ z;  this : s ≤ (i + j) * s -/ omega
  --> h✝ : ¬hpBulk t ≤ hpCut B e + s;  l : hp_upto 0 (hpOrderPtr (hpWA t) (hpWB t) + min 31 d) ≤ z
  have := K (min 31 d) (by simp); have := D (i + j); /-> this✝ : hp_upto 0 (hpOrderPtr (hpWA t) (hpWB t) + min 31 d) ≤ hpWA t * hpWB t ∧ (min 31 d < i + j ∨ z < hp_upto 0 (hpOrderPtr (hpWA t) (hpWB t) + min 31 d));  this : d < i + j → hpBulk t - hpCut B e - 1 < (i + j) * s -/ omega

theorem Ctx.heads : letI P A := hpHead A ≠ 0 ∧ hpMeasured A ≠ 0; P (itA t) ∧ P (itB t)
    ∧ ∀ i j, (if 28 < hpNeed t (hpCut B e) i j then 2 else 0) < min (heads (itA t) (hpX (itA t) + i)) (heads (itB t) (hpX (itB t) + j)) := by
  obtain ⟨a, b⟩ := (C.1.prodOK L k).2.2.2.1; have P {x A} (h : x < hpHead A) : hpHead A ≠ 0 ∧ hpMeasured A ≠ 0 := by clear * - h; unfold hpHead hpMeasured at *; /-> h : x < min 3 (hpHint A 11 % 6 - 2)  ⊢ min 3 (hpHint A 11 % 6 - 2) ≠ 0 ∧ hpHint A 11 % 6 - 1 ≠ 0 -/ omega
  --> a : (if hpNeed t (hpCut B (hpC B - 1)) (hpWA t - 1) 0 ≤ 28 then 0 else 2) < hpHead (itA t)
  --> b : (if hpNeed t (hpCut B (hpC B - 1)) 0 (hpWB t - 1) ≤ 28 then 0 else 2) < hpHead (itB t)
  refine ⟨P a, P b, fun i j => ?_⟩; simp only [hpWA, hpWB, k, Nat.reduceEqDiff, reduceIte] at a b
  --> i j : ℕ
  --> a : (if hpNeed t (hpCut B (hpC B - 1)) (hpW (itA t) - 1) 0 ≤ 28 then 0 else 2) < hpHead (itA t)
  --> b : (if hpNeed t (hpCut B (hpC B - 1)) 0 (hpW (itB t) - 1) ≤ 28 then 0 else 2) < hpHead (itB t)
  have Q {x y A n} (h : (if hpNeed t (hpCut B (hpC B - 1)) x y ≤ 28 then 0 else 2) < hpHead A) (k : n + 1 = hpW A → x ≤ i ∧ y ≤ j) : (if 28 < hpNeed t (hpCut B e) i j then 2 else 0) < Heap.heads A (hpX A + n) := by
    have (h : n + 1 = hpW A) : hpNeed t (hpCut B e) i j ≤ hpNeed t (hpCut B (hpC B - 1)) x y := by obtain ⟨_, _⟩ := k h; unfold hpNeed; gcongr; /-> left✝ : x ≤ i;  right✝ : y ≤ j  ⊢ hpCut B (hpC B - 1) ≤ hpCut B e -/ exact C.4.2.1
    rw [Heap.heads, hpC]; clear * - this h; /-> ⊢ (if 28 < hpNeed t (hpCut B e) i j then 2 else 0) < if hpX A + n + 1 = hpX A + hpW A then hpHead A else 3 -/ split_ifs at h ⊢ <;> omega
  exact lt_min (Q a (by omega)) (Q b (by omega))

include H
theorem Ctx.chunk (R : Row (itA t) J p q r) (Q : Row (itB t) J p' q s) (hi : i < hpW (itA t)) (hj : j < hpW (itB t)) {n g : ℕ} (hn : hpLength (itA t) J p q = n ∧ hpLength (itB t) J p' q = n)
    (hc : c < ((n + 1) / 2 + 63) / 64) (hg : hpNeed t (hpCut B e) i j = g) (g0 : g ≠ 0) : letI v := min 64 ((n + 1) / 2 - 64 * c); letI w := 2 * ((n + 1) / 2) + 3 * (((n + 1) / 2 + 63) / 64)
    Apx (hpUnit (hpU B e)) (kernel rd g (hpLine 0 (pan (itA t) J p q) r + 131 * c + i * w + 2 * v) (hpLine 0 (pan (itB t) J p' q) s + 131 * c + j * w + 2 * v) v (hpDiff (ptr t) f (i * hpSA t + j * hpSB t)))
      (∑ z ∈ range (min 128 (2 * ((n + 1) / 2) - 128 * c)), part g (cell (itA t) (hpX (itA t) + i) J p q r (128 * c + z)) * hpUlp (itA t) i
        * (part g (cell (itB t) (hpX (itB t) + j) J p' q s (128 * c + z)) * hpUlp (itB t) j)) (1 / 2 * hpUnit (hpU B e)) := by
  obtain ⟨S, S', -⟩ := C.1.prodOK L k; obtain ⟨a, b, h⟩ := C.heads L k; obtain ⟨d, hz, lt, -⟩ := C.diff L (by simp [k]) (hg.trans_ne g0)
  --> S : itA t < B ∧ hpJobOf (itA t) = hpJobOf B ∧ hpStop (itA t) ≤ hpPan B
  --> S' : itB t < B ∧ hpJobOf (itB t) = hpJobOf B ∧ hpStop (itB t) ≤ hpPan B
  --> a : hpHead (itA t) ≠ 0 ∧ hpMeasured (itA t) ≠ 0;  b : hpHead (itB t) ≠ 0 ∧ hpMeasured (itB t) ≠ 0
  --> h : ∀ (i j : ℕ), (if 28 < hpNeed t (hpCut B e) i j then 2 else 0) < min (Heap.heads (itA t) (hpX (itA t) + i)) (Heap.heads (itB t) (hpX (itB t) + j))
  --> d : hpDiff (ptr t) f (i * hpSA t + j * hpSB t) = expo t i j - hpU B e;  hz : 0 < expo t i j - hpU B e
  --> lt : expo t i j - hpU B e < 4096
  have U : hpUlp (itA t) i * hpUlp (itB t) j = sc (expo t i j) := by
    have x := radix_le L R.blk hi; have y := radix_le L Q.blk hj; unfold hpUlp; refine unit_mul ?_
    --> x : i * hpRadix (itA t) ≤ hpE (itA t);  y : j * hpRadix (itB t) ≤ hpE (itB t)
    --> ⊢ hpE (itA t) - i * hpRadix (itA t) + (hpE (itB t) - j * hpRadix (itB t)) = expo t i j + 3840
    simp only [expo, exp_eq, hpEA, hpEB, hpSA, hpSB, k, Nat.reduceEqDiff, reduceIte] at hz ⊢; generalize 3840 = m at hz ⊢; clear * - x y hz; /-> m : ℕ;  hz : 0 < hpE (itA t) + hpE (itB t) - m - (i * hpRadix (itA t) + j * hpRadix (itB t)) - hpU B e  ⊢ … = hpE (itA t) + hpE (itB t) - m - (i * hpRadix (itA t) + j * hpRadix (itB t)) + m -/ omega
  have w {A p} (h : hpHead A ≠ 0) (e : hpLength A J p q = n) : hpWidth A J p q = 2 * ((n + 1) / 2) + 3 * (((n + 1) / 2 + 63) / 64) := by rw [hpWidth, e, hpWidthOf, if_neg h]; clear * - n; /-> e : ℕ  ⊢ 2 * ((n + 1) / 2) + 3 * ((n + 127) / 128) = 2 * ((n + 1) / 2) + 3 * (((n + 1) / 2 + 63) / 64) -/ omega
  generalize hv : min 64 _ = v; obtain ⟨v0, ev⟩ : (0 < v ∧ v ≤ 64) ∧ min 128 (2 * ((n + 1) / 2) - 128 * c) = 2 * v := by clear * - hv hc; /-> v : ℕ;  hv : min 64 ((n + 1) / 2 - 64 * c) = v -/ omega
  --> v : ℕ;  hv : min 64 ((n + 1) / 2 - 64 * c) = v
  --> ⊢ Apx (hpUnit (hpU B e)) (↑(kernel rd g (… + 2 * v) (… + 2 * v) v …)) … (1 / 2 * hpUnit (hpU B e))
  have X := (R.chunk L H S (plane_lt hi) a.1 (c := c) (by rwa [hn.1]) v0.1 C.2).apx L v0 (fun _ => (R.digit L H (plane_lt hi) _).1) (fun _ => (Q.digit L H (plane_lt hj) _).1)
    (Q.chunk L H S' (plane_lt hj) b.1 (c := c) (by rwa [hn.2]) v0.1 C.2) lt (h i j)
  rw [d, ev, ← sum_range_reflect]; /-> ⊢ Apx (hpUnit (hpU B e)) (↑(kernel rd g … … v (expo t i j - hpU B e))) (∑ j_1 ∈ range (2 * v), ↑(part g (cell (itA t) (hpX (itA t) + i) J p q r (128 * c + (2 * v - 1 - j_1)))) * hpUlp (itA t) i * (↑(part g (cell (itB t) (hpX (itB t) + j) J p' q s (128 * c + (2 * v - 1 - j_1)))) * hpUlp (itB t) j)) (1 / 2 * hpUnit (hpU B e)) -/ simpa only [hg, ← R.line L, ← Q.line L, w a.1 hn.1, w b.1 hn.2, ← U, Int.cast_sum, sum_mul, Int.cast_mul, mul_mul_mul_comm _ _ (hpUlp ..)] using X

theorem Ctx.parts (R : Row (itA t) J p q r) (Q : Row (itB t) J p' q s) {x} (hx : letI u := pan (itA t) J p q; letI v := pan (itB t) J p' q; letI m := hpTerms (ptr t) f
    Dot (hpChunk rd · m (ptr t) f (hpLine 0 u r) (hpLine 0 v s) (hpPairs u v)) ((hpPairs u v + 63) / 64 * m) (hpPairs u v) x) :
    Spec B e t 1 x (∑ x ∈ range (hpNum (hpCols (itA t)) J q), (∑ i ∈ range (hpW (itA t)), dg (itA t) i J p q r x) * ∑ j ∈ range (hpW (itB t)), dg (itB t) j J p' q s x) := by
  obtain ⟨-, -, hc, -⟩ := C.1.prodOK L k; have I := C.1.ok L; generalize hn : hpNum .. = n; simp only [hpPairs, (R.ok L).size, (Q.ok L).size] at hx
  --> hc : hpCols (itB t) = hpCols (itA t);  I : ItemRec (ptr t) B t;  n : ℕ
  --> hn : hpNum (hpCols (itA t)) J q = n
  --> hx : Dot (fun x => hpChunk rd x (hpTerms (ptr t) f) (ptr t) f (hpLine 0 (pan (itA t) J p q) r) (hpLine 0 (pan (itB t) J p' q) s) ((min (hpLength (itA t) J p q) (hpLength (itB t) J p' q) + 1) / 2)) (((min (hpLength (itA t) J p q) (hpLength (itB t) J p' q) + 1) / 2 + 63) / 64 * hpTerms (ptr t) f) ((min (hpLength (itA t) J p q) (hpLength (itB t) J p' q) + 1) / 2) x
  --> ⊢ Spec B e t 1 x (∑ x ∈ range n, …)
  obtain h | h | ⟨n0, hn⟩ : hpLength (itA t) J p q = 0 ∨ hpLength (itB t) J p' q = 0 ∨ (n + 1) / 2 ≠ 0 ∧ hpLength (itA t) J p q = n ∧ hpLength (itB t) J p' q = n := by
    simp only [hpLength, hc, hn]; clear * - n; /-> ⊢ (if hpPar (itA t) = 2 ∨ (p + q) % 2 = hpPar (itA t) then n else 0) = 0 ∨ (if hpPar (itB t) = 2 ∨ (p' + q) % 2 = hpPar (itB t) then n else 0) = 0 ∨ (n + 1) / 2 ≠ 0 ∧ (if hpPar (itA t) = 2 ∨ (p + q) % 2 = hpPar (itA t) then n else 0) = n ∧ (if hpPar (itB t) = 2 ∨ (p' + q) % 2 = hpPar (itB t) then n else 0) = n -/ split_ifs <;> omega
  iterate 2 simpa [hx.1 (by simp [h]), dg_zero (h.trans_le bot_le)] using Spec.zero
  obtain ⟨A, A'⟩ : hpWA t = hpW (itA t) ∧ hpWB t = hpW (itB t) := by simp [hpWA, hpWB, k]
  have N i (hi : i < hpWA t) := And.intro (R.norm L H (C.heads L k).1.2 (A ▸ hi)) (R.fuzz L H (A ▸ hi))
  --> N : ∀ i < hpWA t, √(∑ x ∈ range (hpLength (itA t) J p q), |dg (itA t) i J p q r x| ^ 2) ≤ hpNorm (itA t) i ∧ √(∑ x ∈ range (hpLength (itA t) J p q), |↑(↑(hpLimb 1 (cell (itA t) (hpX (itA t) + i) J p q r x)) - 2 ^ 27) * hpUlp (itA t) i| ^ 2) ≤ hpFuzz (itA t) i
  have N' j (hj : j < hpWB t) := And.intro (Q.norm L H (C.heads L k).2.1.2 (A' ▸ hj)) (Q.fuzz L H (A' ▸ hj))
  --> N' : ∀ j < hpWB t, √(∑ x ∈ range (hpLength (itB t) J p' q), |dg (itB t) j J p' q s x| ^ 2) ≤ hpNorm (itB t) j ∧ √(∑ x ∈ range (hpLength (itB t) J p' q), |↑(↑(hpLimb 1 (cell (itB t) (hpX (itB t) + j) J p' q s x)) - 2 ^ 27) * hpUlp (itB t) j| ^ 2) ≤ hpFuzz (itB t) j
  simp only [hn, min_self] at hx N N'; simp only [sum_mul_sum, ← A, ← A']; rw [← sum_comm_cycle]
  --> hx : Dot (fun x => hpChunk rd x (hpTerms (ptr t) f) (ptr t) f (hpLine 0 (pan (itA t) J p q) r) (hpLine 0 (pan (itB t) J p' q) s) ((n + 1) / 2)) (((n + 1) / 2 + 63) / 64 * hpTerms (ptr t) f) ((n + 1) / 2) x
  --> N : ∀ i < hpWA t, √(∑ x ∈ range n, |dg (itA t) i J p q r x| ^ 2) ≤ hpNorm (itA t) i ∧ √(∑ x ∈ range n, …) ≤ hpFuzz (itA t) i
  --> N' : ∀ j < hpWB t, √(∑ x ∈ range n, |dg (itB t) j J p' q s x| ^ 2) ≤ hpNorm (itB t) j ∧ √(∑ x ∈ range n, …) ≤ hpFuzz (itB t) j
  --> ⊢ Spec B e t 1 x (∑ x ∈ range (hpWA t), ∑ y ∈ range (hpWB t), ∑ z ∈ range n, dg (itA t) x J p q r z * dg (itB t) y J p' q s z)
  refine C.1.terms L (fun i hi j hj => by rw [hpBound, if_pos k]; exact cauchy (N i hi).1 (N' j hj).1) fun Z h l => ?_
  --> Z : ∀ i < hpWA t, ∀ j < hpWB t, hpNeed t (hpCut B e) i j = 0 → Apx (hpUnit (hpU B e)) 0 (∑ z ∈ range n, dg (itA t) i J p q r z * dg (itB t) j J p' q s z) (hpTermErr B t (hpU B e) (hpCut B e) i j)
  --> h : hpCut B e < hpBulk t;  l : x ≤ 18446744073709551615
  --> ⊢ Apx (hpUnit (hpU B e)) (↑x) (∑ i ∈ range (hpWA t), ∑ j ∈ range (hpWB t), ∑ z ∈ range n, dg (itA t) i J p q r z * dg (itB t) j J p' q s z) (termErr B t (hpU B e) (hpCut B e))
  obtain ⟨a, b, m0, hm⟩ := C.count L k h; obtain ⟨K, S⟩ := order_ok L a b; beta_reduce at K S; generalize hpTerms .. = m at hx hm m0
  --> a : hpWA t < 16;  b : hpWB t < 16
  --> S : ∀ (F : ℕ → ℕ → ℝ), ∑ i ∈ range (hpWA t), ∑ j ∈ range (hpWB t), F i j = ∑ z ∈ range (hpWA t * hpWB t), F (hp_digA 0 (hpOrderPtr (hpWA t) (hpWB t) + z)) (hp_digB 0 (hpOrderPtr (hpWA t) (hpWB t) + z))
  --> m : ℕ
  --> hx : Dot (fun x => hpChunk rd x m (ptr t) f (hpLine 0 (pan (itA t) J p q) r) (hpLine 0 (pan (itB t) J p' q) s) ((n + 1) / 2)) (((n + 1) / 2 + 63) / 64 * m) ((n + 1) / 2) x
  --> hm : ∀ z < hpWA t * hpWB t, m ≤ z → hpNeed t (hpCut B e) (hp_digA 0 (hpOrderPtr (hpWA t) (hpWB t) + z)) (hp_digB 0 (hpOrderPtr (hpWA t) (hpWB t) + z)) = 0
  --> m0 : 0 < m ∧ m ≤ hpWA t * hpWB t
  have c0 : 0 < ((n + 1) / 2 + 63) / 64 ∧ ((n + 1) / 2 + 63) / 64 ≤ (hpInner (itA t) + 127) / 128 := by have := (R.inner L).2; clear * - this n0 hn; /-> this : hpLength (itA t) J p q ≤ hpInner (itA t) -/ omega
  obtain ⟨w, ex, hw⟩ := hx.2 n0 (Nat.mul_pos c0.1 m0.1) l; rw [← ex, termErr, S, S, sum_padded _ m0.2]; clear ex hx S l a b h hc
  --> w : ℕ → ℤ
  --> hw : ∀ (i : ℕ), |w i| ≤ if i = 0 ∨ (fun x => hpChunk rd x m (ptr t) f (hpLine 0 (pan (itA t) J p q) r) (hpLine 0 (pan (itB t) J p' q) s) ((n + 1) / 2)) i = 0 then 0 else 2
  --> ⊢ (long)
  refine .sum fun z hz => ?_; obtain ⟨hi, hj, z0, -⟩ := K z hz; split; swap; exact Z _ hi _ hj (hm z hz (not_lt.1 ‹_›))
  --> z : ℕ;  hz : z < hpWA t * hpWB t;  hi : hp_digA 0 (hpOrderPtr (hpWA t) (hpWB t) + z) < hpWA t
  --> hj : hp_digB 0 (hpOrderPtr (hpWA t) (hpWB t) + z) < hpWB t
  --> z0 : z = 0 ↔ hp_digA 0 (hpOrderPtr (hpWA t) (hpWB t) + z) + hp_digB 0 (hpOrderPtr (hpWA t) (hpWB t) + z) = 0
  --> h✝ : z < m  ⊢ (long)
  have E c x y (hc : c < ((n + 1) / 2 + 63) / 64) := chunk_eq (rd := rd) (t := ptr t) (f := f) (x := x) (y := y) ‹z < m› hc (by rw [I.order]) (by rw [I.order]) (imp_iff_not_or.1 z0.1)
  generalize hp_digA .. = i, hp_digB .. = j at hi hj z0 E ⊢; simp only [I.sa, I.sb, I.bulk, C.3.cut, ← hpNeed.eq_1] at E; clear K hm
  --> i j : ℕ;  hi : i < hpWA t;  hj : j < hpWB t;  z0 : z = 0 ↔ i + j = 0
  --> ⊢ Apx (hpUnit (hpU B e)) (∑ c ∈ range (((n + 1) / 2 + 63) / 64), (↑((fun x => hpChunk rd x m (ptr t) f (hpLine 0 (pan (itA t) J p q) r) (hpLine 0 (pan (itB t) J p' q) s) ((n + 1) / 2)) (c * m + z)) + ↑(w (c * m + z)))) (∑ z ∈ range n, …) (hpTermErr B t (hpU B e) (hpCut B e) i j)
  by_cases g : hpNeed t (hpCut B e) i j = 0 <;> simp only [g, if_true, if_false] at E
  --> g : hpNeed t (hpCut B e) i j = 0
  --> E : ∀ (c x y : ℕ), c < ((n + 1) / 2 + 63) / 64 → hpChunk rd (c * m + z) m (ptr t) f x y ((n + 1) / 2) = 0
  · rw [sum_eq_zero fun c hc => ?_]; /-> ⊢ Apx (hpUnit (hpU B e)) 0 … … -/ exact Z _ hi _ hj g
    --> c : ℕ;  hc : c ∈ range (((n + 1) / 2 + 63) / 64)  ⊢ … + ↑(w (c * m + z)) = 0
    have := hw (c * m + z); simp only [E c _ _ (mem_range.1 hc), or_true, if_true, abs_nonpos_iff] at this ⊢; /-> this : w (c * m + z) = 0  ⊢ ↑0 + ↑(w (c * m + z)) = 0 -/ simp [this]
  --> g : ¬hpNeed t (hpCut B e) i j = 0
  have U := unit_pos (hpU B e)
  --> U : 0 < hpUnit (hpU B e)
  refine (Apx.sum fun c hc => .nudge (ε' := if c = 0 ∧ z = 0 then 0 else 2) (E c _ _ hc) (C.chunk L H k R Q (A ▸ hi) (A' ▸ hj) hn hc rfl g) U ((hw _).trans ?_)).move ?_
  --> c : ℕ;  hc : c < ((n + 1) / 2 + 63) / 64
  --> ⊢ (if c * m + z = 0 ∨ … (c * m + z) = 0 then 0 else 2) ≤ if c = 0 ∧ z = 0 then 0 else 2
  · clear * - z; split_ifs <;> simp_all
  clear E hw Z; simp only [hpTermErr, g, if_false, hpEighths, hpCoarse, k, if_true, true_and, ← z0]; generalize hpNeed .. = g; refine add_le_add ?_ ?_
  --> g : ℕ
  --> ⊢ ∑ k ∈ range (((n + 1) / 2 + 63) / 64), (1 / 2 * hpUnit (hpU B e) + ↑(if k = 0 ∧ z = 0 then 0 else 2) * hpUnit (hpU B e)) ≤ ↑(20 * ((hpInner (itA t) + 127) / 128) - if z = 0 then 16 else 0) * hpUnit (hpU B e - 3)
  · have := unit_pos (hpU B e - 3); grw [← c0.2, unit_le (hpU B e)]; generalize _ / 64 = c at c0 ⊢; clear * - c0; rcases c with _ | c; /-> c0 : 0 < 0 ∧ 0 ≤ (hpInner (itA t) + 127) / 128  ⊢ ∑ k ∈ range 0, (1 / 2 * (8 * hpUnit (hpU B e - 3)) + ↑(if k = 0 ∧ z = 0 then 0 else 2) * (8 * hpUnit (hpU B e - 3))) ≤ ↑(20 * 0 - if z = 0 then 16 else 0) * hpUnit (hpU B e - 3) -/ simp at c0
    --> c : ℕ;  c0 : 0 < c + 1 ∧ c + 1 ≤ (hpInner (itA t) + 127) / 128
    --> ⊢ ∑ k ∈ range (c + 1), (1 / 2 * (8 * hpUnit (hpU B e - 3)) + ↑(if k = 0 ∧ z = 0 then 0 else 2) * (8 * hpUnit (hpU B e - 3))) ≤ ↑(20 * (c + 1) - if z = 0 then 16 else 0) * hpUnit (hpU B e - 3)
    rw [sum_range_succ', mul_add 20]; /-> ⊢ ∑ k ∈ range c, (1 / 2 * (8 * hpUnit (hpU B e - 3)) + ↑(if k + 1 = 0 ∧ z = 0 then 0 else 2) * (8 * hpUnit (hpU B e - 3))) + (1 / 2 * (8 * hpUnit (hpU B e - 3)) + ↑(if 0 = 0 ∧ z = 0 then 0 else 2) * (8 * hpUnit (hpU B e - 3))) ≤ ↑(20 * c + 20 * 1 - if z = 0 then 16 else 0) * hpUnit (hpU B e - 3) -/ by_cases h : z = 0 <;> simp [h] <;> linarith
  --> g : ℕ
  --> ⊢ |∑ k ∈ range (((n + 1) / 2 + 63) / 64), ∑ z ∈ range (min 128 (2 * ((n + 1) / 2) - 128 * k)), ↑(part g (cell (itA t) (hpX (itA t) + i) J p q r (128 * k + z))) * hpUlp (itA t) i * (↑(part g (cell (itB t) (hpX (itB t) + j) J p' q s (128 * k + z))) * hpUlp (itB t) j) - ∑ z ∈ range n, …| ≤ if g ≤ 28 then hpNorm (itA t) i * hpFuzz (itB t) j + hpFuzz (itA t) i * (hpNorm (itB t) j + hpFuzz (itB t) j) else 0
  rw [sum_blocks (fun x => part g (cell _ _ J p q r x) * hpUlp _ i * (part g (cell _ _ J p' q s x) * hpUlp _ j)) (by clear * - n; /-> ⊢ 2 * ((n + 1) / 2) ≤ 128 * (((n + 1) / 2 + 63) / 64) -/ omega),
    eventually_constant_sum (N := n) (fun x h => by simp [cell, hn, h.not_gt, part, dig_zero, hpLimb]) (by clear * - n; /-> ⊢ n ≤ 2 * ((n + 1) / 2) -/ omega)]
  --> ⊢ |∑ k ∈ range n, ↑(part g (cell (itA t) (hpX (itA t) + i) J p q r k)) * hpUlp (itA t) i * (↑(part g (cell (itB t) (hpX (itB t) + j) J p' q s k)) * hpUlp (itB t) j) - …| ≤ …
  unfold part; obtain h | h := lt_or_ge 28 g; /-> h : 28 < g  ⊢ |∑ k ∈ range n, ↑(if 28 < g then dig … else dig (cell (itA t) (hpX (itA t) + i) J p q r k) - (↑(hpLimb 1 (cell (itA t) (hpX (itA t) + i) J p q r k)) - 2 ^ 27)) * hpUlp (itA t) i * (↑(if 28 < g then dig … else dig (cell (itB t) (hpX (itB t) + j) J p' q s k) - (↑(hpLimb 1 (cell (itB t) (hpX (itB t) + j) J p' q s k)) - 2 ^ 27)) * hpUlp (itB t) j) - …| ≤ … -/ simp [h, h.not_ge, dg]
  --> h : g ≤ 28
  --> ⊢ |∑ k ∈ range n, ↑(if 28 < g then dig … else dig (cell (itA t) (hpX (itA t) + i) J p q r k) - (↑(hpLimb 1 (cell (itA t) (hpX (itA t) + i) J p q r k)) - 2 ^ 27)) * hpUlp (itA t) i * (↑(if 28 < g then dig … else dig (cell (itB t) (hpX (itB t) + j) J p' q s k) - (↑(hpLimb 1 (cell (itB t) (hpX (itB t) + j) J p' q s k)) - 2 ^ 27)) * hpUlp (itB t) j) - …| ≤ …
  grw [if_pos h, mul_add, ← cauchy (N i hi).1 (N' j hj).2, ← cauchy (N i hi).2 (N' j hj).1, ← cauchy (N i hi).2 (N' j hj).2, ← abs_sub, ← abs_add_le, abs_sub_comm]
  simp only [h.not_gt, if_false, ← sum_sub_distrib, ← sum_add_distrib, dg]; exact (congrArg _ (sum_congr rfl fun _ _ => by push_cast; ring)).le

open Classical in
theorem Ctx.prod (h : InBox (itBox t) a b c d) (A : Adm a b c d J) :
    Spec B e t (hpBoth t) (if J < hpSpins (hpCols (itA t)) then hpProd rd (ptr t) f (65536 * a + b) (65536 * c + d) J else 0) (raw red t a b c d J) := by
  have l := C.1; obtain ⟨W, W'⟩ : hpW (itA t) ≠ 0 ∧ hpW (itB t) ≠ 0 := by simpa [k] using live_iff.1 l.2.2
  --> l : Live B t
  obtain ⟨S, S', hc, -, s0, s1, s2, s3⟩ := l.prodOK L k; have I := l.ok L
  --> S : itA t < B ∧ hpJobOf (itA t) = hpJobOf B ∧ hpStop (itA t) ≤ hpPan B
  --> S' : itB t < B ∧ hpJobOf (itB t) = hpJobOf B ∧ hpStop (itB t) ≤ hpPan B
  --> hc : hpCols (itB t) = hpCols (itA t);  s0 : meet (itBox t 0) (blkBox (itA t) 0) = itBox t 0
  --> s1 : meet (itBox t 1) (blkBox (itA t) 1) = itBox t 1
  --> s2 : meet (itBox t 2) (blkBox (itB t) 0) = itBox t 2
  --> s3 : meet (itBox t 3) (blkBox (itB t) 1) = itBox t 3;  I : ItemRec (ptr t) B t
  have hA := S.1.trans l.1; have hB := S'.1.trans l.1; have X := (L.blocks _ hA).resolve_left W; have Y := (L.blocks _ hB).resolve_left W'
  --> hA : itA t < nBlk;  hB : itB t < nBlk
  have i1 : In2 (hpRows (itA t)) a b := by simp only [In2, X]; /-> ⊢ InSpan (blkBox (itA t) 0) a ∧ InSpan (blkBox (itA t) 1) b -/ exact ⟨inSpan_of s0 h.1, inSpan_of s1 h.2.1⟩
  have i2 : In2 (hpRows (itB t)) c d := by simp only [In2, Y]; /-> ⊢ InSpan (blkBox (itB t) 0) c ∧ InSpan (blkBox (itB t) 1) d -/ exact ⟨inSpan_of s2 h.2.2.1, inSpan_of s3 h.2.2.2⟩
  have P := pair_ok L X.1 i1; have P' := pair_ok L Y.1 i2; obtain ⟨-, X, -, -, -, -, -, -, x, -⟩ := X; obtain ⟨-, -, -, -, -, -, -, -, y, -⟩ := Y; rw [hc] at y
  --> P : Pair (hpRows (itA t)) a b;  P' : Pair (hpRows (itB t)) c d;  X : hpCols (itA t) < hpSpaces
  --> x : hpPar (itA t) = 2 ∨ hpClasses (hpRows (itA t)) = 2 ∧ hpClasses (hpCols (itA t)) = 2
  --> y : hpPar (itB t) = 2 ∨ hpClasses (hpRows (itB t)) = 2 ∧ hpClasses (hpCols (itA t)) = 2
  have E {A a b} (hA : A < nBlk) W (i : In2 (hpRows A) a b) (T : Tri (spin a) (spin b) J) e f : Ent A a b e f J ↔ In2 (hpCols A) e f ∧ Tri (spin e) (spin f) J :=
    ⟨fun E => ⟨((box_iff L hA W).1 E.box).2, E.adm.2⟩, fun h => ⟨hA, W, (box_iff L hA W).2 ⟨i, h.1⟩, T, h.2⟩⟩
  simp only [raw, k, mulRed, red, if_true, E hA W i1 A.1, E hB W' i2 A.2, atEnt, hc, ite_zero_mul_ite_zero, and_self, ← ite_and, and_iff_right_of_imp And.right]
  by_cases hJ : J < hpSpins (hpCols (itA t)) <;> simp only [hJ, reduceIte]; swap
  --> hJ : ¬J < hpSpins (hpCols (itA t))  ⊢ (long)
  · rw [sum_eq_zero fun e _ => sum_eq_zero fun f _ => if_neg fun i => hJ (i.2.2.2.trans_lt (pair_ok L X i.1).spins)]; /-> ⊢ Spec B e t (hpBoth t) 0 0 -/ exact Spec.zero
  --> hJ : J < hpSpins (hpCols (itA t))  ⊢ (long)
  have R {A a b q} (hA : A < nBlk) (W : hpW A ≠ 0) (hc : hpCols A = hpCols (itA t)) (P : Pair (hpRows A) a b) (T : Tri (spin a) (spin b) J) (hq : q < hpClasses (hpCols (itA t))) :
      Row A J (cls (hpRows A) a b) q (enc (hpRows A) J a b) :=
    have : J < hpChans A := by rw [hpChans, if_neg W, hc]; /-> ⊢ J < min (hpSpins (hpRows A)) (hpSpins (hpCols (itA t))) -/ exact lt_min (T.2.2.trans_lt P.spins) hJ
    ⟨⟨hA, this, cls_lt .., hc ▸ hq⟩, by rw [hpHeight]; /-> h : InBox (itBox t) a✝ b✝ c d;  A✝ : Adm a✝ b✝ c d J;  i1 : In2 (hpRows (itA t)) a✝ b✝;  P✝ : Pair (hpRows (itA t)) a✝ b✝;  A q : ℕ;  hA : A < nBlk;  W : hpW A ≠ 0;  hc : hpCols A = hpCols (itA t);  P : Pair (hpRows A) a b;  T : Tri (spin a) (spin b) J;  hq : q < hpClasses (hpCols (itA t));  this : J < hpChans A  ⊢ enc (hpRows A) J a b < hpNum (hpRows A) J (cls (hpRows A) a b) -/ exact (P.enc (spaces L hA this).2.1 T).1⟩
  have K q hq {x} := C.parts (q := q) (x := x) L H k (R hA W rfl P A.1 hq) (R hB W' hc P' A.2 hq)
  refine (congrArg _ (sum_enc L X (spaces L hA (R hA W rfl P A.1 (cls_lt _ 0 0)).chan).2.2.2 fun q x => (∑ i ∈ _, dg _ i J _ q _ x) * ∑ j ∈ _, dg _ j J _ q _ x)).mpr ?_
  --> ⊢ Spec B e t (hpBoth t) (hpProd rd (ptr t) f (65536 * a + b) (65536 * c + d) J) (∑ q ∈ range (hpClasses (hpCols (itA t))), ∑ r ∈ range (hpNum (hpCols (itA t)) J q), (∑ i ∈ range (hpW (itA t)), dg (itA t) i J (cls (hpRows (itA t)) a b) q (enc (hpRows (itA t)) J a b) r) * ∑ j ∈ range (hpW (itB t)), dg (itB t) j J (cls (hpRows (itB t)) c d) q (enc (hpRows (itB t)) J c d) r)
  simp only [hpProd, unpack_pair _ h.2.1, unpack_pair _ h.2.2.2, I.rs, I.cs, I.both, hpA, k, Nat.reduceEqDiff, reduceIte, ← sec.eq_1, ← enc.eq_1, l.case L P P', hpPanA, hpPanB, pan_add, zero_add, hpZero, Nat.zero_mod]
  have cl := classes (hpCols (itA t)); by_cases o : hpBoth t = 1 <;> simp only [o, reduceIte, ne_eq, one_ne_zero, not_true, not_false_iff]
  --> cl : hpClasses (hpCols (itA t)) = 1 ∨ hpClasses (hpCols (itA t)) = 2;  o : hpBoth t = 1  ⊢ (long)
  · have : letI m := hpMid t (cls (hpRows (itA t)) a b) (cls (hpRows (itB t)) c d); m < hpClasses (hpCols (itA t)) ∧ ∀ q < hpClasses (hpCols (itA t)), q ≠ m →
        hpLength (itA t) J (cls (hpRows (itA t)) a b) q = 0 ∨ hpLength (itB t) J (cls (hpRows (itB t)) c d) q = 0 := by
      simp only [hpBoth, k, true_and, ite_eq_right_iff] at o; simp only [hpLength, hpMid, ite_eq_right_iff]; clear * - o x y cl; /-> o : hpPar (itA t) = 2 ∧ hpPar (itB t) = 2 → hpClasses (hpCols (itA t)) = 1  ⊢ (long) -/ split_ifs <;> exact ⟨by omega, by omega⟩
    rw [sum_eq_single_of_mem _ (mem_range.2 this.1) fun q hq n => ?_]; exact K _ this.1 dot_ok
    --> q : ℕ;  hq : q ∈ range (hpClasses (hpCols (itA t)))
    --> n : q ≠ hpMid t (cls (hpRows (itA t)) a b) (cls (hpRows (itB t)) c d)
    --> ⊢ ∑ r ∈ range (hpNum (hpCols (itA t)) J q), (∑ i ∈ range (hpW (itA t)), dg (itA t) i J (cls (hpRows (itA t)) a b) q (enc (hpRows (itA t)) J a b) r) * ∑ j ∈ range (hpW (itB t)), dg (itB t) j J (cls (hpRows (itB t)) c d) q (enc (hpRows (itB t)) J c d) r = 0
    obtain h | h := this.2 q (mem_range.1 hq) n <;> simp [dg_zero (h.trans_le bot_le)]
  --> cl : hpClasses (hpCols (itA t)) = 1 ∨ hpClasses (hpCols (itA t)) = 2;  o : ¬hpBoth t = 1
  --> ⊢ Spec B e t (hpBoth t) (hpBothParts rd (hpTerms (ptr t) f) (ptr t) f (pan (itA t) J (cls (hpRows (itA t)) a b) (hpMid t (cls (hpRows (itA t)) a b) (cls (hpRows (itB t)) c d))) (pan (itB t) J (cls (hpRows (itB t)) c d) (hpMid t (cls (hpRows (itA t)) a b) (cls (hpRows (itB t)) c d))) (enc (hpRows (itA t)) J a b) (enc (hpRows (itB t)) J c d)) …
  have : hpBoth t = 2 ∧ hpClasses (hpCols (itA t)) = 2 ∧ hpPar (itA t) = 2 ∧ hpPar (itB t) = 2 := by clear * - o cl; unfold hpBoth at *; /-> o : ¬(if itKind t = 1 ∧ hpPar (itA t) = 2 ∧ hpPar (itB t) = 2 then hpClasses (hpCols (itA t)) else 1) = 1  ⊢ (if itKind t = 1 ∧ … then hpClasses (hpCols (itA t)) else 1) = 2 ∧ hpClasses (hpCols (itA t)) = 2 ∧ hpPar (itA t) = 2 ∧ hpPar (itB t) = 2 -/ split_ifs at o ⊢ <;> omega
  simp only [this, hpMid, ne_eq, not_true, hpBothParts, I.qa, I.qb, hpA, hpB, k, Nat.reduceEqDiff, reduceIte, pan_step] at K ⊢
  rw [sum_range_succ _ 1, sum_range_one]; exact (K 0 two_pos parts_ok).plus (K 1 one_lt_two parts_ok)

end Kag.Heap

end

section -- Heap.Word


/-! An entry is close to the sum of its items. -/
namespace Kag.Heap
open Numerics Finset
noncomputable section
variable (L : Facts.Lay) (H : Facts.Heap) {s t J a b c d e f B n k w : ℕ} {rd : ℕ → ℕ}

def Items (B n m : ℕ) : Prop := (∀ z < m, Live B (item B z) ∧ hpCount (item B z) = hpFirst B + z)
  ∧ ∀ {M : Type} [AddCommMonoid M] (F : ℕ → M), ∑ i ∈ range n, (if hpLive (blkFirst B + i) = 0 then 0 else F (blkFirst B + i)) = ∑ z ∈ range m, F (item B z)
def hitErr (B t e k a b c d : ℕ) : ℝ := if InBox (itBox t) a b c d then hpItemErr B t e k else 0

theorem le_worst (B e k c n) : 0 ≤ hpWorst n B e k c ∧ ∀ z < n, hpColour (hpFirst B + z) = c → hpItemErr B (item B z) e k ≤ hpWorst n B e k c := by
  induction n with rw [hpWorst]
  --> ⊢ (0 ≤ if 0 = 0 then 0 else if hpColour (hpFirst B + (0 - 1)) = c then max (hpWorst (0 - 1) B e k c) (hpItemErr B (hpNth (hpFirst B + (0 - 1))) e k) else hpWorst (0 - 1) B e k c) ∧ ∀ z < 0, hpColour (hpFirst B + z) = c → hpItemErr B (item B z) e k ≤ if 0 = 0 then 0 else if hpColour (hpFirst B + (0 - 1)) = c then max (hpWorst (0 - 1) B e k c) (hpItemErr B (hpNth (hpFirst B + (0 - 1))) e k) else hpWorst (0 - 1) B e k c
  | zero => simp
  --> ih : 0 ≤ hpWorst n B e k c ∧ ∀ z < n, hpColour (hpFirst B + z) = c → hpItemErr B (item B z) e k ≤ hpWorst n B e k c
  --> ⊢ (long)
  | succ n ih => rw [if_neg n.add_one_ne_zero, Nat.add_sub_cancel, Nat.forall_lt_succ_right]; split <;> simp +contextual [*]
theorem rest_nonneg (B k : ℕ) : 0 ≤ hpRest B k := by
  have h e c : 0 ≤ hpErr B e c := by rw [hpErr]; /-> ⊢ 0 ≤ ∑ x ∈ range (hpColours B), hpWorst (hpItems B) B e c x -/ exact sum_nonneg fun _ _ => (le_worst ..).1
  have := unit_pos (hpU B (k - 1)); rw [hpRest]; split; apply h; /-> this : 0 < hpUnit (hpU B (k - 1));  h✝ : ¬k = 0  ⊢ 0 ≤ hpErr B (hpU B (k - 1)) (hpCut B (k - 1)) + ↑(hpTol B (k - 1)) * hpUnit (hpU B (k - 1)) -/ exact add_nonneg (h ..) (by positivity)
theorem par_lt (a b c d) : parity a + 2 * parity b + 4 * parity c + 8 * parity d < 16 := by linarith [parity_lt a, parity_lt b, parity_lt c, parity_lt d]

include L
theorem Live.mask (l : Live B t) (a b c d) : InPar (hpMask B t) a b c d ∧ Par (hpPar B) a b c d ↔ InPar (itPar t) a b c d ∧ Par (hpSrcPar t) a b c d := by
  have := parity_lt a; have := parity_lt b; have := parity_lt c; have := parity_lt d
  --> this✝² : parity a < 2;  this✝¹ : parity b < 2;  this✝ : parity c < 2;  this : parity d < 2
  have h := (l.item L).2.1; unfold hpMaskOK at h; unfold InPar Par; generalize hx : parity a + 2 * parity b + 4 * parity c + 8 * parity d = x
  --> h : (if ∀ x < 16, hpPass (hpMask B t) (hpPar B) x = hpPass (itPar t) (hpSrcPar t) x then 1 else 0) = 1
  --> x : ℕ;  hx : parity a + 2 * parity b + 4 * parity c + 8 * parity d = x
  --> ⊢ hpMask B t / 2 ^ x % 2 = 1 ∧ (hpPar B = 2 ∨ (parity a + parity b + parity c + parity d) % 2 = hpPar B) ↔ itPar t / 2 ^ x % 2 = 1 ∧ (hpSrcPar t = 2 ∨ (parity a + parity b + parity c + parity d) % 2 = hpSrcPar t)
  have e : (x + x / 2 + x / 4 + x / 8) % 2 = (parity a + parity b + parity c + parity d) % 2 := by
    subst hx; /-> ⊢ (parity a + 2 * parity b + 4 * parity c + 8 * parity d + (parity a + 2 * parity b + 4 * parity c + 8 * parity d) / 2 + (parity a + 2 * parity b + 4 * parity c + 8 * parity d) / 4 + (parity a + 2 * parity b + 4 * parity c + 8 * parity d) / 8) % 2 = … -/ interval_cases parity a <;> interval_cases parity b <;> interval_cases parity c <;> interval_cases parity d <;> rfl
  simpa only [hpPass, twoTo, e, ite_eq_iff, zero_ne_one, and_false, or_false, eq_iff_iff, and_comm (b := _ ∨ _)] using congr($(Heap.ok h x (by omega)) = 1)

theorem items (hB : B < nBlk) : Items B (blkFirst (B + 1) - blkFirst B) (hpItems B) := by
  suffices ∀ n, blkFirst B + n ≤ blkFirst (B + 1) → ∃ m, hpCount (blkFirst B + n) = hpFirst B + m ∧ Items B n m by
    --> this : ∀ (n : ℕ), blkFirst B + n ≤ blkFirst (B + 1) → ∃ m, hpCount (blkFirst B + n) = hpFirst B + m ∧ Items B n m
    have k := Nat.add_sub_cancel' (L.jobs B hB).1; obtain ⟨m, e, h⟩ := this _ k.le; rw [k] at e; /-> k : blkFirst B + (blkFirst (B + 1) - blkFirst B) = blkFirst (B + 1);  m : ℕ;  e : hpCount (blkFirst (B + 1)) = hpFirst B + m;  h : Items B (blkFirst (B + 1) - blkFirst B) m -/ rwa [hpItems, hpFirst, e, Nat.add_sub_cancel_left]
  intro n h; induction n with
  --> h : blkFirst B + 0 ≤ blkFirst (B + 1)  ⊢ ∃ m, hpCount (blkFirst B + 0) = hpFirst B + m ∧ Items B 0 m
  | zero => exact ⟨0, by simp [hpFirst, Items]⟩
  | succ n ih =>
    --> n : ℕ
    --> ih : blkFirst B + n ≤ blkFirst (B + 1) → ∃ m, hpCount (blkFirst B + n) = hpFirst B + m ∧ Items B n m
    --> h : blkFirst B + (n + 1) ≤ blkFirst (B + 1)
    --> ⊢ ∃ m, hpCount (blkFirst B + (n + 1)) = hpFirst B + m ∧ Items B (n + 1) m
    obtain ⟨m, e, a, b⟩ := ih (by omega); rw [hpCount, ← add_assoc, if_neg (by simp), Nat.add_sub_cancel, e, add_assoc]; refine ⟨_, rfl, ?_⟩
    --> m : ℕ;  e : hpCount (blkFirst B + n) = hpFirst B + m
    --> a : ∀ z < m, Live B (item B z) ∧ hpCount (item B z) = hpFirst B + z
    --> b : ∀ {M : Type} [inst : AddCommMonoid M] (F : ℕ → M), (∑ i ∈ range n, if hpLive (blkFirst B + i) = 0 then 0 else F (blkFirst B + i)) = ∑ z ∈ range m, F (item B z)
    --> ⊢ Items B (n + 1) (m + hpLive (blkFirst B + n))
    obtain k | k : hpLive (blkFirst B + n) = 0 ∨ hpLive (blkFirst B + n) = 1 := by unfold hpLive; /-> ⊢ (if itKind (blkFirst B + n) = 2 ∨ itKind (blkFirst B + n) < 4 ∧ hpW (itA (blkFirst B + n)) ≠ 0 ∧ (itKind (blkFirst B + n) ≠ 1 ∨ hpW (itB (blkFirst B + n)) ≠ 0) then 1 else 0) = 0 ∨ (if itKind (blkFirst B + n) = 2 ∨ itKind (blkFirst B + n) < 4 ∧ hpW (itA (blkFirst B + n)) ≠ 0 ∧ (itKind (blkFirst B + n) ≠ 1 ∨ hpW (itB (blkFirst B + n)) ≠ 0) then 1 else 0) = 1 -/ split <;> simp
    · rw [k]; /-> ⊢ Items B (n + 1) (m + 0) -/ exact ⟨a, by simp [sum_range_succ, k, b]⟩
    have l : Live B (blkFirst B + n) := ⟨hB, mem_Ico.2 (by omega), by omega⟩; have i := (l.item L).2.2.2.1; rw [e] at i
    --> i : hpNth (hpFirst B + m) = blkFirst B + n
    rw [k]; /-> ⊢ Items B (n + 1) (m + 1) -/ exact ⟨Nat.forall_lt_succ_right.2 ⟨a, by simp [i, l, e]⟩, by simp [sum_range_succ, k, b, i]⟩
theorem err_le (hB : B < nBlk) : ∑ z ∈ range (hpItems B), hitErr B (item B z) e n a b c d ≤ hpErr B e n := by
  have C := (L.colours B hB).2; rw [hpErr, ← sum_fiberwise_of_maps_to fun z hz => mem_range.2 (C z (mem_range.1 hz)).1]; refine sum_le_sum fun k _ => ?_
  --> C : ∀ i < hpItems B, hpColour (hpFirst B + i) < hpColours B ∧ ∀ j < i, hpColour (hpFirst B + j) ≠ hpColour (hpFirst B + i) ∨ hpEmpty (hpNth (hpFirst B + j)) (hpNth (hpFirst B + i)) (hpApart (hpFirst B + j) (hpFirst B + i)) = 1
  --> k : ℕ;  x✝ : k ∈ range (hpColours B)
  --> ⊢ ∑ i ∈ range (hpItems B) with hpColour (hpFirst B + i) = k, hitErr B (item B i) e n a b c d ≤ hpWorst (hpItems B) B e n k
  simp only [hitErr, ← sum_filter]; obtain ⟨h0, h⟩ := le_worst B e n k (hpItems B)
  --> h0 : 0 ≤ hpWorst (hpItems B) B e n k
  --> h : ∀ z < hpItems B, hpColour (hpFirst B + z) = k → hpItemErr B (item B z) e n ≤ hpWorst (hpItems B) B e n k
  --> ⊢ ∑ a ∈ {i ∈ range (hpItems B) | hpColour (hpFirst B + i) = k} with InBox (itBox (item B a)) a b c d, hpItemErr B (item B a) e n ≤ hpWorst (hpItems B) B e n k
  refine (sum_le_card_nsmul _ _ _ fun z hz => ?_).trans ((nsmul_le_nsmul_left h0 (card_le_one.2 ?_)).trans (one_nsmul _).le)
  --> z : ℕ
  --> hz : z ∈ {a_1 ∈ {i ∈ range (hpItems B) | hpColour (hpFirst B + i) = k} | InBox (itBox (item B a_1)) a b c d}
  --> ⊢ hpItemErr B (item B z) e n ≤ hpWorst (hpItems B) B e n k
  · simp only [mem_filter, mem_range] at hz; /-> hz : (z < hpItems B ∧ hpColour (hpFirst B + z) = k) ∧ InBox (itBox (item B z)) a b c d -/ exact h z hz.1.1 hz.1.2
  --> ⊢ ∀ a_1 ∈ {a_2 ∈ … | InBox (itBox (item B a_2)) a b c d}, ∀ b_1 ∈ {a_3 ∈ {i ∈ range (hpItems B) | hpColour (hpFirst B + i) = k} | InBox (itBox (item B a_3)) a b c d}, a_1 = b_1
  simp only [mem_filter, mem_range]; intro i x j y; wlog l : j < i generalizing i j; exact (not_lt.1 l).eq_or_lt.elim id fun l => (this j y i x l).symm
  --> i : ℕ;  x : (i < hpItems B ∧ hpColour (hpFirst B + i) = k) ∧ InBox (itBox (item B i)) a b c d;  j : ℕ
  --> y : (j < hpItems B ∧ hpColour (hpFirst B + j) = k) ∧ InBox (itBox (item B j)) a b c d;  l : j < i
  --> ⊢ i = j
  obtain ⟨g, e⟩ := ok ((hpEmpty.eq_1 ..).symm.trans (((C i x.1.1).2 j l).neg_resolve_left (y.1.2.trans x.1.2.symm)))
  --> h0 : 0 ≤ hpWorst (hpItems B) B e✝ n k
  --> h : ∀ z < hpItems B, hpColour (hpFirst B + z) = k → hpItemErr B (item B z) e✝ n ≤ hpWorst (hpItems B) B e✝ n k
  --> g : hpApart (hpFirst B + j) (hpFirst B + i) < 4
  --> e : spanHi (meet (itBox (hpNth (hpFirst B + j)) (hpApart (hpFirst B + j) (hpFirst B + i))) (itBox (hpNth (hpFirst B + i)) (hpApart (hpFirst B + j) (hpFirst B + i)))) ≤ spanLo (meet (itBox (hpNth (hpFirst B + j)) (hpApart (hpFirst B + j) (hpFirst B + i))) (itBox (hpNth (hpFirst B + i)) (hpApart (hpFirst B + j) (hpFirst B + i))))
  have := inSpan_meet.2 ⟨in_pick y.2 g, in_pick x.2 g⟩; /-> this : InSpan (meet (itBox (item B j) (hpApart (hpFirst B + j) (hpFirst B + i))) (itBox (item B i) (hpApart (hpFirst B + j) (hpFirst B + i)))) (pick4 (hpApart (hpFirst B + j) (hpFirst B + i)) a b c d) -/ exact ((e.trans this.1).not_gt this.2).elim

theorem Live.par (l : Live B t) (A : Adm a b c d J) (h : raw red t a b c d J ≠ 0) : Par (hpSrcPar t) a b c d := by
  unfold hpSrcPar raw at *; split; /-> h : (if itKind t = 1 then mulRed (red (itA t)) (red (itB t)) else if itKind t = 2 then fun a b c d J => if InBox (leafSupp (itB t)) a b c d then leafRed (itB t) a b c d J else 0 else scal t • permRed (itPerm t) (red (itA t))) a b c d J ≠ 0;  h✝ : itKind t = 2  ⊢ Par 2 a b c d -/ exact .inl rfl
  --> h : (if itKind t = 1 then mulRed (red (itA t)) (red (itB t)) else if itKind t = 2 then fun a b c d J => if InBox (leafSupp (itB t)) a b c d then leafRed (itB t) a b c d J else 0 else scal t • permRed (itPerm t) (red (itA t))) a b c d J ≠ 0
  --> h✝ : ¬itKind t = 2
  --> ⊢ Par (if itKind t ≠ 1 then hpPar (itA t) else if hpPar (itA t) = 2 ∨ hpPar (itB t) = 2 then 2 else (hpPar (itA t) + hpPar (itB t)) % 2) a b c d
  rename_i k2; by_cases k : itKind t = 1 <;> simp only [k, k2, ne_eq, not_true, not_false_iff, reduceIte] at h ⊢
  --> k2 : ¬itKind t = 2;  k : itKind t = 1;  h : ¬mulRed (red (itA t)) (red (itB t)) a b c d J = 0
  --> ⊢ Par (if hpPar (itA t) = 2 ∨ hpPar (itB t) = 2 then 2 else (hpPar (itA t) + hpPar (itB t)) % 2) a b c d
  · obtain ⟨e, -, h⟩ := exists_ne_zero_of_sum_ne_zero h; obtain ⟨f, -, h⟩ := exists_ne_zero_of_sum_ne_zero h; obtain ⟨T, h⟩ := ite_ne_right_iff.1 h
    --> e : ℕ
    --> h✝¹ : (∑ f ∈ range nAll, if Tri (spin e) (spin f) J then red (itA t) a b e f J * red (itB t) c d e f J else 0) ≠ 0
    --> f : ℕ
    --> h✝ : (if Tri (spin e) (spin f) J then red (itA t) a b e f J * red (itB t) c d e f J else 0) ≠ 0
    --> T : Tri (spin e) (spin f) J;  h : red (itA t) a b e f J * red (itB t) c d e f J ≠ 0
    have x := (red_ne L (left_ne_zero_of_mul h)).2; have y := (red_ne L (right_ne_zero_of_mul h)).2
    --> x : Par (hpPar (itA t)) a b e f;  y : Par (hpPar (itB t)) c d e f
    clear * - x y; unfold Par at *; /-> x : hpPar (itA t) = 2 ∨ (parity a + parity b + parity e + parity f) % 2 = hpPar (itA t);  y : hpPar (itB t) = 2 ∨ (parity c + parity d + parity e + parity f) % 2 = hpPar (itB t)  ⊢ … = 2 ∨ (parity a + parity b + parity c + parity d) % 2 = if hpPar (itA t) = 2 ∨ hpPar (itB t) = 2 then 2 else (hpPar (itA t) + hpPar (itB t)) % 2 -/ split <;> omega
  --> k2 : ¬itKind t = 2;  k : ¬itKind t = 1
  --> h : ¬(scal t • permRed (itPerm t) (red (itA t))) a b c d J = 0  ⊢ Par (hpPar (itA t)) a b c d
  · obtain ⟨K, -, h⟩ := exists_ne_zero_of_sum_ne_zero (right_ne_zero_of_mul h); obtain ⟨T, h⟩ := ite_ne_right_iff.1 h
    --> K : ℕ
    --> h✝ : (if moved Adm (itPerm t) a b c d K then recoup (itPerm t) (spin a) (spin b) (spin c) (spin d) J K * moved (red (itA t)) (itPerm t) a b c d K else 0) ≠ 0
    --> T : moved Adm (itPerm t) a b c d K
    --> h : recoup (itPerm t) (spin a) (spin b) (spin c) (spin d) J K * moved (red (itA t)) (itPerm t) a b c d K ≠ 0
    exact (par_moved (l.moveOK L ⟨k, k2⟩).2.1).1 (red_ne L (right_ne_zero_of_mul h)).2

theorem Live.inside (l : Live B t) (A : Adm a b c d J) (h : itemRed red t a b c d J ≠ 0) : InBox (itBox t) a b c d ∧ InPar (hpMask B t) a b c d ∧ Par (hpPar B) a b c d :=
  have ⟨k, h⟩ := ite_ne_right_iff.1 (right_ne_zero_of_mul h)
  ⟨k.1, (l.mask L ..).2 ⟨k.2, l.par L A h⟩⟩

theorem Live.hit (l : Live B t) (E : Ent B a b c d J) : Hit (65536 * a + b) (65536 * c + d) (ptr t) ↔ InBox (itBox t) a b c d ∧ InPar (hpMask B t) a b c d := by
  have I := l.ok L; have e s : hp_lo0 4 s = hp_lo2 0 s ∧ hp_hi0 4 s = hp_hi2 0 s ∧ hp_lo1 4 s = hp_lo3 0 s ∧ hp_hi1 4 s = hp_hi3 0 s := by
    --> I : ItemRec (ptr t) B t
    simp [hp_lo0, hp_lo1, hp_lo2, hp_lo3, hp_hi0, hp_hi1, hp_hi2, hp_hi3]
  --> I : ItemRec (ptr t) B t
  have p := par_lt a b c d; have m : hpMask B t < 65536 := by rw [← I.mask, hp_mask]; /-> p : parity a + 2 * parity b + 4 * parity c + 8 * parity d < 16  ⊢ hpT (8 + 0 + ptr t) % 65536 < 65536 -/ omega
  --> p : parity a + 2 * parity b + 4 * parity c + 8 * parity d < 16
  simp only [Hit, unpack_pair _ E.box.2.1, unpack_pair _ E.box.2.2.2, hpOdd, (E.pairs L).1.ids, (E.pairs L).2.ids, Nat.mod_eq_of_lt p, I.mask]
  --> ⊢ hpWithin (ptr t) 0 a b ≠ 0 ∧ hpWithin (ptr t) 4 c d ≠ 0 ∧ hp_pass0 0 (16 * hpMask B t + (parity a + 2 * parity b + 4 * parity c + 8 * parity d)) ≠ 0 ↔ …
  rw [L.masks _ (by omega), mul_comm, (divMod _ p).1, (divMod _ p).2]
  --> ⊢ hpWithin (ptr t) 0 a b ≠ 0 ∧ hpWithin (ptr t) 4 c d ≠ 0 ∧ hpMask B t / twoTo … % 2 ≠ 0 ↔ …
  simp [hpWithin, e, I.lo0, I.lo1, I.lo2, I.lo3, I.hi0, I.hi1, I.hi2, I.hi3, InBox, InSpan, InPar, twoTo]; constructor <;> simp +contextual

theorem step (hB : B < nBlk) (W : hpW B ≠ 0) (hk : k < hpC B) {y} (e : hpFinish (hpPlanePtr B + 11 * k) n = w) (l : w ≤ MAX) (N : Near (hpUnit (hpU B k)) n y (hpErr B (hpU B k) (hpCut B k)) (hpRest B k)) :
    |y| ≤ hpRest B k ∧ |y - dig w * hpUnit (hpV B k)| ≤ hpRest B (k + 1) := by
  replace ⟨l, _, _, x, d, e, r⟩ := finish_ok (planeRec L hB W hk) e l; obtain ⟨⟨v, a, b⟩, h⟩ := N l; use h
  --> l : n ≤ 18446744073709551615;  left✝¹ : Good w;  left✝ : |dig w| ≤ ↑(hpLim B k);  x : ℤ
  --> d : |x| ≤ ↑(hpCap B k);  e : ↑n = ↑x
  --> r : |x * 2 ^ hpHint B 5 - 256 * dig w| ≤ ↑(hpTol B k) * 2 ^ hpHint B 5;  h : |y| ≤ hpRest B k;  v : ℤ
  --> a : ↑n = ↑v;  b : |↑v * hpUnit (hpU B k) - y| ≤ hpErr B (hpU B k) (hpCut B k)
  --> ⊢ |y - ↑(dig w) * hpUnit (hpV B k)| ≤ hpRest B (k + 1)
  have R := ok ((hpRoom.eq_1 ..).symm.trans ((rndOK L hB W).1 k hk)); iterate 2 rw [ite_eq_right_iff.2 fun e => by rw [e]] at R
  --> R : hpRest B k + hpRest B (k + 1) + ↑(hpCap B k) * hpUnit (hpU B k) < 9223372036854775808 * hpUnit (hpU B k)
  have V : hpUnit (hpV B k + hpHint B 5) = hpUnit (hpU B k + 8) := by rw [hpU, Nat.sub_add_cancel (le_add_right (stepOK L hB W hk).1)]
  rw [hpRest.eq_1 B (k + 1), if_neg (by simp), Nat.add_sub_cancel] at R ⊢; obtain ⟨n, e⟩ := (ZMod.intCast_eq_intCast_iff_dvd_sub ..).1 (a.symm.trans e)
  --> N : Near (hpUnit (hpU B k)) n✝ y (hpErr B (hpU B k) (hpCut B k)) (hpRest B k)
  --> l : n✝ ≤ 18446744073709551615;  e✝ : ↑n✝ = ↑x;  a : ↑n✝ = ↑v
  --> R : hpRest B k + (hpErr B (hpU B k) (hpCut B k) + ↑(hpTol B k) * hpUnit (hpU B k)) + ↑(hpCap B k) * hpUnit (hpU B k) < …
  --> n : ℤ;  e : x - v = ↑9223372036854775808 * n
  --> ⊢ |y - ↑(dig w) * hpUnit (hpV B k)| ≤ hpErr B (hpU B k) (hpCut B k) + ↑(hpTol B k) * hpUnit (hpU B k)
  have U := unit_pos (hpU B k); rw [unit_add, unit_add] at V; generalize hpUnit (hpU B k) = u at R b U V ⊢; clear * - U V R b h d r e; rify at d r e R; replace e := congr($e * u)
  --> u : ℝ
  --> R : hpRest B k + (hpErr B (hpU B k) (hpCut B k) + ↑(hpTol B k) * u) + ↑(hpCap B k) * u < 9223372036854775808 * u
  --> b : |↑v * u - y| ≤ hpErr B (hpU B k) (hpCut B k);  U : 0 < u
  --> V : 2 ^ hpHint B 5 * hpUnit (hpV B k) = 2 ^ 8 * u;  d : |↑x| ≤ ↑(hpCap B k)
  --> r : |↑x * 2 ^ hpHint B 5 - 256 * ↑(dig w)| ≤ ↑(hpTol B k) * 2 ^ hpHint B 5
  --> e : (↑x - ↑v) * u = 9223372036854775808 * ↑n * u
  --> ⊢ |y - ↑(dig w) * hpUnit (hpV B k)| ≤ hpErr B (hpU B k) (hpCut B k) + ↑(hpTol B k) * u
  have M {x m : ℝ} (h : |x| ≤ m) : |x * u| ≤ m * u := by grw [abs_mul, h, abs_of_pos U]
  have hr : |x * u - dig w * hpUnit (hpV B k)| ≤ hpTol B k * u := by
    have := abs_le.1 (M r); have := congr(dig w * $V); rw [abs_le]; /-> this✝ : -(↑(hpTol B k) * 2 ^ hpHint B 5 * u) ≤ (↑x * 2 ^ hpHint B 5 - 256 * ↑(dig w)) * u ∧ (↑x * 2 ^ hpHint B 5 - 256 * ↑(dig w)) * u ≤ ↑(hpTol B k) * 2 ^ hpHint B 5 * u;  this : ↑(dig w) * (2 ^ hpHint B 5 * hpUnit (hpV B k)) = ↑(dig w) * (2 ^ 8 * u)  ⊢ -(↑(hpTol B k) * u) ≤ … ∧ ↑x * u - ↑(dig w) * hpUnit (hpV B k) ≤ ↑(hpTol B k) * u -/ constructor <;> refine le_of_mul_le_mul_right ?_ (pow_pos two_pos (hpHint B 5)) <;> linarith
  replace d := M d; rw [abs_le] at *
  --> h : -hpRest B k ≤ y ∧ y ≤ hpRest B k
  --> b : -hpErr B (hpU B k) (hpCut B k) ≤ ↑v * u - y ∧ ↑v * u - y ≤ hpErr B (hpU B k) (hpCut B k)
  --> r : -(↑(hpTol B k) * 2 ^ hpHint B 5) ≤ … ∧ ↑x * 2 ^ hpHint B 5 - 256 * ↑(dig w) ≤ ↑(hpTol B k) * 2 ^ hpHint B 5
  --> hr : -(↑(hpTol B k) * u) ≤ … ∧ ↑x * u - ↑(dig w) * hpUnit (hpV B k) ≤ ↑(hpTol B k) * u
  --> d : -(↑(hpCap B k) * u) ≤ ↑x * u ∧ ↑x * u ≤ ↑(hpCap B k) * u
  --> ⊢ -(hpErr B (hpU B k) (hpCut B k) + ↑(hpTol B k) * u) ≤ y - ↑(dig w) * hpUnit (hpV B k) ∧ y - ↑(dig w) * hpUnit (hpV B k) ≤ …
  obtain rfl : n = 0 := by rw [← Int.abs_lt_one_iff, abs_lt]; rify; /-> ⊢ -1 < ↑n ∧ ↑n < 1 -/ constructor <;> refine lt_of_mul_lt_mul_right ?_ U.le <;> linarith
  push_cast at e; /-> e : (↑x - ↑v) * u = 9223372036854775808 * 0 * u -/ constructor <;> linarith

theorem carry_apx (hB : B < nBlk) (W : hpW B ≠ 0) (hk : k < hpC B) {w : ℕ → ℕ} (D : ∀ i < k, Digit B i (w i)) (e : ∀ i, k = i + 1 → n = w i) :
    Apx (hpUnit (hpU B k)) (if k = 0 then 0 else hpCarry (hpPlanePtr B + 11 * k) n : ℕ) (∑ i ∈ range k, -(dig (w i) * hpUnit (hpV B i))) 0 := by
  rcases k with _ | k; /-> hk : 0 < hpC B;  D : ∀ i < 0, Digit B i (w i);  e : ∀ (i : ℕ), 0 = i + 1 → n = w i  ⊢ Apx (hpUnit (hpU B 0)) (↑(if 0 = 0 then 0 else hpCarry (hpPlanePtr B + 11 * 0) n)) (∑ i ∈ range 0, -(↑(dig (w i)) * hpUnit (hpV B i))) 0 -/ exact ⟨0, by simp⟩
  --> hk : k + 1 < hpC B;  D : ∀ i < k + 1, Digit B i (w i);  e : ∀ (i : ℕ), k + 1 = i + 1 → n = w i
  --> ⊢ Apx (hpUnit (hpU B (k + 1))) (↑(if k + 1 = 0 then 0 else hpCarry (hpPlanePtr B + 11 * (k + 1)) n)) (∑ i ∈ range (k + 1), -(↑(dig (w i)) * hpUnit (hpV B i))) 0
  obtain ⟨-, a, -, b⟩ := stepOK L hB W hk; have Q := (planeRec L hB W hk).prev; rw [Nat.add_sub_cancel] at a b Q; generalize hpU B (k + 1) = u at *
  --> u : ℕ;  a : k + 1 ≤ hpX B ∨ 36 + u ≤ hpV B k;  b : ∀ i < k, i < hpX B ∨ 63 + u ≤ hpV B i
  --> Q : hp_prev 0 (hpPlanePtr B + 11 * (k + 1)) = if k + 1 ≤ hpX B then 0 else 268435456 - twoTo (min 28 (hpV B k - u - 35))
  --> ⊢ Apx (hpUnit u) … … 0
  have Z i hi (h : i < hpX B) : Apx (hpUnit u) 0 (-(dig (w i) * hpUnit (hpV B i))) 0 := (D i hi).elim fun _ d => .zero (by simp [hpLim, h] at d; /-> i : ℕ;  hi : i < k + 1;  h : i < hpX B;  x✝ : Good (w i);  d : dig (w i) = 0  ⊢ |(-(↑(dig (w i)) * hpUnit (hpV B i)))| ≤ 0 -/ simp [d])
  have K {i X} (h : u ≤ hpV B i) (e : X = (-dig (w i) * 2 ^ (hpV B i - u) : Z63)) : Apx (hpUnit u) X (-(dig (w i) * hpUnit (hpV B i))) 0 :=
    ⟨-dig (w i) * 2 ^ (hpV B i - u), by simp [e, mul_assoc, ← unit_add, h]⟩
  rw [if_neg k.add_one_ne_zero, e k rfl, sum_range_succ, ← zero_add (Nat.cast _)]; refine ((sum_const_zero (M := Z63) ▸ Apx.sum (ε := 0) fun i hi => ?_).add (ε' := 0) ?_).mono rfl (by simp)
  --> i : ℕ;  hi : i < k  ⊢ Apx (hpUnit u) 0 (-(↑(dig (w i)) * hpUnit (hpV B i))) (0 i)
  · obtain h | h := b i hi; exact Z i hi.step h; /-> h : 63 + u ≤ hpV B i -/ exact K (by omega) (by rw [pow_cast (by omega), mul_zero])
  --> ⊢ Apx (hpUnit u) (↑(hpCarry (hpPlanePtr B + 11 * (k + 1)) (w k))) (-(↑(dig (w k)) * hpUnit (hpV B k))) 0
  split at Q; simpa [hpCarry, Q] using Z k (by simp) ‹_›; /-> h✝ : ¬k + 1 ≤ hpX B;  Q : hp_prev 0 (hpPlanePtr B + 11 * (k + 1)) = 268435456 - twoTo (min 28 (hpV B k - u - 35)) -/ exact K (by omega) (carry_eq (by omega) (by rw [Q, twoTo]))

include H
theorem Ctx.itemOK (C : Ctx rd f B e t) (h : InBox (itBox t) a b c d) (A : Adm a b c d J) (P : Par (hpSrcPar t) a b c d) :
    Near (hpUnit (hpU B e)) (hpItem rd (ptr t) f (65536 * a + b) (65536 * c + d) J) ((-1) ^ itNeg t * raw red t a b c d J) (hpItemErr B t (hpU B e) (hpCut B e)) (hpItemErr B t 0 65536) := by
  have I := C.1.ok L; have s p [Decidable p] e x : (if p then 0 else hpSign e x) = hpSign e (if p then 0 else x) := by split <;> simp [hpSign]
  --> I : ItemRec (ptr t) B t
  simp only [hpItem, I.flip, I.kind, I.bulk, I.spins, C.3.cut, s, add_zero, err_eq]; refine .sign ?_ _
  have K {n x y} (S : Spec B e t n x y) : Near (hpUnit (hpU B e)) (if hpBulk t ≤ hpCut B e then 0 else x) y (n * termErr B t (hpU B e) (hpCut B e)) (n * termErr B t 0 65536) := by
    split_ifs with g <;> refine fun l => ⟨?_, S.1⟩; swap; /-> g : ¬hpBulk t ≤ hpCut B e;  l : x ≤ 18446744073709551615  ⊢ Apx (hpUnit (hpU B e)) (↑x) y (↑n * termErr B t (hpU B e) (hpCut B e)) -/ exact S.2 (not_le.1 g) l
    --> g : hpBulk t ≤ hpCut B e;  l : 0 ≤ 18446744073709551615
    --> ⊢ Apx (hpUnit (hpU B e)) (↑0) y (↑n * termErr B t (hpU B e) (hpCut B e))
    rw [Nat.cast_zero]; refine .zero (S.1.trans_eq ?_); simp only [termErr, C.1.drop L]; /-> ⊢ ↑n * ∑ x ∈ range (hpWA t), ∑ x_1 ∈ range (hpWB t), hpBound B t x x_1 = ↑n * ∑ i ∈ range (hpWA t), ∑ j ∈ range (hpWB t), hpTermErr B t (hpU B e) (hpCut B e) i j -/ simp only [hpTermErr, hpNeed, Nat.sub_eq_zero_of_le (le_add_right g), if_true]
  by_cases k : itKind t = 1; /-> k : itKind t = 1  ⊢ (long) -/ simpa [k] using K (C.prod L H k h A)
  --> k : ¬itKind t = 1  ⊢ (long)
  by_cases j : itKind t = 2; rw [if_neg (by have := C.4.2.2; simp [hpBulk, j]; omega)]; /-> j : itKind t = 2  ⊢ (long) -/ simpa [j, hpBoth] using C.load L h j
  --> j : ¬itKind t = 2  ⊢ (long)
  have m : itKind t % 3 = 0 := by have := live_iff.1 C.1.2.2; /-> this : itKind t = 2 ∨ itKind t < 4 ∧ hpW (itA t) ≠ 0 ∧ (itKind t ≠ 1 ∨ hpW (itB t) ≠ 0) -/ omega
  simpa [k, m, hpBoth] using K (C.move L H ⟨k, j⟩ h A P)

theorem Supp.value (S : Supp B a b c d J) (hk : k < hpC B) (M : Reads B rd) (R : PlaneRec f B k) :
    Near (hpUnit (hpU B k)) (entry rd (hp_items 0 f) (hp_count 0 f) f (65536 * a + b) (65536 * c + d) J) (target red B a b c d J) (hpErr B (hpU B k) (hpCut B k)) (hpErr B 0 65536) := by
  have ⟨hB, W, h, A⟩ := S.1; have l := (items L hB).1; have n0 : 0 < hpItems B := by simp only [(L.blocks B hB).resolve_left W]
  --> hB : B < nBlk;  W : hpW B ≠ 0;  h : InBox (blkBox B) a b c d;  A : Adm a b c d J
  --> l : ∀ z < hpItems B, Live B (item B z) ∧ hpCount (item B z) = hpFirst B + z
  obtain ⟨n, s⟩ : max 1 (hp_count 0 f) = hpItems B ∧ ∀ z < hpItems B, hp_count 0 f = 0 → InBox (itBox (item B z)) a b c d ∧ InPar (hpMask B (item B z)) a b c d := by
    rw [R.count]; split_ifs with s; /-> s : hpSimple B = 0  ⊢ max 1 (hpItems B) = hpItems B ∧ ∀ z < hpItems B, hpItems B = 0 → … -/ exact ⟨by omega, by simp [n0.ne']⟩
    --> s : ¬hpSimple B = 0  ⊢ max 1 0 = hpItems B ∧ ∀ z < hpItems B, 0 = 0 → …
    simp [hpSimple, hpEasy, hpFull] at s; obtain ⟨n, m, x3, x2, x1, x0⟩ := s; simp [n, item, m]
    --> n : hpItems B = 1;  m : hpMask B (hpNth (hpFirst B)) = 65535
    --> x3 : meet (blkBox B 3) (itBox (hpNth (hpFirst B)) 3) = blkBox B 3
    --> x2 : meet (blkBox B 2) (itBox (hpNth (hpFirst B)) 2) = blkBox B 2
    --> x1 : meet (blkBox B 1) (itBox (hpNth (hpFirst B)) 1) = blkBox B 1
    --> x0 : meet (blkBox B 0) (itBox (hpNth (hpFirst B)) 0) = blkBox B 0
    --> ⊢ InBox (itBox (hpNth (hpFirst B))) a b c d ∧ InPar 65535 a b c d
    exact ⟨⟨inSpan_of x0 h.1, inSpan_of x1 h.2.1, inSpan_of x2 h.2.2.1, inSpan_of x3 h.2.2.2⟩, (by decide : ∀ x < 16, 65535 / 2 ^ x % 2 = 1) _ (par_lt ..)⟩
  have K {F : ℕ → ℕ} {x} (T : Tot x (∑ z ∈ range (hpItems B), tag (F z))) (N : ∀ z < hpItems B, letI t := item B z
      Near (hpUnit (hpU B k)) (F z) (itemRed red t a b c d J) (hitErr B t (hpU B k) (hpCut B k) a b c d) (hitErr B t 0 65536 a b c d)) :
      Near (hpUnit (hpU B k)) x (target red B a b c d J) (hpErr B (hpU B k) (hpCut B k)) (hpErr B 0 65536) := fun l => by
    --> F : ℕ → ℕ;  x : ℕ;  T : Tot x (∑ z ∈ range (hpItems B), tag (F z))
    --> N : ∀ z < hpItems B, Near (hpUnit (hpU B k)) (F z) (itemRed red (item B z) a b c d J) (hitErr B (item B z) (hpU B k) (hpCut B k) a b c d) (hitErr B (item B z) 0 65536 a b c d)
    --> l : x ≤ 18446744073709551615
    --> ⊢ Apx (hpUnit (hpU B k)) (↑x) (target red B a b c d J) (hpErr B (hpU B k) (hpCut B k)) ∧ |target red B a b c d J| ≤ hpErr B 0 65536
    have N z hz := N z hz ((T.get l).1 z hz); simp only [target, Finset.sum_apply, ← (T.get l).2]
    --> N : ∀ z < hpItems B, Apx (hpUnit (hpU B k)) (↑(F z)) (itemRed red (item B z) a b c d J) … ∧ |itemRed red (item B z) a b c d J| ≤ hitErr B (item B z) 0 65536 a b c d
    --> ⊢ Apx (hpUnit (hpU B k)) (∑ k ∈ range (hpItems B), ↑(F k)) (∑ c_1 ∈ range (hpItems B), itemRed red (item B c_1) a b c d J) (hpErr B (hpU B k) (hpCut B k)) ∧ |∑ c_1 ∈ range (hpItems B), itemRed red (item B c_1) a b c d J| ≤ hpErr B 0 65536
    exact ⟨(Apx.sum fun z hz => (N z hz).1).mono rfl (err_le L hB), (abs_sum_le fun z hz => (N z hz).2).trans (err_le L hB)⟩
  refine K (n ▸ entry_tot) fun z hz => ?_; obtain ⟨l, e⟩ := l z hz
  --> z : ℕ;  hz : z < hpItems B;  l : Live B (item B z);  e : hpCount (item B z) = hpFirst B + z
  --> ⊢ Near (hpUnit (hpU B k)) (if hp_count 0 f = 0 ∨ Hit (65536 * a + b) (65536 * c + d) (hp_items 0 f + 45 * (z + 1)) then hpItem rd (hp_items 0 f + 45 * (z + 1)) f (65536 * a + b) (65536 * c + d) J else 0) (itemRed red (item B z) a b c d J) (hitErr B (item B z) (hpU B k) (hpCut B k) a b c d) (hitErr B (item B z) 0 65536 a b c d)
  have p : hp_items 0 f + 45 * (z + 1) = ptr (item B z) := by simp only [R.items, ptr, hpItemPtr, e, hpAtItem, hpAtPanel, hpAtPlane, hpAtList]; clear * - z; /-> ⊢ 36000 * (93 + hpZMax) + 24 * 16 * hpL * hpS ^ 4 + 11 * hpPlanes nBlk + 12 * (hpPans nBlk + 1) + 45 * hpFirst B - 45 + 45 * (z + 1) = 36000 * (93 + hpZMax) + 24 * 16 * hpL * hpS ^ 4 + 11 * hpPlanes nBlk + 12 * (hpPans nBlk + 1) + 45 * (hpFirst B + z) -/ omega
  simp only [p, l.hit L S.1, or_iff_right_of_imp (s z hz)]; split_ifs with g <;> unfold hitErr
  --> g : InBox (itBox (item B z)) a b c d ∧ InPar (hpMask B (item B z)) a b c d
  --> ⊢ Near (hpUnit (hpU B k)) (hpItem rd (ptr (item B z)) f (65536 * a + b) (65536 * c + d) J) (itemRed red (item B z) a b c d J) (if InBox (itBox (item B z)) a b c d then hpItemErr B (item B z) (hpU B k) (hpCut B k) else 0) (if InBox (itBox (item B z)) a b c d then hpItemErr B (item B z) 0 65536 else 0)
  · have q := (l.mask L ..).1 ⟨g.2, S.2⟩; rw [itemRed, if_pos ⟨g.1, q.1⟩, if_pos g.1, if_pos g.1]; /-> q : InPar (itPar (item B z)) a b c d ∧ Par (hpSrcPar (item B z)) a b c d  ⊢ Near (hpUnit (hpU B k)) … ((-1) ^ itNeg (item B z) * raw red (item B z) a b c d J) (hpItemErr B (item B z) (hpU B k) (hpCut B k)) (hpItemErr B (item B z) 0 65536) -/ exact Ctx.itemOK L H ⟨l, M, R, (stepOK L hB W hk).2.2.1⟩ g.1 A q.2
  --> g : ¬(InBox (itBox (item B z)) a b c d ∧ InPar (hpMask B (item B z)) a b c d)
  --> ⊢ Near (hpUnit (hpU B k)) 0 (itemRed red (item B z) a b c d J) (if InBox (itBox (item B z)) a b c d then hpItemErr B (item B z) (hpU B k) (hpCut B k) else 0) (if InBox (itBox (item B z)) a b c d then hpItemErr B (item B z) 0 65536 else 0)
  · rw [not_not.1 fun n => g ((l.inside L A n).imp_right (·.1))]; /-> ⊢ Near (hpUnit (hpU B k)) 0 0 … … -/ refine fun _ => ⟨⟨0, ?_⟩, ?_⟩ <;> split <;> simp [err_eq, err_nonneg]

theorem Supp.close (S : Supp B a b c d J) : |target red B a b c d J| ≤ hpRest B 0 ∧ |target red B a b c d J - red B a b c d J| ≤ hpRest B (hpC B) := by
  have ⟨hB, W, _, A⟩ := S.1; have R := S.1.toRow L; have F := R.ok L; have P := S.1.pairs L; have s := spaces L hB R.chan
  --> hB : B < nBlk;  W : hpW B ≠ 0;  box✝ : InBox (blkBox B) a b c d;  A : Adm a b c d J
  --> R : Row B J (cls (hpRows B) a b) (cls (hpCols B) c d) (enc (hpRows B) J a b)
  --> F : PanelRec (pan B J (cls (hpRows B) a b) (cls (hpCols B) c d)) B J (cls (hpRows B) a b) (cls (hpCols B) c d)
  --> P : Pair (hpRows B) a b ∧ Pair (hpCols B) c d
  --> s : hpRows B < hpSpaces ∧ J < hpTop (hpRows B) ∧ hpCols B < hpSpaces ∧ J < hpTop (hpCols B)
  let D k := dig (atEnt (cell B k) B a b c d J) * hpUnit (hpV B k)
  have K k (hk : k < hpC B) : letI y := target red B a b c d J - ∑ i ∈ range k, D i; |y| ≤ hpRest B k ∧ |y - D k| ≤ hpRest B (k + 1) := by
    induction k using Nat.strong_induction_on with | _ k ih => ?_
    --> ih : ∀ m < k, m < hpC B → |target red B a b c d J - ∑ i ∈ range m, D i| ≤ hpRest B m ∧ |target red B a b c d J - ∑ i ∈ range m, D i - D m| ≤ hpRest B (m + 1)
    obtain ⟨l, rd, z, e, M, p⟩ := R.entry L H hk ((S.1.col L).2 S.2)
    --> l : cell B k J (cls (hpRows B) a b) (cls (hpCols B) c d) (enc (hpRows B) J a b) (enc (hpCols B) J c d) ≤ 18446744073709551615
    --> rd : ℕ → ℕ;  z : ℕ
    --> e : word rd z (pan B J (cls (hpRows B) a b) (cls (hpCols B) c d)) (enc (hpRows B) J a b) k (enc (hpCols B) J c d) = cell B k J (cls (hpRows B) a b) (cls (hpCols B) c d) (enc (hpRows B) J a b) (enc (hpCols B) J c d)
    --> M : Reads B rd
    --> p : ∀ (i : ℕ), k = i + 1 → rd (z - hp_width 0 (pan B J (cls (hpRows B) a b) (cls (hpCols B) c d))) = cell B i J (cls (hpRows B) a b) (cls (hpCols B) c d) (enc (hpRows B) J a b) (enc (hpCols B) J c d)
    simp only [word, F.plane, F.rows, F.cols, F.chan, P.1.enc s.2.1 A.1, P.2.enc s.2.2.2 A.2] at e
    --> e : hpFinish (hpPlanePtr B + 11 * k) (hpPlus (entry rd (hp_items 0 (hpPlanePtr B + 11 * k)) (hp_count 0 (hpPlanePtr B + 11 * k)) (hpPlanePtr B + 11 * k) (65536 * a + b) (65536 * c + d) J) (if k = 0 then 0 else hpCarry (hpPlanePtr B + 11 * k) (rd (z - hp_width 0 …)))) = …
    refine step L hB W hk e l fun l => ?_; obtain ⟨x, y⟩ := S.value L H hk M (planeRec L hB W hk) (plus_le l).1; rw [plus_cast]
    --> l : hpPlus (entry rd (hp_items 0 (hpPlanePtr B + 11 * k)) (hp_count 0 (hpPlanePtr B + 11 * k)) (hpPlanePtr B + 11 * k) (65536 * a + b) (65536 * c + d) J) (if k = 0 then 0 else hpCarry (hpPlanePtr B + 11 * k) (rd (z - hp_width 0 (pan B J (cls (hpRows B) a b) (cls (hpCols B) c d))))) ≤ 18446744073709551615
    --> x : Apx (hpUnit (hpU B k)) (↑(entry rd (hp_items 0 (hpPlanePtr B + 11 * k)) (hp_count 0 (hpPlanePtr B + 11 * k)) (hpPlanePtr B + 11 * k) (65536 * a + b) (65536 * c + d) J)) (target red B a b c d J) (hpErr B (hpU B k) (hpCut B k))
    --> y : |target red B a b c d J| ≤ hpErr B 0 65536
    --> ⊢ Apx (hpUnit (hpU B k)) (↑(entry rd (hp_items 0 (hpPlanePtr B + 11 * k)) (hp_count 0 (hpPlanePtr B + 11 * k)) (hpPlanePtr B + 11 * k) (65536 * a + b) (65536 * c + d) J) + ↑(if k = 0 then 0 else hpCarry (hpPlanePtr B + 11 * k) (rd (z - hp_width 0 (pan B J (cls (hpRows B) a b) (cls (hpCols B) c d)))))) (target red B a b c d J - ∑ i ∈ range k, D i) (hpErr B (hpU B k) (hpCut B k)) ∧ …
    refine ⟨(x.add (carry_apx L hB W hk (fun i hi => R.digit L H (hi.trans hk) _) p)).mono (by rw [sum_neg_distrib, ← sub_eq_add_neg]) (by simp), ?_⟩
    --> ⊢ |target red B a b c d J - ∑ i ∈ range k, D i| ≤ hpRest B k
    rcases k with _ | k; simpa [hpRest] using y
    --> ih : ∀ m < k + 1, …;  hk : k + 1 < hpC B
    --> l✝ : cell B (k + 1) J (cls (hpRows B) a b) (cls (hpCols B) c d) (enc (hpRows B) J a b) (enc (hpCols B) J c d) ≤ 18446744073709551615
    --> p : ∀ (i : ℕ), k + 1 = i + 1 → …
    --> e : hpFinish (hpPlanePtr B + 11 * (k + 1)) (hpPlus (entry rd (hp_items 0 (hpPlanePtr B + 11 * (k + 1))) (hp_count 0 (hpPlanePtr B + 11 * (k + 1))) (hpPlanePtr B + 11 * (k + 1)) (65536 * a + b) (65536 * c + d) J) (if k + 1 = 0 then 0 else hpCarry (hpPlanePtr B + 11 * (k + 1)) …)) = cell B (k + 1) J (cls (hpRows B) a b) (cls (hpCols B) c d) (enc (hpRows B) J a b) (enc (hpCols B) J c d)
    --> l : hpPlus (entry rd (hp_items 0 (hpPlanePtr B + 11 * (k + 1))) (hp_count 0 (hpPlanePtr B + 11 * (k + 1))) (hpPlanePtr B + 11 * (k + 1)) (65536 * a + b) (65536 * c + d) J) (if k + 1 = 0 then 0 else hpCarry (hpPlanePtr B + 11 * (k + 1)) …) ≤ 18446744073709551615
    --> x : Apx (hpUnit (hpU B (k + 1))) (↑(entry rd (hp_items 0 (hpPlanePtr B + 11 * (k + 1))) (hp_count 0 (hpPlanePtr B + 11 * (k + 1))) (hpPlanePtr B + 11 * (k + 1)) (65536 * a + b) (65536 * c + d) J)) (target red B a b c d J) (hpErr B (hpU B (k + 1)) (hpCut B (k + 1)))
    --> ⊢ |target red B a b c d J - ∑ i ∈ range (k + 1), D i| ≤ hpRest B (k + 1)
    rw [sum_range_succ, ← sub_sub]; /-> ⊢ |target red B a b c d J - ∑ x ∈ range k, D x - D k| ≤ hpRest B (k + 1) -/ exact (ih k (by simp) (Nat.lt_of_succ_lt hk)).2
  have C : 0 < hpC B := (plane_lt W.bot_lt).pos
  refine ⟨by simpa using (K 0 C).1, ?_⟩; have := (K (hpC B - 1) (by omega)).2; rw [sub_sub, ← sum_range_succ, Nat.sub_add_cancel C] at this
  --> this : |target red B a b c d J - ∑ x ∈ range (hpC B), D x| ≤ hpRest B (hpC B)
  --> ⊢ |target red B a b c d J - red B a b c d J| ≤ hpRest B (hpC B)
  refine this.trans_eq' congr(|_ - $(?_)|); rw [red, if_pos S.1, hpC, sum_range_add, sum_eq_zero, zero_add]
  --> ⊢ ∑ x ∈ range (hpW B), D (hpX B + x) = ∑ i ∈ range (hpW B), atEnt (dg B i) B a b c d J
  · simp [D, atEnt, dg, hpUlp, hpV, mul_comm (hpRadix B)]
  --> ⊢ ∀ x ∈ range (hpX B), D x = 0
  intro i hi; rw [mem_range] at hi; have hk : i < hpC B := by unfold hpC; /-> i : ℕ;  hi : i < hpX B  ⊢ i < hpX B + hpW B -/ omega
  --> i : ℕ;  hi : i < hpX B  ⊢ D i = 0
  have := fun x => (R.digit L H hk x).2; simp [hpLim, hi] at this; /-> this : ∀ (x : ℕ), dig (cell B i J (cls (hpRows B) a b) (cls (hpCols B) c d) (enc (hpRows B) J a b) x) = 0 -/ simp [D, this]

end
end Kag.Heap

end

section -- Heap.Api


/-! The fixed-point heap computes the midpoints. Owner: helper5. -/
namespace Kag.Heap
open Numerics Finset
noncomputable section
variable (L : Facts.Lay) (H : Facts.Heap) {t J c B r : ℕ}

include L
theorem dead_item (h : hpLive t = 0) : itemT (fun B => toTen (red B)) t = 0 := by
  have z {B} (h : hpW B = 0) : toTen (red B) = 0 := by ext; /-> i✝ j✝ : Ix × Ix  ⊢ toTen (red B) i✝ j✝ = 0 i✝ j✝ -/ simp [toTen, fun a b c d J => not_not.1 fun n : red B a b c d J ≠ 0 => (red_ne L n).1.live h]
  have := live_iff.not.1 (not_not.2 h); unfold itemT
  --> this : ¬(itKind t = 2 ∨ itKind t < 4 ∧ hpW (itA t) ≠ 0 ∧ (itKind t ≠ 1 ∨ hpW (itB t) ≠ 0))
  --> ⊢ (-1) ^ itNeg t • maskT (fun a b c d => InBox (itBox t) a b c d ∧ InPar (itPar t) a b c d) (if itKind t = 0 then permT (itPerm t) ((fun B => toTen (red B)) (itA t)) else if itKind t = 1 then (fun B => toTen (red B)) (itA t) * Matrix.transpose ((fun B => toTen (red B)) (itB t)) else if itKind t = 2 then leafT (itB t) else if itKind t = 3 then cst (itB t) • (fun B => toTen (red B)) (itA t) else 0) = 0
  obtain k | ⟨k, e | e⟩ : 4 ≤ itKind t ∨ itKind t ≠ 2 ∧ (hpW (itA t) = 0 ∨ itKind t = 1 ∧ hpW (itB t) = 0) := by omega
  · ext; /-> i✝ j✝ : Ix × Ix  ⊢ ((-1) ^ itNeg t • …) i✝ j✝ = 0 i✝ j✝ -/ simp [maskT, show itKind t ≠ 0 ∧ itKind t ≠ 1 ∧ itKind t ≠ 2 ∧ itKind t ≠ 3 by omega]
  · ext; simp [maskT, z e, k, show ∀ p, permT p 0 = 0 from fun _ => rfl]
  · ext; simp [maskT, z e.2, e.1]

theorem Live.ten (l : Live B t) : itemT (fun B => toTen (red B)) t = toTen (itemRed red t) := by
  trans (-1 : ℝ) ^ itNeg t • maskT (fun a b c d => InBox (itBox t) a b c d ∧ InPar (itPar t) a b c d) (toTen (raw red t)); swap
  --> ⊢ (-1) ^ itNeg t • maskT (fun a b c d => InBox (itBox t) a b c d ∧ InPar (itPar t) a b c d) (toTen (raw red t)) = toTen (itemRed red t)
  · rw [maskT_toTen, ← toTen_smul]; /-> ⊢ toTen ((-1) ^ itNeg t • fun a b c d J => if … then raw red t a b c d J else 0) = toTen (itemRed red t) -/ exact toTen_congr fun _ _ _ _ _ _ => by simp [itemRed]
  --> ⊢ itemT (fun B => toTen (red B)) t = (-1) ^ itNeg t • maskT (fun a b c d => InBox (itBox t) a b c d ∧ InPar (itPar t) a b c d) (toTen (raw red t))
  refine congr(_ • maskT _ $(?_))
  --> ⊢ (if itKind t = 0 then permT (itPerm t) ((fun B => toTen (red B)) (itA t)) else if itKind t = 1 then (fun B => toTen (red B)) (itA t) * Matrix.transpose ((fun B => toTen (red B)) (itB t)) else if itKind t = 2 then leafT (itB t) else if itKind t = 3 then cst (itB t) • (fun B => toTen (red B)) (itA t) else 0) = toTen (raw red t)
  by_cases k : itKind t = 2; /-> k : itKind t = 2 -/ (simp only [k, raw, leafT, maskT_toTen, Nat.reduceEqDiff, reduceIte]; /-> ⊢ (toTen fun a b c d J => if InBox (leafSupp (itB t)) a b c d then leafRed (itB t) a b c d J else 0) = toTen fun a b c d J => if InBox (leafSupp (itB t)) a b c d then leafRed (itB t) a b c d J else 0 -/ exact toTen_congr fun _ _ _ _ _ _ => by split <;> rfl)
  --> k : ¬itKind t = 2
  by_cases e : itKind t = 1; /-> e : itKind t = 1 -/ (simp only [e, raw, toTen_mulT, one_ne_zero, reduceIte]; /-> ⊢ (toTen fun a b c d J => ∑ e ∈ range nAll, ∑ f ∈ range nAll, if Tri (spin e) (spin f) J then red (itA t) a b e f J * red (itB t) c d e f J else 0) = toTen (mulRed (red (itA t)) (red (itB t))) -/ rfl)
  --> e : ¬itKind t = 1
  have p := permT_toTen (p := itPerm t) (l.moveOK L ⟨e, k⟩).2.1 (red (itA t)) (permRed (itPerm t) (red (itA t)))
    fun _ _ _ _ _ _ => ⟨_, fun K A => Nat.lt_succ_of_le A.1.2.2, rfl⟩
  --> p : permT (itPerm t) (toTen (red (itA t))) = toTen (permRed (itPerm t) (red (itA t)))
  simp only [raw, k, e, if_false, toTen_smul, ← p, scal]; have := live_iff.1 l.2.2; have := (l.item L).2.2.1
  --> this✝ : itKind t = 2 ∨ itKind t < 4 ∧ hpW (itA t) ≠ 0 ∧ (itKind t ≠ 1 ∨ hpW (itB t) ≠ 0)
  --> this : itKind t = 0 ∨ itPerm t = 228
  --> ⊢ (if itKind t = 0 then permT (itPerm t) (toTen (red (itA t))) else if itKind t = 3 then cst (itB t) • toTen (red (itA t)) else 0) = (if itKind t = 3 then cst (itB t) else 1) • permT (itPerm t) (toTen (red (itA t)))
  obtain k | k : itKind t = 0 ∨ itKind t = 3 ∧ itPerm t = 228 := by omega
  · simp [k]
  · ext; /-> i✝ j✝ : Ix × Ix  ⊢ … i✝ j✝ = (… • …) i✝ j✝ -/ simp [k, permT, permLeg]

open Classical in
theorem hs_le (hB : B < nBlk) {x : Red} {u : ℝ} {F} (hu : 0 ≤ u) (h0 : ∀ a b c d J, Adm a b c d J → x a b c d J ≠ 0 → Supp B a b c d J)
    (h : ∀ a b c d J, Supp B a b c d J → |x a b c d J| ≤ u * √(atEnt F B a b c d J : ℕ)) :
    sch 2 (toTen x) ≤ u * √(sumAll B F) := by
  rw [hs_eq, ← Real.sqrt_sq hu, ← Real.sqrt_mul (sq_nonneg u), sum_sq_toTen]; apply Real.sqrt_le_sqrt
  --> ⊢ (∑ a ∈ range nAll, ∑ b ∈ range nAll, ∑ c ∈ range nAll, ∑ d ∈ range nAll, ∑ J ∈ range (spin a + spin b + 1), if Adm a b c d J then (2 * ↑J + 1) * x a b c d J ^ 2 else 0) ≤ u ^ 2 * ↑(sumAll B F)
  let G J p q r c : ℝ := if c < hpLength B J p q then u ^ 2 * ((2 * J + 1) * F J p q r c : ℕ) else 0
  trans ∑ J ∈ range (hpChans B), ∑ a ∈ range nAll, ∑ b ∈ range nAll, ∑ c ∈ range nAll, ∑ d ∈ range nAll, if In2 (hpRows B) a b ∧ Tri (spin a) (spin b) J
    then if In2 (hpCols B) c d ∧ Tri (spin c) (spin d) J then atEnt G B a b c d J else 0 else 0
  --> ⊢ … ≤ ∑ J ∈ range (hpChans B), ∑ a ∈ range nAll, ∑ b ∈ range nAll, ∑ c ∈ range nAll, ∑ d ∈ range nAll, if In2 (hpRows B) a b ∧ Tri (spin a) (spin b) J then if In2 (hpCols B) c d ∧ Tri (spin c) (spin d) J then atEnt G B a b c d J else 0 else 0
  · simp only [sum_comm (s := range (hpChans B))]; gcongr 4 with a _ b _ c _ d _
    --> a : ℕ;  a✝³ : a ∈ range nAll;  b : ℕ;  a✝² : b ∈ range nAll;  c : ℕ;  a✝¹ : c ∈ range nAll;  d : ℕ
    --> a✝ : d ∈ range nAll
    --> ⊢ (∑ J ∈ range (spin a + spin b + 1), …) ≤ ∑ x ∈ range (hpChans B), if In2 (hpRows B) a b ∧ Tri (spin a) (spin b) x then if In2 (hpCols B) c d ∧ Tri (spin c) (spin d) x then atEnt G B a b c d x else 0 else 0
    rw [← sum_filter_ne_zero]; refine (sum_le_sum fun J hJ => ?_).trans (sum_le_sum_of_subset_of_nonneg (fun J hJ => ?_) fun _ _ _ => by unfold atEnt G; positivity)
    --> J : ℕ
    --> hJ : J ∈ {x_1 ∈ range (spin a + spin b + 1) | (if Adm a b c d x_1 then (2 * ↑x_1 + 1) * x a b c d x_1 ^ 2 else 0) ≠ 0}
    --> ⊢ (if Adm a b c d J then (2 * ↑J + 1) * x a b c d J ^ 2 else 0) ≤ if In2 (hpRows B) a b ∧ Tri (spin a) (spin b) J then if In2 (hpCols B) c d ∧ Tri (spin c) (spin d) J then atEnt G B a b c d J else 0 else 0
    all_goals
      obtain ⟨A, n⟩ := ite_ne_right_iff.1 (mem_filter.1 hJ).2
      have k := h0 a b c d J A fun e => n (by simp [e])
    swap; /-> A : Adm a b c d J;  n : (2 * ↑J + 1) * x a b c d J ^ 2 ≠ 0;  k : Supp B a b c d J  ⊢ J ∈ range (hpChans B) -/ exact mem_range.2 (k.1.pan L).chan
    --> A : Adm a b c d J;  n : (2 * ↑J + 1) * x a b c d J ^ 2 ≠ 0;  k : Supp B a b c d J
    simp only [atEnt, G, A, A.1, A.2, (box_iff L hB k.1.live).1 k.1.box, (k.1.col L).2 k.2, and_self, if_true]
    --> ⊢ (2 * ↑J + 1) * x a b c d J ^ 2 ≤ u ^ 2 * ↑((2 * J + 1) * F J (cls (hpRows B) a b) (cls (hpCols B) c d) (enc (hpRows B) J a b) (enc (hpCols B) J c d))
    grw [← sq_abs, h _ _ _ _ _ k, mul_pow, Real.sq_sqrt (by simp), atEnt]; push_cast; /-> ⊢ (2 * ↑J + 1) * (u ^ 2 * ↑(F J (cls (hpRows B) a b) (cls (hpCols B) c d) (enc (hpRows B) J a b) (enc (hpCols B) J c d))) ≤ u ^ 2 * ((2 * ↑J + 1) * ↑(F J (cls (hpRows B) a b) (cls (hpCols B) c d) (enc (hpRows B) J a b) (enc (hpCols B) J c d))) -/ linarith
  --> ⊢ (∑ J ∈ range (hpChans B), ∑ a ∈ range nAll, ∑ b ∈ range nAll, ∑ c ∈ range nAll, ∑ d ∈ range nAll, if In2 (hpRows B) a b ∧ Tri (spin a) (spin b) J then if In2 (hpCols B) c d ∧ Tri (spin c) (spin d) J then atEnt G B a b c d J else 0 else 0) ≤ u ^ 2 * ↑(sumAll B F)
  simp only [sumAll, Nat.cast_sum, mul_sum, sum_ite_irrel, sum_const_zero]; refine (sum_congr rfl fun J hJ => ?_).le
  --> J : ℕ;  hJ : J ∈ range (hpChans B)
  --> ⊢ (∑ x ∈ range nAll, ∑ x_1 ∈ range nAll, if In2 (hpRows B) x x_1 ∧ Tri (spin x) (spin x_1) J then ∑ x_2 ∈ range nAll, ∑ x_3 ∈ range nAll, if In2 (hpCols B) x_2 x_3 ∧ Tri (spin x_2) (spin x_3) J then atEnt G B x x_1 x_2 x_3 J else 0 else 0) = ∑ x ∈ range (hpClasses (hpRows B)), ∑ x_1 ∈ range (hpClasses (hpCols B)), ∑ x_2 ∈ range (hpHeight B J x), ∑ i ∈ range (hpLength B J x x_1), u ^ 2 * ↑((2 * J + 1) * F J x x_1 x_2 i)
  rw [mem_range] at hJ; obtain ⟨s1, s2, s3, s4⟩ := spaces L hB hJ
  --> hJ : J < hpChans B;  s1 : hpRows B < hpSpaces;  s2 : J < hpTop (hpRows B);  s3 : hpCols B < hpSpaces
  --> s4 : J < hpTop (hpCols B)
  simp only [fun p r => sum_enc L s3 s4 (G J p · r)]; refine (sum_enc L s1 s2 fun p r => ∑ q ∈ _, ∑ c ∈ range (hpNum _ J q), G J p q r c).trans (sum_congr rfl fun p hp => ?_)
  --> p : ℕ;  hp : p ∈ range (hpClasses (hpRows B))
  --> ⊢ ∑ r ∈ range (hpNum (hpRows B) J p), ∑ q ∈ range (hpClasses (hpCols B)), ∑ c ∈ range (hpNum (hpCols B) J q), G J p q r c = ∑ x ∈ range (hpClasses (hpCols B)), ∑ x_1 ∈ range (hpHeight B J p), ∑ i ∈ range (hpLength B J p x), u ^ 2 * ↑((2 * J + 1) * F J p x x_1 i)
  rw [sum_comm, hpHeight]; refine sum_congr rfl fun q hq => sum_congr rfl fun r _ => ?_
  --> q : ℕ;  hq : q ∈ range (hpClasses (hpCols B));  r : ℕ;  x✝ : r ∈ range (hpNum (hpRows B) J p)
  --> ⊢ … = ∑ i ∈ range (hpLength B J p q), u ^ 2 * ↑((2 * J + 1) * F J p q r i)
  rw [eventually_constant_sum (fun _ h => if_neg h.not_gt) (Pan.inner L ⟨hB, hJ, mem_range.1 hp, mem_range.1 hq⟩).1, sum_ite_of_true fun _ => mem_range.1]

include H
theorem midOK (hB : B < nBlk) : MidOK (fun B => toTen (red B)) B := by
  have Z {x : Red} {v} (h : ∀ a b c d J, Adm a b c d J → x a b c d J ≠ 0 → Supp B a b c d J) (k : hpW B ≠ 0 → type_of% h → sch 2 (toTen x) ≤ v) (_ : 0 ≤ v) : sch 2 (toTen x) ≤ v := by
    by_cases W : hpW B = 0; swap; /-> W : ¬hpW B = 0 -/ exact k W h
    --> W : hpW B = 0
    grw [hs_le L hB (F := 0) le_rfl h fun _ _ _ _ _ S => (S.1.live W).elim, zero_mul]; /-> ⊢ 0 ≤ v -/ assumption
  have p : 0 ≤ blkMag B ∧ 0 ≤ blkRnd B := by have := rest_nonneg B (hpC B); unfold blkRnd hpLast blkMag pgUnit; generalize 910 = n; /-> this : 0 ≤ hpRest B (hpC B);  n : ℕ  ⊢ 0 ≤ ↑(if pgHint B 2 = 0 then 0 else 130048 - pgHintData (blkNo B) 1) * (2 ^ pgMag B / 2 ^ n) ∧ 0 ≤ √↑(hpVolume B) * hpRest B (hpC B) -/ constructor <;> positivity
  have V : hpVolume B = sumAll B 1 := by simp [hpVolume, sumAll]
  have := rest_nonneg B 0; have := rest_nonneg B (hpC B); obtain ⟨I, e⟩ := items L hB; constructor
  --> this✝ : 0 ≤ hpRest B 0;  this : 0 ≤ hpRest B (hpC B)
  --> I : ∀ z < hpItems B, Live B (item B z) ∧ hpCount (item B z) = hpFirst B + z
  --> e : ∀ {M : Type} [inst : AddCommMonoid M] (F : ℕ → M), (∑ i ∈ range (blkFirst (B + 1) - blkFirst B), if hpLive (blkFirst B + i) = 0 then 0 else F (blkFirst B + i)) = ∑ z ∈ range (hpItems B), F (item B z)
  --> ⊢ maskT (InBox (blkBox B)) (toTen (red B)) = toTen (red B)
  · rw [maskT_toTen]; /-> ⊢ (toTen fun a b c d J => if InBox (blkBox B) a b c d then red B a b c d J else 0) = toTen (red B) -/ exact toTen_congr fun _ _ _ _ _ _ => by split; rfl; /-> x✝ : Adm x✝⁵ x✝⁴ x✝³ x✝² x✝¹;  h✝ : ¬InBox (blkBox B) x✝⁵ x✝⁴ x✝³ x✝²  ⊢ 0 = red B x✝⁵ x✝⁴ x✝³ x✝² x✝¹ -/ exact (not_not.1 fun n => ‹¬_› (red_ne L n).1.box).symm
  --> this✝ : 0 ≤ hpRest B 0;  this : 0 ≤ hpRest B (hpC B)
  --> I : ∀ z < hpItems B, Live B (item B z) ∧ hpCount (item B z) = hpFirst B + z
  --> e : ∀ {M : Type} [inst : AddCommMonoid M] (F : ℕ → M), (∑ i ∈ range (blkFirst (B + 1) - blkFirst B), if hpLive (blkFirst B + i) = 0 then 0 else F (blkFirst B + i)) = ∑ z ∈ range (hpItems B), F (item B z)
  --> ⊢ sch 2 (toTen (red B)) ≤ blkMag B
  · refine Z (fun _ _ _ _ _ _ => red_ne L) (fun W h => ?_) p.1; by_cases m : hpMeasured B = 0
    --> W : hpW B ≠ 0;  h : ∀ (a b c d J : ℕ), Adm a b c d J → red B a b c d J ≠ 0 → Supp B a b c d J
    --> m : hpMeasured B = 0
    · grw [← (if_pos m).mp (rndOK L hB W).2, mul_comm, V]; refine hs_le L hB (by positivity) h fun a b c d J S => ?_
      --> a b c d J : ℕ;  S : Supp B a b c d J
      --> ⊢ |red B a b c d J| ≤ (hpRest B 0 + hpRest B (hpC B)) * √↑(atEnt 1 B a b c d J)
      obtain ⟨x, y⟩ := S.close L H; /-> x : |target red B a b c d J| ≤ hpRest B 0;  y : |target red B a b c d J - red B a b c d J| ≤ hpRest B (hpC B) -/ simpa [atEnt] using (abs_sub _ _).trans (add_le_add x y)
    --> W : hpW B ≠ 0;  h : ∀ (a b c d J : ℕ), Adm a b c d J → red B a b c d J ≠ 0 → Supp B a b c d J
    --> m : ¬hpMeasured B = 0
    refine (hs_le L hB (by rw [hpScale]; exact (unit_pos _).le) h fun a b c d J S => ?_).trans (measured L H hB m).1
    --> a b c d J : ℕ;  S : Supp B a b c d J  ⊢ |red B a b c d J| ≤ hpScale B * √↑(atEnt (sqr B) B a b c d J)
    rw [red, if_pos S.1]; /-> ⊢ |∑ i ∈ range (hpW B), atEnt (dg B i) B a b c d J| ≤ hpScale B * √↑(atEnt (sqr B) B a b c d J) -/ exact (S.1.toRow L).mag L H m
  --> this✝ : 0 ≤ hpRest B 0;  this : 0 ≤ hpRest B (hpC B)
  --> I : ∀ z < hpItems B, Live B (item B z) ∧ hpCount (item B z) = hpFirst B + z
  --> e : ∀ {M : Type} [inst : AddCommMonoid M] (F : ℕ → M), (∑ i ∈ range (blkFirst (B + 1) - blkFirst B), if hpLive (blkFirst B + i) = 0 then 0 else F (blkFirst B + i)) = ∑ z ∈ range (hpItems B), F (item B z)
  --> ⊢ sch 2 (toTen (red B) - maskT (InBox (blkBox B)) (∑ t ∈ Ico (blkFirst B) (blkFirst (B + 1)), itemT (fun B => toTen (red B)) t)) ≤ blkRnd B
  rw [sum_Ico_eq_sum_range, ← sum_congr rfl fun _ _ => ite_eq_right_iff.2 fun h => (dead_item L h).symm, e, sum_congr rfl fun z hz => (I z (mem_range.1 hz)).1.ten L,
    ← toTen_sum, maskT_toTen, ← toTen_sub, ← target]
  --> ⊢ sch 2 (toTen (red B - fun a b c d J => if InBox (blkBox B) a b c d then target red B a b c d J else 0)) ≤ blkRnd B
  refine Z (fun a b c d J A n => ?_) (fun W h => ?_) p.2; swap
  --> W : hpW B ≠ 0
  --> h : ∀ (a b c d J : ℕ), Adm a b c d J → (red B - fun a b c d J => if InBox (blkBox B) a b c d then target red B a b c d J else 0) a b c d J ≠ 0 → Supp B a b c d J
  · grw [blkRnd, hpLast, mul_comm, V]; /-> ⊢ … ≤ hpRest B (hpC B) * √↑(sumAll B 1) -/ exact hs_le L hB this h fun a b c d J S => by simpa [atEnt, S.1.box, abs_sub_comm] using (S.close L H).2
  --> a b c d J : ℕ;  A : Adm a b c d J
  --> n : (red B - fun a b c d J => if InBox (blkBox B) a b c d then target red B a b c d J else 0) a b c d J ≠ 0
  --> ⊢ Supp B a b c d J
  by_cases z : red B a b c d J = 0; swap; /-> z : ¬red B a b c d J = 0 -/ exact red_ne L z
  --> z : red B a b c d J = 0
  simp [z, target] at n; obtain ⟨z, hz, k⟩ := exists_ne_zero_of_sum_ne_zero n.2; rw [mem_range] at hz
  --> n : InBox (blkBox B) a b c d ∧ ¬∑ c_1 ∈ range (hpItems B), itemRed red (item B c_1) a b c d J = 0
  --> z : ℕ;  hz : z < hpItems B;  k : itemRed red (item B z) a b c d J ≠ 0
  exact ⟨⟨hB, (L.jobs B hB).2.2.2.2.2.resolve_right (by omega), n.1, A⟩, ((I z hz).1.inside L A k).2.2⟩

end
end Kag.Heap

theorem Kag.heapOK (L : Facts.Lay) (H : Facts.Heap) : Kag.HeapOK := ⟨_, fun _ => Kag.Heap.midOK L H⟩

end

section -- Main







/-! gen/run.py appends `main`. -/
namespace Kag
open Numerics Matrix Trunc
variable (h : Facts) {b : ℝ}
include h

theorem within : |value - thMid| ≤ finErr := by
  have H : Ctx := ⟨VM.claims h.toBall (heapOK h.toLay h.toHeap), h.toBase, h.toBox, h.toVertex, h.toTruncFn⟩
  let _ := Tp.legs H
  have find := findOK H h.toTrunc h.toTop h.toTopIn
  --> find : FindOK
  have e : rowT (tden3 (mpA 0)) (tden3 (mpA 1)) thW = thMu ^ thW • rowT (vertex (phi 0 + tail 0)) (vertex (phi 1 + tail 1)) thW := by
    simp [mpA, thMu, Thermo.rowT_smul]; /-> ⊢ cst thMuIx ^ thW • rowT (vertex (Tp.Legs.Φ 0)) (vertex (Tp.Legs.Φ 1)) thW = cst thMuIx ^ thW • … -/ rfl
  rw [finErr]
  --> ⊢ |value - thMid| ≤ thErr finNum finDen
  refine abs_value_sub_le (r := rsRes) H.base H.vx h.toRing h.toGate h.toThermo H.cl ?_ (sideOK H h.toTrunc two_pos) (sideOK H h.toTrunc one_lt_two)
    (e ▸ Tp.residOK find.top find h.toRes) (e ▸ Line.rayOK find.top h.toLine) finNum.eq_1 finDen.eq_1 h.toFinal.den
  --> ⊢ (phi 0 + tail 0) * (phi 1 + tail 1)ᵀ = cst 0 • Kmat nLev
  have z (s r) : phi s * (tail r)ᵀ = 0 := Matrix.ext fun ξ η => Finset.sum_eq_zero fun i _ => by
    --> s r : ℕ;  ξ η : Ω;  i : Ix;  x✝ : i ∈ Finset.univ
    --> ⊢ (fun j => phi s ξ j) i * (fun j => (tail r)ᵀ j η) i = 0
    by_cases h : InSpan clsAll i.id
    --> h : InSpan clsAll i.id
    · simp [tail_zero h.lt]
    --> h : ¬InSpan clsAll i.id
    · simp [phi_zero H h]
  have z' : tail 0 * (phi 1)ᵀ = 0 := by simpa using congr($(z 1 0)ᵀ)
  simp [Matrix.add_mul, Matrix.mul_add, z, z', tail_mul 0, Rs, Kc, Kside]

theorem lower_of_facts (l : b ≤ thMid - finErr) : Lower b := l.trans (sub_le_of_abs_sub_le_left (within h))
theorem upper_of_facts (u : thMid + finErr ≤ b) : Upper b := (sub_le_iff_le_add'.1 (abs_le.1 (within h)).2).trans u

end Kag

end

theorem main : Facts → Lower (2.8363423932933756307752) := fun h => Kag.lower_of_facts h h.toAll.lower
```

## Numerical facts for the upper bound

The proof assumes some finite numerical facts, as the proposition `Facts`, with their definitions in the namespace `Numerics`. They were checked in ball arithmetic by a generated program, which isn't shown.

## Proof for the upper bound

What is the same as in the lower bound's proof, or nearly so, is left out.

```lean
-- Left out here: 2279 repetitive declarations (Base, Pad, Leaf, …, upper_of_facts).

theorem main : Facts → Upper (2.8363423933108402691874) := fun h => Kag.upper_of_facts h h.toAll.upper
```
